# Speed of a reaction front in a stirred chain: bounds proved in Lean

## Problem

Each of the sites 0 to N is occupied or empty, and at first only site 0 is occupied. Each pair of neighbouring sites exchanges its contents at rate 24. Also, at rate 1 for each pair, if either site is occupied then both become occupied. Let T(N) be the expected time until site N is first occupied. The number is the speed of the front: the limit of N / T(N).

## Result

The exact value is between 9.0349833195424506353712821075734174430995364821787311188287148184257621 and 9.0349833195424506353712821075734174430995614092519551735492831104689009. The gap is 2.8e-42 of its size. This result is probabilistic: some of the numerical facts use random numbers, and the proof shows that the chance of a false bound passing is at most 10⁻⁹.

## The claim in Lean 4

```lean
import Mathlib

namespace Problem

noncomputable section

def spread (i : ℕ) (S : Finset ℕ) : Finset ℕ := if i ∈ S ∨ i + 1 ∈ S then S ∪ {i, i + 1} else S

/-- The probability that site `N` is empty now and after each of the next `k` events, if the occupied
sites are now `S`. Each event is an exchange or a spread at a uniformly chosen pair `i, i + 1`. -/
def notReached (N : ℕ) : (k : ℕ) → (S : Finset ℕ) → ℝ
  | 0, S => if N ∈ S then 0 else 1
  | k + 1, S =>
    if N ∈ S then 0 else
      (∑ i ∈ Finset.range N, (24 * notReached N k (S.image (Equiv.swap i (i + 1)))
        + notReached N k (spread i S))) / (25 * N)

/-- The expected number of events until site `N` is occupied, divided by their total rate. -/
def meanTime (N : ℕ) : ℝ := (∑' k, notReached N k {0}) / (25 * N)

end

end Problem

noncomputable def value : ℝ :=
  Filter.limsup (fun N : ℕ => (N : ℝ) / Problem.meanTime N) Filter.atTop

def Lower (b : ℝ) : Prop := b ≤ value

def Upper (b : ℝ) : Prop := value ≤ b
```

## Numerical facts

The proof assumes some finite numerical facts, as the proposition `Facts`, with their definitions in the namespace `Numerics`. They were checked in ball arithmetic by a generated program, which isn't shown.

Some assertions are random. `Passes d` says that those hold for a draw `d` of independent uniform numbers, whose law is `Chance.law`. Of them, `Facts` says only that they hold with probability above 10⁻⁹.

## Proof

These are the proof's source modules, each compiled separately. Generated modules, and some other modules and declarations, are left out, often including the final theorem. Some of these lemmas weren't needed in the end, and some belong to baselines or tests with numerical facts of their own. Only the facts behind the result above were checked. Comments that start with `-->` or `/->` are Lean's own output: what is new in the first goal and its hypotheses before the next tactic, apart from very long entries. In them, … is a subterm that hasn't changed since that goal or hypothesis was last shown.

```lean
section -- F.Defs
/-! The process as seen from its rightmost particle (the "leader"). Shared definitions: do not change. -/

namespace Front

/-- `η i` says whether the site `i + 1` steps behind the leader is occupied. -/
abbrev Cfg := ℕ → Bool

/-- The step configuration: everything behind the leader is occupied. -/
def full : Cfg := fun _ => true

def cons (b : Bool) (η : Cfg) : Cfg
  | 0 => b
  | i + 1 => η i

def tail (η : Cfg) : Cfg := fun i => η (i + 1)

/-- Exchange at the pair `i, i + 1`. -/
def swp (i : ℕ) (η : Cfg) : Cfg := fun j => if j = i then η (i + 1) else if j = i + 1 then η i else η j

/-- Spread at the pair `i, i + 1`. -/
def spr (i : ℕ) (η : Cfg) : Cfg := fun j => if j = i ∨ j = i + 1 then (η i || η (i + 1)) else η j

/-- `φ` depends only on the first `k` coordinates. -/
def Local (k : ℕ) (φ : Cfg → ℝ) : Prop := ∀ η ξ : Cfg, (∀ i < k, η i = ξ i) → φ η = φ ξ

/-- The mean velocity of the leader. -/
noncomputable def drift (η : Cfg) : ℝ := if η 0 then 25 else 1

/-- The generator. It is the true one on functions that are `Local k`. -/
noncomputable def gen (k : ℕ) (φ : Cfg → ℝ) (η : Cfg) : ℝ :=
  24 * (φ (cons false η) - φ η) + (φ (cons true η) - φ η)
    + (if η 0 then 0 else 24 * (φ (tail η) - φ η) + (φ (cons true (tail η)) - φ η))
    + ∑ i ∈ Finset.range k, (24 * (φ (swp i η) - φ η) + (φ (spr i η) - φ η))

/-- A stationary law, as a linear functional. Only its values on local functions mean anything. -/
structure Stationary (μ : (Cfg → ℝ) →ₗ[ℝ] ℝ) : Prop where
  one : μ (fun _ => 1) = 1
  nonneg : ∀ k φ, Local k φ → (∀ η, 0 ≤ φ η) → 0 ≤ μ φ
  inv : ∀ k φ, Local k φ → μ (gen k φ) = 0

end Front
end

section -- F.Basic
/-! Small lemmas about configurations, local functions, the generator and stationary laws. -/

namespace Front

/-! ### Configurations -/

@[simp] theorem full_apply (i : ℕ) : full i = true := rfl

@[simp] theorem cons_zero (b : Bool) (η : Cfg) : cons b η 0 = b := rfl

@[simp] theorem cons_succ (b : Bool) (η : Cfg) (i : ℕ) : cons b η (i + 1) = η i := rfl

@[simp] theorem tail_apply (η : Cfg) (i : ℕ) : tail η i = η (i + 1) := rfl

@[simp] theorem tail_cons (b : Bool) (η : Cfg) : tail (cons b η) = η := rfl

@[simp] theorem cons_self_tail (η : Cfg) : cons (η 0) (tail η) = η := by
  funext i; /-> i : ℕ  ⊢ cons (η 0) (tail η) i = η i -/ cases i <;> rfl

theorem cons_tail_of_eq {η : Cfg} {b : Bool} (h : η 0 = b) : cons b (tail η) = η := by
  rw [← h, cons_self_tail]

theorem exists_eq_cons (η : Cfg) : ∃ b ξ, η = cons b ξ := ⟨η 0, tail η, (cons_self_tail η).symm⟩

theorem forall_cons {P : Cfg → Prop} : (∀ η, P η) ↔ ∀ b η, P (cons b η) :=
  ⟨fun h _ _ => h _, fun h η => cons_self_tail η ▸ h _ _⟩

@[simp] theorem cons_inj {a b : Bool} {η ξ : Cfg} : cons a η = cons b ξ ↔ a = b ∧ η = ξ :=
  ⟨fun h => ⟨congrFun h 0, congrArg tail h⟩, fun h => by rw [h.1, h.2]⟩

@[simp] theorem cons_true_full : cons true full = full := by
  funext i; /-> i : ℕ  ⊢ cons true full i = full i -/ cases i <;> rfl

@[simp] theorem tail_full : tail full = full := rfl

@[simp] theorem swp_full (i : ℕ) : swp i full = full := by
  funext j; /-> j : ℕ  ⊢ swp i full j = full j -/ simp [swp]

@[simp] theorem spr_full (i : ℕ) : spr i full = full := by
  funext j; /-> j : ℕ  ⊢ spr i full j = full j -/ simp [spr]

@[simp] theorem swp_apply_self (i : ℕ) (η : Cfg) : swp i η i = η (i + 1) := by simp [swp]

@[simp] theorem swp_apply_succ (i : ℕ) (η : Cfg) : swp i η (i + 1) = η i := by simp [swp]

theorem swp_apply_of_ne {i j : ℕ} (η : Cfg) (h : j ≠ i) (h' : j ≠ i + 1) : swp i η j = η j := by
  simp [swp, h, h']

theorem swp_apply_of_lt {i j : ℕ} (η : Cfg) (h : j < i) : swp i η j = η j :=
  swp_apply_of_ne η (by omega) (by omega)

theorem swp_apply_of_gt {i j : ℕ} (η : Cfg) (h : i + 1 < j) : swp i η j = η j :=
  swp_apply_of_ne η (by omega) (by omega)

@[simp] theorem spr_apply_self (i : ℕ) (η : Cfg) : spr i η i = (η i || η (i + 1)) := by
  simp [spr]

@[simp] theorem spr_apply_succ (i : ℕ) (η : Cfg) : spr i η (i + 1) = (η i || η (i + 1)) := by
  simp [spr]

theorem spr_apply_of_ne {i j : ℕ} (η : Cfg) (h : j ≠ i) (h' : j ≠ i + 1) : spr i η j = η j := by
  simp [spr, h, h']

theorem spr_apply_of_lt {i j : ℕ} (η : Cfg) (h : j < i) : spr i η j = η j :=
  spr_apply_of_ne η (by omega) (by omega)

theorem spr_apply_of_gt {i j : ℕ} (η : Cfg) (h : i + 1 < j) : spr i η j = η j :=
  spr_apply_of_ne η (by omega) (by omega)

@[simp] theorem swp_succ_apply_zero (i : ℕ) (η : Cfg) : swp (i + 1) η 0 = η 0 :=
  swp_apply_of_lt η i.succ_pos

@[simp] theorem spr_succ_apply_zero (i : ℕ) (η : Cfg) : spr (i + 1) η 0 = η 0 :=
  spr_apply_of_lt η i.succ_pos

@[simp] theorem swp_zero_cons_cons (a b : Bool) (η : Cfg) :
    swp 0 (cons a (cons b η)) = cons b (cons a η) := by
  funext j; /-> j : ℕ  ⊢ swp 0 (cons a (cons b η)) j = cons b (cons a η) j -/ rcases j with _ | _ | j <;> simp [swp]

@[simp] theorem spr_zero_cons_cons (a b : Bool) (η : Cfg) :
    spr 0 (cons a (cons b η)) = cons (a || b) (cons (a || b) η) := by
  funext j; /-> j : ℕ  ⊢ spr 0 (cons a (cons b η)) j = cons (a || b) (cons (a || b) η) j -/ rcases j with _ | _ | j <;> simp [spr]

@[simp] theorem swp_succ_cons (i : ℕ) (a : Bool) (η : Cfg) :
    swp (i + 1) (cons a η) = cons a (swp i η) := by
  funext j; /-> j : ℕ  ⊢ swp (i + 1) (cons a η) j = cons a (swp i η) j -/ rcases j with _ | j <;> simp [swp]

@[simp] theorem spr_succ_cons (i : ℕ) (a : Bool) (η : Cfg) :
    spr (i + 1) (cons a η) = cons a (spr i η) := by
  funext j; /-> j : ℕ  ⊢ spr (i + 1) (cons a η) j = cons a (spr i η) j -/ rcases j with _ | j <;> simp [spr]

theorem swp_zero (η : Cfg) : swp 0 η = cons (η 1) (cons (η 0) (tail (tail η))) := by
  funext j; /-> j : ℕ  ⊢ swp 0 η j = cons (η 1) (cons (η 0) (tail (tail η))) j -/ rcases j with _ | _ | j <;> simp [swp]

theorem spr_zero (η : Cfg) : spr 0 η = cons (η 0 || η 1) (cons (η 0 || η 1) (tail (tail η))) := by
  funext j; /-> j : ℕ  ⊢ spr 0 η j = cons (η 0 || η 1) (cons (η 0 || η 1) (tail (tail η))) j -/ rcases j with _ | _ | j <;> simp [spr]

theorem swp_succ (i : ℕ) (η : Cfg) : swp (i + 1) η = cons (η 0) (swp i (tail η)) := by
  rw [← swp_succ_cons, cons_self_tail]

theorem spr_succ (i : ℕ) (η : Cfg) : spr (i + 1) η = cons (η 0) (spr i (tail η)) := by
  rw [← spr_succ_cons, cons_self_tail]

@[simp] theorem tail_swp_succ (i : ℕ) (η : Cfg) : tail (swp (i + 1) η) = swp i (tail η) := by
  rw [swp_succ, tail_cons]

@[simp] theorem tail_spr_succ (i : ℕ) (η : Cfg) : tail (spr (i + 1) η) = spr i (tail η) := by
  rw [spr_succ, tail_cons]

theorem swp_eq_comp_swap (i : ℕ) (η : Cfg) : swp i η = fun j => η (Equiv.swap i (i + 1) j) := by
  funext j; simp only [swp, Equiv.swap_apply_def]; /-> j : ℕ  ⊢ (if j = i then η (i + 1) else if j = i + 1 then η i else η j) = η (if j = i then i + 1 else if j = i + 1 then i else j) -/ split_ifs <;> rfl

@[simp] theorem swp_swp (i : ℕ) (η : Cfg) : swp i (swp i η) = η := by
  simp [swp_eq_comp_swap]

theorem swp_eq_self {i : ℕ} {η : Cfg} (h : η i = η (i + 1)) : swp i η = η := by
  funext j; simp only [swp]; split_ifs with h1 h2
  --> j : ℕ;  h1 : j = i  ⊢ η (i + 1) = η j
  · rw [h1, h]
  --> j : ℕ;  h1 : ¬j = i;  h2 : j = i + 1  ⊢ η i = η j
  · rw [h2, h]
  --> j : ℕ;  h1 : ¬j = i;  h2 : ¬j = i + 1  ⊢ η j = η j
  · rfl

theorem spr_eq_self {i : ℕ} {η : Cfg} (h : η i = η (i + 1)) : spr i η = η := by
  funext j; simp only [spr]; split_ifs with h1
  --> j : ℕ;  h1 : j = i ∨ j = i + 1  ⊢ (η i || η (i + 1)) = η j
  · rcases h1 with h1 | h1 <;> simp [h1, h]
  --> j : ℕ;  h1 : ¬(j = i ∨ j = i + 1)  ⊢ η j = η j
  · rfl

@[simp] theorem spr_spr (i : ℕ) (η : Cfg) : spr i (spr i η) = spr i η := spr_eq_self (by simp)

@[simp] theorem swp_spr (i : ℕ) (η : Cfg) : swp i (spr i η) = spr i η := swp_eq_self (by simp)

@[simp] theorem spr_swp (i : ℕ) (η : Cfg) : spr i (swp i η) = spr i η := by
  funext j; simp only [spr, swp_apply_self, swp_apply_succ]; split_ifs with h
  --> j : ℕ;  h : j = i ∨ j = i + 1  ⊢ (η (i + 1) || η i) = (η i || η (i + 1))
  · exact Bool.or_comm _ _
  --> j : ℕ;  h : ¬(j = i ∨ j = i + 1)  ⊢ swp i η j = η j
  · exact swp_apply_of_ne η (by omega) (by omega)

@[simp] theorem drift_cons_true (η : Cfg) : drift (cons true η) = 25 := by simp [drift]

@[simp] theorem drift_cons_false (η : Cfg) : drift (cons false η) = 1 := by simp [drift]

@[simp] theorem drift_full : drift full = 25 := by simp [drift]

theorem one_le_drift (η : Cfg) : 1 ≤ drift η := by unfold drift; /-> ⊢ 1 ≤ if η 0 = true then 25 else 1 -/ split_ifs <;> norm_num

theorem drift_le (η : Cfg) : drift η ≤ 25 := by unfold drift; /-> ⊢ (if η 0 = true then 25 else 1) ≤ 25 -/ split_ifs <;> norm_num

/-! ### Local functions -/

namespace Local

variable {k n : ℕ} {φ ψ : Cfg → ℝ}

theorem mono (h : Local k φ) (hk : k ≤ n) : Local n φ :=
  fun η ξ e => h η ξ fun i hi => e i (hi.trans_le hk)

theorem const (k : ℕ) (c : ℝ) : Local k fun _ => c := fun _ _ _ => rfl

theorem comp (h : Local k φ) (f : ℝ → ℝ) : Local k fun η => f (φ η) :=
  fun η ξ e => congrArg f (h η ξ e)

theorem comp₂ (h : Local k φ) (h' : Local k ψ) (f : ℝ → ℝ → ℝ) : Local k fun η => f (φ η) (ψ η) :=
  fun η ξ e => congrArg₂ f (h η ξ e) (h' η ξ e)

protected theorem add (h : Local k φ) (h' : Local k ψ) : Local k fun η => φ η + ψ η :=
  h.comp₂ h' (· + ·)

protected theorem sub (h : Local k φ) (h' : Local k ψ) : Local k fun η => φ η - ψ η :=
  h.comp₂ h' (· - ·)

protected theorem mul (h : Local k φ) (h' : Local k ψ) : Local k fun η => φ η * ψ η :=
  h.comp₂ h' (· * ·)

protected theorem div (h : Local k φ) (h' : Local k ψ) : Local k fun η => φ η / ψ η :=
  h.comp₂ h' (· / ·)

protected theorem max (h : Local k φ) (h' : Local k ψ) : Local k fun η => max (φ η) (ψ η) :=
  h.comp₂ h' max

protected theorem min (h : Local k φ) (h' : Local k ψ) : Local k fun η => min (φ η) (ψ η) :=
  h.comp₂ h' min

protected theorem neg (h : Local k φ) : Local k fun η => -φ η := h.comp (- ·)

protected theorem abs (h : Local k φ) : Local k fun η => |φ η| := h.comp abs

protected theorem pow (h : Local k φ) (n : ℕ) : Local k fun η => φ η ^ n := h.comp (· ^ n)

theorem const_mul (h : Local k φ) (c : ℝ) : Local k fun η => c * φ η := h.comp (c * ·)

theorem mul_const (h : Local k φ) (c : ℝ) : Local k fun η => φ η * c := h.comp (· * c)

theorem div_const (h : Local k φ) (c : ℝ) : Local k fun η => φ η / c := h.comp (· / c)

theorem const_add (h : Local k φ) (c : ℝ) : Local k fun η => c + φ η := h.comp (c + ·)

theorem add_const (h : Local k φ) (c : ℝ) : Local k fun η => φ η + c := h.comp (· + c)

theorem const_sub (h : Local k φ) (c : ℝ) : Local k fun η => c - φ η := h.comp (c - ·)

theorem sub_const (h : Local k φ) (c : ℝ) : Local k fun η => φ η - c := h.comp (· - c)

protected theorem smul (h : Local k φ) (c : ℝ) : Local k (c • φ) := h.const_mul c

protected theorem sum {ι : Type*} (s : Finset ι) {f : ι → Cfg → ℝ} (h : ∀ i ∈ s, Local k (f i)) :
    Local k fun η => ∑ i ∈ s, f i η :=
  fun η ξ e => Finset.sum_congr rfl fun i hi => h i hi η ξ e

protected theorem prod {ι : Type*} (s : Finset ι) {f : ι → Cfg → ℝ} (h : ∀ i ∈ s, Local k (f i)) :
    Local k fun η => ∏ i ∈ s, f i η :=
  fun η ξ e => Finset.prod_congr rfl fun i hi => h i hi η ξ e

/-- A function of one coordinate. -/
theorem coord {i : ℕ} (hi : i < k) (f : Bool → ℝ) : Local k fun η => f (η i) :=
  fun _ _ e => congrArg f (e i hi)

/-- A case distinction on one coordinate. -/
theorem cases {i : ℕ} (hi : i < k) {f : Bool → Cfg → ℝ} (h : ∀ b, Local k (f b)) :
    Local k fun η => f (η i) η :=
  fun η ξ e => by simp only [e i hi]; /-> ⊢ f (ξ i) η = f (ξ i) ξ -/ exact h _ η ξ e

protected theorem ite {i : ℕ} (hi : i < k) (h : Local k φ) (h' : Local k ψ) :
    Local k fun η => if η i then φ η else ψ η :=
  fun η ξ e => by simp only [e i hi, h η ξ e, h' η ξ e]

theorem comp_cons (h : Local (k + 1) φ) (b : Bool) : Local k fun η => φ (cons b η) := by
  refine fun η ξ e => h _ _ fun i hi => ?_
  --> η ξ : Cfg;  e : ∀ i < k, η i = ξ i;  i : ℕ;  hi : i < k + 1  ⊢ cons b η i = cons b ξ i
  cases i with
  --> hi : 0 < k + 1  ⊢ cons b η 0 = cons b ξ 0
  | zero => rfl
  --> hi : i + 1 < k + 1  ⊢ cons b η (i + 1) = cons b ξ (i + 1)
  | succ i => exact e i (by omega)

theorem comp_cons' (h : Local k φ) (b : Bool) : Local k fun η => φ (cons b η) :=
  (h.mono k.le_succ).comp_cons b

theorem comp_tail (h : Local k φ) : Local (k + 1) fun η => φ (tail η) :=
  fun η ξ e => h _ _ fun i hi => e (i + 1) (by omega)

theorem comp_swp_of_ne (h : Local k φ) {i : ℕ} (hi : i + 1 ≠ k) : Local k fun η => φ (swp i η) := by
  refine fun η ξ e => h _ _ fun j hj => ?_
  --> η ξ : Cfg;  e : ∀ i < k, η i = ξ i;  j : ℕ;  hj : j < k  ⊢ swp i η j = swp i ξ j
  simp only [swp]; /-> ⊢ (if j = i then η (i + 1) else if j = i + 1 then η i else η j) = if j = i then ξ (i + 1) else if j = i + 1 then ξ i else ξ j -/ split_ifs <;> exact e _ (by omega)

theorem comp_spr_of_ne (h : Local k φ) {i : ℕ} (hi : i + 1 ≠ k) : Local k fun η => φ (spr i η) := by
  refine fun η ξ e => h _ _ fun j hj => ?_
  --> η ξ : Cfg;  e : ∀ i < k, η i = ξ i;  j : ℕ;  hj : j < k  ⊢ spr i η j = spr i ξ j
  simp only [spr]; split_ifs
  --> h✝ : j = i ∨ j = i + 1  ⊢ (η i || η (i + 1)) = (ξ i || ξ (i + 1))
  · rw [e i (by omega), e (i + 1) (by omega)]
  --> h✝ : ¬(j = i ∨ j = i + 1)  ⊢ η j = ξ j
  · exact e j hj

theorem comp_swp (h : Local k φ) (i : ℕ) : Local (k + 1) fun η => φ (swp i η) := by
  refine fun η ξ e => h _ _ fun j hj => ?_
  --> η ξ : Cfg;  e : ∀ i < k + 1, η i = ξ i;  j : ℕ;  hj : j < k  ⊢ swp i η j = swp i ξ j
  simp only [swp]; split_ifs <;> exact e _ (by omega)

theorem comp_spr (h : Local k φ) (i : ℕ) : Local (k + 1) fun η => φ (spr i η) := …  -- left out, as it's much like another proof

/-- Events outside the window are invisible. -/
theorem swp_eq (h : Local k φ) {i : ℕ} (hi : k ≤ i) (η : Cfg) : φ (swp i η) = φ η :=
  h _ _ fun _ hj => swp_apply_of_lt η (hj.trans_le hi)

theorem spr_eq (h : Local k φ) {i : ℕ} (hi : k ≤ i) (η : Cfg) : φ (spr i η) = φ η :=
  h _ _ fun _ hj => spr_apply_of_lt η (hj.trans_le hi)

theorem eq_of_zero (h : Local 0 φ) (η ξ : Cfg) : φ η = φ ξ := h η ξ fun _ hi => by omega

theorem finite_range (h : Local k φ) : (Set.range φ).Finite := by
  refine (Set.finite_range fun w : Fin k → Bool =>
    φ fun i => if hi : i < k then w ⟨i, hi⟩ else true).subset ?_
  --> ⊢ Set.range φ ⊆ Set.range fun w => φ fun i => if hi : i < k then w ⟨i, hi⟩ else true
  rintro _ ⟨η, rfl⟩
  --> η : Cfg  ⊢ φ η ∈ Set.range fun w => φ fun i => if hi : i < k then w ⟨i, hi⟩ else true
  exact ⟨fun i => η i, h _ _ fun i hi => by simp [hi]⟩

theorem bounded (h : Local k φ) : ∃ C, ∀ η, |φ η| ≤ C := by
  obtain ⟨C, hC⟩ := h.abs.finite_range.bddAbove
  --> C : ℝ;  hC : C ∈ upperBounds (Set.range fun η => |φ η|)
  exact ⟨C, fun η => hC ⟨η, rfl⟩⟩

theorem exists_max (h : Local k φ) : ∃ η, ∀ ξ, φ ξ ≤ φ η := by
  obtain ⟨_, ⟨η, rfl⟩, hη⟩ := Set.exists_max_image _ id h.finite_range ⟨_, full, rfl⟩
  --> η : Cfg;  hη : ∀ b ∈ Set.range φ, id b ≤ id (φ η)
  exact ⟨η, fun ξ => hη _ ⟨ξ, rfl⟩⟩

theorem exists_min (h : Local k φ) : ∃ η, ∀ ξ, φ η ≤ φ ξ := by
  obtain ⟨η, hη⟩ := h.neg.exists_max
  --> η : Cfg;  hη : ∀ (ξ : Cfg), -φ ξ ≤ -φ η
  exact ⟨η, fun ξ => neg_le_neg_iff.1 (hη ξ)⟩

protected theorem drift : Local 1 drift := coord Nat.one_pos fun b => if b then 25 else 1

theorem drift' (k : ℕ) : Local (k + 1) drift := Local.drift.mono (Nat.le_add_left 1 k)

protected theorem gen (h : Local k φ) : Local (k + 1) (gen n φ) := by
  intro η ξ e
  --> η ξ : Cfg;  e : ∀ i < k + 1, η i = ξ i  ⊢ gen n φ η = gen n φ ξ
  have h0 := h.mono k.le_succ
  --> h0 : Local k.succ φ
  have h1 (b) : φ (cons b η) = φ (cons b ξ) := h0.comp_cons' b η ξ e
  have h2 : φ (tail η) = φ (tail ξ) := h.comp_tail η ξ e
  have h3 : φ (cons true (tail η)) = φ (cons true (tail ξ)) := (h.comp_cons' true).comp_tail η ξ e
  have h4 (i) : φ (swp i η) = φ (swp i ξ) := h.comp_swp i η ξ e
  have h5 (i) : φ (spr i η) = φ (spr i ξ) := h.comp_spr i η ξ e
  simp only [gen, h0 η ξ e, h1, h2, h3, h4, h5, e 0 k.succ_pos]

theorem gen_eq (h : Local k φ) (hk : k ≤ n) : gen n φ = gen k φ := by
  funext η
  --> η : Cfg  ⊢ gen n φ η = gen k φ η
  unfold gen
  congr 1
  --> ⊢ ∑ i ∈ Finset.range n, (24 * (φ (swp i η) - φ η) + (φ (spr i η) - φ η)) = ∑ i ∈ Finset.range k, (24 * (φ (swp i η) - φ η) + (φ (spr i η) - φ η))
  refine (Finset.sum_subset (Finset.range_mono hk) fun i _ hi => ?_).symm
  --> i : ℕ;  x✝ : i ∈ Finset.range n;  hi : i ∉ Finset.range k
  --> ⊢ 24 * (φ (swp i η) - φ η) + (φ (spr i η) - φ η) = 0
  have hi : k ≤ i := by simpa using hi
  simp [h.swp_eq hi, h.spr_eq hi]

end Local

/-! ### The generator -/

section gen

variable (k : ℕ) (φ ψ : Cfg → ℝ) (η : Cfg)

theorem gen_succ : gen (k + 1) φ η =
    gen k φ η + (24 * (φ (swp k η) - φ η) + (φ (spr k η) - φ η)) := by
  simp only [gen, Finset.sum_range_succ]; ring

@[simp] theorem gen_const (c : ℝ) : gen k (fun _ => c) η = 0 := by simp [gen]

theorem gen_add : gen k (fun ξ => φ ξ + ψ ξ) η = gen k φ η + gen k ψ η := by
  have h : ∑ i ∈ Finset.range k, (24 * (φ (swp i η) + ψ (swp i η) - (φ η + ψ η))
        + (φ (spr i η) + ψ (spr i η) - (φ η + ψ η)))
      = ∑ i ∈ Finset.range k, (24 * (φ (swp i η) - φ η) + (φ (spr i η) - φ η))
        + ∑ i ∈ Finset.range k, (24 * (ψ (swp i η) - ψ η) + (ψ (spr i η) - ψ η)) := by
    rw [← Finset.sum_add_distrib]; /-> ⊢ … = ∑ x ∈ Finset.range k, (24 * (φ (swp x η) - φ η) + (φ (spr x η) - φ η) + (24 * (ψ (swp x η) - ψ η) + (ψ (spr x η) - ψ η))) -/ exact Finset.sum_congr rfl fun i _ => by ring
  simp only [gen, h]; split_ifs <;> ring

theorem gen_const_mul (c : ℝ) : gen k (fun ξ => c * φ ξ) η = c * gen k φ η := by
  have h : ∑ i ∈ Finset.range k, (24 * (c * φ (swp i η) - c * φ η) + (c * φ (spr i η) - c * φ η))
      = c * ∑ i ∈ Finset.range k, (24 * (φ (swp i η) - φ η) + (φ (spr i η) - φ η)) := by
    rw [Finset.mul_sum]; /-> ⊢ … = ∑ i ∈ Finset.range k, c * … -/ exact Finset.sum_congr rfl fun i _ => by ring
  simp only [gen, h]; split_ifs <;> ring

/-- The generator as a linear map. -/
noncomputable def genL (k : ℕ) : (Cfg → ℝ) →ₗ[ℝ] (Cfg → ℝ) where
  toFun := gen k
  map_add' φ ψ := funext (gen_add k φ ψ)
  map_smul' c φ := funext fun η => gen_const_mul k φ η c

@[simp] theorem genL_apply : genL k φ = gen k φ := rfl

theorem gen_mul_const (c : ℝ) : gen k (fun ξ => φ ξ * c) η = gen k φ η * c := by
  simp only [mul_comm _ c, gen_const_mul]

theorem gen_div_const (c : ℝ) : gen k (fun ξ => φ ξ / c) η = gen k φ η / c :=
  gen_mul_const k φ η c⁻¹

theorem gen_neg : gen k (fun ξ => -φ ξ) η = -gen k φ η := congrFun ((genL k).map_neg φ) η

theorem gen_sub : gen k (fun ξ => φ ξ - ψ ξ) η = gen k φ η - gen k ψ η :=
  congrFun ((genL k).map_sub φ ψ) η

theorem gen_sum {ι : Type*} (s : Finset ι) (f : ι → Cfg → ℝ) :
    gen k (fun ξ => ∑ i ∈ s, f i ξ) η = ∑ i ∈ s, gen k (f i) η := by
  simpa [Finset.sum_fn] using congrFun (map_sum (genL k) f s) η

end gen

/-! ### Linear functionals, applied to lambdas -/

section functional

variable (μ : (Cfg → ℝ) →ₗ[ℝ] ℝ) (φ ψ : Cfg → ℝ)

@[simp] theorem mu_zero : μ (fun _ => 0) = 0 := μ.map_zero

theorem mu_add : μ (fun η => φ η + ψ η) = μ φ + μ ψ := μ.map_add φ ψ

theorem mu_sub : μ (fun η => φ η - ψ η) = μ φ - μ ψ := μ.map_sub φ ψ

theorem mu_neg : μ (fun η => -φ η) = -μ φ := μ.map_neg φ

theorem mu_const_mul (c : ℝ) : μ (fun η => c * φ η) = c * μ φ := μ.map_smul c φ

theorem mu_mul_const (c : ℝ) : μ (fun η => φ η * c) = μ φ * c := by
  simp only [mul_comm _ c, mu_const_mul]

theorem mu_div_const (c : ℝ) : μ (fun η => φ η / c) = μ φ / c := mu_mul_const μ φ c⁻¹

theorem mu_sum {ι : Type*} (s : Finset ι) (f : ι → Cfg → ℝ) :
    μ (fun η => ∑ i ∈ s, f i η) = ∑ i ∈ s, μ (f i) := by
  rw [← map_sum, Finset.sum_fn]

end functional

/-! ### Stationary laws -/

namespace Stationary

variable {μ : (Cfg → ℝ) →ₗ[ℝ] ℝ} {k n : ℕ} {φ ψ : Cfg → ℝ}

theorem const (hμ : Stationary μ) (c : ℝ) : μ (fun _ => c) = c := by
  simpa [hμ.one] using mu_const_mul μ (fun _ => 1) c

theorem mono (hμ : Stationary μ) (h : Local k φ) (h' : Local n ψ) (hle : ∀ η, φ η ≤ ψ η) :
    μ φ ≤ μ ψ := by
  rw [← sub_nonneg, ← mu_sub]
  --> ⊢ 0 ≤ μ fun η => ψ η - φ η
  exact hμ.nonneg (max k n) _ ((h'.mono (le_max_right k n)).sub (h.mono (le_max_left k n)))
    fun η => sub_nonneg.2 (hle η)

theorem le_const (hμ : Stationary μ) (h : Local k φ) {c : ℝ} (hle : ∀ η, φ η ≤ c) : μ φ ≤ c :=
  (hμ.mono h (Local.const 0 c) hle).trans_eq (hμ.const c)

theorem const_le (hμ : Stationary μ) (h : Local k φ) {c : ℝ} (hle : ∀ η, c ≤ φ η) : c ≤ μ φ :=
  (hμ.const c).symm.trans_le (hμ.mono (Local.const 0 c) h hle)

theorem abs_le_of_abs_le (hμ : Stationary μ) (h : Local k φ) (h' : Local n ψ)
    (hle : ∀ η, |φ η| ≤ ψ η) : |μ φ| ≤ μ ψ := by
  refine abs_le.2 ⟨?_, hμ.mono h h' fun η => (abs_le.1 (hle η)).2⟩
  --> ⊢ -μ ψ ≤ μ φ
  rw [← mu_neg]
  --> ⊢ (μ fun η => -ψ η) ≤ μ φ
  exact hμ.mono h'.neg h fun η => (abs_le.1 (hle η)).1

theorem abs_le_abs (hμ : Stationary μ) (h : Local k φ) : |μ φ| ≤ μ fun η => |φ η| :=
  hμ.abs_le_of_abs_le h h.abs fun _ => le_rfl

theorem abs_le_const (hμ : Stationary μ) (h : Local k φ) {c : ℝ} (hle : ∀ η, |φ η| ≤ c) :
    |μ φ| ≤ c :=
  (hμ.abs_le_of_abs_le h (Local.const 0 c) hle).trans_eq (hμ.const c)

/-- The Cauchy–Schwarz inequality. -/
theorem sq_mul_le (hμ : Stationary μ) (h : Local k φ) (h' : Local n ψ) :
    μ (fun η => φ η * ψ η) ^ 2 ≤ μ (fun η => φ η ^ 2) * μ (fun η => ψ η ^ 2) := by
  have key (t : ℝ) : 0 ≤ μ (fun η => φ η ^ 2) * (t * t) + 2 * μ (fun η => φ η * ψ η) * t
      + μ (fun η => ψ η ^ 2) := by
    rw [← mu_mul_const, ← mu_const_mul, ← mu_mul_const, ← mu_add, ← mu_add]
    --> ⊢ 0 ≤ μ fun η => φ η ^ 2 * (t * t) + 2 * (φ η * ψ η) * t + ψ η ^ 2
    refine hμ.nonneg (max k n) _ ((h.mono (le_max_left k n)).comp₂ (h'.mono (le_max_right k n))
      fun x y => x ^ 2 * (t * t) + 2 * (x * y) * t + y ^ 2) fun η => ?_
    --> η : Cfg  ⊢ 0 ≤ φ η ^ 2 * (t * t) + 2 * (φ η * ψ η) * t + ψ η ^ 2
    nlinarith [sq_nonneg (φ η * t + ψ η)]
  have := discrim_le_zero key
  --> this : discrim (μ fun η => φ η ^ 2) (2 * μ fun η => φ η * ψ η) (μ fun η => ψ η ^ 2) ≤ 0
  unfold discrim at this
  --> this : ((2 * μ fun η => φ η * ψ η) ^ 2 - (4 * μ fun η => φ η ^ 2) * μ fun η => ψ η ^ 2) ≤ 0
  nlinarith

/-- Invariance, for any large enough cut-off of the generator. -/
theorem inv_of_le (hμ : Stationary μ) (h : Local k φ) (hk : k ≤ n) : μ (gen n φ) = 0 :=
  hμ.inv n φ (h.mono hk)

theorem add_gen (hμ : Stationary μ) (h : Local k φ) (ψ : Cfg → ℝ) :
    μ (fun η => ψ η + gen k φ η) = μ ψ := by
  rw [mu_add, hμ.inv k φ h, add_zero]

theorem drift_le_of_gen (hμ : Stationary μ) (h : Local k φ) {U : ℝ}
    (hU : ∀ η, drift η + gen k φ η ≤ U) : μ drift ≤ U :=
  hμ.add_gen h drift ▸ hμ.le_const ((Local.drift' k).add h.gen) hU

theorem le_drift_of_gen (hμ : Stationary μ) (h : Local k φ) {L : ℝ}
    (hL : ∀ η, L ≤ drift η + gen k φ η) : L ≤ μ drift :=
  hμ.add_gen h drift ▸ hμ.const_le ((Local.drift' k).add h.gen) hL

end Stationary

end Front
end

section -- Red.View
/-! The finite chain as seen from its leader. Negative sites count as occupied. -/

namespace Front.Red

open Problem

/-- The position of the leader. -/
def top (S : Finset ℕ) : ℕ := S.sup id

/-- The configuration behind the leader. -/
def view (S : Finset ℕ) : Cfg := fun i => decide (top S ≤ i ∨ top S - (i + 1) ∈ S)

/-- The exchange at the pair `i, i + 1`. -/
def exch (i : ℕ) (S : Finset ℕ) : Finset ℕ := S.image (Equiv.swap i (i + 1))

theorem mem_exch (i x : ℕ) (S : Finset ℕ) :
    x ∈ exch i S ↔ (if x = i then i + 1 else if x = i + 1 then i else x) ∈ S := by
  rw [← Equiv.swap_apply_def, exch, Finset.mem_image]
  --> ⊢ (∃ a ∈ S, (Equiv.swap i (i + 1)) a = x) ↔ (Equiv.swap i (i + 1)) x ∈ S
  exact ⟨by rintro ⟨y, hy, rfl⟩; simpa using hy, fun h => ⟨_, h, by simp⟩⟩

theorem mem_spread (i x : ℕ) (S : Finset ℕ) :
    x ∈ spread i S ↔ x ∈ S ∨ ((x = i ∨ x = i + 1) ∧ (i ∈ S ∨ i + 1 ∈ S)) := by
  unfold spread; /-> ⊢ (x ∈ if i ∈ S ∨ i + 1 ∈ S then S ∪ {i, i + 1} else S) ↔ x ∈ S ∨ (x = i ∨ x = i + 1) ∧ (i ∈ S ∨ i + 1 ∈ S) -/ grind

/-- `S` has its leader at `m`, and `η` behind it. -/
structure Rep (S : Finset ℕ) (m : ℕ) (η : Cfg) : Prop where
  mem : m ∈ S
  le : ∀ x ∈ S, x ≤ m
  neg : ∀ i, m ≤ i → η i = true
  pos : ∀ i x, x + i + 1 = m → (η i = true ↔ x ∈ S)

theorem rep_of_nonempty {S : Finset ℕ} (h : S.Nonempty) : Rep S (top S) (view S) := by
  refine ⟨?_, fun x hx => Finset.le_sup (f := id) hx, fun i hi => by simp [view, hi], fun i x e => ?_⟩
  --> ⊢ top S ∈ S
  · obtain ⟨x, hx, e⟩ := S.exists_mem_eq_sup h id
    --> x : ℕ;  hx : x ∈ S;  e : S.sup id = id x
    rwa [top, e]
  --> i x : ℕ;  e : x + i + 1 = top S  ⊢ view S i = true ↔ x ∈ S
  · simp [view, show ¬ top S ≤ i by omega, show top S - (i + 1) = x by omega]

namespace Rep

variable {S : Finset ℕ} {m : ℕ} {η : Cfg}

theorem top_eq (h : Rep S m η) : top S = m :=
  le_antisymm (Finset.sup_le h.le) (Finset.le_sup (f := id) h.mem)

theorem view_eq (h : Rep S m η) : view S = η := by
  funext i
  --> i : ℕ  ⊢ view S i = η i
  rw [view, h.top_eq, Bool.eq_iff_iff]
  --> ⊢ decide (m ≤ i ∨ m - (i + 1) ∈ S) = true ↔ η i = true
  by_cases hi : m ≤ i
  --> hi : m ≤ i
  · simp [hi, h.neg i hi]
  --> hi : ¬m ≤ i
  · simp [hi, h.pos i (m - (i + 1)) (by omega)]

theorem exch_beyond (h : Rep S m η) {j : ℕ} (hj : m < j) : exch j S = S := by
  have := h.le
  --> this : ∀ x ∈ S, x ≤ m
  ext x; rw [mem_exch]; /-> x : ℕ  ⊢ (if x = j then j + 1 else if x = j + 1 then j else x) ∈ S ↔ x ∈ S -/ grind

theorem spread_beyond (h : Rep S m η) {j : ℕ} (hj : m < j) : spread j S = S := by
  have := h.le
  --> this : ∀ x ∈ S, x ≤ m
  ext x; rw [mem_spread]; /-> x : ℕ  ⊢ x ∈ S ∨ (x = j ∨ x = j + 1) ∧ (j ∈ S ∨ j + 1 ∈ S) ↔ x ∈ S -/ grind

theorem exch_front (h : Rep S m η) : Rep (exch m S) (m + 1) (cons false η) := by
  obtain ⟨h1, h2, h3, h4⟩ := h
  --> h1 : m ∈ S;  h2 : ∀ x ∈ S, x ≤ m;  h3 : ∀ (i : ℕ), m ≤ i → η i = true
  --> h4 : ∀ (i x : ℕ), x + i + 1 = m → (η i = true ↔ x ∈ S)
  refine ⟨by simpa [mem_exch], fun x => by rw [mem_exch]; grind, ?_, ?_⟩
  --> ⊢ ∀ (i : ℕ), m + 1 ≤ i → cons false η i = true
  · rintro (_ | i) hi
    --> hi : m + 1 ≤ 0  ⊢ cons false η 0 = true
    exacts [by omega, h3 i (by omega)]
  --> ⊢ ∀ (i x : ℕ), x + i + 1 = m + 1 → (cons false η i = true ↔ x ∈ exch m S)
  · rintro (_ | i) x e
    --> x : ℕ;  e : x + 0 + 1 = m + 1  ⊢ cons false η 0 = true ↔ x ∈ exch m S
    · rw [cons_zero, mem_exch]; /-> ⊢ false = true ↔ (if x = m then m + 1 else if x = m + 1 then m else x) ∈ S -/ grind
    --> i x : ℕ;  e : x + (i + 1) + 1 = m + 1  ⊢ cons false η (i + 1) = true ↔ x ∈ exch m S
    · rw [cons_succ, mem_exch, h4 i x (by omega), if_neg (by omega), if_neg (by omega)]

theorem spread_front (h : Rep S m η) : Rep (spread m S) (m + 1) (cons true η) := by
  obtain ⟨h1, h2, h3, h4⟩ := h
  --> h1 : m ∈ S;  h2 : ∀ x ∈ S, x ≤ m;  h3 : ∀ (i : ℕ), m ≤ i → η i = true
  --> h4 : ∀ (i x : ℕ), x + i + 1 = m → (η i = true ↔ x ∈ S)
  refine ⟨by simp [mem_spread, h1], fun x => by rw [mem_spread]; grind, ?_, ?_⟩
  --> ⊢ ∀ (i : ℕ), m + 1 ≤ i → cons true η i = true
  · rintro (_ | i) hi
    --> hi : m + 1 ≤ 0  ⊢ cons true η 0 = true
    exacts [rfl, h3 i (by omega)]
  --> ⊢ ∀ (i x : ℕ), x + i + 1 = m + 1 → (cons true η i = true ↔ x ∈ spread m S)
  · rintro (_ | i) x e
    --> x : ℕ;  e : x + 0 + 1 = m + 1  ⊢ cons true η 0 = true ↔ x ∈ spread m S
    · rw [cons_zero, mem_spread]; /-> ⊢ true = true ↔ x ∈ S ∨ (x = m ∨ x = m + 1) ∧ (m ∈ S ∨ m + 1 ∈ S) -/ grind
    --> i x : ℕ;  e : x + (i + 1) + 1 = m + 1  ⊢ cons true η (i + 1) = true ↔ x ∈ spread m S
    · rw [cons_succ, mem_spread, h4 i x (by omega)]; /-> ⊢ x ∈ S ↔ x ∈ S ∨ (x = m ∨ x = m + 1) ∧ (m ∈ S ∨ m + 1 ∈ S) -/ grind

theorem exch_back_true (h : Rep S (m + 1) η) (h0 : η 0 = true) : exch m S = S := by
  have h1 := h.mem
  --> h1 : m + 1 ∈ S
  have h2 := (h.pos 0 m rfl).1 h0
  --> h2 : m ∈ S
  ext x; rw [mem_exch]; /-> x : ℕ  ⊢ (if x = m then m + 1 else if x = m + 1 then m else x) ∈ S ↔ x ∈ S -/ grind

theorem spread_back_true (h : Rep S (m + 1) η) (h0 : η 0 = true) : spread m S = S := by
  have h1 := h.mem
  --> h1 : m + 1 ∈ S
  have h2 := (h.pos 0 m rfl).1 h0
  --> h2 : m ∈ S
  ext x; rw [mem_spread]; /-> x : ℕ  ⊢ x ∈ S ∨ (x = m ∨ x = m + 1) ∧ (m ∈ S ∨ m + 1 ∈ S) ↔ x ∈ S -/ grind

theorem exch_back_false (h : Rep S (m + 1) η) (h0 : ¬ η 0 = true) : Rep (exch m S) m (tail η) := by
  obtain ⟨h1, h2, h3, h4⟩ := h
  --> h1 : m + 1 ∈ S;  h2 : ∀ x ∈ S, x ≤ m + 1;  h3 : ∀ (i : ℕ), m + 1 ≤ i → η i = true
  --> h4 : ∀ (i x : ℕ), x + i + 1 = m + 1 → (η i = true ↔ x ∈ S)
  rw [h4 0 m rfl] at h0
  --> h0 : m ∉ S
  refine ⟨by simpa [mem_exch], fun x => by rw [mem_exch]; grind, fun i hi => h3 _ (by omega),
    fun i x e => ?_⟩
  --> i x : ℕ;  e : x + i + 1 = m  ⊢ tail η i = true ↔ x ∈ exch m S
  rw [tail_apply, mem_exch, h4 (i + 1) x (by omega), if_neg (by omega), if_neg (by omega)]

theorem spread_back (h : Rep S (m + 1) η) : Rep (spread m S) (m + 1) (cons true (tail η)) := by
  obtain ⟨h1, h2, h3, h4⟩ := h
  --> h1 : m + 1 ∈ S;  h2 : ∀ x ∈ S, x ≤ m + 1;  h3 : ∀ (i : ℕ), m + 1 ≤ i → η i = true
  --> h4 : ∀ (i x : ℕ), x + i + 1 = m + 1 → (η i = true ↔ x ∈ S)
  refine ⟨by simp [mem_spread, h1], fun x => by rw [mem_spread]; grind, ?_, ?_⟩
  --> ⊢ ∀ (i : ℕ), m + 1 ≤ i → cons true (tail η) i = true
  · rintro (_ | i) hi
    --> hi : m + 1 ≤ 0  ⊢ cons true (tail η) 0 = true
    exacts [rfl, h3 _ hi]
  --> ⊢ ∀ (i x : ℕ), x + i + 1 = m + 1 → (cons true (tail η) i = true ↔ x ∈ spread m S)
  · rintro (_ | i) x e
    --> x : ℕ;  e : x + 0 + 1 = m + 1  ⊢ cons true (tail η) 0 = true ↔ x ∈ spread m S
    · rw [cons_zero, mem_spread]; grind
    --> i x : ℕ;  e : x + (i + 1) + 1 = m + 1  ⊢ cons true (tail η) (i + 1) = true ↔ x ∈ spread m S
    · rw [cons_succ, tail_apply, mem_spread, h4 _ x e]; grind

theorem exch_bulk (h : Rep S m η) {i j : ℕ} (hj : j + i + 2 = m) : Rep (exch j S) m (swp i η) := by
  obtain ⟨h1, h2, h3, h4⟩ := h
  --> h1 : m ∈ S;  h2 : ∀ x ∈ S, x ≤ m;  h3 : ∀ (i : ℕ), m ≤ i → η i = true
  --> h4 : ∀ (i x : ℕ), x + i + 1 = m → (η i = true ↔ x ∈ S)
  refine ⟨by rwa [mem_exch, if_neg (by omega), if_neg (by omega)],
    fun x => by rw [mem_exch]; /-> x : ℕ  ⊢ (if x = j then j + 1 else if x = j + 1 then j else x) ∈ S → x ≤ m -/ grind,
    fun l hl => by rw [swp_apply_of_gt _ (by omega), h3 l hl], fun l x e => ?_⟩
  --> l x : ℕ;  e : x + l + 1 = m  ⊢ swp i η l = true ↔ x ∈ exch j S
  rw [mem_exch, swp]
  --> ⊢ (if l = i then η (i + 1) else if l = i + 1 then η i else η l) = true ↔ (if x = j then j + 1 else if x = j + 1 then j else x) ∈ S
  split_ifs <;> exact h4 _ _ (by omega)

theorem spread_bulk (h : Rep S m η) {i j : ℕ} (hj : j + i + 2 = m) :
    Rep (spread j S) m (spr i η) := by
  obtain ⟨h1, h2, h3, h4⟩ := h
  --> h1 : m ∈ S;  h2 : ∀ x ∈ S, x ≤ m;  h3 : ∀ (i : ℕ), m ≤ i → η i = true
  --> h4 : ∀ (i x : ℕ), x + i + 1 = m → (η i = true ↔ x ∈ S)
  refine ⟨by simp [mem_spread, h1], fun x => by rw [mem_spread]; /-> x : ℕ  ⊢ x ∈ S ∨ (x = j ∨ x = j + 1) ∧ (j ∈ S ∨ j + 1 ∈ S) → x ≤ m -/ grind,
    fun l hl => by rw [spr_apply_of_gt _ (by omega), h3 l hl], fun l x e => ?_⟩
  --> l x : ℕ;  e : x + l + 1 = m  ⊢ spr i η l = true ↔ x ∈ spread j S
  have e1 := h4 i (j + 1) (by omega)
  --> e1 : η i = true ↔ j + 1 ∈ S
  have e2 := h4 (i + 1) j (by omega)
  --> e2 : η (i + 1) = true ↔ j ∈ S
  have e3 := h4 l x e
  --> e3 : η l = true ↔ x ∈ S
  clear h2 h3 h4
  rw [mem_spread, spr]
  --> ⊢ (if l = i ∨ l = i + 1 then η i || η (i + 1) else η l) = true ↔ x ∈ S ∨ (x = j ∨ x = j + 1) ∧ (j ∈ S ∨ j + 1 ∈ S)
  grind

end Rep

/-- The generator of the chain on the sites `0` to `N`. -/
noncomputable def chainGen (N : ℕ) (F : Finset ℕ → ℝ) (S : Finset ℕ) : ℝ :=
  ∑ i ∈ Finset.range N, (24 * (F (exch i S) - F S) + (F (spread i S) - F S))

theorem Rep.chainGen_eq {S : Finset ℕ} {m N : ℕ} {η : Cfg} (h : Rep S m η) (hN : m < N)
    (Φ : ℕ → Cfg → ℝ) :
    chainGen N (fun S => Φ (top S) (view S)) S =
      24 * (Φ (m + 1) (cons false η) - Φ m η) + (Φ (m + 1) (cons true η) - Φ m η)
        + (if η 0 then 0 else 24 * (Φ (m - 1) (tail η) - Φ m η) + (Φ m (cons true (tail η)) - Φ m η))
        + ∑ i ∈ Finset.range (m - 1), (24 * (Φ m (swp i η) - Φ m η) + (Φ m (spr i η) - Φ m η)) := by
  have ev {S m η} (h : Rep S m η) : Φ (top S) (view S) = Φ m η := by rw [h.top_eq, h.view_eq]
  unfold chainGen
  --> ⊢ ∑ i ∈ Finset.range N, (24 * ((fun S => Φ (top S) (view S)) (exch i S) - (fun S => Φ (top S) (view S)) S) + ((fun S => Φ (top S) (view S)) (spread i S) - (fun S => Φ (top S) (view S)) S)) = …
  rw [← Finset.sum_subset (Finset.range_mono hN), Finset.sum_range_succ]
  swap
  --> ⊢ ∀ x ∈ Finset.range N, x ∉ Finset.range m.succ → 24 * ((fun S => Φ (top S) (view S)) (exch x S) - (fun S => Φ (top S) (view S)) S) + ((fun S => Φ (top S) (view S)) (spread x S) - (fun S => Φ (top S) (view S)) S) = 0
  · intro j _ hj
    --> j : ℕ;  a✝ : j ∈ Finset.range N;  hj : j ∉ Finset.range m.succ
    --> ⊢ 24 * ((fun S => Φ (top S) (view S)) (exch j S) - (fun S => Φ (top S) (view S)) S) + ((fun S => Φ (top S) (view S)) (spread j S) - (fun S => Φ (top S) (view S)) S) = 0
    have hj : m < j := by simpa using hj
    simp [h.exch_beyond hj, h.spread_beyond hj]
  --> ⊢ ∑ x ∈ Finset.range m, (24 * ((fun S => Φ (top S) (view S)) (exch x S) - (fun S => Φ (top S) (view S)) S) + ((fun S => Φ (top S) (view S)) (spread x S) - (fun S => Φ (top S) (view S)) S)) + (24 * ((fun S => Φ (top S) (view S)) (exch m S) - (fun S => Φ (top S) (view S)) S) + ((fun S => Φ (top S) (view S)) (spread m S) - (fun S => Φ (top S) (view S)) S)) = …
  simp only [ev h, ev h.exch_front, ev h.spread_front]
  --> ⊢ ∑ x ∈ Finset.range m, (24 * (Φ (top (exch x S)) (view (exch x S)) - Φ m η) + (Φ (top (spread x S)) (view (spread x S)) - Φ m η)) + (… + (Φ (m + 1) (cons true η) - Φ m η)) = (24 * (Φ (m + 1) (cons false η) - Φ m η) + (Φ (m + 1) (cons true η) - Φ m η) + …) + …
  rw [add_comm, add_assoc _ (ite _ _ _)]
  --> ⊢ … + ∑ x ∈ Finset.range m, (24 * (Φ (top (exch x S)) (view (exch x S)) - Φ m η) + (Φ (top (spread x S)) (view (spread x S)) - Φ m η)) = 24 * (Φ (m + 1) (cons false η) - Φ m η) + (Φ (m + 1) (cons true η) - Φ m η) + ((if η 0 = true then 0 else …) + …)
  congr 1
  --> ⊢ ∑ x ∈ Finset.range m, (24 * (Φ (top (exch x S)) (view (exch x S)) - Φ m η) + (Φ (top (spread x S)) (view (spread x S)) - Φ m η)) = (if η 0 = true then 0 else 24 * (Φ (m - 1) (tail η) - Φ m η) + (Φ m (cons true (tail η)) - Φ m η)) + ∑ i ∈ Finset.range (m - 1), (24 * (Φ m (swp i η) - Φ m η) + (Φ m (spr i η) - Φ m η))
  rcases m with _ | m
  --> h : Rep S 0 η;  hN : 0 < N
  --> ⊢ ∑ x ∈ Finset.range 0, (24 * (… - Φ 0 η) + (… - Φ 0 η)) = (if η 0 = true then 0 else 24 * (Φ (0 - 1) (tail η) - Φ 0 η) + (Φ 0 (cons true (tail η)) - Φ 0 η)) + ∑ i ∈ Finset.range (0 - 1), (24 * (Φ 0 (swp i η) - Φ 0 η) + (Φ 0 (spr i η) - Φ 0 η))
  · simp [h.neg 0 le_rfl]
  --> h : Rep S (m + 1) η;  hN : m + 1 < N
  --> ⊢ ∑ x ∈ Finset.range (m + 1), (24 * (… - Φ (m + 1) η) + (… - Φ (m + 1) η)) = (if η 0 = true then 0 else 24 * (Φ (m + 1 - 1) (tail η) - Φ (m + 1) η) + (Φ (m + 1) (cons true (tail η)) - Φ (m + 1) η)) + ∑ i ∈ Finset.range (m + 1 - 1), (24 * (Φ (m + 1) (swp i η) - Φ (m + 1) η) + (Φ (m + 1) (spr i η) - Φ (m + 1) η))
  rw [Finset.sum_range_succ, add_comm, Nat.add_sub_cancel]
  --> ⊢ 24 * (Φ (top (exch m S)) (view (exch m S)) - Φ (m + 1) η) + (Φ (top (spread m S)) (view (spread m S)) - Φ (m + 1) η) + ∑ x ∈ Finset.range m, … = (if η 0 = true then 0 else 24 * (Φ m (tail η) - Φ (m + 1) η) + …) + ∑ i ∈ Finset.range m, …
  congr 1
  --> ⊢ … = if η 0 = true then 0 else …
  · split_ifs with h0
    --> h0 : η 0 = true
    --> ⊢ 24 * (Φ (top (exch m S)) (view (exch m S)) - Φ (m + 1) η) + (Φ (top (spread m S)) (view (spread m S)) - Φ (m + 1) η) = 0
    · simp [h.exch_back_true h0, h.spread_back_true h0, ev h]
    --> h0 : ¬η 0 = true
    --> ⊢ 24 * (Φ (top (exch m S)) (view (exch m S)) - Φ (m + 1) η) + (Φ (top (spread m S)) (view (spread m S)) - Φ (m + 1) η) = 24 * (Φ m (tail η) - Φ (m + 1) η) + (Φ (m + 1) (cons true (tail η)) - Φ (m + 1) η)
    · rw [ev (h.exch_back_false h0), ev h.spread_back]
  --> ⊢ ∑ x ∈ Finset.range m, (24 * (Φ (top (exch x S)) (view (exch x S)) - Φ (m + 1) η) + (Φ (top (spread x S)) (view (spread x S)) - Φ (m + 1) η)) = ∑ i ∈ Finset.range m, (24 * (Φ (m + 1) (swp i η) - Φ (m + 1) η) + (Φ (m + 1) (spr i η) - Φ (m + 1) η))
  · rw [← Finset.sum_range_reflect]
    --> ⊢ ∑ j ∈ Finset.range m, (24 * (Φ (top (exch (m - 1 - j) S)) (view (exch (m - 1 - j) S)) - Φ (m + 1) η) + (Φ (top (spread (m - 1 - j) S)) (view (spread (m - 1 - j) S)) - Φ (m + 1) η)) = …
    refine Finset.sum_congr rfl fun i hi => ?_
    --> i : ℕ;  hi : i ∈ Finset.range m
    --> ⊢ 24 * (Φ (top (exch (m - 1 - i) S)) (view (exch (m - 1 - i) S)) - Φ (m + 1) η) + (Φ (top (spread (m - 1 - i) S)) (view (spread (m - 1 - i) S)) - Φ (m + 1) η) = … + (Φ (m + 1) (spr i η) - Φ (m + 1) η)
    have e : m - 1 - i + i + 2 = m + 1 := by have := Finset.mem_range.1 hi; /-> this : i < m -/ omega
    rw [ev (h.exch_bulk e), ev (h.spread_bulk e)]

section

variable {S : Finset ℕ} {N : ℕ}

theorem chainGen_view (h : S.Nonempty) (hN : top S < N) (φ : Cfg → ℝ) :
    chainGen N (fun S => φ (view S)) S = gen (top S - 1) φ (view S) :=
  (rep_of_nonempty h).chainGen_eq hN fun _ => φ

theorem chainGen_comp_top (h : S.Nonempty) (hN : top S < N) (g : ℕ → ℝ) :
    chainGen N (fun S => g (top S)) S =
      25 * (g (top S + 1) - g (top S)) + if view S 0 then 0 else 24 * (g (top S - 1) - g (top S)) := by
  rw [(rep_of_nonempty h).chainGen_eq hN fun m _ => g m]
  --> ⊢ (24 * (g (top S + 1) - g (top S)) + (g (top S + 1) - g (top S)) + if view S 0 = true then 0 else 24 * (g (top S - 1) - g (top S)) + (g (top S) - g (top S))) + ∑ i ∈ Finset.range (top S - 1), (24 * (g (top S) - g (top S)) + (g (top S) - g (top S))) = …
  simp only [sub_self, mul_zero, add_zero, Finset.sum_const_zero]
  --> ⊢ (… + …) = 25 * (g (top S + 1) - g (top S)) + if view S 0 = true then 0 else 24 * (g (top S - 1) - g (top S))
  ring

theorem top_pos_of_view (h0 : ¬ view S 0 = true) : ∃ m, top S = m + 1 :=
  Nat.exists_eq_succ_of_ne_zero fun e => h0 (by simp [view, e])

theorem chainGen_top (h : S.Nonempty) (hN : top S < N) (a b : ℝ) :
    chainGen N (fun S => a * top S + b) S = a * drift (view S) := by
  rw [chainGen_comp_top h hN fun m => a * m + b, drift]
  --> ⊢ (25 * (a * ↑(top S + 1) + b - (a * ↑(top S) + b)) + if view S 0 = true then 0 else 24 * (a * ↑(top S - 1) + b - (a * ↑(top S) + b))) = a * if view S 0 = true then 25 else 1
  split_ifs with h0
  --> h0 : view S 0 = true  ⊢ 25 * (a * ↑(top S + 1) + b - (a * ↑(top S) + b)) + 0 = a * 25
  · push_cast; /-> ⊢ 25 * (a * (↑(top S) + 1) + b - (a * ↑(top S) + b)) + 0 = a * 25 -/ ring
  --> h0 : ¬view S 0 = true
  --> ⊢ 25 * (a * ↑(top S + 1) + b - (a * ↑(top S) + b)) + 24 * (a * ↑(top S - 1) + b - (a * ↑(top S) + b)) = a * 1
  · obtain ⟨m, e⟩ := top_pos_of_view h0
    --> m : ℕ;  e : top S = m + 1
    rw [e]; push_cast; /-> ⊢ 25 * (a * (↑m + 1 + 1) + b - (a * (↑m + 1) + b)) + 24 * (a * ↑m + b - (a * (↑m + 1) + b)) = a * 1 -/ ring

theorem chainGen_pow (h : S.Nonempty) (hN : top S < N) :
    (49 / 50) ^ top S + chainGen N (fun S => 100 * (49 / 50) ^ top S) S ≤ 0 := by
  rw [chainGen_comp_top h hN fun m => 100 * (49 / 50) ^ m]
  --> ⊢ (49 / 50) ^ top S + (25 * (100 * (49 / 50) ^ (top S + 1) - 100 * (49 / 50) ^ top S) + if view S 0 = true then 0 else 24 * (100 * (49 / 50) ^ (top S - 1) - 100 * (49 / 50) ^ top S)) ≤ 0
  have pos (m : ℕ) : (0 : ℝ) < (49 / 50) ^ m := by positivity
  split_ifs with h0
  --> h0 : view S 0 = true
  --> ⊢ (49 / 50) ^ top S + (25 * (100 * (49 / 50) ^ (top S + 1) - 100 * (49 / 50) ^ top S) + 0) ≤ 0
  · rw [pow_succ]; /-> ⊢ (49 / 50) ^ top S + (25 * (100 * ((49 / 50) ^ top S * (49 / 50)) - 100 * (49 / 50) ^ top S) + 0) ≤ 0 -/ linarith [pos (top S)]
  --> h0 : ¬view S 0 = true  ⊢ (49 / 50) ^ top S + (… + …) ≤ 0
  · obtain ⟨m, e⟩ := top_pos_of_view h0
    --> m : ℕ;  e : top S = m + 1
    simp only [e, Nat.add_sub_cancel, pow_succ]; /-> ⊢ (49 / 50) ^ m * (49 / 50) + (25 * (100 * ((49 / 50) ^ m * (49 / 50) * (49 / 50)) - 100 * ((49 / 50) ^ m * (49 / 50))) + 24 * (100 * (49 / 50) ^ m - 100 * ((49 / 50) ^ m * (49 / 50)))) ≤ 0 -/ linarith [pos m]

end

end Front.Red
end

section -- Red.Green
/-! The expected time integral of a function of the state, until site `N` is reached. -/

namespace Front.Red

open Problem Filter Topology

/-- The states of the chain on the sites `0` to `N`. -/
def Good (N : ℕ) (S : Finset ℕ) : Prop := S.Nonempty ∧ ∀ x ∈ S, x ≤ N

theorem good_start (N : ℕ) : Good N {0} := by simp [Good]

@[simp] theorem top_start : top {0} = 0 := by simp [top]

section

variable {N i : ℕ} {S : Finset ℕ} {f g F : Finset ℕ → ℝ}

theorem Good.of_exch (h : Good N S) (hi : i < N) : Good N (exch i S) := by
  refine ⟨h.1.image _, fun x => ?_⟩
  --> x : ℕ  ⊢ x ∈ exch i S → x ≤ N
  have := h.2
  --> this : ∀ x ∈ S, x ≤ N
  rw [mem_exch]; /-> ⊢ (if x = i then i + 1 else if x = i + 1 then i else x) ∈ S → x ≤ N -/ grind

theorem Good.of_spread (h : Good N S) (hi : i < N) : Good N (spread i S) := by
  refine ⟨h.1.mono fun x hx => (mem_spread ..).2 (.inl hx), fun x => ?_⟩
  --> x : ℕ  ⊢ x ∈ spread i S → x ≤ N
  have := h.2
  --> this : ∀ x ∈ S, x ≤ N
  rw [mem_spread]; /-> ⊢ x ∈ S ∨ (x = i ∨ x = i + 1) ∧ (i ∈ S ∨ i + 1 ∈ S) → x ≤ N -/ grind

theorem Good.top_le (h : Good N S) : top S ≤ N := Finset.sup_le h.2

theorem Good.top_lt (h : Good N S) (hN : N ∉ S) : top S < N :=
  h.top_le.lt_of_ne fun e => hN (e ▸ (rep_of_nonempty h.1).mem)

theorem Good.top_eq (h : Good N S) (hN : N ∈ S) : top S = N :=
  h.top_le.antisymm ((rep_of_nonempty h.1).le N hN)

theorem good_bounded (N : ℕ) (f : Finset ℕ → ℝ) : ∃ C, ∀ S, Good N S → |f S| ≤ C :=
  ⟨∑ T ∈ (Finset.range (N + 1)).powerset, |f T|, fun _ h =>
    Finset.single_le_sum (f := fun T => |f T|) (fun _ _ => abs_nonneg _)
      (Finset.mem_powerset.2 fun x hx => Finset.mem_range.2 (Nat.lt_succ_of_le (h.2 x hx)))⟩

/-- The mean after one event. -/
noncomputable def step (N : ℕ) (f : Finset ℕ → ℝ) (S : Finset ℕ) : ℝ :=
  (∑ i ∈ Finset.range N, (24 * f (exch i S) + f (spread i S))) / (25 * N)

theorem step_add : step N (fun T => f T + g T) S = step N f S + step N g S := by
  simp only [step, ← add_div, ← Finset.sum_add_distrib]
  --> ⊢ (∑ x ∈ Finset.range N, (24 * (f (exch x S) + g (exch x S)) + (f (spread x S) + g (spread x S)))) / (25 * ↑N) = (∑ x ∈ Finset.range N, (24 * f (exch x S) + f (spread x S) + (24 * g (exch x S) + g (spread x S)))) / (25 * ↑N)
  exact congrArg (· / _) (Finset.sum_congr rfl fun i _ => by ring)

theorem step_mul (c : ℝ) : step N (fun T => c * f T) S = c * step N f S := by
  simp only [step, ← mul_div_assoc, Finset.mul_sum]
  --> ⊢ (∑ x ∈ Finset.range N, (24 * (c * f (exch x S)) + c * f (spread x S))) / (25 * ↑N) = (∑ i ∈ Finset.range N, c * (24 * f (exch i S) + f (spread i S))) / (25 * ↑N)
  exact congrArg (· / _) (Finset.sum_congr rfl fun i _ => by ring)

theorem step_sum (n : ℕ) (u : ℕ → Finset ℕ → ℝ) :
    step N (fun T => ∑ k ∈ Finset.range n, u k T) S = ∑ k ∈ Finset.range n, step N (u k) S := by
  induction n with
  --> ⊢ step N (fun T => ∑ k ∈ Finset.range 0, u k T) S = ∑ k ∈ Finset.range 0, step N (u k) S
  | zero => simp [step]
  --> ih : step N (fun T => ∑ k ∈ Finset.range n, u k T) S = ∑ k ∈ Finset.range n, step N (u k) S
  --> ⊢ step N (fun T => ∑ k ∈ Finset.range (n + 1), u k T) S = ∑ k ∈ Finset.range (n + 1), step N (u k) S
  | succ n ih => simp only [Finset.sum_range_succ, step_add, ih]

theorem step_mono (h : ∀ T, Good N T → f T ≤ g T) (hS : Good N S) : step N f S ≤ step N g S := by
  unfold step
  --> ⊢ (∑ i ∈ Finset.range N, (24 * f (exch i S) + f (spread i S))) / (25 * ↑N) ≤ (∑ i ∈ Finset.range N, (24 * g (exch i S) + g (spread i S))) / (25 * ↑N)
  gcongr with i hi
  --> i : ℕ;  hi : i ∈ Finset.range N  ⊢ f (exch i S) ≤ g (exch i S)
  exacts [h _ (hS.of_exch (Finset.mem_range.1 hi)), h _ (hS.of_spread (Finset.mem_range.1 hi))]

theorem step_eq (hN : 0 < N) : 25 * N * step N F S = 25 * N * F S + chainGen N F S := by
  rw [step, mul_div_cancel₀ _ (by positivity)]
  --> ⊢ ∑ i ∈ Finset.range N, (24 * F (exch i S) + F (spread i S)) = 25 * ↑N * F S + chainGen N F S
  simp only [chainGen, Finset.sum_add_distrib, ← Finset.mul_sum, Finset.sum_sub_distrib,
    Finset.sum_const, Finset.card_range, nsmul_eq_mul]
  --> ⊢ 24 * ∑ i ∈ Finset.range N, F (exch i S) + ∑ x ∈ Finset.range N, F (spread x S) = 25 * ↑N * F S + (24 * (∑ i ∈ Finset.range N, F (exch i S) - ↑N * F S) + (∑ x ∈ Finset.range N, F (spread x S) - ↑N * F S))
  ring

/-- The mean of `f` after `k` events, on the event that site `N` hasn't been reached. -/
noncomputable def occ (N : ℕ) (f : Finset ℕ → ℝ) : ℕ → Finset ℕ → ℝ
  | 0 => fun S => if N ∈ S then 0 else f S
  | k + 1 => fun S => if N ∈ S then 0 else step N (occ N f k) S

theorem occ_one (k : ℕ) (S : Finset ℕ) : occ N (fun _ => 1) k S = notReached N k S := by
  induction k generalizing S with
  --> ⊢ occ N (fun x => 1) 0 S = notReached N 0 S
  | zero => rfl
  --> ih : ∀ (S : Finset ℕ), occ N (fun x => 1) k S = notReached N k S
  --> ⊢ occ N (fun x => 1) (k + 1) S = notReached N (k + 1) S
  | succ k ih => simp only [occ, notReached, step, ih, exch]

theorem occ_add (k : ℕ) : occ N (fun T => f T + g T) k = fun S => occ N f k S + occ N g k S := by
  induction k with
  --> ⊢ occ N (fun T => f T + g T) 0 = fun S => occ N f 0 S + occ N g 0 S
  | zero => funext S; simp only [occ]; /-> S : Finset ℕ  ⊢ (if N ∈ S then 0 else f S + g S) = (if N ∈ S then 0 else f S) + if N ∈ S then 0 else g S -/ split_ifs <;> simp
  --> ih : occ N (fun T => f T + g T) k = fun S => occ N f k S + occ N g k S
  --> ⊢ occ N (fun T => f T + g T) (k + 1) = fun S => occ N f (k + 1) S + occ N g (k + 1) S
  | succ k ih => funext S; simp only [occ, ih, step_add]; /-> S : Finset ℕ  ⊢ (if N ∈ S then 0 else step N (occ N f k) S + step N (occ N g k) S) = (if N ∈ S then 0 else step N (occ N f k) S) + if N ∈ S then 0 else step N (occ N g k) S -/ split_ifs <;> simp

theorem occ_mul (c : ℝ) (k : ℕ) : occ N (fun T => c * f T) k = fun S => c * occ N f k S := by
  induction k with
  --> ⊢ occ N (fun T => c * f T) 0 = fun S => c * occ N f 0 S
  | zero => funext S; simp only [occ]; /-> S : Finset ℕ  ⊢ (if N ∈ S then 0 else c * f S) = c * if N ∈ S then 0 else f S -/ split_ifs <;> simp
  --> ih : occ N (fun T => c * f T) k = fun S => c * occ N f k S
  --> ⊢ occ N (fun T => c * f T) (k + 1) = fun S => c * occ N f (k + 1) S
  | succ k ih => funext S; simp only [occ, ih, step_mul]; /-> S : Finset ℕ  ⊢ (if N ∈ S then 0 else c * step N (occ N f k) S) = c * if N ∈ S then 0 else step N (occ N f k) S -/ split_ifs <;> simp

theorem occ_const (c : ℝ) (k : ℕ) : occ N (fun _ => c) k S = c * notReached N k S := by
  simpa [occ_one] using congrFun (occ_mul (N := N) (f := fun _ => 1) c k) S

theorem occ_mono (h : ∀ T, Good N T → f T ≤ g T) (k : ℕ) :
    ∀ S, Good N S → occ N f k S ≤ occ N g k S := by
  induction k with
  --> ⊢ ∀ (S : Finset ℕ), Good N S → occ N f 0 S ≤ occ N g 0 S
  | zero => intro S hS; simp only [occ]; split_ifs; /-> S : Finset ℕ;  hS : Good N S;  h✝ : N ∈ S  ⊢ 0 ≤ 0 -/ exacts [le_rfl, h S hS]
  --> ih : ∀ (S : Finset ℕ), Good N S → occ N f k S ≤ occ N g k S
  --> ⊢ ∀ (S : Finset ℕ), Good N S → occ N f (k + 1) S ≤ occ N g (k + 1) S
  | succ k ih => intro S hS; simp only [occ]; split_ifs; exacts [le_rfl, step_mono ih hS]

theorem occ_nonneg (h : ∀ T, Good N T → 0 ≤ f T) (k : ℕ) (hS : Good N S) : 0 ≤ occ N f k S := by
  simpa [occ_const] using occ_mono h k S hS

/-- Dynkin's inequality, for finitely many events. -/
theorem sum_occ_le (h : ∀ S, Good N S → N ∉ S → f S + chainGen N F S ≤ 0)
    (hF : ∀ S, Good N S → N ∈ S → 0 ≤ F S) (n : ℕ) :
    ∀ S, Good N S → ∑ k ∈ Finset.range n, occ N f k S + 25 * N * occ N F n S ≤ 25 * N * F S := by
  induction n with
  | zero =>
    --> ⊢ ∀ (S : Finset ℕ), Good N S → ∑ k ∈ Finset.range 0, occ N f k S + 25 * ↑N * occ N F 0 S ≤ 25 * ↑N * F S
    intro S hS
    --> S : Finset ℕ;  hS : Good N S
    simp only [occ, Finset.sum_range_zero, zero_add]
    --> ⊢ (25 * ↑N * if N ∈ S then 0 else F S) ≤ 25 * ↑N * F S
    gcongr
    --> ⊢ (if N ∈ S then 0 else F S) ≤ F S
    split_ifs with hN
    --> hN : N ∈ S  ⊢ 0 ≤ F S
    exacts [hF S hS hN, le_rfl]
  | succ n ih =>
    --> ih : ∀ (S : Finset ℕ), Good N S → ∑ k ∈ Finset.range n, occ N f k S + 25 * ↑N * occ N F n S ≤ 25 * ↑N * F S
    --> ⊢ ∀ (S : Finset ℕ), Good N S → ∑ k ∈ Finset.range (n + 1), occ N f k S + 25 * ↑N * occ N F (n + 1) S ≤ 25 * ↑N * F S
    intro S hS
    --> S : Finset ℕ;  hS : Good N S
    by_cases hN : N ∈ S
    --> hN : N ∈ S
    · have := hF S hS hN
      --> this : 0 ≤ F S
      simp only [Finset.sum_range_succ', occ, if_pos hN, Finset.sum_const_zero, mul_zero, add_zero]
      --> ⊢ 0 ≤ 25 * ↑N * F S
      positivity
    --> hN : N ∉ S
    · have h1 := step_mono ih hS
      --> h1 : step N (fun T => ∑ k ∈ Finset.range n, occ N f k T + 25 * ↑N * occ N F n T) S ≤ step N (fun T => 25 * ↑N * F T) S
      rw [step_add, step_sum, step_mul, step_mul,
        step_eq (F := F) ((Nat.zero_le _).trans_lt (hS.top_lt hN))] at h1
      --> h1 : ∑ k ∈ Finset.range n, step N (occ N f k) S + 25 * ↑N * step N (occ N F n) S ≤ 25 * ↑N * F S + chainGen N F S
      simp only [Finset.sum_range_succ', occ, if_neg hN]
      --> ⊢ ∑ k ∈ Finset.range n, step N (occ N f k) S + f S + 25 * ↑N * step N (occ N F n) S ≤ 25 * ↑N * F S
      linarith [h S hS hN]

theorem summable_notReached (N : ℕ) : Summable fun k => notReached N k {0} := by
  simp only [← occ_one]
  --> ⊢ Summable fun k => occ N (fun x => 1) k {0}
  have hF (S) (hS : Good N S) : (0 : ℝ) ≤ -1 * top S + N := by
    have : (top S : ℝ) ≤ N := by exact_mod_cast hS.top_le
    linarith
  refine summable_of_sum_range_le (c := 25 * N * (-1 * top {0} + N))
    (fun k => occ_nonneg (fun _ _ => zero_le_one) k (good_start N)) fun n => ?_
  --> n : ℕ  ⊢ ∑ i ∈ Finset.range n, occ N (fun x => 1) i {0} ≤ 25 * ↑N * (-1 * ↑(top {0}) + ↑N)
  refine le_trans ?_ (sum_occ_le (f := fun _ => 1) (F := fun S => -1 * top S + N)
    (fun S hS hN => ?_) (fun S hS _ => hF S hS) n _ (good_start N))
  --> ⊢ … ≤ ∑ k ∈ Finset.range n, occ N (fun x => 1) k {0} + 25 * ↑N * occ N (fun S => -1 * ↑(top S) + ↑N) n {0}
  · exact le_add_of_nonneg_right (mul_nonneg (by positivity) (occ_nonneg hF n (good_start N)))
  --> S : Finset ℕ;  hS : Good N S;  hN : N ∉ S  ⊢ 1 + chainGen N (fun S => -1 * ↑(top S) + ↑N) S ≤ 0
  · rw [chainGen_top hS.1 (hS.top_lt hN)]
    --> ⊢ 1 + -1 * drift (view S) ≤ 0
    linarith [one_le_drift (view S)]

theorem summable_occ (N : ℕ) (f : Finset ℕ → ℝ) : Summable fun k => occ N f k {0} := by
  obtain ⟨C, hC⟩ := good_bounded N f
  --> C : ℝ;  hC : ∀ (S : Finset ℕ), Good N S → |f S| ≤ C
  refine ((summable_notReached N).mul_left C).of_norm_bounded fun k => abs_le.2 ⟨?_, ?_⟩
  --> k : ℕ  ⊢ -(C * notReached N k {0}) ≤ occ N f k {0}
  · rw [← neg_mul, ← occ_const]
    --> ⊢ occ N (fun x => -C) k {0} ≤ occ N f k {0}
    exact occ_mono (fun T hT => (abs_le.1 (hC T hT)).1) k _ (good_start N)
  --> k : ℕ  ⊢ occ N f k {0} ≤ C * notReached N k {0}
  · rw [← occ_const]
    --> ⊢ occ N f k {0} ≤ occ N (fun x => C) k {0}
    exact occ_mono (fun T hT => (abs_le.1 (hC T hT)).2) k _ (good_start N)

/-- The expected time integral until site `N` is reached. -/
noncomputable def green (N : ℕ) : (Finset ℕ → ℝ) →ₗ[ℝ] ℝ where
  toFun f := (∑' k, occ N f k {0}) / (25 * N)
  map_add' f g := by
    --> ⊢ (∑' (k : ℕ), occ N (f + g) k {0}) / (25 * ↑N) = (∑' (k : ℕ), occ N f k {0}) / (25 * ↑N) + (∑' (k : ℕ), occ N g k {0}) / (25 * ↑N)
    rw [← add_div, ← (summable_occ N f).tsum_add (summable_occ N g)]
    --> ⊢ (∑' (k : ℕ), occ N (f + g) k {0}) / (25 * ↑N) = (∑' (b : ℕ), (occ N f b {0} + occ N g b {0})) / (25 * ↑N)
    simp only [Pi.add_def, occ_add]
  map_smul' c f := by
    --> ⊢ (∑' (k : ℕ), occ N (c • f) k {0}) / (25 * ↑N) = (RingHom.id ℝ) c • ((∑' (k : ℕ), occ N f k {0}) / (25 * ↑N))
    simp only [Pi.smul_def, smul_eq_mul, occ_mul, tsum_mul_left, RingHom.id_apply, mul_div_assoc]

theorem green_apply : green N f = (∑' k, occ N f k {0}) / (25 * N) := rfl

theorem green_const (c : ℝ) : green N (fun _ => c) = c * meanTime N := by
  simp only [green_apply, occ_const, tsum_mul_left, meanTime, mul_div_assoc]

theorem green_add : green N (fun S => f S + g S) = green N f + green N g := (green N).map_add f g

theorem green_mul (c : ℝ) : green N (fun S => c * f S) = c * green N f := (green N).map_smul c f

theorem green_mono (h : ∀ S, f S ≤ g S) : green N f ≤ green N g :=
  div_le_div_of_nonneg_right ((summable_occ N f).tsum_le_tsum
    (fun k => occ_mono (fun S _ => h S) k _ (good_start N)) (summable_occ N g)) (by positivity)

/-- Dynkin's inequality. -/
theorem green_le (hN : 0 < N) (F : Finset ℕ → ℝ)
    (h : ∀ S : Finset ℕ, S.Nonempty → top S < N → f S + chainGen N F S ≤ 0)
    (hF : ∀ S, top S = N → 0 ≤ F S) : green N f ≤ F {0} := by
  rw [green_apply, div_le_iff₀' (by positivity)]
  --> ⊢ ∑' (k : ℕ), occ N f k {0} ≤ 25 * ↑N * F {0}
  have lim := (summable_occ N f).hasSum.tendsto_sum_nat.add
    ((summable_occ N F).tendsto_atTop_zero.const_mul (25 * N : ℝ))
  --> lim : Tendsto (fun x => ∑ i ∈ Finset.range x, occ N f i {0} + 25 * ↑N * occ N F x {0}) atTop (𝓝 (∑' (b : ℕ), occ N f b {0} + 25 * ↑N * 0))
  rw [mul_zero, add_zero] at lim
  --> lim : Tendsto … atTop (𝓝 (∑' (b : ℕ), occ N f b {0}))
  exact le_of_tendsto' lim fun n => sum_occ_le (fun S hS hN => h S hS.1 (hS.top_lt hN))
    (fun S hS hN => hF S (hS.top_eq hN)) n _ (good_start N)

theorem green_drift (hN : 0 < N) : green N (fun S => drift (view S)) = N := by
  have key (a : ℝ) : a * green N (fun S => drift (view S)) ≤ a * N := by
    rw [← green_mul]
    --> ⊢ ((green N) fun S => a * drift (view S)) ≤ a * ↑N
    refine (green_le hN (fun S => -a * top S + a * N) (fun S h h' => ?_) fun S h => ?_).trans ?_
    --> S : Finset ℕ;  h : S.Nonempty;  h' : top S < N
    --> ⊢ a * drift (view S) + chainGen N (fun S => -a * ↑(top S) + a * ↑N) S ≤ 0
    · rw [chainGen_top h h']; /-> ⊢ a * drift (view S) + -a * drift (view S) ≤ 0 -/ simp
    --> S : Finset ℕ;  h : top S = N  ⊢ 0 ≤ -a * ↑(top S) + a * ↑N
    · simp [h]
    --> ⊢ -a * ↑(top {0}) + a * ↑N ≤ a * ↑N
    · simp
  linarith [key 1, key (-1)]

theorem le_meanTime (hN : 0 < N) : (N : ℝ) ≤ 25 * meanTime N := by
  rw [← green_const, ← green_drift hN]
  --> ⊢ ((green N) fun S => drift (view S)) ≤ (green N) fun x => 25
  exact green_mono fun _ => drift_le _

theorem meanTime_pos (hN : 0 < N) : 0 < meanTime N := by
  linarith [le_meanTime hN, (Nat.cast_pos (α := ℝ)).2 hN]

theorem green_pow (hN : 0 < N) : green N (fun S => (49 / 50) ^ top S) ≤ 100 := by
  simpa using green_le hN (fun S => 100 * (49 / 50) ^ top S) (fun _ => chainGen_pow)
    fun _ _ => by positivity

end

/-- Cutting off the generator at the origin matters only while the leader is near it. -/
theorem gen_cutoff {k : ℕ} {φ : Cfg → ℝ} (h : Local k φ) :
    ∃ C, 0 ≤ C ∧ ∀ m η, gen k φ η ≤ gen (m - 1) φ η + C * (49 / 50) ^ m := by
  obtain ⟨C, hC⟩ := (Local.sum (Finset.range (k + 1)) fun m _ =>
    ((h.gen (n := k)).sub (h.gen (n := m - 1))).abs.div_const ((49 / 50) ^ m)).bounded
  --> C : ℝ
  --> hC : ∀ (η : Cfg), |∑ i ∈ Finset.range (k + 1), |gen k φ η - gen (i - 1) φ η| / (49 / 50) ^ i| ≤ C
  have h0 : 0 ≤ C := (abs_nonneg _).trans (hC full)
  refine ⟨C, h0, fun m η => ?_⟩
  --> m : ℕ;  η : Cfg
  by_cases hm : m < k + 1
  --> hm : m < k + 1
  · have := (Finset.single_le_sum (f := fun m => |gen k φ η - gen (m - 1) φ η| / (49 / 50) ^ m)
      (fun _ _ => by positivity) (Finset.mem_range.2 hm)).trans ((le_abs_self _).trans (hC η))
    --> this : |gen k φ η - gen (m - 1) φ η| / (49 / 50) ^ m ≤ C
    rw [div_le_iff₀ (by positivity)] at this
    --> this : |gen k φ η - gen (m - 1) φ η| ≤ C * (49 / 50) ^ m
    linarith [(abs_le.1 this).2]
  --> hm : ¬m < k + 1
  · rw [h.gen_eq (n := m - 1) (by omega)]
    --> ⊢ gen k φ η ≤ gen k φ η + C * (49 / 50) ^ m
    exact le_add_of_nonneg_right (by positivity)

theorem green_gen_le {k : ℕ} {φ : Cfg → ℝ} (h : Local k φ) :
    ∃ C, ∀ N, 0 < N → green N (fun S => gen k φ (view S)) ≤ C := by
  obtain ⟨C, h0, hC⟩ := gen_cutoff h
  --> C : ℝ;  h0 : 0 ≤ C;  hC : ∀ (m : ℕ) (η : Cfg), gen k φ η ≤ gen (m - 1) φ η + C * (49 / 50) ^ m
  obtain ⟨B, hB⟩ := h.bounded
  --> B : ℝ;  hB : ∀ (η : Cfg), |φ η| ≤ B
  refine ⟨B - φ (view {0}) + C * 100, fun N hN => ?_⟩
  --> N : ℕ;  hN : 0 < N  ⊢ ((green N) fun S => gen k φ (view S)) ≤ B - φ (view {0}) + C * 100
  refine (green_mono fun S => hC (top S) (view S)).trans ?_
  --> ⊢ ((green N) fun S => gen (top S - 1) φ (view S) + C * (49 / 50) ^ top S) ≤ B - φ (view {0}) + C * 100
  rw [green_add, green_mul]
  --> ⊢ (((green N) fun S => gen (top S - 1) φ (view S)) + C * (green N) fun S => (49 / 50) ^ top S) ≤ B - φ (view {0}) + C * 100
  gcongr
  --> ⊢ ((green N) fun S => gen (top S - 1) φ (view S)) ≤ B - φ (view {0})
  · refine green_le hN (fun S => B - φ (view S)) (fun S h h' => ?_)
      fun S _ => sub_nonneg.2 (abs_le.1 (hB _)).2
    --> S : Finset ℕ;  h : S.Nonempty;  h' : top S < N
    --> ⊢ gen (top S - 1) φ (view S) + chainGen N (fun S => B - φ (view S)) S ≤ 0
    rw [chainGen_view h h' fun η => B - φ η, gen_sub]
    --> ⊢ gen (top S - 1) φ (view S) + (gen (top S - 1) (fun η => B) (view S) - gen (top S - 1) φ (view S)) ≤ 0
    simp
  --> ⊢ ((green N) fun S => (49 / 50) ^ top S) ≤ 100
  · exact green_pow hN

end Front.Red
end

section -- Red.Main
/-! The speed is the mean drift of the leader under some stationary law. -/

namespace Front.Red

open Problem Filter Topology

/-- The limit along a filter extends to a linear functional on all sequences. -/
theorem exists_lim (U : Filter ℕ) [U.NeBot] :
    ∃ Λ : (ℕ → ℝ) →ₗ[ℝ] ℝ, ∀ u a, Tendsto u U (𝓝 a) → Λ u = a := …  -- left out, as it's proved elsewhere

/-- The time average of the view from the leader, until site `N` is reached. -/
noncomputable def avg : (Cfg → ℝ) →ₗ[ℝ] (ℕ → ℝ) where
  toFun φ N := green N (fun S => φ (view S)) / meanTime N
  map_add' φ ψ := by funext N; /-> N : ℕ  ⊢ ((green N) fun S => (φ + ψ) (view S)) / meanTime N = ((fun N => ((green N) fun S => φ (view S)) / meanTime N) + fun N => ((green N) fun S => ψ (view S)) / meanTime N) N -/ simp only [Pi.add_apply, green_add, add_div]
  map_smul' c φ := by
    --> ⊢ (fun N => ((green N) fun S => (c • φ) (view S)) / meanTime N) = (RingHom.id ℝ) c • fun N => ((green N) fun S => φ (view S)) / meanTime N
    funext N; /-> N : ℕ  ⊢ … = ((RingHom.id ℝ) c • …) N -/ simp only [Pi.smul_apply, smul_eq_mul, green_mul, RingHom.id_apply, mul_div_assoc]

theorem avg_apply (φ : Cfg → ℝ) (N : ℕ) :
    avg φ N = green N (fun S => φ (view S)) / meanTime N := rfl

theorem avg_mem {φ : Cfg → ℝ} {a b : ℝ} (ha : ∀ η, a ≤ φ η) (hb : ∀ η, φ η ≤ b) :
    ∀ᶠ N in atTop, avg φ N ∈ Set.Icc a b := by
  filter_upwards [eventually_gt_atTop 0] with N hN
  --> N : ℕ;  hN : 0 < N
  rw [avg_apply, Set.mem_Icc, le_div_iff₀ (meanTime_pos hN), div_le_iff₀ (meanTime_pos hN),
    ← green_const, ← green_const]
  --> ⊢ (((green N) fun x => a) ≤ (green N) fun S => φ (view S)) ∧ ((green N) fun S => φ (view S)) ≤ (green N) fun x => b
  exact ⟨green_mono fun _ => ha _, green_mono fun _ => hb _⟩

theorem tendsto_meanTime : Tendsto meanTime atTop atTop := by
  refine tendsto_atTop_mono' _ ?_
    (tendsto_natCast_atTop_atTop.atTop_div_const (r := (25 : ℝ)) (by norm_num))
  --> ⊢ (fun x => ↑x / 25) ≤ᶠ[atTop] meanTime
  filter_upwards [eventually_gt_atTop 0] with N hN
  --> N : ℕ;  hN : 0 < N  ⊢ ↑N / 25 ≤ meanTime N
  linarith [le_meanTime hN]

theorem tendsto_avg_gen {k : ℕ} {φ : Cfg → ℝ} (h : Local k φ) :
    Tendsto (avg (gen k φ)) atTop (𝓝 0) := by
  obtain ⟨B, hB⟩ := green_gen_le h
  --> B : ℝ;  hB : ∀ (N : ℕ), 0 < N → ((green N) fun S => gen k φ (view S)) ≤ B
  obtain ⟨A, hA⟩ := green_gen_le (h.const_mul (-1))
  --> A : ℝ;  hA : ∀ (N : ℕ), 0 < N → ((green N) fun S => gen k (fun η => -1 * φ η) (view S)) ≤ A
  simp only [gen_const_mul, green_mul] at hA
  --> hA : ∀ (N : ℕ), 0 < N → (-1 * (green N) fun S => gen k φ (view S)) ≤ A
  refine tendsto_of_tendsto_of_tendsto_of_le_of_le' (tendsto_meanTime.const_div_atTop (-A))
    (tendsto_meanTime.const_div_atTop B) ?_ ?_ <;>
  · filter_upwards [eventually_gt_atTop 0] with N hN
    exact div_le_div_of_nonneg_right (by linarith [hA N hN, hB N hN]) (meanTime_pos hN).le

theorem value_eq_limsup : value = limsup (avg drift) atTop := by
  refine limsup_congr ?_
  --> ⊢ ∀ᶠ (a : ℕ) in atTop, ↑a / meanTime a = avg drift a
  filter_upwards [eventually_gt_atTop 0] with N hN
  --> N : ℕ;  hN : 0 < N  ⊢ ↑N / meanTime N = avg drift N
  rw [avg_apply, green_drift hN]

end Front.Red

namespace Front

open Filter Topology in
/-- The speed is the mean drift of the leader under some stationary law. -/
theorem exists_stationary : ∃ μ : (Cfg → ℝ) →ₗ[ℝ] ℝ, Stationary μ ∧ value = μ drift := by
  have hd := Red.avg_mem one_le_drift drift_le
  --> hd : ∀ᶠ (N : ℕ) in atTop, Red.avg drift N ∈ Set.Icc 1 25
  obtain ⟨U, hU, hv⟩ := mapClusterPt_iff_ultrafilter.1 (MapClusterPt.limsup (u := Red.avg drift)
    (isCoboundedUnder_le_of_eventually_le atTop (hd.mono fun _ h => h.1))
    (isBoundedUnder_of_eventually_le (hd.mono fun _ h => h.2)))
  --> U : Ultrafilter ℕ;  hU : ↑U ≤ atTop
  --> hv : Tendsto (Red.avg drift) (↑U) (𝓝 (limsup (Red.avg drift) atTop))
  obtain ⟨Λ, hΛ⟩ := Red.exists_lim U
  --> Λ : (ℕ → ℝ) →ₗ[ℝ] ℝ;  hΛ : ∀ (u : ℕ → ℝ) (a : ℝ), Tendsto u (↑U) (𝓝 a) → Λ u = a
  have mem {φ : Cfg → ℝ} {a b : ℝ} (ha : ∀ η, a ≤ φ η) (hb : ∀ η, φ η ≤ b) :
      Λ (Red.avg φ) ∈ Set.Icc a b := by
    obtain ⟨x, hx, lim⟩ := isCompact_Icc.ultrafilter_le_nhds' (U.map (Red.avg φ))
      (hU (Red.avg_mem ha hb))
    --> x : ℝ;  hx : x ∈ Set.Icc a b;  lim : ↑(Ultrafilter.map (Red.avg φ) U) ≤ 𝓝 x
    rwa [hΛ _ x lim]
  refine ⟨Λ.comp Red.avg, ⟨?_, fun k φ h h0 => ?_, fun k φ h => ?_⟩, ?_⟩
  --> ⊢ ((Λ ∘ₗ Red.avg) fun x => 1) = 1
  · simpa using mem (φ := fun _ => 1) (fun _ => le_rfl) fun _ => le_rfl
  --> k : ℕ;  φ : Cfg → ℝ;  h : Local k φ;  h0 : ∀ (η : Cfg), 0 ≤ φ η  ⊢ 0 ≤ (Λ ∘ₗ Red.avg) φ
  · obtain ⟨η, hη⟩ := h.exists_max
    --> η : Cfg;  hη : ∀ (ξ : Cfg), φ ξ ≤ φ η
    exact (mem h0 hη).1
  --> k : ℕ;  φ : Cfg → ℝ;  h : Local k φ  ⊢ (Λ ∘ₗ Red.avg) (gen k φ) = 0
  · exact hΛ _ _ ((Red.tendsto_avg_gen h).mono_left hU)
  --> ⊢ value = (Λ ∘ₗ Red.avg) drift
  · exact Red.value_eq_limsup.trans (hΛ _ _ hv).symm

theorem upper_of_stationary {U : ℝ}
    (h : ∀ μ : (Cfg → ℝ) →ₗ[ℝ] ℝ, Stationary μ → μ drift ≤ U) : Upper U := by
  obtain ⟨μ, hμ, e⟩ := exists_stationary
  --> μ : (Cfg → ℝ) →ₗ[ℝ] ℝ;  hμ : Stationary μ;  e : value = μ drift
  exact e.trans_le (h μ hμ)

theorem lower_of_stationary {L : ℝ}
    (h : ∀ μ : (Cfg → ℝ) →ₗ[ℝ] ℝ, Stationary μ → L ≤ μ drift) : Lower L := by
  obtain ⟨μ, hμ, e⟩ := exists_stationary
  --> μ : (Cfg → ℝ) →ₗ[ℝ] ℝ;  hμ : Stationary μ;  e : value = μ drift
  exact (h μ hμ).trans_eq e.symm

theorem upper_of_gen {k : ℕ} {φ : Cfg → ℝ} {U : ℝ} (h : Local k φ)
    (hU : ∀ η, drift η + gen k φ η ≤ U) : Upper U :=
  upper_of_stationary fun _ hμ => hμ.drift_le_of_gen h hU

theorem lower_of_gen {k : ℕ} {φ : Cfg → ℝ} {L : ℝ} (h : Local k φ)
    (hL : ∀ η, L ≤ drift η + gen k φ η) : Lower L :=
  lower_of_stationary fun _ hμ => hμ.le_drift_of_gen h hL

end Front
end

section -- Base.Table
/-! The safety net: a test function given by a table on a window of `K` sites. -/

namespace Front.Base

open Numerics

noncomputable def test (side : ℕ) (η : Cfg) : ℝ :=
  phi side (∑ j ∈ Finset.range K, two j * (η j).toNat)

theorem local_test (side : ℕ) : Local K (test side) := fun η ξ e =>
  congrArg (phi side) (Finset.sum_congr rfl fun j hj => by rw [e j (Finset.mem_range.1 hj)])

theorem digit_eq (s i : ℕ) : s / two i % 2 = (s.testBit i).toNat := (Nat.toNat_testBit s i).symm

theorem toNat_cons (b : Bool) (η : Cfg) (j : ℕ) :
    (cons b η j).toNat = if j = 0 then b.toNat else (η (j - 1)).toNat := by
  cases j <;> rfl

theorem toNat_cons_tail (η : Cfg) (j : ℕ) :
    (cons true (tail η) j).toNat = if j = 0 then 1 else (η j).toNat := by
  cases j <;> rfl

theorem toNat_or (a b : Bool) : (a || b).toNat = max a.toNat b.toNat := by
  cases a <;> cases b <;> rfl

theorem rate_eq (side s : ℕ) : rate side s = drift s.testBit + gen K (test side) s.testBit := by
  simp only [gen, test, toNat_cons_tail]
  simp only [rate, digit_eq, drift, toNat_cons, tail_apply, swp, spr, apply_ite Bool.toNat, toNat_or,
    Bool.toNat_eq_one, Bool.toNat_true, Bool.toNat_false, Nat.cast_ite, Nat.cast_ofNat, Nat.cast_one]

theorem exists_rate_eq (side : ℕ) (η : Cfg) :
    ∃ s < 2 ^ (K + 1), drift η + gen K (test side) η = rate side s := by
  refine ⟨Nat.ofBits fun i : Fin (K + 1) => η i, Nat.ofBits_lt_two_pow _, ?_⟩
  --> ⊢ drift η + gen K (test side) η = rate side (Nat.ofBits fun i => η ↑i)
  rw [rate_eq]
  --> ⊢ drift η + gen K (test side) η = drift (Nat.ofBits fun i => η ↑i).testBit + gen K (test side) (Nat.ofBits fun i => η ↑i).testBit
  exact (Local.drift' K).add (local_test side).gen _ _ fun i hi =>
    (Nat.testBit_ofBits_lt (fun i : Fin (K + 1) => η i) i hi).symm

theorem lower_table {L : ℝ} (h : ∀ s < 2 ^ (K + 1), L ≤ rate 0 s) : Lower L :=
  lower_of_gen (local_test 0) fun η => by
    --> ⊢ L ≤ drift η + gen K (test 0) η
    obtain ⟨s, hs, e⟩ := exists_rate_eq 0 η
    --> s : ℕ;  hs : s < 2 ^ (K + 1);  e : drift η + gen K (test 0) η = rate 0 s
    exact e ▸ h s hs

theorem upper_table {U : ℝ} (h : ∀ s < 2 ^ (K + 1), rate 1 s ≤ U) : Upper U :=
  upper_of_gen (local_test 1) fun η => by
    --> ⊢ drift η + gen K (test 1) η ≤ U
    obtain ⟨s, hs, e⟩ := exists_rate_eq 1 η
    --> s : ℕ;  hs : s < 2 ^ (K + 1);  e : drift η + gen K (test 1) η = rate 1 s
    exact e ▸ h s hs

end Front.Base
end

section -- Base.Lower
end

section -- Base.Upper
end

section -- F.Word
/-! The process on finite words. The word `w` is the configuration `w ++ [true, true, …]` behind the leader.
Shared definitions: do not change. -/

namespace Front.Wd

abbrev Word := List Bool

/-- The site just behind the leader. -/
def hd : Word → Bool
  | [] => true
  | a :: _ => a

@[simp] theorem hd_nil : hd [] = true := rfl

@[simp] theorem hd_cons (a : Bool) (w : Word) : hd (a :: w) = a := rfl

/-- The number of empty sites. -/
def holes (w : Word) : ℕ := w.count false

@[simp] theorem holes_nil : holes [] = 0 := rfl

@[simp] theorem holes_cons_true (w : Word) : holes (true :: w) = holes w := by simp [holes]

@[simp] theorem holes_cons_false (w : Word) : holes (false :: w) = holes w + 1 := by simp [holes]

@[simp] theorem holes_append (u w : Word) : holes (u ++ w) = holes u + holes w := by simp [holes]

/-- `f` depends only on the configuration that the word stands for. -/
def Padded {E : Type*} (f : Word → E) : Prop := ∀ w, f (w ++ [true]) = f w

/-- The mean velocity of the leader. -/
noncomputable def dr (w : Word) : ℝ := if hd w then 25 else 1

/-- The generator of the pairs behind the leader. -/
noncomputable def bulk (f : Word → ℝ) : Word → ℝ
  | [] => 0
  | a :: w => 24 * f (hd w :: a :: w.tail) + f ((a || hd w) :: (a || hd w) :: w.tail) - 25 * f (a :: w)
      + bulk (fun u => f (a :: u)) w

/-- The generator as seen from the leader, on `Padded` functions. -/
noncomputable def L (f : Word → ℝ) (w : Word) : ℝ :=
  24 * f (false :: w) + f (true :: w) - 25 * f w
    + (if hd w then 0 else 24 * f w.tail + f (true :: w.tail) - 25 * f w) + bulk f w

end Front.Wd
end

section -- Cert.Defs
/-! The certificate: two weighted automata with small residuals. Shared definitions (owner: lead). -/

namespace Front.Cert

open Matrix Wd

noncomputable section

variable {ι ι' Q Q' : Type} [Fintype ι] [DecidableEq ι] [Fintype ι'] [DecidableEq ι']
  [Fintype Q] [DecidableEq Q] [Fintype Q'] [DecidableEq Q']

/-- The function `w ↦ α A_{w₀} A_{w₁} ⋯ e_o`, with matrices `X` that make the generator nearly telescope. -/
structure Auto (ι : Type) where
  o : ι
  α : ι → ℝ
  A : Bool → Matrix ι ι ℝ
  X : Bool → Matrix ι ι ℝ

def Auto.V (F : Auto ι) : Word → ι → ℝ
  | [] => Pi.single F.o 1
  | a :: w => F.A a *ᵥ F.V w

def Auto.fn (F : Auto ι) (w : Word) : ℝ := F.α ⬝ᵥ F.V w

/-! ### The approximate corrector `F.fn`, whose residual is bounded in the sup norm -/

/-- The residual of one pair. -/
def Auto.R (F : Auto ι) (a b : Bool) : Matrix ι ι ℝ :=
  (if a = b then 0 else (24 : ℝ) • (F.A b * F.A a) + F.A true * F.A true - (25 : ℝ) • (F.A a * F.A b))
    - F.X a * F.A b + F.A a * F.X b

/-- The residual at the leader. -/
def Auto.r (F : Auto ι) (v : ℝ) (b : Bool) : ι → ℝ :=
  ((24 : ℝ) • F.α ᵥ* F.A false + F.α ᵥ* F.A true - (25 : ℝ) • F.α) ᵥ* F.A b + F.α ᵥ* F.X b
    + (if b then 0 else (24 : ℝ) • F.α + F.α ᵥ* F.A true - (25 : ℝ) • F.α ᵥ* F.A false)
    + Pi.single F.o ((if b then 25 else 1) - v)

/-- `bulk (F.V · i) w = (F.X (hd w) *ᵥ F.V w.tail + F.D w) i`. -/
def Auto.D (F : Auto ι) : Word → ι → ℝ
  | [] => 0
  | a :: w => F.R a (hd w) *ᵥ F.V w.tail + F.A a *ᵥ F.D w

/-- This is `dr w + L F.fn w - v`. -/
def Auto.res (F : Auto ι) (v : ℝ) (w : Word) : ℝ := F.r v (hd w) ⬝ᵥ F.V w.tail + F.α ⬝ᵥ F.D w

def qL (σ y : ι → ℝ) : ℝ := ∑ i, σ i ^ 2 * y i ^ 2

def qR (o : ι) (z : ι → ℝ) : ℝ := ∑ i, (if i = o then 1 else -1) * z i ^ 2

/-- What one letter dissipates on the left. -/
def Auto.dL (F : Auto ι) (κ : Bool → ℝ) (σ : ι → ℝ) (a : Bool) (y : ι → ℝ) : ℝ :=
  κ a * qL σ y - qL σ (y ᵥ* F.A a)

/-- What one letter dissipates on the right. -/
def Auto.dR (F : Auto ι) (κ : Bool → ℝ) (b : Bool) (z : ι → ℝ) : ℝ :=
  qR F.o (F.A b *ᵥ z) - κ b * qR F.o z

structure SupCert (F : Auto ι) (κ : Bool → ℝ) (σ : ι → ℝ) (v ε : ℝ) : Prop where
  A_row : ∀ a j, F.A a F.o j = if j = F.o then 1 else 0
  A_col : ∀ i, F.A true i F.o = if i = F.o then 1 else 0
  X_row : ∀ a j, F.X a F.o j = 0
  X_col : ∀ i, F.X true i F.o = 0
  κ_pos : ∀ a, 0 < κ a
  κ_le : ∀ a, κ a ≤ 1
  σ_o : σ F.o = 0
  ε_pos : 0 < ε
  pair : ∀ a b y z, y F.o = 0 → 2 * (y ⬝ᵥ F.R a b *ᵥ z) ≤ ε * (F.dL κ σ a y + F.dR κ b z)
  edge : ∀ b (t : ℝ) z, 2 * t * (F.r v b ⬝ᵥ z) ≤ ε * ((1 - qL σ F.α) * t ^ 2 + F.dR κ b z)

/-! ### The approximate stationary law `P.fn`, whose residual is bounded in weighted `ℓ¹` -/

/-- The weight of a hole. It is a little more than the `51 / 50` of the maximum principle. -/
def zz : ℝ := 1021 / 1000

def zl (a : Bool) : ℝ := if a then 1 else zz

/-- `P.α ⬝ᵥ P.int f` is the integral of `f` against the signed measure `P.fn`. -/
def Auto.int (P : Auto ι) (f : Word → ℝ) (i : ι) : ℝ := ∑' w, P.V w i * f w

/-- For `Padded f`, `P.int f = ∑ a, P.B a *ᵥ P.int (fun w => f (a :: w))`. -/
def Auto.B (P : Auto ι) (a : Bool) : Matrix ι ι ℝ :=
  Matrix.of fun i j => P.A a i j + if a = true ∧ i = P.o ∧ j = P.o then 1 else 0

/-- The residual of one pair. -/
def Auto.S (P : Auto ι) (a b : Bool) : Matrix ι ι ℝ :=
  (if a = b then (if a then P.B false * P.B true + P.B true * P.B false else 0)
    else (24 : ℝ) • (P.B b * P.B a) - (25 : ℝ) • (P.B a * P.B b)) - P.X a * P.B b + P.B a * P.X b

/-- The residual at the leader. -/
def Auto.s (P : Auto ι) (b : Bool) : ι → ℝ :=
  ((24 : ℝ) • P.α ᵥ* P.B false - (25 : ℝ) • P.α) ᵥ* P.B b + P.α ᵥ* P.X b
    + (if b then P.α + P.α ᵥ* P.B false else (24 : ℝ) • P.α - (25 : ℝ) • P.α ᵥ* P.B false)

def quad (G : Matrix ι ι ℝ) (y : ι → ℝ) : ℝ := y ⬝ᵥ G *ᵥ y

/-- A deterministic automaton that gives each word a weight `ν`, the product of the `wt`s on its path. For each
state, `m` bounds `∑ ν * zz ^ (2 * holes)` and `G` bounds `∑ x xᵀ / ν`, over the words that lead there, where `x` is
the word's vector. `c a b` is one more factor of `ν`, for a word next to the pair `a b`. -/
structure Gram (ι Q : Type) where
  q0 : Q
  next : Q → Bool → Q
  wt : Q → Bool → ℝ
  c : Bool → Bool → Q → ℝ
  m : Q → ℝ
  G : Q → Matrix ι ι ℝ

structure Gram.Valid (g : Gram ι Q) (M : Bool → Matrix ι ι ℝ) (e : ι → ℝ) : Prop where
  wt_pos : ∀ q a, 0 < g.wt q a
  c_pos : ∀ a b q, 0 < g.c a b q
  m_pos : ∀ q, 0 < g.m q
  mass : ∀ q', (if q' = g.q0 then 1 else 0)
    + ∑ a, ∑ q, (if g.next q a = q' then g.m q * g.wt q a * zl a ^ 2 else 0) ≤ g.m q'
  symm : ∀ q i j, g.G q i j = g.G q j i
  nonneg : ∀ q y, 0 ≤ quad (g.G q) y
  step : ∀ q' y, (if q' = g.q0 then (y ⬝ᵥ e) ^ 2 else 0)
    + ∑ a, ∑ q, (if g.next q a = q' then quad (g.G q) (y ᵥ* M a) / g.wt q a else 0) ≤ quad (g.G q') y

def Gram.Gc (g : Gram ι Q) (a b : Bool) : Matrix ι ι ℝ := Matrix.of fun i j => ∑ q, g.G q i j / g.c a b q

def Gram.mc (g : Gram ι Q) (a b : Bool) : ℝ := ∑ q, g.m q * g.c a b q

/-- A bound on `∑ |x i| * zz ^ holes` over all words. -/
def Gram.size (g : Gram ι Q) (i : ι) : ℝ := Real.sqrt (g.mc true true * g.Gc true true i i)

def Auto.delta (P : Auto ι) (gl : Gram ι Q) (gr : Gram ι Q') : ℝ :=
  ∑ b, zl b * (Real.sqrt (gr.mc true b * quad (gr.Gc true b) (P.s b))
    + ∑ a, zl a * Real.sqrt (gl.mc a b * gr.mc a b
      * ∑ i, ∑ j, (gl.Gc a b * P.S a b) i j * (P.S a b * gr.Gc a b) i j))

structure SumCert (P : Auto ι) (gl : Gram ι Q) (gr : Gram ι Q') : Prop where
  A_row : ∀ a j, P.A a P.o j = 0
  X_row : ∀ a j, P.X a P.o j = 0
  left : gl.Valid (fun a => (P.A a)ᵀ) P.α
  right : gr.Valid P.A (Pi.single P.o 1)

/-! ### The integrals of `1` and of `F.res` against `P.fn`, by approximate multipliers `l`, `Λ`, `Γ` -/

/-- `P.α ⬝ᵥ P.int 1 = rho1 P l ⬝ᵥ P.int 1`. -/
def rho1 (P : Auto ι') (l : ι' → ℝ) : ι' → ℝ := P.α + ∑ a, l ᵥ* P.B a - l

/-- `P.α ⬝ᵥ P.int (F.res v) = ∑ i, ∑ j, (rhoM i j * P.int (F.D · j) i + rhoN i j * P.int (F.V · j) i)`. -/
def rhoM (F : Auto ι) (P : Auto ι') (Λ : Matrix ι' ι ℝ) : Matrix ι' ι ℝ :=
  vecMulVec P.α F.α + ∑ a, (P.B a)ᵀ * Λ * F.A a - Λ

def rhoN (F : Auto ι) (P : Auto ι') (v : ℝ) (Λ Γ : Matrix ι' ι ℝ) : Matrix ι' ι ℝ :=
  ∑ b, (P.B b)ᵀ * (vecMulVec P.α (F.r v b) + ∑ a, (P.B a)ᵀ * Λ * F.R a b + Γ * F.A b) - Γ

/-- A lower bound on the total mass of `P.fn`. -/
def massBound (P : Auto ι') (gr : Gram ι' Q') (l : ι' → ℝ) : ℝ :=
  ∑ i, if i = P.o then rho1 P l i else -(gr.size i * |rho1 P l i|)

/-- A bound on the absolute value of the integral of `F.res v` against `P.fn`. -/
def pairBound (F : Auto ι) (σ : ι → ℝ) (v ε : ℝ) (P : Auto ι') (gr : Gram ι' Q') (Λ Γ : Matrix ι' ι ℝ) : ℝ :=
  ∑ i, if i = P.o then |rhoN F P v Λ Γ i F.o|
    else gr.size i * ∑ j, (|rhoM F P Λ i j| * (ε * |σ j|) + |rhoN F P v Λ Γ i j|)

end

end Front.Cert
end

section -- F.WordBasic
/-! Small lemmas about words, padded functions and the generator on words. -/

namespace Front.Wd

/-! ### Words -/

theorem holes_cons (a : Bool) (w : Word) : holes (a :: w) = holes w + if a then 0 else 1 := by
  cases a <;> simp

theorem holes_eq_tail (w : Word) : holes w = holes w.tail + if hd w then 0 else 1 := by
  cases w
  --> ⊢ holes [] = holes [].tail + if hd [] = true then 0 else 1
  exacts [rfl, holes_cons _ _]

theorem holes_le_length (w : Word) : holes w ≤ w.length := List.count_le_length

theorem holes_tail_le (w : Word) : holes w.tail ≤ holes w := by
  rw [holes_eq_tail w]; /-> ⊢ holes (List.tail w) ≤ holes (List.tail w) + if hd w = true then 0 else 1 -/ omega

@[simp] theorem holes_replicate_true (n : ℕ) : holes (List.replicate n true) = 0 := by
  simp [holes, List.count_replicate]

@[simp] theorem holes_replicate_false (n : ℕ) : holes (List.replicate n false) = n := by
  simp [holes]

theorem eq_replicate_of_holes {w : Word} (h : holes w = 0) : w = List.replicate w.length true := by
  induction w with
  --> h : holes [] = 0  ⊢ [] = List.replicate [].length true
  | nil => rfl
  | cons a w ih =>
    --> a : Bool;  w : List Bool;  ih : holes w = 0 → w = List.replicate w.length true
    --> h : holes (a :: w) = 0  ⊢ a :: w = List.replicate (a :: w).length true
    cases a
    --> h : holes (false :: w) = 0  ⊢ false :: w = List.replicate (false :: w).length true
    · simp at h
    --> h : holes (true :: w) = 0  ⊢ true :: w = List.replicate (true :: w).length true
    · exact congrArg _ (ih (by simpa using h))

@[simp] theorem hd_append_true (w : Word) : hd (w ++ [true]) = hd w := by cases w <;> rfl

theorem cons_tail_of_hd {w : Word} (h : hd w = false) : false :: w.tail = w := by
  cases w <;> simp_all

@[simp] theorem dr_nil : dr [] = 25 := by simp [dr]

@[simp] theorem dr_cons_true (w : Word) : dr (true :: w) = 25 := by simp [dr]

@[simp] theorem dr_cons_false (w : Word) : dr (false :: w) = 1 := by simp [dr]

theorem one_le_dr (w : Word) : 1 ≤ dr w := by unfold dr; /-> ⊢ 1 ≤ if hd w = true then 25 else 1 -/ split_ifs <;> norm_num

theorem dr_le (w : Word) : dr w ≤ 25 := by unfold dr; /-> ⊢ (if hd w = true then 25 else 1) ≤ 25 -/ split_ifs <;> norm_num

theorem abs_dr_le (w : Word) : |dr w| ≤ 25 := by unfold dr; /-> ⊢ |if hd w = true then 25 else 1| ≤ 25 -/ split_ifs <;> norm_num

/-! ### Linearity -/

section linear

variable (f g : Word → ℝ) (w : Word)

@[simp] theorem bulk_nil : bulk f [] = 0 := rfl

theorem bulk_cons (a : Bool) : bulk f (a :: w) =
    24 * f (hd w :: a :: w.tail) + f ((a || hd w) :: (a || hd w) :: w.tail) - 25 * f (a :: w)
      + bulk (fun u => f (a :: u)) w := rfl

theorem bulk_cons_cons (a b : Bool) : bulk f (a :: b :: w) =
    24 * f (b :: a :: w) + f ((a || b) :: (a || b) :: w) - 25 * f (a :: b :: w)
      + bulk (fun u => f (a :: u)) (b :: w) := rfl

theorem L_nil : L f [] = 24 * f [false] + f [true] - 25 * f [] := by simp [L]

theorem L_cons_true : L f (true :: w) =
    24 * f (false :: true :: w) + f (true :: true :: w) - 25 * f (true :: w)
      + bulk f (true :: w) := by
  simp [L]

theorem L_cons_false : L f (false :: w) =
    24 * f (false :: false :: w) + f (true :: false :: w) + 24 * f w + f (true :: w)
      - 50 * f (false :: w) + bulk f (false :: w) := by
  simp [L]; /-> ⊢ … - 25 * f (false :: w) + (24 * f w + f (true :: w) - 25 * f (false :: w)) = 24 * f (false :: false :: w) + f (true :: false :: w) + 24 * f w + f (true :: w) - 50 * f (false :: w) -/ ring

@[simp] theorem bulk_const (c : ℝ) : bulk (fun _ => c) w = 0 := by
  induction w with
  --> ⊢ bulk (fun x => c) [] = 0
  | nil => rfl
  --> a : Bool;  w : List Bool;  ih : bulk (fun x => c) w = 0  ⊢ bulk (fun x => c) (a :: w) = 0
  | cons a w ih => rw [bulk_cons, ih]; /-> ⊢ 24 * c + c - 25 * c + 0 = 0 -/ ring

theorem bulk_add : bulk (fun u => f u + g u) w = bulk f w + bulk g w := by
  induction w generalizing f g with
  --> ⊢ bulk (fun u => f u + g u) [] = bulk f [] + bulk g []
  | nil => simp
  --> a : Bool;  w : List Bool;  ih : ∀ (f g : Word → ℝ), bulk (fun u => f u + g u) w = bulk f w + bulk g w
  --> ⊢ bulk (fun u => f u + g u) (a :: w) = bulk f (a :: w) + bulk g (a :: w)
  | cons a w ih => simp only [bulk_cons, ih]; ring

theorem bulk_const_mul (c : ℝ) : bulk (fun u => c * f u) w = c * bulk f w := by
  induction w generalizing f with
  --> ⊢ bulk (fun u => c * f u) [] = c * bulk f []
  | nil => simp
  --> a : Bool;  w : List Bool;  ih : ∀ (f : Word → ℝ), bulk (fun u => c * f u) w = c * bulk f w
  --> ⊢ bulk (fun u => c * f u) (a :: w) = c * bulk f (a :: w)
  | cons a w ih => simp only [bulk_cons, ih]; /-> ⊢ 24 * (c * f (hd w :: a :: w.tail)) + c * f ((a || hd w) :: (a || hd w) :: w.tail) - 25 * (c * f (a :: w)) + c * bulk (fun u => f (a :: u)) w = c * (24 * f (hd w :: a :: w.tail) + f ((a || hd w) :: (a || hd w) :: w.tail) - 25 * f (a :: w) + bulk (fun u => f (a :: u)) w) -/ ring

/-- `bulk` at a word, as a linear functional. -/
noncomputable def bulkₗ (w : Word) : (Word → ℝ) →ₗ[ℝ] ℝ where
  toFun f := bulk f w
  map_add' f g := bulk_add f g w
  map_smul' c f := bulk_const_mul f w c

@[simp] theorem bulkₗ_apply : bulkₗ w f = bulk f w := rfl

theorem bulk_mul_const (c : ℝ) : bulk (fun u => f u * c) w = bulk f w * c := by
  simp only [mul_comm _ c, bulk_const_mul]

theorem bulk_div_const (c : ℝ) : bulk (fun u => f u / c) w = bulk f w / c := bulk_mul_const f w c⁻¹

theorem bulk_neg : bulk (fun u => -f u) w = -bulk f w := (bulkₗ w).map_neg f

theorem bulk_sub : bulk (fun u => f u - g u) w = bulk f w - bulk g w := (bulkₗ w).map_sub f g

theorem bulk_sum {ι : Type*} (s : Finset ι) (F : ι → Word → ℝ) :
    bulk (fun u => ∑ i ∈ s, F i u) w = ∑ i ∈ s, bulk (F i) w := by
  simpa [Finset.sum_fn] using map_sum (bulkₗ w) F s

@[simp] theorem L_const (c : ℝ) : L (fun _ => c) w = 0 := by
  simp only [L, bulk_const]; /-> ⊢ (24 * c + c - 25 * c + if hd w = true then 0 else 24 * c + c - 25 * c) + 0 = 0 -/ split_ifs <;> ring

theorem L_add : L (fun u => f u + g u) w = L f w + L g w := by
  simp only [L, bulk_add]; split_ifs <;> ring

theorem L_const_mul (c : ℝ) : L (fun u => c * f u) w = c * L f w := by
  simp only [L, bulk_const_mul]; /-> ⊢ (24 * (c * f (false :: w)) + c * f (true :: w) - 25 * (c * f w) + if hd w = true then 0 else 24 * (c * f (List.tail w)) + c * f (true :: List.tail w) - 25 * (c * f w)) + c * bulk f w = c * ((24 * f (false :: w) + f (true :: w) - 25 * f w + if hd w = true then 0 else 24 * f (List.tail w) + f (true :: List.tail w) - 25 * f w) + bulk f w) -/ split_ifs <;> ring

/-- `L` at a word, as a linear functional. -/
noncomputable def Lₗ (w : Word) : (Word → ℝ) →ₗ[ℝ] ℝ where
  toFun f := L f w
  map_add' f g := L_add f g w
  map_smul' c f := L_const_mul f w c

@[simp] theorem Lₗ_apply : Lₗ w f = L f w := rfl

theorem L_mul_const (c : ℝ) : L (fun u => f u * c) w = L f w * c := by
  simp only [mul_comm _ c, L_const_mul]

theorem L_div_const (c : ℝ) : L (fun u => f u / c) w = L f w / c := L_mul_const f w c⁻¹

theorem L_neg : L (fun u => -f u) w = -L f w := (Lₗ w).map_neg f

theorem L_sub : L (fun u => f u - g u) w = L f w - L g w := (Lₗ w).map_sub f g

theorem L_sum {ι : Type*} (s : Finset ι) (F : ι → Word → ℝ) :
    L (fun u => ∑ i ∈ s, F i u) w = ∑ i ∈ s, L (F i) w := by
  simpa [Finset.sum_fn] using map_sum (Lₗ w) F s

end linear

/-! ### Padded functions -/

theorem padded_hd : Padded hd := hd_append_true

theorem padded_holes : Padded holes := fun w => by simp

theorem padded_dr : Padded dr := fun w => by simp [dr]

namespace Padded

variable {E E' E'' : Type*} {f g : Word → E}

protected theorem const (c : E) : Padded fun _ => c := fun _ => rfl

protected theorem comp (h : Padded f) (F : E → E') : Padded fun w => F (f w) :=
  fun w => congrArg F (h w)

protected theorem comp₂ {g : Word → E'} (h : Padded f) (h' : Padded g) (F : E → E' → E'') :
    Padded fun w => F (f w) (g w) :=
  fun w => congrArg₂ F (h w) (h' w)

protected theorem add [Add E] (h : Padded f) (h' : Padded g) : Padded fun w => f w + g w :=
  h.comp₂ h' (· + ·)

protected theorem sub [Sub E] (h : Padded f) (h' : Padded g) : Padded fun w => f w - g w :=
  h.comp₂ h' (· - ·)

protected theorem mul [Mul E] (h : Padded f) (h' : Padded g) : Padded fun w => f w * g w :=
  h.comp₂ h' (· * ·)

protected theorem neg [Neg E] (h : Padded f) : Padded fun w => -f w := h.comp (- ·)

protected theorem const_mul [Mul E] (h : Padded f) (c : E) : Padded fun w => c * f w :=
  h.comp (c * ·)

protected theorem mul_const [Mul E] (h : Padded f) (c : E) : Padded fun w => f w * c :=
  h.comp (· * c)

protected theorem add_const [Add E] (h : Padded f) (c : E) : Padded fun w => f w + c :=
  h.comp (· + c)

protected theorem sub_const [Sub E] (h : Padded f) (c : E) : Padded fun w => f w - c :=
  h.comp (· - c)

protected theorem sum [AddCommMonoid E] {ι : Type*} (s : Finset ι) {F : ι → Word → E}
    (h : ∀ i ∈ s, Padded (F i)) : Padded fun w => ∑ i ∈ s, F i w :=
  fun w => Finset.sum_congr rfl fun i hi => h i hi w

/-- A case distinction on the value of a padded function. -/
protected theorem cases (h : Padded f) {F : E → Word → E'} (h' : ∀ x, Padded (F x)) :
    Padded fun w => F (f w) w :=
  fun w => by simp only [h w, h' _ w]

theorem comp_cons (h : Padded f) (a : Bool) : Padded fun w => f (a :: w) := fun w => h (a :: w)

theorem comp_append (h : Padded f) (u : Word) : Padded fun w => f (u ++ w) :=
  fun w => by simpa using h (u ++ w)

theorem comp_tail (h : Padded f) : Padded fun w => f w.tail
  | [] => rfl
  | _ :: w => h w

theorem single (h : Padded f) : f [true] = f [] := h []

theorem eq_hd_tail (h : Padded f) : ∀ w, f w = f (hd w :: w.tail)
  | [] => (h []).symm
  | _ :: _ => rfl

theorem append_replicate (h : Padded f) (w : Word) (n : ℕ) :
    f (w ++ List.replicate n true) = f w := by
  induction n with
  --> ⊢ f (w ++ List.replicate 0 true) = f w
  | zero => simp
  --> ih : f (w ++ List.replicate n true) = f w  ⊢ f (w ++ List.replicate (n + 1) true) = f w
  | succ n ih => rw [List.replicate_succ', ← List.append_assoc, h, ih]

theorem eq_nil (h : Padded f) {w : Word} (hw : holes w = 0) : f w = f [] := by
  rw [eq_replicate_of_holes hw]; /-> ⊢ f (List.replicate (List.length w) true) = f [] -/ exact h.append_replicate [] _

protected theorem bulk {f : Word → ℝ} (h : Padded f) : Padded (bulk f) := by
  intro w
  --> w : Word  ⊢ bulk f (w ++ [true]) = bulk f w
  induction w generalizing f with
  --> ⊢ bulk f ([] ++ [true]) = bulk f []
  | nil => simp [bulk_cons, show f [true, true] = f [true] from h [true]]; /-> ⊢ 24 * f [true] + f [true] - 25 * f [true] = 0 -/ ring
  | cons a w ih =>
    --> a : Bool;  w : List Bool;  ih : ∀ {f : Word → ℝ}, Padded f → bulk f (w ++ [true]) = bulk f w
    --> ⊢ bulk f (a :: w ++ [true]) = bulk f (a :: w)
    have e (b c) : f (b :: c :: (w ++ [true]).tail) = f (b :: c :: w.tail) :=
      ((h.comp_cons b).comp_cons c).comp_tail w
    rw [List.cons_append, bulk_cons, bulk_cons, ih (h.comp_cons a), e, e, hd_append_true,
      ← List.cons_append, h]

protected theorem L {f : Word → ℝ} (h : Padded f) : Padded (L f) := by
  intro w
  --> w : Word  ⊢ L f (w ++ [true]) = L f w
  have e1 (b) : f (b :: (w ++ [true])) = f (b :: w) := h.comp_cons b w
  have e2 : f (w ++ [true]).tail = f w.tail := h.comp_tail w
  have e3 : f (true :: (w ++ [true]).tail) = f (true :: w.tail) := (h.comp_cons true).comp_tail w
  simp only [L, e1, e2, e3, h w, h.bulk w, hd_append_true]

end Padded

/-! ### Comparison, growth and limits -/

section order

variable {f g : Word → ℝ} {w : Word} {M : ℝ}

theorem bulk_nonpos_of_max (h : ∀ u, f u ≤ f w) : bulk f w ≤ 0 := by
  induction w generalizing f with
  --> h : ∀ (u : Word), f u ≤ f []  ⊢ bulk f [] ≤ 0
  | nil => simp
  | cons a w ih =>
    --> a : Bool;  w : List Bool;  ih : ∀ {f : Word → ℝ}, (∀ (u : Word), f u ≤ f w) → bulk f w ≤ 0
    --> h : ∀ (u : Word), f u ≤ f (a :: w)  ⊢ bulk f (a :: w) ≤ 0
    rw [bulk_cons]
    --> ⊢ 24 * f (hd w :: a :: w.tail) + f ((a || hd w) :: (a || hd w) :: w.tail) - 25 * f (a :: w) + bulk (fun u => f (a :: u)) w ≤ 0
    linarith [h (hd w :: a :: w.tail), h ((a || hd w) :: (a || hd w) :: w.tail),
      ih (f := fun u => f (a :: u)) fun u => h _]

theorem L_nonpos_of_max (h : ∀ u, f u ≤ f w) : L f w ≤ 0 := by
  unfold L
  --> ⊢ (24 * f (false :: w) + f (true :: w) - 25 * f w + if hd w = true then 0 else 24 * f (List.tail w) + f (true :: List.tail w) - 25 * f w) + bulk f w ≤ 0
  split_ifs <;>
    linarith [h (false :: w), h (true :: w), h w.tail, h (true :: w.tail), bulk_nonpos_of_max h]

theorem bulk_le_bulk (h : ∀ u, f u - f w ≤ g u - g w) : bulk f w ≤ bulk g w := by
  rw [← sub_nonpos, ← bulk_sub]; /-> ⊢ bulk (fun u => f u - g u) w ≤ 0 -/ exact bulk_nonpos_of_max fun u => by linarith [h u]

theorem L_le_L (h : ∀ u, f u - f w ≤ g u - g w) : L f w ≤ L g w := by
  rw [← sub_nonpos, ← L_sub]; /-> ⊢ L (fun u => f u - g u) w ≤ 0 -/ exact L_nonpos_of_max fun u => by linarith [h u]

theorem abs_bond_le {x y z : ℝ} (hx : |x| ≤ M) (hy : |y| ≤ M) (hz : |z| ≤ M) :
    |24 * x + y - 25 * z| ≤ 50 * M := by
  rw [abs_le] at *; /-> hx : -M ≤ x ∧ x ≤ M;  hy : -M ≤ y ∧ y ≤ M;  hz : -M ≤ z ∧ z ≤ M  ⊢ -(50 * M) ≤ 24 * x + y - 25 * z ∧ 24 * x + y - 25 * z ≤ 50 * M -/ constructor <;> linarith [hx.1, hx.2, hy.1, hy.2, hz.1, hz.2]

/-- A growth bound in terms of the length. -/
theorem abs_bulk_le (h : ∀ u : Word, u.length ≤ w.length + 1 → holes u ≤ holes w → |f u| ≤ M) :
    |bulk f w| ≤ 50 * w.length * M := by
  induction w generalizing f with
  --> h : ∀ (u : Word), List.length u ≤ [].length + 1 → holes u ≤ holes [] → |f u| ≤ M
  --> ⊢ |bulk f []| ≤ 50 * ↑[].length * M
  | nil => simp
  | cons a w ih =>
    --> a : Bool;  w : List Bool
    --> ih : ∀ {f : Word → ℝ}, (∀ (u : Word), List.length u ≤ w.length + 1 → holes u ≤ holes w → |f u| ≤ M) → |bulk f w| ≤ 50 * ↑w.length * M
    --> h : ∀ (u : Word), List.length u ≤ (a :: w).length + 1 → holes u ≤ holes (a :: w) → |f u| ≤ M
    --> ⊢ |bulk f (a :: w)| ≤ 50 * ↑(a :: w).length * M
    have e := holes_eq_tail w
    --> e : holes w = holes w.tail + if hd w = true then 0 else 1
    rw [bulk_cons]
    --> ⊢ |24 * f (hd w :: a :: w.tail) + f ((a || hd w) :: (a || hd w) :: w.tail) - 25 * f (a :: w) + bulk (fun u => f (a :: u)) w| ≤ 50 * ↑(a :: w).length * M
    refine (abs_add_le _ _).trans ((add_le_add (abs_bond_le (h _ (by simp) ?_) (h _ (by simp) ?_)
      (h _ (by simp) le_rfl)) (ih fun u h1 h2 => h _ (by simpa using h1)
      (by simpa [holes_cons] using h2))).trans_eq (by simp; /-> ⊢ 50 * M + 50 * ↑w.length * M = 50 * (↑w.length + 1) * M -/ ring))
    --> ⊢ holes (hd w :: a :: w.tail) ≤ holes (a :: w)
    · simp only [holes_cons]; /-> ⊢ ((holes w.tail + if a = true then 0 else 1) + if hd w = true then 0 else 1) ≤ holes w + if a = true then 0 else 1 -/ omega
    --> ⊢ holes ((a || hd w) :: (a || hd w) :: w.tail) ≤ holes (a :: w)
    · cases a <;> cases hw : hd w <;> simp [e, hw]

theorem abs_L_le (h : ∀ u : Word, u.length ≤ w.length + 1 → holes u ≤ holes w + 1 → |f u| ≤ M) :
    |L f w| ≤ 50 * (w.length + 2) * M := by
  have h0 := h w (by simp) (by simp)
  --> h0 : |f w| ≤ M
  have e := holes_tail_le w
  --> e : holes (List.tail w) ≤ holes w
  have h1 := abs_bond_le (h (false :: w) le_rfl (by simp)) (h (true :: w) le_rfl (by simp)) h0
  --> h1 : |24 * f (false :: w) + f (true :: w) - 25 * f w| ≤ 50 * M
  have h2 : |if hd w then 0 else 24 * f w.tail + f (true :: w.tail) - 25 * f w| ≤ 50 * M := by
    split_ifs
    --> h✝ : hd w = true  ⊢ |0| ≤ 50 * M
    · simpa using (abs_nonneg _).trans h0
    --> h✝ : ¬hd w = true  ⊢ |24 * f (List.tail w) + f (true :: List.tail w) - 25 * f w| ≤ 50 * M
    · exact abs_bond_le (h _ (by simp; omega) (by omega)) (h _ (by simp) (by simp; omega)) h0
  have h3 := abs_bulk_le (f := f) (w := w) fun u h1 h2 => h u h1 (by omega)
  --> h3 : |bulk f w| ≤ 50 * ↑(List.length w) * M
  exact (abs_add_three _ _ _).trans (by linarith)

/-- A growth bound in terms of the number of holes. -/
theorem Padded.abs_bulk_le' (hp : Padded f) (h : ∀ u, holes u ≤ holes w → |f u| ≤ M) :
    |bulk f w| ≤ 50 * (holes w + holes w.tail) * M := by
  induction w generalizing f with
  --> h : ∀ (u : Word), holes u ≤ holes [] → |f u| ≤ M
  --> ⊢ |bulk f []| ≤ 50 * (↑(holes []) + ↑(holes [].tail)) * M
  | nil => simp
  | cons a w ih =>
    --> a : Bool;  w : List Bool
    --> ih : ∀ {f : Word → ℝ}, Padded f → (∀ (u : Word), holes u ≤ holes w → |f u| ≤ M) → |bulk f w| ≤ 50 * (↑(holes w) + ↑(holes w.tail)) * M
    --> h : ∀ (u : Word), holes u ≤ holes (a :: w) → |f u| ≤ M
    --> ⊢ |bulk f (a :: w)| ≤ 50 * (↑(holes (a :: w)) + ↑(holes (a :: w).tail)) * M
    have e := holes_eq_tail w
    --> e : holes w = holes w.tail + if hd w = true then 0 else 1
    have h0 := h _ le_rfl
    --> h0 : |f (a :: w)| ≤ M
    have hM := (abs_nonneg _).trans h0
    --> hM : 0 ≤ M
    have h1 := ih (hp.comp_cons a) fun u hu => h _ (by simpa [holes_cons] using hu)
    --> h1 : |bulk (fun w => f (a :: w)) w| ≤ 50 * (↑(holes w) + ↑(holes w.tail)) * M
    have h2 := abs_bond_le (h (hd w :: a :: w.tail) (by simp only [holes_cons]; omega))
      (h ((a || hd w) :: (a || hd w) :: w.tail) (by cases a <;> cases hw : hd w <;> simp [e, hw])) h0
    --> h2 : |24 * f (hd w :: a :: w.tail) + f ((a || hd w) :: (a || hd w) :: w.tail) - 25 * f (a :: w)| ≤ 50 * M
    have h3 : f (a :: w) = f (a :: hd w :: w.tail) := (hp.comp_cons a).eq_hd_tail w
    have h4 (x : ℝ) : 24 * x + x - 25 * x = 0 := by ring
    rw [bulk_cons]
    --> ⊢ |24 * f (hd w :: a :: w.tail) + f ((a || hd w) :: (a || hd w) :: w.tail) - 25 * f (a :: w) + bulk (fun u => f (a :: u)) w| ≤ …
    refine (abs_add_le _ _).trans ?_
    --> ⊢ |…| + |bulk (fun u => f (a :: u)) w| ≤ …
    cases a <;> cases hw : hd w <;> simp [e, hw, h3, h4] at h1 h2 ⊢ <;> linarith

theorem Padded.abs_bulk_le (hp : Padded f) (h : ∀ u, holes u ≤ holes w → |f u| ≤ M) :
    |bulk f w| ≤ 100 * holes w * M := by
  have hM := (abs_nonneg _).trans (h _ le_rfl)
  --> hM : 0 ≤ M
  have e : (holes w.tail : ℝ) ≤ holes w := by exact_mod_cast holes_tail_le w
  nlinarith [hp.abs_bulk_le' h]

theorem Padded.abs_L_le (hp : Padded f) (h : ∀ u, holes u ≤ holes w + 1 → |f u| ≤ M) :
    |L f w| ≤ 100 * (holes w + 1) * M := by
  have h0 := h w (by simp)
  --> h0 : |f w| ≤ M
  have e := holes_tail_le w
  --> e : holes (List.tail w) ≤ holes w
  have h1 := abs_bond_le (h (false :: w) (by simp)) (h (true :: w) (by simp)) h0
  --> h1 : |24 * f (false :: w) + f (true :: w) - 25 * f w| ≤ 50 * M
  have h2 : |if hd w then 0 else 24 * f w.tail + f (true :: w.tail) - 25 * f w| ≤ 50 * M := by
    split_ifs
    --> h✝ : hd w = true  ⊢ |0| ≤ 50 * M
    · simpa using (abs_nonneg _).trans h0
    --> h✝ : ¬hd w = true  ⊢ |24 * f (List.tail w) + f (true :: List.tail w) - 25 * f w| ≤ 50 * M
    · exact abs_bond_le (h _ (by omega)) (h _ (by simp; omega)) h0
  have h3 := hp.abs_bulk_le (w := w) fun u h2 => h u (by omega)
  --> h3 : |bulk f w| ≤ 100 * ↑(holes w) * M
  exact (abs_add_three _ _ _).trans (by linarith)

open Filter Topology

theorem tendsto_bulk {ι : Type*} {l : Filter ι} {F : ι → Word → ℝ}
    (h : ∀ u, Tendsto (fun i => F i u) l (𝓝 (f u))) (w : Word) :
    Tendsto (fun i => bulk (F i) w) l (𝓝 (bulk f w)) := by
  induction w generalizing f F with
  --> ⊢ Tendsto (fun i => bulk (F i) []) l (𝓝 (bulk f []))
  | nil => exact tendsto_const_nhds
  | cons a w ih =>
    --> a : Bool;  w : List Bool
    --> ih : ∀ {f : Word → ℝ} {F : ι → Word → ℝ}, (∀ (u : Word), Tendsto (fun i => F i u) l (𝓝 (f u))) → Tendsto (fun i => bulk (F i) w) l (𝓝 (bulk f w))
    --> ⊢ Tendsto (fun i => bulk (F i) (a :: w)) l (𝓝 (bulk f (a :: w)))
    exact ((((h _).const_mul 24).add (h _)).sub ((h _).const_mul 25)).add (ih fun u => h _)

theorem tendsto_L {ι : Type*} {l : Filter ι} {F : ι → Word → ℝ}
    (h : ∀ u, Tendsto (fun i => F i u) l (𝓝 (f u))) (w : Word) :
    Tendsto (fun i => L (F i) w) l (𝓝 (L f w)) := by
  have bond (u v) := (((h u).const_mul 24).add (h v)).sub ((h w).const_mul 25)
  --> bond : ∀ (u v : Word), Tendsto (fun x => 24 * F x u + F x v - 25 * F x w) l (𝓝 (24 * f u + f v - 25 * f w))
  refine ((bond _ _).add ?_).add (tendsto_bulk h w)
  --> ⊢ Tendsto (fun i => if hd w = true then 0 else 24 * F i (List.tail w) + F i (true :: List.tail w) - 25 * F i w) l (𝓝 (if hd w = true then 0 else 24 * f (List.tail w) + f (true :: List.tail w) - 25 * f w))
  split_ifs
  --> h✝ : hd w = true  ⊢ Tendsto (fun i => 0) l (𝓝 0)
  exacts [tendsto_const_nhds, bond _ _]

end order

end Front.Wd
end

section -- Cert.Sup
/-! The residual of the approximate corrector is uniformly small. -/

namespace Front.Cert.SupCert

open Matrix Wd

variable {ι : Type} [Fintype ι] [DecidableEq ι] {F : Auto ι} {κ : Bool → ℝ} {σ : ι → ℝ} {v ε : ℝ}

/-! ### The telescoping identity -/

theorem A_e (h : SupCert F κ σ v ε) : F.A true *ᵥ F.V [] = F.V [] := by
  ext i; /-> i : ι  ⊢ (F.A true *ᵥ F.V []) i = F.V [] i -/ simp [Auto.V, h.A_col, Pi.single_apply]

theorem X_e (h : SupCert F κ σ v ε) : F.X true *ᵥ F.V [] = 0 := by
  ext i; /-> i : ι  ⊢ (F.X true *ᵥ F.V []) i = 0 i -/ simp [Auto.V, h.X_col]

theorem e_A (h : SupCert F κ σ v ε) (a : Bool) (t : ℝ) :
    Pi.single F.o t ᵥ* F.A a = Pi.single F.o t := by
  ext i; /-> i : ι  ⊢ (Pi.single F.o t ᵥ* F.A a) i = Pi.single F.o t i -/ simp [h.A_row, Pi.single_apply]

theorem e_X (h : SupCert F κ σ v ε) (a : Bool) (t : ℝ) : Pi.single F.o t ᵥ* F.X a = 0 := by
  ext i; /-> i : ι  ⊢ (Pi.single F.o t ᵥ* F.X a) i = 0 i -/ simp [h.X_row]

theorem e_R (h : SupCert F κ σ v ε) (a b : Bool) (t : ℝ) : Pi.single F.o t ᵥ* F.R a b = 0 := by
  unfold Auto.R
  --> ⊢ Pi.single F.o t ᵥ* ((if a = b then 0 else 24 • (F.A b * F.A a) + F.A true * F.A true - 25 • (F.A a * F.A b)) - F.X a * F.A b + F.A a * F.X b) = 0
  split_ifs <;>
    simp only [vecMul_add, vecMul_sub, vecMul_smul, ← vecMul_vecMul, h.e_A, h.e_X, vecMul_zero,
      zero_vecMul] <;> module

theorem V_o (h : SupCert F κ σ v ε) (w : Word) : F.V w F.o = 1 := by
  induction w with
  --> ⊢ F.V [] F.o = 1
  | nil => simp [Auto.V]
  --> a : Bool;  w : List Bool;  ih : F.V w F.o = 1  ⊢ F.V (a :: w) F.o = 1
  | cons a w ih => simp [Auto.V, mulVec, dotProduct, h.A_row, ih]

theorem padded_V (h : SupCert F κ σ v ε) : Padded F.V := by
  intro w
  --> w : Word  ⊢ F.V (w ++ [true]) = F.V w
  induction w with
  --> ⊢ F.V ([] ++ [true]) = F.V []
  | nil => exact h.A_e
  --> a : Bool;  w : List Bool;  ih : F.V (w ++ [true]) = F.V w  ⊢ F.V (a :: w ++ [true]) = F.V (a :: w)
  | cons a w ih => exact congrArg (F.A a *ᵥ ·) ih

theorem V_eq (h : SupCert F κ σ v ε) (w : Word) : F.V w = F.A (hd w) *ᵥ F.V w.tail :=
  h.padded_V.eq_hd_tail w

theorem padded_D (h : SupCert F κ σ v ε) : Padded F.D := by
  intro w
  --> w : Word  ⊢ F.D (w ++ [true]) = F.D w
  induction w with
  --> ⊢ F.D ([] ++ [true]) = F.D []
  | nil => simp [Auto.D, Auto.R, add_mulVec, neg_mulVec, ← mulVec_mulVec, h.A_e, h.X_e]
  | cons a w ih =>
    --> a : Bool;  w : List Bool;  ih : F.D (w ++ [true]) = F.D w  ⊢ F.D (a :: w ++ [true]) = F.D (a :: w)
    have e : F.V (w ++ [true]).tail = F.V w.tail := h.padded_V.comp_tail w
    simp only [List.cons_append, Auto.D, ih, e, hd_append_true]

theorem bulk_eq (h : SupCert F κ σ v ε) (y : ι → ℝ) (w : Word) :
    bulk (fun u => y ⬝ᵥ F.V u) w = y ᵥ* F.X (hd w) ⬝ᵥ F.V w.tail + y ⬝ᵥ F.D w := by
  induction w generalizing y with
  --> ⊢ bulk (fun u => y ⬝ᵥ F.V u) [] = y ᵥ* F.X (hd []) ⬝ᵥ F.V [].tail + y ⬝ᵥ F.D []
  | nil => simp [← dotProduct_mulVec, h.X_e, Auto.D]
  | cons a w ih =>
    --> a : Bool;  w : List Bool
    --> ih : ∀ (y : ι → ℝ), bulk (fun u => y ⬝ᵥ F.V u) w = y ᵥ* F.X (hd w) ⬝ᵥ F.V w.tail + y ⬝ᵥ F.D w
    --> ⊢ bulk (fun u => y ⬝ᵥ F.V u) (a :: w) = y ᵥ* F.X (hd (a :: w)) ⬝ᵥ F.V (a :: w).tail + y ⬝ᵥ F.D (a :: w)
    simp only [bulk_cons, Auto.V, Auto.D, dotProduct_add, dotProduct_mulVec, ih, hd_cons,
      List.tail_cons, h.V_eq w]
    --> ⊢ 24 * y ᵥ* F.A (hd w) ᵥ* F.A a ⬝ᵥ F.V w.tail + y ᵥ* F.A (a || hd w) ᵥ* F.A (a || hd w) ⬝ᵥ F.V w.tail - 25 * y ᵥ* F.A a ᵥ* F.A (hd w) ⬝ᵥ F.V w.tail + (y ᵥ* F.A a ᵥ* F.X (hd w) ⬝ᵥ F.V w.tail + y ᵥ* F.A a ⬝ᵥ F.D w) = y ᵥ* F.X a ᵥ* F.A (hd w) ⬝ᵥ F.V w.tail + (y ᵥ* F.R a (hd w) ⬝ᵥ F.V w.tail + y ᵥ* F.A a ⬝ᵥ F.D w)
    cases a <;> cases hd w <;>
      simp [Auto.R, vecMul_add, vecMul_sub, vecMul_neg, vecMul_smul] <;> ring

theorem res_eq (h : SupCert F κ σ v ε) (w : Word) : dr w + L F.fn w - v = F.res v w := by
  unfold Auto.fn
  --> ⊢ dr w + L (fun w => F.α ⬝ᵥ F.V w) w - v = F.res v w
  simp only [dr, L, h.bulk_eq, Auto.res, Auto.V, h.V_eq w, dotProduct_mulVec]
  cases hd w <;> simp [Auto.r, add_vecMul, sub_vecMul, smul_vecMul, h.V_o] <;> ring

/-! ### The quadratic forms -/

omit [DecidableEq ι] in
theorem qL_smul (σ y : ι → ℝ) (t : ℝ) : qL σ (t • y) = t ^ 2 * qL σ y := by
  rw [qL, qL, Finset.mul_sum]
  --> ⊢ ∑ i, σ i ^ 2 * (t • y) i ^ 2 = ∑ i, t ^ 2 * (σ i ^ 2 * y i ^ 2)
  exact Finset.sum_congr rfl fun i _ => by simp; /-> i : ι;  x✝ : i ∈ Finset.univ  ⊢ σ i ^ 2 * (t * y i) ^ 2 = t ^ 2 * (σ i ^ 2 * y i ^ 2) -/ ring

theorem qL_sub_single (h : SupCert F κ σ v ε) (y : ι → ℝ) (t : ℝ) :
    qL σ (y - Pi.single F.o t) = qL σ y :=
  Finset.sum_congr rfl fun i _ => by by_cases e : i = F.o <;> simp [e, h.σ_o]

theorem qR_V (h : SupCert F κ σ v ε) (w : Word) :
    qR F.o (F.V w) = 1 - ∑ i ∈ Finset.univ.erase F.o, F.V w i ^ 2 := by
  rw [qR, ← Finset.add_sum_erase _ _ (Finset.mem_univ F.o), sub_eq_add_neg, ← Finset.sum_neg_distrib]
  --> ⊢ (if F.o = F.o then 1 else -1) * F.V w F.o ^ 2 + ∑ x ∈ Finset.univ.erase F.o, (if x = F.o then 1 else -1) * F.V w x ^ 2 = 1 + ∑ x ∈ Finset.univ.erase F.o, -F.V w x ^ 2
  exact congrArg₂ _ (by simp [h.V_o])
    (Finset.sum_congr rfl fun i hi => by simp [Finset.ne_of_mem_erase hi])

theorem qR_le_one (h : SupCert F κ σ v ε) (w : Word) : qR F.o (F.V w) ≤ 1 :=
  (h.qR_V w).trans_le (sub_le_self _ (by positivity))

theorem qR_nonneg (h : SupCert F κ σ v ε) (w : Word) : 0 ≤ qR F.o (F.V w) := by
  induction w with
  --> ⊢ 0 ≤ qR F.o (F.V [])
  | nil => simp [qR, Auto.V, Pi.single_apply]
  | cons a w ih =>
    --> a : Bool;  w : List Bool;  ih : 0 ≤ qR F.o (F.V w)  ⊢ 0 ≤ qR F.o (F.V (a :: w))
    have : 0 ≤ F.dR κ a (F.V w) := by simpa [h.ε_pos] using h.edge a 0 (F.V w)
    exact (mul_nonneg (h.κ_pos a).le ih).trans (sub_nonneg.1 this)

theorem abs_V_le (h : SupCert F κ σ v ε) (w : Word) (j : ι) : |F.V w j| ≤ 1 := by
  by_cases e : j = F.o
  --> e : j = F.o
  · simp [e, h.V_o]
  --> e : ¬j = F.o
  rw [← sq_le_one_iff_abs_le_one]
  --> ⊢ F.V w j ^ 2 ≤ 1
  exact (Finset.single_le_sum (fun i _ => sq_nonneg (F.V w i)) (by simpa)).trans
    (sub_nonneg.1 (h.qR_V w ▸ h.qR_nonneg w))

theorem pair_all (h : SupCert F κ σ v ε) (a b : Bool) (y z : ι → ℝ) :
    2 * (y ᵥ* F.R a b ⬝ᵥ z) ≤ ε * (F.dL κ σ a y + F.dR κ b z) := by
  have := h.pair a b (y - (Pi.single F.o (y F.o) : ι → ℝ)) z (by simp)
  --> this : 2 * (y - Pi.single F.o (y F.o)) ⬝ᵥ F.R a b *ᵥ z ≤ ε * (F.dL κ σ a (y - Pi.single F.o (y F.o)) + F.dR κ b z)
  rwa [dotProduct_mulVec, Auto.dL, sub_vecMul, sub_vecMul, h.e_R, h.e_A, h.qL_sub_single,
    h.qL_sub_single, sub_zero] at this

theorem dot_D_le (h : SupCert F κ σ v ε) (w : Word) (y : ι → ℝ) :
    2 * (y ⬝ᵥ F.D w) ≤ ε * (qL σ y + κ (hd w) * qR F.o (F.V w.tail)) := by
  induction w generalizing y with
  | nil =>
    --> ⊢ 2 * y ⬝ᵥ F.D [] ≤ ε * (qL σ y + κ (hd []) * qR F.o (F.V [].tail))
    rw [Auto.D, dotProduct_zero, mul_zero]
    --> ⊢ 0 ≤ ε * (qL σ y + κ (hd []) * qR F.o (F.V [].tail))
    exact mul_nonneg h.ε_pos.le
      (add_nonneg (by unfold qL; positivity) (mul_nonneg (h.κ_pos _).le (h.qR_nonneg _)))
  | cons a w ih =>
    --> a : Bool;  w : List Bool
    --> ih : ∀ (y : ι → ℝ), 2 * y ⬝ᵥ F.D w ≤ ε * (qL σ y + κ (hd w) * qR F.o (F.V w.tail))
    --> ⊢ 2 * y ⬝ᵥ F.D (a :: w) ≤ ε * (qL σ y + κ (hd (a :: w)) * qR F.o (F.V (a :: w).tail))
    obtain ⟨y, rfl⟩ : ∃ y', y = κ a • y' := ⟨_, (smul_inv_smul₀ (h.κ_pos a).ne' y).symm⟩
    --> ⊢ 2 * κ a • y ⬝ᵥ F.D (a :: w) ≤ ε * (qL σ (κ a • y) + κ (hd (a :: w)) * qR F.o (F.V (a :: w).tail))
    have key : 2 * (y ⬝ᵥ F.D (a :: w)) ≤ ε * (κ a * qL σ y + qR F.o (F.V w)) := by
      have := h.pair_all a (hd w) y (F.V w.tail)
      --> this : 2 * y ᵥ* F.R a (hd w) ⬝ᵥ F.V w.tail ≤ ε * (F.dL κ σ a y + F.dR κ (hd w) (F.V w.tail))
      rw [Auto.dL, Auto.dR, ← h.V_eq] at this
      --> this : 2 * y ᵥ* F.R a (hd w) ⬝ᵥ F.V w.tail ≤ ε * (κ a * qL σ y - qL σ (y ᵥ* F.A a) + (qR F.o (F.V w) - κ (hd w) * qR F.o (F.V w.tail)))
      simp only [Auto.D, dotProduct_add, dotProduct_mulVec]
      --> ⊢ 2 * (y ᵥ* F.R a (hd w) ⬝ᵥ F.V w.tail + y ᵥ* F.A a ⬝ᵥ F.D w) ≤ ε * (κ a * qL σ y + qR F.o (F.V w))
      linarith [ih (y ᵥ* F.A a)]
    rw [smul_dotProduct, qL_smul, smul_eq_mul, hd_cons, List.tail_cons]
    --> ⊢ 2 * (κ a * y ⬝ᵥ F.D (a :: w)) ≤ ε * (κ a ^ 2 * qL σ y + κ a * qR F.o (F.V w))
    linarith [mul_le_mul_of_nonneg_left key (h.κ_pos a).le]

theorem abs_D_le (h : SupCert F κ σ v ε) (w : Word) (j : ι) : |F.D w j| ≤ ε * |σ j| := by
  have key (t : ℝ) : 0 ≤ ε * σ j ^ 2 * (t * t) + -2 * F.D w j * t + ε := by
    have h1 := h.dot_D_le w (Pi.single j t)
    --> h1 : 2 * Pi.single j t ⬝ᵥ F.D w ≤ ε * (qL σ (Pi.single j t) + κ (hd w) * qR F.o (F.V (List.tail w)))
    have h2 : qL σ (Pi.single j t) = σ j ^ 2 * t ^ 2 := by simp [qL, Pi.single_apply]
    rw [h2, single_dotProduct] at h1
    --> h1 : 2 * (t * F.D w j) ≤ ε * (σ j ^ 2 * t ^ 2 + κ (hd w) * qR F.o (F.V (List.tail w)))
    linarith [mul_le_mul_of_nonneg_left
      (mul_le_one₀ (h.κ_le (hd w)) (h.qR_nonneg w.tail) (h.qR_le_one _)) h.ε_pos.le]
  have := discrim_le_zero key
  --> this : discrim (ε * σ j ^ 2) (-2 * F.D w j) ε ≤ 0
  rw [discrim] at this
  --> this : (-2 * F.D w j) ^ 2 - 4 * (ε * σ j ^ 2) * ε ≤ 0
  exact abs_le_of_sq_le_sq (by rw [mul_pow, sq_abs]; linarith) (mul_nonneg h.ε_pos.le (abs_nonneg _))

theorem abs_res_le (h : SupCert F κ σ v ε) (w : Word) : |F.res v w| ≤ ε := by
  have key (t : ℝ) : 2 * t * F.res v w ≤ ε * (t ^ 2 + 1) := by
    have h1 := h.dot_D_le w (t • F.α)
    --> h1 : 2 * t • F.α ⬝ᵥ F.D w ≤ ε * (qL σ (t • F.α) + κ (hd w) * qR F.o (F.V (List.tail w)))
    have h2 := h.edge (hd w) t (F.V w.tail)
    --> h2 : 2 * t * F.r v (hd w) ⬝ᵥ F.V (List.tail w) ≤ ε * ((1 - qL σ F.α) * t ^ 2 + F.dR κ (hd w) (F.V (List.tail w)))
    rw [smul_dotProduct, qL_smul, smul_eq_mul] at h1
    --> h1 : 2 * (t * F.α ⬝ᵥ F.D w) ≤ ε * (t ^ 2 * qL σ F.α + κ (hd w) * qR F.o (F.V (List.tail w)))
    rw [Auto.dR, ← h.V_eq] at h2
    --> h2 : … ≤ ε * ((1 - qL σ F.α) * t ^ 2 + (qR F.o (F.V w) - κ (hd w) * qR F.o (F.V (List.tail w))))
    rw [Auto.res]
    --> ⊢ 2 * t * (F.r v (hd w) ⬝ᵥ F.V (List.tail w) + F.α ⬝ᵥ F.D w) ≤ ε * (t ^ 2 + 1)
    linarith [mul_le_mul_of_nonneg_left (h.qR_le_one w) h.ε_pos.le]
  exact abs_le.2 ⟨by linarith [key (-1)], by linarith [key 1]⟩

end Front.Cert.SupCert
end

section -- Cert.SumGram
/-! What a valid `Gram` says about sums over words. -/

namespace Front.Cert.Ell1

open Matrix Wd

noncomputable section

variable {ι Q Q' : Type} [Fintype ι] [Fintype Q] [DecidableEq Q] [Fintype Q'] [DecidableEq Q']

theorem zz_pos : 0 < zz := by norm_num [zz]

theorem zl_pos (a : Bool) : 0 < zl a := by cases a <;> simp [zl, zz_pos]

theorem zz_pow_cons (a : Bool) (w : Word) : zz ^ holes (a :: w) = zl a * zz ^ holes w := by
  cases a <;> simp [zl, pow_succ']

theorem ite_zero_mono {p : Prop} [Decidable p] {x y : ℝ} (h : x ≤ y) :
    (if p then x else 0) ≤ if p then y else 0 := by
  split_ifs
  exacts [h, le_rfl]

/-- The words of length below `n`. -/
def short : ℕ → Finset Word
  | 0 => ∅
  | n + 1 => insert [] ((Finset.univ ×ˢ short n).image fun p => p.1 :: p.2)

theorem mem_short {n : ℕ} {w : Word} (h : w.length < n) : w ∈ short n := by
  induction n generalizing w with
  --> h : List.length w < 0  ⊢ w ∈ short 0
  | zero => omega
  | succ n ih =>
    --> ih : ∀ {w : Word}, List.length w < n → w ∈ short n;  h : List.length w < n + 1  ⊢ w ∈ short (n + 1)
    rcases w with _ | ⟨a, w⟩
    --> h : [].length < n + 1  ⊢ [] ∈ short (n + 1)
    · exact Finset.mem_insert_self _ _
    --> a : Bool;  w : List Bool;  h : (a :: w).length < n + 1  ⊢ a :: w ∈ short (n + 1)
    · exact Finset.mem_insert_of_mem (Finset.mem_image.2
        ⟨(a, w), Finset.mem_product.2 ⟨Finset.mem_univ _, ih (by simpa using h)⟩, rfl⟩)

theorem sum_short_succ (f : Word → ℝ) (n : ℕ) :
    ∑ w ∈ short (n + 1), f w = f [] + ∑ a, ∑ w ∈ short n, f (a :: w) := by
  rw [short, Finset.sum_insert (by simp), Finset.sum_image, Finset.sum_product]
  --> ⊢ Set.InjOn (fun p => p.1 :: p.2) ↑(Finset.univ ×ˢ short n)
  exact fun p _ q _ e => Prod.ext_iff.2 (List.cons.inj e)

theorem subset_short (T : Finset Word) : ∃ n, T ⊆ short n :=
  ⟨T.sup List.length + 1, fun _ hw => mem_short (Nat.lt_succ_of_le (Finset.le_sup hw))⟩

/-- The vector of a word. -/
def vect (M : Bool → Matrix ι ι ℝ) (e : ι → ℝ) : Word → ι → ℝ
  | [] => e
  | a :: w => M a *ᵥ vect M e w

/-- The state that a word leads to. -/
def state (g : Gram ι Q) : Word → Q
  | [] => g.q0
  | a :: w => g.next (state g w) a

/-- The weight of a word. -/
def nu (g : Gram ι Q) : Word → ℝ
  | [] => 1
  | a :: w => nu g w * g.wt (state g w) a

/-- A sum over the words of length below `n` that lead to `q`. -/
def fiberSum (g : Gram ι Q) (n : ℕ) (q : Q) (f : Word → ℝ) : ℝ :=
  ∑ w ∈ short n, if state g w = q then f w else 0

variable {g : Gram ι Q} {M : Bool → Matrix ι ι ℝ} {e : ι → ℝ}

theorem sum_fiberSum (g : Gram ι Q) (n : ℕ) (f : Word → ℝ) (c : Q → ℝ) :
    ∑ q, fiberSum g n q f * c q = ∑ w ∈ short n, f w * c (state g w) := by
  simp only [fiberSum, Finset.sum_mul]
  --> ⊢ ∑ q, ∑ i ∈ short n, (if state g i = q then f i else 0) * c q = ∑ w ∈ short n, f w * c (state g w)
  rw [Finset.sum_comm]
  --> ⊢ ∑ y ∈ short n, ∑ x, (if state g y = x then f y else 0) * c x = ∑ w ∈ short n, f w * c (state g w)
  simp

theorem fiberSum_succ {f : Word → ℝ} (f' : Bool → Word → ℝ) (c : Q → Bool → ℝ)
    (h : ∀ a w, f (a :: w) = f' a w * c (state g w) a) (n : ℕ) (q' : Q) :
    fiberSum g (n + 1) q' f = (if q' = g.q0 then f [] else 0)
      + ∑ a, ∑ q, if g.next q a = q' then fiberSum g n q (f' a) * c q a else 0 := by
  rw [fiberSum, sum_short_succ]
  --> ⊢ ((if state g [] = q' then f [] else 0) + ∑ a, ∑ w ∈ short n, if state g (a :: w) = q' then f (a :: w) else 0) = …
  refine congrArg₂ _ (if_congr eq_comm rfl rfl) (Finset.sum_congr rfl fun a _ => ?_)
  --> a : Bool;  x✝ : a ∈ Finset.univ  ⊢ (∑ w ∈ short n, …) = …
  simp only [← mul_ite_zero, sum_fiberSum, h]
  --> ⊢ (∑ x ∈ short n, f' a x * if state g (a :: x) = q' then c (state g x) a else 0) = ∑ w ∈ short n, f' a w * if g.next (state g w) a = q' then c (state g w) a else 0
  rfl

theorem nu_pos (h : g.Valid M e) : ∀ w, 0 < nu g w
  | [] => one_pos
  | _ :: w => mul_pos (nu_pos h w) (h.wt_pos _ _)

theorem fiberSum_mass (h : g.Valid M e) (n : ℕ) (q : Q) :
    fiberSum g n q (fun w => nu g w * (zz ^ holes w) ^ 2) ≤ g.m q := by
  induction n generalizing q with
  --> ⊢ (fiberSum g 0 q fun w => nu g w * (zz ^ holes w) ^ 2) ≤ g.m q
  | zero => exact (h.m_pos q).le
  | succ n ih =>
    --> ih : ∀ (q : Q), (fiberSum g n q fun w => nu g w * (zz ^ holes w) ^ 2) ≤ g.m q
    --> ⊢ (fiberSum g (n + 1) q fun w => nu g w * (zz ^ holes w) ^ 2) ≤ g.m q
    rw [fiberSum_succ (fun _ w => nu g w * (zz ^ holes w) ^ 2) (fun q a => g.wt q a * zl a ^ 2)
      fun a w => by rw [nu, zz_pow_cons]; /-> a : Bool;  w : List Bool  ⊢ nu g w * g.wt (state g w) a * (zl a * zz ^ holes w) ^ 2 = nu g w * (zz ^ holes w) ^ 2 * (g.wt (state g w) a * zl a ^ 2) -/ ring]
    --> ⊢ ((if q = g.q0 then nu g [] * (zz ^ holes []) ^ 2 else 0) + ∑ a, ∑ q_1, if g.next q_1 a = q then (fiberSum g n q_1 …) * (g.wt q_1 a * zl a ^ 2) else 0) ≤ g.m q
    refine le_trans (add_le_add (by simp [nu]) ?_) (h.mass q)
    --> ⊢ (∑ a, …) ≤ ∑ a, ∑ q_1, if g.next q_1 a = q then g.m q_1 * g.wt q_1 a * zl a ^ 2 else 0
    refine Finset.sum_le_sum fun a _ => Finset.sum_le_sum fun p _ => ite_zero_mono ?_
    --> a : Bool;  x✝¹ : a ∈ Finset.univ;  p : Q;  x✝ : p ∈ Finset.univ
    --> ⊢ (fiberSum g n p fun w => nu g w * (zz ^ holes w) ^ 2) * (g.wt p a * zl a ^ 2) ≤ g.m p * g.wt p a * zl a ^ 2
    rw [mul_assoc]
    --> ⊢ (fiberSum g n p fun w => nu g w * (zz ^ holes w) ^ 2) * (g.wt p a * zl a ^ 2) ≤ g.m p * (g.wt p a * zl a ^ 2)
    exact mul_le_mul_of_nonneg_right (ih p) (mul_nonneg (h.wt_pos _ _).le (sq_nonneg _))

theorem fiberSum_gram (h : g.Valid M e) (n : ℕ) (q : Q) (y : ι → ℝ) :
    fiberSum g n q (fun w => (y ⬝ᵥ vect M e w) ^ 2 / nu g w) ≤ quad (g.G q) y := by
  induction n generalizing q y with
  --> ⊢ (fiberSum g 0 q fun w => (y ⬝ᵥ vect M e w) ^ 2 / nu g w) ≤ quad (g.G q) y
  | zero => exact h.nonneg q y
  | succ n ih =>
    --> ih : ∀ (q : Q) (y : ι → ℝ), (fiberSum g n q fun w => (y ⬝ᵥ vect M e w) ^ 2 / nu g w) ≤ quad (g.G q) y
    --> ⊢ (fiberSum g (n + 1) q fun w => (y ⬝ᵥ vect M e w) ^ 2 / nu g w) ≤ quad (g.G q) y
    rw [fiberSum_succ (fun a w => (y ᵥ* M a ⬝ᵥ vect M e w) ^ 2 / nu g w) (fun q a => (g.wt q a)⁻¹)
      fun a w => by rw [nu, vect, dotProduct_mulVec]; /-> a : Bool;  w : List Bool  ⊢ (y ᵥ* M a ⬝ᵥ vect M e w) ^ 2 / (nu g w * g.wt (state g w) a) = (y ᵥ* M a ⬝ᵥ vect M e w) ^ 2 / nu g w * (g.wt (state g w) a)⁻¹ -/ ring]
    --> ⊢ ((if q = g.q0 then (y ⬝ᵥ vect M e []) ^ 2 / nu g [] else 0) + ∑ a, ∑ q_1, if g.next q_1 a = q then (fiberSum g n q_1 fun w => (y ᵥ* M a ⬝ᵥ vect M e w) ^ 2 / nu g w) * (g.wt q_1 a)⁻¹ else 0) ≤ quad (g.G q) y
    refine le_trans (add_le_add (by simp [nu, vect]) ?_) (h.step q y)
    --> ⊢ (∑ a, …) ≤ ∑ a, ∑ q_1, if g.next q_1 a = q then quad (g.G q_1) (y ᵥ* M a) / g.wt q_1 a else 0
    refine Finset.sum_le_sum fun a _ => Finset.sum_le_sum fun p _ => ite_zero_mono ?_
    --> a : Bool;  x✝¹ : a ∈ Finset.univ;  p : Q;  x✝ : p ∈ Finset.univ
    --> ⊢ (fiberSum g n p …) * (g.wt p a)⁻¹ ≤ quad (g.G p) (y ᵥ* M a) / g.wt p a
    exact div_le_div_of_nonneg_right (ih p _) (h.wt_pos _ _).le

theorem quad_eq (G : Matrix ι ι ℝ) (y : ι → ℝ) : quad G y = ∑ i, ∑ j, y i * (G i j * y j) := by
  simp only [quad, dotProduct, mulVec, Finset.mul_sum]

theorem quad_sum {κ : Type} (s : Finset κ) (G : κ → Matrix ι ι ℝ) (y : ι → ℝ) :
    quad (∑ k ∈ s, G k) y = ∑ k ∈ s, quad (G k) y := by
  simp only [quad, sum_mulVec, dotProduct_sum]

theorem quad_Gc (g : Gram ι Q) (a b : Bool) (y : ι → ℝ) :
    quad (g.Gc a b) y = ∑ q, quad (g.G q) y * (g.c a b q)⁻¹ := by
  have : g.Gc a b = ∑ q, (g.c a b q)⁻¹ • g.G q := by
    ext i j; /-> i j : ι  ⊢ g.Gc a b i j = (∑ q, (g.c a b q)⁻¹ • g.G q) i j -/ simp [Gram.Gc, Matrix.sum_apply, div_eq_inv_mul]
  rw [this, quad_sum]
  --> ⊢ ∑ k, quad ((g.c a b k)⁻¹ • g.G k) y = ∑ q, quad (g.G q) y * (g.c a b q)⁻¹
  simp only [quad, smul_mulVec, dotProduct_smul, smul_eq_mul, mul_comm]

theorem quad_Gc_nonneg (h : g.Valid M e) (a b : Bool) (y : ι → ℝ) : 0 ≤ quad (g.Gc a b) y := by
  rw [quad_Gc]
  --> ⊢ 0 ≤ ∑ q, quad (g.G q) y * (g.c a b q)⁻¹
  exact Finset.sum_nonneg fun q _ => div_nonneg (h.nonneg q y) (h.c_pos a b q).le

theorem mc_nonneg (h : g.Valid M e) (a b : Bool) : 0 ≤ g.mc a b :=
  Finset.sum_nonneg fun q _ => (mul_pos (h.m_pos q) (h.c_pos a b q)).le

theorem sum_mass_le (h : g.Valid M e) (a b : Bool) (n : ℕ) :
    ∑ w ∈ short n, nu g w * (zz ^ holes w) ^ 2 * g.c a b (state g w) ≤ g.mc a b := by
  rw [← sum_fiberSum g n _ (g.c a b)]
  --> ⊢ ∑ q, (fiberSum g n q fun w => nu g w * (zz ^ holes w) ^ 2) * g.c a b q ≤ g.mc a b
  exact Finset.sum_le_sum fun q _ =>
    mul_le_mul_of_nonneg_right (fiberSum_mass h n q) (h.c_pos a b q).le

theorem sum_gram_le (h : g.Valid M e) (a b : Bool) (n : ℕ) (y : ι → ℝ) :
    ∑ w ∈ short n, (y ⬝ᵥ vect M e w) ^ 2 / nu g w * (g.c a b (state g w))⁻¹ ≤ quad (g.Gc a b) y := by
  rw [← sum_fiberSum g n _ fun q => (g.c a b q)⁻¹, quad_Gc]
  --> ⊢ ∑ q, (fiberSum g n q fun w => (y ⬝ᵥ vect M e w) ^ 2 / nu g w) * (g.c a b q)⁻¹ ≤ ∑ q, quad (g.G q) y * (g.c a b q)⁻¹
  exact Finset.sum_le_sum fun q _ =>
    div_le_div_of_nonneg_right (fiberSum_gram h n q y) (h.c_pos a b q).le

/-- The Cauchy–Schwarz bound, for a Euclidean seminorm of the vectors of words. -/
theorem sum_le_sqrt (h : g.Valid M e) (a b : Bool) {κ : Type} [Fintype κ] (y : κ → ι → ℝ)
    {r : Word → ℝ} (hr : ∀ w, r w ^ 2 = ∑ k, (y k ⬝ᵥ vect M e w) ^ 2) (T : Finset Word) :
    ∑ w ∈ T, r w * zz ^ holes w ≤ √(g.mc a b * ∑ k, quad (g.Gc a b) (y k)) := by
  obtain ⟨n, hn⟩ := subset_short T
  --> n : ℕ;  hn : T ⊆ short n
  have p1 (w) : 0 ≤ nu g w * (zz ^ holes w) ^ 2 * g.c a b (state g w) :=
    mul_nonneg (mul_nonneg (nu_pos h w).le (sq_nonneg _)) (h.c_pos _ _ _).le
  have p2 (w) : 0 ≤ r w ^ 2 / nu g w * (g.c a b (state g w))⁻¹ :=
    div_nonneg (div_nonneg (sq_nonneg _) (nu_pos h w).le) (h.c_pos _ _ _).le
  refine Real.le_sqrt_of_sq_le ((Finset.sum_sq_le_sum_mul_sum_of_sq_le_mul T (fun w _ => p1 w)
    (fun w _ => p2 w) fun w _ => le_of_eq ?_).trans
    (mul_le_mul ?_ ?_ (Finset.sum_nonneg fun w _ => p2 w) (mc_nonneg h a b)))
  --> w : Word;  x✝ : w ∈ T
  --> ⊢ (r w * zz ^ holes w) ^ 2 = nu g w * (zz ^ holes w) ^ 2 * g.c a b (state g w) * (r w ^ 2 / nu g w * (g.c a b (state g w))⁻¹)
  · have := nu_pos h w
    --> this : 0 < nu g w
    have := h.c_pos a b (state g w)
    --> this : 0 < g.c a b (state g w)
    field_simp
  --> ⊢ ∑ i ∈ T, nu g i * (zz ^ holes i) ^ 2 * g.c a b (state g i) ≤ g.mc a b
  · exact (Finset.sum_le_sum_of_subset_of_nonneg hn fun w _ _ => p1 w).trans (sum_mass_le h a b n)
  --> ⊢ ∑ i ∈ T, r i ^ 2 / nu g i * (g.c a b (state g i))⁻¹ ≤ ∑ k, quad (g.Gc a b) (y k)
  · refine (Finset.sum_le_sum_of_subset_of_nonneg hn fun w _ _ => p2 w).trans ?_
    --> ⊢ ∑ i ∈ short n, r i ^ 2 / nu g i * (g.c a b (state g i))⁻¹ ≤ ∑ k, quad (g.Gc a b) (y k)
    simp only [hr, Finset.sum_div, Finset.sum_mul]
    --> ⊢ ∑ x ∈ short n, ∑ i, (y i ⬝ᵥ vect M e x) ^ 2 / nu g x * (g.c a b (state g x))⁻¹ ≤ ∑ k, quad (g.Gc a b) (y k)
    rw [Finset.sum_comm]
    --> ⊢ ∑ y_1, ∑ x ∈ short n, (y y_1 ⬝ᵥ vect M e x) ^ 2 / nu g x * (g.c a b (state g x))⁻¹ ≤ ∑ k, quad (g.Gc a b) (y k)
    exact Finset.sum_le_sum fun k _ => sum_gram_le h a b n (y k)

theorem sum_abs_le (h : g.Valid M e) (a b : Bool) (y : ι → ℝ) (T : Finset Word) :
    ∑ w ∈ T, |y ⬝ᵥ vect M e w| * zz ^ holes w ≤ √(g.mc a b * quad (g.Gc a b) y) := by
  simpa using sum_le_sqrt h a b (fun _ : Unit => y) (r := fun w => |y ⬝ᵥ vect M e w|) (by simp) T

theorem exists_sum_vecMulVec {H : Matrix ι ι ℝ} (hs : ∀ i j, H i j = H j i) (h0 : ∀ y, 0 ≤ quad H y) :
    ∃ (m : ℕ) (z : Fin m → ι → ℝ), H = ∑ k, vecMulVec (z k) (z k) :=
  (posSemidef_iff_eq_sum_vecMulVec (𝕜 := ℝ)).1
    (.of_dotProduct_mulVec_nonneg (Matrix.ext fun i j => hs j i) h0)

theorem quad_vecMulVec (z y : ι → ℝ) : quad (vecMulVec z z) y = (y ⬝ᵥ z) ^ 2 := by
  simp only [quad_eq, vecMulVec_apply, dotProduct, sq, Finset.sum_mul_sum]
  --> ⊢ ∑ i, ∑ j, y i * (z i * z j * y j) = ∑ i, ∑ j, y i * z i * (y j * z j)
  exact Finset.sum_congr rfl fun i _ => Finset.sum_congr rfl fun j _ => by ring

theorem trace_vecMulVec (G S : Matrix ι ι ℝ) (z : ι → ℝ) :
    quad G (S *ᵥ z) = ∑ i, ∑ j, (G * S) i j * (S * vecMulVec z z) i j := by
  rw [quad, mulVec_mulVec, mul_vecMulVec]
  --> ⊢ S *ᵥ z ⬝ᵥ (G * S) *ᵥ z = ∑ i, ∑ j, (G * S) i j * vecMulVec (S *ᵥ z) z i j
  generalize S *ᵥ z = x
  --> x : ι → ℝ  ⊢ x ⬝ᵥ (G * S) *ᵥ z = ∑ i, ∑ j, (G * S) i j * vecMulVec x z i j
  simp only [dotProduct, mulVec, vecMulVec_apply, Finset.mul_sum]
  --> ⊢ ∑ x_1, ∑ i, x x_1 * ((G * S) x_1 i * z i) = ∑ i, ∑ j, (G * S) i j * (x i * z j)
  exact Finset.sum_congr rfl fun i _ => Finset.sum_congr rfl fun j _ => by ring

/-- The bound by the trace. -/
theorem sum_sqrt_le (h : g.Valid M e) (a b : Bool) (S : Matrix ι ι ℝ) {H : Matrix ι ι ℝ}
    (hs : ∀ i j, H i j = H j i) (h0 : ∀ y, 0 ≤ quad H y) (T : Finset Word) :
    ∑ w ∈ T, √(quad H (vect M e w ᵥ* S)) * zz ^ holes w
      ≤ √(g.mc a b * ∑ i, ∑ j, (g.Gc a b * S) i j * (S * H) i j) := by
  obtain ⟨m, z, hz⟩ := exists_sum_vecMulVec hs h0
  --> m : ℕ;  z : Fin m → ι → ℝ;  hz : H = ∑ k, vecMulVec (z k) (z k)
  refine (sum_le_sqrt h a b (fun k => S *ᵥ z k) (fun w => ?_) T).trans_eq ?_
  --> w : Word  ⊢ √(quad H (vect M e w ᵥ* S)) ^ 2 = ∑ k, (S *ᵥ z k ⬝ᵥ vect M e w) ^ 2
  · rw [Real.sq_sqrt (h0 _), hz, quad_sum]
    --> ⊢ ∑ k, quad (vecMulVec (z k) (z k)) (vect M e w ᵥ* S) = ∑ k, (S *ᵥ z k ⬝ᵥ vect M e w) ^ 2
    simp only [quad_vecMulVec, ← dotProduct_mulVec, dotProduct_comm (vect M e w)]
  --> ⊢ √(g.mc a b * ∑ k, quad (g.Gc a b) (S *ᵥ z k)) = √(g.mc a b * ∑ i, ∑ j, (g.Gc a b * S) i j * (S * H) i j)
  · simp only [hz, trace_vecMulVec, Matrix.mul_sum, Matrix.sum_apply]
    --> ⊢ √(g.mc a b * ∑ x, ∑ i, ∑ j, (g.Gc a b * S) i j * (S * vecMulVec (z x) (z x)) i j) = √(g.mc a b * ∑ x, ∑ x_1, (g.Gc a b * S) x x_1 * ∑ c, (S * vecMulVec (z c) (z c)) x x_1)
    congr 2
    --> ⊢ ∑ x, ∑ i, ∑ j, (g.Gc a b * S) i j * (S * vecMulVec (z x) (z x)) i j = ∑ x, ∑ x_1, (g.Gc a b * S) x x_1 * ∑ c, (S * vecMulVec (z c) (z c)) x x_1
    rw [Finset.sum_comm]
    --> ⊢ ∑ y, ∑ x, ∑ j, (g.Gc a b * S) y j * (S * vecMulVec (z x) (z x)) y j = …
    exact Finset.sum_congr rfl fun i _ => by rw [Finset.sum_comm]; /-> i : ι;  x✝ : i ∈ Finset.univ  ⊢ ∑ y, ∑ x, (g.Gc a b * S) i y * (S * vecMulVec (z x) (z x)) i y = ∑ x, (g.Gc a b * S) i x * ∑ c, (S * vecMulVec (z c) (z c)) i x -/ simp only [Finset.mul_sum]

end

end Front.Cert.Ell1
end

section -- Cert.SumInt
/-! Integrals against an automaton, and the telescoping of the generator. -/

namespace Front.Cert.Ell1

open Matrix Wd

noncomputable section

variable {ι Q Q' : Type} [Fintype ι] [DecidableEq ι] [Fintype Q] [DecidableEq Q] [Fintype Q'] [DecidableEq Q']
  {P : Auto ι} {gl : Gram ι Q} {gr : Gram ι Q'} {f f' : Word → ℝ} {x x' : ι → ℝ} {C : ℝ}

/-! ### Sums over words -/

theorem hasSum_word {s : Bool → ℝ} (h : ∀ a, HasSum (fun w => f (a :: w)) (s a)) :
    HasSum f (f [] + ∑ a, s a) := by
  have h1 (a) : HasSum (fun w : Word => if w.head? = some a then f w else 0) (s a) := by
    refine ((List.cons_injective (a := a)).hasSum_iff ?_).1 (by simpa [Function.comp_def] using h a)
    --> ⊢ ∀ x ∉ Set.range (List.cons a), (if x.head? = some a then f x else 0) = 0
    rintro (_ | ⟨b, w⟩) hw
    --> hw : [] ∉ Set.range (List.cons a)  ⊢ (if [].head? = some a then f [] else 0) = 0
    · simp
    --> b : Bool;  w : List Bool;  hw : b :: w ∉ Set.range (List.cons a)
    --> ⊢ (if (b :: w).head? = some a then f (b :: w) else 0) = 0
    · exact if_neg fun e => hw ⟨w, by simp_all⟩
  refine ((hasSum_ite_eq [] (f [])).add (hasSum_sum fun a _ => h1 a)).congr_fun ?_
  --> ⊢ ∀ (x : List Bool), f x = (if x = [] then f [] else 0) + ∑ i, if x.head? = some i then f x else 0
  rintro (_ | ⟨_ | _, w⟩) <;> simp

theorem summable_of_abs_le (h : ∀ T, ∑ w ∈ T, |f w| ≤ C) : Summable f :=
  (summable_of_sum_le (fun _ => abs_nonneg _) h).of_abs

theorem abs_le_of_hasSum {s : ℝ} (hs : HasSum f s) (h : ∀ T, ∑ w ∈ T, |f w| ≤ C) : |s| ≤ C :=
  le_of_tendsto' (Filter.Tendsto.abs hs) fun T => (Finset.abs_sum_le_sum_abs _ _).trans (h T)

theorem hasSum_telescope (h : Summable f) : HasSum (fun w => f w - ∑ a, f (a :: w)) (f []) := by
  have h1 (a) : HasSum (fun w => f (a :: w)) (∑' w, f (a :: w)) :=
    (h.comp_injective List.cons_injective).hasSum
  simpa only [add_sub_cancel_right] using
    (hasSum_word h1).sub (hasSum_sum (s := .univ) fun a _ => h1 a)

/-! ### Growth -/

def Grow (z C : ℝ) (f : Word → ℝ) : Prop := ∀ w, |f w| ≤ C * z ^ holes w

theorem Grow.nonneg {z : ℝ} (h : Grow z C f) : 0 ≤ C := by
  simpa using (abs_nonneg _).trans (h [])

theorem Grow.append {z : ℝ} (h : Grow z C f) (u : Word) :
    Grow z (C * z ^ holes u) fun w => f (u ++ w) :=
  fun w => (h _).trans_eq (by rw [holes_append]; /-> ⊢ C * z ^ (holes u + holes w) = C * z ^ holes u * z ^ holes w -/ ring)

theorem Grow.cons (h : Grow zz C f) (a : Bool) : Grow zz (C * zl a) fun w => f (a :: w) :=
  fun w => (h _).trans_eq (by rw [zz_pow_cons]; /-> ⊢ C * (zl a * zz ^ holes w) = C * zl a * zz ^ holes w -/ ring)

theorem Grow.weaken (h : Grow (51 / 50) C f) : Grow zz C f := fun w =>
  (h w).trans (mul_le_mul_of_nonneg_left
    (pow_le_pow_left₀ (by norm_num) (by norm_num [zz]) _) h.nonneg)

theorem Grow.reverse (h : Grow (51 / 50) C f) (u : Word) :
    Grow (51 / 50) (C * zz ^ holes u) fun w => f (u.reverse ++ w) := by
  refine fun w => (h.append _ w).trans ?_
  --> w : Word
  --> ⊢ C * (51 / 50) ^ holes (List.reverse u) * (51 / 50) ^ holes w ≤ C * zz ^ holes u * (51 / 50) ^ holes w
  have := h.nonneg
  --> this : 0 ≤ C
  rw [show holes u.reverse = holes u from List.count_reverse]
  --> ⊢ C * (51 / 50) ^ holes u * (51 / 50) ^ holes w ≤ C * zz ^ holes u * (51 / 50) ^ holes w
  gcongr
  --> ⊢ 51 / 50 ≤ zz
  norm_num [zz]

theorem Grow.of_bulk (h : Grow (51 / 50) C f) (hp : Padded f) : Grow zz (C * 102000) (bulk f) := by
  intro w
  --> w : Word  ⊢ |bulk f w| ≤ C * 102000 * zz ^ holes w
  have h0 := h.nonneg
  --> h0 : 0 ≤ C
  have h1 := one_add_mul_le_pow (a := (1 / 1020 : ℝ)) (by norm_num) (holes w)
  --> h1 : 1 + ↑(holes w) * (1 / 1020) ≤ (1 + 1 / 1020) ^ holes w
  calc _ ≤ 100 * holes w * (C * (51 / 50) ^ holes w) :=
        hp.abs_bulk_le fun u hu => (h u).trans (by gcongr; /-> u : Word;  hu : holes u ≤ holes w  ⊢ 1 ≤ 51 / 50 -/ norm_num)
    _ ≤ 102000 * (1 + 1 / 1020) ^ holes w * (C * (51 / 50) ^ holes w) :=
        mul_le_mul_of_nonneg_right (by linarith) (by positivity)
    _ = _ := by rw [show zz = (1 + 1 / 1020) * (51 / 50) by norm_num [zz], mul_pow]; /-> ⊢ … = C * 102000 * ((1 + 1 / 1020) ^ holes w * (51 / 50) ^ holes w) -/ ring

/-! ### Integrals -/

def HasInt (P : Auto ι) (f : Word → ℝ) (x : ι → ℝ) : Prop :=
  ∀ y, HasSum (fun w => y ⬝ᵥ P.V w * f w) (y ⬝ᵥ x)

theorem HasInt.coord (h : HasInt P f x) (i : ι) : HasSum (fun w => P.V w i * f w) (x i) := by
  simpa using h (Pi.single i 1)

theorem HasInt.int_eq (h : HasInt P f x) : P.int f = x := funext fun i => (h.coord i).tsum_eq

theorem HasInt.zero : HasInt P (fun _ => 0) 0 := fun y => by simp

theorem HasInt.add (h : HasInt P f x) (h' : HasInt P f' x') :
    HasInt P (fun w => f w + f' w) (x + x') :=
  fun y => by simpa only [mul_add, dotProduct_add] using (h y).add (h' y)

theorem HasInt.bond {f'' : Word → ℝ} {x'' : ι → ℝ} (h : HasInt P f x) (h' : HasInt P f' x')
    (h'' : HasInt P f'' x'') :
    HasInt P (fun w => 24 * f w + f' w - 25 * f'' w) ((24 : ℝ) • x + x' - (25 : ℝ) • x'') := by
  intro y
  --> y : ι → ℝ
  --> ⊢ HasSum (fun w => y ⬝ᵥ P.V w * (fun w => 24 * f w + f' w - 25 * f'' w) w) (y ⬝ᵥ (24 • x + x' - 25 • x''))
  simp only [dotProduct_add, dotProduct_sub, dotProduct_smul, smul_eq_mul]
  --> ⊢ HasSum (fun w => y ⬝ᵥ P.V w * (24 * f w + f' w - 25 * f'' w)) (24 * y ⬝ᵥ x + y ⬝ᵥ x' - 25 * y ⬝ᵥ x'')
  exact ((((h y).mul_left 24).add (h' y)).sub ((h'' y).mul_left 25)).congr_fun fun w => by ring

theorem B_mulVec (P : Auto ι) (a : Bool) (x : ι → ℝ) :
    P.B a *ᵥ x = P.A a *ᵥ x + if a then Pi.single P.o (x P.o) else 0 := by
  ext i
  --> i : ι  ⊢ (P.B a *ᵥ x) i = (P.A a *ᵥ x + if a = true then Pi.single P.o (x P.o) else 0) i
  by_cases hi : i = P.o <;> cases a <;>
    simp [Auto.B, mulVec, dotProduct, hi, add_mul, Finset.sum_add_distrib]

theorem V_eq (P : Auto ι) (w : Word) : vect P.A (Pi.single P.o 1) w = P.V w := by
  induction w with
  --> ⊢ vect P.A (Pi.single P.o 1) [] = P.V []
  | nil => rfl
  --> a : Bool;  w : List Bool;  ih : vect P.A (Pi.single P.o 1) w = P.V w
  --> ⊢ vect P.A (Pi.single P.o 1) (a :: w) = P.V (a :: w)
  | cons a w ih => rw [vect, ih, Auto.V]

theorem int_at_o (h : SumCert P gl gr) (f : Word → ℝ) : P.int f P.o = f [] := by
  rw [Auto.int, tsum_eq_single []]
  --> ⊢ P.V [] P.o * f [] = f []
  · simp [Auto.V]
  --> ⊢ ∀ (b' : List Bool), b' ≠ [] → P.V b' P.o * f b' = 0
  · rintro (_ | ⟨a, w⟩) hw
    --> hw : [] ≠ []  ⊢ P.V [] P.o * f [] = 0
    · exact absurd rfl hw
    --> a : Bool;  w : List Bool;  hw : a :: w ≠ []  ⊢ P.V (a :: w) P.o * f (a :: w) = 0
    · simp [Auto.V, mulVec, dotProduct, h.A_row]

theorem hasInt_step (h : SumCert P gl gr) (hp : f [true] = f []) {x : Bool → ι → ℝ}
    (hx : ∀ a, HasInt P (fun w => f (a :: w)) (x a)) : HasInt P f (∑ a, P.B a *ᵥ x a) := by
  intro y
  --> y : ι → ℝ  ⊢ HasSum (fun w => y ⬝ᵥ P.V w * f w) (y ⬝ᵥ ∑ a, P.B a *ᵥ x a)
  have e : x true P.o = f [] := by rw [← (hx true).int_eq, int_at_o h, hp]
  convert hasSum_word (f := fun w => y ⬝ᵥ P.V w * f w) (s := fun a => y ⬝ᵥ P.A a *ᵥ x a)
    (fun a => by simpa only [Auto.V, dotProduct_mulVec] using hx a (y ᵥ* P.A a)) using 1
  --> ⊢ y ⬝ᵥ ∑ a, P.B a *ᵥ x a = y ⬝ᵥ P.V [] * f [] + ∑ a, y ⬝ᵥ P.A a *ᵥ x a
  simp [B_mulVec, Auto.V, e]
  --> ⊢ y ⬝ᵥ P.A true *ᵥ x true + y P.o * f [] + y ⬝ᵥ P.A false *ᵥ x false = y P.o * f [] + (y ⬝ᵥ P.A true *ᵥ x true + y ⬝ᵥ P.A false *ᵥ x false)
  ring

theorem sum_abs_mul_le (h : SumCert P gl gr) (hf : Grow zz C f) (a b : Bool) (y : ι → ℝ)
    (T : Finset Word) : ∑ w ∈ T, |y ⬝ᵥ P.V w * f w| ≤ C * √(gr.mc a b * quad (gr.Gc a b) y) := by
  refine le_trans ?_ (mul_le_mul_of_nonneg_left (sum_abs_le h.right a b y T) hf.nonneg)
  --> ⊢ ∑ w ∈ T, |y ⬝ᵥ P.V w * f w| ≤ C * ∑ w ∈ T, |y ⬝ᵥ vect P.A (Pi.single P.o 1) w| * zz ^ holes w
  rw [Finset.mul_sum]
  --> ⊢ ∑ w ∈ T, |y ⬝ᵥ P.V w * f w| ≤ ∑ i ∈ T, C * (|y ⬝ᵥ vect P.A (Pi.single P.o 1) i| * zz ^ holes i)
  refine Finset.sum_le_sum fun w _ => ?_
  --> w : Word;  x✝ : w ∈ T
  --> ⊢ |y ⬝ᵥ P.V w * f w| ≤ C * (|y ⬝ᵥ vect P.A (Pi.single P.o 1) w| * zz ^ holes w)
  rw [V_eq, abs_mul, mul_left_comm]
  --> ⊢ |y ⬝ᵥ P.V w| * |f w| ≤ |y ⬝ᵥ P.V w| * (C * zz ^ holes w)
  exact mul_le_mul_of_nonneg_left (hf w) (abs_nonneg _)

theorem hasInt (h : SumCert P gl gr) (hf : Grow zz C f) : HasInt P f (P.int f) := by
  have h1 (i) : Summable fun w => P.V w i * f w := by
    simpa using summable_of_abs_le (sum_abs_mul_le h hf true true (Pi.single i 1))
  intro y
  --> y : ι → ℝ  ⊢ HasSum (fun w => y ⬝ᵥ P.V w * f w) (y ⬝ᵥ P.int f)
  simp only [dotProduct, Finset.sum_mul, mul_assoc]
  --> ⊢ HasSum (fun w => ∑ x, y x * (P.V w x * f w)) (∑ i, y i * P.int f i)
  exact hasSum_sum fun i _ => (h1 i).hasSum.mul_left (y i)

theorem abs_dot_int_le (h : SumCert P gl gr) (hf : Grow zz C f) (a b : Bool) (y : ι → ℝ) :
    |y ⬝ᵥ P.int f| ≤ C * √(gr.mc a b * quad (gr.Gc a b) y) :=
  abs_le_of_hasSum (hasInt h hf y) (sum_abs_mul_le h hf a b y)

theorem abs_coord_int_le (h : SumCert P gl gr) (hf : Grow zz C f) (i : ι) :
    |P.int f i| ≤ C * gr.size i := by
  simpa [quad, Gram.size] using abs_dot_int_le h hf true true (Pi.single i 1)

theorem int_eq_sum (h : SumCert P gl gr) (hp : Padded f) (hf : Grow zz C f) :
    P.int f = ∑ a, P.B a *ᵥ P.int fun w => f (a :: w) :=
  (hasInt_step h hp.single fun a => hasInt h (hf.cons a)).int_eq

/-! ### The generator -/

/-- What is left of the integral of `bulk f` after the telescoping. -/
def rest (P : Auto ι) (f : Word → ℝ) : ι → ℝ :=
  P.int (bulk f) - ∑ a, P.X a *ᵥ P.int fun w => f (a :: w)

theorem A_mulVec_rest (h : SumCert P gl gr) (a : Bool) (f : Word → ℝ) :
    P.A a *ᵥ rest P f = P.B a *ᵥ rest P f := by
  have : rest P f P.o = 0 := by simp [rest, int_at_o h, mulVec, dotProduct, h.X_row]
  simp [B_mulVec, this]

theorem int_bulk (h : SumCert P gl gr) (hp : Padded f) (hf : Grow (51 / 50) C f) :
    P.int (bulk f) = ∑ a, P.B a *ᵥ (∑ b, P.B b *ᵥ ((24 : ℝ) • P.int (fun w => f (b :: a :: w))
      + P.int (fun w => f ((a || b) :: (a || b) :: w)) - (25 : ℝ) • P.int fun w => f (a :: b :: w))
      + P.int (bulk fun w => f (a :: w))) := by
  have h2 (a b) := hasInt h ((hf.weaken.cons a).cons b)
  --> h2 : ∀ (a b : Bool), HasInt P (fun w => f (a :: b :: w)) (P.int fun w => f (a :: b :: w))
  refine (hasInt_step h hp.bulk.single fun a => ?_).int_eq
  --> a : Bool  ⊢ HasInt P (fun w => bulk f (a :: w)) …
  simp only [bulk_cons]
  --> ⊢ HasInt P (fun w => 24 * f (hd w :: a :: List.tail w) + f ((a || hd w) :: (a || hd w) :: List.tail w) - 25 * f (a :: w) + bulk (fun u => f (a :: u)) w) (… + P.int (bulk fun u => f (a :: u)))
  exact .add (hasInt_step h (by simp [(hp.comp_cons a).single]) fun b =>
    (h2 b a).bond (h2 (a || b) (a || b)) (h2 a b)) (hasInt h ((hf.append [a]).of_bulk (hp.comp_cons a)))

theorem rest_eq (h : SumCert P gl gr) (hp : Padded f) (hf : Grow (51 / 50) C f) :
    rest P f = ∑ b, ∑ a, P.S a b *ᵥ P.int (fun w => f (a :: b :: w))
      + ∑ a, P.A a *ᵥ rest P fun w => f (a :: w) := by
  simp only [A_mulVec_rest h]
  --> ⊢ rest P f = (∑ b, ∑ a, P.S a b *ᵥ P.int fun w => f (a :: b :: w)) + ∑ x, P.B x *ᵥ rest P fun w => f (x :: w)
  have e (a) := int_eq_sum h (hp.comp_cons a) (hf.weaken.cons a)
  --> e : ∀ (a : Bool), (P.int fun w => f (a :: w)) = ∑ a_1, P.B a_1 *ᵥ P.int fun w => f (a :: a_1 :: w)
  rw [rest, int_bulk h hp hf]
  --> ⊢ (∑ a, P.B a *ᵥ (∑ b, P.B b *ᵥ (((24 • P.int fun w => f (b :: a :: w)) + P.int fun w => f ((a || b) :: (a || b) :: w)) - 25 • P.int fun w => f (a :: b :: w)) + P.int (bulk fun w => f (a :: w))) - ∑ a, P.X a *ᵥ P.int fun w => f (a :: w)) = …
  simp only [rest, Auto.S, Fintype.sum_bool, e, Bool.or_true, Bool.or_false, Bool.true_eq_false,
    Bool.false_eq_true, if_true, if_false, mulVec_add, mulVec_sub, add_mulVec, sub_mulVec, smul_mulVec,
    mulVec_smul, zero_mulVec, mulVec_mulVec]
  module

theorem dot_int_L (h : SumCert P gl gr) (hp : Padded f) (hf : Grow (51 / 50) C f) :
    P.α ⬝ᵥ P.int (L f) = ∑ b, P.s b ⬝ᵥ P.int (fun w => f (b :: w)) + P.α ⬝ᵥ rest P f := by
  have h0 := hasInt h hf.weaken
  --> h0 : HasInt P f (P.int f)
  have h1 (a) := hasInt h (hf.weaken.cons a)
  --> h1 : ∀ (a : Bool), HasInt P (fun w => f (a :: w)) (P.int fun w => f (a :: w))
  have h2 := hasInt_step h
    (f := fun w => if hd w then 0 else 24 * f w.tail + f (true :: w.tail) - 25 * f w) rfl
    (x := fun a => if a then 0 else _)
    (Bool.forall_bool.2 ⟨h0.bond (h1 true) (h1 false), HasInt.zero⟩)
  --> h2 : HasInt P (fun w => if hd w = true then 0 else 24 * f (List.tail w) + f (true :: List.tail w) - 25 * f w) (∑ a, P.B a *ᵥ if a = true then 0 else (24 • P.int f + P.int fun w => f (true :: w)) - 25 • P.int fun w => f (false :: w))
  have h3 : HasInt P (L f) _ := (((h1 false).bond (h1 true) h0).add h2).add (hasInt h (hf.of_bulk hp))
  --> h3 : HasInt P (L f) ((((24 • P.int fun w => f (false :: w)) + P.int fun w => f (true :: w)) - 25 • P.int f + ∑ a, P.B a *ᵥ if a = true then 0 else (24 • P.int f + P.int fun w => f (true :: w)) - 25 • P.int fun w => f (false :: w)) + P.int (bulk f))
  rw [h3.int_eq, int_eq_sum h hp hf.weaken]
  --> ⊢ P.α ⬝ᵥ (((((24 • P.int fun w => f (false :: w)) + P.int fun w => f (true :: w)) - 25 • ∑ a, P.B a *ᵥ P.int fun w => f (a :: w)) + ∑ a, P.B a *ᵥ if a = true then 0 else ((24 • ∑ a, P.B a *ᵥ P.int fun w => f (a :: w)) + P.int fun w => f (true :: w)) - 25 • P.int fun w => f (false :: w)) + P.int (bulk f)) = …
  simp only [rest, Auto.s, Fintype.sum_bool, Bool.false_eq_true, if_true, if_false, mulVec_add,
    mulVec_sub, mulVec_smul, mulVec_zero, dotProduct_add, dotProduct_sub, dotProduct_smul,
    dotProduct_zero, add_dotProduct, sub_dotProduct, smul_dotProduct, ← dotProduct_mulVec, smul_eq_mul]
  ring

theorem abs_rest_le (h : SumCert P gl gr) (i : ι) :
    ∃ K, ∀ C f, Padded f → Grow (51 / 50) C f → |rest P f i| ≤ C * K := by
  refine ⟨102000 * gr.size i + ∑ a, zl a * √(gr.mc true true * quad (gr.Gc true true) (P.X a i)),
    fun C f hp hf => ?_⟩
  --> C : ℝ;  f : Word → ℝ;  hp : Padded f;  hf : Grow (51 / 50) C f
  --> ⊢ |rest P f i| ≤ C * (102000 * gr.size i + ∑ a, zl a * √(gr.mc true true * quad (gr.Gc true true) (P.X a i)))
  simp only [rest, Pi.sub_apply, Finset.sum_apply, mul_add, Finset.mul_sum, ← mul_assoc]
  --> ⊢ |P.int (bulk f) i - ∑ c, (P.X c *ᵥ P.int fun w => f (c :: w)) i| ≤ C * 102000 * gr.size i + ∑ x, C * zl x * √(gr.mc true true * quad (gr.Gc true true) (P.X x i))
  exact (abs_sub _ _).trans (add_le_add (abs_coord_int_le h (hf.of_bulk hp) i)
    ((Finset.abs_sum_le_sum_abs _ _).trans (Finset.sum_le_sum fun a _ =>
      abs_dot_int_le h (hf.weaken.cons a) true true (P.X a i))))

/-- The row vector of the prefix `u.reverse`. -/
def pre (P : Auto ι) : Word → ι → ℝ := vect (fun a => (P.A a)ᵀ) P.α

theorem summable_rest (h : SumCert P gl gr) (hp : Padded f) (hf : Grow (51 / 50) C f) :
    Summable fun u => pre P u ⬝ᵥ rest P fun w => f (u.reverse ++ w) := by
  refine summable_sum fun i _ => ?_
  --> i : ι;  x✝ : i ∈ Finset.univ
  --> ⊢ Summable fun u => pre P u i * rest P (fun w => f (List.reverse u ++ w)) i
  obtain ⟨K, hK⟩ := abs_rest_le h i
  --> K : ℝ;  hK : ∀ (C : ℝ) (f : Word → ℝ), Padded f → Grow (51 / 50) C f → |rest P f i| ≤ C * K
  refine ((summable_of_sum_le (fun u => mul_nonneg (abs_nonneg _) (pow_pos zz_pos _).le)
    (sum_abs_le h.left true true (Pi.single i 1))).mul_left (C * K)).of_norm_bounded fun u => ?_
  --> u : Word  ⊢ ‖…‖ ≤ C * K * (|Pi.single i 1 ⬝ᵥ vect (fun a => (P.A a)ᵀ) P.α u| * zz ^ holes u)
  rw [Real.norm_eq_abs, abs_mul, single_one_dotProduct, pre]
  --> ⊢ |vect (fun a => (P.A a)ᵀ) P.α u i| * |…| ≤ C * K * (|vect (fun a => (P.A a)ᵀ) P.α u i| * zz ^ holes u)
  exact (mul_le_mul_of_nonneg_left (hK _ _ (hp.comp_append _) (hf.reverse u)) (abs_nonneg _)).trans_eq
    (by ring)

theorem hasSum_rest (h : SumCert P gl gr) (hp : Padded f) (hf : Grow (51 / 50) C f) :
    HasSum (fun u => ∑ b, ∑ a, pre P u ᵥ* P.S a b ⬝ᵥ P.int fun w => f (u.reverse ++ a :: b :: w))
      (P.α ⬝ᵥ rest P f) := by
  refine (hasSum_telescope (summable_rest h hp hf)).congr_fun fun u => ?_
  --> u : Word
  --> ⊢ (∑ b, …) = (pre P u ⬝ᵥ rest P fun w => f (List.reverse u ++ w)) - ∑ a, pre P (a :: u) ⬝ᵥ rest P fun w => f ((a :: u).reverse ++ w)
  rw [rest_eq h (hp.comp_append _) (hf.reverse u)]
  --> ⊢ … = pre P u ⬝ᵥ ((∑ b, ∑ a, P.S a b *ᵥ P.int fun w => f (List.reverse u ++ a :: b :: w)) + ∑ a, P.A a *ᵥ rest P fun w => f (List.reverse u ++ a :: w)) - …
  simp only [pre, vect, mulVec_transpose, dotProduct_add, dotProduct_sum, dotProduct_mulVec,
    List.reverse_cons, List.append_assoc, List.singleton_append, add_sub_cancel_right]

theorem sum_pair_le (h : SumCert P gl gr) (hf : Grow (51 / 50) C f) (a b : Bool) (T : Finset Word) :
    ∑ u ∈ T, |pre P u ᵥ* P.S a b ⬝ᵥ P.int fun w => f (u.reverse ++ a :: b :: w)|
      ≤ C * (zl b * (zl a * √(gl.mc a b * gr.mc a b
        * ∑ i, ∑ j, (gl.Gc a b * P.S a b) i j * (P.S a b * gr.Gc a b) i j))) := by
  have h0 := hf.nonneg
  --> h0 : 0 ≤ C
  have ha := zl_pos a
  --> ha : 0 < zl a
  have hb := zl_pos b
  --> hb : 0 < zl b
  have hm := mc_nonneg h.right a b
  --> hm : 0 ≤ gr.mc a b
  have key := mul_le_mul_of_nonneg_left (sum_sqrt_le h.left a b (P.S a b) (H := gr.Gc a b)
    (fun i j => by simp only [Gram.Gc, of_apply, h.right.symm _ i j]) (quad_Gc_nonneg h.right a b) T)
    (show 0 ≤ C * zl a * zl b * √(gr.mc a b) by positivity)
  --> key : C * zl a * zl b * √(gr.mc a b) * ∑ w ∈ T, √(quad (gr.Gc a b) (vect (fun a => (P.A a)ᵀ) P.α w ᵥ* P.S a b)) * zz ^ holes w ≤ C * zl a * zl b * √(gr.mc a b) * √(gl.mc a b * ∑ i, ∑ j, (gl.Gc a b * P.S a b) i j * (P.S a b * gr.Gc a b) i j)
  refine le_trans ?_ (key.trans_eq ?_)
  --> ⊢ … ≤ C * zl a * zl b * √(gr.mc a b) * ∑ w ∈ T, √(quad (gr.Gc a b) (vect (fun a => (P.A a)ᵀ) P.α w ᵥ* P.S a b)) * zz ^ holes w
  · rw [Finset.mul_sum]
    --> ⊢ … ≤ ∑ i ∈ T, C * zl a * zl b * √(gr.mc a b) * (√(quad (gr.Gc a b) (vect (fun a => (P.A a)ᵀ) P.α i ᵥ* P.S a b)) * zz ^ holes i)
    refine Finset.sum_le_sum fun u _ =>
      (abs_dot_int_le h (((hf.reverse u).weaken.cons a).cons b) a b _).trans_eq ?_
    --> u : Word;  x✝ : u ∈ T
    --> ⊢ C * zz ^ holes u * zl a * zl b * √(gr.mc a b * quad (gr.Gc a b) (pre P u ᵥ* P.S a b)) = C * zl a * zl b * √(gr.mc a b) * (√(quad (gr.Gc a b) (vect (fun a => (P.A a)ᵀ) P.α u ᵥ* P.S a b)) * zz ^ holes u)
    rw [Real.sqrt_mul hm, pre]; /-> ⊢ C * zz ^ holes u * zl a * zl b * (√(gr.mc a b) * …) = C * zl a * zl b * √(gr.mc a b) * (√(quad (gr.Gc a b) (vect (fun a => (P.A a)ᵀ) P.α u ᵥ* P.S a b)) * zz ^ holes u) -/ ring
  --> ⊢ C * zl a * zl b * √(gr.mc a b) * √(gl.mc a b * …) = C * (zl b * (zl a * √(gl.mc a b * gr.mc a b * ∑ i, ∑ j, (gl.Gc a b * P.S a b) i j * (P.S a b * gr.Gc a b) i j)))
  · rw [mul_right_comm (gl.mc a b), Real.sqrt_mul' _ hm]; /-> ⊢ … = C * (zl b * (zl a * (√(gl.mc a b * …) * √(gr.mc a b)))) -/ ring

theorem abs_dot_int_L_le (h : SumCert P gl gr) (hp : Padded f) (hf : Grow (51 / 50) C f) :
    |P.α ⬝ᵥ P.int (L f)| ≤ C * P.delta gl gr := by
  rw [dot_int_L h hp hf, Auto.delta]
  --> ⊢ |(∑ b, P.s b ⬝ᵥ P.int fun w => f (b :: w)) + P.α ⬝ᵥ rest P f| ≤ C * ∑ b, zl b * (√(gr.mc true b * quad (gr.Gc true b) (P.s b)) + ∑ a, zl a * √(gl.mc a b * gr.mc a b * ∑ i, ∑ j, (gl.Gc a b * P.S a b) i j * (P.S a b * gr.Gc a b) i j))
  simp only [mul_add, Finset.sum_add_distrib, Finset.mul_sum _ _ C, Finset.mul_sum _ _ (zl _)]
  --> ⊢ … ≤ ∑ i, C * (zl i * √(gr.mc true i * quad (gr.Gc true i) (P.s i))) + ∑ x, ∑ i, C * (zl x * (zl i * √(gl.mc i x * gr.mc i x * ∑ i_1, ∑ j, (gl.Gc i x * P.S i x) i_1 j * (P.S i x * gr.Gc i x) i_1 j)))
  refine (abs_add_le _ _).trans (add_le_add ?_ (abs_le_of_hasSum (hasSum_rest h hp hf) fun T => ?_))
  --> ⊢ |∑ b, P.s b ⬝ᵥ P.int fun w => f (b :: w)| ≤ ∑ i, C * (zl i * √(gr.mc true i * quad (gr.Gc true i) (P.s i)))
  · exact (Finset.abs_sum_le_sum_abs _ _).trans (Finset.sum_le_sum fun b _ =>
      (abs_dot_int_le h (hf.weaken.cons b) true b _).trans_eq (mul_assoc _ _ _))
  --> T : Finset Word
  --> ⊢ ∑ w ∈ T, |∑ b, ∑ a, pre P w ᵥ* P.S a b ⬝ᵥ P.int fun w_1 => f (List.reverse w ++ a :: b :: w_1)| ≤ …
  · have swap {t : Bool → Word → ℝ} {c : Bool → ℝ} (ht : ∀ a, ∑ u ∈ T, |t a u| ≤ c a) :
        ∑ u ∈ T, |∑ a, t a u| ≤ ∑ a, c a :=
      (Finset.sum_le_sum fun u _ => Finset.abs_sum_le_sum_abs _ _).trans
        (Finset.sum_comm.trans_le (Finset.sum_le_sum fun a _ => ht a))
    exact swap fun b => swap fun a => sum_pair_le h hf a b T

end

end Front.Cert.Ell1
end

section -- Cert.Sum
/-! The residual of the approximate stationary law is small in weighted `ℓ¹`. -/

namespace Front.Cert.SumCert

open Matrix Wd

variable {ι Q Q' : Type} [Fintype ι] [DecidableEq ι] [Fintype Q] [DecidableEq Q] [Fintype Q'] [DecidableEq Q']
  {P : Auto ι} {gl : Gram ι Q} {gr : Gram ι Q'} {f : Word → ℝ} {C : ℝ}

theorem summable (h : SumCert P gl gr) (hf : ∀ w, |f w| ≤ C * zz ^ holes w) (i : ι) :
    Summable fun w => P.V w i * f w :=
  ((Ell1.hasInt h hf).coord i).summable

theorem abs_int_le (h : SumCert P gl gr) (hf : ∀ w, |f w| ≤ C * zz ^ holes w) (i : ι) :
    |P.int f i| ≤ C * gr.size i :=
  Ell1.abs_coord_int_le h hf i

theorem int_o (h : SumCert P gl gr) (f : Word → ℝ) : P.int f P.o = f [] :=
  Ell1.int_at_o h f

theorem int_step (h : SumCert P gl gr) (hp : Padded f) (hf : ∀ w, |f w| ≤ C * zz ^ holes w) :
    P.int f = ∑ a, P.B a *ᵥ P.int fun w => f (a :: w) :=
  Ell1.int_eq_sum h hp hf

theorem abs_int_L_le (h : SumCert P gl gr) (hp : Padded f) (hf : ∀ w, |f w| ≤ C * (51 / 50) ^ holes w) :
    |P.α ⬝ᵥ P.int (L f)| ≤ C * P.delta gl gr :=
  Ell1.abs_dot_int_L_le h hp hf

end Front.Cert.SumCert
end

section -- Cert.Mult
/-! Bounds on the integrals of `1` and of the residual, from approximate multipliers. -/

namespace Front.Cert.Mult

open Matrix Wd

/-! ### Bounded functions -/

def Bdd (f : Word → ℝ) : Prop := ∃ C, ∀ w, |f w| ≤ C

theorem le_pow {f : Word → ℝ} {C : ℝ} (h : ∀ w, |f w| ≤ C) (w : Word) : |f w| ≤ C * zz ^ holes w :=
  (h w).trans (le_mul_of_one_le_right ((abs_nonneg _).trans (h w)) (one_le_pow₀ (by norm_num [zz])))

theorem bdd_const (c : ℝ) : Bdd fun _ => c := ⟨_, fun _ => le_rfl⟩

theorem bdd_dot {ι : Type} [Fintype ι] {G : Word → ι → ℝ} (h : ∀ j, Bdd (G · j)) (y : ι → ℝ) :
    Bdd fun w => y ⬝ᵥ G w := by
  choose C h using h
  --> C : ι → ℝ;  h : ∀ (j : ι) (w : Word), |(fun x => G x j) w| ≤ C j
  refine ⟨∑ j, |y j| * C j, fun w => (Finset.abs_sum_le_sum_abs _ _).trans ?_⟩
  --> w : Word  ⊢ ∑ i, |y i * G w i| ≤ ∑ j, |y j| * C j
  simp only [abs_mul]
  --> ⊢ ∑ x, |y x| * |G w x| ≤ ∑ j, |y j| * C j
  gcongr with j
  --> j : ι;  a✝ : j ∈ Finset.univ  ⊢ |G w j| ≤ C j
  exact h j w

theorem bdd_hd_tail {f : Bool → Word → ℝ} (h : ∀ b, Bdd (f b)) : Bdd fun w => f (hd w) w.tail := by
  choose C h using h
  --> C : Bool → ℝ;  h : ∀ (b : Bool) (w : Word), |f b w| ≤ C b
  obtain ⟨M, hM⟩ := Finite.exists_le C
  --> M : ℝ;  hM : ∀ (i : Bool), C i ≤ M
  exact ⟨M, fun w => (h _ _).trans (hM _)⟩

/-! ### The trace pairing -/

section ip

variable {ι ι' : Type} [Fintype ι] [Fintype ι'] (Z Z' : Matrix ι' ι ℝ) (M M' : Matrix ι ι' ℝ)

def ip : ℝ := (Z * M).trace

theorem ip_eq : ip Z M = ∑ i, ∑ j, Z i j * M j i := rfl

theorem ip_add : ip Z (M + M') = ip Z M + ip Z M' := by simp [ip, Matrix.mul_add]

theorem add_ip : ip (Z + Z') M = ip Z M + ip Z' M := by simp [ip, Matrix.add_mul]

theorem sub_ip : ip (Z - Z') M = ip Z M - ip Z' M := by simp [ip, Matrix.sub_mul]

theorem left_ip (B : Matrix ι' ι' ℝ) : ip (B * Z) M = ip Z (M * B) := by
  rw [ip, ip, Matrix.mul_assoc, trace_mul_comm, Matrix.mul_assoc]

theorem right_ip (A : Matrix ι ι ℝ) : ip (Z * A) M = ip Z (A * M) := by
  rw [ip, ip, Matrix.mul_assoc]

theorem outer_ip (x : ι' → ℝ) (y : ι → ℝ) : ip (vecMulVec x y) M = x ⬝ᵥ y ᵥ* M := by
  rw [ip, vecMulVec_mul, trace_vecMulVec]

end ip

/-! ### Integrals -/

variable {ι ι' Q Q' : Type} [Fintype ι] [DecidableEq ι] [Fintype ι'] [DecidableEq ι']
  [Fintype Q] [DecidableEq Q] [Fintype Q'] [DecidableEq Q']
  {F : Auto ι} {κ : Bool → ℝ} {σ : ι → ℝ} {v ε : ℝ} {P : Auto ι'} {gl : Gram ι' Q} {gr : Gram ι' Q'}
  {f g : Word → ℝ}

/-- The integrals of the coordinates of `G`. -/
noncomputable def ints (P : Auto ι') (G : Word → ι → ℝ) : Matrix ι ι' ℝ := of fun j => P.int (G · j)

theorem int_add (hP : SumCert P gl gr) : Bdd f → Bdd g → P.int (fun w => f w + g w) = P.int f + P.int g := by
  rintro ⟨_, hf⟩ ⟨_, hg⟩
  --> w✝¹ : ℝ;  hf : ∀ (w : Word), |f w| ≤ w✝¹;  w✝ : ℝ;  hg : ∀ (w : Word), |g w| ≤ w✝
  ext i
  --> i : ι'  ⊢ P.int (fun w => f w + g w) i = (P.int f + P.int g) i
  simp only [Auto.int, mul_add]
  --> ⊢ ∑' (w : Word), (P.V w i * f w + P.V w i * g w) = (P.int f + P.int g) i
  exact (hP.summable (le_pow hf) i).tsum_add (hP.summable (le_pow hg) i)

theorem int_const (P : Auto ι') (c : ℝ) : P.int (fun _ => c) = c • P.int fun _ => 1 := by
  ext i
  --> i : ι'  ⊢ P.int (fun x => c) i = (c • P.int fun x => 1) i
  simp [Auto.int, tsum_mul_right, mul_comm c]

omit [DecidableEq ι] in
theorem int_dot (hP : SumCert P gl gr) {G : Word → ι → ℝ} (h : ∀ j, Bdd (G · j)) (y : ι → ℝ) :
    P.int (fun w => y ⬝ᵥ G w) = y ᵥ* ints P G := by
  choose C h using h
  --> C : ι → ℝ;  h : ∀ (j : ι) (w : Word), |(fun x => G x j) w| ≤ C j
  ext i
  --> i : ι'  ⊢ P.int (fun w => y ⬝ᵥ G w) i = (y ᵥ* ints P G) i
  simp only [Auto.int, dotProduct, Finset.mul_sum, mul_left_comm _ (y _)]
  --> ⊢ ∑' (w : Word), ∑ x, y x * (P.V w i * G w x) = (y ᵥ* ints P G) i
  exact (hasSum_sum fun j _ => (hP.summable (le_pow (h j)) i).hasSum.mul_left (y j)).tsum_eq

theorem int_split (hP : SumCert P gl gr) (hp : Padded f) (hf : Bdd f) :
    P.int f = ∑ a, (P.int fun w => f (a :: w)) ᵥ* (P.B a)ᵀ := by
  simp only [vecMul_transpose]
  --> ⊢ P.int f = ∑ x, P.B x *ᵥ P.int fun w => f (x :: w)
  exact hP.int_step hp (le_pow hf.choose_spec)

theorem massBound_le (hP : SumCert P gl gr) (l : ι' → ℝ) :
    massBound P gr l ≤ P.α ⬝ᵥ P.int fun _ => 1 := by
  have b := le_pow (f := fun _ => 1) fun _ => abs_one.le
  --> b : ∀ (w : Word), |1| ≤ 1 * zz ^ holes w
  have e : (P.α ⬝ᵥ P.int fun _ => 1) = rho1 P l ⬝ᵥ P.int fun _ => 1 := by
    simp only [rho1, sub_dotProduct, add_dotProduct, sum_dotProduct, ← dotProduct_mulVec]
    --> ⊢ (P.α ⬝ᵥ P.int fun x => 1) = ((P.α ⬝ᵥ P.int fun x => 1) + ∑ x, l ⬝ᵥ P.B x *ᵥ P.int fun x => 1) - l ⬝ᵥ P.int fun x => 1
    rw [← dotProduct_sum, ← hP.int_step (.const 1) b, add_sub_cancel_right]
  --> e : (P.α ⬝ᵥ P.int fun x => 1) = rho1 P l ⬝ᵥ P.int fun x => 1
  rw [e]
  --> ⊢ massBound P gr l ≤ rho1 P l ⬝ᵥ P.int fun x => 1
  refine Finset.sum_le_sum fun i _ => ?_
  --> i : ι';  x✝ : i ∈ Finset.univ
  --> ⊢ (if i = P.o then rho1 P l i else -(gr.size i * |rho1 P l i|)) ≤ rho1 P l i * P.int (fun x => 1) i
  split_ifs with hi
  --> hi : i = P.o  ⊢ rho1 P l i ≤ rho1 P l i * P.int (fun x => 1) i
  · rw [hi, hP.int_o, mul_one]
  --> hi : ¬i = P.o  ⊢ -(gr.size i * |rho1 P l i|) ≤ rho1 P l i * P.int (fun x => 1) i
  · refine neg_le_of_abs_le ?_
    --> ⊢ |rho1 P l i * P.int (fun x => 1) i| ≤ gr.size i * |rho1 P l i|
    grw [abs_mul, hP.abs_int_le b, one_mul, mul_comm]

theorem bdd_V (hF : SupCert F κ σ v ε) (j : ι) : Bdd (F.V · j) := ⟨_, (hF.abs_V_le · j)⟩

theorem bdd_D (hF : SupCert F κ σ v ε) (j : ι) : Bdd (F.D · j) := ⟨_, (hF.abs_D_le · j)⟩

theorem int_shape (hF : SupCert F κ σ v ε) (hP : SumCert P gl gr) (r : Bool → ι → ℝ) (y : ι → ℝ) :
    P.int (fun w => r (hd w) ⬝ᵥ F.V w.tail + y ⬝ᵥ F.D w)
      = ∑ b, r b ᵥ* ints P F.V ᵥ* (P.B b)ᵀ + y ᵥ* ints P F.D := by
  have b := bdd_hd_tail fun b => bdd_dot (bdd_V hF) (r b)
  --> b : Bdd fun w => r (hd w) ⬝ᵥ F.V (List.tail w)
  rw [int_add hP b (bdd_dot (bdd_D hF) y), int_dot hP (bdd_D hF),
    int_split hP (padded_hd.comp₂ hF.padded_V.comp_tail (r · ⬝ᵥ ·)) b]
  --> ⊢ ∑ a, (P.int fun w => r (hd (a :: w)) ⬝ᵥ F.V (a :: w).tail) ᵥ* (P.B a)ᵀ + y ᵥ* ints P F.D = …
  simp only [hd_cons, List.tail_cons, int_dot hP (bdd_V hF)]

theorem ints_V (hF : SupCert F κ σ v ε) (hP : SumCert P gl gr) :
    ints P F.V = ∑ b, F.A b * ints P F.V * (P.B b)ᵀ := by
  refine funext fun j => (int_split hP (hF.padded_V.comp (· j)) (bdd_V hF j)).trans ?_
  --> j : ι  ⊢ ∑ a, (P.int fun w => F.V (a :: w) j) ᵥ* (P.B a)ᵀ = (∑ b, F.A b * ints P F.V * (P.B b)ᵀ) j
  have e (b) : P.int (fun w => F.V (b :: w) j) = _ := int_dot hP (bdd_V hF) (F.A b j)
  --> e : ∀ (b : Bool), (P.int fun w => F.V (b :: w) j) = F.A b j ᵥ* ints P F.V
  simp only [e, Fintype.sum_bool]
  --> ⊢ F.A true j ᵥ* ints P F.V ᵥ* (P.B true)ᵀ + F.A false j ᵥ* ints P F.V ᵥ* (P.B false)ᵀ = (F.A true * ints P F.V * (P.B true)ᵀ + F.A false * ints P F.V * (P.B false)ᵀ) j
  rfl

theorem ints_D (hF : SupCert F κ σ v ε) (hP : SumCert P gl gr) :
    ints P F.D = ∑ a, (∑ b, F.R a b * ints P F.V * (P.B b)ᵀ + F.A a * ints P F.D) * (P.B a)ᵀ := by
  refine funext fun j => (int_split hP (hF.padded_D.comp (· j)) (bdd_D hF j)).trans ?_
  --> j : ι  ⊢ ∑ a, (P.int fun w => F.D (a :: w) j) ᵥ* (P.B a)ᵀ = (∑ a, …) j
  have e (a) : P.int (fun w => F.D (a :: w) j) = _ := int_shape hF hP (F.R a · j) (F.A a j)
  --> e : ∀ (a : Bool), (P.int fun w => F.D (a :: w) j) = ∑ b, F.R a b j ᵥ* ints P F.V ᵥ* (P.B b)ᵀ + F.A a j ᵥ* ints P F.D
  simp only [e, Fintype.sum_bool]
  rfl

theorem int_res (hF : SupCert F κ σ v ε) (hP : SumCert P gl gr) (Λ Γ : Matrix ι' ι ℝ) :
    P.α ⬝ᵥ P.int (F.res v) = ip (rhoM F P Λ) (ints P F.D) + ip (rhoN F P v Λ Γ) (ints P F.V) := by
  have e0 : P.int (F.res v) = _ := int_shape hF hP (F.r v) F.α
  --> e0 : P.int (F.res v) = ∑ b, F.r v b ᵥ* ints P F.V ᵥ* (P.B b)ᵀ + F.α ᵥ* ints P F.D
  have e1 := congrArg (ip Γ) (ints_V hF hP)
  --> e1 : ip Γ (ints P F.V) = ip Γ (∑ b, F.A b * ints P F.V * (P.B b)ᵀ)
  have e2 := congrArg (ip Λ) (ints_D hF hP)
  --> e2 : ip Λ (ints P F.D) = ip Λ (∑ a, (∑ b, F.R a b * ints P F.V * (P.B b)ᵀ + F.A a * ints P F.D) * (P.B a)ᵀ)
  simp only [e0, rhoM, rhoN, Fintype.sum_bool, ip_add, add_ip, sub_ip, left_ip, right_ip, outer_ip,
    Matrix.add_mul, Matrix.mul_assoc, dotProduct_add, vecMul_vecMul] at e1 e2 ⊢
  --> e1 : ip Γ (ints P F.V) = ip Γ (F.A true * (ints P F.V * (P.B true)ᵀ)) + ip Γ (F.A false * (ints P F.V * (P.B false)ᵀ))
  --> e2 : ip Λ (ints P F.D) = ip Λ (F.R true true * (ints P F.V * ((P.B true)ᵀ * (P.B true)ᵀ))) + ip Λ (F.R true false * (ints P F.V * ((P.B false)ᵀ * (P.B true)ᵀ))) + ip Λ (F.A true * (ints P F.D * (P.B true)ᵀ)) + (ip Λ (F.R false true * (ints P F.V * ((P.B true)ᵀ * (P.B false)ᵀ))) + ip Λ (F.R false false * (ints P F.V * ((P.B false)ᵀ * (P.B false)ᵀ))) + ip Λ (F.A false * (ints P F.D * (P.B false)ᵀ)))
  --> ⊢ (long)
  linarith

theorem le_pairBound (hF : SupCert F κ σ v ε) (hP : SumCert P gl gr) (Λ Γ : Matrix ι' ι ℝ) :
    |P.α ⬝ᵥ P.int (F.res v)| ≤ pairBound F σ v ε P gr Λ Γ := by
  simp only [int_res hF hP Λ Γ, ip_eq, ← Finset.sum_add_distrib, ints, of_apply]
  --> ⊢ |∑ x, ∑ x_1, (rhoM F P Λ x x_1 * P.int (fun x => F.D x x_1) x + rhoN F P v Λ Γ x x_1 * P.int (fun x => F.V x x_1) x)| ≤ pairBound F σ v ε P gr Λ Γ
  refine (Finset.abs_sum_le_sum_abs _ _).trans (Finset.sum_le_sum fun i _ => ?_)
  --> i : ι';  x✝ : i ∈ Finset.univ
  --> ⊢ |∑ x, (rhoM F P Λ i x * P.int (fun x_1 => F.D x_1 x) i + rhoN F P v Λ Γ i x * P.int (fun x_1 => F.V x_1 x) i)| ≤ if i = P.o then |rhoN F P v Λ Γ i F.o| else gr.size i * ∑ j, (|rhoM F P Λ i j| * (ε * |σ j|) + |rhoN F P v Λ Γ i j|)
  split_ifs with hi
  --> hi : i = P.o  ⊢ … ≤ |rhoN F P v Λ Γ i F.o|
  · simp [hi, hP.int_o, Auto.V, Auto.D, Pi.single_apply]
  --> hi : ¬i = P.o
  --> ⊢ |∑ x, (rhoM F P Λ i x * P.int (fun x_1 => F.D x_1 x) i + rhoN F P v Λ Γ i x * P.int (fun x_1 => F.V x_1 x) i)| ≤ gr.size i * ∑ j, (|rhoM F P Λ i j| * (ε * |σ j|) + |rhoN F P v Λ Γ i j|)
  rw [Finset.mul_sum]
  --> ⊢ … ≤ ∑ i_1, gr.size i * (|rhoM F P Λ i i_1| * (ε * |σ i_1|) + |rhoN F P v Λ Γ i i_1|)
  refine (Finset.abs_sum_le_sum_abs _ _).trans (Finset.sum_le_sum fun j _ => ?_)
  --> j : ι;  x✝ : j ∈ Finset.univ
  --> ⊢ |rhoM F P Λ i j * P.int (fun x => F.D x j) i + rhoN F P v Λ Γ i j * P.int (fun x => F.V x j) i| ≤ gr.size i * (|rhoM F P Λ i j| * (ε * |σ j|) + |rhoN F P v Λ Γ i j|)
  grw [abs_add_le, abs_mul, abs_mul, hP.abs_int_le (le_pow (hF.abs_D_le · j)),
    hP.abs_int_le (le_pow (hF.abs_V_le · j))]
  --> ⊢ |rhoM F P Λ i j| * (ε * |σ j| * gr.size i) + |rhoN F P v Λ Γ i j| * (1 * gr.size i) ≤ …
  linarith

end Front.Cert.Mult
end

section -- Dual.Kernel
/-! Self-duality: the number of holes of the sumset of two fronts. -/

namespace Front.Dual

open Finset

/-- The first `n` sites of `σ` avoid those of `τ`, taken in the opposite order. -/
def Avoid (n : ℕ) (τ σ : Cfg) : Prop := ∀ i j, i + j + 1 = n → (σ i && τ j) = false

theorem avoid_comm {n : ℕ} {τ σ : Cfg} : Avoid n τ σ ↔ Avoid n σ τ := by
  constructor <;> exact fun h i j e => (Bool.and_comm _ _).trans (h j i (by omega))

theorem avoid_cons_false {n : ℕ} {τ σ : Cfg} : Avoid (n + 1) τ (cons false σ) ↔ Avoid n τ σ := by
  refine ⟨fun h i j e => h (i + 1) j (by omega), ?_⟩
  --> ⊢ Avoid n τ σ → Avoid (n + 1) τ (cons false σ)
  rintro h (_ | i) j e
  --> h : Avoid n τ σ;  j : ℕ;  e : 0 + j + 1 = n + 1  ⊢ (cons false σ 0 && τ j) = false
  exacts [rfl, h i j (by omega)]

theorem Avoid.of_swp {a b : ℕ} {τ σ : Cfg} (h : Avoid (a + b + 2) τ (swp a σ)) :
    Avoid (b + a + 2) σ (swp b τ) := by
  intro i j e
  --> i j : ℕ;  e : i + j + 1 = b + a + 2  ⊢ (swp b τ i && σ j) = false
  have h1 := h a (b + 1) (by omega)
  --> h1 : (swp a σ a && τ (b + 1)) = false
  have h2 := h (a + 1) b (by omega)
  --> h2 : (swp a σ (a + 1) && τ b) = false
  have h3 := h j i (by omega)
  --> h3 : (swp a σ j && τ i) = false
  simp only [swp] at *
  --> h3 : ((if j = a then σ (a + 1) else if j = a + 1 then σ a else σ j) && τ i) = false
  --> h1 : ((if True then σ (a + 1) else if a = a + 1 then σ a else σ a) && τ (b + 1)) = false
  --> h2 : ((if a + 1 = a then σ (a + 1) else if True then σ a else σ (a + 1)) && τ b) = false
  --> ⊢ ((if i = b then τ (b + 1) else if i = b + 1 then τ b else τ i) && σ j) = false
  grind

theorem Avoid.of_spr {a b : ℕ} {τ σ : Cfg} (h : Avoid (a + b + 2) τ (spr a σ)) :
    Avoid (b + a + 2) σ (spr b τ) := by
  intro i j e
  --> i j : ℕ;  e : i + j + 1 = b + a + 2  ⊢ (spr b τ i && σ j) = false
  have h1 := h a (b + 1) (by omega)
  --> h1 : (spr a σ a && τ (b + 1)) = false
  have h2 := h (a + 1) b (by omega)
  --> h2 : (spr a σ (a + 1) && τ b) = false
  have h3 := h j i (by omega)
  --> h3 : (spr a σ j && τ i) = false
  simp only [spr] at *
  --> h3 : ((if j = a ∨ j = a + 1 then σ a || σ (a + 1) else σ j) && τ i) = false
  --> h1 : ((if True ∨ a = a + 1 then σ a || σ (a + 1) else σ a) && τ (b + 1)) = false
  --> h2 : ((if a + 1 = a ∨ True then σ a || σ (a + 1) else σ (a + 1)) && τ b) = false
  --> ⊢ ((if i = b ∨ i = b + 1 then τ b || τ (b + 1) else τ i) && σ j) = false
  grind

open Classical in
/-- The duality function. -/
noncomputable def D (n : ℕ) (τ σ : Cfg) : ℝ := if Avoid n τ σ then 1 else 0

theorem D_congr {n n' : ℕ} {τ σ τ' σ' : Cfg} (h : Avoid n τ σ ↔ Avoid n' τ' σ') :
    D n τ σ = D n' τ' σ' := by
  rw [D, D, propext h]

theorem D_comm (n : ℕ) (τ σ : Cfg) : D n τ σ = D n σ τ := D_congr avoid_comm

theorem D_cons_false (n : ℕ) (τ σ : Cfg) : D (n + 1) τ (cons false σ) = D n τ σ :=
  D_congr avoid_cons_false

theorem D_cons_false' (n : ℕ) (τ σ : Cfg) : D (n + 1) (cons false τ) σ = D n τ σ := by
  rw [D_comm, D_cons_false, D_comm]

/-- The generator of one pair. -/
noncomputable def bond (i : ℕ) (φ : Cfg → ℝ) (σ : Cfg) : ℝ :=
  24 * (φ (swp i σ) - φ σ) + (φ (spr i σ) - φ σ)

theorem bond_D {a b n : ℕ} (e : a + b + 2 = n) (τ σ : Cfg) :
    bond a (D n τ) σ = bond b (D n σ) τ := by
  have h1 := D_congr ⟨@Avoid.of_swp a b τ σ, Avoid.of_swp⟩
  --> h1 : D (a + b + 2) τ (swp a σ) = D (b + a + 2) σ (swp b τ)
  have h2 := D_congr ⟨@Avoid.of_spr a b τ σ, Avoid.of_spr⟩
  --> h2 : D (a + b + 2) τ (spr a σ) = D (b + a + 2) σ (spr b τ)
  rw [add_comm b a, e] at h1 h2
  --> h1 : D n τ (swp a σ) = D n σ (swp b τ);  h2 : D n τ (spr a σ) = D n σ (spr b τ)
  rw [bond, bond, h1, h2, D_comm n τ σ]

theorem sum_bond_D (n : ℕ) (τ σ : Cfg) :
    ∑ i ∈ range n, bond i (D (n + 1) τ) σ = ∑ i ∈ range n, bond i (D (n + 1) σ) τ := by
  rw [← sum_range_reflect]
  --> ⊢ ∑ j ∈ range n, bond (n - 1 - j) (D (n + 1) τ) σ = ∑ i ∈ range n, bond i (D (n + 1) σ) τ
  exact sum_congr rfl fun i hi => bond_D (by have := mem_range.1 hi; omega) τ σ

/-- Whether the sumset has a hole `n - 1` steps behind its leader. -/
noncomputable def K (n : ℕ) (ξ η : Cfg) : ℝ := D n (cons true ξ) (cons true η)

theorem K_comm (n : ℕ) (ξ η : Cfg) : K n ξ η = K n η ξ := D_comm _ _ _

theorem K_zero (ξ η : Cfg) : K 0 ξ η = 1 := if_pos fun i j e => by omega

theorem K_eq_zero {n : ℕ} {ξ : Cfg} (h : cons true ξ n = true) (η : Cfg) : K (n + 1) ξ η = 0 :=
  if_neg fun e => by simpa [h] using e 0 n (by omega)

theorem K_one (ξ η : Cfg) : K 1 ξ η = 0 := K_eq_zero rfl η

theorem abs_K_le (n : ℕ) (ξ η : Cfg) : |K (n + 2) ξ η| ≤ if ξ n then 0 else 1 := by
  split_ifs with h
  --> h : ξ n = true  ⊢ |K (n + 2) ξ η| ≤ 0
  · rw [K_eq_zero (n := n + 1) h, abs_zero]
  --> h : ¬ξ n = true  ⊢ |K (n + 2) ξ η| ≤ 1
  · unfold K D; /-> ⊢ |if Avoid (n + 2) (cons true ξ) (cons true η) then 1 else 0| ≤ 1 -/ split_ifs <;> simp

theorem local_K (n : ℕ) (ξ : Cfg) : Local n (K (n + 1) ξ) := by
  refine fun η η' h => D_congr (forall₃_congr ?_)
  --> η η' : Cfg;  h : ∀ i < n, η i = η' i
  --> ⊢ ∀ (a b : ℕ), a + b + 1 = n + 1 → ((cons true η a && cons true ξ b) = false ↔ (cons true η' a && cons true ξ b) = false)
  rintro (_ | i) j e
  --> j : ℕ;  e : 0 + j + 1 = n + 1
  --> ⊢ (cons true η 0 && cons true ξ j) = false ↔ (cons true η' 0 && cons true ξ j) = false
  · rfl
  --> i j : ℕ;  e : i + 1 + j + 1 = n + 1
  --> ⊢ (cons true η (i + 1) && cons true ξ j) = false ↔ (cons true η' (i + 1) && cons true ξ j) = false
  · rw [cons_succ, cons_succ, h i (by omega)]

/-- The flux of holes that the moves of the leader of `η` cause. -/
noncomputable def J (n : ℕ) (ξ η : Cfg) : ℝ :=
  24 * K (n + 1) ξ (cons false η) + K (n + 1) ξ (cons true η)
    - if η 0 then 0 else 24 * K n ξ (tail η)

theorem J_zero (ξ η : Cfg) : J 0 ξ η = drift η - 25 := by
  rw [J, K_one, K_one, K_zero, drift]; /-> ⊢ (24 * 0 + 0 - if η 0 = true then 0 else 24 * 1) = (if η 0 = true then 25 else 1) - 25 -/ split_ifs <;> norm_num

theorem gen_K (n : ℕ) (ξ η : Cfg) : gen n (K (n + 1) ξ) η + (J (n + 1) ξ η - J n ξ η) =
    ∑ i ∈ range (n + 2), bond i (D (n + 3) (cons false (cons true ξ))) (cons false (cons true η)) := by
  obtain ⟨b, η, rfl⟩ := exists_eq_cons η
  --> b : Bool
  --> ⊢ gen n (K (n + 1) ξ) (cons b η) + (J (n + 1) ξ (cons b η) - J n ξ (cons b η)) = ∑ i ∈ range (n + 2), bond i … (cons false (cons true (cons b η)))
  rw [sum_range_succ', sum_range_succ']
  --> ⊢ … = ∑ k ∈ range n, bond (k + 1 + 1) … (cons false (cons true (cons b η))) + bond (0 + 1) (D (n + 3) (cons false (cons true ξ))) (cons false (cons true (cons b η))) + bond 0 (D (n + 3) (cons false (cons true ξ))) (cons false (cons true (cons b η)))
  cases b <;> simp [bond, gen, J, K, D_cons_false, D_cons_false'] <;> ring

/-- The number of holes among the first `N` sites of the sumset. -/
noncomputable def H (N : ℕ) (ξ η : Cfg) : ℝ := ∑ n ∈ range N, K (n + 1) ξ η

theorem H_comm (N : ℕ) (ξ η : Cfg) : H N ξ η = H N η ξ := sum_congr rfl fun _ _ => K_comm _ _ _

theorem local_H (N : ℕ) (ξ : Cfg) : Local N (H N ξ) :=
  Local.sum _ fun n hn => (local_K n ξ).mono (mem_range.1 hn).le

theorem gen_H (N : ℕ) (ξ η : Cfg) : gen N (H N ξ) η + (J N ξ η - J 0 ξ η) =
    ∑ n ∈ range N, (gen n (K (n + 1) ξ) η + (J (n + 1) ξ η - J n ξ η)) := by
  rw [sum_add_distrib, sum_range_sub fun n => J n ξ η, add_left_inj]
  --> ⊢ gen N (H N ξ) η = ∑ x ∈ range N, gen x (K (x + 1) ξ) η
  exact (gen_sum _ _ _ _).trans
    (sum_congr rfl fun n hn => congrFun ((local_K n ξ).gen_eq (mem_range.1 hn).le) η)

/-- The duality relation, if `ξ` is full from site `m` on. -/
theorem duality {m N : ℕ} {ξ : Cfg} (h : ∀ i, m ≤ i → ξ i = true) (hN : m + 2 ≤ N) (η : Cfg) :
    drift ξ - gen N (H N η) ξ = drift η - gen N (H N ξ) η := by
  have e : gen N (H N ξ) η + (J N ξ η - J 0 ξ η) = gen N (H N η) ξ + (J N η ξ - J 0 η ξ) := by
    rw [gen_H, gen_H]
    --> ⊢ ∑ n ∈ range N, (gen n (K (n + 1) ξ) η + (J (n + 1) ξ η - J n ξ η)) = ∑ n ∈ range N, (gen n (K (n + 1) η) ξ + (J (n + 1) η ξ - J n η ξ))
    exact sum_congr rfl fun n _ => by rw [gen_K, gen_K, sum_bond_D]
  obtain ⟨N, rfl⟩ : ∃ n, N = n + 2 := ⟨N - 2, by omega⟩
  --> ⊢ drift ξ - gen (N + 2) (H (N + 2) η) ξ = drift η - gen (N + 2) (H (N + 2) ξ) η
  have z1 (ζ) : K (N + 2) ξ ζ = 0 := K_eq_zero (n := N + 1) (h N (by omega)) ζ
  have z2 (ζ) : K (N + 2 + 1) ξ ζ = 0 := K_eq_zero (n := N + 2) (h (N + 1) (by omega)) ζ
  have z3 (b) : K (N + 2 + 1) (cons b ξ) η = 0 := K_eq_zero (by exact h N (by omega)) η
  have z4 : K (N + 2) (tail ξ) η = 0 := K_eq_zero (by exact h (N + 1) (by omega)) η
  have j1 : J (N + 2) ξ η = 0 := by simp [J, z1, z2]
  have j2 : J (N + 2) η ξ = 0 := by simp [J, K_comm _ η, z3, z4]
  rw [j1, j2, J_zero, J_zero] at e
  --> e : gen (N + 2) (H (N + 2) ξ) η + (0 - (drift η - 25)) = gen (N + 2) (H (N + 2) η) ξ + (0 - (drift ξ - 25))
  linarith

end Front.Dual
end

section -- Dual.Main
/-! The exact corrector: minus the stationary mean of the number of holes of the sumset. -/

namespace Front.Dual

open Finset Filter Topology Wd

/-- The configuration that a word stands for. -/
def cfg : Word → Cfg
  | [] => full
  | a :: w => cons a (cfg w)

theorem cfg_cons (a : Bool) (w : Word) : cfg (a :: w) = cons a (cfg w) := rfl

theorem padded_cfg : Padded cfg := by
  intro w
  --> w : Word  ⊢ cfg (w ++ [true]) = cfg w
  induction w with
  --> ⊢ cfg ([] ++ [true]) = cfg []
  | nil => exact cons_true_full
  --> a : Bool;  w : List Bool;  ih : cfg (w ++ [true]) = cfg w  ⊢ cfg (a :: w ++ [true]) = cfg (a :: w)
  | cons a w ih => exact congrArg (cons a) ih

theorem cfg_eq (w : Word) : cfg w = cons (hd w) (cfg w.tail) := padded_cfg.eq_hd_tail w

theorem cfg_of_le : ∀ (w : Word) (i : ℕ), w.length ≤ i → cfg w i = true
  | [], _, _ => rfl
  | _ :: w, i + 1, h => cfg_of_le w i (by simpa using h)

theorem bulk_cfg (φ : Cfg → ℝ) {w : Word} {N : ℕ} (h : w.length ≤ N) :
    bulk (fun u => φ (cfg u)) w = ∑ i ∈ range N, bond i φ (cfg w) := by
  induction w generalizing φ N with
  --> h : [].length ≤ N  ⊢ bulk (fun u => φ (cfg u)) [] = ∑ i ∈ range N, bond i φ (cfg [])
  | nil => simp [bond, cfg]
  | cons a w ih =>
    --> a : Bool;  w : List Bool
    --> ih : ∀ (φ : Cfg → ℝ) {N : ℕ}, w.length ≤ N → bulk (fun u => φ (cfg u)) w = ∑ i ∈ range N, bond i φ (cfg w)
    --> h : (a :: w).length ≤ N
    --> ⊢ bulk (fun u => φ (cfg u)) (a :: w) = ∑ i ∈ range N, bond i φ (cfg (a :: w))
    rcases N with _ | N
    --> h : (a :: w).length ≤ 0
    --> ⊢ bulk (fun u => φ (cfg u)) (a :: w) = ∑ i ∈ range 0, bond i φ (cfg (a :: w))
    · simp at h
    --> h : (a :: w).length ≤ N + 1
    --> ⊢ bulk (fun u => φ (cfg u)) (a :: w) = ∑ i ∈ range (N + 1), bond i φ (cfg (a :: w))
    rw [bulk_cons, sum_range_succ', add_comm]
    --> ⊢ bulk (fun u => φ (cfg (a :: u))) w + (24 * φ (cfg (hd w :: a :: w.tail)) + φ (cfg ((a || hd w) :: (a || hd w) :: w.tail)) - 25 * φ (cfg (a :: w))) = ∑ k ∈ range N, bond (k + 1) φ (cfg (a :: w)) + bond 0 φ (cfg (a :: w))
    congr 1
    --> ⊢ bulk (fun u => φ (cfg (a :: u))) w = ∑ k ∈ range N, bond (k + 1) φ (cfg (a :: w))
    · simpa only [cfg_cons, bond, swp_succ_cons, spr_succ_cons] using
        ih (fun η => φ (cons a η)) (N := N) (by simpa using h)
    --> ⊢ … - 25 * φ (cfg (a :: w)) = bond 0 φ (cfg (a :: w))
    · simp only [cfg_cons, bond, cfg_eq w, swp_zero_cons_cons, spr_zero_cons_cons]; /-> ⊢ 24 * φ (cons (hd w) (cons a (cfg w.tail))) + φ (cons (a || hd w) (cons (a || hd w) (cfg w.tail))) - 25 * φ (cons a (cons (hd w) (cfg w.tail))) = 24 * (φ (cons (hd w) (cons a (cfg w.tail))) - φ (cons a (cons (hd w) (cfg w.tail)))) + (φ (cons (a || hd w) (cons (a || hd w) (cfg w.tail))) - φ (cons a (cons (hd w) (cfg w.tail)))) -/ ring

theorem L_cfg (φ : Cfg → ℝ) {w : Word} {N : ℕ} (h : w.length ≤ N) :
    L (fun u => φ (cfg u)) w = gen N φ (cfg w) := by
  have h1 : cfg w 0 = hd w := congrFun (cfg_eq w) 0
  have h2 : tail (cfg w) = cfg w.tail := congrArg tail (cfg_eq w)
  simp only [L, bulk_cfg φ h, gen, bond, h1, h2, cfg_cons]
  split_ifs <;> ring

theorem H_cfg {w : Word} {N : ℕ} (h : w.length + 1 ≤ N) : H N (cfg w) = H (w.length + 1) (cfg w) := by
  refine funext fun η => (sum_subset (range_mono h) ?_).symm
  --> η : Cfg  ⊢ ∀ x ∈ range N, x ∉ range (List.length w + 1) → K (x + 1) (cfg w) η = 0
  rintro (_ | n) - hn
  --> hn : 0 ∉ range (List.length w + 1)  ⊢ K (0 + 1) (cfg w) η = 0
  · simp at hn
  --> n : ℕ;  hn : n + 1 ∉ range (List.length w + 1)  ⊢ K (n + 1 + 1) (cfg w) η = 0
  · exact K_eq_zero (n := n + 1) (cfg_of_le w n (by simpa using hn)) η

theorem sum_cfg (w : Word) : ∑ n ∈ range w.length, (if cfg w n then 0 else 1 : ℝ) = holes w := by
  induction w with
  --> ⊢ (∑ n ∈ range [].length, if cfg [] n = true then 0 else 1) = ↑(holes [])
  | nil => simp
  | cons a w ih =>
    --> a : Bool;  w : List Bool;  ih : (∑ n ∈ range w.length, if cfg w n = true then 0 else 1) = ↑(holes w)
    --> ⊢ (∑ n ∈ range (a :: w).length, if cfg (a :: w) n = true then 0 else 1) = ↑(holes (a :: w))
    rw [List.length_cons, sum_range_succ', holes_cons]
    --> ⊢ ((∑ k ∈ range w.length, if cfg (a :: w) (k + 1) = true then 0 else 1) + if cfg (a :: w) 0 = true then 0 else 1) = ↑(holes w + if a = true then 0 else 1)
    push_cast
    --> ⊢ … = ↑(holes w) + if a = true then 0 else 1
    exact congrArg (· + _) ih

theorem abs_H_le (w : Word) (η : Cfg) : |H (w.length + 1) (cfg w) η| ≤ holes w := by
  rw [H, sum_range_succ', K_one, add_zero, ← sum_cfg]
  --> ⊢ |∑ k ∈ range (List.length w), K (k + 1 + 1) (cfg w) η| ≤ ∑ n ∈ range (List.length w), if cfg w n = true then 0 else 1
  exact (abs_sum_le_sum_abs _ _).trans (sum_le_sum fun n _ => abs_K_le n _ η)

variable (μ : (Cfg → ℝ) →ₗ[ℝ] ℝ)

theorem bulk_mu (F : Word → Cfg → ℝ) (w : Word) :
    bulk (fun u => μ (F u)) w = μ fun η => bulk (fun u => F u η) w := by
  induction w generalizing F with
  --> ⊢ bulk (fun u => μ (F u)) [] = μ fun η => bulk (fun u => F u η) []
  | nil => simp
  --> a : Bool;  w : List Bool
  --> ih : ∀ (F : Word → Cfg → ℝ), bulk (fun u => μ (F u)) w = μ fun η => bulk (fun u => F u η) w
  --> ⊢ bulk (fun u => μ (F u)) (a :: w) = μ fun η => bulk (fun u => F u η) (a :: w)
  | cons a w ih => simp only [bulk_cons, ih, mu_add, mu_sub, mu_const_mul]

theorem L_mu (F : Word → Cfg → ℝ) (w : Word) :
    L (fun u => μ (F u)) w = μ fun η => L (fun u => F u η) w := by
  unfold L
  split_ifs <;> simp only [bulk_mu, mu_add, mu_sub, mu_const_mul, mu_zero]

/-- The corrector that belongs to `μ`. -/
noncomputable def corr (w : Word) : ℝ := -μ (H (w.length + 1) (cfg w))

theorem padded_corr : Padded (corr μ) := fun w => by
  --> ⊢ corr μ (w ++ [true]) = corr μ w
  rw [corr, corr, padded_cfg, H_cfg (by simp)]

theorem tendsto_corr (w : Word) : Tendsto (fun N => -μ (H N (cfg w))) atTop (𝓝 (corr μ w)) :=
  tendsto_atTop_of_eventually_const fun _ h => by rw [H_cfg h, corr]

variable {μ}

theorem abs_corr_le (hμ : Stationary μ) (w : Word) : |corr μ w| ≤ holes w := by
  rw [corr, abs_neg]
  --> ⊢ |μ (H (List.length w + 1) (cfg w))| ≤ ↑(holes w)
  exact hμ.abs_le_const (local_H _ _) (abs_H_le w)

theorem L_corr (hμ : Stationary μ) (w : Word) : L (corr μ) w = μ drift - dr w := by
  refine tendsto_nhds_unique (tendsto_L (tendsto_corr μ) w)
    (tendsto_atTop_of_eventually_const (i₀ := w.length + 2) fun N h => ?_)
  --> N : ℕ;  h : N ≥ List.length w + 2  ⊢ L (fun u => -μ (H N (cfg u))) w = μ drift - dr w
  have e (η) : L (fun u => H N (cfg u) η) w = dr w - drift η + gen N (H N (cfg w)) η := by
    have : drift (cfg w) = dr w := by rw [cfg_eq]; /-> ⊢ drift (cons (hd w) (cfg (List.tail w))) = dr w -/ rfl
    simp only [H_comm N _ η]
    --> ⊢ L (fun u => H N η (cfg u)) w = dr w - drift η + gen N (H N (cfg w)) η
    linarith [L_cfg (H N η) (w := w) (N := N) (by omega), duality (cfg_of_le w) h η]
  rw [L_neg, L_mu, funext e, hμ.add_gen (local_H _ _), mu_sub, hμ.const, neg_sub]

end Front.Dual

/-- The Poisson equation for the drift has a solution of linear growth, with the speed as its constant. -/
theorem Front.Wd.exists_corrector :
    ∃ h : Word → ℝ, Padded h ∧ (∀ w, |h w| ≤ holes w) ∧ ∀ w, dr w + L h w = value := by
  obtain ⟨μ, hμ, e⟩ := exists_stationary
  --> μ : (Cfg → ℝ) →ₗ[ℝ] ℝ;  hμ : Stationary μ;  e : value = μ drift
  exact ⟨Dual.corr μ, Dual.padded_corr μ, Dual.abs_corr_le hμ, fun w => by
    --> w : Word  ⊢ dr w + L (Dual.corr μ) w = value
    rw [Dual.L_corr hμ, e, add_sub_cancel]⟩
end

section -- Mix.Stats
/-! Statistics of a word whose drifts under `bulk` satisfy closed linear inequalities. -/

namespace Front.Mix

open Front.Wd

/-- Twice the sum over the holes of `(3/4) ^ (particles ahead)`. -/
noncomputable def T : Word → ℝ
  | [] => 0
  | true :: w => 3 / 4 * T w
  | false :: w => T w + 2

/-- `14 * holes`, plus twice the sum over the pairs of holes of `(3/4) ^ (particles between)`. -/
noncomputable def P : Word → ℝ
  | [] => 0
  | true :: w => P w
  | false :: w => P w + T w + 14

/-- The number of pairs with different contents. -/
def edges : Word → ℕ
  | [] => 0
  | a :: w => edges w + if a = hd w then 0 else 1

theorem padded_T : Padded T := by
  intro w
  --> w : Word  ⊢ T (w ++ [true]) = T w
  induction w with
  --> ⊢ T ([] ++ [true]) = T []
  | nil => simp [T]
  --> a : Bool;  w : List Bool;  ih : T (w ++ [true]) = T w  ⊢ T (a :: w ++ [true]) = T (a :: w)
  | cons a w ih => cases a <;> simp [T, ih]

theorem padded_P : Padded P := by
  intro w
  --> w : Word  ⊢ P (w ++ [true]) = P w
  induction w with
  --> ⊢ P ([] ++ [true]) = P []
  | nil => simp [P]
  --> a : Bool;  w : List Bool;  ih : P (w ++ [true]) = P w  ⊢ P (a :: w ++ [true]) = P (a :: w)
  | cons a w ih => cases a <;> simp [P, ih, padded_T w]

/-- `(T, P)` lies in a quadrilateral. -/
theorem quad (w : Word) : 0 ≤ T w ∧ T w ≤ 2 * holes w ∧ 14 * holes w ≤ P w ∧
    P w ≤ holes w * (holes w + 13) ∧ (holes w - 1) * (T w - holes w) ≤ P w - 14 * holes w ∧
    0 ≤ (holes w - 1) * T w := by
  induction w with
  --> ⊢ 0 ≤ T [] ∧ T [] ≤ 2 * ↑(holes []) ∧ 14 * ↑(holes []) ≤ P [] ∧ P [] ≤ ↑(holes []) * (↑(holes []) + 13) ∧ (↑(holes []) - 1) * (T [] - ↑(holes [])) ≤ P [] - 14 * ↑(holes []) ∧ 0 ≤ (↑(holes []) - 1) * T []
  | nil => simp [T, P]
  | cons a w ih =>
    --> a : Bool;  w : List Bool
    --> ih : 0 ≤ T w ∧ T w ≤ 2 * ↑(holes w) ∧ 14 * ↑(holes w) ≤ P w ∧ P w ≤ ↑(holes w) * (↑(holes w) + 13) ∧ (↑(holes w) - 1) * (T w - ↑(holes w)) ≤ P w - 14 * ↑(holes w) ∧ 0 ≤ (↑(holes w) - 1) * T w
    --> ⊢ 0 ≤ T (a :: w) ∧ T (a :: w) ≤ 2 * ↑(holes (a :: w)) ∧ 14 * ↑(holes (a :: w)) ≤ P (a :: w) ∧ P (a :: w) ≤ ↑(holes (a :: w)) * (↑(holes (a :: w)) + 13) ∧ (↑(holes (a :: w)) - 1) * (T (a :: w) - ↑(holes (a :: w))) ≤ P (a :: w) - 14 * ↑(holes (a :: w)) ∧ 0 ≤ (↑(holes (a :: w)) - 1) * T (a :: w)
    obtain ⟨h1, h2, h3, h4, h5, h6⟩ := ih
    --> h1 : 0 ≤ T w;  h2 : T w ≤ 2 * ↑(holes w);  h3 : 14 * ↑(holes w) ≤ P w
    --> h4 : P w ≤ ↑(holes w) * (↑(holes w) + 13)
    --> h5 : (↑(holes w) - 1) * (T w - ↑(holes w)) ≤ P w - 14 * ↑(holes w);  h6 : 0 ≤ (↑(holes w) - 1) * T w
    cases a <;> simp only [T, P, holes_cons_true, holes_cons_false, Nat.cast_succ] <;>
      refine ⟨?_, ?_, ?_, ?_, ?_, ?_⟩ <;> linarith

theorem quad_sup (w : Word) {b c c' e : ℝ} (h0 : 0 ≤ c') (hc : c ≤ c') (e0 : 0 ≤ e)
    (he : (holes w - 1) * b + c' ≤ e) : c * T w + b * P w ≤ holes w * (14 * b + c' + e) := by
  obtain ⟨h1, h2, h3, h4, h5, -⟩ := quad w
  --> h1 : 0 ≤ T w;  h2 : T w ≤ 2 * ↑(holes w);  h3 : 14 * ↑(holes w) ≤ P w
  --> h4 : P w ≤ ↑(holes w) * (↑(holes w) + 13)
  --> h5 : (↑(holes w) - 1) * (T w - ↑(holes w)) ≤ P w - 14 * ↑(holes w)
  have hm : (0 : ℝ) ≤ holes w := Nat.cast_nonneg _
  have := mul_le_mul_of_nonneg_right hc h1
  --> this : c * T w ≤ c' * T w
  rcases le_total 0 b with hb | hb
  --> hb : 0 ≤ b
  · linarith [mul_le_mul_of_nonneg_left h2 h0, mul_le_mul_of_nonneg_left h4 hb,
      mul_le_mul_of_nonneg_left he hm]
  --> hb : b ≤ 0
  rcases le_total (T w) (holes w) with ht | ht
  --> ht : T w ≤ ↑(holes w)
  · linarith [mul_le_mul_of_nonneg_left ht h0, mul_le_mul_of_nonpos_left h3 hb, mul_nonneg hm e0]
  --> ht : ↑(holes w) ≤ T w
  · linarith [mul_le_mul_of_nonpos_left h5 hb, mul_le_mul_of_nonneg_left he (sub_nonneg.2 ht),
      mul_le_mul_of_nonneg_left h2 e0]

theorem edges_bounds (w : Word) : edges w + (if hd w then 0 else 1) ≤ 2 * holes w ∧
    (holes w ≠ 0 → 2 ≤ edges w + (if hd w then 0 else 1)) := by
  induction w with
  --> ⊢ (edges [] + if hd [] = true then 0 else 1) ≤ 2 * holes [] ∧ (holes [] ≠ 0 → 2 ≤ edges [] + if hd [] = true then 0 else 1)
  | nil => simp [edges]
  --> a : Bool;  w : List Bool
  --> ih : (edges w + if hd w = true then 0 else 1) ≤ 2 * holes w ∧ (holes w ≠ 0 → 2 ≤ edges w + if hd w = true then 0 else 1)
  --> ⊢ (edges (a :: w) + if hd (a :: w) = true then 0 else 1) ≤ 2 * holes (a :: w) ∧ (holes (a :: w) ≠ 0 → 2 ≤ edges (a :: w) + if hd (a :: w) = true then 0 else 1)
  | cons a w ih => cases a <;> cases h : hd w <;> simp [edges, h] at ih ⊢ <;> omega

theorem bulk_holes (w : Word) : bulk (fun u => holes u) w = -edges w := by
  induction w with
  --> ⊢ bulk (fun u => ↑(holes u)) [] = -↑(edges [])
  | nil => simp [edges]
  | cons a w ih =>
    --> a : Bool;  w : List Bool;  ih : bulk (fun u => ↑(holes u)) w = -↑(edges w)
    --> ⊢ bulk (fun u => ↑(holes u)) (a :: w) = -↑(edges (a :: w))
    cases a <;> cases h : hd w <;> simp [edges, h, bulk_cons, bulk_add, ih, holes_eq_tail w] <;> ring

theorem bulk_T (w : Word) : bulk T w ≤ if hd w then 0 else -14 := by
  induction w with
  --> ⊢ bulk T [] ≤ if hd [] = true then 0 else -14
  | nil => simp
  | cons a w ih =>
    --> a : Bool;  w : List Bool;  ih : bulk T w ≤ if hd w = true then 0 else -14
    --> ⊢ bulk T (a :: w) ≤ if hd (a :: w) = true then 0 else -14
    have e := padded_T.eq_hd_tail w
    --> e : T w = T (hd w :: w.tail)
    have := (quad w.tail).1
    --> this : 0 ≤ T w.tail
    cases a <;> cases h : hd w <;> simp [T, h, bulk_cons, bulk_add, bulk_const_mul] at ih e ⊢ <;>
      linarith

theorem bulk_P (w : Word) : bulk P w ≤ (if hd w then 0 else 7 * T w) - 28 * holes w := by
  induction w with
  --> ⊢ bulk P [] ≤ (if hd [] = true then 0 else 7 * T []) - 28 * ↑(holes [])
  | nil => simp
  | cons a w ih =>
    --> a : Bool;  w : List Bool;  ih : bulk P w ≤ (if hd w = true then 0 else 7 * T w) - 28 * ↑(holes w)
    --> ⊢ bulk P (a :: w) ≤ (if hd (a :: w) = true then 0 else 7 * T (a :: w)) - 28 * ↑(holes (a :: w))
    have e := padded_T.eq_hd_tail w
    --> e : T w = T (hd w :: w.tail)
    have e' := padded_P.eq_hd_tail w
    --> e' : P w = P (hd w :: w.tail)
    have ht := bulk_T w
    --> ht : bulk T w ≤ if hd w = true then 0 else -14
    cases a <;> cases h : hd w <;> simp [T, P, h, bulk_cons, bulk_add] at ih e e' ht ⊢ <;> linarith

/-- `bulk` only looks at words with as many holes or one fewer. -/
theorem bulk_graded {f g : Word → ℝ} {w : Word} (h0 : ∀ u, holes u = holes w → f u = g u)
    (h1 : ∀ u, holes u + 1 = holes w → f u ≤ g u) : bulk f w ≤ bulk g w := by
  induction w generalizing f g with
  --> h0 : ∀ (u : Word), holes u = holes [] → f u = g u
  --> h1 : ∀ (u : Word), holes u + 1 = holes [] → f u ≤ g u  ⊢ bulk f [] ≤ bulk g []
  | nil => simp
  | cons a w ih =>
    --> a : Bool;  w : List Bool
    --> ih : ∀ {f g : Word → ℝ}, (∀ (u : Word), holes u = holes w → f u = g u) → (∀ (u : Word), holes u + 1 = holes w → f u ≤ g u) → bulk f w ≤ bulk g w
    --> h0 : ∀ (u : Word), holes u = holes (a :: w) → f u = g u
    --> h1 : ∀ (u : Word), holes u + 1 = holes (a :: w) → f u ≤ g u  ⊢ bulk f (a :: w) ≤ bulk g (a :: w)
    have e := holes_eq_tail w
    --> e : holes w = holes w.tail + if hd w = true then 0 else 1
    have h2 := h0 (hd w :: a :: w.tail) (by simp only [holes_cons]; /-> ⊢ ((holes w.tail + if a = true then 0 else 1) + if hd w = true then 0 else 1) = holes w + if a = true then 0 else 1 -/ omega)
    --> h2 : f (hd w :: a :: w.tail) = g (hd w :: a :: w.tail)
    have h3 : f ((a || hd w) :: (a || hd w) :: w.tail) ≤ g ((a || hd w) :: (a || hd w) :: w.tail) :=
      Or.elim (by cases a <;> cases hw : hd w <;> simp [e, hw]) (fun h => (h0 _ h).le) (h1 _)
    have h4 := ih (f := fun u => f (a :: u)) (g := fun u => g (a :: u))
      (fun u hu => h0 _ (by simp only [holes_cons]; /-> u : Word;  hu : holes u = holes w  ⊢ (holes u + if a = true then 0 else 1) = holes w + if a = true then 0 else 1 -/ omega))
      (fun u hu => h1 _ (by simp only [holes_cons]; /-> u : Word;  hu : holes u + 1 = holes w  ⊢ (holes u + if a = true then 0 else 1) + 1 = holes w + if a = true then 0 else 1 -/ omega))
    --> h4 : bulk (fun u => f (a :: u)) w ≤ bulk (fun u => g (a :: u)) w
    rw [bulk_cons, bulk_cons]
    --> ⊢ 24 * f (hd w :: a :: w.tail) + f ((a || hd w) :: (a || hd w) :: w.tail) - 25 * f (a :: w) + bulk (fun u => f (a :: u)) w ≤ 24 * g (hd w :: a :: w.tail) + g ((a || hd w) :: (a || hd w) :: w.tail) - 25 * g (a :: w) + bulk (fun u => g (a :: u)) w
    linarith [h0 _ rfl]

theorem L_holes_sq (w : Word) : L (fun u => (holes u : ℝ) ^ 2) w ≤ 48 * holes w + 24 := by
  have h := bulk_graded (f := fun u => (holes u : ℝ) ^ 2) (g := fun _ => (holes w : ℝ) ^ 2) (w := w)
    (fun u hu => by rw [hu]) (fun u hu => by gcongr; /-> u : Word;  hu : holes u + 1 = holes w  ⊢ holes u ≤ holes w -/ omega)
  --> h : bulk (fun u => ↑(holes u) ^ 2) w ≤ bulk (fun x => ↑(holes w) ^ 2) w
  have : (holes w.tail : ℝ) ^ 2 ≤ (holes w : ℝ) ^ 2 := by gcongr; /-> ⊢ holes (List.tail w) ≤ holes w -/ exact holes_tail_le w
  rw [bulk_const] at h
  --> h : bulk (fun u => ↑(holes u) ^ 2) w ≤ 0
  simp only [L, holes_cons_true, holes_cons_false, Nat.cast_succ]
  --> ⊢ (24 * (↑(holes w) + 1) ^ 2 + ↑(holes w) ^ 2 - 25 * ↑(holes w) ^ 2 + if hd w = true then 0 else 24 * ↑(holes (List.tail w)) ^ 2 + ↑(holes (List.tail w)) ^ 2 - 25 * ↑(holes w) ^ 2) + bulk (fun u => ↑(holes u) ^ 2) w ≤ 48 * ↑(holes w) + 24
  split_ifs <;> linarith

theorem bulk_length (w : Word) : bulk (fun u => u.length) w ≤ 25 := by
  induction w with
  --> ⊢ bulk (fun u => ↑(List.length u)) [] ≤ 25
  | nil => simp
  | cons a w ih =>
    --> a : Bool;  w : List Bool;  ih : bulk (fun u => ↑(List.length u)) w ≤ 25
    --> ⊢ bulk (fun u => ↑(List.length u)) (a :: w) ≤ 25
    rw [bulk_cons]
    --> ⊢ 24 * ↑(hd w :: a :: w.tail).length + ↑((a || hd w) :: (a || hd w) :: w.tail).length - 25 * ↑(a :: w).length + bulk (fun u => ↑(a :: u).length) w ≤ 25
    cases w with
    --> ih : bulk (fun u => ↑(List.length u)) [] ≤ 25
    --> ⊢ 24 * ↑(hd [] :: a :: [].tail).length + ↑((a || hd []) :: (a || hd []) :: [].tail).length - 25 * ↑[a].length + bulk (fun u => ↑(a :: u).length) [] ≤ 25
    | nil => norm_num
    --> b : Bool;  ih : bulk (fun u => ↑(List.length u)) (b :: w) ≤ 25
    --> ⊢ 24 * ↑(hd (b :: w) :: a :: (b :: w).tail).length + ↑((a || hd (b :: w)) :: (a || hd (b :: w)) :: (b :: w).tail).length - 25 * ↑(a :: b :: w).length + bulk (fun u => ↑(a :: u).length) (b :: w) ≤ 25
    | cons b w => simp [bulk_add]; /-> ⊢ 24 * (↑w.length + 1 + 1) + (↑w.length + 1 + 1) - 25 * (↑w.length + 1 + 1) + bulk (fun u => ↑(List.length u)) (b :: w) ≤ 25 -/ linarith

theorem L_length (w : Word) : L (fun u => u.length) w ≤ 51 := by
  have : (w.tail.length : ℝ) ≤ w.length := by gcongr; /-> ⊢ (List.tail w).length ≤ List.length w -/ simp
  simp only [L, List.length_cons, Nat.cast_succ]
  --> ⊢ (24 * (↑(List.length w) + 1) + (↑(List.length w) + 1) - 25 * ↑(List.length w) + if hd w = true then 0 else 24 * ↑(List.tail w).length + (↑(List.tail w).length + 1) - 25 * ↑(List.length w)) + bulk (fun u => ↑(List.length u)) w ≤ 51
  split_ifs <;> linarith [bulk_length w]

/-- A maximum principle, given a Lyapunov function. -/
theorem le_lyapunov {V u : Word → ℝ} {S C ε : ℝ} (S0 : 0 ≤ S) (V0 : ∀ w, 0 ≤ V w)
    (hV : ∀ w, holes w ≠ 0 → L V w ≤ -S - holes w) (hε : 0 ≤ ε) (hC : ∀ w, u w ≤ C * holes w)
    (hL : ∀ w, holes w ≠ 0 → -(ε * S) ≤ L u w) (w : Word) : u w ≤ ε * V w := by
  by_contra! hw
  --> hw : ε * V w < u w  ⊢ False
  obtain ⟨δ, δ0, hδ⟩ := exists_pos_mul_lt (sub_pos.2 hw) (124 * V w + w.length + (holes w : ℝ) ^ 2)
  --> δ : ℝ;  δ0 : 0 < δ;  hδ : (124 * V w + ↑(List.length w) + ↑(holes w) ^ 2) * δ < u w - ε * V w
  let g (x : Word) : ℝ := u x - ε * V x - (124 * V x + x.length + (holes x : ℝ) ^ 2) * δ
  have gw : 0 < g w := sub_pos.2 hδ
  have gle (x) : g x ≤ C * holes x - (x.length + (holes x : ℝ) ^ 2) * δ := by
    dsimp only [g]; /-> ⊢ u x - ε * V x - (124 * V x + ↑(List.length x) + ↑(holes x) ^ 2) * δ ≤ … -/ linarith [hC x, mul_nonneg hε (V0 x), mul_nonneg δ0.le (V0 x)]
  have fin : {x | 0 < g x}.Finite := by
    refine (List.finite_length_le Bool ⌊C ^ 2 / δ ^ 2⌋₊).subset fun x hx => Nat.le_floor ?_
    --> x : List Bool;  hx : x ∈ {x | 0 < g x}  ⊢ ↑x.length ≤ C ^ 2 / δ ^ 2
    rw [le_div_iff₀ (by positivity)]
    --> ⊢ ↑x.length * δ ^ 2 ≤ C ^ 2
    linarith [mul_pos (lt_of_lt_of_le hx (gle x)) δ0, sq_nonneg (C - 2 * δ * holes x), sq_nonneg C]
  obtain ⟨x, gx : 0 < g x, hx⟩ := Set.exists_max_image _ g fin ⟨w, gw⟩
  --> x : Word;  gx : 0 < g x;  hx : ∀ b ∈ {x | 0 < g x}, g b ≤ g x
  have h0 : holes x ≠ 0 := fun h => by
    --> h : holes x = 0
    have := gle x
    --> this : g x ≤ C * ↑(holes x) - (↑(List.length x) + ↑(holes x) ^ 2) * δ
    rw [h, Nat.cast_zero] at this
    --> this : g x ≤ C * 0 - (↑(List.length x) + 0 ^ 2) * δ
    linarith [mul_nonneg x.length.cast_nonneg δ0.le]
  have h1 : (1 : ℝ) ≤ holes x := by exact_mod_cast Nat.pos_of_ne_zero h0
  have h2 : L g x ≤ 0 := L_nonpos_of_max fun y => (lt_or_ge 0 (g y)).elim (hx y) (·.trans gx.le)
  have h3 : 124 * L V x + L (fun u => u.length) x + L (fun u => (holes u : ℝ) ^ 2) x < 0 := by
    linarith [hV x h0, L_length x, L_holes_sq x]
  have h4 : L V x ≤ -S := by linarith [hV x h0]
  simp only [g, L_sub, L_add, L_const_mul, L_mul_const] at h2
  --> h2 : L u x - ε * L V x - (124 * L V x + L (fun u => ↑(List.length u)) x + L (fun u => ↑(holes u) ^ 2) x) * δ ≤ 0
  linarith [hL x h0, mul_neg_of_neg_of_pos h3 δ0, mul_le_mul_of_nonneg_left h4 hε]

end Front.Mix
end

section -- Mix.Form
/-! Symbolic upper bounds for functions on words, with integer coefficients. -/

namespace Front.Mix

open Front.Wd

/-- An affine function of `T`, `P` and `holes`, with coefficients that depend on `min holes M`. -/
structure Form where
  a : ℕ → ℤ
  c : ℕ → ℤ
  b : ℕ → ℤ
  d : ℤ

/-- The positive part. -/
def pos (x : ℤ) : ℤ := x.casesOn (fun n => .ofNat n) fun _ => .ofNat (nat_lit 0)

theorem pos_eq (x : ℤ) : pos x = max x 0 := by
  cases x
  --> a✝ : ℕ  ⊢ pos (Int.ofNat a✝) = max (Int.ofNat a✝) 0
  exacts [(max_eq_left (Int.natCast_nonneg _)).symm, (max_eq_right (Int.negSucc_lt_zero _).le).symm]

/-- The maximum of `a + c * T + b * P` over the quadrilateral for `m` holes. -/
def top (a c b m : ℤ) : ℤ := a + m * (14 * b + pos c + pos ((m - 1) * b + pos c))

theorem le_top' (a c b : ℤ) (w : Word) : a + c * T w + b * P w ≤ top a c b (holes w) := by
  simp only [top, pos_eq]
  --> ⊢ ↑a + ↑c * T w + ↑b * P w ≤ ↑(a + ↑(holes w) * (14 * b + max c 0 + max ((↑(holes w) - 1) * b + max c 0) 0))
  push_cast
  --> ⊢ ↑a + ↑c * T w + ↑b * P w ≤ ↑a + ↑(holes w) * (14 * ↑b + max (↑c) 0 + max ((↑(holes w) - 1) * ↑b + max (↑c) 0) 0)
  linarith [quad_sup w (b := b) (le_max_right (c : ℝ) 0) (le_max_left _ _) (le_max_right _ 0)
    (le_max_left _ _)]

variable (M : ℕ)

namespace Form

variable (F G : Form) (w : Word)

noncomputable def ev : ℝ :=
  F.a (min (holes w) M) + F.c (min (holes w) M) * T w + F.b (min (holes w) M) * P w + F.d * holes w

theorem padded : Padded (F.ev M) := fun w => by simp only [ev, padded_holes w, padded_T w, padded_P w]

def add : Form :=
  ⟨fun j => (F.a j).add (G.a j), fun j => (F.c j).add (G.c j), fun j => (F.b j).add (G.b j), F.d.add G.d⟩

theorem ev_add : (F.add G).ev M w = F.ev M w + G.ev M w := by simp [ev, add]; ring

def smul (s : ℤ) (F : Form) : Form :=
  ⟨fun j => s.mul (F.a j), fun j => s.mul (F.c j), fun j => s.mul (F.b j), s.mul F.d⟩

theorem ev_smul (s : ℤ) : (F.smul s).ev M w = s * F.ev M w := by simp [ev, smul]; /-> ⊢ ↑s * ↑(F.a (min (holes w) M)) + ↑s * ↑(F.c (min (holes w) M)) * T w + ↑s * ↑(F.b (min (holes w) M)) * P w + ↑s * ↑F.d * ↑(holes w) = ↑s * (↑(F.a (min (holes w) M)) + ↑(F.c (min (holes w) M)) * T w + ↑(F.b (min (holes w) M)) * P w + ↑F.d * ↑(holes w)) -/ ring

/-- `f (min (j + 1) M)`, with the argument evaluated first. -/
def next (f : ℕ → ℤ) (j : ℕ) : ℤ := (min (j + 1) M + 1).casesOn 0 f

theorem next_eq (f : ℕ → ℤ) (m : ℕ) : next M f (min m M) = f (min (m + 1) M) :=
  congrArg f (show min (min m M + 1) M = _ by omega)

def pull : Bool → Form
  | true => ⟨F.a, fun j => F.c j - F.c j / 4, F.b, F.d⟩
  | false => ⟨next M fun j => F.a j + 2 * F.c j + 14 * F.b j + F.d,
      next M fun j => F.c j + F.b j, next M F.b, F.d⟩

theorem ev_pull (x : Bool) : F.ev M (x :: w) ≤ (F.pull M x).ev M w := by
  cases x
  --> ⊢ ev M F (false :: w) ≤ ev M (pull M F false) w
  · simp [ev, pull, next_eq, T, P]; /-> ⊢ ↑(F.a (min (holes w + 1) M)) + ↑(F.c (min (holes w + 1) M)) * (T w + 2) + ↑(F.b (min (holes w + 1) M)) * (P w + T w + 14) + ↑F.d * (↑(holes w) + 1) ≤ ↑(F.a (min (holes w + 1) M)) + 2 * ↑(F.c (min (holes w + 1) M)) + 14 * ↑(F.b (min (holes w + 1) M)) + ↑F.d + (↑(F.c (min (holes w + 1) M)) + ↑(F.b (min (holes w + 1) M))) * T w + ↑(F.b (min (holes w + 1) M)) * P w + ↑F.d * ↑(holes w) -/ linarith
  --> ⊢ ev M F (true :: w) ≤ ev M (pull M F true) w
  · have h (c : ℤ) : 4 * ((c / 4 : ℤ) : ℝ) ≤ c := by exact_mod_cast (by omega : 4 * (c / 4) ≤ c)
    simp [ev, pull, T, P]
    --> ⊢ ↑(F.c (min (holes w) M)) * (3 / 4 * T w) ≤ (↑(F.c (min (holes w) M)) - ↑(F.c (min (holes w) M) / 4)) * T w
    linarith [mul_le_mul_of_nonneg_left (h (F.c (min (holes w) M))) (quad w).1]

/-- The most that changing the coefficients from level `j` to level `j - 1` can add. -/
def jump (j : ℕ) : ℤ :=
  j.casesOn 0 fun i => top (F.a i - F.a j) (F.c i - F.c j) (F.b i - F.b j) i

/-- A bound for `bulk` on the words whose first site has `x` holes. -/
def bk (x : ℤ) : Form where
  a j := 28 * j * (F.b M - F.b j) - 14 * x * F.c j
    + max ((if j = 0 ∨ j = M then 0 else 2 - x) * F.jump j) ((2 * j - x) * F.jump j)
  c j := 7 * x * F.b j
  b _ := 0
  d := -28 * F.b M

def Good : Prop := (∀ j, 0 ≤ F.c j) ∧ (∀ j, 0 ≤ F.b j) ∧ F.d = 0

theorem ev_bk (hF : F.Good) : bulk (F.ev M) w ≤ (F.bk M (if hd w then 0 else 1)).ev M w := by
  obtain ⟨hc, hb, d0⟩ := hF
  --> hc : ∀ (j : ℕ), 0 ≤ F.c j;  hb : ∀ (j : ℕ), 0 ≤ F.b j;  d0 : F.d = 0
  obtain ⟨j, hj⟩ : ∃ j, min (holes w) M = j := ⟨_, rfl⟩
  obtain ⟨E, hE⟩ : ∃ E : ℤ, E = if holes w ≤ M then F.jump j else 0 := ⟨_, rfl⟩
  have h1 : bulk (F.ev M) w ≤
      bulk (fun u => F.a j + F.c j * T u + F.b j * P u + E * (holes w - holes u)) w := by
    refine bulk_graded (fun u hu => by simp [ev, hu, hj, d0]) fun u hu => ?_
    --> u : Word;  hu : holes u + 1 = holes w
    --> ⊢ ev M F u ≤ ↑(F.a j) + ↑(F.c j) * T u + ↑(F.b j) * P u + ↑E * (↑(holes w) - ↑(holes u))
    split_ifs at hE with h
    --> h : holes w ≤ M;  hE : E = F.jump j
    · obtain rfl : j = holes u + 1 := by omega
      --> ⊢ ev M F u ≤ ↑(F.a (holes u + 1)) + ↑(F.c (holes u + 1)) * T u + ↑(F.b (holes u + 1)) * P u + ↑E * (↑(holes w) - ↑(holes u))
      have : _ ≤ (E : ℝ) := (le_top' _ _ _ u).trans_eq (congrArg _ hE.symm)
      --> this : ↑(F.a (holes u) - F.a (holes u + 1)) + ↑(F.c (holes u) - F.c (holes u + 1)) * T u + ↑(F.b (holes u) - F.b (holes u + 1)) * P u ≤ ↑E
      simp [ev, d0, ← hu, show holes u ≤ M by omega] at this ⊢
      --> this : ↑(F.a (holes u)) - ↑(F.a (holes u + 1)) + (↑(F.c (holes u)) - ↑(F.c (holes u + 1))) * T u + (↑(F.b (holes u)) - ↑(F.b (holes u + 1))) * P u ≤ ↑E
      --> ⊢ ↑(F.a (holes u)) + ↑(F.c (holes u)) * T u + ↑(F.b (holes u)) * P u ≤ … + ↑E
      linarith
    --> h : ¬holes w ≤ M;  hE : E = 0
    · simp [ev, hE, d0, show min (holes u) M = j by omega]
  simp only [bulk_add, bulk_const_mul, bulk_sub, bulk_const, bulk_holes] at h1
  --> h1 : bulk (ev M F) w ≤ 0 + ↑(F.c j) * bulk T w + ↑(F.b j) * bulk P w + ↑E * (0 - -↑(edges w))
  have h2 : edges w * E ≤ max ((if j = 0 ∨ j = M then 0 else 2 - if hd w then 0 else 1) * F.jump j)
      ((2 * j - if hd w then 0 else 1) * F.jump j) := by
    have key {l n h : ℤ} (e : ℤ) (h1 : l ≤ n ∧ n ≤ h) : n * e ≤ max (l * e) (h * e) :=
      le_max_iff.2 ((le_total e 0).imp (mul_le_mul_of_nonpos_right h1.1)
        (mul_le_mul_of_nonneg_right h1.2))
    have := edges_bounds w
    --> this : (edges w + if hd w = true then 0 else 1) ≤ 2 * holes w ∧ (holes w ≠ 0 → 2 ≤ edges w + if hd w = true then 0 else 1)
    obtain rfl | j0 := eq_or_ne j 0
    --> hj : min (holes w) M = 0;  hE : E = if holes w ≤ M then F.jump 0 else 0
    --> h1 : bulk (ev M F) w ≤ 0 + ↑(F.c 0) * bulk T w + ↑(F.b 0) * bulk P w + ↑E * (0 - -↑(edges w))
    --> ⊢ ↑(edges w) * E ≤ max ((if 0 = 0 ∨ 0 = M then 0 else 2 - if hd w = true then 0 else 1) * F.jump 0) ((2 * ↑0 - if hd w = true then 0 else 1) * F.jump 0)
    · simp [hE, jump]
    --> j0 : j ≠ 0
    split_ifs at hE with h
    --> h : holes w ≤ M;  hE : E = F.jump j
    · exact hE ▸ key _ (by split_ifs at this ⊢ <;> omega)
    --> h : ¬holes w ≤ M;  hE : E = 0
    · exact le_trans (by simp [hE]) (key (n := 0) _ (by split_ifs <;> omega))
  have h3 := mul_le_mul_of_nonneg_left (bulk_T w) (Int.cast_nonneg (hc j))
  --> h3 : ↑(F.c j) * bulk T w ≤ ↑(F.c j) * if hd w = true then 0 else -14
  have h4 := mul_le_mul_of_nonneg_left (bulk_P w) (Int.cast_nonneg (hb j))
  --> h4 : ↑(F.b j) * bulk P w ≤ ↑(F.b j) * ((if hd w = true then 0 else 7 * T w) - 28 * ↑(holes w))
  refine h1.trans ?_
  --> ⊢ 0 + ↑(F.c j) * bulk T w + ↑(F.b j) * bulk P w + ↑E * (0 - -↑(edges w)) ≤ …
  simp only [ev, bk, hj]
  --> ⊢ … ≤ ↑(28 * ↑j * (F.b M - F.b j) - (14 * if hd w = true then 0 else 1) * F.c j + max ((if j = 0 ∨ j = M then 0 else 2 - if hd w = true then 0 else 1) * F.jump j) ((2 * ↑j - if hd w = true then 0 else 1) * F.jump j)) + ↑((7 * if hd w = true then 0 else 1) * F.b j) * T w + ↑0 * P w + ↑(-28 * F.b M) * ↑(holes w)
  generalize (max _ _ : ℤ) = X at h2 ⊢
  --> X : ℤ;  h2 : ↑(edges w) * E ≤ X  ⊢ … ≤ ↑(… + X) + … + ↑0 * P w + ↑(-28 * F.b M) * ↑(holes w)
  have h5 : (edges w * E : ℝ) ≤ X := by exact_mod_cast h2
  have h6 : (F.b M - F.b j : ℝ) * (holes w - j) = 0 := by
    rcases (by omega : j = M ∨ j = holes w) with h | h <;> simp [h]
  split_ifs at h3 h4 ⊢ <;> push_cast <;> linarith

def neg : Bool :=
  (List.range M).all (fun j => top (F.a j) (F.c j) (F.b j) j + F.d * j ≤ 0) && F.b M ≤ 0 &&
    2 * pos (F.c M) + 14 * F.b M + F.d ≤ 0 && F.a M + M * (2 * pos (F.c M) + 14 * F.b M + F.d) ≤ 0

theorem ev_neg (h : F.neg M) : F.ev M w ≤ 0 := by
  simp only [neg, Bool.and_eq_true, List.all_eq_true, List.mem_range, decide_eq_true_eq, pos_eq] at h
  --> h : (((∀ x < M, top (F.a x) (F.c x) (F.b x) ↑x + F.d * ↑x ≤ 0) ∧ F.b M ≤ 0) ∧ 2 * max (F.c M) 0 + 14 * F.b M + F.d ≤ 0) ∧ F.a M + ↑M * (2 * max (F.c M) 0 + 14 * F.b M + F.d) ≤ 0
  rify at h
  --> h : (((∀ (x : ℕ), ↑x < ↑M → ↑(top (F.a x) (F.c x) (F.b x) ↑x) + ↑F.d * ↑x ≤ 0) ∧ ↑(F.b M) ≤ 0) ∧ 2 * max (↑(F.c M)) 0 + 14 * ↑(F.b M) + ↑F.d ≤ 0) ∧ ↑(F.a M) + ↑M * (2 * max (↑(F.c M)) 0 + 14 * ↑(F.b M) + ↑F.d) ≤ 0
  obtain ⟨⟨⟨h1, h2⟩, h3⟩, h4⟩ := h
  --> h4 : ↑(F.a M) + ↑M * (2 * max (↑(F.c M)) 0 + 14 * ↑(F.b M) + ↑F.d) ≤ 0
  --> h3 : 2 * max (↑(F.c M)) 0 + 14 * ↑(F.b M) + ↑F.d ≤ 0
  --> h1 : ∀ (x : ℕ), ↑x < ↑M → ↑(top (F.a x) (F.c x) (F.b x) ↑x) + ↑F.d * ↑x ≤ 0;  h2 : ↑(F.b M) ≤ 0
  rcases lt_or_ge (holes w) M with hm | hm
  --> hm : holes w < M
  · rw [ev, min_eq_left hm.le]
    --> ⊢ ↑(F.a (holes w)) + ↑(F.c (holes w)) * T w + ↑(F.b (holes w)) * P w + ↑F.d * ↑(holes w) ≤ 0
    linarith [h1 _ (Nat.cast_lt.2 hm), le_top' (F.a (holes w)) (F.c (holes w)) (F.b (holes w)) w]
  --> hm : M ≤ holes w
  · obtain ⟨q1, q2, q3, -⟩ := quad w
    --> q1 : 0 ≤ T w;  q2 : T w ≤ 2 * ↑(holes w);  q3 : 14 * ↑(holes w) ≤ P w
    rw [ev, min_eq_right hm]
    --> ⊢ ↑(F.a M) + ↑(F.c M) * T w + ↑(F.b M) * P w + ↑F.d * ↑(holes w) ≤ 0
    linarith [mul_le_mul_of_nonpos_left q3 h2, mul_le_mul_of_nonpos_left (Nat.cast_le.2 hm) h3,
      mul_le_mul_of_nonneg_left (le_max_left (F.c M : ℝ) 0) q1,
      mul_le_mul_of_nonneg_left q2 (le_max_right (F.c M : ℝ) 0)]

end Form

/-- A form for each choice of the first `k` sites. -/
abbrev Tr (k : ℕ) : Type := k.rec Form fun _ t => Bool → t

noncomputable section

def val : ∀ k, Tr k → Word → ℝ
  | 0, F, w => Form.ev M F w
  | k + 1, t, w => val k (t (hd w)) w.tail

theorem val_cons (k : ℕ) (t : Tr (k + 1)) (a : Bool) (w : Word) :
    val M (k + 1) t (a :: w) = val M k (t a) w := rfl

def plus (k : ℕ) : Tr k → Tr k → Tr k := k.rec Form.add fun _ f s t a => f (s a) (t a)

theorem val_plus : ∀ k s t w, val M k (plus k s t) w = val M k s w + val M k t w
  | 0, _, _, _ => Form.ev_add ..
  | k + 1, _, _, _ => val_plus k ..

def times (s : ℤ) (k : ℕ) : Tr k → Tr k := k.rec (Form.smul s) fun _ f t a => f (t a)

theorem val_times (s : ℤ) : ∀ k t w, val M k (times s k t) w = s * val M k t w
  | 0, _, _ => Form.ev_smul ..
  | k + 1, _, _ => val_times s k ..

def up (k : ℕ) : Tr k → Bool → Tr k := k.rec (Form.pull M) fun _ f t a => f (t a)

theorem val_hd_tail : ∀ k t w, val M k t w = val M k t (hd w :: w.tail)
  | 0, _, _ => (Form.padded M _).eq_hd_tail _
  | _ + 1, _, _ => rfl

theorem val_up : ∀ k t a w, val M k t (a :: w) ≤ val M k (up M k t a) w
  | 0, _, _, _ => Form.ev_pull ..
  | k + 1, t, a, w => (val_hd_tail M k (t a) w).trans_le (val_up k ..)

def lift (F : Form) (k : ℕ) : Tr k := k.rec F (up M)

theorem val_lift (F : Form) : ∀ k w, F.ev M w ≤ val M k (lift M F k) w
  | 0, _ => le_rfl
  | k + 1, w => (val_lift F k w).trans ((val_hd_tail M k _ w).trans_le (val_up M k ..))

/-- Adds to `r` a bound for the first pair's part of the generator, on the words `a :: b :: _`. -/
def bond (k : ℕ) (t : Tr (k + 1)) (a b : Bool) (r : Tr k) : Tr k :=
  bif a == b then r else
    plus k (plus k (up M k (times 24 k (t b)) a) (up M k (t true) true))
      (plus k (up M k (times (-25) k (t a)) b) r)

theorem val_bond (k t a b r w) :
    24 * val M (k + 1) t (b :: a :: w) + val M (k + 1) t ((a || b) :: (a || b) :: w)
      - 25 * val M (k + 1) t (a :: b :: w) + val M k r w ≤ val M k (bond M k t a b r) w := by
  obtain rfl | h := eq_or_ne a b
  --> ⊢ 24 * val M (k + 1) t (a :: a :: w) + val M (k + 1) t ((a || a) :: (a || a) :: w) - 25 * val M (k + 1) t (a :: a :: w) + val M k r w ≤ val M k (bond M k t a a r) w
  · simp [bond]; /-> ⊢ 24 * val M (k + 1) t (a :: a :: w) + val M (k + 1) t (a :: a :: w) ≤ 25 * val M (k + 1) t (a :: a :: w) -/ linarith
  --> h : a ≠ b
  have h1 := val_up M k (times 24 k (t b)) a w
  --> h1 : val M k (times 24 k (t b)) (a :: w) ≤ val M k (up M k (times 24 k (t b)) a) w
  have h2 := val_up M k (times (-25) k (t a)) b w
  --> h2 : val M k (times (-25) k (t a)) (b :: w) ≤ val M k (up M k (times (-25) k (t a)) b) w
  have e : (a || b) = true := by revert h; /-> ⊢ a ≠ b → (a || b) = true -/ cases a <;> simp
  simp [bond, beq_false_of_ne h, e, val_plus, val_times, val_cons] at h1 h2 ⊢
  --> h1 : 24 * val M k (t b) (a :: w) ≤ val M k (up M k (times 24 k (t b)) a) w
  --> h2 : -(25 * val M k (t a) (b :: w)) ≤ val M k (up M k (times (-25) k (t a)) b) w
  --> ⊢ 24 * val M k (t b) (a :: w) + val M k (t true) (true :: w) - 25 * val M k (t a) (b :: w) + val M k r w ≤ val M k (up M k (times 24 k (t b)) a) w + val M k (up M k (t true) true) w + (val M k (up M k (times (-25) k (t a)) b) w + val M k r w)
  linarith [val_up M k (t true) true w]

def inner (k : ℕ) : Tr k → Bool → Tr k :=
  k.rec (fun F x => (Form.bk M F (if x then 0 else 1)).pull M x)
    fun k f t a b => bond M k t a b (f (t a) b)

def AllGood : ∀ k, Tr k → Prop
  | 0, F => Form.Good F
  | k + 1, t => ∀ a, AllGood k (t a)

theorem val_inner : ∀ k t w, AllGood k t → bulk (val M k t) w ≤ val M k (inner M k t (hd w)) w.tail
  | 0, F, w, h => (Form.ev_bk M F w h).trans (val_lift M _ 1 w)
  | k + 1, t, w, h => by
    --> ⊢ bulk (val M (k + 1) t) w ≤ val M (k + 1) (inner M (k + 1) t (hd w)) (List.tail w)
    have hp : ∀ k t, Padded (val M k t) := by
      intro k
      --> t : Tr (k✝ + 1);  h : AllGood (k✝ + 1) t  ⊢ ∀ (t : Tr k), Padded (val M k t)
      induction k with
      --> t : Tr (k + 1);  h : AllGood (k + 1) t  ⊢ ∀ (t : Tr 0), Padded (val M 0 t)
      | zero => exact Form.padded M
      --> ih : ∀ (t : Tr k), Padded (val M k t)  ⊢ ∀ (t : Tr (k + 1)), Padded (val M (k + 1) t)
      | succ k ih => exact fun t => padded_hd.cases fun a => (ih (t a)).comp_tail
    rw [(hp _ t).bulk.eq_hd_tail, bulk_cons]
    --> ⊢ 24 * val M (k + 1) t (hd (List.tail w) :: hd w :: (List.tail w).tail) + val M (k + 1) t ((hd w || hd (List.tail w)) :: (hd w || hd (List.tail w)) :: (List.tail w).tail) - 25 * val M (k + 1) t (hd w :: List.tail w) + bulk (fun u => val M (k + 1) t (hd w :: u)) (List.tail w) ≤ …
    refine le_trans (add_le_add (le_of_eq ?_) (val_inner k _ _ (h _))) (val_bond ..)
    --> ⊢ … = 24 * val M (k + 1) t (hd (List.tail w) :: hd w :: (List.tail w).tail) + val M (k + 1) t ((hd w || hd (List.tail w)) :: (hd w || hd (List.tail w)) :: (List.tail w).tail) - 25 * val M (k + 1) t (hd w :: hd (List.tail w) :: (List.tail w).tail)
    congr 2
    --> ⊢ val M (k + 1) t (hd w :: List.tail w) = val M (k + 1) t (hd w :: hd (List.tail w) :: (List.tail w).tail)
    exact val_hd_tail M k ..

def outer (k : ℕ) (t : Tr (k + 1)) (a : Bool) : Tr (k + 1) := fun b =>
  plus k (plus k (up M k (up M k (plus k (times 24 k (t false)) (t true)) a) b) (inner M (k + 1) t a b))
    (bif a then up M k (times (-25) k (t true)) b
      else plus k (times 24 k (t b)) (up M k (plus k (t true) (times (-50) k (t false))) b))

theorem val_outer (k t w) (h : AllGood (k + 1) t) :
    L (val M (k + 1) t) w ≤ val M (k + 2) (outer M k t) w := by
  have h1 := val_inner M _ t w h
  --> h1 : bulk (val M (k + 1) t) w ≤ val M (k + 1) (inner M (k + 1) t (hd w)) (List.tail w)
  have hu (s w) := (val_hd_tail M k s w).trans_le (val_up M k ..)
  --> hu : ∀ (s : Tr k) (w : Word), val M k s w ≤ val M k (up M k s (hd w)) (List.tail w)
  have h2 := (hu (plus k (times 24 k (t false)) (t true)) w).trans (hu _ _)
  --> h2 : val M k (plus k (times 24 k (t false)) (t true)) w ≤ val M k (up M k (up M k (plus k (times 24 k (t false)) (t true)) (hd w)) (hd (List.tail w))) (List.tail w).tail
  have h3 := hu (times (-25) k (t true)) w.tail
  --> h3 : val M k (times (-25) k (t true)) (List.tail w) ≤ val M k (up M k (times (-25) k (t true)) (hd (List.tail w))) (List.tail w).tail
  have h4 := hu (plus k (t true) (times (-50) k (t false))) w.tail
  --> h4 : val M k (plus k (t true) (times (-50) k (t false))) (List.tail w) ≤ val M k (up M k (plus k (t true) (times (-50) k (t false))) (hd (List.tail w))) (List.tail w).tail
  rw [L]
  --> ⊢ (24 * val M (k + 1) t (false :: w) + val M (k + 1) t (true :: w) - 25 * val M (k + 1) t w + if hd w = true then 0 else 24 * val M (k + 1) t (List.tail w) + val M (k + 1) t (true :: List.tail w) - 25 * val M (k + 1) t w) + bulk (val M (k + 1) t) w ≤ val M (k + 2) (outer M k t) w
  generalize bulk _ w = B at h1 ⊢
  --> B : ℝ;  h1 : B ≤ val M (k + 1) (inner M (k + 1) t (hd w)) (List.tail w)
  --> ⊢ … + B ≤ val M (k + 2) (outer M k t) w
  cases e : hd w <;> simp [val, outer, e, val_plus, val_times] at h1 h2 h3 h4 ⊢ <;> linarith

def allNeg (k : ℕ) : Tr k → Bool := k.rec (Form.neg M) fun _ f t => f (t true) && f (t false)

theorem allNeg_succ (k t) : allNeg M (k + 1) t ↔ allNeg M k (t true) ∧ allNeg M k (t false) :=
  Bool.and_eq_true_iff

theorem val_neg : ∀ k t w, allNeg M k t → val M k t w ≤ 0
  | 0, _, _, h => Form.ev_neg M _ _ h
  | k + 1, t, w, h => val_neg k _ _ (by rw [allNeg_succ] at h; cases hd w; /-> h : allNeg M k (t true) = true ∧ allNeg M k (t false) = true  ⊢ allNeg M k (t false) = true -/ exacts [h.2, h.1])

end

end Front.Mix
end

section -- Mix.Data
/-! The table of the Lyapunov function. Written by ./tools/mix/gen.py. -/

namespace Front.Mix

/-- The window has `depth + 1` sites. -/
def depth : ℕ := 5

/-- The number of holes behind the window is tracked up to this. -/
def cap : ℕ := 10

def cst : ℕ := 34

def rows : List ℕ := [
  0x3c0001410df328fbd02f00…(115 characters)… (a table of numbers)

end Front.Mix
end

section -- Mix.Check
/-! The finite checks on the table of the Lyapunov function. -/

namespace Front.Mix

noncomputable section

def entry (r i : ℕ) : ℤ := (r / 68719476736 ^ i % 68719476736 : ℕ)

def rowForm (r : ℕ) : Form :=
  ⟨fun j => entry r (3 * j) - 10000000000, fun j => entry r (3 * j + 2), fun j => entry r (3 * j + 1), 0⟩

def tab (k : ℕ) : ℕ → Tr k :=
  k.rec (fun n => rowForm (rows.getD n 0)) fun _ f n a => f (2 * n + bif a then 0 else 1)

theorem tab_good : ∀ k n, AllGood k (tab k n)
  | 0, _ => ⟨fun _ => Int.natCast_nonneg _, fun _ => Int.natCast_nonneg _, rfl⟩
  | k + 1, _ => fun _ => tab_good k _

def cost : Form := ⟨fun j => if j = 0 then -1000000000000 else 100000000, fun _ => 0, fun _ => 0, 1⟩

def ceiling : Form := ⟨fun _ => 100000000, fun _ => 0, fun _ => 40000, 680000⟩

theorem check_nonneg : allNeg cap (depth + 1) (times (-1) _ (tab (depth + 1) 0)) := by decide +kernel

theorem check_ceiling :
    allNeg cap (depth + 1) (plus _ (tab (depth + 1) 0) (lift cap (ceiling.smul (-cst)) _)) := by
  decide +kernel

theorem check_drift :
    allNeg cap (depth + 2) (plus _ (outer cap depth (tab (depth + 1) 0)) (lift cap cost _)) := by
  decide +kernel

end

end Front.Mix
end

section -- Mix.Main
/-! A function that vanishes at the step configuration and is nearly harmonic is nearly zero. -/

namespace Front.Mix

open Front.Wd

theorem quadratic_le_pow (n : ℕ) : 1 + n * (n + 30) / 2500 ≤ (51 / 50 : ℝ) ^ n := by
  have key (n k : ℕ) : (0 : ℝ) ≤ n * ((n - k) * (n - k - 1)) := by
    have : (0 : ℤ) ≤ (n - k) * (n - k - 1) := by linarith [Int.le_self_sq (n - k)]
    exact mul_nonneg n.cast_nonneg (by exact_mod_cast this)
  have h : 1 + n / 50 + n * (n - 1) / 5000 + n * (n - 1) * (n - 2) / 750000 ≤ (51 / 50 : ℝ) ^ n := by
    induction n with
    --> ⊢ 1 + ↑0 / 50 + ↑0 * (↑0 - 1) / 5000 + ↑0 * (↑0 - 1) * (↑0 - 2) / 750000 ≤ (51 / 50) ^ 0
    | zero => simp
    | succ n ih =>
      --> ih : 1 + ↑n / 50 + ↑n * (↑n - 1) / 5000 + ↑n * (↑n - 1) * (↑n - 2) / 750000 ≤ (51 / 50) ^ n
      --> ⊢ 1 + ↑(n + 1) / 50 + ↑(n + 1) * (↑(n + 1) - 1) / 5000 + ↑(n + 1) * (↑(n + 1) - 1) * (↑(n + 1) - 2) / 750000 ≤ (51 / 50) ^ (n + 1)
      have := key n 1
      --> this : 0 ≤ ↑n * ((↑n - ↑1) * (↑n - ↑1 - 1))
      push_cast [pow_succ] at this ⊢
      --> this : 0 ≤ ↑n * ((↑n - 1) * (↑n - 1 - 1))
      --> ⊢ 1 + (↑n + 1) / 50 + (↑n + 1) * (↑n + 1 - 1) / 5000 + (↑n + 1) * (↑n + 1 - 1) * (↑n + 1 - 2) / 750000 ≤ (51 / 50) ^ n * (51 / 50)
      linarith
  have := key n 76
  --> this : 0 ≤ ↑n * ((↑n - ↑76) * (↑n - ↑76 - 1))
  push_cast at this
  --> this : 0 ≤ ↑n * ((↑n - 76) * (↑n - 76 - 1))
  linarith

theorem exists_lyapunov : ∃ V : Word → ℝ, (∀ w, 0 ≤ V w) ∧
    (∀ w, V w ≤ 100000000 * cst * (51 / 50) ^ holes w) ∧
    ∀ w, holes w ≠ 0 → L V w ≤ -100000000 - holes w := by
  refine ⟨val cap (depth + 1) (tab _ 0), fun w => ?_, fun w => ?_, fun w hw => ?_⟩
  --> w : Word  ⊢ 0 ≤ val cap (depth + 1) (tab (depth + 1) 0) w
  · have h := val_neg _ _ _ w check_nonneg
    --> h : val cap (depth + 1) (times (-1) (depth + 1) (tab (depth + 1) 0)) w ≤ 0
    rw [val_times] at h
    --> h : ↑(-1) * val cap (depth + 1) (tab (depth + 1) 0) w ≤ 0
    simpa using h
  --> w : Word  ⊢ val cap (depth + 1) (tab (depth + 1) 0) w ≤ 100000000 * ↑cst * (51 / 50) ^ holes w
  · have h := val_neg _ _ _ w check_ceiling
    --> h : val cap (depth + 1) (plus (depth + 1) (tab (depth + 1) 0) (lift cap (Form.smul (-↑cst) ceiling) (depth + 1))) w ≤ 0
    have h1 := val_lift cap (ceiling.smul (-cst)) (depth + 1) w
    --> h1 : Form.ev cap (Form.smul (-↑cst) ceiling) w ≤ val cap (depth + 1) (lift cap (Form.smul (-↑cst) ceiling) (depth + 1)) w
    have h2 : ceiling.ev cap w ≤ 100000000 * (51 / 50) ^ holes w := by
      simp only [Form.ev, ceiling]
      --> ⊢ ↑100000000 + ↑0 * T w + ↑40000 * P w + ↑680000 * ↑(holes w) ≤ 100000000 * (51 / 50) ^ holes w
      push_cast
      --> ⊢ 100000000 + 0 * T w + 40000 * P w + 680000 * ↑(holes w) ≤ 100000000 * (51 / 50) ^ holes w
      linarith [quadratic_le_pow (holes w), (quad w).2.2.2.1]
    rw [val_plus] at h
    --> h : val cap (depth + 1) (tab (depth + 1) 0) w + val cap (depth + 1) … w ≤ 0
    push_cast [Form.ev_smul] at h1
    --> h1 : -↑cst * Form.ev cap ceiling w ≤ val cap (depth + 1) (lift cap (Form.smul (-↑cst) ceiling) (depth + 1)) w
    linarith [mul_le_mul_of_nonneg_left h2 cst.cast_nonneg]
  --> w : Word;  hw : holes w ≠ 0
  --> ⊢ L (val cap (depth + 1) (tab (depth + 1) 0)) w ≤ -100000000 - ↑(holes w)
  · have h := val_neg _ _ _ w check_drift
    --> h : val cap (depth + 2) (plus (depth + 2) (outer cap depth (tab (depth + 1) 0)) (lift cap cost (depth + 2))) w ≤ 0
    have h1 : cost.ev cap w = 100000000 + holes w := by simp [Form.ev, cost, cap, hw]
    rw [val_plus] at h
    --> h : val cap (depth + 2) … w + val cap (depth + 2) (lift cap cost (depth + 2)) w ≤ 0
    linarith [val_lift cap cost (depth + 2) w, val_outer cap depth _ w (tab_good _ 0)]

theorem max_principle_cst {u : Word → ℝ} {C ε : ℝ} (hC : ∀ w, |u w| ≤ C * holes w)
    (hL : ∀ w, |L u w| ≤ ε) (w : Word) : |u w| ≤ ε * cst * (51 / 50) ^ holes w := by
  obtain ⟨V, h0, h1, h2⟩ := exists_lyapunov
  --> V : Word → ℝ;  h0 : ∀ (w : Word), 0 ≤ V w
  --> h1 : ∀ (w : Word), V w ≤ 100000000 * ↑cst * (51 / 50) ^ holes w
  --> h2 : ∀ (w : Word), holes w ≠ 0 → L V w ≤ -100000000 - ↑(holes w)
  have hε : 0 ≤ ε / 100000000 := by linarith [(abs_nonneg _).trans (hL [])]
  simp only [abs_le] at hC hL ⊢
  --> hC : ∀ (w : Word), -(C * ↑(holes w)) ≤ u w ∧ u w ≤ C * ↑(holes w)
  --> hL : ∀ (w : Word), -ε ≤ L u w ∧ L u w ≤ ε
  --> ⊢ -(ε * ↑cst * (51 / 50) ^ holes w) ≤ u w ∧ u w ≤ ε * ↑cst * (51 / 50) ^ holes w
  have := mul_le_mul_of_nonneg_left (h1 w) hε
  --> this : ε / 100000000 * V w ≤ ε / 100000000 * (100000000 * ↑cst * (51 / 50) ^ holes w)
  constructor
  --> ⊢ -(ε * ↑cst * (51 / 50) ^ holes w) ≤ u w
  · linarith [le_lyapunov (u := fun w => -u w) (C := C) (by norm_num) h0 h2 hε
      (fun w => by linarith [(hC w).1]) (fun w _ => by rw [L_neg]; linarith [(hL w).2]) w]
  --> ⊢ u w ≤ ε * ↑cst * (51 / 50) ^ holes w
  · linarith [le_lyapunov (by norm_num) h0 h2 hε (fun w => (hC w).2)
      (fun w _ => by linarith [(hL w).1]) w]

end Front.Mix

namespace Front.Wd

theorem max_principle {u : Word → ℝ} {C ε : ℝ} (hp : Padded u) (hC : ∀ w, |u w| ≤ C * holes w)
    (hL : ∀ w, |L u w| ≤ ε) (w : Word) : |u w| ≤ ε * 45 * (51/50) ^ holes w := by
  have := (abs_nonneg _).trans (hL [])
  --> this : 0 ≤ ε
  exact (Mix.max_principle_cst hC hL w).trans (by gcongr; /-> ⊢ ↑Mix.cst ≤ 45 -/ norm_num [Mix.cst])

end Front.Wd
end

section -- Cert.Main
/-! The error of the certified speed is the product of the two residuals. -/

namespace Front.Cert

open Matrix Wd

variable {ι ι' Q Q' : Type} [Fintype ι] [DecidableEq ι] [Fintype ι'] [DecidableEq ι']
  [Fintype Q] [DecidableEq Q] [Fintype Q'] [DecidableEq Q']

/-- The error of an approximate corrector, which is small by the maximum principle. -/
theorem Mult.exists_error {f : Word → ℝ} {ε : ℝ} (hp : Padded f) (hf : Bdd f)
    (hL : ∀ w, |dr w + L f w - value| ≤ ε) :
    ∃ u, Padded u ∧ (∀ w, |u w| ≤ ε * 45 * (51 / 50) ^ holes w) ∧
      L u = fun w => dr w + L f w - value := by
  obtain ⟨g, gp, gb, gL⟩ := exists_corrector
  --> g : Word → ℝ;  gp : Padded g;  gb : ∀ (w : Word), |g w| ≤ ↑(holes w)
  --> gL : ∀ (w : Word), dr w + L g w = value
  obtain ⟨C, hC⟩ := hf
  --> C : ℝ;  hC : ∀ (w : Word), |f w| ≤ C
  have up := (hp.sub_const (f [])).sub gp
  --> up : Padded fun w => f w - f [] - g w
  have uL (w) : L (fun w => f w - f [] - g w) w = dr w + L f w - value := by
    rw [L_sub, L_sub, L_const, ← gL w]; /-> ⊢ L f w - 0 - L g w = dr w + L f w - (dr w + L g w) -/ ring
  refine ⟨_, up, max_principle up (C := 2 * C + 1) (fun w => ?_) fun w => uL w ▸ hL w, funext uL⟩
  --> w : Word  ⊢ |f w - f [] - g w| ≤ (2 * C + 1) * ↑(holes w)
  grw [abs_sub, gb]
  --> ⊢ |f w - f []| + ↑(holes w) ≤ (2 * C + 1) * ↑(holes w)
  rcases Nat.eq_zero_or_pos (holes w) with e | e
  --> e : holes w = 0
  · simp [e, hp.eq_nil e]
  --> e : holes w > 0
  · grw [abs_sub, hC, hC]
    --> ⊢ C + C + ↑(holes w) ≤ (2 * C + 1) * ↑(holes w)
    linarith [le_mul_of_one_le_right ((abs_nonneg _).trans (hC [])) (Nat.one_le_cast.2 e)]

variable {F : Auto ι} {κ : Bool → ℝ} {σ : ι → ℝ} {v ε err : ℝ}
  {P : Auto ι'} {gl : Gram ι' Q} {gr : Gram ι' Q'}

theorem abs_value_sub_le (l : ι' → ℝ) (Λ Γ : Matrix ι' ι ℝ)
    (hF : SupCert F κ σ v ε) (hP : SumCert P gl gr) (herr : 0 < err)
    (h : pairBound F σ v ε P gr Λ Γ + 45 * P.delta gl gr * (ε + err) < err * massBound P gr l) :
    |value - v| ≤ err := by
  have e (w) : dr w + L F.fn w - value = F.res v w + (v - value) := by rw [← hF.res_eq]; /-> ⊢ dr w + L F.fn w - value = dr w + L F.fn w - v + (v - value) -/ ring
  obtain ⟨u, up, ub, uL⟩ := Mult.exists_error (f := F.fn) (ε := ε + |v - value|)
    (hF.padded_V.comp _) (Mult.bdd_dot (Mult.bdd_V hF) F.α)
    fun w => by grw [e, abs_add_le, hF.abs_res_le]
  --> u : Word → ℝ;  up : Padded u;  ub : ∀ (w : Word), |u w| ≤ (ε + |v - value|) * 45 * (51 / 50) ^ holes w
  --> uL : L u = fun w => dr w + L F.fn w - value
  have h1 := hP.abs_int_L_le up ub
  --> h1 : |P.α ⬝ᵥ P.int (L u)| ≤ (ε + |v - value|) * 45 * P.delta gl gr
  rw [uL, funext e, Mult.int_add hP ⟨_, hF.abs_res_le⟩ (Mult.bdd_const _), Mult.int_const,
    dotProduct_add, dotProduct_smul, smul_eq_mul] at h1
  --> h1 : |P.α ⬝ᵥ P.int (F.res v) + (v - value) * P.α ⬝ᵥ P.int fun x => 1| ≤ (ε + |v - value|) * 45 * P.delta gl gr
  have h2 := Mult.le_pairBound hF hP Λ Γ
  --> h2 : |P.α ⬝ᵥ P.int (F.res v)| ≤ pairBound F σ v ε P gr Λ Γ
  have hε := hF.ε_pos
  --> hε : 0 < ε
  have hδ : 0 ≤ P.delta gl gr := nonneg_of_mul_nonneg_right ((abs_nonneg _).trans h1) (by positivity)
  have h3 := (abs_sub _ _).trans (add_le_add h1 h2)
  --> h3 : |(P.α ⬝ᵥ P.int (F.res v) + (v - value) * P.α ⬝ᵥ P.int fun x => 1) - P.α ⬝ᵥ P.int (F.res v)| ≤ (ε + |v - value|) * 45 * P.delta gl gr + pairBound F σ v ε P gr Λ Γ
  grw [add_sub_cancel_left, abs_mul, ← (Mult.massBound_le hP l).trans (le_abs_self _)] at h3
  --> h3 : |v - value| * massBound P gr l ≤ (ε + |v - value|) * 45 * P.delta gl gr + pairBound F σ v ε P gr Λ Γ
  rw [abs_sub_comm]
  --> ⊢ |v - value| ≤ err
  refine le_of_mul_le_mul_right (a := massBound P gr l - 45 * P.delta gl gr) (by linarith) ?_
  --> ⊢ 0 < massBound P gr l - 45 * P.delta gl gr
  exact pos_of_mul_pos_right (by linarith [(abs_nonneg _).trans h2, mul_nonneg hδ hε.le]) herr.le

theorem upper_of_abs {U : ℝ} (h : |value - v| ≤ err) (hU : v + err ≤ U) : Upper U := by
  unfold Upper; /-> ⊢ value ≤ U -/ linarith [(abs_le.1 h).2]

theorem lower_of_abs {b : ℝ} (h : |value - v| ≤ err) (hb : b ≤ v - err) : Lower b := by
  unfold Lower; /-> ⊢ b ≤ value -/ linarith [(abs_le.1 h).1]

end Front.Cert
end

section -- Fast.Dot
/-! What the kernels written by `tools/gen/fast.py` compute. See `Fast.Test` for the use. -/

open Finset

namespace Fast

theorem sum_chunks (G : ℕ → ℕ) (n : ℕ) : ∑ k ∈ range (n * 28), G k = ∑ k ∈ range n, ∑ r ∈ range 7,
    (G (k * 28 + r * 4 + 3) + (G (k * 28 + r * 4 + 2) + (G (k * 28 + r * 4 + 1) + G (k * 28 + r * 4 + 0)))) := by
  induction n with
  --> ⊢ ∑ k ∈ range (0 * 28), G k = ∑ k ∈ range 0, …
  | zero => simp
  | succ n ih =>
    --> ih : ∑ k ∈ range (n * 28), G k = ∑ k ∈ range n, ∑ r ∈ range 7, (G (k * 28 + r * 4 + 3) + (G (k * 28 + r * 4 + 2) + (G (k * 28 + r * 4 + 1) + G (k * 28 + r * 4 + 0))))
    --> ⊢ ∑ k ∈ range ((n + 1) * 28), G k = ∑ k ∈ range (n + 1), …
    rw [Nat.succ_mul, sum_range_add, ih, sum_range_succ _ n, add_right_inj]
    --> ⊢ ∑ x ∈ range 28, G (n * 28 + x) = ∑ r ∈ range 7, (G (n * 28 + r * 4 + 3) + (G (n * 28 + r * 4 + 2) + (G (n * 28 + r * 4 + 1) + G (n * 28 + r * 4 + 0))))
    simp only [sum_range_succ, range_zero, sum_empty, add_assoc (n * 28), Nat.reduceMul, Nat.reduceAdd]
    ring

theorem clamp {p r a b : ℕ} (hp : p ≤ a) (hr : r < 7) (hb : a + 24 ≤ b) :
    min (min p a + min (r * 4) 24) b = p + r * 4 := by omega

macro "fast_dot " outer:ident inner:ident : tactic => `(tactic| (
  first | unfold $outer | rewrite [$outer:ident]
  refine ite_eq_right_iff.2 fun h => ?_
  simp only [$inner:ident, zero_ne_one, false_and, if_false]
  rw [sum_chunks]
  refine sum_congr rfl fun k hk => sum_congr rfl fun r hr => ?_
  rw [mem_range] at hk hr
  rw [Nat.mod_eq_of_lt (show r < 8 by omega)]
  repeat rw [clamp (by omega) hr (by omega)]
  simp only [add_assoc]))

end Fast
end

section -- Fast.Hide
/-! Untrusted local code. If `f a b c` has a `let work`, perhaps inside local functions with parameters `r k`, then
`untrusted% work (f a)` proves `∃ W, ∀ b c, f a b c = …`. The right side is the body with `let work := W r k`, and without
the `let`s that only `work` needed. It fails if `work` depends on `b` or `c`. The kernel never compares the untrusted code
with anything but itself. -/

namespace Fast

open Lean Meta Elab

/-- Returns the hidden value `w`, the new term `e'`, and a proof of `w = W → e = e'`. -/
def hideLet (name : Name) (W e : Expr) : Nat → MetaM (Expr × Expr × Expr)
  | 0 => failure
  | fuel + 1 => do
    let assume (w : Expr) (k : Expr → MetaM Expr) := do withLocalDeclD `h (← mkEq w W) fun h => do mkLambdaFVars #[h] (← k h)
    match e with
    | .mdata _ e => hideLet name W e fuel
    | .lam n t b _ => withLocalDeclD n t fun x => do
      let (w, b', p) ← hideLet name (W.app x) (b.instantiate1 x) fuel
      let bind := mkLambdaFVars #[x]
      let lemma_ (c : Name) (f g h : Expr) := return mkApp5 (.const c [1, 1]) t (← bind (← inferType f)) (← bind f) g h
      return (← bind w, ← bind b', ← assume (← bind w) fun h => do
        lemma_ ``funext (b.instantiate1 x) (← bind b') (← bind (p.app (.app (← lemma_ ``congrFun w W h) x))))
    | .letE n t v b _ =>
      if n == name || (v.find? fun e => e.isLet && e.letName! == name).isSome then
        let (w, v', p) ← if n == name then pure (v, W, ← assume v pure) else hideLet name W v fuel
        return (w, .letE n t v' b false, ← assume w fun h =>
          return mkApp6 (.const ``congrArg [1, 1]) t (← inferType e) v v' (.lam n t b .default) (p.app h))
      else withLocalDeclD n t fun x => do
        let (w, b', p) ← hideLet name W (b.instantiate1 x) fuel
        let bind (e : Expr) := if e.containsFVar x.fvarId! then .letE n t v (e.abstract #[x]) false else e
        return (bind w, bind b', .app (← mkLambdaFVars #[x] p) v)
    | _ => throwError "no {name} in {e}"

elab "untrusted% " name:ident f:term:max : term => do
  let f ← Term.elabTermAndSynthesize f none
  lambdaTelescope (((← getConstInfo f.getAppFn.constName!).value!).beta f.getAppArgs) fun ys e => do
    let (w, _) ← hideLet name.getId f e 1000
    if w.hasAnyFVar (ys.contains <| .fvar ·) then throwError "{name} depends on {ys}"
    let t ← inferType w
    withLocalDeclD `W t fun W => do
      let (_, e', p) ← hideLet name.getId W e 1000
      let statement ← mkLambdaFVars #[W] (← mkForallFVars ys (← mkEq (mkAppN f ys) e'))
      let p ← mkLambdaFVars (#[W] ++ ys) p
      return mkApp4 (.const ``Exists.intro [1]) t statement w (← mkLambdaFVars ys (.app (mkAppN (p.app w) ys) (← mkEqRefl w)))

end Fast
end

section -- Fast.Test
open Finset Numerics

example (p q n) : dot0 p q n = ∑ k ∈ range (n * 28), A (p + k) * B (q + k) := by fast_dot dot0 dot0_
example (p q n) : dot1 p q n = ∑ k ∈ range (n * 28), A (p + k) * B (q + k) := by fast_dot dot1 dot1_
example (p q n) : dot2 p q n =
    ∑ k ∈ range (n * 28), (A (p + k) + B (q + k)) % 4294967296 * ((A (p + k) + B (q + k)) / 4294967296) := by
  fast_dot dot2 dot2_
end

section -- Fast.Twin
/-! `rfl` between `numerics.py` and its twin can send the kernel into the decoder, or into a large numeral. Instead, prove
`Numerics.f.twin : Numerics.f = …` for each definition in turn, and use these by rewriting. -/

open Lean Elab Tactic

/-- Rewrites with `f.twin` for every constant `f` in the goal that has one. -/
elab "twins" : tactic => do
  for f in (← getMainTarget).getUsedConstants do
    if (← getEnv).contains (f ++ `twin) then evalTactic (← `(tactic| rewrite [$(mkIdent (f ++ `twin)):ident]))

open Meta in
/-- Turns the goal `P (let x := v; b)` into `P b`, with a variable `x` and a hypothesis `x_def : x = v`, for all the `let`s. -/
elab "open_lets" : tactic => liftMetaTactic fun goal => do
  let .app P e := (← instantiateMVars (← goal.getType)).consumeMData | failure
  let rec statement : Nat → Expr → MetaM Expr
    | fuel + 1, .letE x t v b _ => withLocalDeclD x t fun y => do
      withLocalDeclD (x.appendAfter "_def") (← mkEq y v) fun h => do mkForallFVars #[y, h] (← statement fuel (b.instantiate1 y))
    | _, b => pure (.app P b)
  let new ← mkFreshExprSyntheticOpaqueMVar (← statement 1000 e)
  let n ← letTelescope e (preserveNondepLet := false) fun xs _ => do
    -- Without `id`, the values would be substituted back.
    goal.assign (← mkLetFVars xs (← xs.foldlM (fun f x => mkApp2 f x <$> mkEqRefl x) (← mkId new)))
    pure xs.size
  pure [(← new.mvarId!.introNP (2 * n)).2]
end

section -- Fock.Defs
/-! The linear system for the front. `φ w` is the stationary probability that the sites behind the leader read `w`
and then a hole. It solves `op.res φ = 0`, and the speed is `25 - 24 * φ []`. Shared definitions (owner: helper3). -/

namespace Fock

noncomputable section

abbrev Word := List Bool

/-- The words of length `n`. -/
def words : ℕ → Finset Word
  | 0 => {[]}
  | n + 1 => (Finset.univ ×ˢ words n).image fun p => p.1 :: p.2

/-- The words of length at most `N`. -/
def upTo (N : ℕ) : Finset Word := (Finset.range (N + 1)).biUnion words

/-- `x` lives on the words of length at most `N`. -/
def Short (N : ℕ) (x : Word → ℝ) : Prop := ∀ w, N < w.length → x w = 0

/-- The terms at one end of the word: `c` creates a letter, `m` changes one and `d` deletes one. -/
structure End where
  c : Bool → ℝ
  m : Bool → Bool → ℝ
  d : Bool → ℝ

/-- A nearest-neighbour operator. `h a b c d` is the coefficient of `c d` in the row `a b`. `L` acts at the head of
the list (the leader's end), `R` at the other end, and `m` is the diagonal entry at the empty word. -/
structure Op where
  h : Bool → Bool → Bool → Bool → ℝ
  L : End
  R : End
  m : ℝ

/-- The terms between the left end and what follows it. -/
def Op.head (M : Op) (x : Word → ℝ) : Word → ℝ
  | [] => M.m * x []
  | a :: w => M.L.c a * x w + ∑ b, M.L.m a b * x (b :: w)

/-- The terms between the first letter `a` and what follows it. -/
def Op.bond (M : Op) (x : Word → ℝ) (a : Bool) : Word → ℝ
  | [] => M.R.c a * x [] + ∑ b, M.R.m a b * x [b]
  | b :: w => ∑ c, ∑ d, M.h a b c d * x (c :: d :: w)

/-- All the terms but those of the left end. -/
def Op.inner (M : Op) (x : Word → ℝ) : Word → ℝ
  | [] => ∑ b, M.R.d b * x [b]
  | a :: w => M.bond x a w + M.inner (fun u => x (a :: u)) w

def Op.app (M : Op) (x : Word → ℝ) (w : Word) : ℝ := ∑ b, M.L.d b * x (b :: w) + M.head x w + M.inner x w

def Op.res (M : Op) (x : Word → ℝ) (w : Word) : ℝ := M.app x w + if w = [] then 24 else 0

/-- The function with values `x` at `false` (a hole) and `y` at `true` (a particle). -/
def two {α : Type*} (x y : α) : Bool → α
  | false => x
  | true => y

@[simp] theorem two_false {α : Type*} (x y : α) : two x y false = x := rfl

@[simp] theorem two_true {α : Type*} (x y : α) : two x y true = y := rfl

/-- The forward equation of the front. -/
def op : Op where
  h := two (two (two (two 0 0) (two 0 0)) (two (two 0 (-25)) (two 24 0)))
    (two (two (two 0 24) (two (-25) 0)) (two (two 0 1) (two 1 0)))
  L := ⟨two 24 1, two (two (-50) 0) (two 1 (-25)), two 24 0⟩
  R := ⟨two 0 24, two (two (-25) 0) (two (-24) (-50)), two 25 24⟩
  m := -75

/-- The duality matrix. -/
def D : Matrix Bool Bool ℝ := .of (two (two 1 1) (two 1 0))

/-- The matrix `T` applied to every letter. -/
def each (T : Matrix Bool Bool ℝ) (x : Word → ℝ) : Word → ℝ
  | [] => x []
  | a :: w => ∑ b, T a b * each T (fun u => x (b :: u)) w

/-- The bilinear form `⊕ G ⊗ ⋯ ⊗ G` on the words of length at most `N`. -/
def form (N : ℕ) (G : Matrix Bool Bool ℝ) (x y : Word → ℝ) : ℝ := ∑ w ∈ upTo N, x w * each G y w

def rev (x : Word → ℝ) (w : Word) : ℝ := x w.reverse

/-- The product of `g` over the letters. -/
def wt (g : Bool → ℝ) (w : Word) : ℝ := (w.map g).prod

/-- `e'` is `e` in the coordinates `T *ᵥ x`. -/
structure End.Conj (T : Matrix Bool Bool ℝ) (e e' : End) : Prop where
  c : ∀ a, e'.c a = ∑ b, T a b * e.c b
  m : ∀ a c, ∑ b, e'.m a b * T b c = ∑ b, T a b * e.m b c
  d : ∀ b, e.d b = ∑ a, e'.d a * T a b

/-- `M'` is `M` in the coordinates `each T x`. -/
structure Op.Conj (T : Matrix Bool Bool ℝ) (M M' : Op) : Prop where
  h : ∀ a b e f, ∑ c, ∑ d, M'.h a b c d * (T c e * T d f) = ∑ c, ∑ d, T a c * T b d * M.h c d e f
  L : M.L.Conj T M'.L
  R : M.R.Conj T M'.R
  m : M'.m = M.m

end

end Fock
end

section -- Fock.Basic
/-! Sums over words, linearity, and changes of coordinates. -/

namespace Fock

open Finset Matrix

/-! ### Sums over words -/

@[simp] theorem mem_words {n : ℕ} {w : Word} : w ∈ words n ↔ w.length = n := by
  induction n generalizing w with
  --> ⊢ w ∈ words 0 ↔ List.length w = 0
  | zero => simp [words]
  --> ih : ∀ {w : Word}, w ∈ words n ↔ List.length w = n  ⊢ w ∈ words (n + 1) ↔ List.length w = n + 1
  | succ n ih => cases w <;> simp [words, ih, -Bool.exists_bool]

@[simp] theorem mem_upTo {N : ℕ} {w : Word} : w ∈ upTo N ↔ w.length ≤ N := by simp [upTo]

@[simp] theorem words_zero : words 0 = {[]} := rfl

@[simp] theorem upTo_zero : upTo 0 = {[]} := rfl

section sums

variable {E : Type*} [AddCommMonoid E] (n : ℕ) (f : Word → E)

theorem sum_words_succ : ∑ w ∈ words (n + 1), f w = ∑ a, ∑ w ∈ words n, f (a :: w) := by
  rw [words, sum_image fun p _ q _ e => by simpa [Prod.ext_iff] using e, sum_product]

theorem sum_words_reverse : ∑ w ∈ words n, f w.reverse = ∑ w ∈ words n, f w :=
  sum_bijective _ List.reverse_bijective (by simp) fun _ _ => rfl

theorem sum_words_succ' : ∑ w ∈ words (n + 1), f w = ∑ a, ∑ w ∈ words n, f (w ++ [a]) := by
  rw [← sum_words_reverse, sum_words_succ]
  --> ⊢ ∑ a, ∑ w ∈ words n, f (a :: w).reverse = ∑ a, ∑ w ∈ words n, f (w ++ [a])
  exact sum_congr rfl fun a _ => by rw [← sum_words_reverse]; /-> a : Bool;  x✝ : a ∈ univ  ⊢ ∑ w ∈ words n, f (a :: List.reverse w).reverse = ∑ w ∈ words n, f (w ++ [a]) -/ simp

theorem sum_upTo : ∑ w ∈ upTo n, f w = ∑ k ∈ range (n + 1), ∑ w ∈ words k, f w :=
  sum_biUnion fun _ _ _ _ e => disjoint_left.2 fun w h => by simp_all

theorem sum_upTo_succ : ∑ w ∈ upTo (n + 1), f w = f [] + ∑ a, ∑ w ∈ upTo n, f (a :: w) := by
  simp only [sum_upTo, sum_range_succ' _ (n + 1), sum_words_succ]
  --> ⊢ ∑ x ∈ range (n + 1), ∑ a, ∑ w ∈ words x, f (a :: w) + ∑ w ∈ words 0, f w = f [] + ∑ x, ∑ k ∈ range (n + 1), ∑ w ∈ words k, f (x :: w)
  rw [sum_comm, add_comm, words_zero, sum_singleton]

theorem sum_upTo_top : ∑ w ∈ upTo (n + 1), f w = ∑ w ∈ upTo n, f w + ∑ w ∈ words (n + 1), f w := by
  rw [sum_upTo, sum_upTo, sum_range_succ]

theorem sum_upTo_reverse : ∑ w ∈ upTo n, f w.reverse = ∑ w ∈ upTo n, f w := by
  simp only [sum_upTo, sum_words_reverse]

end sums

theorem Short.sum_eq {N N' : ℕ} {x : Word → ℝ} (h : Short N x) (hN : N ≤ N') :
    ∑ w ∈ upTo N', x w = ∑ w ∈ upTo N, x w :=
  (sum_subset (fun w hw => by rw [mem_upTo] at *; omega) fun w _ hw => h w (by simpa using hw)).symm

theorem Short.mul {N : ℕ} {x : Word → ℝ} (h : Short N x) (y : Word → ℝ) : Short N fun w => x w * y w :=
  fun w hw => by simp [h w hw]

theorem Short.rev {N : ℕ} {x : Word → ℝ} (h : Short N x) : Short N (rev x) :=
  fun w hw => h _ (by simpa using hw)

@[simp] theorem rev_rev (x : Word → ℝ) : rev (rev x) = x := by funext w; /-> w : Word  ⊢ rev (rev x) w = x w -/ simp [rev]

/-! ### Weights -/

section wt

variable {g g' : Bool → ℝ}

@[simp] theorem wt_nil : wt g [] = 1 := rfl

@[simp] theorem wt_cons (a : Bool) (w : Word) : wt g (a :: w) = g a * wt g w := rfl

@[simp] theorem wt_append (u w : Word) : wt g (u ++ w) = wt g u * wt g w := by simp [wt]

@[simp] theorem wt_reverse (w : Word) : wt g w.reverse = wt g w := by simp [wt]

@[simp] theorem wt_const (c : ℝ) (w : Word) : wt (fun _ => c) w = c ^ w.length := by simp [wt]

theorem wt_mul (w : Word) : wt (fun a => g a * g' a) w = wt g w * wt g' w := List.prod_map_mul

theorem abs_wt_le (h : ∀ a, |g a| ≤ g' a) (w : Word) : |wt g w| ≤ wt g' w := by
  induction w with
  --> ⊢ |wt g []| ≤ wt g' []
  | nil => simp
  | cons a w ih =>
    --> a : Bool;  w : List Bool;  ih : |wt g w| ≤ wt g' w  ⊢ |wt g (a :: w)| ≤ wt g' (a :: w)
    rw [wt_cons, abs_mul]
    --> ⊢ |g a| * |wt g w| ≤ wt g' (a :: w)
    exact mul_le_mul (h a) ih (abs_nonneg _) ((abs_nonneg _).trans (h a))

theorem wt_nonneg (h : ∀ a, 0 ≤ g a) (w : Word) : 0 ≤ wt g w :=
  (abs_nonneg _).trans (abs_wt_le (fun a => (abs_of_nonneg (h a)).le) w)

end wt

/-! ### Linearity -/

section linear

variable (T T' : Matrix Bool Bool ℝ) (M : Op) (c : ℝ) (x y : Word → ℝ) (w : Word)

theorem each_add : each T (fun u => x u + y u) w = each T x w + each T y w := by
  induction w generalizing x y with
  --> ⊢ each T (fun u => x u + y u) [] = each T x [] + each T y []
  | nil => rfl
  --> a : Bool;  w : List Bool
  --> ih : ∀ (x y : Word → ℝ), each T (fun u => x u + y u) w = each T x w + each T y w
  --> ⊢ each T (fun u => x u + y u) (a :: w) = each T x (a :: w) + each T y (a :: w)
  | cons a w ih => simp only [each, ih, mul_add, sum_add_distrib]

theorem each_const_mul : each T (fun u => c * x u) w = c * each T x w := by
  induction w generalizing x with
  --> ⊢ each T (fun u => c * x u) [] = c * each T x []
  | nil => rfl
  --> a : Bool;  w : List Bool;  ih : ∀ (x : Word → ℝ), each T (fun u => c * x u) w = c * each T x w
  --> ⊢ each T (fun u => c * x u) (a :: w) = c * each T x (a :: w)
  | cons a w ih => simp only [each, ih, Finset.mul_sum, mul_left_comm]

@[simp] theorem each_zero : each T (fun _ => 0) w = 0 := by simpa using each_const_mul T 0 0 w

theorem each_sub : each T (fun u => x u - y u) w = each T x w - each T y w := by
  simp [eq_sub_iff_add_eq, ← each_add]

theorem each_sum {ι : Type*} (s : Finset ι) (f : ι → Word → ℝ) :
    each T (fun u => ∑ i ∈ s, f i u) w = ∑ i ∈ s, each T (f i) w := by
  induction s using Finset.cons_induction with
  --> ⊢ each T (fun u => ∑ i ∈ ∅, f i u) w = ∑ i ∈ ∅, each T (f i) w
  | empty => simp
  --> i : ι;  h✝ : i ∉ s;  ih : each T (fun u => ∑ i ∈ s, f i u) w = ∑ i ∈ s, each T (f i) w
  --> ⊢ each T (fun u => ∑ i ∈ cons i s h✝, f i u) w = ∑ i ∈ cons i s h✝, each T (f i) w
  | cons i s _ ih => simp only [sum_cons, each_add, ih]

theorem Op.inner_add : M.inner (fun u => x u + y u) w = M.inner x w + M.inner y w := by
  induction w generalizing x y with
  --> ⊢ M.inner (fun u => x u + y u) [] = M.inner x [] + M.inner y []
  | nil => simp only [inner, mul_add, sum_add_distrib]
  --> a : Bool;  w : List Bool
  --> ih : ∀ (x y : Word → ℝ), M.inner (fun u => x u + y u) w = M.inner x w + M.inner y w
  --> ⊢ M.inner (fun u => x u + y u) (a :: w) = M.inner x (a :: w) + M.inner y (a :: w)
  | cons a w ih => simp only [inner, ih]; /-> ⊢ M.bond (fun u => x u + y u) a w + (M.inner (fun u => x (a :: u)) w + M.inner (fun u => y (a :: u)) w) = M.bond x a w + M.inner (fun u => x (a :: u)) w + (M.bond y a w + M.inner (fun u => y (a :: u)) w) -/ cases w <;> simp only [bond, Fintype.sum_bool] <;> ring

theorem Op.inner_const_mul : M.inner (fun u => c * x u) w = c * M.inner x w := by
  induction w generalizing x with
  --> ⊢ M.inner (fun u => c * x u) [] = c * M.inner x []
  | nil => simp only [inner, Finset.mul_sum, mul_left_comm]
  --> a : Bool;  w : List Bool;  ih : ∀ (x : Word → ℝ), M.inner (fun u => c * x u) w = c * M.inner x w
  --> ⊢ M.inner (fun u => c * x u) (a :: w) = c * M.inner x (a :: w)
  | cons a w ih => simp only [inner, ih]; /-> ⊢ M.bond (fun u => c * x u) a w + c * M.inner (fun u => x (a :: u)) w = c * (M.bond x a w + M.inner (fun u => x (a :: u)) w) -/ cases w <;> simp only [bond, Fintype.sum_bool] <;> ring

@[simp] theorem Op.inner_zero : M.inner (fun _ => 0) w = 0 := by simpa using M.inner_const_mul 0 0 w

theorem Op.app_add : M.app (fun u => x u + y u) w = M.app x w + M.app y w := by
  cases w <;> simp only [app, inner_add, head, Fintype.sum_bool] <;> ring

theorem Op.app_const_mul : M.app (fun u => c * x u) w = c * M.app x w := by
  cases w <;> simp only [app, inner_const_mul, head, Fintype.sum_bool] <;> ring

@[simp] theorem Op.app_zero : M.app (fun _ => 0) w = 0 := by simpa using M.app_const_mul 0 0 w

theorem Op.app_sub : M.app (fun u => x u - y u) w = M.app x w - M.app y w := by
  simp [eq_sub_iff_add_eq, ← app_add]

theorem Op.inner_sum {ι : Type*} (s : Finset ι) (f : ι → Word → ℝ) :
    M.inner (fun u => ∑ i ∈ s, f i u) w = ∑ i ∈ s, M.inner (f i) w := by
  induction s using Finset.cons_induction with
  --> ⊢ M.inner (fun u => ∑ i ∈ ∅, f i u) w = ∑ i ∈ ∅, M.inner (f i) w
  | empty => simp
  --> i : ι;  h✝ : i ∉ s;  ih : M.inner (fun u => ∑ i ∈ s, f i u) w = ∑ i ∈ s, M.inner (f i) w
  --> ⊢ M.inner (fun u => ∑ i ∈ cons i s h✝, f i u) w = ∑ i ∈ cons i s h✝, M.inner (f i) w
  | cons i s _ ih => simp only [sum_cons, inner_add, ih]

theorem Op.app_sum {ι : Type*} (s : Finset ι) (f : ι → Word → ℝ) :
    M.app (fun u => ∑ i ∈ s, f i u) w = ∑ i ∈ s, M.app (f i) w := by
  induction s using Finset.cons_induction with
  --> ⊢ M.app (fun u => ∑ i ∈ ∅, f i u) w = ∑ i ∈ ∅, M.app (f i) w
  | empty => simp
  --> i : ι;  h✝ : i ∉ s;  ih : M.app (fun u => ∑ i ∈ s, f i u) w = ∑ i ∈ s, M.app (f i) w
  --> ⊢ M.app (fun u => ∑ i ∈ cons i s h✝, f i u) w = ∑ i ∈ cons i s h✝, M.app (f i) w
  | cons i s _ ih => simp only [sum_cons, app_add, ih]

/-! ### A matrix on every letter -/

theorem each_each : each T (each T' x) = each (T * T') x := by
  funext w
  --> w : Word  ⊢ each T (each T' x) w = each (T * T') x w
  induction w generalizing x with
  --> ⊢ each T (each T' x) [] = each (T * T') x []
  | nil => rfl
  --> a : Bool;  w : List Bool;  ih : ∀ (x : Word → ℝ), each T (each T' x) w = each (T * T') x w
  --> ⊢ each T (each T' x) (a :: w) = each (T * T') x (a :: w)
  | cons a w ih => simp only [each, Fintype.sum_bool, each_add, each_const_mul, ih, Matrix.mul_apply]; ring

theorem each_diagonal (g : Bool → ℝ) : each (diagonal g) x w = wt g w * x w := by
  induction w generalizing x with
  --> ⊢ each (diagonal g) x [] = wt g [] * x []
  | nil => simp [each]
  --> a : Bool;  w : List Bool;  ih : ∀ (x : Word → ℝ), each (diagonal g) x w = wt g w * x w
  --> ⊢ each (diagonal g) x (a :: w) = wt g (a :: w) * x (a :: w)
  | cons a w ih => cases a <;> simp [each, ih, mul_assoc]

@[simp] theorem each_one : each 1 x = x := by
  funext w; /-> w : Word  ⊢ each 1 x w = x w -/ simpa using each_diagonal x w fun _ => 1

theorem each_concat (a : Bool) : each T x (w ++ [a]) = ∑ b, T a b * each T (fun u => x (u ++ [b])) w := by
  induction w generalizing x with
  --> ⊢ each T x ([] ++ [a]) = ∑ b, T a b * each T (fun u => x (u ++ [b])) []
  | nil => rfl
  --> c : Bool;  w : List Bool
  --> ih : ∀ (x : Word → ℝ), each T x (w ++ [a]) = ∑ b, T a b * each T (fun u => x (u ++ [b])) w
  --> ⊢ each T x (c :: w ++ [a]) = ∑ b, T a b * each T (fun u => x (u ++ [b])) (c :: w)
  | cons c w ih => simp only [List.cons_append, each, ih, Fintype.sum_bool]; ring

theorem each_rev : each T (rev x) = rev (each T x) := by
  funext w
  --> w : Word  ⊢ each T (rev x) w = rev (each T x) w
  unfold rev
  --> ⊢ each T (fun w => x (List.reverse w)) w = each T x (List.reverse w)
  induction w generalizing x with
  --> ⊢ each T (fun w => x (List.reverse w)) [] = each T x [].reverse
  | nil => rfl
  --> a : Bool;  w : List Bool
  --> ih : ∀ (x : Word → ℝ), each T (fun w => x (List.reverse w)) w = each T x w.reverse
  --> ⊢ each T (fun w => x (List.reverse w)) (a :: w) = each T x (a :: w).reverse
  | cons a w ih => simp only [List.reverse_cons, each, each_concat, ← ih]

theorem sum_words_each (n : ℕ) : ∑ w ∈ words n, x w * each T y w = ∑ w ∈ words n, y w * each Tᵀ x w := by
  induction n generalizing x y with
  --> ⊢ ∑ w ∈ words 0, x w * each T y w = ∑ w ∈ words 0, y w * each Tᵀ x w
  | zero => simp [each, mul_comm]
  | succ n ih =>
    --> ih : ∀ (x y : Word → ℝ), ∑ w ∈ words n, x w * each T y w = ∑ w ∈ words n, y w * each Tᵀ x w
    --> ⊢ ∑ w ∈ words (n + 1), x w * each T y w = ∑ w ∈ words (n + 1), y w * each Tᵀ x w
    simp only [sum_words_succ, each, Fintype.sum_bool, mul_add, sum_add_distrib, transpose_apply,
      mul_left_comm _ (T _ _), ← Finset.mul_sum, ih]
    ring

theorem each_congr {x y : Word → ℝ} {w : Word} (h : ∀ u, u.length = w.length → x u = y u) :
    each T x w = each T y w := by
  induction w generalizing x y with
  --> h : ∀ (u : Word), List.length u = [].length → x u = y u  ⊢ each T x [] = each T y []
  | nil => exact h _ rfl
  --> a : Bool;  w : List Bool
  --> ih : ∀ {x y : Word → ℝ}, (∀ (u : Word), List.length u = w.length → x u = y u) → each T x w = each T y w
  --> h : ∀ (u : Word), List.length u = (a :: w).length → x u = y u
  --> ⊢ each T x (a :: w) = each T y (a :: w)
  | cons a w ih => exact sum_congr rfl fun b _ => congrArg _ (ih fun u hu => h _ (by simpa using hu))

theorem form_comm (N : ℕ) : form N T x y = form N Tᵀ y x := by
  simp only [form, sum_upTo, sum_words_each T]

theorem form_each_right (N : ℕ) : form N T x (each T' y) = form N (T * T') x y := by
  simp only [form, each_each]

theorem form_each_left (N : ℕ) : form N T (each T' x) y = form N (T'ᵀ * T) x y := by
  rw [form_comm, form_each_right, form_comm, transpose_mul, transpose_transpose]

theorem form_rev (N : ℕ) : form N T (rev x) y = form N T x (rev y) := by
  rw [form, form, each_rev, ← sum_upTo_reverse]; /-> ⊢ ∑ w ∈ upTo N, rev x (List.reverse w) * each T y (List.reverse w) = ∑ w ∈ upTo N, x w * rev (each T y) w -/ simp [rev]

theorem form_diagonal (N : ℕ) (g : Bool → ℝ) :
    form N (Tᵀ * diagonal g * T) x y = ∑ w ∈ upTo N, wt g w * (each T x w * each T y w) := by
  rw [← form_each_right, ← form_each_left]
  --> ⊢ form N (diagonal g) (each T x) (each T y) = ∑ w ∈ upTo N, wt g w * (each T x w * each T y w)
  simp only [form, each_diagonal, mul_left_comm]

theorem form_congr {N : ℕ} {x y x' y' : Word → ℝ} (hx : ∀ w, w.length ≤ N → x w = x' w)
    (hy : ∀ w, w.length ≤ N → y w = y' w) : form N T x y = form N T x' y' :=
  sum_congr rfl fun w hw => by
    --> ⊢ x w * each T y w = x' w * each T y' w
    rw [hx w (mem_upTo.1 hw), each_congr T fun u hu => hy u (hu.trans_le (mem_upTo.1 hw))]

end linear

/-! ### Changes of coordinates -/

namespace Op.Conj

variable {T : Matrix Bool Bool ℝ} {M M' : Op} (H : M.Conj T M') (x : Word → ℝ)
include H

theorem head_eq (w : Word) : M'.head (each T x) w = each T (M.head x) w := by
  rcases w with _ | ⟨a, w⟩
  --> ⊢ M'.head (each T x) [] = each T (M.head x) []
  · simp only [head, each, H.m]
  --> a : Bool;  w : List Bool  ⊢ M'.head (each T x) (a :: w) = each T (M.head x) (a :: w)
  have := H.L.m a
  --> this : ∀ (c : Bool), ∑ b, M'.L.m a b * T b c = ∑ b, T a b * M.L.m b c
  simp only [head, each, H.L.c, Fintype.sum_bool, each_add, each_const_mul] at this ⊢
  --> this : ∀ (c : Bool), M'.L.m a true * T true c + M'.L.m a false * T false c = T a true * M.L.m true c + T a false * M.L.m false c
  --> ⊢ (long)
  linear_combination this true * each T (fun u => x (true :: u)) w
    + this false * each T (fun u => x (false :: u)) w

theorem bond_eq (a : Bool) (w : Word) : M'.bond (each T x) a w = ∑ b, T a b * each T (M.bond x b) w := by
  rcases w with _ | ⟨b, w⟩
  --> ⊢ M'.bond (each T x) a [] = ∑ b, T a b * each T (M.bond x b) []
  · have := H.R.m a
    --> this : ∀ (c : Bool), ∑ b, M'.R.m a b * T b c = ∑ b, T a b * M.R.m b c
    simp only [bond, each, H.R.c, Fintype.sum_bool] at this ⊢
    --> this : ∀ (c : Bool), M'.R.m a true * T true c + M'.R.m a false * T false c = T a true * M.R.m true c + T a false * M.R.m false c
    --> ⊢ (T a true * M.R.c true + T a false * M.R.c false) * x [] + (M'.R.m a true * (T true true * x [true] + T true false * x [false]) + M'.R.m a false * (T false true * x [true] + T false false * x [false])) = T a true * (M.R.c true * x [] + (M.R.m true true * x [true] + M.R.m true false * x [false])) + T a false * (M.R.c false * x [] + (M.R.m false true * x [true] + M.R.m false false * x [false]))
    linear_combination this true * x [true] + this false * x [false]
  --> b : Bool;  w : List Bool
  --> ⊢ M'.bond (each T x) a (b :: w) = ∑ b_1, T a b_1 * each T (M.bond x b_1) (b :: w)
  have this (c d) := congrArg (· * each T (fun u => x (c :: d :: u)) w) (H.h a b c d)
  --> this : ∀ (c d : Bool), (∑ c_1, ∑ d_1, M'.h a b c_1 d_1 * (T c_1 c * T d_1 d)) * each T (fun u => x (c :: d :: u)) w = (∑ c_1, ∑ d_1, T a c_1 * T b d_1 * M.h c_1 d_1 c d) * each T (fun u => x (c :: d :: u)) w
  simp only [bond, each, Fintype.sum_bool, each_add, each_const_mul] at this ⊢
  linear_combination this true true + this true false + this false true + this false false

theorem inner_eq (w : Word) : M'.inner (each T x) w = each T (M.inner x) w := by
  induction w generalizing x with
  --> ⊢ M'.inner (each T x) [] = each T (M.inner x) []
  | nil => simp only [inner, each, H.R.d, Fintype.sum_bool]; /-> ⊢ M'.R.d true * (T true true * x [true] + T true false * x [false]) + M'.R.d false * (T false true * x [true] + T false false * x [false]) = (M'.R.d true * T true true + M'.R.d false * T false true) * x [true] + (M'.R.d true * T true false + M'.R.d false * T false false) * x [false] -/ ring
  | cons a w ih =>
    --> a : Bool;  w : List Bool;  ih : ∀ (x : Word → ℝ), M'.inner (each T x) w = each T (M.inner x) w
    --> ⊢ M'.inner (each T x) (a :: w) = each T (M.inner x) (a :: w)
    simp only [inner, each, H.bond_eq, Fintype.sum_bool, each_add, inner_add, inner_const_mul, ih]; /-> ⊢ T a true * each T (M.bond x true) w + T a false * each T (M.bond x false) w + (T a true * each T (M.inner fun u => x (true :: u)) w + T a false * each T (M.inner fun u => x (false :: u)) w) = T a true * (each T (M.bond x true) w + each T (M.inner fun u => x (true :: u)) w) + T a false * (each T (M.bond x false) w + each T (M.inner fun u => x (false :: u)) w) -/ ring

theorem app_eq : M'.app (each T x) = each T (M.app x) := by
  funext w
  --> w : Word  ⊢ M'.app (each T x) w = each T (M.app x) w
  unfold app
  --> ⊢ ∑ b, M'.L.d b * each T x (b :: w) + M'.head (each T x) w + M'.inner (each T x) w = each T (fun w => ∑ b, M.L.d b * x (b :: w) + M.head x w + M.inner x w) w
  simp only [H.head_eq, H.inner_eq, each, H.L.d, Fintype.sum_bool, each_add, each_const_mul]; ring

theorem res_eq : M'.res (each T x) = each T (M.res x) := by
  funext w
  --> w : Word  ⊢ M'.res (each T x) w = each T (M.res x) w
  unfold res
  --> ⊢ (M'.app (each T x) w + if w = [] then 24 else 0) = each T (fun w => M.app x w + if w = [] then 24 else 0) w
  rw [H.app_eq, each_add]
  --> ⊢ (each T (M.app x) w + if w = [] then 24 else 0) = each T (M.app x) w + each T (fun w => if w = [] then 24 else 0) w
  cases w <;> simp [each]

end Op.Conj

end Fock
end

section -- Fock.Symm
/-! An operator as its bulk and two ends, its mirror image and its transpose. Self-duality of `op`. -/

namespace Fock

open Finset Matrix

noncomputable section

def bulk (h : Bool → Bool → Bool → Bool → ℝ) (x : Word → ℝ) : Word → ℝ
  | [] => 0
  | [_] => 0
  | a :: b :: w => ∑ c, ∑ d, h a b c d * x (c :: d :: w) + bulk h (fun u => x (a :: u)) (b :: w)

def End.head (e : End) (x : Word → ℝ) : Word → ℝ
  | [] => 0
  | a :: w => e.c a * x w + ∑ b, e.m a b * x (b :: w)

def End.app (e : End) (x : Word → ℝ) (w : Word) : ℝ := ∑ b, e.d b * x (b :: w) + e.head x w

def End.tr (e : End) : End := ⟨e.d, fun a b => e.m b a, e.c⟩

def Op.tr (M : Op) : Op := ⟨fun a b c d => M.h c d a b, M.L.tr, M.R.tr, M.m⟩

def Op.flip (M : Op) : Op := ⟨fun a b c d => M.h b a d c, M.R, M.L, M.m⟩

def cut (N : ℕ) (x : Word → ℝ) (w : Word) : ℝ := if w.length ≤ N then x w else 0

/-- The terms of `M.app x w` that come from longer words. -/
def Op.top (M : Op) (x : Word → ℝ) (w : Word) : ℝ := ∑ b, M.L.d b * x (b :: w) + ∑ b, M.R.d b * x (w ++ [b])

end

variable (M : Op) (h : Bool → Bool → Bool → Bool → ℝ) {N : ℕ}

section

variable (x y : Word → ℝ) (w : Word)

theorem Op.inner_split : M.inner x w = bulk M.h x w + M.R.app (rev x) w.reverse := by
  induction w generalizing x with
  --> ⊢ M.inner x [] = bulk M.h x [] + M.R.app (rev x) [].reverse
  | nil => simp [inner, bulk, End.app, End.head, rev]
  | cons a w ih =>
    --> a : Bool;  w : List Bool
    --> ih : ∀ (x : Word → ℝ), M.inner x w = bulk M.h x w + M.R.app (rev x) w.reverse
    --> ⊢ M.inner x (a :: w) = bulk M.h x (a :: w) + M.R.app (rev x) (a :: w).reverse
    rw [inner, ih]
    --> ⊢ M.bond x a w + (bulk M.h (fun u => x (a :: u)) w + M.R.app (rev fun u => x (a :: u)) w.reverse) = …
    rcases w with _ | ⟨b, w⟩
    --> ih : ∀ (x : Word → ℝ), M.inner x [] = bulk M.h x [] + M.R.app (rev x) [].reverse
    --> ⊢ M.bond x a [] + (bulk M.h (fun u => x (a :: u)) [] + M.R.app (rev fun u => x (a :: u)) [].reverse) = bulk M.h x [a] + M.R.app (rev x) [a].reverse
    · simp [bond, bulk, End.app, End.head, rev]; /-> ⊢ M.R.c a * x [] + (M.R.m a true * x [true] + M.R.m a false * x [false]) + (M.R.d true * x [a, true] + M.R.d false * x [a, false]) = M.R.d true * x [a, true] + M.R.d false * x [a, false] + (M.R.c a * x [] + (M.R.m a true * x [true] + M.R.m a false * x [false])) -/ ring
    --> b : Bool
    --> ih : ∀ (x : Word → ℝ), M.inner x (b :: w) = bulk M.h x (b :: w) + M.R.app (rev x) (b :: w).reverse
    --> ⊢ M.bond x a (b :: w) + (bulk M.h (fun u => x (a :: u)) (b :: w) + M.R.app (rev fun u => x (a :: u)) (b :: w).reverse) = bulk M.h x (a :: b :: w) + M.R.app (rev x) (a :: b :: w).reverse
    obtain ⟨c, u, e⟩ := List.exists_cons_of_ne_nil (l := (b :: w).reverse) (by simp)
    --> c : Bool;  u : List Bool;  e : (b :: w).reverse = c :: u
    rw [List.reverse_cons (a := a), e]
    --> ⊢ M.bond x a (b :: w) + (… + M.R.app (rev fun u => x (a :: u)) (c :: u)) = bulk M.h x (a :: b :: w) + M.R.app (rev x) (c :: u ++ [a])
    simp [bond, bulk, End.app, End.head, rev, add_assoc]

theorem Op.app_split : M.app x w =
    bulk M.h x w + M.L.app x w + M.R.app (rev x) w.reverse + if w = [] then M.m * x [] else 0 := by
  rw [app, inner_split, End.app.eq_1 M.L]
  --> ⊢ ∑ b, M.L.d b * x (b :: w) + M.head x w + (bulk M.h x w + M.R.app (rev x) (List.reverse w)) = bulk M.h x w + (∑ b, M.L.d b * x (b :: w) + M.L.head x w) + M.R.app (rev x) (List.reverse w) + if w = [] then M.m * x [] else 0
  cases w <;> simp [head, End.head] <;> ring

theorem bulk_concat (a b : Bool) : bulk h x (w ++ [a, b]) =
    ∑ c, ∑ d, h a b c d * x (w ++ [c, d]) + bulk h (fun u => x (u ++ [b])) (w ++ [a]) := by
  induction w generalizing x with
  --> ⊢ bulk h x ([] ++ [a, b]) = ∑ c, ∑ d, h a b c d * x ([] ++ [c, d]) + bulk h (fun u => x (u ++ [b])) ([] ++ [a])
  | nil => rfl
  | cons c w ih =>
    --> c : Bool;  w : List Bool
    --> ih : ∀ (x : Word → ℝ), bulk h x (w ++ [a, b]) = ∑ c, ∑ d, h a b c d * x (w ++ [c, d]) + bulk h (fun u => x (u ++ [b])) (w ++ [a])
    --> ⊢ bulk h x (c :: w ++ [a, b]) = ∑ c_1, ∑ d, h a b c_1 d * x (c :: w ++ [c_1, d]) + bulk h (fun u => x (u ++ [b])) (c :: w ++ [a])
    rcases w with _ | ⟨d, w⟩
    --> ih : ∀ (x : Word → ℝ), bulk h x ([] ++ [a, b]) = ∑ c, ∑ d, h a b c d * x ([] ++ [c, d]) + bulk h (fun u => x (u ++ [b])) ([] ++ [a])
    --> ⊢ bulk h x ([c] ++ [a, b]) = ∑ c_1, ∑ d, h a b c_1 d * x ([c] ++ [c_1, d]) + bulk h (fun u => x (u ++ [b])) ([c] ++ [a])
    · simp [bulk, add_comm]
    --> d : Bool
    --> ih : ∀ (x : Word → ℝ), bulk h x (d :: w ++ [a, b]) = ∑ c, ∑ d_1, h a b c d_1 * x (d :: w ++ [c, d_1]) + bulk h (fun u => x (u ++ [b])) (d :: w ++ [a])
    --> ⊢ bulk h x (c :: d :: w ++ [a, b]) = ∑ c_1, ∑ d_1, h a b c_1 d_1 * x (c :: d :: w ++ [c_1, d_1]) + bulk h (fun u => x (u ++ [b])) (c :: d :: w ++ [a])
    · simp only [List.cons_append, bulk, List.append_assoc, List.nil_append] at ih ⊢
      --> ih : ∀ (x : Word → ℝ), bulk h x (d :: (w ++ [a, b])) = ∑ x_1, ∑ x_2, h a b x_1 x_2 * x (d :: (w ++ [x_1, x_2])) + bulk h (fun u => x (u ++ [b])) (d :: (w ++ [a]))
      --> ⊢ ∑ c_1, ∑ d_1, h c d c_1 d_1 * x (c_1 :: d_1 :: (w ++ [a, b])) + bulk h (fun u => x (c :: u)) (d :: (w ++ [a, b])) = ∑ x_1, ∑ x_2, h a b x_1 x_2 * x (c :: d :: (w ++ [x_1, x_2])) + (∑ c_1, ∑ d_1, h c d c_1 d_1 * x (c_1 :: d_1 :: (w ++ [a, b])) + bulk h (fun u => x (c :: (u ++ [b]))) (d :: (w ++ [a])))
      rw [ih, add_left_comm]

theorem bulk_reverse : bulk h x w.reverse = bulk (fun a b c d => h b a d c) (rev x) w := by
  unfold rev
  --> ⊢ bulk h x (List.reverse w) = bulk (fun a b c d => h b a d c) (fun w => x (List.reverse w)) w
  induction w generalizing x with
  --> ⊢ bulk h x [].reverse = bulk (fun a b c d => h b a d c) (fun w => x (List.reverse w)) []
  | nil => rfl
  | cons a w ih =>
    --> a : Bool;  w : List Bool
    --> ih : ∀ (x : Word → ℝ), bulk h x w.reverse = bulk (fun a b c d => h b a d c) (fun w => x (List.reverse w)) w
    --> ⊢ bulk h x (a :: w).reverse = bulk (fun a b c d => h b a d c) (fun w => x (List.reverse w)) (a :: w)
    rcases w with _ | ⟨b, w⟩
    --> ih : ∀ (x : Word → ℝ), bulk h x [].reverse = bulk (fun a b c d => h b a d c) (fun w => x (List.reverse w)) []
    --> ⊢ bulk h x [a].reverse = bulk (fun a b c d => h b a d c) (fun w => x (List.reverse w)) [a]
    · rfl
    --> b : Bool
    --> ih : ∀ (x : Word → ℝ), bulk h x (b :: w).reverse = bulk (fun a b c d => h b a d c) (fun w => x (List.reverse w)) (b :: w)
    --> ⊢ bulk h x (a :: b :: w).reverse = bulk (fun a b c d => h b a d c) (fun w => x (List.reverse w)) (a :: b :: w)
    simp only [bulk, List.reverse_cons (a := a), ← ih fun u => x (u ++ [a])]
    --> ⊢ bulk h x ((b :: w).reverse ++ [a]) = ∑ x_1, ∑ x_2, h b a x_2 x_1 * x (x_1 :: x_2 :: w).reverse + bulk h (fun u => x (u ++ [a])) (b :: w).reverse
    simp [bulk_concat]; /-> ⊢ h b a true true * x (w.reverse ++ [true, true]) + h b a true false * x (w.reverse ++ [true, false]) + (h b a false true * x (w.reverse ++ [false, true]) + h b a false false * x (w.reverse ++ [false, false])) = h b a true true * x (w.reverse ++ [true, true]) + h b a false true * x (w.reverse ++ [false, true]) + (h b a true false * x (w.reverse ++ [true, false]) + h b a false false * x (w.reverse ++ [false, false])) -/ ring

theorem Op.flip_app : M.flip.app (rev x) = rev (M.app x) := by
  funext w
  --> w : Word  ⊢ M.flip.app (rev x) w = rev (M.app x) w
  simp [rev, app_split, bulk_reverse, flip, add_right_comm]

theorem bulk_congr {x y : Word → ℝ} {w : Word} (e : ∀ u, u.length = w.length → x u = y u) :
    bulk h x w = bulk h y w := by
  induction w generalizing x y with
  --> e : ∀ (u : Word), List.length u = [].length → x u = y u  ⊢ bulk h x [] = bulk h y []
  | nil => rfl
  | cons a w ih =>
    --> a : Bool;  w : List Bool
    --> ih : ∀ {x y : Word → ℝ}, (∀ (u : Word), List.length u = w.length → x u = y u) → bulk h x w = bulk h y w
    --> e : ∀ (u : Word), List.length u = (a :: w).length → x u = y u
    --> ⊢ bulk h x (a :: w) = bulk h y (a :: w)
    rcases w with _ | ⟨b, w⟩
    --> ih : ∀ {x y : Word → ℝ}, (∀ (u : Word), List.length u = [].length → x u = y u) → bulk h x [] = bulk h y []
    --> e : ∀ (u : Word), List.length u = [a].length → x u = y u  ⊢ bulk h x [a] = bulk h y [a]
    · rfl
    --> b : Bool
    --> ih : ∀ {x y : Word → ℝ}, (∀ (u : Word), List.length u = (b :: w).length → x u = y u) → bulk h x (b :: w) = bulk h y (b :: w)
    --> e : ∀ (u : Word), List.length u = (a :: b :: w).length → x u = y u
    --> ⊢ bulk h x (a :: b :: w) = bulk h y (a :: b :: w)
    rw [bulk, bulk, ih fun u hu => e (a :: u) (by simpa using hu)]
    --> ⊢ ∑ c, ∑ d, h a b c d * x (c :: d :: w) + bulk h (fun u => y (a :: u)) (b :: w) = ∑ c, ∑ d, h a b c d * y (c :: d :: w) + bulk h (fun u => y (a :: u)) (b :: w)
    simp [e]

theorem short_cut : Short N (cut N x) := fun _ hw => if_neg hw.not_ge

theorem Op.app_cut (hw : w.length ≤ N) :
    M.app (cut N x) w = M.app x w - if w.length = N then M.top x w else 0 := by
  have e1 (e : End) (x u) (hu : u.length ≤ N) : e.head (cut N x) u = e.head x u := by
    rcases u with _ | ⟨a, u⟩
    --> hu : [].length ≤ N  ⊢ e.head (cut N x) [] = e.head x []
    · rfl
    --> a : Bool;  u : List Bool;  hu : (a :: u).length ≤ N  ⊢ e.head (cut N x) (a :: u) = e.head x (a :: u)
    have hu : u.length < N := hu
    simp [End.head, cut, hu, hu.le]
  have e2 : rev (cut N x) = cut N (rev x) := by funext u; /-> u : Word  ⊢ rev (cut N x) u = cut N (rev x) u -/ simp [rev, cut]
  rw [app_split, app_split, bulk_congr M.h (x := cut N x) (y := x) fun u hu => if_pos (hu.trans_le hw)]
  --> ⊢ (bulk M.h x w + M.L.app (cut N x) w + M.R.app (rev (cut N x)) (List.reverse w) + if w = [] then M.m * cut N x [] else 0) = (bulk M.h x w + M.L.app x w + M.R.app (rev x) (List.reverse w) + if w = [] then M.m * x [] else 0) - …
  simp only [End.app, e2, e1 _ _ w hw, e1 _ _ w.reverse (by simpa using hw)]
  --> ⊢ (bulk M.h x w + (∑ b, M.L.d b * cut N x (b :: w) + M.L.head x w) + (∑ x_1, M.R.d x_1 * cut N (rev x) (x_1 :: List.reverse w) + M.R.head (rev x) (List.reverse w)) + …) = (bulk M.h x w + (∑ b, M.L.d b * x (b :: w) + M.L.head x w) + (∑ b, M.R.d b * rev x (b :: List.reverse w) + M.R.head (rev x) (List.reverse w)) + if w = [] then M.m * x [] else 0) - …
  rcases hw.eq_or_lt with hw | hw
  --> hw : List.length w = N
  · simp [cut, top, rev, hw]; ring
  --> hw : List.length w < N
  · simp [cut, hw, hw.ne]

theorem sum_bulk (n : ℕ) :
    ∑ w ∈ words n, x w * bulk h y w = ∑ w ∈ words n, y w * bulk (fun a b c d => h c d a b) x w := by
  induction n generalizing x y with
  --> ⊢ ∑ w ∈ words 0, x w * bulk h y w = ∑ w ∈ words 0, y w * bulk (fun a b c d => h c d a b) x w
  | zero => simp [bulk]
  | succ n ih =>
    --> ih : ∀ (x y : Word → ℝ), ∑ w ∈ words n, x w * bulk h y w = ∑ w ∈ words n, y w * bulk (fun a b c d => h c d a b) x w
    --> ⊢ ∑ w ∈ words (n + 1), x w * bulk h y w = ∑ w ∈ words (n + 1), y w * bulk (fun a b c d => h c d a b) x w
    rcases n with _ | n
    --> ih : ∀ (x y : Word → ℝ), ∑ w ∈ words 0, x w * bulk h y w = ∑ w ∈ words 0, y w * bulk (fun a b c d => h c d a b) x w
    --> ⊢ ∑ w ∈ words (0 + 1), x w * bulk h y w = ∑ w ∈ words (0 + 1), y w * bulk (fun a b c d => h c d a b) x w
    · simp [sum_words_succ, bulk]
    --> ih : ∀ (x y : Word → ℝ), ∑ w ∈ words (n + 1), x w * bulk h y w = ∑ w ∈ words (n + 1), …
    --> ⊢ ∑ w ∈ words (n + 1 + 1), x w * bulk h y w = ∑ w ∈ words (n + 1 + 1), y w * bulk (fun a b c d => h c d a b) x w
    have e (a) := ih (fun u => x (a :: u)) fun u => y (a :: u)
    --> e : ∀ (a : Bool), ∑ w ∈ words (n + 1), x (a :: w) * bulk h (fun u => y (a :: u)) w = ∑ w ∈ words (n + 1), y (a :: w) * bulk (fun a b c d => h c d a b) (fun u => x (a :: u)) w
    simp only [sum_words_succ, bulk, mul_add, sum_add_distrib] at e ⊢
    --> e : ∀ (a : Bool), ∑ a_1, ∑ w ∈ words n, x (a :: a_1 :: w) * bulk h (fun u => y (a :: u)) (a_1 :: w) = ∑ a_1, ∑ w ∈ words n, y (a :: a_1 :: w) * bulk (fun a b c d => h c d a b) (fun u => x (a :: u)) (a_1 :: w)
    --> ⊢ (long)
    simp only [e, add_left_inj]
    --> ⊢ ∑ x_1, ∑ x_2, ∑ x_3 ∈ words n, x (x_1 :: x_2 :: x_3) * ∑ c, ∑ d, h x_1 x_2 c d * y (c :: d :: x_3) = ∑ x_1, ∑ x_2, ∑ x_3 ∈ words n, y (x_1 :: x_2 :: x_3) * ∑ x_4, ∑ x_5, h x_4 x_5 x_1 x_2 * x (x_4 :: x_5 :: x_3)
    simp only [Fintype.sum_bool, ← sum_add_distrib]
    exact sum_congr rfl fun w _ => by ring

end

variable {x y : Word → ℝ}

theorem End.sum_app (e : End) (hx : Short N x) (y : Word → ℝ) : ∑ w ∈ upTo N, x w * e.app y w =
    ∑ w ∈ upTo N, (x w * ∑ b, e.d b * y (b :: w) + ∑ a, x (a :: w) * e.head y (a :: w)) := by
  simp only [app, mul_add, sum_add_distrib, add_right_inj]
  --> ⊢ ∑ x_1 ∈ upTo N, x x_1 * e.head y x_1 = ∑ x_1 ∈ upTo N, ∑ a, x (a :: x_1) * e.head y (a :: x_1)
  rw [← (hx.mul _).sum_eq N.le_succ, sum_upTo_succ, head, mul_zero, zero_add, sum_comm]

theorem End.sum_tr (e : End) (hx : Short N x) (hy : Short N y) :
    ∑ w ∈ upTo N, x w * e.app y w = ∑ w ∈ upTo N, y w * e.tr.app x w := by
  rw [sum_app _ hx, sum_app _ hy]
  --> ⊢ ∑ w ∈ upTo N, (x w * ∑ b, e.d b * y (b :: w) + ∑ a, x (a :: w) * e.head y (a :: w)) = ∑ w ∈ upTo N, (y w * ∑ b, e.tr.d b * x (b :: w) + ∑ a, y (a :: w) * e.tr.head x (a :: w))
  exact sum_congr rfl fun w _ => by simp only [head, tr, Fintype.sum_bool]; /-> w : Word;  x✝ : w ∈ upTo N  ⊢ (long) -/ ring

theorem Op.sum_tr (hx : Short N x) (hy : Short N y) :
    ∑ w ∈ upTo N, x w * M.app y w = ∑ w ∈ upTo N, y w * M.tr.app x w := by
  have e (f g : Word → ℝ) : ∑ w ∈ upTo N, f w * g w.reverse = ∑ w ∈ upTo N, rev f w * g w := by
    rw [← sum_upTo_reverse]; /-> ⊢ ∑ w ∈ upTo N, f (List.reverse w) * g (List.reverse w).reverse = ∑ w ∈ upTo N, rev f w * g w -/ simp [rev]
  simp only [app_split, mul_add, sum_add_distrib, e]
  --> ⊢ (∑ x_1 ∈ upTo N, x x_1 * bulk M.h y x_1 + ∑ x_1 ∈ upTo N, x x_1 * M.L.app y x_1 + ∑ w ∈ upTo N, rev x w * M.R.app (rev y) w + ∑ x_1 ∈ upTo N, x x_1 * if x_1 = [] then M.m * y [] else 0) = ∑ x_1 ∈ upTo N, y x_1 * bulk M.tr.h x x_1 + ∑ x_1 ∈ upTo N, y x_1 * M.tr.L.app x x_1 + ∑ w ∈ upTo N, rev y w * M.tr.R.app (rev x) w + ∑ x_1 ∈ upTo N, y x_1 * if x_1 = [] then M.tr.m * x [] else 0
  rw [M.L.sum_tr hx hy, M.R.sum_tr hx.rev hy.rev]
  --> ⊢ (… + ∑ w ∈ upTo N, y w * M.L.tr.app x w + ∑ w ∈ upTo N, rev y w * M.R.tr.app (rev x) w + …) = …
  congr 1
  --> ⊢ ∑ x_1 ∈ upTo N, x x_1 * bulk M.h y x_1 + ∑ w ∈ upTo N, y w * M.L.tr.app x w + ∑ w ∈ upTo N, rev y w * M.R.tr.app (rev x) w = ∑ x_1 ∈ upTo N, y x_1 * bulk M.tr.h x x_1 + ∑ x_1 ∈ upTo N, y x_1 * M.tr.L.app x x_1 + ∑ w ∈ upTo N, rev y w * M.tr.R.app (rev x) w
  · simp only [sum_upTo, sum_bulk M.h, tr]
  --> ⊢ (∑ x_1 ∈ upTo N, …) = …
  · simp [tr]; /-> ⊢ x [] * (M.m * y []) = y [] * (M.m * x []) -/ ring

theorem Short.each (hx : Short N x) (T : Matrix Bool Bool ℝ) : Short N (each T x) :=
  fun w hw => (each_congr T fun u hu => hx u (hu ▸ hw)).trans (each_zero T w)

theorem D_transpose : Dᵀ = D := by ext a b; /-> a b : Bool  ⊢ Dᵀ a b = D a b -/ cases a <;> cases b <;> rfl

theorem pair_comm (x y : Word → ℝ) : form N D (rev x) y = form N D (rev y) x := by
  rw [form_rev, form_comm, D_transpose]

/-- Self-duality. -/
theorem pair_app (hx : Short N x) (hy : Short N y) :
    form N D (rev x) (op.app y) = form N D (rev (op.app x)) y := by
  have H : op.Conj D op.flip.tr := by
    refine ⟨?_, ⟨?_, ?_, ?_⟩, ⟨?_, ?_, ?_⟩, rfl⟩ <;> norm_num [op, D, Op.flip, Op.tr, End.tr]
  rw [form, ← H.app_eq, ← Op.sum_tr _ (hy.each D) hx.rev, Op.flip_app]
  --> ⊢ ∑ w ∈ upTo N, each D y w * rev (op.app x) w = form N D (rev (op.app x)) y
  exact sum_congr rfl fun _ _ => mul_comm _ _

end Fock
end

section -- Hand.Lin
/-! Sums and quadratic forms, between the numerics' indices in `ℕ` and the certificate's in `Fin`. -/

namespace Front.Hand

open Cert Matrix Finset

theorem sum_two (f : ℕ → ℝ) : ∑ a ∈ range 2, f a = ∑ a : Bool, f a.toNat := by
  simp [sum_range_succ, add_comm]

theorem sum_cut {p N : ℕ} {f : ℕ → ℝ} (hp : p ≤ N) (h : ∀ k < N, p ≤ k → f k = 0) :
    ∑ k ∈ range p, f k = ∑ k : Fin N, f k := by
  rw [← sum_range]
  --> ⊢ ∑ k ∈ range p, f k = ∑ i ∈ range N, f i
  exact sum_subset (range_mono hp) fun k h1 h2 => h k (by simpa using h1) (by simpa using h2)

theorem sum_shift {p N : ℕ} {f : ℕ → ℝ} (h : ∀ k < p, f k = 0) :
    ∑ k ∈ range (N - p), f (p + k) = ∑ k : Fin N, f k := by
  rw [← sum_range, ← sum_Ico_eq_sum_range]
  --> ⊢ ∑ k ∈ Ico p N, f k = ∑ i ∈ range N, f i
  exact sum_subset (fun k => by simp) fun k h1 h2 => h k (by simp at h1 h2; /-> k : ℕ;  h1 : k < N;  h2 : p ≤ k → N ≤ k  ⊢ k < p -/ omega)

/-- The same as `Numerics.psd`. -/
def Psd (N : ℕ) (M : ℕ → ℕ → ℝ) : Prop :=
  … (left out)

def form {p q : ℕ} (M : ℕ → ℕ → ℝ) (y : Fin p → ℝ) (z : Fin q → ℝ) : ℝ :=
  ∑ i : Fin p, ∑ j : Fin q, y i * M i j * z j

variable {p q N : ℕ} {M A B C : ℕ → ℕ → ℝ}

theorem form_eq {T : Matrix (Fin p) (Fin q) ℝ} (h : ∀ i j, T i j = M i j) (y z) :
    y ⬝ᵥ T *ᵥ z = form M y z := by
  simp only [form, dotProduct, mulVec, mul_sum, h, mul_assoc]

theorem form_add (y : Fin p → ℝ) (z : Fin q → ℝ) :
    form (fun i j => A i j + B i j) y z = form A y z + form B y z := by
  simp only [form, mul_add, add_mul, sum_add_distrib]

theorem form_sub (y : Fin p → ℝ) (z : Fin q → ℝ) :
    form (fun i j => A i j - B i j) y z = form A y z - form B y z := by
  simp only [form, mul_sub, sub_mul, sum_sub_distrib]

theorem form_const_mul (c : ℝ) (y : Fin p → ℝ) (z : Fin q → ℝ) :
    form (fun i j => c * A i j) y z = c * form A y z := by
  simp only [form, mul_sum, mul_assoc, mul_left_comm c]

theorem form_div (c : ℝ) (y : Fin p → ℝ) (z : Fin q → ℝ) :
    form (fun i j => A i j / c) y z = form A y z / c := by
  simp only [div_eq_inv_mul, form_const_mul]

theorem form_ite (c : Prop) [Decidable c] (y : Fin p → ℝ) (z : Fin q → ℝ) :
    form (fun i j => if c then A i j else 0) y z = if c then form A y z else 0 := by
  split_ifs <;> simp [form]

theorem form_sum {κ : Type} (s : Finset κ) (T : κ → ℕ → ℕ → ℝ) (y : Fin p → ℝ) (z : Fin q → ℝ) :
    form (fun i j => ∑ k ∈ s, T k i j) y z = ∑ k ∈ s, form (T k) y z := by
  simp only [form, mul_sum, sum_mul, sum_comm (s := s)]

theorem form_outer (u : ℕ → ℝ) (y : Fin p → ℝ) :
    form (fun i j => u i * u j) y y = (∑ i : Fin p, y i * u i) ^ 2 := by
  rw [sq, sum_mul_sum]
  --> ⊢ form (fun i j => u i * u j) y y = ∑ i, ∑ j, y i * u ↑i * (y j * u ↑j)
  exact sum_congr rfl fun _ _ => sum_congr rfl fun _ _ => by ring

theorem form_gram (U : ℕ → ℕ → ℝ) (y : Fin p → ℝ) :
    form (fun i j => ∑ k ∈ range N, U i k * U j k) y y = ∑ k : Fin N, (∑ i : Fin p, y i * U i k) ^ 2 := by
  rw [form_sum, sum_range]
  --> ⊢ ∑ i, form (fun i_1 j => U i_1 ↑i * U j ↑i) y y = ∑ k, (∑ i, y i * U ↑i ↑k) ^ 2
  exact sum_congr rfl fun k _ => form_outer (U · k) y

theorem form_diag (u : ℕ → ℝ) (y : Fin p → ℝ) :
    form (fun i j => if i = j then u i else 0) y y = ∑ i : Fin p, u i * y i ^ 2 := by
  simp only [form, Fin.val_inj, mul_ite, ite_mul, mul_zero, zero_mul, Fintype.sum_ite_eq]
  --> ⊢ ∑ x, y x * u ↑x * y x = ∑ i, u ↑i * y i ^ 2
  exact sum_congr rfl fun _ _ => by ring

theorem sum_lower {f : Fin p → Fin p → ℝ} (h : ∀ i j, f i j = f j i) :
    ∑ i : Fin p, ∑ j : Fin p, (if j.1 ≤ i then (if i.1 = j then 1 else 2) * f i j else 0)
      = ∑ i, ∑ j, f i j := by
  refine mul_left_cancel₀ two_ne_zero ?_
  --> ⊢ (2 * ∑ i, ∑ j, if ↑j ≤ ↑i then (if ↑i = ↑j then 1 else 2) * f i j else 0) = 2 * ∑ i, ∑ j, f i j
  rw [two_mul]
  --> ⊢ ((∑ i, …) + ∑ i, ∑ j, if ↑j ≤ ↑i then (if ↑i = ↑j then 1 else 2) * f i j else 0) = 2 * ∑ i, ∑ j, f i j
  nth_rw 1 [sum_comm]
  --> ⊢ ((∑ y, ∑ x, if ↑y ≤ ↑x then (if ↑x = ↑y then 1 else 2) * f x y else 0) + …) = 2 * ∑ i, ∑ j, f i j
  simp only [← sum_add_distrib, mul_sum]
  --> ⊢ ∑ x, ∑ x_1, ((if ↑x ≤ ↑x_1 then (if ↑x_1 = ↑x then 1 else 2) * f x_1 x else 0) + if ↑x_1 ≤ ↑x then (if ↑x = ↑x_1 then 1 else 2) * f x x_1 else 0) = ∑ x, ∑ i, 2 * f x i
  refine sum_congr rfl fun i _ => sum_congr rfl fun j _ => ?_
  --> i : Fin p;  x✝¹ : i ∈ univ;  j : Fin p;  x✝ : j ∈ univ
  --> ⊢ ((if ↑i ≤ ↑j then (if ↑j = ↑i then 1 else 2) * f j i else 0) + if ↑j ≤ ↑i then (if ↑i = ↑j then 1 else 2) * f i j else 0) = 2 * f i j
  rw [h j i]
  --> ⊢ ((if ↑i ≤ ↑j then (if ↑j = ↑i then 1 else 2) * f i j else 0) + …) = 2 * f i j
  split_ifs <;> first | omega | ring

theorem form_lower (h : ∀ i j, M i j = M j i) (y : Fin p → ℝ) :
    form (fun i j => if j ≤ i then (if i = j then 1 else 2) * M i j else 0) y y = form M y y := by
  refine .trans (sum_congr rfl fun i _ => sum_congr rfl fun j _ => ?_)
    (sum_lower fun i j => by rw [h]; /-> i j : Fin p  ⊢ y i * M ↑j ↑i * y j = y j * M ↑j ↑i * y i -/ ring)
  --> i : Fin p;  x✝¹ : i ∈ univ;  j : Fin p;  x✝ : j ∈ univ
  --> ⊢ y i * … ↑i ↑j * y j = if ↑j ≤ ↑i then (if ↑i = ↑j then 1 else 2) * (y i * M ↑i ↑j * y j) else 0
  dsimp only
  --> ⊢ (y i * if ↑j ≤ ↑i then (if ↑i = ↑j then 1 else 2) * M ↑i ↑j else 0) * y j = …
  split_ifs <;> ring

theorem Psd.nonneg (h : Psd N M) (y : Fin N → ℝ) : 0 ≤ form M y y := by
  simpa [sum_range, form] using h fun i => if h : i < N then y ⟨i, h⟩ else 0

theorem Psd.block
    (h : Psd (p + q) fun i j => if i < p then (if j < p then A i j else -2 * B i (j - p))
      else if j < p then 0 else C (i - p) (j - p)) (y : Fin p → ℝ) (z : Fin q → ℝ) :
    2 * form B y z ≤ form A y y + form C z z := by
  have e : 0 ≤ form A y y + form (fun i j => -2 * B i j) y z + form C z z := by
    refine (h.nonneg (Fin.append y z)).trans_eq ?_
    --> ⊢ form (fun i j => if i < p then if j < p then A i j else -2 * B i (j - p) else if j < p then 0 else C (i - p) (j - p)) (Fin.append y z) (Fin.append y z) = …
    rw [form, Fin.sum_univ_add]
    simp [form, Fin.sum_univ_add, sum_add_distrib]
  rw [form_const_mul] at e
  --> e : 0 ≤ form A y y + -2 * form B y z + form C z z
  linarith

/-- Half of a symmetric matrix is enough for the trace of its product with another. -/
theorem trace_lower {G H S : ℕ → ℕ → ℝ} (hG : ∀ i j, G i j = G j i) (hH : ∀ i j, H i j = H j i) :
    ∑ i ∈ range N, ∑ j ∈ range N, (∑ k ∈ range N, G i k * S k j)
        * ∑ k ∈ range (j + 1), (if k ≤ j then (if j = k then 1 else 2) * H j k else 0) * S i k
      = ∑ i : Fin N, ∑ j : Fin N, (∑ k : Fin N, G i k * S k j) * ∑ k : Fin N, S i k * H k j := by
  let W (j k : Fin N) := ∑ i : Fin N, (∑ l : Fin N, G i l * S l j) * S i k
  have hW (j k) : W j k = W k j := by
    simp only [W, sum_mul]
    --> ⊢ ∑ x, ∑ i, G ↑x ↑i * S ↑i ↑j * S ↑x ↑k = ∑ x, ∑ i, G ↑x ↑i * S ↑i ↑k * S ↑x ↑j
    rw [sum_comm]
    --> ⊢ ∑ y, ∑ x, G ↑x ↑y * S ↑y ↑j * S ↑x ↑k = ∑ x, ∑ i, G ↑x ↑i * S ↑i ↑k * S ↑x ↑j
    exact sum_congr rfl fun _ _ => sum_congr rfl fun _ _ => by rw [hG]; /-> x✝² : x✝³ ∈ univ;  x✝ : x✝¹ ∈ univ  ⊢ G ↑x✝³ ↑x✝¹ * S ↑x✝³ ↑j * S ↑x✝¹ ↑k = G ↑x✝³ ↑x✝¹ * S ↑x✝¹ ↑k * S ↑x✝³ ↑j -/ ring
  have key (T : Fin N → Fin N → ℝ) :
      ∑ i : Fin N, ∑ j : Fin N, (∑ k : Fin N, G i k * S k j) * ∑ k : Fin N, S i k * T j k
        = ∑ j, ∑ k, T j k * W j k := by
    rw [sum_comm]
    --> ⊢ ∑ y, ∑ x, (∑ k, G ↑x ↑k * S ↑k ↑y) * ∑ k, S ↑x ↑k * T y k = ∑ j, ∑ k, T j k * W j k
    refine sum_congr rfl fun j _ => ?_
    --> j : Fin N;  x✝ : j ∈ univ
    --> ⊢ ∑ x, (∑ k, G ↑x ↑k * S ↑k ↑j) * ∑ k, S ↑x ↑k * T j k = ∑ k, T j k * W j k
    simp only [W, mul_sum]
    --> ⊢ ∑ x, ∑ i, (∑ k, G ↑x ↑k * S ↑k ↑j) * (S ↑x ↑i * T j i) = ∑ x, ∑ i, T j x * ((∑ l, G ↑i ↑l * S ↑l ↑j) * S ↑i ↑x)
    rw [sum_comm]
    --> ⊢ ∑ y, ∑ x, (∑ k, G ↑x ↑k * S ↑k ↑j) * (S ↑x ↑y * T j y) = …
    exact sum_congr rfl fun _ _ => sum_congr rfl fun _ _ => by ring
  rw [key, ← sum_lower fun j k => by rw [hH, hW]]
  --> ⊢ … = ∑ i, ∑ j, if ↑j ≤ ↑i then (if ↑i = ↑j then 1 else 2) * (H ↑j ↑i * W i j) else 0
  simp only [← mul_assoc, ← ite_zero_mul]
  --> ⊢ ∑ x ∈ range N, ∑ x_1 ∈ range N, (∑ k ∈ range N, G x k * S k x_1) * ∑ x_2 ∈ range (x_1 + 1), (if x_2 ≤ x_1 then if x_1 = x_2 then 1 else 2 else 0) * H x_1 x_2 * S x x_2 = ∑ x, ∑ x_1, (if ↑x_1 ≤ ↑x then if ↑x = ↑x_1 then 1 else 2 else 0) * H ↑x_1 ↑x * W x x_1
  rw [← key, sum_range]
  --> ⊢ ∑ i, ∑ x ∈ range N, (∑ k ∈ range N, G (↑i) k * S k x) * ∑ x_1 ∈ range (x + 1), (if x_1 ≤ x then if x = x_1 then 1 else 2 else 0) * H x x_1 * S (↑i) x_1 = ∑ i, ∑ j, (∑ k, G ↑i ↑k * S ↑k ↑j) * ∑ k, S ↑i ↑k * ((if ↑k ≤ ↑j then if ↑j = ↑k then 1 else 2 else 0) * H ↑k ↑j)
  refine sum_congr rfl fun i _ => ?_
  --> i : Fin N;  x✝ : i ∈ univ
  --> ⊢ ∑ x ∈ range N, (∑ k ∈ range N, G (↑i) k * S k x) * ∑ x_1 ∈ range (x + 1), (if x_1 ≤ x then if x = x_1 then 1 else 2 else 0) * H x x_1 * S (↑i) x_1 = ∑ j, (∑ k, G ↑i ↑k * S ↑k ↑j) * ∑ k, S ↑i ↑k * ((if ↑k ≤ ↑j then if ↑j = ↑k then 1 else 2 else 0) * H ↑k ↑j)
  rw [sum_range]
  --> ⊢ ∑ i_1, (∑ k ∈ range N, G (↑i) k * S k ↑i_1) * ∑ x ∈ range (↑i_1 + 1), (if x ≤ ↑i_1 then if ↑i_1 = x then 1 else 2 else 0) * H (↑i_1) x * S (↑i) x = …
  refine sum_congr rfl fun j _ => ?_
  --> j : Fin N;  x✝ : j ∈ univ
  --> ⊢ (∑ k ∈ range N, G (↑i) k * S k ↑j) * ∑ x ∈ range (↑j + 1), (if x ≤ ↑j then if ↑j = x then 1 else 2 else 0) * H (↑j) x * S (↑i) x = …
  rw [sum_range, sum_cut j.2]
  --> ⊢ (∑ i_1, G ↑i ↑i_1 * S ↑i_1 ↑j) * ∑ k, … * H ↑j ↑k * S ↑i ↑k = (∑ k, G ↑i ↑k * S ↑k ↑j) * ∑ k, S ↑i ↑k * ((if ↑k ≤ ↑j then if ↑j = ↑k then 1 else 2 else 0) * H ↑k ↑j)
  · simp only [mul_comm (S i _), hH j]
  --> ⊢ ∀ k < N, (↑j).succ ≤ k → (if k ≤ ↑j then if ↑j = k then 1 else 2 else 0) * H (↑j) k * S (↑i) k = 0
  · intro k _ h
    --> k : ℕ;  a✝ : k < N;  h : (↑j).succ ≤ k
    rw [if_neg (Nat.not_le.2 h), zero_mul, zero_mul]

end Front.Hand
end

section -- Hand.Glue
/-! The numerical facts are the hypotheses of `Cert.abs_value_sub_le`. -/

namespace Front.Hand

open Numerics Cert Matrix Finset

noncomputable section

variable [NeZero n] [NeZero m]

/-! ### The corrector -/

@[simps] def autoF : Auto (Fin n) :=
  ⟨0, (Falpha ·), fun a => .of (FA a.toNat · ·), fun a => .of (FX a.toNat · ·)⟩

theorem R_eq (a b : Bool) (i j : Fin n) : autoF.R a b i j = Rt a.toNat b.toNat j i := by
  cases a <;> cases b <;>
    simp [Auto.R, Rt, FHt, FE, FEt, FAt, FXt, mul_apply, sum_range, mul_sub, sub_mul] <;> ring

theorem r_eq (b : Bool) (j : Fin n) : autoF.r v b j = Fr b.toNat j := by
  cases b <;>
    simp [Auto.r, Fr, alphaA, FAt, FXt, vecMul, dotProduct, sum_range, Pi.single_apply]

theorem dL_eq (a : Bool) (y : Fin n → ℝ) :
    autoF.dL (kappa ·.toNat) (Numerics.sigma ·) a y = form (DL a.toNat) y y := by
  unfold DL twice
  --> ⊢ … = form (fun i j => if j ≤ i then (if i = j then 1 else 2) * ((if i = j then kappa a.toNat * sigma i ^ 2 else 0) - ∑ k ∈ range n, Asigma a.toNat i k * Asigma a.toNat j k) else 0) y y
  rw [form_lower fun i j => by simp +contextual only [eq_comm (a := j), mul_comm], form_sub,
    form_diag, form_gram]
  --> ⊢ … = ∑ i, kappa a.toNat * sigma ↑i ^ 2 * y i ^ 2 - ∑ k, (∑ i, y i * Asigma a.toNat ↑i ↑k) ^ 2
  simp only [Auto.dL, qL, Asigma, mul_sum, ← mul_assoc, ← sum_mul, mul_pow]
  --> ⊢ ∑ x, kappa a.toNat * sigma ↑x ^ 2 * y x ^ 2 - ∑ x, sigma ↑x ^ 2 * (y ᵥ* autoF.A a) x ^ 2 = … - ∑ x, (∑ i, y i * FA a.toNat ↑i ↑x) ^ 2 * sigma ↑x ^ 2
  exact congrArg _ (sum_congr rfl fun _ _ => mul_comm _ _)

theorem dR_eq (b : Bool) (z : Fin n → ℝ) :
    autoF.dR (kappa ·.toNat) b z = form (DR b.toNat) z z := by
  have e (x : Fin n → ℝ) : qR 0 x = 2 * x 0 ^ 2 - ∑ i, x i ^ 2 := by
    rw [eq_sub_iff_add_eq, qR, ← sum_add_distrib, Fintype.sum_eq_single 0] <;>
      simp +contextual [two_mul]
  unfold DR twice
  --> ⊢ … = form (fun i j => if j ≤ i then (if i = j then 1 else 2) * (2 * (FA b.toNat 0 i * FA b.toNat 0 j) - ∑ k ∈ range n, FAt b.toNat i k * FAt b.toNat j k - if i = j then kappa b.toNat * if i = 0 then 1 else -1 else 0) else 0) z z
  rw [form_lower fun i j => by simp +contextual only [eq_comm (a := j), mul_comm], form_sub,
    form_sub, form_diag, form_gram, form_const_mul, form_outer, Auto.dR, autoF_o, e]
  --> ⊢ 2 * (autoF.A b *ᵥ z) 0 ^ 2 - ∑ i, (autoF.A b *ᵥ z) i ^ 2 - kappa b.toNat * qR 0 z = 2 * (∑ i, z i * FA b.toNat 0 ↑i) ^ 2 - ∑ k, (∑ i, z i * FAt b.toNat ↑i ↑k) ^ 2 - ∑ i, (kappa b.toNat * if ↑i = 0 then 1 else -1) * z i ^ 2
  simp only [qR, mul_sum, mul_assoc, mul_comm (z _), Fin.val_eq_zero_iff]
  --> ⊢ … - ∑ i, kappa b.toNat * ((if i = 0 then 1 else -1) * z i ^ 2) = 2 * (∑ x, FA b.toNat 0 ↑x * z x) ^ 2 - ∑ x, (∑ x_1, FAt b.toNat ↑x_1 ↑x * z x_1) ^ 2 - ∑ x, kappa b.toNat * ((if x = 0 then 1 else -1) * z x ^ 2)
  rfl

theorem pair_of_psd {a b : Bool} (h : Psd (n + n) (pairEntry a.toNat b.toNat)) (y z : Fin n → ℝ)
    (hy : y 0 = 0) : 2 * (y ⬝ᵥ autoF.R a b *ᵥ z) ≤
      eps * (autoF.dL (kappa ·.toNat) (Numerics.sigma ·) a y + autoF.dR (kappa ·.toNat) b z) := by
  rw [form_eq (M := fun i j => Rt a.toNat b.toNat j i) (R_eq a b), dL_eq, dR_eq]
  --> ⊢ 2 * form (fun i j => Rt a.toNat b.toNat j i) y z ≤ eps * (form (DL a.toNat) y y + form (DR b.toNat) z z)
  refine (Psd.block (B := fun i j => Rt a.toNat b.toNat j i) (C := fun i j => eps * DR b.toNat i j)
    h y z).trans_eq ?_
  --> ⊢ form (fun i j => eps * DL a.toNat i j + if i = 0 ∧ j = 0 then 1 else 0) y y + form (fun i j => eps * DR b.toNat i j) z z = …
  rw [form_add, form_const_mul, form_const_mul, mul_add, add_left_inj, add_eq_left]
  --> ⊢ form (fun i j => if i = 0 ∧ j = 0 then 1 else 0) y y = 0
  simp [form, ite_and, hy]

theorem edge_of_psd {b : Bool} (h : Psd (1 + n) (edgeEntry b.toNat)) (t : ℝ) (z : Fin n → ℝ) :
    2 * t * (autoF.r v b ⬝ᵥ z) ≤
      eps * ((1 - qL (fun i : Fin n => Numerics.sigma i) autoF.α) * t ^ 2
        + autoF.dR (kappa ·.toNat) b z) := by
  convert Psd.block (B := fun _ => Fr b.toNat) (C := fun i j => eps * DR b.toNat i j)
    h (fun _ => t) z using 1
  --> ⊢ 2 * t * autoF.r v b ⬝ᵥ z = 2 * form (fun x => Fr b.toNat) (fun x => t) z
  · simp [form, dotProduct, r_eq, mul_sum, mul_assoc]
  --> ⊢ … = (form (fun i j => eps * room) (fun x => t) fun x => t) + form (fun i j => eps * DR b.toNat i j) z z
  · rw [form_const_mul, form_const_mul, dR_eq, mul_add]
    --> ⊢ eps * (… * t ^ 2) + eps * form (DR b.toNat) z z = (eps * form (fun i j => room) (fun x => t) fun x => t) + eps * form (DR b.toNat) z z
    congr 2
    --> ⊢ (1 - qL (fun i => sigma ↑i) autoF.α) * t ^ 2 = form (fun i j => room) (fun x => t) fun x => t
    simp [form, room, qL, sum_range]
    --> ⊢ (1 - ∑ x, sigma ↑x ^ 2 * Falpha ↑x ^ 2) * t ^ 2 = t * (1 - ∑ x, sigma ↑x ^ 2 * Falpha ↑x ^ 2) * t
    ring

/-! ### The stationary law -/

@[simps] def autoP : Auto (Fin m) :=
  ⟨0, (Palpha ·), fun a => .of (PA a.toNat · ·), fun a => .of (PX a.toNat · ·)⟩

theorem B_eq (a : Bool) (i j : Fin m) : autoP.B a i j = PB a.toNat i j := by
  simp [Auto.B, PB]

theorem S_eq (a b : Bool) (i j : Fin m) : autoP.S a b i j = PS a.toNat b.toNat i j := by
  cases a <;> cases b <;> simp [Auto.S, PS, BB, PBt, PXt, mul_apply, sum_range, B_eq]

theorem s_eq (b : Bool) (j : Fin m) : autoP.s b j = Ps b.toNat j := by
  cases b <;> simp [Auto.s, Ps, alphaB, PBt, PXt, vecMul, dotProduct, sum_range, B_eq]

/-! ### The Gramians -/

structure Side (s : ℕ) : Prop where
  pos : 0 < states s
  shape : ∀ q < states s,
    (∀ a < 2, 0 < after s q a ∧ after s q a < states s ∧ letter (slot s (after s q a)) = 2 * s + a
      ∧ 0 < weight s q a ∧ ∀ b < 2, 0 < closing s a b q) ∧ 0 < mass s q
    ∧ (if q = 0 then 1 else 0) + ∑ a ∈ range 2, ∑ p ∈ range (states s),
      (if after s p a = q then mass s p * weight s p a * zw a ^ 2 else 0) ≤ mass s q
  psd : ∀ q < states s - 1, Psd m fun i j => if j ≤ i then twice i j *
    (∑ k ∈ range (j + 1), GK (slot s (q + 1)) i k * GK (slot s (q + 1)) j k
      - ∑ a ∈ range 2, ∑ p ∈ range (states s),
        if after s p a = q + 1 then GG s p i j / weight s p a else 0) else 0

variable {s : ℕ}

@[simps] def Side.gram (h : Side s) : Gram (Fin m) (Fin (states s)) where
  q0 := ⟨0, h.pos⟩
  next q a := ⟨after s q a.toNat, ((h.shape q q.2).1 _ a.toNat_lt).2.1⟩
  wt q a := weight s q a.toNat
  c a b q := (closing s a.toNat b.toNat q)⁻¹
  m q := mass s q
  G q := .of (GG s q · ·)

theorem zl_eq (a : Bool) : zl a = zw a.toNat := by cases a <;> simp [zl, zw, zz]

theorem GG_symm (s q i j : ℕ) : GG s q i j = GG s q j i := by
  simp only [GG, mul_comm, max_comm, min_comm]

theorem MK_eq (u i k : ℕ) : MK u i k = ∑ j : Fin m, GM (letter u) i j * GK u j k :=
  sum_shift (f := fun j => GM (letter u) i j * GK u j k) fun j h => by simp [GK, h.not_ge]

theorem form_GG (s q : ℕ) (y : Fin m → ℝ) : form (GG s q) y y =
    if q = 0 then (∑ i : Fin m, y i * origin s i) ^ 2
    else ∑ k : Fin m, (∑ i : Fin m, y i * MK (slot s q) i k) ^ 2 := by
  unfold GG
  --> ⊢ form (fun i j => if q = 0 then origin s i * origin s j else MKKM (slot s q) (max i j) (min i j)) y y = …
  split_ifs
  --> h✝ : q = 0  ⊢ form (fun i j => origin s i * origin s j) y y = (∑ i, y i * origin s ↑i) ^ 2
  · exact form_outer _ _
  --> h✝ : ¬q = 0
  --> ⊢ form (fun i j => MKKM (slot s q) (max i j) (min i j)) y y = ∑ k, (∑ i, y i * MK (slot s q) ↑i ↑k) ^ 2
  · rw [← form_gram]
    --> ⊢ … = form (fun i j => ∑ k ∈ range m, MK (slot s q) i k * MK (slot s q) j k) y y
    congr with i j
    --> i j : ℕ  ⊢ MKKM (slot s q) (max i j) (min i j) = ∑ k ∈ range m, MK (slot s q) i k * MK (slot s q) j k
    rcases le_total i j with h | h <;> simp [MKKM, h, mul_comm]

theorem Side.quad_eq (h : Side s) (q y) : quad (h.gram.G q) y = form (GG s q) y y :=
  form_eq (T := h.gram.G q) (M := GG s q) (fun _ _ => rfl) y y

theorem Side.incoming (h : Side s) {q : ℕ} (h0 : q ≠ 0) (hq : q < states s) (x : Fin m → ℝ) :
    ∑ a : Bool, ∑ p : Fin (states s),
        (if after s p a.toNat = q then form (GG s p) x x / weight s p a.toNat else 0)
      ≤ ∑ k : Fin m, (∑ i : Fin m, x i * GK (slot s q) i k) ^ 2 := by
  obtain ⟨q, rfl⟩ := Nat.exists_eq_add_one_of_ne_zero h0
  --> h0 : q + 1 ≠ 0;  hq : q + 1 < states s
  --> ⊢ (∑ a, ∑ p, if after s (↑p) a.toNat = q + 1 then … else 0) ≤ ∑ k, (∑ i, x i * GK (slot s (q + 1)) ↑i ↑k) ^ 2
  rw [← sub_nonneg]
  --> ⊢ 0 ≤ … - ∑ a, ∑ p, if after s (↑p) a.toNat = q + 1 then form (GG s ↑p) x x / weight s (↑p) a.toNat else 0
  refine ((h.psd q (by omega)).nonneg x).trans_eq (.trans ?_ ((form_lower (M := fun i j =>
    ∑ k ∈ range m, GK (slot s (q + 1)) i k * GK (slot s (q + 1)) j k
      - ∑ a ∈ range 2, ∑ p ∈ range (states s),
        if after s p a = q + 1 then GG s p i j / weight s p a else 0) (fun i j => ?_) x).trans ?_))
  · refine sum_congr rfl fun i _ => sum_congr rfl fun j _ => ?_
    --> i : Fin m;  x✝¹ : i ∈ univ;  j : Fin m;  x✝ : j ∈ univ  ⊢ (long)
    dsimp only
    rw [sum_cut j.2 fun k _ h => by simp [GK, show ¬k ≤ j by omega], sum_range (n := m)]
    rfl
  --> i j : ℕ
  --> ⊢ (∑ k ∈ range m, GK (slot s (q + 1)) i k * GK (slot s (q + 1)) j k - ∑ a ∈ range 2, ∑ p ∈ range (states s), if after s p a = q + 1 then GG s p i j / weight s p a else 0) = ∑ k ∈ range m, GK (slot s (q + 1)) j k * GK (slot s (q + 1)) i k - ∑ a ∈ range 2, ∑ p ∈ range (states s), if after s p a = q + 1 then GG s p j i / weight s p a else 0
  · simp only [mul_comm, GG_symm s _ i j]
  --> ⊢ form (fun i j => ∑ k ∈ range m, GK (slot s (q + 1)) i k * GK (slot s (q + 1)) j k - ∑ a ∈ range 2, ∑ p ∈ range (states s), if after s p a = q + 1 then GG s p i j / weight s p a else 0) x x = …
  · rw [form_sub, form_gram, form_sum, sum_two]
    --> ⊢ … - ∑ a, form (fun i j => ∑ p ∈ range (states s), if after s p a.toNat = q + 1 then GG s p i j / weight s p a.toNat else 0) x x = ∑ k, (∑ i, x i * GK (slot s (q + 1)) ↑i ↑k) ^ 2 - …
    simp only [form_sum, form_ite, form_div, sum_range]

theorem Side.valid (h : Side s) {M : Bool → Matrix (Fin m) (Fin m) ℝ} {e : Fin m → ℝ}
    (hM : ∀ a i j, M a i j = GM (2 * s + a.toNat) i j) (he : ∀ i, e i = origin s i) :
    h.gram.Valid M e := by
  have edge (q : Fin (states s)) (a : Bool) := (h.shape q q.2).1 _ a.toNat_lt
  --> edge : ∀ (q : Fin (states s)) (a : Bool), 0 < after s (↑q) a.toNat ∧ after s (↑q) a.toNat < states s ∧ letter (slot s (after s (↑q) a.toNat)) = 2 * s + a.toNat ∧ 0 < weight s (↑q) a.toNat ∧ ∀ b < 2, 0 < closing s a.toNat b ↑q
  refine ⟨fun q a => (edge q a).2.2.2.1, fun a b q => inv_pos.2 ((edge q a).2.2.2.2 _ b.toNat_lt),
    fun q => (h.shape q q.2).2.1, fun q => ?_, fun q i j => GG_symm .., fun q y => ?_, fun q y => ?_⟩
  --> q : Fin (states s)
  --> ⊢ ((if q = h.gram.q0 then 1 else 0) + ∑ a, ∑ q_1, if h.gram.next q_1 a = q then h.gram.m q_1 * h.gram.wt q_1 a * zl a ^ 2 else 0) ≤ h.gram.m q
  · have := (h.shape q q.2).2.2
    --> this : ((if ↑q = 0 then 1 else 0) + ∑ a ∈ range 2, ∑ p ∈ range (states s), if after s p a = ↑q then mass s p * weight s p a * zw a ^ 2 else 0) ≤ mass s ↑q
    rw [sum_two] at this
    --> this : ((if ↑q = 0 then 1 else 0) + ∑ a, ∑ p ∈ range (states s), if after s p a.toNat = ↑q then mass s p * weight s p a.toNat * zw a.toNat ^ 2 else 0) ≤ mass s ↑q
    simpa only [Side.gram, Fin.ext_iff, zl_eq, sum_range] using this
  --> q : Fin (states s);  y : Fin m → ℝ  ⊢ 0 ≤ quad (h.gram.G q) y
  · rw [h.quad_eq, form_GG]
    --> ⊢ 0 ≤ if ↑q = 0 then (∑ i, y i * origin s ↑i) ^ 2 else ∑ k, (∑ i, y i * MK (slot s ↑q) ↑i ↑k) ^ 2
    positivity
  --> q : Fin (states s);  y : Fin m → ℝ
  --> ⊢ ((if q = h.gram.q0 then (y ⬝ᵥ e) ^ 2 else 0) + ∑ a, ∑ q_1, if h.gram.next q_1 a = q then quad (h.gram.G q_1) (y ᵥ* M a) / h.gram.wt q_1 a else 0) ≤ quad (h.gram.G q) y
  · simp only [h.quad_eq]
    --> ⊢ (… + ∑ x, ∑ x_1, if h.gram.next x_1 x = q then form (GG s ↑x_1) (y ᵥ* M x) (y ᵥ* M x) / h.gram.wt x_1 x else 0) ≤ form (GG s ↑q) y y
    rw [form_GG s q]
    --> ⊢ … ≤ if ↑q = 0 then (∑ i, y i * origin s ↑i) ^ 2 else ∑ k, (∑ i, y i * MK (slot s ↑q) ↑i ↑k) ^ 2
    simp only [Side.gram, Fin.ext_iff]
    --> ⊢ ((if ↑q = 0 then (y ⬝ᵥ e) ^ 2 else 0) + ∑ x, ∑ x_1, if after s (↑x_1) x.toNat = ↑q then … / weight s (↑x_1) x.toNat else 0) ≤ …
    split_ifs with hq
    --> hq : ↑q = 0  ⊢ ((y ⬝ᵥ e) ^ 2 + …) ≤ (∑ i, y i * origin s ↑i) ^ 2
    · simp [hq, fun q a => (edge q a).1.ne', dotProduct, he]
    --> hq : ¬↑q = 0
    --> ⊢ (0 + ∑ x, ∑ x_1, if after s (↑x_1) x.toNat = ↑q then form (GG s ↑x_1) (y ᵥ* M x) (y ᵥ* M x) / weight s (↑x_1) x.toNat else 0) ≤ ∑ k, (∑ i, y i * MK (slot s ↑q) ↑i ↑k) ^ 2
    · rw [zero_add]
      --> ⊢ (∑ x, ∑ x_1, if after s (↑x_1) x.toNat = ↑q then form (GG s ↑x_1) (y ᵥ* M x) (y ᵥ* M x) / weight s (↑x_1) x.toNat else 0) ≤ ∑ k, (∑ i, y i * MK (slot s ↑q) ↑i ↑k) ^ 2
      convert h.incoming hq q.2 fun j => ∑ i : Fin m, y i * GM (letter (slot s q)) i j using 3 with a _ p _
      --> a : Bool;  a✝¹ : a ∈ univ;  p : Fin (states s);  a✝ : p ∈ univ
      --> ⊢ (if after s (↑p) a.toNat = ↑q then form (GG s ↑p) (y ᵥ* M a) (y ᵥ* M a) / weight s (↑p) a.toNat else 0) = if after s (↑p) a.toNat = ↑q then (form (GG s ↑p) (fun j => ∑ i, y i * GM (letter (slot s ↑q)) ↑i ↑j) fun j => ∑ i, y i * GM (letter (slot s ↑q)) ↑i ↑j) / weight s (↑p) a.toNat else 0
      · refine ite_congr rfl (fun hp => ?_) fun _ => rfl
        --> hp : after s (↑p) a.toNat = ↑q
        --> ⊢ form (GG s ↑p) (y ᵥ* M a) (y ᵥ* M a) / weight s (↑p) a.toNat = (form (GG s ↑p) (fun j => ∑ i, y i * GM (letter (slot s ↑q)) ↑i ↑j) fun j => ∑ i, y i * GM (letter (slot s ↑q)) ↑i ↑j) / weight s (↑p) a.toNat
        simp only [← hp, (edge p a).2.2.1, ← hM]
        --> ⊢ … = (form (GG s ↑p) (fun j => ∑ x, y x * M a x j) fun j => ∑ x, y x * M a x j) / weight s (↑p) a.toNat
        rfl
      --> x✝ : Fin m;  a✝ : x✝ ∈ univ
      --> ⊢ ∑ i, y i * MK (slot s ↑q) ↑i ↑x✝ = ∑ i, (∑ i_1, y i_1 * GM (letter (slot s ↑q)) ↑i_1 ↑i) * GK (slot s ↑q) ↑i ↑x✝
      · simp only [MK_eq, mul_sum, sum_mul, mul_assoc]
        --> ⊢ ∑ x, ∑ i, y x * (GM (letter (slot s ↑q)) ↑x ↑i * GK (slot s ↑q) ↑i ↑x✝) = ∑ x, ∑ x_1, y x_1 * (GM (letter (slot s ↑q)) ↑x_1 ↑x * GK (slot s ↑q) ↑x ↑x✝)
        exact sum_comm

theorem Side.Gc_eq (h : Side s) (a b : Bool) (i j : Fin m) :
    h.gram.Gc a b i j = closedG s a.toNat b.toNat i j := by
  simp [Gram.Gc, closedG, sum_range]

theorem Side.mc_eq (h : Side s) (a b : Bool) : h.gram.mc a b = closedMass s a.toNat b.toNat := by
  simp [Gram.mc, closedMass, sum_range, div_eq_mul_inv]

theorem closedG_symm (s a b i j : ℕ) : closedG s a b i j = closedG s a b j i := by
  simp only [closedG, GG_symm s _ i j]

theorem delta_eq (hl : Side 0) (hr : Side 1) : autoP.delta hl.gram hr.gram = delta := by
  have e1 (b) : quad (hr.gram.Gc true b) (autoP.s b) = edgeForm b.toNat := by
    simp [quad, form_eq (hr.Gc_eq true b), form, edgeForm, sum_range, s_eq]
  have e2 (a b) : frobenius a b = _ :=
    trace_lower (S := PS a b) (closedG_symm 0 a b) (closedG_symm 1 a b)
  --> e2 : ∀ (a b : ℕ), Numerics.frobenius a b = ∑ i, ∑ j, (∑ k, closedG 0 a b ↑i ↑k * PS a b ↑k ↑j) * ∑ k, PS a b ↑i ↑k * closedG 1 a b ↑k ↑j
  simp only [Auto.delta, delta, sum_two, e1, e2, zl_eq, Side.mc_eq, mul_apply, Side.Gc_eq, S_eq,
    Bool.toNat_true]

/-! ### The multipliers -/

def lam : Matrix (Fin m) (Fin n) ℝ := .of fun i j => if j < nl then Lamt j i else 0

def gam : Matrix (Fin m) (Fin n) ℝ := .of (Gam · ·)

theorem size_eq (hr : Side 1) (i : Fin m) : hr.gram.size i = size i := by
  simp [Gram.size, size, Side.mc_eq, Side.Gc_eq]

theorem massBound_eq (hr : Side 1) : massBound autoP hr.gram (ell ·) = total := by
  have e (j) : rho1 autoP (ell ·) j = res1 j := by
    rw [res1, sum_two]
    --> ⊢ rho1 autoP (fun x => ell ↑x) j = Palpha ↑j + ∑ a, ∑ k ∈ range m, ell k * PBt a.toNat (↑j) k - ell ↑j
    simp [rho1, vecMul, dotProduct, B_eq, PBt, sum_range]
  simp [massBound, Numerics.total, sum_range, e, size_eq]

theorem BLam_eq (a : Bool) (i : Fin m) (f : ℕ → ℝ) :
    ∑ k ∈ range nl, BLam a.toNat i k * f k = ∑ k, ((autoP.B a)ᵀ * lam) i k * f k := by
  rw [← sum_ite_of_true (p := (· < nl)) (fun _ => mem_range.1) _ fun _ => 0,
    sum_cut (p := nl) (min_le_left _ _) fun k _ h => if_neg h.not_gt]
  --> ⊢ (∑ k, if ↑k < nl then BLam a.toNat ↑i ↑k * f ↑k else 0) = ∑ k, ((autoP.B a)ᵀ * lam) i k * f ↑k
  refine sum_congr rfl fun k _ => ?_
  --> k : Fin n;  x✝ : k ∈ univ
  --> ⊢ (if ↑k < nl then BLam a.toNat ↑i ↑k * f ↑k else 0) = ((autoP.B a)ᵀ * lam) i k * f ↑k
  rw [BLam, sum_cut (min_le_left _ _) fun l _ _ => by rw [Lamt, if_neg (by omega), mul_zero]]
  --> ⊢ (if ↑k < nl then (∑ k_1, PBt a.toNat ↑i ↑k_1 * Lamt ↑k ↑k_1) * f ↑k else 0) = ((autoP.B a)ᵀ * lam) i k * f ↑k
  simp [mul_apply, lam, B_eq, PBt]

theorem rhoM_eq (i : Fin m) (j : Fin n) : rhoM autoF autoP lam i j = resM i j := by
  simp only [resM, sum_two, BLam_eq, rhoM, Matrix.sub_apply, Matrix.add_apply, Matrix.sum_apply]
  --> ⊢ vecMulVec autoP.α autoF.α i j + ∑ c, ((autoP.B c)ᵀ * lam * autoF.A c) i j - lam i j = Palpha ↑i * Falpha ↑j + ∑ x, ∑ k, ((autoP.B x)ᵀ * lam) i k * FAt x.toNat ↑j ↑k - if ↑j < nl then Lamt ↑j ↑i else 0
  rfl

theorem rhoN_eq (i : Fin m) (j : Fin n) : rhoN autoF autoP v lam gam i j = resN i j := by
  simp only [resN, sum_two, rhoN, Matrix.sub_apply, Matrix.sum_apply, sum_range (n := m)]
  --> ⊢ ∑ c, ((autoP.B c)ᵀ * (vecMulVec autoP.α (autoF.r v c) + ∑ a, (autoP.B a)ᵀ * lam * autoF.R a c + gam * autoF.A c)) i j - gam i j = ∑ a, ∑ i_1, PBt a.toNat ↑i ↑i_1 * Nt a.toNat ↑j ↑i_1 - Gam ↑i ↑j
  refine congrArg₂ _ (sum_congr rfl fun b _ => ?_) rfl
  --> b : Bool;  x✝ : b ∈ univ
  --> ⊢ ((autoP.B b)ᵀ * (vecMulVec autoP.α (autoF.r v b) + ∑ a, (autoP.B a)ᵀ * lam * autoF.R a b + gam * autoF.A b)) i j = ∑ i_1, PBt b.toNat ↑i ↑i_1 * Nt b.toNat ↑j ↑i_1
  rw [Matrix.mul_apply]
  --> ⊢ ∑ j_1, (autoP.B b)ᵀ i j_1 * … j_1 j = …
  refine sum_congr rfl fun k _ => congrArg₂ _ (B_eq b k i) ?_
  --> k : Fin m;  x✝ : k ∈ univ  ⊢ … k j = Nt b.toNat ↑j ↑k
  rw [Nt, sum_two, sum_cut (min_le_left n (width 6 k)) fun l _ _ => by
    --> l : ℕ;  x✝¹ : l < n;  x✝ : min n (width 6 ↑k) ≤ l  ⊢ Gam (↑k) l * FAt b.toNat (↑j) l = 0
    rw [Gam, if_neg (by omega), zero_mul]]
  --> ⊢ … = Palpha ↑k * Fr b.toNat ↑j + ∑ a, ∑ k_1 ∈ range nl, BLam a.toNat (↑k) k_1 * Rt a.toNat b.toNat (↑j) k_1 + ∑ k_1, Gam ↑k ↑k_1 * FAt b.toNat ↑j ↑k_1
  simp only [BLam_eq, ← R_eq, ← r_eq, Matrix.add_apply, Matrix.sum_apply]
  --> ⊢ vecMulVec autoP.α (autoF.r v b) k j + ∑ c, ((autoP.B c)ᵀ * lam * autoF.R c b) k j + (gam * autoF.A b) k j = Palpha ↑k * autoF.r v b j + ∑ x, ∑ x_1, ((autoP.B x)ᵀ * lam) k x_1 * autoF.R x b x_1 j + …
  rfl

theorem pairBound_eq (hr : Side 1) :
    pairBound autoF (Numerics.sigma ·) v eps autoP hr.gram lam gam = pairM + pairN := by
  rw [pairM, pairN, ← sum_add_distrib]
  --> ⊢ … = ∑ x ∈ range m, ((if x = 0 then 0 else size x * ∑ j ∈ range n, |resM x j| * (eps * |sigma j|)) + if x = 0 then |resN x 0| else size x * ∑ j ∈ range n, |resN x j|)
  simp [pairBound, sum_range, rhoM_eq, rhoN_eq, size_eq, ite_add_ite, sum_add_distrib, mul_add]

end

theorem bound (h : Facts) : |value - v| ≤ err := by
  obtain ⟨⟨hn, hm⟩, ⟨f1, f2, f3, f4, f5, f6, f7⟩, p, g1, g2, edge, pair, g3, ⟨herr, h⟩, -⟩ := h
  --> hn : 0 < n;  hm : 0 < m;  f1 : ∀ a < 2, ∀ j < n, FA a 0 j = if j = 0 then 1 else 0
  --> f2 : ∀ i < n, FA 1 i 0 = if i = 0 then 1 else 0;  f3 : ∀ a < 2, ∀ j < n, FX a 0 j = 0
  --> f4 : ∀ i < n, FX 1 i 0 = 0;  f5 : ∀ a < 2, 0 < kappa a ∧ kappa a ≤ 1;  f6 : sigma 0 = 0;  f7 : 0 < eps
  --> p : ∀ a < 2, ∀ j < m, PA a 0 j = 0 ∧ PX a 0 j = 0;  g1 : ∀ s < 2, 0 < states s
  --> g2 : ∀ s < 2, ∀ q < states s, (∀ a < 2, 0 < after s q a ∧ after s q a < states s ∧ letter (slot s (after s q a)) = 2 * s + a ∧ 0 < weight s q a ∧ ∀ b < 2, 0 < closing s a b q) ∧ 0 < mass s q ∧ ((if q = 0 then 1 else 0) + ∑ a ∈ range 2, ∑ p ∈ range (states s), if after s p a = q then mass s p * weight s p a * zw a ^ 2 else 0) ≤ mass s q
  --> edge : ∀ b < 2, psd (1 + n) fun i j => edgeEntry b i j
  --> pair : ∀ a < 2, ∀ b < 2, psd (n + n) fun i j => pairEntry a b i j
  --> g3 : ∀ s < 2, ∀ q < states s - 1, psd m fun i j => if j ≤ i then twice i j * slack s (q + 1) i j else 0
  --> herr : 0 < err;  h : pairM + pairN + 45 * delta * (eps + err) < err * total
  have := NeZero.of_pos hn
  --> this : NeZero n
  have := NeZero.of_pos hm
  --> this : NeZero m
  have side (s) (hs : s < 2) : Side s := ⟨g1 s hs, g2 s hs, g3 s hs⟩
  have hl := side 0 two_pos
  --> hl : Side 0
  have hr := side 1 one_lt_two
  --> hr : Side 1
  rw [← pairBound_eq hr, ← delta_eq hl hr, ← massBound_eq hr] at h
  --> h : pairBound autoF (fun x => sigma ↑x) v eps autoP hr.gram lam gam + 45 * autoP.delta hl.gram hr.gram * (eps + err) < err * massBound autoP hr.gram fun x => ell ↑x
  refine abs_value_sub_le (κ := (kappa ·.toNat)) _ _ _ ?_ ?_ herr h
  --> ⊢ SupCert autoF (fun x => kappa x.toNat) (fun x => sigma ↑x) v eps
  · exact ⟨fun a j => by simpa using f1 _ a.toNat_lt j j.2, fun i => by simpa using f2 i i.2,
      fun a j => f3 _ a.toNat_lt j j.2, fun i => f4 i i.2, fun a => (f5 _ a.toNat_lt).1,
      fun a => (f5 _ a.toNat_lt).2, f6, f7, fun a b => pair_of_psd (pair _ a.toNat_lt _ b.toNat_lt),
      fun b => edge_of_psd (edge _ b.toNat_lt)⟩
  --> ⊢ SumCert autoP hl.gram hr.gram
  · exact ⟨fun a j => (p _ a.toNat_lt j j.2).1, fun a j => (p _ a.toNat_lt j j.2).2,
      hl.valid (fun a i j => by cases a <;> simp [GM]) fun i => by simp [origin],
      hr.valid (fun a i j => by cases a <;> simp [GM]) fun i => by simp [origin, Pi.single_apply]⟩

end Front.Hand
end

section -- Hand.Lower
end

section -- Hand.Upper
end

section -- Link.Exact
/-! The stationary law solves the linear system. -/

namespace Fock.Link

open Finset Front

/-- Whether `η` starts with `w` and then a hole. -/
def cyl : Word → Cfg → ℝ
  | [], η => two 1 0 (η 0)
  | a :: w, η => two 0 1 (η 0 == a) * cyl w (tail η)

theorem local_cyl (w : Word) : Local (w.length + 1) (cyl w) := by
  induction w with
  --> ⊢ Local ([].length + 1) (cyl [])
  | nil => exact Local.coord Nat.one_pos (two 1 0)
  --> a : Bool;  w : List Bool;  ih : Local (w.length + 1) (cyl w)
  --> ⊢ Local ((a :: w).length + 1) (cyl (a :: w))
  | cons a w ih => exact (Local.coord (Nat.succ_pos _) fun b => two 0 1 (b == a)).mul ih.comp_tail

theorem cyl_nonneg (w : Word) (η : Cfg) : 0 ≤ cyl w η := by
  induction w generalizing η with
  --> ⊢ 0 ≤ cyl [] η
  | nil => unfold cyl; /-> ⊢ 0 ≤ two 1 0 (η 0) -/ cases η 0 <;> simp
  --> a : Bool;  w : List Bool;  ih : ∀ (η : Cfg), 0 ≤ cyl w η  ⊢ 0 ≤ cyl (a :: w) η
  | cons a w ih => exact mul_nonneg (by cases η 0 == a <;> simp) (ih _)

theorem sum_cyl_le (n : ℕ) (η : Cfg) : ∑ w ∈ words n, cyl w η ≤ 1 := by
  induction n generalizing η with
  --> ⊢ ∑ w ∈ words 0, cyl w η ≤ 1
  | zero => cases h : η 0 <;> simp [cyl, h]
  --> ih : ∀ (η : Cfg), ∑ w ∈ words n, cyl w η ≤ 1  ⊢ ∑ w ∈ words (n + 1), cyl w η ≤ 1
  | succ n ih => cases h : η 0 <;> simp [sum_words_succ, cyl, h, ih]

theorem inner_cyl (w : Word) (η : Cfg) :
    ∑ i ∈ range (w.length + 1), (24 * (cyl w (swp i η) - cyl w η) + (cyl w (spr i η) - cyl w η))
      = op.inner (cyl · η) w - if w = [] then 25 * cyl [] η else 0 := by
  induction w generalizing η with
  --> ⊢ ∑ i ∈ range ([].length + 1), (24 * (cyl [] (swp i η) - cyl [] η) + (cyl [] (spr i η) - cyl [] η)) = op.inner (fun x => cyl x η) [] - if [] = [] then 25 * cyl [] η else 0
  | nil => cases h : η 0 <;> cases h' : η 1 <;> norm_num [cyl, Op.inner, op, h, h']
  | cons a w ih =>
    --> a : Bool;  w : List Bool
    --> ih : ∀ (η : Cfg), ∑ i ∈ range (w.length + 1), (24 * (cyl w (swp i η) - cyl w η) + (cyl w (spr i η) - cyl w η)) = op.inner (fun x => cyl x η) w - if w = [] then 25 * cyl [] η else 0
    --> ⊢ ∑ i ∈ range ((a :: w).length + 1), (24 * (cyl (a :: w) (swp i η) - cyl (a :: w) η) + (cyl (a :: w) (spr i η) - cyl (a :: w) η)) = op.inner (fun x => cyl x η) (a :: w) - if a :: w = [] then 25 * cyl [] η else 0
    obtain ⟨c, η, rfl⟩ := exists_eq_cons η
    --> c : Bool
    --> ⊢ ∑ i ∈ range ((a :: w).length + 1), (24 * (cyl (a :: w) (swp i (Front.cons c η)) - cyl (a :: w) (Front.cons c η)) + (cyl (a :: w) (spr i (Front.cons c η)) - cyl (a :: w) (Front.cons c η))) = op.inner (fun x => cyl x (Front.cons c η)) (a :: w) - if a :: w = [] then 25 * cyl [] (Front.cons c η) else 0
    rw [List.length_cons, sum_range_succ']
    --> ⊢ ∑ k ∈ range (w.length + 1), (24 * (cyl (a :: w) (swp (k + 1) (Front.cons c η)) - cyl (a :: w) (Front.cons c η)) + (cyl (a :: w) (spr (k + 1) (Front.cons c η)) - cyl (a :: w) (Front.cons c η))) + (24 * (cyl (a :: w) (swp 0 (Front.cons c η)) - cyl (a :: w) (Front.cons c η)) + (cyl (a :: w) (spr 0 (Front.cons c η)) - cyl (a :: w) (Front.cons c η))) = …
    simp only [swp_succ_cons, spr_succ_cons, cyl.eq_2, cons_zero, tail_cons, ← mul_sub, mul_left_comm (24 : ℝ),
      ← mul_add, Op.inner, Op.inner_const_mul]
    rw [← mul_sum, ih]
    clear ih
    generalize op.inner _ w = I
    --> I : ℝ
    --> ⊢ two 0 1 (c == a) * (I - if w = [] then 25 * cyl [] η else 0) + (24 * (two 0 1 (swp 0 (Front.cons c η) 0 == a) * cyl w (tail (swp 0 (Front.cons c η))) - two 0 1 (c == a) * cyl w η) + (two 0 1 (spr 0 (Front.cons c η) 0 == a) * cyl w (tail (spr 0 (Front.cons c η))) - two 0 1 (c == a) * cyl w η)) = op.bond (fun x => cyl x (Front.cons c η)) a w + two 0 1 (c == a) * I - …
    obtain ⟨d, η, rfl⟩ := exists_eq_cons η
    --> d : Bool  ⊢ (long)
    rcases w with _ | ⟨_ | _, w⟩ <;> cases a <;> cases c <;> cases d <;> simp [cyl, Op.bond, op] <;> ring1

theorem gen_cyl (w : Word) (η : Cfg) : gen (w.length + 1) (cyl w) η = op.res (cyl · η) w := by
  rw [gen, inner_cyl, Op.res, Op.app]
  --> ⊢ (24 * (cyl w (Front.cons false η) - cyl w η) + (cyl w (Front.cons true η) - cyl w η) + if η 0 = true then 0 else 24 * (cyl w (tail η) - cyl w η) + (cyl w (Front.cons true (tail η)) - cyl w η)) + (op.inner (fun x => cyl x η) w - if w = [] then 25 * cyl [] η else 0) = ∑ b, op.L.d b * cyl (b :: w) η + op.head (fun x => cyl x η) w + op.inner (fun x => cyl x η) w + if w = [] then 24 else 0
  generalize op.inner _ w = I
  --> I : ℝ  ⊢ … + (I - if w = [] then 25 * cyl [] η else 0) = … + I + if w = [] then 24 else 0
  obtain ⟨c, η, rfl⟩ := exists_eq_cons η
  --> c : Bool  ⊢ (long)
  rcases w with _ | ⟨_ | _, w⟩ <;> cases c <;> simp [cyl, Op.head, op] <;> ring1

theorem inner_mu (M : Op) (μ : (Cfg → ℝ) →ₗ[ℝ] ℝ) (F : Word → Cfg → ℝ) (w : Word) :
    M.inner (fun u => μ (F u)) w = μ fun η => M.inner (F · η) w := by
  induction w generalizing F with
  --> ⊢ M.inner (fun u => μ (F u)) [] = μ fun η => M.inner (fun x => F x η) []
  | nil => simp only [Op.inner, mu_sum, mu_const_mul]
  | cons a w ih =>
    --> a : Bool;  w : List Bool
    --> ih : ∀ (F : Word → Cfg → ℝ), M.inner (fun u => μ (F u)) w = μ fun η => M.inner (fun x => F x η) w
    --> ⊢ M.inner (fun u => μ (F u)) (a :: w) = μ fun η => M.inner (fun x => F x η) (a :: w)
    simp only [Op.inner, ih]
    --> ⊢ (M.bond (fun u => μ (F u)) a w + μ fun η => M.inner (fun x => F (a :: x) η) w) = μ fun η => M.bond (fun x => F x η) a w + M.inner (fun u => F (a :: u) η) w
    cases w <;> simp only [Op.bond, mu_add, mu_sum, mu_const_mul]

theorem exists_exact : ∃ φ : Word → ℝ, (∀ w, op.res φ w = 0) ∧ (∀ w, 0 ≤ φ w) ∧
    (∀ n, ∑ w ∈ words n, φ w ≤ 1) ∧ value = 25 - 24 * φ [] := by
  obtain ⟨μ, hμ, e⟩ := exists_stationary
  --> μ : (Cfg → ℝ) →ₗ[ℝ] ℝ;  hμ : Stationary μ;  e : value = μ drift
  refine ⟨fun w => μ (cyl w), fun w => ?_, fun w => hμ.nonneg _ _ (local_cyl w) (cyl_nonneg w), fun n => ?_, ?_⟩
  --> w : Word  ⊢ op.res (fun w => μ (cyl w)) w = 0
  · rw [← hμ.inv _ _ (local_cyl w), funext (gen_cyl w)]
    --> ⊢ op.res (fun w => μ (cyl w)) w = μ fun x => op.res (fun x_1 => cyl x_1 x) w
    cases w <;> simp only [Op.res, Op.app, Op.head, inner_mu, mu_add, mu_sum, mu_const_mul, hμ.const]
  --> n : ℕ  ⊢ ∑ w ∈ words n, (fun w => μ (cyl w)) w ≤ 1
  · rw [← mu_sum]
    --> ⊢ (μ fun η => ∑ i ∈ words n, cyl i η) ≤ 1
    exact hμ.le_const (Local.sum (k := n + 1) _ fun w hw => mem_words.1 hw ▸ local_cyl w) (sum_cyl_le n)
  --> ⊢ value = 25 - 24 * (fun w => μ (cyl w)) []
  · rw [e, ← mu_const_mul, ← hμ.const 25, ← mu_sub]
    --> ⊢ μ drift = μ fun η => 25 - 24 * cyl [] η
    refine congrArg μ (funext fun η => ?_)
    --> η : Cfg  ⊢ drift η = 25 - 24 * cyl [] η
    unfold drift cyl; /-> ⊢ (if η 0 = true then 25 else 1) = 25 - 24 * two 1 0 (η 0) -/ cases η 0 <;> norm_num

end Fock.Link
end

section -- Link.Main
/-! The error of the speed is quadratic in the residual of an approximate solution, given two a priori bounds on the
system cut off at length `N`. -/

namespace Fock

open Finset Matrix

/-- The inverse of the cut-off system has norm at most `C`, from the norm `G` to its dual under `D`. -/
def Stable (N : ℕ) (G : Matrix Bool Bool ℝ) (C : ℝ) : Prop := ∀ x y, Short N x →
  form N D (rev x) y ^ 2 ≤ C ^ 2 * form N G (op.app x) (op.app x) * form N G y y

/-- A source at length `N` has almost no effect on the empty word. -/
def Far (N : ℕ) (τ : ℝ) : Prop := ∀ x, Short N x → (∀ w, w.length < N → op.app x w = 0) →
  |x []| ≤ τ * ∑ w ∈ words N, |op.app x w|

variable {N : ℕ} {G : Matrix Bool Bool ℝ} {C τ : ℝ}

theorem Stable.eq_zero (H : Stable N G C) {x : Word → ℝ} (hx : Short N x)
    (h : ∀ w, w.length ≤ N → op.app x w = 0) {w : Word} (hw : w.length ≤ N) : x w = 0 := by
  have e : D * .of (two (two 0 1) (two 1 (-1))) = 1 := by
    ext a b; /-> a b : Bool  ⊢ (D * of (two (two 0 1) (two 1 (-1)))) a b = 1 a b -/ cases a <;> cases b <;> simp [Matrix.mul_apply, D]
  have := H x (each (.of (two (two 0 1) (two 1 (-1)))) fun u => if u = w.reverse then 1 else 0) hx
  --> this : form N D (rev x) (each (of (two (two 0 1) (two 1 (-1)))) fun u => if u = List.reverse w then 1 else 0) ^ 2 ≤ C ^ 2 * form N G (op.app x) (op.app x) * form N G (each (of (two (two 0 1) (two 1 (-1)))) fun u => if u = List.reverse w then 1 else 0) (each (of (two (two 0 1) (two 1 (-1)))) fun u => if u = List.reverse w then 1 else 0)
  rw [form_congr G h h, form_each_right, e] at this
  --> this : (form N 1 (rev x) …) ^ 2 ≤ (C ^ 2 * form N G (fun w => 0) fun w => 0) * …
  simpa [form, hw, rev] using this

theorem Stable.solve (H : Stable N G C) (y : Word → ℝ) :
    ∃ x, Short N x ∧ ∀ w, w.length ≤ N → op.app x w = y w := by
  let E (z : upTo N → ℝ) (w : Word) : ℝ := if h : w ∈ upTo N then z ⟨w, h⟩ else 0
  have hE (z) : Short N (E z) := fun w hw => dif_neg (by simpa using hw)
  let f : (upTo N → ℝ) →ₗ[ℝ] upTo N → ℝ :=
    { toFun z w := op.app (E z) w
      map_add' z z' := funext fun w => by
        --> z z' : ↥(upTo N) → ℝ;  w : ↥(upTo N)
        --> ⊢ op.app (E (z + z')) ↑w = ((fun w => op.app (E z) ↑w) + fun w => op.app (E z') ↑w) w
        rw [Pi.add_apply, ← Op.app_add]; congr! 1; funext u; unfold E; /-> u : Word  ⊢ (if h : u ∈ upTo N then (z + z') ⟨u, h⟩ else 0) = (if h : u ∈ upTo N then z ⟨u, h⟩ else 0) + if h : u ∈ upTo N then z' ⟨u, h⟩ else 0 -/ split_ifs <;> simp
      map_smul' c z := funext fun w => by
        --> c : ℝ;  z : ↥(upTo N) → ℝ;  w : ↥(upTo N)
        --> ⊢ op.app (E (c • z)) ↑w = ((RingHom.id ℝ) c • fun w => op.app (E z) ↑w) w
        rw [Pi.smul_apply, smul_eq_mul, ← Op.app_const_mul]; congr! 1; funext u; unfold E; split_ifs <;> simp }
  have inj : Function.Injective f := (injective_iff_map_eq_zero f).2 fun z hz => funext fun w =>
    (dif_pos w.2).symm.trans (H.eq_zero (hE z) (fun u hu => congrFun hz ⟨u, mem_upTo.2 hu⟩) (mem_upTo.1 w.2))
  obtain ⟨z, hz⟩ := LinearMap.surjective_of_injective inj fun w => y w
  --> z : ↥(upTo N) → ℝ;  hz : f z = fun w => y ↑w
  exact ⟨E z, hE z, fun w hw => congrFun hz ⟨w, mem_upTo.2 hw⟩⟩

/-- The solution of the cut-off system gives the speed. -/
theorem Far.value (H : Far N τ) (hτ : 0 ≤ τ) {x : Word → ℝ} (hx : Short N x)
    (h : ∀ w, w.length ≤ N → op.res x w = 0) : |value - (25 - 24 * x [])| ≤ 1200 * τ := by
  obtain ⟨φ, hφ, h0, h1, e⟩ := Link.exists_exact
  --> φ : Word → ℝ;  hφ : ∀ (w : Word), op.res φ w = 0;  h0 : ∀ (w : Word), 0 ≤ φ w
  --> h1 : ∀ (n : ℕ), ∑ w ∈ words n, φ w ≤ 1;  e : _root_.value = 25 - 24 * φ []
  have k (w) (hw : w.length ≤ N) :
      op.app (fun u => x u - cut N φ u) w = if w.length = N then op.top φ w else 0 := by
    have := (h w hw).trans (hφ w).symm
    --> this : op.res x w = op.res φ w
    rw [Op.app_sub, Op.app_cut _ _ _ hw, add_right_cancel this, sub_sub_cancel]
  have b := H (fun u => x u - cut N φ u) (fun w hw => by simp [hx w hw, short_cut φ w hw])
    fun w hw => by rw [k w hw.le, if_neg hw.ne]
  --> b : |x [] - cut N φ []| ≤ τ * ∑ w ∈ words N, |op.app (fun u => x u - cut N φ u) w|
  have s : ∑ w ∈ words N, |op.app (fun u => x u - cut N φ u) w| ≤ 25 * (1 + 1) := by
    grw [← add_le_add (sum_words_succ N φ ▸ h1 _) (sum_words_succ' N φ ▸ h1 _)]
    --> ⊢ … ≤ 25 * (∑ a, ∑ w ∈ words N, φ (a :: w) + ∑ a, ∑ w ∈ words N, φ (w ++ [a]))
    simp only [Fintype.sum_bool, ← sum_add_distrib, Finset.mul_sum]
    --> ⊢ … ≤ ∑ i ∈ words N, 25 * (φ (true :: i) + φ (false :: i) + (φ (i ++ [true]) + φ (i ++ [false])))
    refine sum_le_sum fun w hw => ?_
    --> w : Word;  hw : w ∈ words N
    --> ⊢ … ≤ 25 * (φ (true :: w) + φ (false :: w) + (φ (w ++ [true]) + φ (w ++ [false])))
    rw [k w (mem_words.1 hw).le, if_pos (mem_words.1 hw), abs_le]
    --> ⊢ -(25 * …) ≤ op.top φ w ∧ op.top φ w ≤ 25 * (φ (true :: w) + φ (false :: w) + (φ (w ++ [true]) + φ (w ++ [false])))
    simp only [Op.top, op, Fintype.sum_bool, two]
    --> ⊢ … ≤ 0 * φ (true :: w) + 24 * φ (false :: w) + (24 * φ (w ++ [true]) + 25 * φ (w ++ [false])) ∧ 0 * φ (true :: w) + 24 * φ (false :: w) + (24 * φ (w ++ [true]) + 25 * φ (w ++ [false])) ≤ …
    constructor <;> linarith [h0 (true :: w), h0 (false :: w), h0 (w ++ [true]), h0 (w ++ [false])]
  grw [s, show cut N φ [] = φ [] from if_pos N.zero_le] at b
  --> b : |x [] - φ []| ≤ τ * (25 * (1 + 1))
  rw [abs_le] at *
  --> b : -(τ * (25 * (1 + 1))) ≤ x [] - φ [] ∧ x [] - φ [] ≤ τ * (25 * (1 + 1))
  --> ⊢ -(1200 * τ) ≤ _root_.value - (25 - 24 * x []) ∧ _root_.value - (25 - 24 * x []) ≤ 1200 * τ
  constructor <;> linarith

theorem abs_value_sub_le_of_short (H : Stable N G C) (hC : 0 ≤ C) (hG : ∀ y, 0 ≤ form N G y y)
    (H' : Far N τ) (hτ : 0 ≤ τ) {ψ : Word → ℝ} (hψ : Short N ψ) :
    |value - (25 - 24 * ψ [] - form N D (rev ψ) (op.res ψ))| ≤ C * form N G (op.res ψ) (op.res ψ) + 1200 * τ := by
  obtain ⟨u, hu, e⟩ := H.solve (op.res ψ)
  --> u : Word → ℝ;  hu : Short N u;  e : ∀ (w : Word), List.length w ≤ N → op.app u w = op.res ψ w
  have h1 := H'.value hτ (x := fun w => ψ w - u w) (fun w hw => by simp [hψ w hw, hu w hw])
    fun w hw => by simp only [Op.res, Op.app_sub, e w hw]; /-> w : Word;  hw : List.length w ≤ N  ⊢ (op.app ψ w - (op.app ψ w + if w = [] then 24 else 0) + if w = [] then 24 else 0) = 0 -/ ring
  --> h1 : |value - (25 - 24 * (ψ [] - u []))| ≤ 1200 * τ
  have h2 : |form N D (rev u) (op.res ψ)| ≤ C * form N G (op.res ψ) (op.res ψ) :=
    abs_le_of_sq_le_sq ((H u _ hu).trans_eq (by rw [form_congr G e e]; ring)) (mul_nonneg hC (hG _))
  have h3 : form N D (rev u) (op.res ψ) = form N D (rev ψ) (op.res ψ) + 24 * u [] := by
    rw [pair_comm, ← form_congr D (x := rev ψ) (fun _ _ => rfl) e, pair_app hψ hu]
    --> ⊢ form N D (rev (op.res ψ)) u = form N D (rev (op.app ψ)) u + 24 * u []
    simp [form, rev, Op.res, add_mul, sum_add_distrib, each]
  rw [abs_le] at *
  --> h1 : -(1200 * τ) ≤ value - (25 - 24 * (ψ [] - u [])) ∧ value - (25 - 24 * (ψ [] - u [])) ≤ 1200 * τ
  --> h2 : -(C * form N G (op.res ψ) (op.res ψ)) ≤ form N D (rev u) (op.res ψ) ∧ form N D (rev u) (op.res ψ) ≤ C * form N G (op.res ψ) (op.res ψ)
  --> ⊢ -(C * form N G (op.res ψ) (op.res ψ) + 1200 * τ) ≤ … ∧ value - (25 - 24 * ψ [] - form N D (rev ψ) (op.res ψ)) ≤ …
  constructor <;> linarith

/-- `M` is `op` in coordinates in which the pairing has weights `j`, and the a priori bounds hold for a norm with
weights a little below `g`. -/
def Frame (M : Op) (j g : Bool → ℝ) (C τ : ℝ) : Prop := ∃ (N : ℕ) (T : Matrix Bool Bool ℝ) (θ : ℝ),
  op.Conj T M ∧ Tᵀ * diagonal j * T = D ∧ Stable N (Tᵀ * diagonal (fun a => θ * g a) * T) C ∧ Far N τ ∧
    0 ≤ C ∧ 0 ≤ θ ∧ θ ≤ 1 ∧ θ ^ N ≤ τ ∧ (∀ a, |j a| ≤ θ * g a) ∧
    ∀ a, M.L.d a ^ 2 ≤ 10000 * g a ∧ M.R.d a ^ 2 ≤ 10000 * g a

/-- The squared norm of `x` with weights `g` is at most `a`. -/
def NormLe (g : Bool → ℝ) (x : Word → ℝ) (a : ℝ) : Prop := ∀ n, ∑ w ∈ upTo n, wt g w * x w ^ 2 ≤ a

variable {M : Op} {j g : Bool → ℝ} {ψ : Word → ℝ} {a ρ : ℝ}

theorem NormLe.rev (h : NormLe g ψ a) : NormLe g (rev ψ) a := fun n => by
  --> ⊢ ∑ w ∈ upTo n, wt g w * Fock.rev ψ w ^ 2 ≤ a
  rw [← sum_upTo_reverse]; /-> ⊢ ∑ w ∈ upTo n, wt g (List.reverse w) * Fock.rev ψ (List.reverse w) ^ 2 ≤ a -/ simpa [Fock.rev] using h n

theorem NormLe.nonneg (h : NormLe g ψ a) : 0 ≤ a := (sq_nonneg (ψ [])).trans (by simpa using h 0)

theorem NormLe.del (h : NormLe g ψ a) {d : Bool → ℝ} (hd : ∀ b, d b ^ 2 ≤ 10000 * g b) (hg : ∀ w, 0 ≤ wt g w) :
    NormLe g (fun w => ∑ b, d b * ψ (b :: w)) (20000 * a) := fun n => by
  --> ⊢ ∑ w ∈ upTo n, wt g w * (fun w => ∑ b, d b * ψ (b :: w)) w ^ 2 ≤ 20000 * a
  grw [← h (n + 1), sum_upTo_succ, ← mul_nonneg (hg []) (sq_nonneg (ψ [])), zero_add, sum_comm, Finset.mul_sum]
  --> ⊢ … ≤ ∑ i ∈ upTo n, 20000 * ∑ x, wt g (x :: i) * ψ (x :: i) ^ 2
  refine sum_le_sum fun w _ => ?_
  --> w : Word;  x✝ : w ∈ upTo n
  --> ⊢ wt g w * (fun w => ∑ b, d b * ψ (b :: w)) w ^ 2 ≤ 20000 * ∑ x, wt g (x :: w) * ψ (x :: w) ^ 2
  have k (b) := mul_le_mul_of_nonneg_right (hd b) (mul_nonneg (hg w) (sq_nonneg (ψ (b :: w))))
  --> k : ∀ (b : Bool), d b ^ 2 * (wt g w * ψ (b :: w) ^ 2) ≤ 10000 * g b * (wt g w * ψ (b :: w) ^ 2)
  simp only [Fintype.sum_bool, wt_cons]
  --> ⊢ wt g w * (d true * ψ (true :: w) + d false * ψ (false :: w)) ^ 2 ≤ 20000 * (g true * wt g w * ψ (true :: w) ^ 2 + g false * wt g w * ψ (false :: w) ^ 2)
  linarith [k true, k false, mul_nonneg (hg w) (sq_nonneg (d true * ψ (true :: w) - d false * ψ (false :: w)))]

open Filter in
/-- The main estimate. -/
theorem Frame.abs_value_sub_le (H : Frame M j g C τ) (ha : NormLe g ψ a) (hρ : NormLe g (M.res ψ) ρ) :
    ∀ᶠ n in atTop, |value - (25 - 24 * ψ [] - ∑ w ∈ upTo n, wt j w * (ψ w.reverse * M.res ψ w))|
      ≤ 1.001 * C * ρ + 1e8 * τ * (1 + ρ + (1 + C) * a) := by
  obtain ⟨N, T, θ, hM, hD, H, H', hC, θ0, θ1, θN, hj, hd⟩ := H
  --> N : ℕ;  T : Matrix Bool Bool ℝ;  θ : ℝ;  hM : Op.Conj T op M;  hD : Tᵀ * diagonal j * T = D
  --> H : Stable N ((Tᵀ * diagonal fun a => θ * g a) * T) C;  H' : Far N τ;  hC : 0 ≤ C;  θ0 : 0 ≤ θ
  --> θ1 : θ ≤ 1;  θN : θ ^ N ≤ τ;  hj : ∀ (a : Bool), |j a| ≤ θ * g a
  --> hd : ∀ (a : Bool), M.L.d a ^ 2 ≤ 10000 * g a ∧ M.R.d a ^ 2 ≤ 10000 * g a
  have hτ : 0 ≤ τ := (pow_nonneg θ0 N).trans θN
  have hg := wt_nonneg (g := g) fun a => by linarith [(hd a).1, sq_nonneg (M.L.d a)]
  --> hg : ∀ (w : Word), 0 ≤ wt g w
  obtain ⟨T', hT⟩ : ∃ T', T * T' = 1 := by
    refine ⟨.of (two (two 0 1) (two 1 (-1))) * (Tᵀ * diagonal j), mul_eq_one_comm.1 ?_⟩
    --> ⊢ of (two (two 0 1) (two 1 (-1))) * (Tᵀ * diagonal j) * T = 1
    rw [Matrix.mul_assoc, hD]
    --> ⊢ of (two (two 0 1) (two 1 (-1))) * D = 1
    ext a b; /-> ha : NormLe g ψ a✝;  a b : Bool  ⊢ (of (two (two 0 1) (two 1 (-1))) * D) a b = 1 a b -/ cases a <;> cases b <;> simp [Matrix.mul_apply, D]
  have h := abs_value_sub_le_of_short H hC (fun y => by
    --> y : Word → ℝ  ⊢ 0 ≤ form N ((Tᵀ * diagonal fun a => θ * g a) * T) y y
    rw [form_diagonal]
    --> ⊢ 0 ≤ ∑ w ∈ upTo N, wt (fun a => θ * g a) w * (each T y w * each T y w)
    exact sum_nonneg fun w _ => mul_nonneg (by have := hg w; rw [wt_mul, wt_const]; positivity) (mul_self_nonneg _))
    H' hτ ((short_cut ψ).each T')
  --> h : |value - (25 - 24 * each T' (cut N ψ) [] - form N D (rev (each T' (cut N ψ))) (op.res (each T' (cut N ψ))))| ≤ C * form N ((Tᵀ * diagonal fun a => θ * g a) * T) (op.res (each T' (cut N ψ))) (op.res (each T' (cut N ψ))) + 1200 * τ
  rw [← hD, form_diagonal, form_diagonal, each_rev, ← hM.res_eq, each_each, hT, each_one, each,
    show cut N ψ [] = ψ [] from if_pos N.zero_le] at h
  --> h : |value - (25 - 24 * ψ [] - ∑ w ∈ upTo N, wt j w * (rev (cut N ψ) w * M.res (cut N ψ) w))| ≤ C * ∑ w ∈ upTo N, wt (fun a => θ * g a) w * (M.res (cut N ψ) w * M.res (cut N ψ) w) + 1200 * τ
  filter_upwards [eventually_ge_atTop N] with n hn
  --> n : ℕ;  hn : N ≤ n
  have up (f : Word → ℝ) : ∑ w ∈ upTo N, f w = ∑ w ∈ upTo n, cut N f w := by
    rw [(short_cut f).sum_eq hn]; /-> ⊢ ∑ w ∈ upTo N, f w = ∑ w ∈ upTo N, cut N f w -/ exact sum_congr rfl fun w hw => (if_pos (mem_upTo.1 hw)).symm
  have hr (w) (hw : w.length ≤ N) : M.res (cut N ψ) w = M.res ψ w - if w.length = N then M.top ψ w else 0 := by
    rw [Op.res, Op.res, Op.app_cut _ _ _ hw]; /-> ⊢ ((M.app ψ w - …) + if w = [] then 24 else 0) = (M.app ψ w + if w = [] then 24 else 0) - if List.length w = N then M.top ψ w else 0 -/ ring
  have ht : ∑ w ∈ upTo n, wt g w * M.top ψ w ^ 2 ≤ 2 * (20000 * a + 20000 * a) := by
    grw [← add_le_add (ha.del (fun b => (hd b).1) hg n) ((ha.rev.del (fun b => (hd b).2) hg).rev n),
      ← sum_add_distrib, Finset.mul_sum]
    --> ⊢ … ≤ ∑ i ∈ upTo n, 2 * (wt g i * (fun w => ∑ b, M.L.d b * ψ (b :: w)) i ^ 2 + wt g i * rev (fun w => ∑ b, M.R.d b * rev ψ (b :: w)) i ^ 2)
    refine sum_le_sum fun w _ => ?_
    --> w : Word;  x✝ : w ∈ upTo n  ⊢ wt g w * M.top ψ w ^ 2 ≤ 2 * (wt g w * … w ^ 2 + wt g w * rev … w ^ 2)
    rw [← mul_add, mul_left_comm]
    --> ⊢ wt g w * M.top ψ w ^ 2 ≤ wt g w * (2 * (… + …))
    exact mul_le_mul_of_nonneg_left (by simpa [rev, Op.top] using add_sq_le) (hg w)
  have h1 : ∑ w ∈ upTo N, wt (fun a => θ * g a) w * (M.res (cut N ψ) w * M.res (cut N ψ) w)
      ≤ 1.001 * ρ + 1001 * τ * (2 * (20000 * a + 20000 * a)) := by
    grw [← ht, ← hρ n, up, Finset.mul_sum, Finset.mul_sum, ← sum_add_distrib]
    --> ⊢ ∑ w ∈ upTo n, cut N (fun w => …) w ≤ ∑ x ∈ upTo n, (1.001 * (wt g x * M.res ψ x ^ 2) + 1001 * τ * (wt g x * M.top ψ x ^ 2))
    refine sum_le_sum fun w _ => ?_
    --> w : Word;  x✝ : w ∈ upTo n
    --> ⊢ … ≤ 1.001 * (wt g w * M.res ψ w ^ 2) + 1001 * τ * (wt g w * M.top ψ w ^ 2)
    have := hg w
    --> this : 0 ≤ wt g w
    have k1 := mul_le_mul_of_nonneg_right (pow_le_one₀ θ0 θ1 (n := w.length)) (mul_nonneg this (sq_nonneg (M.res ψ w)))
    --> k1 : θ ^ List.length w * (wt g w * M.res ψ w ^ 2) ≤ 1 * (wt g w * M.res ψ w ^ 2)
    rw [cut, wt_mul, wt_const]
    --> ⊢ (if List.length w ≤ N then θ ^ List.length w * wt g w * … else 0) ≤ …
    split_ifs with hw
    swap; /-> hw : ¬List.length w ≤ N  ⊢ 0 ≤ 1.001 * (wt g w * M.res ψ w ^ 2) + 1001 * τ * (wt g w * M.top ψ w ^ 2) -/ positivity
    --> hw : List.length w ≤ N
    --> ⊢ θ ^ List.length w * wt g w * (M.res (cut N ψ) w * M.res (cut N ψ) w) ≤ 1.001 * (wt g w * M.res ψ w ^ 2) + 1001 * τ * (wt g w * M.top ψ w ^ 2)
    rw [hr w hw]
    --> ⊢ θ ^ List.length w * wt g w * ((M.res ψ w - if List.length w = N then M.top ψ w else 0) * (M.res ψ w - if List.length w = N then M.top ψ w else 0)) ≤ …
    split_ifs with e
    --> e : List.length w = N
    --> ⊢ θ ^ List.length w * wt g w * ((M.res ψ w - M.top ψ w) * (M.res ψ w - M.top ψ w)) ≤ …
    · rw [e] at k1 ⊢
      --> k1 : θ ^ N * (wt g w * M.res ψ w ^ 2) ≤ 1 * (wt g w * M.res ψ w ^ 2)  ⊢ θ ^ N * wt g w * … ≤ …
      linarith [mul_le_mul_of_nonneg_right θN (mul_nonneg this (sq_nonneg (M.top ψ w))),
        show 0 ≤ θ ^ N * wt g w * (M.res ψ w + 1000 * M.top ψ w) ^ 2 by positivity]
    --> e : ¬List.length w = N  ⊢ θ ^ List.length w * wt g w * ((M.res ψ w - 0) * (M.res ψ w - 0)) ≤ …
    · linarith [show 0 ≤ τ * wt g w * M.top ψ w ^ 2 by positivity, mul_nonneg this (sq_nonneg (M.res ψ w))]
  have h2 : |∑ w ∈ upTo n, wt j w * (ψ w.reverse * M.res ψ w)
      - ∑ w ∈ upTo N, wt j w * (rev (cut N ψ) w * M.res (cut N ψ) w)| ≤ τ * (a + ρ + 2 * (20000 * a + 20000 * a)) := by
    grw [← ht, ← hρ n, ← ha.rev n, up, ← sum_sub_distrib, abs_sum_le_sum_abs, ← sum_add_distrib, ← sum_add_distrib,
      Finset.mul_sum]
    --> ⊢ ∑ i ∈ upTo n, |wt j i * (ψ (List.reverse i) * M.res ψ i) - cut N (fun w => …) i| ≤ ∑ i ∈ upTo n, τ * (wt g i * rev ψ i ^ 2 + wt g i * M.res ψ i ^ 2 + wt g i * M.top ψ i ^ 2)
    refine sum_le_sum fun w _ => ?_
    --> w : Word;  x✝ : w ∈ upTo n
    --> ⊢ |wt j w * (ψ (List.reverse w) * M.res ψ w) - cut N … w| ≤ τ * (wt g w * rev ψ w ^ 2 + wt g w * M.res ψ w ^ 2 + wt g w * M.top ψ w ^ 2)
    have := hg w
    --> this : 0 ≤ wt g w
    have k (hw : N ≤ w.length) (t : ℝ) (ht : t ^ 2 ≤ M.res ψ w ^ 2 + M.top ψ w ^ 2) :
        |wt j w * (ψ w.reverse * t)| ≤ τ * wt g w * (ψ w.reverse ^ 2 + (M.res ψ w ^ 2 + M.top ψ w ^ 2)) := by
      grw [abs_mul, abs_wt_le hj, wt_mul, wt_const, pow_le_pow_of_le_one θ0 θ1 hw, θN, ← ht]
      --> ⊢ τ * wt g w * |ψ (List.reverse w) * t| ≤ τ * wt g w * (ψ (List.reverse w) ^ 2 + t ^ 2)
      gcongr
      --> ⊢ |ψ (List.reverse w) * t| ≤ ψ (List.reverse w) ^ 2 + t ^ 2
      exact abs_le.2 ⟨by nlinarith [sq_nonneg (ψ w.reverse + t)], by nlinarith [sq_nonneg (ψ w.reverse - t)]⟩
    rcases lt_trichotomy w.length N with hw | hw | hw
    --> hw : List.length w < N
    · simp [cut, rev, hr, hw.le, hw.ne]; /-> ⊢ 0 ≤ τ * (wt g w * ψ (List.reverse w) ^ 2 + wt g w * M.res ψ w ^ 2 + wt g w * M.top ψ w ^ 2) -/ positivity
    --> hw : List.length w = N
    · refine le_of_eq_of_le ?_ ((k hw.ge _ (le_add_of_nonneg_left (sq_nonneg _))).trans_eq (by unfold rev; /-> ⊢ τ * wt g w * (ψ (List.reverse w) ^ 2 + (M.res ψ w ^ 2 + M.top ψ w ^ 2)) = τ * (wt g w * ψ (List.reverse w) ^ 2 + wt g w * M.res ψ w ^ 2 + wt g w * M.top ψ w ^ 2) -/ ring))
      --> ⊢ … = |wt j w * (ψ (List.reverse w) * M.top ψ w)|
      congr 1; simp [cut, rev, hr, hw]; /-> ⊢ … - wt j w * (ψ (List.reverse w) * (M.res ψ w - M.top ψ w)) = … -/ ring
    --> hw : N < List.length w
    · rw [short_cut _ w hw, sub_zero]
      --> ⊢ |wt j w * (ψ (List.reverse w) * M.res ψ w)| ≤ τ * (wt g w * rev ψ w ^ 2 + wt g w * M.res ψ w ^ 2 + wt g w * M.top ψ w ^ 2)
      exact (k hw.le _ (le_add_of_nonneg_right (sq_nonneg _))).trans_eq (by unfold rev; ring)
  grw [h1] at h
  --> h : … ≤ C * (1.001 * ρ + 1001 * τ * (2 * (20000 * a + 20000 * a))) + 1200 * τ
  rw [abs_le] at *
  --> h : -(… + 1200 * τ) ≤ value - (25 - 24 * ψ [] - ∑ w ∈ upTo N, wt j w * (rev (cut N ψ) w * M.res (cut N ψ) w)) ∧ value - (25 - 24 * ψ [] - ∑ w ∈ upTo N, wt j w * (rev (cut N ψ) w * M.res (cut N ψ) w)) ≤ C * (1.001 * ρ + 1001 * τ * (2 * (20000 * a + 20000 * a))) + 1200 * τ
  --> h2 : -(τ * …) ≤ ∑ w ∈ upTo n, wt j w * (ψ (List.reverse w) * M.res ψ w) - ∑ w ∈ upTo N, wt j w * (rev (cut N ψ) w * M.res (cut N ψ) w) ∧ ∑ w ∈ upTo n, wt j w * (ψ (List.reverse w) * M.res ψ w) - ∑ w ∈ upTo N, wt j w * (rev (cut N ψ) w * M.res (cut N ψ) w) ≤ τ * (a + ρ + 2 * (20000 * a + 20000 * a))
  --> ⊢ -(1.001 * C * ρ + 1e8 * τ * (1 + ρ + (1 + C) * a)) ≤ … ∧ value - (25 - 24 * ψ [] - ∑ w ∈ upTo n, wt j w * (ψ (List.reverse w) * M.res ψ w)) ≤ …
  constructor <;> linarith [mul_nonneg hτ ha.nonneg, mul_nonneg hτ hρ.nonneg, mul_nonneg hC (mul_nonneg hτ ha.nonneg)]

end Fock
end

section -- Lite.Deriv
/-! Derivatives of real functions, after Carathéodory. Mathlib's take the checker 40 seconds; see tools/lines.py. -/

namespace Lite

open Filter Topology Finset

def Der (f : ℝ → ℝ) (a x : ℝ) : Prop := ∃ g, Tendsto g (𝓝 x) (𝓝 a) ∧ ∀ y, f y = f x + g y * (y - x)

namespace Der

variable {f g f' : ℝ → ℝ} {a b x : ℝ}

theorem const (c x) : Der (fun _ => c) 0 x := ⟨_, tendsto_const_nhds, by simp⟩

protected theorem id (x) : Der (fun y => y) 1 x := ⟨_, tendsto_const_nhds, by simp⟩

theorem cast (h : Der f a x) (e : a = b) : Der f b x := e ▸ h

theorem tendsto : Der f a x → Tendsto f (𝓝 x) (𝓝 (f x))
  | ⟨_, h, e⟩ => by simpa [← e] using (h.mul (tendsto_id.sub_const x)).const_add (f x)

theorem add : Der f a x → Der g b x → Der (fun y => f y + g y) (a + b) x
  | ⟨_, h, e⟩, ⟨_, h', e'⟩ => ⟨_, h.add h', fun y => by simp only [e y, e' y, add_mul, add_add_add_comm (f x) (g x)]⟩

theorem mul : Der f a x → Der g b x → Der (fun y => f y * g y) (a * g x + f x * b) x
  | ⟨_, h, e⟩, k@⟨_, h', e'⟩ => ⟨_, (h.mul (tendsto k)).add (h'.const_mul _), fun y => by linear_combination g y * e y + f x * e' y⟩

theorem comp : Der g b (f x) → Der f a x → Der (fun y => g (f y)) (b * a) x
  | ⟨_, h, e⟩, k@⟨_, h', e'⟩ => ⟨_, (h.comp (tendsto k)).mul h', fun y => by rw [mul_assoc, ← sub_eq_of_eq_add' (e' y)]; /-> ⊢ (fun y => g (f y)) y = (fun y => g (f y)) x + (w✝¹ ∘ f) y * (f y - f x) -/ apply e⟩

theorem scale (h : Der f a x) (c) : Der (fun y => f y * c) (a * c) x := by simpa using h.mul (const c x)

theorem shift (h : Der f a x) (c) : Der (fun y => f y + c) a x := by simpa using h.add (const c x)

theorem sub (h : Der f a x) (k : Der g b x) : Der (fun y => f y - g y) (a - b) x := by simpa [sub_eq_add_neg] using h.add (k.scale (-1))

theorem sum {ι} {s : Finset ι} {f : ι → ℝ → ℝ} {a : ι → ℝ} (h : ∀ i, Der (f i) (a i) x) : Der (∑ i ∈ s, f i ·) (∑ i ∈ s, a i) x :=
  s.cons_induction (const 0 x) fun i _ _ k => by simpa using (h i).add k

theorem inv (k : Der f a x) (n : ∀ y, f y ≠ 0) : Der (fun y => (f y)⁻¹) (-a / f x / f x) x :=
  have ⟨_, h, e⟩ := k
  ⟨_, (h.neg.div k.tendsto (n x)).div_const _, fun y => by dsimp; field_simp [n]; /-> ⊢ f x = f y + -(w✝ y * (y - x)) -/ linear_combination -e y⟩

theorem of_sq (K : ℝ) (h : ∀ t, |t| ≤ 1 → |f (x + t) - f x - a * t| ≤ K * |t| ^ 2) : Der f a x := by
  refine ⟨fun y => (f y - f x - a * (y - x)) / (y - x) + a, tendsto_sub_nhds_zero_iff.1 ?_, fun y => ?_⟩
  --> ⊢ Tendsto (fun x_1 => (f x_1 - f x - a * (x_1 - x)) / (x_1 - x) + a - a) (𝓝 x) (𝓝 0)
  · refine squeeze_zero_norm' (a := (K * |· - x|)) ((eventually_abs_sub_lt x one_pos).mono fun y hy => ?_)
      (by simpa using ((Der.id x).tendsto.sub_const x).abs.const_mul K)
    --> y : ℝ;  hy : |y - x| < 1  ⊢ ‖(f y - f x - a * (y - x)) / (y - x) + a - a‖ ≤ K * |y - x|
    simpa [mul_div_assoc K, sq, -abs_mul_abs_self] using div_le_div_of_nonneg_right (h _ hy.le) (abs_nonneg (y - x))
  --> y : ℝ  ⊢ f y = f x + (fun y => (f y - f x - a * (y - x)) / (y - x) + a) y * (y - x)
  · rw [add_mul, div_mul_cancel_of_imp fun e => by simp [sub_eq_zero.1 e]]; /-> ⊢ f y = f x + (f y - f x - a * (y - x) + a * (y - x)) -/ simp

theorem of_norm {F : ℝ → ℂ} {a : ℂ} (K : ℝ) (h : ∀ t, |t| ≤ 1 → ‖F (x + t) - F x - a * t‖ ≤ K * |t| ^ 2) (c : ℂ) :
    Der (fun y => (c * F y).re) (c * a).re x := of_sq (‖c‖ * K) fun t ht => by
  --> ⊢ |(c * F (x + t)).re - (c * F x).re - (c * a).re * t| ≤ ‖c‖ * K * |t| ^ 2
  grw [mul_assoc, ← h t ht, ← norm_mul, ← Complex.abs_re_le_norm, mul_sub, mul_sub, ← mul_assoc, ← Complex.re_mul_ofReal]; /-> ⊢ |(c * F (x + t)).re - (c * F x).re - (c * a * ↑t).re| ≤ |(c * F (x + t) - c * F x - c * a * ↑t).re| -/ rfl

theorem norm_exp_sub (z : ℂ) : ‖z.exp - (1 + z)‖ ≤ ‖z‖ ^ 2 * Real.exp ‖z‖ := by
  simpa [sum_range_succ] using z.norm_exp_sub_sum_le_norm_mul_exp 2

theorem cexp (z c : ℂ) (x : ℝ) : Der (fun y => (c * (y * z).exp).re) (c * ((x * z).exp * z)).re x := by
  refine of_norm (‖(x * z).exp‖ * (‖z‖ ^ 2 * Real.exp (1 * ‖z‖))) (fun t ht => ?_) c
  --> t : ℝ;  ht : |t| ≤ 1
  --> ⊢ ‖Complex.exp (↑(x + t) * z) - Complex.exp (↑x * z) - Complex.exp (↑x * z) * z * ↑t‖ ≤ ‖Complex.exp (↑x * z)‖ * (‖z‖ ^ 2 * Real.exp (1 * ‖z‖)) * |t| ^ 2
  grw [show (↑(x + t) * z).exp - _ - _ = (x * z).exp * ((t * z).exp - (1 + t * z)) by push_cast [add_mul, Complex.exp_add]; /-> ⊢ Complex.exp (↑x * z) * Complex.exp (↑t * z) - Complex.exp (↑x * z) - Complex.exp (↑x * z) * z * ↑t = … -/ ring,
    norm_mul, norm_exp_sub, ← ht, norm_mul, Complex.norm_real, Real.norm_eq_abs]
  --> ⊢ ‖Complex.exp (↑x * z)‖ * ((|t| * ‖z‖) ^ 2 * Real.exp (|t| * ‖z‖)) ≤ ‖Complex.exp (↑x * z)‖ * (‖z‖ ^ 2 * Real.exp (|t| * ‖z‖)) * |t| ^ 2
  exact le_of_eq (by ring)

theorem exp (h : Der f a x) : Der (fun y => (f y).exp) ((f x).exp * a) x := comp (by unfold Real.exp; simpa using cexp 1 1 _) h

theorem cos (x) : Der .cos (-x.sin) x := by simpa using cexp .I 1 x

theorem sin (x) : Der .sin x.cos x := by simpa using cexp .I (-.I) x

theorem anti (d : ∀ x, Der f (f' x) x) (h : ∀ x ∈ Set.Icc a b, f' x ≤ 0) (y) (hy : y ∈ Set.Icc a b) : f y ≤ f a := by
  have k (ε) (hε : 0 < ε) : f y - y * ε ≤ f a - a * ε := by
    replace d (x) := (d x).sub ((Der.id x).scale ε)
    --> d : ∀ (x : ℝ), Der (fun y => f y - y * ε) (f' x - 1 * ε) x
    refine ((isClosed_le (continuous_iff_continuousAt.2 (d · |>.tendsto)) (continuous_const (y := f a - a * ε))).inter
      isClosed_Icc).Icc_subset_of_forall_mem_nhdsWithin (le_refl (f a - _)) (fun x hx => ?_) hy
    --> x : ℝ;  hx : x ∈ {b | f b - b * ε ≤ f a - a * ε} ∩ Set.Ico a b
    --> ⊢ {b | f b - b * ε ≤ f a - a * ε} ∈ 𝓝[>] x
    have ⟨g, l, e⟩ := d x
    --> g : ℝ → ℝ;  l : Tendsto g (𝓝 x) (𝓝 (f' x - 1 * ε))
    --> e : ∀ (y : ℝ), (fun y => f y - y * ε) y = (fun y => f y - y * ε) x + g y * (y - x)
    filter_upwards [self_mem_nhdsWithin, nhdsWithin_le_nhds (l (Iio_mem_nhds (a := 0) (by linarith [h x ⟨hx.2.1, hx.2.2.le⟩])))] with y p q
    --> hy : y✝ ∈ Set.Icc a b;  p : y ∈ Set.Ioi x;  q : y ∈ g ⁻¹' Set.Iio 0  ⊢ f y - y * ε ≤ f a - a * ε
    exact (e y).trans_le (add_le_of_le_of_nonpos hx.1 (mul_neg_of_neg_of_pos q (sub_pos.2 p)).le)
  have l (y) := ((const (f y) 0).sub ((const y 0).mul (.id 0))).tendsto.mono_left (nhdsWithin_le_nhds (s := Set.Ioi 0))
  --> l : ∀ (y : ℝ), Tendsto (fun y_1 => f y - y * y_1) (𝓝[>] 0) (𝓝 (f y - y * 0))
  simpa using le_of_tendsto_of_tendsto (l y) (l a) (eventually_nhdsWithin_of_forall k)

theorem abs_pow_sub {t T : ℝ} (h : |x| ≤ T) (h' : |x + t| ≤ T) (h1 : 1 ≤ T) (n : ℕ) :
    |(x + t) ^ n - x ^ n - n * x ^ (n - 1) * t| ≤ (2 * T) ^ n * |t| ^ 2 := by
  induction n with | zero => simp [sq_nonneg] | succ n ih
  --> ih : |(x + t) ^ n - x ^ n - ↑n * x ^ (n - 1) * t| ≤ (2 * T) ^ n * |t| ^ 2
  --> ⊢ |(x + t) ^ (n + 1) - x ^ (n + 1) - ↑(n + 1) * x ^ (n + 1 - 1) * t| ≤ (2 * T) ^ (n + 1) * |t| ^ 2
  have : (n : ℝ) ≤ 2 ^ n := mod_cast n.lt_two_pow_self.le
  grw [show (x + t) ^ _ - _ - _ = (x + t) * ((x + t) ^ n - x ^ n - n * x ^ (n - 1) * t) + n * x ^ (n - 1) * t ^ 2 by cases n <;> push_cast <;> ring,
    abs_add_le, abs_mul, abs_mul, abs_mul, abs_pow, abs_pow, ih, h, h', n.abs_cast, this, pow_le_pow_right₀ h1 (n.sub_le 1)]
  --> ⊢ T * ((2 * T) ^ n * |t| ^ 2) + 2 ^ n * T ^ n * |t| ^ 2 ≤ (2 * T) ^ (n + 1) * |t| ^ 2
  linear_combination (2 * T) ^ n * |t| ^ 2 * h1

open Nat in
theorem series {c : ℕ → ℝ} {B K : ℝ} (h : ∀ n, |c n| ≤ B * K ^ n) (x : ℝ) :
    (Summable fun n => c n * (x ^ n / n !)) ∧ ∀ a, HasSum (fun n => c (n + 1) * (x ^ n / n !)) a → Der (fun x => ∑' n, c n * (x ^ n / n !)) a x := by
  have s (T) := ((Real.summable_pow_div_factorial (K * T)).mul_left B).hasSum
  --> s : ∀ (T : ℝ), HasSum (fun i => B * ((K * T) ^ i / ↑i !)) (∑' (b : ℕ), B * ((K * T) ^ b / ↑b !))
  have k {u T C n} (l : |u| ≤ T ^ n * C) : ‖c n * (u / n !)‖ ≤ B * ((K * T) ^ n / n !) * C := by
    have := (abs_nonneg u).trans l
    --> this : 0 ≤ T ^ n * C
    grw [Real.norm_eq_abs, abs_mul, abs_div, abs_cast, l, h]; /-> ⊢ B * K ^ n * (T ^ n * C / ↑n !) ≤ B * ((K * T) ^ n / ↑n !) * C -/ exact le_of_eq (by ring)
  have S (x) := ((s |x|).mul_right 1).summable.of_norm_bounded fun n => k (u := x ^ n) (by simp)
  --> S : ∀ (x : ℝ), Summable fun n => c n * (x ^ n / ↑n !)
  refine ⟨S x, fun a ha => of_sq _ fun t ht => (((S _).hasSum.sub (S x).hasSum).sub (.mul_right (f := fun n => c n * (n * x ^ (n - 1) / n !)) t
    ((hasSum_nat_add_iff' 1).1 ?_))).norm_le_of_bounded ((s (2 * (|x| + 1))).mul_right _) fun n => ?_⟩
  --> a : ℝ;  ha : HasSum (fun n => c (n + 1) * (x ^ n / ↑n !)) a;  t : ℝ;  ht : |t| ≤ 1
  --> ⊢ HasSum (fun n => c (n + 1) * (↑(n + 1) * x ^ (n + 1 - 1) / ↑(n + 1)!)) (a - ∑ i ∈ range 1, c i * (↑i * x ^ (i - 1) / ↑i !))
  · simpa [factorial, mul_div_mul_left, cast_add_one_ne_zero] using ha
  --> a : ℝ;  ha : HasSum (fun n => c (n + 1) * (x ^ n / ↑n !)) a;  t : ℝ;  ht : |t| ≤ 1;  n : ℕ
  --> ⊢ ‖c n * ((x + t) ^ n / ↑n !) - c n * (x ^ n / ↑n !) - c n * (↑n * x ^ (n - 1) / ↑n !) * t‖ ≤ B * ((K * (2 * (|x| + 1))) ^ n / ↑n !) * |t| ^ 2
  · exact (congrArg _ (by ring)).trans_le (k (abs_pow_sub (x := x) (t := t) (by simp) (by grw [abs_add_le, ht]) (by simp) n))

variable {ι : Type} [Fintype ι]

theorem linear {X : ℝ → ι → ℝ} {a : ι → ℝ} (h : ∀ i, Der (X · i) (a i) x) (φ : (ι → ℝ) →ₗ[ℝ] ℝ) : Der (φ <| X ·) (φ a) x := by
  classical
  simpa only [φ.pi_apply_eq_sum_univ a, φ.pi_apply_eq_sum_univ (X _), smul_eq_mul] using sum fun i => (h i).scale _

theorem exists_flow (A : (ι → ℝ) →ₗ[ℝ] ι → ℝ) (x : ι → ℝ) : ∃ X : ℝ → ι → ℝ, X 0 = x ∧ ∀ t i, Der (X · i) (A (X t) i) t := by
  classical
  obtain ⟨M, e⟩ : ∃ M : ι → ι → ℝ, ∀ x i, A x i = ∑ j, x j * M i j := ⟨_, fun x i => (LinearMap.proj i ∘ₗ A).pi_apply_eq_sum_univ x⟩
  obtain ⟨B, hB⟩ := Finite.exists_le (|x ·|)
  --> B : ℝ;  hB : ∀ (i : ι), |x i| ≤ B
  obtain ⟨K, hK⟩ := Finite.exists_le fun i => ∑ j, |M i j|
  --> K : ℝ;  hK : ∀ (i : ι), ∑ j, |M i j| ≤ K
  have h (i n) : |A^[n] x i| ≤ B * K ^ n := by
    induction n generalizing i with | zero => simpa using hB i | succ n ih
    --> ih : ∀ (i : ι), |(⇑A)^[n] x i| ≤ B * K ^ n  ⊢ |(⇑A)^[n + 1] x i| ≤ B * K ^ (n + 1)
    have := (abs_nonneg _).trans (ih i)
    --> this : 0 ≤ B * K ^ n
    grw [Function.iterate_succ_apply', e, abs_sum_le_sum_abs, pow_succ, ← mul_assoc, ← mul_le_mul_of_nonneg_left (hK i) this, mul_sum]
    --> ⊢ ∑ i_1, |(⇑A)^[n] x i_1 * M i i_1| ≤ ∑ i_1, B * K ^ n * |M i i_1|
    exact sum_le_sum fun j _ => by grw [abs_mul, ih]
  refine ⟨fun t i => ∑' n, A^[n] x i * (t ^ n / n.factorial), ?_, fun t i => (series (h i) t).2 _ ?_⟩
  --> ⊢ (fun t i => ∑' (n : ℕ), (⇑A)^[n] x i * (t ^ n / ↑n.factorial)) 0 = x
  · ext i; dsimp only; /-> i : ι  ⊢ ∑' (n : ℕ), (⇑A)^[n] x i * (0 ^ n / ↑n.factorial) = x i -/ rw [tsum_eq_single 0] <;> simp +contextual
  --> t : ℝ;  i : ι
  --> ⊢ HasSum (fun n => (⇑A)^[n + 1] x i * (t ^ n / ↑n.factorial)) (A ((fun t i => ∑' (n : ℕ), (⇑A)^[n] x i * (t ^ n / ↑n.factorial)) t) i)
  · simpa only [Function.iterate_succ_apply', e, sum_mul, mul_right_comm _ (M i _)] using hasSum_sum fun j _ => (series (h j) t).1.hasSum.mul_right _

end Der

end Lite
end

section -- Lite.Calculus
/-! Some calculus. Mathlib's proofs rest on so much that they take the kernels three minutes; see tools/deps. -/

namespace Lite

open MeasureTheory Real Set

theorem two_points {f : ℝ} (h0 : 0 ≤ f) (h1 : f ≤ 1) (u : ℝ) : f * exp (u * (1 - f)) + (1 - f) * exp (u * -f) ≤ exp (u ^ 2 / 8) := by
  wlog hu : 0 ≤ u generalizing f u
  --> this : ∀ {f : ℝ}, 0 ≤ f → f ≤ 1 → ∀ (u : ℝ), 0 ≤ u → f * rexp (u * (1 - f)) + (1 - f) * rexp (u * -f) ≤ rexp (u ^ 2 / 8)
  --> hu : ¬0 ≤ u
  · convert this (sub_nonneg.2 h1) (sub_le_self _ h0) (-u) (by linarith) using 1 <;> ring_nf
  --> hu : 0 ≤ u
  have pos (y) : 0 < f * exp y + (1 - f) := by obtain h | h := le_total 1 (exp y) <;> nlinarith [exp_pos y]
  have X := Der.id
  --> X : ∀ (x : ℝ), Der (fun y => y) 1 x
  have E (y) := (Der.const f y).mul (X y).exp
  --> E : ∀ (y : ℝ), Der (fun y => f * rexp y) (0 * rexp y + f * (rexp y * 1)) y
  have a := Der.anti (a := 0) (b := u) (fun y => ((E y).mul (((E y).shift _).inv (pos · |>.ne'))).sub ((X y).scale 4⁻¹)) fun y _ => by
    --> y : ℝ;  x✝ : y ∈ Icc 0 u
    --> ⊢ (0 * rexp y + f * (rexp y * 1)) * (f * rexp y + (1 - f))⁻¹ + f * rexp y * (-(0 * rexp y + f * (rexp y * 1)) / (f * rexp y + (1 - f)) / (f * rexp y + (1 - f))) - 1 * 4⁻¹ ≤ 0
    have := pos y
    --> this : 0 < f * rexp y + (1 - f)
    generalize f * exp y + (1 - f) = d at *
    --> d : ℝ;  this : 0 < d
    --> ⊢ (0 * rexp y + f * (rexp y * 1)) * d⁻¹ + f * rexp y * (-(0 * rexp y + f * (rexp y * 1)) / d / d) - 1 * 4⁻¹ ≤ 0
    rw [sub_nonpos]; field_simp
    --> ⊢ rexp y * (0 + f) * (d + -(rexp y * f)) * 4 ≤ d ^ 2
    linear_combination sq_nonneg (2 * f * exp y - d)
  --> a : ∀ y ∈ Icc 0 u, f * rexp y * (f * rexp y + (1 - f))⁻¹ - y * 4⁻¹ ≤ f * rexp 0 * (f * rexp 0 + (1 - f))⁻¹ - 0 * 4⁻¹
  have b := Der.anti (fun y => ((E y).shift (1 - f)).mul ((X y).mul ((Der.const (-f) y).sub ((X y).scale 8⁻¹))).exp) (fun y hy => by
    --> y : ℝ;  hy : y ∈ Icc 0 u
    --> ⊢ (0 * rexp y + f * (rexp y * 1)) * rexp (y * (-f - y * 8⁻¹)) + (f * rexp y + (1 - f)) * (rexp (y * (-f - y * 8⁻¹)) * (1 * (-f - y * 8⁻¹) + y * (0 - 1 * 8⁻¹))) ≤ 0
    have := (div_le_iff₀ (pos y)).1 (sub_le_iff_le_add.1 (a y hy))
    --> this : f * rexp y ≤ (f * rexp 0 * (f * rexp 0 + (1 - f))⁻¹ - 0 * 4⁻¹ + y * 4⁻¹) * (f * rexp y + (1 - f))
    simp only [exp_zero, mul_one, add_sub_cancel] at this
    --> this : f * rexp y ≤ (f * 1⁻¹ - 0 * 4⁻¹ + y * 4⁻¹) * (f * rexp y + (1 - f))
    linear_combination exp (y * (-f - y * 8⁻¹)) * this) u ⟨hu, le_rfl⟩
  --> b : (f * rexp u + (1 - f)) * rexp (u * (-f - u * 8⁻¹)) ≤ (f * rexp 0 + (1 - f)) * rexp (0 * (-f - 0 * 8⁻¹))
  rw [mul_sub, exp_sub, mul_div, div_le_iff₀ (exp_pos _), zero_mul, exp_zero, ← div_eq_mul_inv, mul_div, ← sq] at b
  --> b : (f * rexp u + (1 - f)) * rexp (u * -f) ≤ (f * 1 + (1 - f)) * 1 * rexp (u ^ 2 / 8)
  rw [show u * (1 - f) = u + u * -f by ring, exp_add]
  --> ⊢ f * (rexp u * rexp (u * -f)) + (1 - f) * rexp (u * -f) ≤ rexp (u ^ 2 / 8)
  linear_combination b

theorem sin_le_mul_exp {x : ℝ} (h0 : 0 ≤ x) (h : x ≤ π) : sin x ≤ x * exp (-x ^ 2 / 6) := by
  have X := Der.id
  --> X : ∀ (x : ℝ), Der (fun y => y) 1 x
  have S := Der.sin
  --> S : ∀ (x : ℝ), Der sin (cos x) x
  have C := Der.cos
  --> C : ∀ (x : ℝ), Der cos (-sin x) x
  have E (y) := (((X y).mul (X y)).scale 6⁻¹).exp
  --> E : ∀ (y : ℝ), Der (fun y => rexp (y * y * 6⁻¹)) (rexp (y * y * 6⁻¹) * ((1 * y + y * 1) * 6⁻¹)) y
  have P (y) := ((X y).mul (C y)).sub (S y)
  --> P : ∀ (y : ℝ), Der (fun y => y * cos y - sin y) (1 * cos y + y * -sin y - cos y) y
  have Q (y) := ((X y).mul (S y)).scale 3⁻¹
  --> Q : ∀ (y : ℝ), Der (fun y => y * sin y * 3⁻¹) ((1 * sin y + y * cos y) * 3⁻¹) y
  have a := Der.anti P fun y hy => by linear_combination mul_nonneg hy.1 (sin_nonneg_of_mem_Icc hy)
  --> a : ∀ y ∈ Icc 0 π, y * cos y - sin y ≤ 0 * cos 0 - sin 0
  have b := Der.anti (fun y => (P y).add ((X y).mul (Q y))) fun y hy => by
    --> y : ℝ;  hy : y ∈ Icc ?m.132 ?m.133
    --> ⊢ 1 * cos y + y * -sin y - cos y + (1 * (y * sin y * 3⁻¹) + y * ((1 * sin y + y * cos y) * 3⁻¹)) ≤ 0
    linear_combination mul_le_mul_of_nonneg_left (a y hy) hy.1 / 3 - y / 3 * sin_zero
  --> b : ∀ y ∈ Icc 0 π, y * cos y - sin y + y * (y * sin y * 3⁻¹) ≤ 0 * cos 0 - sin 0 + 0 * (0 * sin 0 * 3⁻¹)
  have c := Der.anti (fun y => ((C y).add (Q y)).mul (E y)) fun y hy => by
    --> y : ℝ;  hy : y ∈ Icc ?m.220 ?m.221
    --> ⊢ (-sin y + (1 * sin y + y * cos y) * 3⁻¹) * rexp (y * y * 6⁻¹) + (cos y + y * sin y * 3⁻¹) * (rexp (y * y * 6⁻¹) * ((1 * y + y * 1) * 6⁻¹)) ≤ 0
    linear_combination exp (y * y * 6⁻¹) * 2 / 3 * (b y hy - sin_zero + y ^ 2 / 6 * sin_nonneg_of_mem_Icc hy)
  --> c : ∀ y ∈ Icc 0 π, (cos y + y * sin y * 3⁻¹) * rexp (y * y * 6⁻¹) ≤ (cos 0 + 0 * sin 0 * 3⁻¹) * rexp (0 * 0 * 6⁻¹)
  simp only [zero_mul, exp_zero, cos_zero] at c
  --> c : ∀ y ∈ Icc 0 π, (cos y + y * sin y * 3⁻¹) * rexp (y * y * 6⁻¹) ≤ (1 + 0) * 1
  have d := Der.anti (fun y => ((S y).mul (E y)).sub (X y)) (fun y hy => by linear_combination c y hy) x ⟨h0, h⟩
  --> d : sin x * rexp (x * x * 6⁻¹) - x ≤ sin 0 * rexp (0 * 0 * 6⁻¹) - 0
  rw [neg_div, exp_neg, le_mul_inv_iff₀ (exp_pos _), sq, div_eq_mul_inv]
  --> ⊢ sin x * rexp (x * x * 6⁻¹) ≤ x
  linear_combination d + exp (0 * 0 * 6⁻¹) * sin_zero

theorem integrable_exp_sub_abs (c : ℝ) : Integrable fun x : ℝ => exp (c - |x|) := by
  have s := (summable_geometric_of_lt_one (r := 2 / exp 1) (by positivity)
    ((div_lt_one (exp_pos _)).2 (one_add_one_eq_two.ge.trans_lt (add_one_lt_exp one_ne_zero)))).mul_left (2 * exp c)
  --> s : Summable fun i => 2 * rexp c * (2 / rexp 1) ^ i
  refine ⟨by fun_prop, lt_of_le_of_lt ?_ s.tsum_ofReal_lt_top⟩
  --> ⊢ ∫⁻ (a : ℝ), ‖(fun x => rexp (c - |x|)) a‖ₑ ≤ ∑' (i : ℕ), ENNReal.ofReal (2 * rexp c * (2 / rexp 1) ^ i)
  refine (lintegral_mono (g := fun x => ∑' n : ℕ, (Metric.ball 0 (n + 1)).indicator (fun _ => .ofReal (exp (c - n))) x)
    fun x => le_trans ?_ (ENNReal.le_tsum ⌊|x|⌋₊)).trans ?_
  --> x : ℝ
  --> ⊢ ‖(fun x => rexp (c - |x|)) x‖ₑ ≤ (Metric.ball 0 (↑⌊|x|⌋₊ + 1)).indicator (fun x_1 => ENNReal.ofReal (rexp (c - ↑⌊|x|⌋₊))) x
  · rw [Set.indicator_of_mem (mem_ball_zero_iff.2 (Nat.lt_floor_add_one |x|) : x ∈ _), enorm_of_nonneg (exp_nonneg _)]
    --> ⊢ ENNReal.ofReal (rexp (c - |x|)) ≤ ENNReal.ofReal (rexp (c - ↑⌊|x|⌋₊))
    grw [Nat.floor_le (abs_nonneg x)]
  --> ⊢ ∫⁻ (a : ℝ), ∑' (n : ℕ), (Metric.ball 0 (↑n + 1)).indicator (fun x => ENNReal.ofReal (rexp (c - ↑n))) a ≤ …
  rw [lintegral_tsum fun _ => aemeasurable_const.indicator measurableSet_ball]
  --> ⊢ ∑' (i : ℕ), ∫⁻ (a : ℝ), (Metric.ball 0 (↑i + 1)).indicator (fun _a => ENNReal.ofReal (rexp (c - ↑i))) a ≤ …
  refine ENNReal.tsum_le_tsum fun n => ?_
  --> n : ℕ
  --> ⊢ ∫⁻ (a : ℝ), (Metric.ball 0 (↑n + 1)).indicator (fun _a => ENNReal.ofReal (rexp (c - ↑n))) a ≤ ENNReal.ofReal (2 * rexp c * (2 / rexp 1) ^ n)
  have : (n + 1 : ℝ) ≤ 2 ^ n := mod_cast n.lt_two_pow_self
  grw [lintegral_indicator_const measurableSet_ball, volume_ball, ← ENNReal.ofReal_mul (exp_nonneg _), this, exp_sub, div_pow, exp_one_pow]
  --> ⊢ ENNReal.ofReal (rexp c / rexp ↑n * (2 * 2 ^ n)) ≤ ENNReal.ofReal (2 * rexp c * (2 ^ n / rexp ↑n))
  exact le_of_eq (congrArg _ (by ring))

/-- This is `√(2 * π)`. -/
noncomputable def bellArea : ℝ := ∫ x, exp (-x * x / 2)

theorem bellArea_pos : 0 < bellArea := integral_exp_pos <| (integrable_exp_sub_abs 1).mono' (by fun_prop) <| .of_forall fun x =>
  (abs_exp _).trans_le (exp_le_exp.2 (by linarith [sq_nonneg (|x| - 1), sq_abs x]))

open Complex

noncomputable def cbell (u : ℂ) : ℂ := cexp (-u * u / 2)

theorem cbell_le (x : ℝ) (z : ℂ) : ‖cbell (x + z)‖ * rexp ‖x + z‖ ^ 3 ≤ rexp (z.im ^ 2 + ‖z‖ + 8 - |x|) := by
  grw [cbell, norm_exp, ← Real.exp_nat_mul, ← Real.exp_add, exp_le_exp, ← Real.norm_eq_abs, ← norm_real, norm_le_add_norm_add (x : ℂ) z]
  --> ⊢ (-(↑x + z) * (↑x + z) / 2).re + ↑3 * ‖↑x + z‖ ≤ z.im ^ 2 + ‖z‖ + 8 - (‖↑x + z‖ + ‖z‖)
  have := sq_nonneg (‖x + z‖ - 4)
  --> this : 0 ≤ (‖↑x + z‖ - 4) ^ 2
  simp only [sub_sq, Complex.sq_norm, normSq_apply, div_ofNat_re, mul_re, neg_re, neg_im, add_im, ofReal_im] at this ⊢
  --> this : 0 ≤ (↑x + z).re * (↑x + z).re + (0 + z.im) * (0 + z.im) - 2 * ‖↑x + z‖ * 4 + 4 ^ 2
  --> ⊢ (-(↑x + z).re * (↑x + z).re - -(0 + z.im) * (0 + z.im)) / 2 + ↑3 * ‖↑x + z‖ ≤ …
  linear_combination this / 2

theorem cbell_add (u : ℂ) {h : ℂ} (l : ‖h‖ ≤ 1) : ‖cbell (u + h) - cbell u * (1 - u * h)‖ ≤ ‖cbell u‖ * rexp ‖u‖ ^ 3 * (rexp 1 + 1) * ‖h‖ ^ 2 := by
  have q : ‖(u + h / 2) * -h‖ ≤ (‖u‖ + 1) * ‖h‖ := by grw [norm_mul, norm_neg, norm_add_le]; gcongr; simp; /-> ⊢ ‖h‖ / 2 ≤ 1 -/ linarith
  grw [show cbell _ - _ = cbell u * (cexp ((u + h / 2) * -h) - (1 + (u + h / 2) * -h) - h ^ 2 / 2) by simp only [cbell, mul_sub, ← Complex.exp_add]; /-> ⊢ cexp (-(u + h) * (u + h) / 2) - (cexp (-u * u / 2) * 1 - cexp (-u * u / 2) * (u * h)) = cexp (-u * u / 2 + (u + h / 2) * -h) - cexp (-u * u / 2) * (1 + (u + h / 2) * -h) - cexp (-u * u / 2) * (h ^ 2 / 2) -/ ring_nf,
    norm_mul, norm_sub_le, Der.norm_exp_sub, exp_le_exp.2 (q.trans (mul_le_of_le_one_right (by positivity) l)), q, Real.exp_add, add_one_le_exp ‖u‖,
    norm_div, norm_pow, Complex.norm_two]
  --> ⊢ ‖cbell u‖ * ((rexp ‖u‖ * ‖h‖) ^ 2 * (rexp ‖u‖ * rexp 1) + ‖h‖ ^ 2 / 2) ≤ …
  linear_combination ‖cbell u‖ * ‖h‖ ^ 2 * one_half_lt_one.le.trans (one_le_pow₀ (n := 3) (one_le_exp (norm_nonneg u)))

theorem integral_shift (y : ℝ) : ∫ x : ℝ, cbell (x + y * I) = bellArea := by
  let H (z : ℂ) := ∫ x : ℝ, cbell (x + z)
  have i (z) : Integrable fun x : ℝ => cbell (x + z) := (integrable_exp_sub_abs _).mono' (Continuous.aestronglyMeasurable (by unfold cbell; /-> z : ℂ  ⊢ Continuous fun x => cexp (-(↑x + z) * (↑x + z) / 2) -/ fun_prop))
    (.of_forall fun x => le_trans (le_mul_of_one_le_right (norm_nonneg _) (one_le_pow₀ (by simp))) (cbell_le x z))
  have k (z : ℂ) (t : ℝ) (ht : |t| ≤ 1) : ‖H (z + t * I) - H z‖ ≤ (∫ x, rexp (z.im ^ 2 + ‖z‖ + 8 - |x|) * (2 * (rexp 1 + 1))) * |t| ^ 2 := by
    have e : ∫ x : ℝ, I * (cbell (x + (t + z)) - cbell (x + z)) = 0 := by
      rw [integral_const_mul, integral_sub (i _) (i _), ← integral_add_right_eq_self (fun x : ℝ => cbell (x + z)) t]; /-> ⊢ I * ((∫ (a : ℝ), cbell (↑a + (↑t + z))) - ∫ (x : ℝ), cbell (↑(x + t) + z) ∂volume) = 0 -/ simp [add_assoc]
    rw [← sub_zero (_ - _), ← e, ← integral_sub (i _) (i _), ← integral_sub (by fun_prop) (by fun_prop), ← integral_mul_const]
    --> ⊢ ‖∫ (a : ℝ), cbell (↑a + (z + ↑t * I)) - cbell (↑a + z) - I * (cbell (↑a + (↑t + z)) - cbell (↑a + z))‖ ≤ ∫ (a : ℝ), rexp (z.im ^ 2 + ‖z‖ + 8 - |a|) * (2 * (rexp 1 + 1)) * |t| ^ 2
    refine norm_integral_le_of_norm_le (((integrable_exp_sub_abs _).mul_const _).mul_const _) (.of_forall fun x => ?_)
    --> x : ℝ
    --> ⊢ ‖cbell (↑x + (z + ↑t * I)) - cbell (↑x + z) - I * (cbell (↑x + (↑t + z)) - cbell (↑x + z))‖ ≤ rexp (z.im ^ 2 + ‖z‖ + 8 - |x|) * (2 * (rexp 1 + 1)) * |t| ^ 2
    have := norm_sub_le_of_le (cbell_add (x + z) (h := t * I) (by simpa)) (norm_mul_le_of_le norm_I.le (cbell_add (x + z) (h := t) (by simpa)))
    --> this : ‖cbell (↑x + z + ↑t * I) - cbell (↑x + z) * (1 - (↑x + z) * (↑t * I)) - I * (cbell (↑x + z + ↑t) - cbell (↑x + z) * (1 - (↑x + z) * ↑t))‖ ≤ ‖cbell (↑x + z)‖ * rexp ‖↑x + z‖ ^ 3 * (rexp 1 + 1) * ‖↑t * I‖ ^ 2 + 1 * (‖cbell (↑x + z)‖ * rexp ‖↑x + z‖ ^ 3 * (rexp 1 + 1) * ‖↑t‖ ^ 2)
    grw [← cbell_le]
    --> ⊢ … ≤ ‖cbell (↑x + z)‖ * rexp ‖↑x + z‖ ^ 3 * (2 * (rexp 1 + 1)) * |t| ^ 2
    exact (congrArg _ (by ring_nf)).trans_le (this.trans_eq (by simp; /-> ⊢ … * (rexp 1 + 1) * t ^ 2 + ‖cbell (↑x + z)‖ * rexp ‖↑x + z‖ ^ 3 * (rexp 1 + 1) * t ^ 2 = ‖cbell (↑x + z)‖ * rexp ‖↑x + z‖ ^ 3 * (2 * (rexp 1 + 1)) * t ^ 2 -/ ring))
  have d (c y) := Der.of_norm (F := fun y => H (y * I)) (a := 0) (x := y) _ (by simpa [add_mul] using k (y * I)) c
  --> d : ∀ (c : ℂ) (y : ℝ), Der (fun y => (c * H (↑y * I)).re) (c * 0).re y
  have e {a b : ℝ} (h : a ≤ b) : H (b * I) = H (a * I) := by
    have l (c) := Der.anti (d c) (by simp) b ⟨h, le_rfl⟩
    --> l : ∀ (c : ℂ), (c * H (↑b * I)).re ≤ (c * H (↑a * I)).re
    exact Complex.ext (by simpa [le_antisymm_iff] using And.intro (l 1) (l (-1))) (by simpa [le_antisymm_iff] using And.intro (l (-I)) (l I))
  exact ((le_total 0 y).elim e (e · |>.symm)).trans (by simp [H, cbell, bellArea, ← integral_complex_ofReal])

theorem gauss_pi {o : Type} [Fintype o] (y : o → ℝ) :
    ∫ x, rexp (-(x ⬝ᵥ x) / 2) * cexp ((x ⬝ᵥ y : ℝ) * I) = (bellArea ^ Fintype.card o * rexp (-(y ⬝ᵥ y) / 2) : ℝ) := by
  have e (y : ℝ) : ∫ x : ℝ, cexp (-(x * x) / 2) * cexp (x * y * I) = bellArea * cexp (-(y * y) / 2) := by
    simp only [← integral_shift (-y), cbell, ofReal_neg, ← integral_mul_const, ← Complex.exp_add]
    --> ⊢ ∫ (x : ℝ), cexp (-(↑x * ↑x) / 2 + ↑x * ↑y * I) = ∫ (a : ℝ), cexp (-(↑a + -↑y * I) * (↑a + -↑y * I) / 2 + -(↑y * ↑y) / 2)
    congr! 3
    --> ⊢ -(↑x✝ * ↑x✝) / 2 + ↑x✝ * ↑y * I = -(↑x✝ + -↑y * I) * (↑x✝ + -↑y * I) / 2 + -(↑y * ↑y) / 2
    linear_combination y ^ 2 / 2 * I_sq
  have := integral_fintype_prod_volume_eq_prod fun i (x : ℝ) => cexp (-(x * x) / 2) * cexp (x * y i * I)
  --> this : ∫ (x : o → ℝ), ∏ i, cexp (-(↑(x i) * ↑(x i)) / 2) * cexp (↑(x i) * ↑(y i) * I) = ∏ i, ∫ (x : ℝ), cexp (-(↑x * ↑x) / 2) * cexp (↑x * ↑(y i) * I)
  simp only [e, Finset.prod_mul_distrib, ← Complex.exp_sum, ← Finset.sum_div, ← Finset.sum_mul] at this
  --> this : ∫ (x : o → ℝ), cexp ((∑ i, -(↑(x i) * ↑(x i))) / 2) * cexp ((∑ i, ↑(x i) * ↑(y i)) * I) = (∏ x, ↑bellArea) * cexp ((∑ i, -(↑(y i) * ↑(y i))) / 2)
  simpa [dotProduct] using this

end Lite
end

section -- Lite.Fuse
/-! What tools/freeze/Shrink.lean puts into proofs. It looks for the proofs of the `Fuse` lemmas, and uses their names instead. -/

namespace Fuse

variable {α : Sort u} {β : Sort v} {γ : Sort w} {a a' : α} {b b' : β} {c : γ}

theorem mpr (p : α → Prop) (h : a = a') (k : p a') : p a := (congrArg p h).mpr k
theorem mp (p : α → Prop) (h : a = a') (k : p a) : p a' := (congrArg p h).mp k
theorem mprSymm (p : α → Prop) (h : a = a') (k : p a) : p a' := mpr p h.symm k
theorem mprArg (f : α → β) (p : β → Prop) (h : a = a') (k : p (f a')) : p (f a) := mpr p (congrArg f h) k
theorem trans (f : α → γ) (h : a = a') (t : f a' = c) : f a = c := (congrArg f h).trans t
theorem arg (f : α → β) (g : β → γ) (h : a = a') : g (f a) = g (f a') := congrArg g (congrArg f h)
theorem left (f : α → β → γ) {a a' b} (h : a = a') : f a b = f a' b := congrFun' (congrArg f h) b
theorem both (f : α → β → γ) {a a' b b'} (h : a = a') (k : b = b') : f a b = f a' b' := congr (congrArg f h) k
theorem leftTrans (f : α → β → γ) {a a' b c} (h : a = a') (t : f a' b = c) : f a b = c := (left f h).trans t
theorem bothTrans (f : α → β → γ) {a a' b b' c} (h : a = a') (k : b = b') (t : f a' b' = c) : f a b = c := (both f h k).trans t
theorem leftMpr (p : α → β → Prop) {a a' b} (h : a = a') (t : p a' b) : p a b := (left p h).mpr t
theorem bothMpr (p : α → β → Prop) {a a' b b'} (h : a = a') (k : b = b') (t : p a' b') : p a b := (both p h k).mpr t
theorem ofTrue {p q : Prop} (h : p = q) (k : q = True) : p := of_eq_true (h.trans k)
theorem transTrans {x y : α} (h : a = a') (k : a' = x) (l : x = y) : a = y := (h.trans k).trans l

end Fuse

/-! `ring` by reflection. The exponents of a monomial are the bytes of a number. -/

namespace Reflect

noncomputable section

inductive Term | var (i : ℕ) | num (n : ℕ) | add (a b : Term) | sub (a b : Term) | mul (a b : Term) | neg (a : Term) | pow (a : Term) (n : ℕ)

inductive Terms | nil | cons (k : ℕ) (c : ℤ) (l : Terms)

abbrev Factor := ℕ → ℤ → Terms → Terms

def Term.expand : Term → Factor → Factor :=
  Term.rec (fun i f k => f (k.add (Nat.pow 256 i))) (fun n f k c => f k (c.mul (.ofNat n))) (fun _ _ a b f k c l => a f k c (b f k c l))
    (fun _ _ a b f k c l => a f k c (b f k c.neg l)) (fun _ _ a b f => a (b f)) (fun _ a f k c => a f k c.neg) fun _ n a f => n.rec f fun _ => a

def Term.degree : Term → ℕ := Term.rec (fun _ => 1) (fun _ => 0) (fun _ _ a b => a.add (b.sub a)) (fun _ _ a b => a.add (b.sub a))
  (fun _ _ => .add) (fun _ a => a) fun _ n a => a.mul n

def split (k : ℕ) (f : Terms → Bool) : Terms → ℤ → Terms → Terms → Bool := Terms.rec (fun s a b => s.natAbs.beq 0 && f a && f b)
  fun j c _ r s a b => (k.beq j).rec (((k.mod 1019).ble (j.mod 1019)).rec (r s (a.cons j c) b) (r s a (b.cons j c))) (r (s.add c) a b)

def cancels : ℕ → Terms → Bool := Nat.rec (fun _ => false) fun _ f => Terms.rec true fun k c l _ => split k f l c .nil .nil

def Term.vanishes (e : Term) : Bool := e.degree.ble 255 && cancels 99 (e.expand .cons 0 1 .nil)

variable {R : Type} [CommRing R] (x : List R)

def Term.val : Term → R := Term.rec (fun i => List.headD (i.rec x fun _ => .tail) 1)
  (Nat.rec 0 fun n _ => n.rec 1 fun n _ => (n.add 2 : ℕ)) (fun _ _ => (· + ·)) (fun _ _ => (· - ·)) (fun _ _ => (· * ·)) (fun _ => (-·)) fun _ n a => a ^ n

@[simp] def monomial : List R → ℕ → R × ℕ
  | [], _ => (1, 0)
  | a :: x, k => (monomial x (k / 256)).map (a ^ (k % 256) * ·) (k % 256 + ·)

@[simp] def Terms.val : Terms → R
  | nil => 0
  | cons k c l => c * (monomial x k).1 + l.val

theorem monomial_add (i k) (h : (monomial x k).2 < 255) :
    (monomial x (k + 256 ^ i)).1 = (monomial x k).1 * (x.drop i).headD 1 ∧ (monomial x (k + 256 ^ i)).2 ≤ (monomial x k).2 + 1 := by
  induction x generalizing i k with | nil => simp | cons a x ih
  --> a : R
  --> ih : ∀ (i k : ℕ), (monomial x k).2 < 255 → (monomial x (k + 256 ^ i)).1 = (monomial x k).1 * (List.drop i x).headD 1 ∧ (monomial x (k + 256 ^ i)).2 ≤ (monomial x k).2 + 1
  --> h : (monomial (a :: x) k).2 < 255
  --> ⊢ (monomial (a :: x) (k + 256 ^ i)).1 = (monomial (a :: x) k).1 * (List.drop i (a :: x)).headD 1 ∧ (monomial (a :: x) (k + 256 ^ i)).2 ≤ (monomial (a :: x) k).2 + 1
  cases i with
  | zero =>
    --> ⊢ (monomial (a :: x) (k + 256 ^ 0)).1 = (monomial (a :: x) k).1 * (List.drop 0 (a :: x)).headD 1 ∧ (monomial (a :: x) (k + 256 ^ 0)).2 ≤ (monomial (a :: x) k).2 + 1
    have e := (Nat.mod_add_mod ..).symm.trans (Nat.mod_eq_of_lt (Nat.succ_lt_succ (Nat.lt_of_add_right_lt h)))
    --> e : (k + 1) % Nat.succ 255 = k % Nat.succ 255 + 1
    simp [e, Nat.succ_div_of_mod_ne_zero (e.trans_ne (Nat.succ_ne_zero _)), pow_succ, mul_right_comm, add_right_comm]
  --> ⊢ (monomial (a :: x) (k + 256 ^ (i + 1))).1 = (monomial (a :: x) k).1 * (List.drop (i + 1) (a :: x)).headD 1 ∧ (monomial (a :: x) (k + 256 ^ (i + 1))).2 ≤ (monomial (a :: x) k).2 + 1
  | succ i => simp [pow_succ, Nat.add_mul_div_right, mul_assoc, add_assoc, ih i _ (Nat.lt_of_add_left_lt h)]

def Means (d : ℕ) (f : Factor) (v : R) : Prop := ∀ k, (monomial x k).2 + d ≤ 255 → ∀ c l, (f k c l).val x = c * (monomial x k).1 * v + l.val x

theorem means_expand (e : Term) {d f v} (h : Means x d f v) : Means x (e.degree + d) (e.expand f) (e.val x * v) := by
  induction e generalizing d f v with intro k hk c l
  | var i =>
    --> i k : ℕ;  hk : (monomial x k).2 + ((Term.var i).degree + d) ≤ 255;  c : ℤ;  l : Terms
    --> ⊢ Terms.val x ((Term.var i).expand f k c l) = ↑c * (monomial x k).1 * (Term.val x (Term.var i) * v) + Terms.val x l
    have ⟨a, b⟩ := monomial_add x i k (le_of_add_le_left ((add_assoc _ 1 d).trans_le hk))
    --> a : (monomial x (k + 256 ^ i)).1 = (monomial x k).1 * (List.drop i x).headD 1
    --> b : (monomial x (k + 256 ^ i)).2 ≤ (monomial x k).2 + 1
    refine (h (k + 256 ^ i) (by grw [b, add_assoc]; exact hk) ..).trans ?_
    --> ⊢ ↑c * (monomial x (k + 256 ^ i)).1 * v + Terms.val x l = …
    have e : (i.rec x fun _ => List.tail) = x.drop i := i.rec rfl fun _ h => (congrArg List.tail h).trans List.tail_drop
    --> e : Nat.rec x (fun x => List.tail) i = List.drop i x
    simp only [a, mul_assoc, ← e]; /-> ⊢ ↑c * ((monomial x k).1 * ((Nat.rec x (fun x => List.tail) i).headD 1 * v)) + Terms.val x l = ↑c * ((monomial x k).1 * (Term.val x (Term.var i) * v)) + Terms.val x l -/ rfl
  --> n k : ℕ;  hk : (monomial x k).2 + ((Term.num n).degree + d) ≤ 255;  c : ℤ;  l : Terms
  --> ⊢ Terms.val x ((Term.num n).expand f k c l) = ↑c * (monomial x k).1 * (Term.val x (Term.num n) * v) + Terms.val x l
  | num n => exact (h k (zero_add d ▸ hk) ..).trans (by rcases n with _ | _ | n <;> simp [Term.val, mul_assoc, mul_left_comm _ (monomial x k).1, add_assoc])
  | add _ _ a b | sub _ _ a b =>
    refine (a h k (hk.trans' (by gcongr; exact le_self_add)) ..).trans ((congrArg _ (b h k (hk.trans' (by gcongr; exact le_add_tsub)) ..)).trans ?_)
    simp [Term.val, show c.neg = -c from rfl]; ring
  --> a : ∀ {d : ℕ} {f : Factor} {v : R}, Means x d f v → Means x (a✝.degree + d) (a✝.expand f) (Term.val x a✝ * v)
  --> b : ∀ {d : ℕ} {f : Factor} {v : R}, Means x d f v → Means x (b✝.degree + d) (b✝.expand f) (Term.val x b✝ * v)
  --> k : ℕ;  hk : (monomial x k).2 + ((a✝.mul b✝).degree + d) ≤ 255;  c : ℤ;  l : Terms
  --> ⊢ Terms.val x ((a✝.mul b✝).expand f k c l) = ↑c * (monomial x k).1 * (Term.val x (a✝.mul b✝) * v) + Terms.val x l
  | mul _ _ a b => exact (a (b h) k (add_assoc _ _ d ▸ hk) ..).trans (by simp [Term.val, mul_assoc])
  --> a : ∀ {d : ℕ} {f : Factor} {v : R}, Means x d f v → Means x (a✝.degree + d) (a✝.expand f) (Term.val x a✝ * v)
  --> k : ℕ;  hk : (monomial x k).2 + (a✝.neg.degree + d) ≤ 255;  c : ℤ;  l : Terms
  --> ⊢ Terms.val x (a✝.neg.expand f k c l) = ↑c * (monomial x k).1 * (Term.val x a✝.neg * v) + Terms.val x l
  | neg _ a => exact (a h k hk (-c) l).trans (by simp [Term.val])
  | pow e n a =>
    --> n : ℕ
    --> a : ∀ {d : ℕ} {f : Factor} {v : R}, Means x d f v → Means x (e.degree + d) (e.expand f) (Term.val x e * v)
    --> k : ℕ;  hk : (monomial x k).2 + ((e.pow n).degree + d) ≤ 255;  c : ℤ;  l : Terms
    --> ⊢ Terms.val x ((e.pow n).expand f k c l) = ↑c * (monomial x k).1 * (Term.val x (e.pow n) * v) + Terms.val x l
    suffices Means x (e.degree * n + d) (n.rec f fun _ => e.expand) (e.val x ^ n * v) from this k hk c l
    --> ⊢ Means x (e.degree * n + d) (Nat.rec f (fun x => e.expand) n) (Term.val x e ^ n * v)
    exact n.rec (by simpa) fun n h => by rw [Nat.mul_succ, add_comm _ e.degree, add_assoc, pow_succ', mul_assoc]; /-> hk : (monomial x k).2 + ((e.pow n✝).degree + d) ≤ 255;  h : Means x (e.degree * n + d) (Nat.rec f (fun x => e.expand) n) (Term.val x e ^ n * v)  ⊢ Means x (e.degree + (e.degree * n + d)) (Nat.rec f (fun x => e.expand) n.succ) (Term.val x e * (Term.val x e ^ n * v)) -/ exact a h

theorem of_cancels (n l) (h : cancels n l) : l.val x = 0 := by
  induction n generalizing l with | zero => cases h | succ n ih
  --> ih : ∀ (l : Terms), cancels n l = true → Terms.val x l = 0;  h : cancels (n + 1) l = true
  cases l with | nil => rfl | cons k c l
  --> k : ℕ;  c : ℤ;  h : cancels (n + 1) (Terms.cons k c l) = true  ⊢ Terms.val x (Terms.cons k c l) = 0
  suffices ∀ s a b, split k (cancels n) l s a b → (l.cons k s).val x + a.val x + b.val x = 0 by simpa using this _ _ _ h
  clear h
  induction l with intro s a b h
  --> s : ℤ;  a b : Terms;  h : split k (cancels n) Terms.nil s a b = true
  --> ⊢ Terms.val x (Terms.cons k s Terms.nil) + Terms.val x a + Terms.val x b = 0
  | nil => simp [split] at h; /-> h : (s = 0 ∧ cancels n a = true) ∧ cancels n b = true -/ simp [h, ih]
  | cons j c l r =>
    --> j : ℕ
    --> r : ∀ (s : ℤ) (a b : Terms), split k (cancels n) l s a b = true → Terms.val x (Terms.cons k s l) + Terms.val x a + Terms.val x b = 0
    --> s : ℤ;  a b : Terms;  h : split k (cancels n) (Terms.cons j c l) s a b = true
    --> ⊢ Terms.val x (Terms.cons k s (Terms.cons j c l)) + Terms.val x a + Terms.val x b = 0
    cases e : k.beq j <;> cases e' : (k.mod 1019).ble (j.mod 1019) <;> simp only [split, e, e'] at h <;>
      rw [← r _ _ _ h] <;> simp_all only [Terms.val, Nat.beq_eq, Int.add_def, Int.cast_add] <;> ring

theorem eq_of (a b : Term) (h : (a.sub b).vanishes) : a.val x = b.val x := by
  have e : monomial x 0 = (1, 0) := by induction x <;> simp [*]
  have ⟨d, h⟩ := Bool.and_eq_true_iff.1 h
  --> d : (a.sub b).degree.ble 255 = true
  --> h : cancels 99 ((a.sub b).expand Terms.cons 0 1 Terms.nil) = true
  have := (means_expand x (a.sub b) (d := 0) (f := .cons) (v := 1) (by simp [Means]) 0 (by simpa [e] using d) 1 .nil).symm.trans (of_cancels x _ _ h)
  --> this : ↑1 * (monomial x 0).1 * (Term.val x (a.sub b) * 1) + Terms.val x Terms.nil = 0
  exact sub_eq_zero.1 (by simpa [e] using! this)

end

end Reflect
end

section -- Lite.Roots
/-! Mathlib's proof of this takes the checker four seconds; see tools/lines.py. -/

open Polynomial in
theorem Lite.eq_zero_of_roots {K : Type} [Field K] (S : Finset K) {f : K[X]} (d : f.natDegree < S.card) (h : ∀ x ∈ S, f.eval x = 0) : f = 0 := by
  induction S using Finset.cons_induction generalizing f with | empty => cases d | cons a S ha ih
  --> a : K;  ha : a ∉ S;  ih : ∀ {f : K[X]}, f.natDegree < S.card → (∀ x ∈ S, eval x f = 0) → f = 0
  --> d : f.natDegree < (Finset.cons a S ha).card;  h : ∀ x ∈ Finset.cons a S ha, eval x f = 0
  rw [Finset.forall_mem_cons] at h
  --> h : eval a f = 0 ∧ ∀ x ∈ S, eval x f = 0
  obtain ⟨g, e⟩ : X - C a ∣ f - C (f.eval a) := f.induction_on' (fun _ _ h h' => by simpa [add_sub_add_comm] using h.add h')
    fun n c => by simpa [← C_mul_X_pow_eq_monomial, mul_sub] using (sub_dvd_pow_sub_pow X (C a) n).mul_left (C c)
  rw [h.1, C_0, sub_zero] at e
  --> e : f = (X - C a) * g
  suffices g = 0 by simpa [this] using e
  by_contra g0
  --> g0 : ¬g = 0  ⊢ False
  refine g0 (ih ?_ fun x hx => by simpa [e, sub_eq_zero, ne_of_mem_of_not_mem hx ha] using h.2 x hx)
  --> ⊢ g.natDegree < S.card
  simpa using (le_natDegree_of_ne_zero (n := g.natDegree + 1) (by simpa [e, sub_mul])).trans_lt d
end

section -- Lite.Spectral
/-! The spectral theorem. Mathlib's proof rests on so much that it takes the kernels two minutes; see tools/deps. -/

namespace Lite

open Finset Matrix

variable {o : Type} [Fintype o] {A : Matrix o o ℝ}

theorem dot_symm (h : A.IsHermitian) (x y : o → ℝ) : x ⬝ᵥ A *ᵥ y = y ⬝ᵥ A *ᵥ x := by
  rw [dotProduct_mulVec, dotProduct_comm, ← mulVec_transpose, show Aᵀ = A from h]

theorem exists_eigenvector (h : A.IsHermitian) (K : Submodule ℝ (o → ℝ)) (closed : IsClosed (K : Set (o → ℝ)))
    (hK : ∀ x ∈ K, A *ᵥ x ∈ K) {x} (hx : x ∈ K) (x0 : x ≠ 0) : ∃ v ∈ K, v ⬝ᵥ v = 1 ∧ ∃ l : ℝ, A *ᵥ v = l • v := by
  have unit {x} (hx : x ∈ K) (x0 : x ≠ 0) : ∃ c : ℝ, c ≠ 0 ∧ c • x ∈ (K : Set _) ∩ {v | v ⬝ᵥ v = 1} := by
    have : 0 < x ⬝ᵥ x := (sum_nonneg fun _ _ => mul_self_nonneg _).lt_of_ne' (mt dotProduct_self_eq_zero.1 x0)
    refine ⟨√(x ⬝ᵥ x)⁻¹, by positivity, K.smul_mem _ hx, ?_⟩
    --> ⊢ √(x ⬝ᵥ x)⁻¹ • x ∈ {v | v ⬝ᵥ v = 1}
    rw [Set.mem_ofPred, smul_dotProduct, dotProduct_smul, smul_smul, Real.mul_self_sqrt (by positivity)]
    --> ⊢ (x ⬝ᵥ x)⁻¹ • (x ⬝ᵥ x) = 1
    exact inv_mul_cancel₀ this.ne'
  --> unit : ∀ {x : o → ℝ}, x ∈ K → x ≠ 0 → ∃ c, c ≠ 0 ∧ c • x ∈ ↑K ∩ {v | v ⬝ᵥ v = 1}
  have compact : IsCompact ((K : Set (o → ℝ)) ∩ {v | v ⬝ᵥ v = 1}) :=
    (isCompact_univ_pi fun _ => isCompact_Icc).of_isClosed_subset (closed.inter (isClosed_eq (by fun_prop) (by fun_prop)))
      fun v hv i _ => abs_le.1 <| abs_le_one_iff_mul_self_le_one.2 <|
        (single_le_sum (fun i _ => mul_self_nonneg (v i)) (mem_univ i)).trans_eq hv.2
  obtain ⟨v, ⟨hv, v1 : _ = _⟩, top⟩ := compact.exists_isMaxOn ⟨_, (unit hx x0).choose_spec.2⟩ (f := fun v => v ⬝ᵥ A *ᵥ v) (by fun_prop)
  --> v : o → ℝ;  top : IsMaxOn (fun v => v ⬝ᵥ A *ᵥ v) (↑K ∩ {v | v ⬝ᵥ v = 1}) v;  hv : v ∈ ↑K
  --> v1 : v ⬝ᵥ v = 1
  have le {x} (hx : x ∈ K) : x ⬝ᵥ A *ᵥ x ≤ v ⬝ᵥ A *ᵥ v * x ⬝ᵥ x := by
    by_cases x0 : x = 0
    --> x0 : x = 0
    · simp [x0]
    --> x0 : ¬x = 0
    obtain ⟨c, c0, hc⟩ := unit hx x0
    --> c : ℝ;  c0 : c ≠ 0;  hc : c • x ∈ ↑K ∩ {v | v ⬝ᵥ v = 1}
    obtain ⟨a : _ ≤ v ⬝ᵥ _, b : _ = _⟩ := And.intro (top hc) hc.2
    --> a : (fun v => v ⬝ᵥ A *ᵥ v) (c • x) ≤ v ⬝ᵥ A *ᵥ v;  b : c • x ⬝ᵥ c • x = 1
    simp only [mulVec_smul, smul_dotProduct, dotProduct_smul, smul_eq_mul] at a b
    --> a : c * (c * x ⬝ᵥ A *ᵥ x) ≤ v ⬝ᵥ A *ᵥ v;  b : c * (c * x ⬝ᵥ x) = 1
    exact le_of_mul_le_mul_left (by linear_combination a - v ⬝ᵥ A *ᵥ v * b) (mul_self_pos.2 c0)
  refine ⟨v, hv, v1, v ⬝ᵥ A *ᵥ v, sub_eq_zero.1 (dotProduct_self_eq_zero.1 (sq_nonpos_iff _ |>.1 ?_))⟩
  --> ⊢ ((A *ᵥ v - (v ⬝ᵥ A *ᵥ v) • v) ⬝ᵥ (A *ᵥ v - (v ⬝ᵥ A *ᵥ v) • v)) ^ 2 ≤ 0
  have hw := K.sub_mem (hK v hv) (K.smul_mem (v ⬝ᵥ A *ᵥ v) hv)
  --> hw : A *ᵥ v - (v ⬝ᵥ A *ᵥ v) • v ∈ K
  rw [dotProduct_sub, dotProduct_smul, smul_eq_mul]
  --> ⊢ ((A *ᵥ v - (v ⬝ᵥ A *ᵥ v) • v) ⬝ᵥ A *ᵥ v - v ⬝ᵥ A *ᵥ v * (A *ᵥ v - (v ⬝ᵥ A *ᵥ v) • v) ⬝ᵥ v) ^ 2 ≤ 0
  generalize A *ᵥ v - _ = w at hw ⊢
  --> w : o → ℝ;  hw : w ∈ K  ⊢ (w ⬝ᵥ A *ᵥ v - v ⬝ᵥ A *ᵥ v * w ⬝ᵥ v) ^ 2 ≤ 0
  have := discrim_le_zero (a := v ⬝ᵥ A *ᵥ v * w ⬝ᵥ w - w ⬝ᵥ A *ᵥ w) (b := 2 * (v ⬝ᵥ A *ᵥ v * w ⬝ᵥ v - w ⬝ᵥ A *ᵥ v)) (c := 0) fun t => by
    --> t : ℝ
    --> ⊢ 0 ≤ (v ⬝ᵥ A *ᵥ v * w ⬝ᵥ w - w ⬝ᵥ A *ᵥ w) * (t * t) + 2 * (v ⬝ᵥ A *ᵥ v * w ⬝ᵥ v - w ⬝ᵥ A *ᵥ v) * t + 0
    have := le (K.add_mem hv (K.smul_mem t hw))
    --> this : (v + t • w) ⬝ᵥ A *ᵥ (v + t • w) ≤ v ⬝ᵥ A *ᵥ v * (v + t • w) ⬝ᵥ (v + t • w)
    simp only [mulVec_add, add_dotProduct, dotProduct_add, mulVec_smul, smul_dotProduct, dotProduct_smul, smul_eq_mul, v1,
      dot_symm h v w, dotProduct_comm v w] at this
    --> this : v ⬝ᵥ A *ᵥ v + t * w ⬝ᵥ A *ᵥ v + t * (w ⬝ᵥ A *ᵥ v + t * w ⬝ᵥ A *ᵥ w) ≤ v ⬝ᵥ A *ᵥ v * (1 + t * w ⬝ᵥ v + t * (w ⬝ᵥ v + t * w ⬝ᵥ w))
    linear_combination this
  --> this : discrim (v ⬝ᵥ A *ᵥ v * w ⬝ᵥ w - w ⬝ᵥ A *ᵥ w) (2 * (v ⬝ᵥ A *ᵥ v * w ⬝ᵥ v - w ⬝ᵥ A *ᵥ v)) 0 ≤ 0
  rw [discrim] at this
  --> this : (2 * (v ⬝ᵥ A *ᵥ v * w ⬝ᵥ v - w ⬝ᵥ A *ᵥ v)) ^ 2 - 4 * (v ⬝ᵥ A *ᵥ v * w ⬝ᵥ w - w ⬝ᵥ A *ᵥ w) * 0 ≤ 0
  linear_combination this / 4

/-! The instances that Mathlib finds are expensive. tools/freeze puts these in their place. -/

instance (priority := high) Cheap.finite : IsStablyFiniteRing ℝ := ⟨fun _ => ⟨fun h => by
  --> ⊢ b✝ * a✝ = 1
  have e := nonsing_inv_mul _ (.of_mul_eq_one _ ((det_mul ..).symm.trans ((congrArg det h).trans det_one)))
  --> e : a✝⁻¹ * a✝ = 1
  rwa [left_inv_eq_right_inv e h] at e⟩⟩

theorem Cheap.reduced : IsReduced ℝ := isReduced_of_noZeroDivisors
theorem Cheap.reducedInt : IsReduced ℤ := isReduced_of_noZeroDivisors
theorem Cheap.domain : IsDomain ℝ := Field.isDomain
theorem Cheap.domainRat : IsDomain ℚ := Field.isDomain

theorem spectral [DecidableEq o] (h : A.IsHermitian) : ∃ (U : Matrix o o ℝ) (l : o → ℝ), U * Uᵀ = 1 ∧ ∀ i, A *ᵥ U i = l i • U i := by
  suffices ∀ S : Finset o, ∃ U : o → o → ℝ, (∀ i j, U i ⬝ᵥ U j = if i = j ∧ i ∈ S then 1 else 0) ∧ ∀ i, ∃ l : ℝ, A *ᵥ U i = l • U i by
    --> this : ∀ (S : Finset o), ∃ U, (∀ (i j : o), U i ⬝ᵥ U j = if i = j ∧ i ∈ S then 1 else 0) ∧ ∀ (i : o), ∃ l, A *ᵥ U i = l • U i
    choose U a l b using this univ
    --> U : o → o → ℝ;  a : ∀ (i j : o), U i ⬝ᵥ U j = if i = j ∧ i ∈ univ then 1 else 0;  l : o → ℝ
    --> b : ∀ (i : o), A *ᵥ U i = l i • U i
    exact ⟨of U, l, Matrix.ext fun i j => (a i j).trans (by simp [one_apply]), b⟩
  intro S
  --> S : Finset o
  induction S using Finset.induction with | empty => exact ⟨0, by simp⟩ | insert k S hk ih
  --> k : o;  hk : k ∉ S
  --> ih : ∃ U, (∀ (i j : o), U i ⬝ᵥ U j = if i = j ∧ i ∈ S then 1 else 0) ∧ ∀ (i : o), ∃ l, A *ᵥ U i = l • U i
  --> ⊢ ∃ U, (∀ (i j : o), U i ⬝ᵥ U j = if i = j ∧ i ∈ insert k S then 1 else 0) ∧ ∀ (i : o), ∃ l, A *ᵥ U i = l • U i
  obtain ⟨U, a, b⟩ := ih
  --> U : o → o → ℝ;  a : ∀ (i j : o), U i ⬝ᵥ U j = if i = j ∧ i ∈ S then 1 else 0
  --> b : ∀ (i : o), ∃ l, A *ᵥ U i = l • U i
  obtain ⟨j, x0⟩ : ∃ j, (1 - (of U)ᵀ * of U)ᵀ j ≠ 0 := Function.ne_iff.1 fun e => by
    --> e : (fun j => (1 - (of U)ᵀ * of U)ᵀ j) = fun j => 0  ⊢ False
    replace e := mul_eq_one_comm.1 (sub_eq_zero.1 (transpose_eq_zero.1 e)).symm
    --> e : of U * (of U)ᵀ = 1
    simpa [hk] using (a k k).symm.trans (congrFun₂ e k k)
  have hx : of U * (1 - (of U)ᵀ * of U) = 0 := by
    rw [mul_sub, ← mul_assoc, show of U * (of U)ᵀ = of fun i j => if i = j ∧ i ∈ S then 1 else 0 from funext₂ a]
    --> ⊢ of U * 1 - (of fun i j => if i = j ∧ i ∈ S then 1 else 0) * of U = 0
    ext i j
    --> x0 : (1 - (of U)ᵀ * of U)ᵀ j✝ ≠ 0;  i : o
    --> ⊢ (of U * 1 - (of fun i j => if i = j ∧ i ∈ S then 1 else 0) * of U) i j = 0 i j
    by_cases h : i ∈ S
    --> h : i ∈ S
    · simp [mul_apply, h]
    --> h : i ∉ S
    · simp [mul_apply, h, dotProduct_self_eq_zero.1 ((a i i).trans (if_neg (h ·.2)))]
  obtain ⟨v, hv, v1, e⟩ := exists_eigenvector h (of U).mulVecLin.ker (isClosed_eq (f := (of U *ᵥ ·)) (g := 0) (by fun_prop) (by fun_prop))
    (fun x hx => funext fun i => (dot_symm h (U i) x).trans <| by
      --> x : o → ℝ;  hx : x ∈ (of U).mulVecLin.ker;  i : o  ⊢ x ⬝ᵥ A *ᵥ U i = 0 i
      rw [(b i).choose_spec, dotProduct_smul, dotProduct_comm]
      --> ⊢ ⋯.choose • (U i ⬝ᵥ x) = 0 i
      exact mul_eq_zero_of_right _ (congrFun hx i)) (funext (congrFun₂ hx · j)) x0
  --> v : o → ℝ;  hv : v ∈ (of U).mulVecLin.ker;  v1 : v ⬝ᵥ v = 1;  e : ∃ l, A *ᵥ v = l • v
  replace hv (i) : U i ⬝ᵥ v = 0 := congrFun hv i
  refine ⟨fun i => if i = k then v else U i, fun i j => ?_, fun i => ?_⟩ <;> beta_reduce
  --> x0 : (1 - (of U)ᵀ * of U)ᵀ j✝ ≠ 0;  i : o
  --> ⊢ ((if i = k then v else U i) ⬝ᵥ if j = k then v else U j) = if i = j ∧ i ∈ insert k S then 1 else 0
  · have := dotProduct_comm v (U j)
    --> this : v ⬝ᵥ U j = U j ⬝ᵥ v
    grind
  --> i : o  ⊢ ∃ l, (A *ᵥ if i = k then v else U i) = l • if i = k then v else U i
  · split_ifs
    --> h✝ : i = k  ⊢ ∃ l, A *ᵥ v = l • v
    exacts [e, b i]

theorem diagonalise [DecidableEq o] (h : A.PosSemidef) : ∃ (U : Matrix o o ℝ) (l : o → ℝ), Uᵀ * U = 1 ∧ A = Uᵀ * diagonal (fun i => l i * l i) * U := by
  obtain ⟨U, l, a, b⟩ := spectral h.1
  --> U : Matrix o o ℝ;  l : o → ℝ;  a : U * Uᵀ = 1;  b : ∀ (i : o), A *ᵥ U i = l i • U i
  have l0 (i) : 0 ≤ l i := by simpa [b, show U i ⬝ᵥ U i = _ from congrFun₂ a i i] using h.dotProduct_mulVec_nonneg (U i)
  rw [mul_eq_one_comm] at a
  --> a : Uᵀ * U = 1
  refine ⟨U, fun i => √(l i), a, ?_⟩
  --> ⊢ A = (Uᵀ * diagonal fun i => (fun i => √(l i)) i * (fun i => √(l i)) i) * U
  rw [← mul_one A, ← a, ← mul_assoc]
  --> ⊢ A * Uᵀ * U = (Uᵀ * diagonal fun i => (fun i => √(l i)) i * (fun i => √(l i)) i) * U
  refine congrArg (· * U) (Matrix.ext fun i j => (congrFun (b j) i).trans ?_)
  --> i j : o  ⊢ (l j • U j) i = (Uᵀ * diagonal fun i => (fun i => √(l i)) i * (fun i => √(l i)) i) i j
  simp [l0, mul_comm]

theorem psd_square (h : A.PosSemidef) : ∃ C : Matrix o o ℝ, A = Cᵀ * C := by
  classical
  obtain ⟨U, l, -, rfl⟩ := diagonalise h
  --> U : Matrix o o ℝ;  l : o → ℝ;  h : ((Uᵀ * diagonal fun i => l i * l i) * U).PosSemidef
  --> ⊢ ∃ C, (Uᵀ * diagonal fun i => l i * l i) * U = Cᵀ * C
  exact ⟨diagonal l * U, by simp only [← diagonal_mul_diagonal, transpose_mul, diagonal_transpose, mul_assoc]⟩

variable [DecidableEq o]

theorem det_pos (h : A.PosDef) : 0 < A.det := by
  obtain ⟨U, l, a, b⟩ := spectral h.1
  --> U : Matrix o o ℝ;  l : o → ℝ;  a : U * Uᵀ = 1;  b : ∀ (i : o), A *ᵥ U i = l i • U i
  have e : A * Uᵀ = Uᵀ * diagonal l := Matrix.ext fun i j => (congrFun (b j) i).trans (by simp [mul_comm])
  rw [← mul_one A, ← a, det_mul, det_mul, mul_left_comm, ← det_mul, e, ← det_mul, ← mul_assoc, a, one_mul, det_diagonal]
  --> ⊢ 0 < ∏ i, l i
  refine prod_pos fun i _ => ?_
  --> i : o;  x✝ : i ∈ univ  ⊢ 0 < l i
  have u : U i ⬝ᵥ U i = _ := congrFun₂ a i i
  --> u : U i ⬝ᵥ U i = 1 i i
  simpa [b, u] using h.dotProduct_mulVec_pos (x := U i) fun h => by simp [h] at u

theorem isUnit_of_injective (h : A.mulVec.Injective) : IsUnit A :=
  A.isUnit_iff_isUnit_det.2 (right_ne_zero_of_mul ((det_pos (.conjTranspose_mul_self A h)).trans_eq (det_mul ..)).ne').isUnit

theorem one_le_det (h : A.PosSemidef) : 1 ≤ (1 + A).det := by
  obtain ⟨U, l, a, rfl⟩ := diagonalise h
  --> U : Matrix o o ℝ;  l : o → ℝ;  a : Uᵀ * U = 1
  --> h : ((Uᵀ * diagonal fun i => l i * l i) * U).PosSemidef
  --> ⊢ 1 ≤ (1 + (Uᵀ * diagonal fun i => l i * l i) * U).det
  rw [det_one_add_mul_comm, ← mul_assoc, mul_eq_one_comm.1 a, one_mul, ← diagonal_one, diagonal_add, det_diagonal]
  --> ⊢ 1 ≤ ∏ i, (1 + l i * l i)
  exact one_le_prod fun _ _ => le_add_of_nonneg_right (mul_self_nonneg _)

end Lite
end

section -- Ma.Defs
/-! Formulas whose traces the verifier checks exactly (`py/ma.py`). They make sense in any field: what we want is in `ℝ`,
and what the verifier computes is in `ZMod p`. Shared definitions (owner: helper3). -/

namespace Ma

open Finset Matrix

/-- All of this is data: whatever a proof needs to know about it has to be asserted. Numbers are given by their codes. -/
structure Formula where
  (N D : ℕ)
  /-- Each stored matrix is a sum of planes. -/
  planes : ℕ → ℕ
  /-- Each plane has an exponent, with `512` for zero, and a matrix of digits, with `2 ^ 25` for zero. -/
  (expo : ℕ → ℕ → ℕ) (digit : ℕ → ℕ → ℕ → ℕ → ℕ)
  /-- The entries of each diagonal. -/
  diag : ℕ → ℕ → ℕ
  /-- Each view has a stored matrix, or `63` for none, and two diagonals. -/
  (matrix post pre : ℕ → ℕ)
  /-- Each node has a view and some terms. -/
  (view terms : ℕ → ℕ)
  /-- Each term of a node has an earlier node, a coefficient, and another for row `0`. -/
  (source coef coef0 : ℕ → ℕ → ℕ)
  /-- Each claim has some pairs. -/
  pairs : ℕ → ℕ
  /-- Each pair of a claim has a coefficient and two nodes. -/
  (weight left right : ℕ → ℕ → ℕ)

variable (F : Formula) (K : Type) [Field K]

def power (e : ℕ) : K := 2 ^ e / 2 ^ 512

namespace Formula

/-- The code of `2 ^ e / D ^ f` is `f * 512 + (e + 256)`. -/
def scale (x : ℕ) : K := power K (x % 512 + 256) / F.D ^ (x / 512)

/-- The code of `m * scale x` is `(m + 2 ^ 52) * 2048 + x`. -/
def number (x : ℕ) : K := ((x / 2048 % 9007199254740992 : ℕ) - 4503599627370496) * F.scale K (x % 2048)

abbrev Mat := Matrix (Fin F.N) (Fin F.N) K

def entry (μ i j : ℕ) : K := ∑ p ∈ range (F.planes μ), power K (F.expo μ p) * (F.digit μ p i j - 33554432)

def stored (μ : ℕ) : F.Mat K := if μ = 63 then 1 else .of fun i j => F.entry K μ i j

def diagMat (d : ℕ) : F.Mat K := diagonal fun i => F.number K (F.diag d i)

def viewMat (w : ℕ) : F.Mat K := F.diagMat K (F.post w) * F.stored K (F.matrix w) * F.diagMat K (F.pre w)

def coefMat (x x0 : ℕ) : F.Mat K := diagonal fun i => F.number K (if i.1 = 0 then x0 else x)

theorem coefMat_mul (x : ℕ) (A : F.Mat K) : F.coefMat K x x * A = F.number K x • A := by
  simp only [coefMat, ite_self, smul_eq_diagonal_mul]

variable {K} (val : ℕ → F.Mat K)

def mix (v : ℕ) : F.Mat K :=
  if F.terms v = 0 then 1 else ∑ e ∈ range (F.terms v), F.coefMat K (F.coef v e) (F.coef0 v e) * val (F.source v e)

variable (K) in
/-- The values of the nodes whose level is below `L`. -/
def valueAt : (L : ℕ) → ℕ → F.Mat K
  | 0, _ => 0
  | L + 1, v => F.viewMat K (F.view v) * F.mix (valueAt L) v

/-- `val` gives the values of the first `nodes` nodes. -/
def Solves (nodes : ℕ) : Prop := ∀ v < nodes, val v = F.viewMat K (F.view v) * F.mix val v

def claim (r : ℕ) : K := ∑ e ∈ range (F.pairs r), F.number K (F.weight r e) * ((val (F.left r e))ᵀ * val (F.right r e)).trace

/-- What the verifier establishes. -/
def Holds (nodes claims : ℕ) (result : ℕ → ℝ) : Prop := ∃ val, F.Solves val nodes ∧ ∀ r < claims, F.claim val r = result r

end Formula

end Ma
end

section -- Ma.Height
/-! A claim that is false in `ℝ` is true modulo only a few large primes, because its error has a bounded numerator. -/

namespace Ma

open Finset Matrix

def common (D : ℕ) : ℕ := 2 ^ 256 * D ^ 3

/-- `f` is a fraction of the size that a polynomial in coded numbers has, if its degree is `h` and its sums nest `c` deep. -/
def Rational (D h c : ℕ) (f : ∀ (K : Type) [Field K], K) : Prop :=
  ∃ n : ℤ, |n| ≤ (2 ^ 307 * common D) ^ h * 65536 ^ c ∧ ∀ (K : Type) [Field K], (2 * D : K) ≠ 0 → f K * common D ^ h = n

namespace Rational

variable {D h h' c c' : ℕ} {f g : ∀ (K : Type) [Field K], K}

theorem zero : Rational D h c fun _ _ => 0 := ⟨0, by rw [abs_zero]; positivity, by simp⟩

theorem mul (a : Rational D h c f) (b : Rational D h' c' g) : Rational D (h + h') (c + c') fun K _ => f K * g K := by
  obtain ⟨⟨m, a, a'⟩, n, b, b'⟩ := And.intro a b
  --> m : ℤ;  a : |m| ≤ (2 ^ 307 * ↑(common D)) ^ h * 65536 ^ c
  --> a' : ∀ (K : Type) [inst : Field K], 2 * ↑D ≠ 0 → f K * ↑(common D) ^ h = ↑m;  n : ℤ
  --> b : |n| ≤ (2 ^ 307 * ↑(common D)) ^ h' * 65536 ^ c'
  --> b' : ∀ (K : Type) [inst : Field K], 2 * ↑D ≠ 0 → g K * ↑(common D) ^ h' = ↑n
  refine ⟨m * n, ?_, fun K _ hK => by push_cast [← a' K hK, ← b' K hK]; /-> K : Type;  x✝ : Field K;  hK : 2 * ↑D ≠ 0  ⊢ f K * g K * ↑(common D) ^ (h + h') = f K * ↑(common D) ^ h * (g K * ↑(common D) ^ h') -/ ring⟩
  --> ⊢ |m * n| ≤ (2 ^ 307 * ↑(common D)) ^ (h + h') * 65536 ^ (c + c')
  grw [abs_mul, a, b, pow_add _ h, pow_add _ c, mul_mul_mul_comm]

theorem sum {ι : Type} {s : Finset ι} {f : ι → ∀ (K : Type) [Field K], K} (hs : #s ≤ 65536) (a : ∀ i ∈ s, Rational D h c (f i)) :
    Rational D h (c + 1) fun K _ => ∑ i ∈ s, f i K := by
  choose! n a a' using a
  --> n : ι → ℤ;  a : ∀ i ∈ s, |n i| ≤ (2 ^ 307 * ↑(common D)) ^ h * 65536 ^ c
  --> a' : ∀ i ∈ s, ∀ (K : Type) [inst : Field K], 2 * ↑D ≠ 0 → f i K * ↑(common D) ^ h = ↑(n i)
  refine ⟨∑ i ∈ s, n i, ?_, fun K _ hK => by rw [sum_mul, Int.cast_sum]; /-> K : Type;  x✝ : Field K;  hK : 2 * ↑D ≠ 0  ⊢ ∑ i ∈ s, f i K * ↑(common D) ^ h = ∑ x ∈ s, ↑(n x) -/ exact sum_congr rfl (a' · · K hK)⟩
  --> ⊢ |∑ i ∈ s, n i| ≤ (2 ^ 307 * ↑(common D)) ^ h * 65536 ^ (c + 1)
  grw [abs_sum_le_sum_abs, sum_le_card_nsmul _ _ _ a, nsmul_eq_mul', hs, pow_succ _ c, mul_assoc, Nat.cast_ofNat]

theorem sub (a : Rational D h c f) (b : Rational D h c g) : Rational D h (c + 1) fun K _ => f K - g K := by
  obtain ⟨⟨m, a, a'⟩, n, b, b'⟩ := And.intro a b
  --> m : ℤ;  a : |m| ≤ (2 ^ 307 * ↑(common D)) ^ h * 65536 ^ c
  --> a' : ∀ (K : Type) [inst : Field K], 2 * ↑D ≠ 0 → f K * ↑(common D) ^ h = ↑m;  n : ℤ
  --> b : |n| ≤ (2 ^ 307 * ↑(common D)) ^ h * 65536 ^ c
  --> b' : ∀ (K : Type) [inst : Field K], 2 * ↑D ≠ 0 → g K * ↑(common D) ^ h = ↑n
  refine ⟨m - n, ?_, fun K _ hK => by push_cast [← a' K hK, ← b' K hK]; /-> K : Type;  x✝ : Field K;  hK : 2 * ↑D ≠ 0  ⊢ (f K - g K) * ↑(common D) ^ h = f K * ↑(common D) ^ h - g K * ↑(common D) ^ h -/ ring⟩
  --> ⊢ |m - n| ≤ (2 ^ 307 * ↑(common D)) ^ h * 65536 ^ (c + 1)
  grw [abs_sub, a, b, pow_succ _ c, ← mul_assoc, ← mul_two]
  --> ⊢ (2 ^ 307 * ↑(common D)) ^ h * 65536 ^ c * 2 ≤ (2 ^ 307 * ↑(common D)) ^ h * 65536 ^ c * 65536
  exact mul_le_mul_of_nonneg_left (by decide) (by positivity)

theorem mono (a : Rational D h c f) (hh : h ≤ h') (hc : c ≤ c') : Rational D h' c' f := by
  obtain ⟨⟨n, a, a'⟩, k, rfl⟩ := And.intro a (exists_add_of_le hh)
  --> n : ℤ;  a : |n| ≤ (2 ^ 307 * ↑(common D)) ^ h * 65536 ^ c
  --> a' : ∀ (K : Type) [inst : Field K], 2 * ↑D ≠ 0 → f K * ↑(common D) ^ h = ↑n;  k : ℕ;  hh : h ≤ h + k
  --> ⊢ Rational D (h + k) c' f
  refine ⟨n * common D ^ k, ?_, fun K _ hK => by push_cast [← a' K hK]; /-> K : Type;  x✝ : Field K;  hK : 2 * ↑D ≠ 0  ⊢ f K * ↑(common D) ^ (h + k) = f K * ↑(common D) ^ h * ↑(common D) ^ k -/ ring⟩
  --> ⊢ |n * ↑(common D) ^ k| ≤ (2 ^ 307 * ↑(common D)) ^ (h + k) * 65536 ^ c'
  grw [abs_mul, a, pow_add _ h, abs_pow, Nat.abs_cast, mul_right_comm]
  --> ⊢ (2 ^ 307 * ↑(common D)) ^ h * ↑(common D) ^ k * 65536 ^ c ≤ (2 ^ 307 * ↑(common D)) ^ h * (2 ^ 307 * ↑(common D)) ^ k * 65536 ^ c'
  gcongr
  --> ⊢ ↑(common D) ≤ 2 ^ 307 * ↑(common D)
  exacts [le_mul_of_one_le_left (by positivity) (one_le_pow₀ one_le_two), by decide]

theorem basic (hD : 0 < D) {m : ℤ} {e f : ℕ} (hm : |m| ≤ 2 ^ 52) (he : 256 ≤ e ∧ e < 768) (hf : f ≤ 3) :
    Rational D 1 0 fun K _ => m * (power K e / D ^ f) := by
  obtain ⟨e, rfl⟩ := exists_add_of_le he.1
  --> he : 256 ≤ 256 + e ∧ 256 + e < 768  ⊢ Rational D 1 0 fun K x => ↑m * (power K (256 + e) / ↑D ^ f)
  refine ⟨m * (2 ^ e * D ^ (3 - f) : ℕ), ?_, fun K _ hK => ?_⟩
  --> ⊢ |m * ↑(2 ^ e * D ^ (3 - f))| ≤ (2 ^ 307 * ↑(common D)) ^ 1 * 65536 ^ 0
  · grw [abs_mul, hm, Nat.abs_cast, show e ≤ 255 + 256 by omega, Nat.sub_le, common] <;> try omega
    --> ⊢ 2 ^ 52 * ↑(2 ^ (255 + 256) * D ^ 3) ≤ (2 ^ 307 * ↑(2 ^ 256 * D ^ 3)) ^ 1 * 65536 ^ 0
    simp only [Nat.cast_mul, Nat.cast_pow, Nat.cast_ofNat, ← mul_assoc, ← pow_add, pow_one, pow_zero, mul_one, le_refl]
  --> K : Type;  x✝ : Field K;  hK : 2 * ↑D ≠ 0
  --> ⊢ (fun K x => ↑m * (power K (256 + e) / ↑D ^ f)) K x✝ * ↑(common D) ^ 1 = ↑(m * ↑(2 ^ e * D ^ (3 - f)))
  · obtain ⟨a, b⟩ := mul_ne_zero_iff.1 hK
    --> a : 2 ≠ 0;  b : ↑D ≠ 0
    simp only [common, power, Int.cast_mul, Int.cast_natCast]
    --> ⊢ ↑m * (2 ^ (256 + e) / 2 ^ 512 / ↑D ^ f) * ↑(2 ^ 256 * D ^ 3) ^ 1 = ↑m * ↑(2 ^ e * D ^ (3 - f))
    simp only [Nat.cast_mul, Nat.cast_pow, Nat.cast_ofNat, pow_sub₀ _ b hf, pow_add]
    --> ⊢ ↑m * (2 ^ 256 * 2 ^ e / 2 ^ 512 / ↑D ^ f) * (2 ^ 256 * ↑D ^ 3) ^ 1 = ↑m * (2 ^ e * (↑D ^ 3 * (↑D ^ f)⁻¹))
    field_simp

theorem few_primes (hD : 0 < D) (a : Rational D h c f) (hf : f ℝ ≠ 0) {low : ℕ} (hl : 1 < low) : ∃ B : Finset ℕ, 0 ∉ B ∧
    #B ≤ Real.log ((2 ^ 563 * D ^ 3) ^ h * 65536 ^ c) / Real.log low ∧
    ∀ (p : ℕ) [Fact p.Prime], low ≤ p → (2 * D : ZMod p) ≠ 0 → f (ZMod p) = 0 → p ∈ B := by
  obtain ⟨n, a, a'⟩ := a
  --> n : ℤ;  a : |n| ≤ (2 ^ 307 * ↑(common D)) ^ h * 65536 ^ c
  --> a' : ∀ (K : Type) [inst : Field K], 2 * ↑D ≠ 0 → f K * ↑(common D) ^ h = ↑n
  have hn : n ≠ 0 := Int.cast_ne_zero.1 (a' ℝ (by positivity) ▸ mul_ne_zero hf (by unfold common; /-> ⊢ ↑(2 ^ 256 * D ^ 3) ^ h ≠ 0 -/ positivity))
  refine ⟨{p ∈ n.natAbs.primeFactors | low ≤ p}, by simp, ?_, fun p hp hl hK e => ?_⟩
  --> ⊢ ↑(#({p ∈ n.natAbs.primeFactors | low ≤ p})) ≤ Real.log ((2 ^ 563 * ↑D ^ 3) ^ h * 65536 ^ c) / Real.log ↑low
  · have b := (pow_card_le_prod {p ∈ n.natAbs.primeFactors | low ≤ p} id low (by simp)).trans
      (Nat.le_of_dvd (by omega) ((prod_dvd_prod_of_subset _ _ _ (filter_subset ..)).trans n.natAbs.prod_primeFactors_dvd))
    --> b : low ^ #({p ∈ n.natAbs.primeFactors | low ≤ p}) ≤ n.natAbs
    rw [le_div_iff₀ (Real.log_pos (mod_cast hl)), ← Real.log_pow]
    --> ⊢ Real.log (↑low ^ #({p ∈ n.natAbs.primeFactors | low ≤ p})) ≤ Real.log ((2 ^ 563 * ↑D ^ 3) ^ h * 65536 ^ c)
    refine Real.log_le_log (by positivity) ?_
    --> ⊢ ↑low ^ #({p ∈ n.natAbs.primeFactors | low ≤ p}) ≤ (2 ^ 563 * ↑D ^ 3) ^ h * 65536 ^ c
    replace b := Int.cast_mono (R := ℝ) ((Int.ofNat_le.2 b).trans (n.natCast_natAbs.trans_le a))
    --> b : ↑↑(low ^ #({p ∈ n.natAbs.primeFactors | low ≤ p})) ≤ ↑((2 ^ 307 * ↑(common D)) ^ h * 65536 ^ c)
    simpa only [common, Int.cast_mul, Int.cast_pow, Int.cast_natCast, Int.cast_ofNat, Nat.cast_mul, Nat.cast_pow, Nat.cast_ofNat,
      ← mul_assoc, ← pow_add] using b
  --> p : ℕ;  hp : Fact (Nat.Prime p);  hl : low ≤ p;  hK : 2 * ↑D ≠ 0;  e : f (ZMod p) = 0
  --> ⊢ p ∈ {p ∈ n.natAbs.primeFactors | low ≤ p}
  · have : (n : ZMod p) = 0 := by rw [← a' _ hK, e, zero_mul]
    simpa [hp.1, hl, hn, ZMod.intCast_zmod_eq_zero_iff_dvd, Int.natCast_dvd] using this

end Rational

namespace Formula

variable (F : Formula)

structure Bounded (nodes : ℕ) : Prop where
  D : 0 < F.D
  N : F.N ≤ 65536
  planes : ∀ μ, F.planes μ ≤ 65536
  expo : ∀ μ p, 256 ≤ F.expo μ p ∧ F.expo μ p < 768
  digit : ∀ μ p i j, F.digit μ p i j < 67108864
  terms : ∀ v < nodes, F.terms v ≤ 65536 ∧ ∀ e < F.terms v, F.source v e < nodes

variable {F} {nodes : ℕ} (B : F.Bounded nodes)
include B

theorem Bounded.sum {h c : ℕ} {f : Fin F.N → ∀ (K : Type) [Field K], K} (a : ∀ i, Rational F.D h c (f i)) :
    Rational F.D h (c + 1) fun K _ => ∑ i, f i K := .sum (by simp [B.N]) fun i _ => a i

theorem Bounded.number (x : ℕ) : Rational F.D 1 0 fun K _ => F.number K x := by
  simpa only [Int.cast_sub, Int.cast_natCast, Int.cast_ofNat, Formula.number, scale] using
    Rational.basic B.D (m := (x / 2048 % 9007199254740992 : ℕ) - 4503599627370496) (e := x % 2048 % 512 + 256) (f := x % 2048 / 512)
      (abs_le.2 (by omega)) (by omega) (by omega)

omit B in
theorem rational_one {h c : ℕ} (i j) : Rational F.D h c fun K _ => (1 : F.Mat K) i j := by
  simp only [one_apply]
  --> ⊢ Rational F.D h c fun K x => if i = j then 1 else 0
  split_ifs
  --> h✝ : i = j  ⊢ Rational F.D h c fun K x => 1
  exacts [.mono (h := 0) (c := 0) ⟨1, by simp [-Int.reducePow]⟩ h.zero_le c.zero_le, .zero]

theorem Bounded.stored (μ i j) : Rational F.D 1 1 fun K _ => F.stored K μ i j := by
  unfold Formula.stored
  --> ⊢ Rational F.D 1 1 fun K x => (if μ = 63 then 1 else of fun i j => F.entry K μ ↑i ↑j) i j
  split_ifs
  --> h✝ : μ = 63  ⊢ Rational F.D 1 1 fun K x => 1 i j
  · exact rational_one i j
  --> h✝ : ¬μ = 63  ⊢ Rational F.D 1 1 fun K x => of (fun i j => F.entry K μ ↑i ↑j) i j
  simp only [of_apply, entry]
  --> ⊢ Rational F.D 1 1 fun K x => ∑ p ∈ range (F.planes μ), power K (F.expo μ p) * (↑(F.digit μ p ↑i ↑j) - 33554432)
  refine .sum (by simp [B.planes]) fun p _ => ?_
  --> p : ℕ;  x✝ : p ∈ range (F.planes μ)
  --> ⊢ Rational F.D 1 0 fun K x => power K (F.expo μ p) * (↑(F.digit μ p ↑i ↑j) - 33554432)
  have := B.digit μ p i j
  --> this : F.digit μ p ↑i ↑j < 67108864
  simpa [mul_comm] using Rational.basic B.D (m := F.digit μ p i j - 33554432) (abs_le.2 (by omega)) (B.expo μ p) zero_le_three

theorem Bounded.valueAt (L : ℕ) : ∀ v < nodes, ∀ i j, Rational F.D (4 * L) (3 * L) fun K _ => F.valueAt K L v i j := by
  induction L with intro v hv i j | zero => exact .zero | succ L ih
  --> ih : ∀ v < nodes, ∀ (i j : Fin F.N), Rational F.D (4 * L) (3 * L) fun K x => F.valueAt K L v i j
  --> v : ℕ;  hv : v < nodes;  i j : Fin F.N
  --> ⊢ Rational F.D (4 * (L + 1)) (3 * (L + 1)) fun K x => F.valueAt K (L + 1) v i j
  have a (k) : Rational F.D (1 + 4 * L) (0 + 3 * L + 1) fun K _ => F.mix (F.valueAt K L) v k j := by
    unfold mix
    --> ⊢ Rational F.D (1 + 4 * L) (0 + 3 * L + 1) fun K x => (if F.terms v = 0 then 1 else ∑ e ∈ range (F.terms v), F.coefMat K (F.coef v e) (F.coef0 v e) * F.valueAt K L (F.source v e)) k j
    split_ifs
    --> h✝ : F.terms v = 0  ⊢ Rational F.D (1 + 4 * L) (0 + 3 * L + 1) fun K x => 1 k j
    · exact rational_one k j
    --> h✝ : ¬F.terms v = 0
    --> ⊢ Rational F.D (1 + 4 * L) (0 + 3 * L + 1) fun K x => (∑ e ∈ range (F.terms v), …) k j
    simp only [Matrix.sum_apply, coefMat, diagonal_mul]
    --> ⊢ Rational F.D (1 + 4 * L) (0 + 3 * L + 1) fun K x => ∑ x_1 ∈ range (F.terms v), F.number K (if ↑k = 0 then F.coef0 v x_1 else F.coef v x_1) * F.valueAt K L (F.source v x_1) k j
    exact .sum (by simp [B.terms v hv]) fun e he => (B.number _).mul (ih _ ((B.terms v hv).2 e (mem_range.1 he)) k j)
  --> a : ∀ (k : Fin F.N), Rational F.D (1 + 4 * L) (0 + 3 * L + 1) fun K x => F.mix (F.valueAt K L) v k j
  have b (w k) : Rational F.D 3 1 fun K _ => F.viewMat K w i k := by
    simp only [viewMat, diagMat, diagonal_mul, mul_diagonal]
    --> ⊢ Rational F.D 3 1 fun K x => F.number K (F.diag (F.post w) ↑i) * F.stored K (F.matrix w) i k * F.number K (F.diag (F.pre w) ↑k)
    exact ((B.number _).mul (B.stored ..)).mul (B.number _)
  --> b : ∀ (w : ℕ) (k : Fin F.N), Rational F.D 3 1 fun K x => F.viewMat K w i k
  exact (B.sum fun k => (b (F.view v) k).mul (a k)).mono (by omega) (by omega)

theorem Bounded.claim {r : ℕ} (hr : F.pairs r ≤ 65536) (h : ∀ e < F.pairs r, F.left r e < nodes ∧ F.right r e < nodes) (L : ℕ) :
    Rational F.D (8 * L + 1) (6 * L + 3) fun K _ => F.claim (F.valueAt K L) r := by
  simp only [Formula.claim, trace, diag_apply, mul_apply, transpose_apply]
  --> ⊢ Rational F.D (8 * L + 1) (6 * L + 3) fun K x => ∑ x_1 ∈ range (F.pairs r), F.number K (F.weight r x_1) * ∑ i, ∑ j, F.valueAt K L (F.left r x_1) j i * F.valueAt K L (F.right r x_1) j i
  refine .sum (by simpa) fun e he => ?_
  --> e : ℕ;  he : e ∈ range (F.pairs r)
  --> ⊢ Rational F.D (8 * L + 1) (6 * L + 2) fun K x => F.number K (F.weight r e) * ∑ i, ∑ j, F.valueAt K L (F.left r e) j i * F.valueAt K L (F.right r e) j i
  obtain ⟨a, b⟩ := h e (mem_range.1 he)
  --> a : F.left r e < nodes;  b : F.right r e < nodes
  exact ((B.number _).mul (B.sum fun i => B.sum fun j => (B.valueAt L _ a j i).mul (B.valueAt L _ b j i))).mono (by omega) (by omega)

end Formula

end Ma
end

section -- Rand.Defs
/-! Random probes, and the statistics of their images. `tools/gen/rand.py` writes the same things for `numerics.py`.
Shared definitions (owner: helper2). -/

namespace Probe

open Finset Chance

noncomputable section

/-- The last part of `Facts` is `Likely Passes`. Every test may use all of it: there is no union bound. -/
def Likely (P : Draw → Prop) : Prop := (1 : ℝ) / 10 ^ 9 < law.real {d | P d}

theorem Likely.mono {P Q : Draw → Prop} (h : Likely P) (H : ∀ d, P d → Q d) : Likely Q :=
  lt_of_lt_of_le h (MeasureTheory.measureReal_mono H)

theorem Likely.exists {P : Draw → Prop} (h : Likely P) : ∃ d, P d := by
  by_contra! H
  norm_num [Likely, H] at h

/-- The number of heads among `60 * w` coins. -/
def coins (d : Draw) (w j : ℕ) : ℕ := ∑ i ∈ range w, ∑ b ∈ range 60, randint d (j * w + i) (2 ^ 60) / 2 ^ b % 2

theorem coins_le (d : Draw) (w j : ℕ) : coins d w j ≤ 60 * w :=
  (sum_le_sum fun _ _ => sum_le_sum fun _ _ => Nat.le_of_lt_succ (Nat.mod_lt _ two_pos)).trans (by simp [mul_comm])

/-- It has mean `0` and variance `15 * w`. -/
def probe (d : Draw) (w j : ℕ) : ℝ := coins d w j - 30 * w

/-- Entry `i` of the image of probe number `t` under a matrix with `n` columns. -/
def shot (d : Draw) (w n : ℕ) (M : ℕ → ℕ → ℝ) (t i : ℕ) : ℝ := ∑ j ∈ range n, M i j * probe d w (t * n + j)

/-- The Frobenius norm. -/
def fro (m n : ℕ) (M : ℕ → ℕ → ℝ) : ℝ := √(∑ i ∈ range m, ∑ j ∈ range n, M i j ^ 2)

/-- The operator norm is at most `|c|`. -/
def OpLe (m n : ℕ) (M : ℕ → ℕ → ℝ) (c : ℝ) : Prop :=
  ∀ x : ℕ → ℝ, ∑ i ∈ range m, (∑ j ∈ range n, M i j * x j) ^ 2 ≤ c ^ 2 * ∑ j ∈ range n, x j ^ 2

def half (m : ℕ) (Y : ℕ → ℕ → ℝ) (s t : ℕ) : ℝ := if t ≤ s then ∑ i ∈ range m, Y s i * Y t i else 0

def gram (m : ℕ) (Y : ℕ → ℕ → ℝ) (s t : ℕ) : ℝ := half m Y (max s t) (min s t)

theorem gram_eq (m : ℕ) (Y : ℕ → ℕ → ℝ) (s t : ℕ) : gram m Y s t = ∑ i ∈ range m, Y s i * Y t i := by
  rcases le_total s t with h | h <;> simp [gram, half, h, mul_comm]

/-- A Schatten norm, a little above the operator norm. -/
def top (k m : ℕ) (Y : ℕ → ℕ → ℝ) : ℝ := √√√√(fro k k (gram k (gram k (gram k (gram m Y)))))

def stat (k m : ℕ) (Y : ℕ → ℕ → ℝ) (e ρ : ℝ) : ℝ := max (fro k m Y + e) (ρ * (top k m Y + e))

/-- `k` probes multiply any squared Frobenius norm by at least this. `x` is a free parameter. -/
def gain (k w : ℕ) (x : ℝ) : ℝ := 15 * w * (k * Real.log (1 + x) - 41.45) / x - 20.725

/-- The same for a matrix whose images are spread out. -/
def sharp (k w : ℕ) (x y ρ : ℝ) : ℝ :=
  15 * w * k * Real.log (1 + y) / (y + 41.45 * (15 * w + y / 2) / (ρ ^ 2 * gain k w x))

end

end Probe
end

section -- Ma.Luck
/-! If a test is likely to pass for a random prime and two random points, then it passes at many points for a good prime. -/

namespace Ma

open Finset MeasureTheory ProbabilityTheory Chance Classical

/-- `P` holds for more than `c` numbers below `n`. -/
def Many (n c : ℕ) (P : ℕ → Prop) : Prop := ∃ S : Finset ℕ, c < #S ∧ ∀ x ∈ S, x < n ∧ P x

variable {A B : Draw → ℕ → Prop} {n m c : ℕ} {ε : ℝ}

theorem law_mono {s t : Set Draw} (h : s ⊆ t) : law.real s ≤ law.real t := measureReal_mono h

theorem integral_count (hA : ∀ k, Measurable (A · k)) (n : ℕ) : Integrable (fun e => (#{k ∈ range n | A e k} : ℝ)) law ∧
    ∫ e, (#{k ∈ range n | A e k} : ℝ) ∂law = ∑ k ∈ range n, law.real {e | A e k} := by
  have h (k) (_ : k ∈ range n) : Integrable (fun e => if A e k then (1 : ℝ) else 0) law :=
    (integrable_const 1).indicator (hA k).setOf
  simp only [natCast_card_filter]
  --> ⊢ Integrable (fun e => ∑ a ∈ range n, if A e a then 1 else 0) law ∧ ∫ (e : Draw), ∑ a ∈ range n, if A e a then 1 else 0 ∂law = ∑ k ∈ range n, law.real {e | A e k}
  exact ⟨integrable_finsetSum _ h, (integral_finsetSum _ h).trans (sum_congr rfl fun k _ => integral_indicator_one (hA k).setOf)⟩

theorem law_le_of_count (hn : 0 < n) (hA : ∀ k, Measurable (A · k)) (hB : ∀ k, Measurable (B · k))
    (hε : ∀ k, law.real {e | B e k} ≤ ε) (h : ∀ e, #{k ∈ range n | A e k} ≤ c + #{k ∈ range m | B e k}) :
    law.real {d | A (part d 0) (randint (part d 1) 0 n)} ≤ (c + m * ε) / n := by
  obtain ⟨⟨a, a'⟩, b, b'⟩ := And.intro (integral_count hA n) (integral_count hB m)
  --> a : Integrable (fun e => ↑(#({k ∈ range n | A e k}))) law
  --> a' : ∫ (e : Draw), ↑(#({k ∈ range n | A e k})) ∂law = ∑ k ∈ range n, law.real {e | A e k}
  --> b : Integrable (fun e => ↑(#({k ∈ range m | B e k}))) law
  --> b' : ∫ (e : Draw), ↑(#({k ∈ range m | B e k})) ∂law = ∑ k ∈ range m, law.real {e | B e k}
  refine le_trans (b := (∑ k ∈ range n, law.real {e | A e k}) / n) ?_ (div_le_div_of_nonneg_right ?_ n.cast_nonneg)
  --> ⊢ law.real {d | A (part d 0) (randint (part d 1) 0 n)} ≤ (∑ k ∈ range n, law.real {e | A e k}) / ↑n
  · rw [sum_div]
    --> ⊢ law.real {d | A (part d 0) (randint (part d 1) 0 n)} ≤ ∑ i ∈ range n, law.real {e | A e i} / ↑n
    refine (law_mono (t := ⋃ k ∈ range n, (part · 0) ⁻¹' {e | A e k} ∩ (part · 1) ⁻¹' {e | randint e 0 n = k})
      fun d hd => Set.mem_biUnion (mem_range.2 (randint_lt (part d 1) 0 hn)) ⟨hd, rfl⟩).trans
        ((measureReal_biUnion_finset_le ..).trans (sum_le_sum fun k hk => ?_))
    --> k : ℕ;  hk : k ∈ range n
    --> ⊢ law.real ((fun x => part x 0) ⁻¹' {e | A e k} ∩ (fun x => part x 1) ⁻¹' {e | randint e 0 n = k}) ≤ law.real {e | A e k} / ↑n
    have s : MeasurableSet {e | randint e 0 n = k} := measurable_randint 0 n (measurableSet_singleton k)
    rw [div_eq_mul_one_div, ← law_randint 0 (mem_range.1 hk), measureReal_def,
      (indep_part.indepFun zero_ne_one).measure_inter_preimage_eq_mul _ _ (hA k).setOf s, ENNReal.toReal_mul,
      (law_part 0).measure_preimage (hA k).setOf.nullMeasurableSet, (law_part 1).measure_preimage s.nullMeasurableSet]
    --> ⊢ (law {a | A a k}).toReal * (law {e | randint e 0 n = k}).toReal ≤ law.real {e | A e k} * law.real {d | randint d 0 n = k}
    rfl
  --> ⊢ ∑ k ∈ range n, law.real {e | A e k} ≤ ↑c + ↑m * ε
  · grw [← a', integral_mono a ((integrable_const (c : ℝ)).fun_add b) fun e => by dsimp only; /-> e : Draw  ⊢ ↑(#({k ∈ range n | A e k})) ≤ ↑c + ↑(#({k ∈ range m | B e k})) -/ exact mod_cast h e,
      integral_add (integrable_const _) b, b', sum_le_sum fun k _ => hε k]
    --> ⊢ ∫ (a : Draw), ↑c ∂law + ∑ i ∈ range m, ε ≤ ↑c + ↑m * ε
    simp

theorem measurable_many (hA : ∀ k, Measurable (A · k)) : Measurable fun e => Many n c (A e) :=
  .exists fun _ => .and measurable_const (.forall fun k => .imp measurable_const (.and measurable_const (hA k)))

theorem law_le_many (hn : 0 < n) (c : ℕ) (hA : ∀ k, Measurable (A · k)) :
    law.real {d | A (part d 0) (randint (part d 1) 0 n)} ≤ c / n + law.real {e | Many n c (A e)} := by
  refine (law_le_of_count (B := fun e _ => Many n c (A e)) (c := c) (m := n) hn hA (fun _ => measurable_many hA)
    (fun _ => le_rfl) fun e => ?_).trans_eq (by field_simp)
  --> e : Draw  ⊢ #({k ∈ range n | A e k}) ≤ c + #({k ∈ range n | Many n c (A e)})
  by_cases h : Many n c (A e)
  --> h : Many n c (A e)
  · exact (card_filter_le ..).trans (by simp [h])
  --> h : ¬Many n c (A e)
  · exact le_add_right (not_lt.1 fun a => h ⟨_, a, by simp⟩)

/-- The `k`th good candidate among `t`, or `0`. -/
noncomputable def pick (good : ℕ → ℕ) (low count : ℕ) (d : Draw) : (t k : ℕ) → ℕ
  | 0, _ => 0
  | t + 1, k => if k < good (low + randint d t count) then if k = 0 then low + randint d t count else 0
    else pick good low count d t (k - good (low + randint d t count))

variable {good : ℕ → ℕ} {low count : ℕ} {S : Finset ℕ}

theorem measurable_pick (t k : ℕ) : Measurable (pick good low count · t k) := by
  induction t generalizing k with | zero => exact measurable_const | succ t ih
  --> ih : ∀ (k : ℕ), Measurable fun x => pick good low count x t k
  --> ⊢ Measurable fun x => pick good low count x (t + 1) k
  exact (measurable_from_prod_countable_right (f := fun x : ℕ × Draw => if k < good x.1 then if k = 0 then x.1 else 0
    else pick good low count x.2 t (k - good x.1)) fun x => .ite (.const (k < good x)) (by simp) (ih (k - good x))).comp
      (((measurable_randint t count).const_add low).prodMk measurable_id)

theorem count_pick (hS : 0 ∉ S) (d : Draw) (t : ℕ) (T : Finset ℕ) (h : ∀ k ∈ T, pick good low count d t k ∈ S) :
    #T ≤ #{s ∈ range t | low + randint d s count ∈ S} := by
  induction t generalizing T with | zero => simpa [pick, hS, eq_empty_iff_forall_notMem] using h | succ t ih
  --> ih : ∀ (T : Finset ℕ), (∀ k ∈ T, pick good low count d t k ∈ S) → #T ≤ #({s ∈ range t | low + randint d s count ∈ S})
  --> h : ∀ k ∈ T, pick good low count d (t + 1) k ∈ S
  --> ⊢ #T ≤ #({s ∈ range (t + 1) | low + randint d s count ∈ S})
  simp only [pick] at h
  --> h : ∀ k ∈ T, (if k < good (low + randint d t count) then if k = 0 then low + randint d t count else 0 else pick good low count d t (k - good (low + randint d t count))) ∈ S
  rw [card_filter, sum_range_succ, ← card_filter]
  --> ⊢ #T ≤ #({i ∈ range t | low + randint d i count ∈ S}) + if low + randint d t count ∈ S then 1 else 0
  generalize low + randint d t count = x at h
  --> x : ℕ
  --> h : ∀ k ∈ T, (if k < good x then if k = 0 then x else 0 else pick good low count d t (k - good x)) ∈ S
  --> ⊢ #T ≤ #({i ∈ range t | low + randint d i count ∈ S}) + if x ∈ S then 1 else 0
  grw [← ih ({k ∈ T | good x ≤ k}.image (· - good x)) (by grind), card_image_of_injOn (by grind [Set.InjOn]),
    ← card_filter_add_card_filter_not (s := T) (good x ≤ ·)]
  --> ⊢ #({x_1 ∈ T | good x ≤ x_1}) + #({a ∈ T | ¬good x ≤ a}) ≤ #({k ∈ T | good x ≤ k}) + if x ∈ S then 1 else 0
  gcongr
  --> ⊢ #({a ∈ T | ¬good x ≤ a}) ≤ if x ∈ S then 1 else 0
  split_ifs
  --> h✝ : x ∈ S  ⊢ #({a ∈ T | ¬good x ≤ a}) ≤ 1
  exacts [card_le_one.2 (by grind), (card_filter_eq_zero_iff.2 (by grind)).le]

theorem law_candidate (hc : 0 < count) (t : ℕ) : law.real {d | low + randint d t count ∈ S} ≤ #S / count := by
  refine (law_mono (t := ⋃ x ∈ S, {d | randint d t count = (x - low) % count}) fun d hd =>
    Set.mem_biUnion hd (by simp [randint])).trans ((measureReal_biUnion_finset_le ..).trans ?_)
  --> ⊢ ∑ p ∈ S, law.real {d | randint d t count = (p - low) % count} ≤ ↑(#S) / ↑count
  simp [law_randint t (Nat.mod_lt _ hc), div_eq_mul_inv]

theorem many_of_likely (T : ℕ → ℕ → ℕ → Prop) {t k : ℕ} (hS : 0 ∉ S) (hl : 0 < low) (hc : 0 < count) (hk : 0 < k)
    (hε : t * (#S / count) / k + m / low + n / low ≤ (1 : ℝ) / 10 ^ 9)
    (h : Probe.Likely fun d => T (pick good low count (part (part (part d 0) 0) 0) t (randint (part (part (part d 0) 0) 1) 0 k))
      (randint (part (part d 0) 1) 0 low) (randint (part d 1) 0 low)) : ∃ p ∉ S, Many low m fun z => Many low n (T p z) := by
  by_contra! H
  --> H : ∀ p ∉ S, ¬Many low m fun z => Many low n (T p z)  ⊢ False
  have step {α : Type} [MeasurableSpace α] (f : Draw → ℕ → α) (n) (h : ∀ k, Measurable (f · k)) :
      Measurable fun d => f (part d 0) (randint (part d 1) 0 n) :=
    (measurable_from_prod_countable_left (f := f.uncurry) h).comp (.prodMk (by fun_prop) (by fun_prop))
  have prime (P : ℕ → Prop) := step _ k fun k => (measurable_from_nat (f := P)).comp (@measurable_pick good low count t k)
  --> prime : ∀ (P : ℕ → Prop), Measurable fun d => (P ∘ fun x => pick good low count x t (randint (part d 1) 0 k)) (part d 0)
  have a := law_le_many hl n fun y => step _ low fun z => prime (T · z y)
  --> a : law.real {d | ((fun x => T x (randint (part (part d 0) 1) 0 low) (randint (part d 1) 0 low)) ∘ fun x => pick good low count x t (randint (part (part (part d 0) 0) 1) 0 k)) (part (part (part d 0) 0) 0)} ≤ ↑n / ↑low + law.real {e | Many low n fun y => ((fun x => T x (randint (part e 1) 0 low) y) ∘ fun x => pick good low count x t (randint (part (part e 0) 1) 0 k)) (part (part e 0) 0)}
  have b := law_le_many hl m fun z => prime fun p => Many low n (T p z)
  --> b : law.real {d | ((fun p => Many low n (T p (randint (part d 1) 0 low))) ∘ fun x => pick good low count x t (randint (part (part d 0) 1) 0 k)) (part (part d 0) 0)} ≤ ↑m / ↑low + law.real {e | Many low m fun z => ((fun p => Many low n (T p z)) ∘ fun x => pick good low count x t (randint (part e 1) 0 k)) (part e 0)}
  have c := law_le_of_count (A := (pick good low count · t · ∈ S)) (B := (low + randint · · count ∈ S)) (c := 0) (m := t) hk
    (fun k => (measurable_from_nat (f := (· ∈ S))).comp (measurable_pick t k))
    (fun k => (measurable_from_nat (f := (low + · ∈ S))).comp (measurable_randint k count)) (law_candidate hc)
    fun d => le_add_left ((count_pick (good := good) (low := low) (count := count) hS d t _ (by simp)).trans (card_le_card fun _ => by simp))
  --> c : law.real {d | pick good low count (part d 0) t (randint (part d 1) 0 k) ∈ S} ≤ (↑0 + ↑t * (↑(#S) / ↑count)) / ↑k
  refine h.not_ge (a.trans (add_le_of_le_sub_left (b.trans (add_le_of_le_sub_left (le_trans ?_ (c.trans ?_))))))
  --> ⊢ law.real {e | Many low m fun z => ((fun p => Many low n (T p z)) ∘ fun x => pick good low count x t (randint (part e 1) 0 k)) (part e 0)} ≤ law.real {d | pick good low count (part d 0) t (randint (part d 1) 0 k) ∈ S}
  exacts [law_mono fun d hd => by_contra (H _ · hd), by rw [Nat.cast_zero]; /-> ⊢ (0 + ↑t * (↑(#S) / ↑count)) / ↑k ≤ 1 / 10 ^ 9 - ↑n / ↑low - ↑m / ↑low -/ linear_combination hε]

end Ma
end

section -- Ma.Probe
/-! The two polynomial identities that the verifier tests, and the uniqueness of the values of the nodes. -/

namespace Ma

open Finset Matrix Polynomial

variable {R : Type} [CommRing R] {N : ℕ}

def powers (y : R) (i : Fin N) : R := y ^ i.1

def wave (b : ℕ) (z : R) (i : ℕ) : R := z ^ (b + i % b) + z ^ (b - 1 - i % b)

def probe (b : ℕ) (z : R) (k : ℕ) (i : Fin N) : R := if i / b = k then wave b z i else 0

namespace Many

variable {p n c : ℕ} [Fact p.Prime] {P : ℕ → Prop}

theorem mono {Q : ℕ → Prop} (H : ∀ x, P x → Q x) (h : Many n c P) : Many n c Q :=
  h.imp fun _ => And.imp_right fun h x hx => (h x hx).imp_right (H x)

theorem witness (h : Many n c P) : ∃ x, P x := have ⟨_, a, b⟩ := h; (card_pos.1 (by omega)).imp (b · · |>.2)

theorem poly (h : Many n c P) (hp : n ≤ p) {f g : (ZMod p)[X]} (hf : f.natDegree ≤ c) (hg : g.natDegree ≤ c)
    (H : ∀ x, P x → f.eval ↑x = g.eval ↑x) : f = g := by
  obtain ⟨S, a, b⟩ := h
  --> S : Finset ℕ;  a : c < #S;  b : ∀ x ∈ S, x < n ∧ P x
  refine sub_eq_zero.1 <| Lite.eq_zero_of_roots (S.image Nat.cast) ((natDegree_sub_le f g).trans_lt ?_) <|
    forall_mem_image.2 fun x hx => by simp [H x (b x hx).2]
  --> ⊢ max f.natDegree g.natDegree < #(image Nat.cast S)
  rw [card_image_of_injOn ((CharP.natCast_injOn_Iio _ p).mono fun x hx => (b x hx).1.trans_le hp)]
  --> ⊢ max f.natDegree g.natDegree < #S
  omega

theorem vector (h : Many n N P) (hp : n ≤ p) {a b : Fin N → ZMod p}
    (H : ∀ y, P y → powers ↑y ⬝ᵥ a = powers ↑y ⬝ᵥ b) : a = b := by
  have d (a : Fin N → ZMod p) : (∑ i, monomial i.1 (a i)).natDegree ≤ N :=
    natDegree_sum_le_of_forall_le _ _ fun i _ => (natDegree_monomial_le _).trans i.2.le
  have e := h.poly hp (d a) (d b) (by simpa [eval_finsetSum, dotProduct, powers, mul_comm] using H)
  --> e : ∑ i, (monomial ↑i) (a i) = ∑ i, (monomial ↑i) (b i)
  ext i
  --> i : Fin N  ⊢ a i = b i
  simpa [coeff_monomial, Fin.val_inj] using congr(($e).coeff i)

theorem trace {b m : ℕ} (h : Many n (4 * b) P) (hp : n ≤ p) (h2 : (2 : ZMod p) ≠ 0) (hb : 0 < b) (hN : N ≤ b * m)
    {Φ : Matrix (Fin N) (Fin N) (ZMod p)} {q : ℕ → ZMod p} (H : ∀ z, P z → ∑ k ∈ range m, probe b ↑z k ⬝ᵥ Φ *ᵥ probe b ↑z k =
      ∑ k ∈ range (2 * b), q k * (z ^ (2 * b - 1 + k) + z ^ (2 * b - 1 - k))) : Φ.trace = q 0 := by
  have lt (i) := Nat.mod_lt i hb
  --> lt : ∀ (i : ℕ), i % b < b
  have d {i j k : ℕ} (h : max i j ≤ k) : (X ^ i + X ^ j : (ZMod p)[X]).natDegree ≤ k := (natDegree_add_le ..).trans (by simpa using h)
  have w (i) : (wave b (X : (ZMod p)[X]) i).natDegree ≤ 2 * b := d (by have := lt i; /-> i : ℕ;  this : i % b < b  ⊢ max (b + i % b) (b - 1 - i % b) ≤ 2 * b -/ omega)
  have e := h.poly hp (f := ∑ i, ∑ j, (if i.1 / b = j.1 / b then Φ i j else 0) • (wave b X i * wave b X j))
    (g := ∑ k ∈ range (2 * b), q k • (X ^ (2 * b - 1 + k) + X ^ (2 * b - 1 - k))) ?_ ?_ fun z hz => ?_
  --> e : ∑ i, ∑ j, (if ↑i / b = ↑j / b then Φ i j else 0) • (wave b X ↑i * wave b X ↑j) = ∑ k ∈ range (2 * b), q k • (X ^ (2 * b - 1 + k) + X ^ (2 * b - 1 - k))
  · replace e := congr(($e).coeff (2 * b - 1))
    --> e : (∑ i, …).coeff (2 * b - 1) = (∑ k ∈ range (2 * b), …).coeff (2 * b - 1)
    simp only [wave, mul_add, add_mul, ← pow_add, finsetSum_coeff, coeff_smul, coeff_add, coeff_X_pow] at e
    refine mul_right_cancel₀ h2 (.trans ?_ (e.trans ?_))
    --> ⊢ Φ.trace * 2 = ∑ x, ∑ x_1, (if ↑x / b = ↑x_1 / b then Φ x x_1 else 0) • (((if 2 * b - 1 = b + ↑x % b + (b + ↑x_1 % b) then 1 else 0) + if 2 * b - 1 = b - 1 - ↑x % b + (b + ↑x_1 % b) then 1 else 0) + ((if 2 * b - 1 = b + ↑x % b + (b - 1 - ↑x_1 % b) then 1 else 0) + if 2 * b - 1 = b - 1 - ↑x % b + (b - 1 - ↑x_1 % b) then 1 else 0))
    · refine (sum_mul ..).trans (sum_congr rfl fun i _ => ?_)
      --> i : Fin N;  x✝ : i ∈ univ
      --> ⊢ Φ.diag i * 2 = ∑ x, (if ↑i / b = ↑x / b then Φ i x else 0) • (((if 2 * b - 1 = b + ↑i % b + (b + ↑x % b) then 1 else 0) + if 2 * b - 1 = b - 1 - ↑i % b + (b + ↑x % b) then 1 else 0) + ((if 2 * b - 1 = b + ↑i % b + (b - 1 - ↑x % b) then 1 else 0) + if 2 * b - 1 = b - 1 - ↑i % b + (b - 1 - ↑x % b) then 1 else 0))
      have := lt i
      --> this : ↑i % b < b
      rw [Fintype.sum_eq_single i fun j hj => ?_]
      --> ⊢ Φ.diag i * 2 = (if ↑i / b = ↑i / b then Φ i i else 0) • (((if 2 * b - 1 = b + ↑i % b + (b + ↑i % b) then 1 else 0) + if 2 * b - 1 = b - 1 - ↑i % b + (b + ↑i % b) then 1 else 0) + ((if 2 * b - 1 = b + ↑i % b + (b - 1 - ↑i % b) then 1 else 0) + if 2 * b - 1 = b - 1 - ↑i % b + (b - 1 - ↑i % b) then 1 else 0))
      · simp (disch := omega) only [if_pos, if_neg, if_true]
        --> ⊢ Φ.diag i * 2 = Φ i i • (0 + 1 + (1 + 0))
        norm_num
      --> j : Fin N;  hj : j ≠ i
      --> ⊢ (if ↑i / b = ↑j / b then Φ i j else 0) • (((if 2 * b - 1 = b + ↑i % b + (b + ↑j % b) then 1 else 0) + if 2 * b - 1 = b - 1 - ↑i % b + (b + ↑j % b) then 1 else 0) + ((if 2 * b - 1 = b + ↑i % b + (b - 1 - ↑j % b) then 1 else 0) + if 2 * b - 1 = b - 1 - ↑i % b + (b - 1 - ↑j % b) then 1 else 0)) = 0
      by_cases a : i.1 / b = j / b
      --> a : ↑i / b = ↑j / b
      · have := lt j
        --> this : ↑j % b < b
        have := mt (Fin.ext ∘ Nat.ext_div_mod a) hj.symm
        --> this : ¬↑i % b = ↑j % b
        simp (disch := omega) only [if_neg, add_zero, smul_zero]
      --> a : ¬↑i / b = ↑j / b
      · rw [if_neg a, zero_smul]
    --> ⊢ ∑ x ∈ range (2 * b), q x • ((if 2 * b - 1 = 2 * b - 1 + x then 1 else 0) + if 2 * b - 1 = 2 * b - 1 - x then 1 else 0) = q 0 * 2
    · rw [sum_eq_single_of_mem 0 (by simpa) fun k _ _ => by simp (disch := omega) only [if_neg, add_zero, smul_zero]]
      --> ⊢ q 0 • ((if 2 * b - 1 = 2 * b - 1 + 0 then 1 else 0) + if 2 * b - 1 = 2 * b - 1 - 0 then 1 else 0) = q 0 * 2
      norm_num
  --> ⊢ (∑ i, ∑ j, (if ↑i / b = ↑j / b then Φ i j else 0) • (wave b X ↑i * wave b X ↑j)).natDegree ≤ 4 * b
  · refine natDegree_sum_le_of_forall_le _ _ fun i _ => natDegree_sum_le_of_forall_le _ _ fun j _ => (natDegree_smul_le ..).trans ?_
    --> i : Fin N;  x✝¹ : i ∈ univ;  j : Fin N;  x✝ : j ∈ univ
    --> ⊢ (wave b X ↑i * wave b X ↑j).natDegree ≤ 4 * b
    exact (natDegree_mul_le_of_le (w i) (w j)).trans (by omega)
  --> ⊢ (∑ k ∈ range (2 * b), q k • (X ^ (2 * b - 1 + k) + X ^ (2 * b - 1 - k))).natDegree ≤ 4 * b
  · exact natDegree_sum_le_of_forall_le _ _ fun k hk => (natDegree_smul_le ..).trans (d (by rw [mem_range] at hk; /-> k : ℕ;  hk : k < 2 * b  ⊢ max (2 * b - 1 + k) (2 * b - 1 - k) ≤ 4 * b -/ omega))
  --> z : ℕ;  hz : P z
  --> ⊢ eval (↑z) (∑ i, ∑ j, (if ↑i / b = ↑j / b then Φ i j else 0) • (wave b X ↑i * wave b X ↑j)) = eval (↑z) (∑ k ∈ range (2 * b), q k • (X ^ (2 * b - 1 + k) + X ^ (2 * b - 1 - k)))
  · simp only [eval_finsetSum, eval_smul, eval_mul, wave, eval_add, eval_pow, eval_X, smul_eq_mul, ← H z hz, dotProduct, mulVec,
      mul_sum, sum_comm (s := range m)]
    --> ⊢ ∑ x, ∑ x_1, (if ↑x / b = ↑x_1 / b then Φ x x_1 else 0) * ((↑z ^ (b + ↑x % b) + ↑z ^ (b - 1 - ↑x % b)) * (↑z ^ (b + ↑x_1 % b) + ↑z ^ (b - 1 - ↑x_1 % b))) = ∑ x, ∑ y, ∑ x_1 ∈ range m, probe b (↑z) x_1 x * (Φ x y * probe b (↑z) x_1 y)
    refine sum_congr rfl fun i _ => sum_congr rfl fun j _ => ?_
    --> i : Fin N;  x✝¹ : i ∈ univ;  j : Fin N;  x✝ : j ∈ univ
    --> ⊢ (if ↑i / b = ↑j / b then Φ i j else 0) * ((↑z ^ (b + ↑i % b) + ↑z ^ (b - 1 - ↑i % b)) * (↑z ^ (b + ↑j % b) + ↑z ^ (b - 1 - ↑j % b))) = ∑ x ∈ range m, probe b (↑z) x i * (Φ i j * probe b (↑z) x j)
    simp [probe, wave, Nat.div_lt_of_lt_mul (j.2.trans_le hN), mul_left_comm]

end Many

namespace Formula

variable (F : Formula) {K : Type} [Field K]

def Closed (level : ℕ → ℕ) (U : ℕ → Prop) : Prop := ∀ v, U v → ∀ e < F.terms v, U (F.source v e) ∧ level (F.source v e) < level v

def mixVec (x : Fin F.N → K) (val : ℕ → Fin F.N → K) (v : ℕ) : Fin F.N → K :=
  if F.terms v = 0 then x else ∑ e ∈ range (F.terms v), F.coefMat K (F.coef v e) (F.coef0 v e) *ᵥ val (F.source v e)

variable {F} {level : ℕ → ℕ} {U : ℕ → Prop}

theorem Closed.stable (h : F.Closed level U) (L : ℕ) : ∀ v, U v → level v < L → F.valueAt K L v = F.valueAt K (L + 1) v := by
  induction L with intro v hv hL | zero => omega | succ L ih
  --> ih : ∀ (v : ℕ), U v → level v < L → F.valueAt K L v = F.valueAt K (L + 1) v;  v : ℕ;  hv : U v
  --> hL : level v < L + 1  ⊢ F.valueAt K (L + 1) v = F.valueAt K (L + 1 + 1) v
  rw [valueAt, valueAt, mix, mix]
  --> ⊢ (F.viewMat K (F.view v) * if F.terms v = 0 then 1 else ∑ e ∈ range (F.terms v), F.coefMat K (F.coef v e) (F.coef0 v e) * F.valueAt K L (F.source v e)) = F.viewMat K (F.view v) * if F.terms v = 0 then 1 else ∑ e ∈ range (F.terms v), F.coefMat K (F.coef v e) (F.coef0 v e) * F.valueAt K (L + 1) (F.source v e)
  refine congrArg _ (congrArg _ (sum_congr rfl fun e he => ?_))
  --> e : ℕ;  he : e ∈ range (F.terms v)
  --> ⊢ F.coefMat K (F.coef v e) (F.coef0 v e) * F.valueAt K L (F.source v e) = F.coefMat K (F.coef v e) (F.coef0 v e) * F.valueAt K (L + 1) (F.source v e)
  obtain ⟨a, b⟩ := h v hv e (mem_range.1 he)
  --> a : U (F.source v e);  b : level (F.source v e) < level v
  rw [ih _ a (by omega)]

variable (K) in
theorem Closed.solution {n : ℕ} (h : F.Closed level (· < n)) :
    ∃ val, F.Solves val n ∧ ∀ v < n, ∀ L, level v < L → val v = F.valueAt K L v := by
  have e (v hv) : ∀ L, level v + 1 ≤ L → F.valueAt K (level v + 1) v = F.valueAt K L v :=
    Nat.le_induction rfl fun L hL e => e.trans (h.stable L v hv hL)
  refine ⟨fun v => F.valueAt K (level v + 1) v, fun v hv => congrArg _ (congrArg _ (sum_congr rfl fun i hi => congrArg _ ?_)), e⟩
  --> v : ℕ;  hv : v < n;  i : ℕ;  hi : i ∈ range (F.terms v)
  --> ⊢ F.valueAt K (level v) (F.source v i) = (fun v => F.valueAt K (level v + 1) v) (F.source v i)
  obtain ⟨a, b⟩ := h v hv i (mem_range.1 hi)
  --> a : F.source v i < n;  b : level (F.source v i) < level v
  exact (e _ a _ b).symm

theorem Closed.unique (h : F.Closed level U) {x val} (H : ∀ v, U v → val v = F.viewMat K (F.view v) *ᵥ F.mixVec x val v) (L : ℕ) :
    ∀ v, U v → level v < L → val v = F.valueAt K L v *ᵥ x := by
  induction L with intro v hv hL | zero => omega | succ L ih
  --> ih : ∀ (v : ℕ), U v → level v < L → val v = F.valueAt K L v *ᵥ x;  v : ℕ;  hv : U v
  --> hL : level v < L + 1  ⊢ val v = F.valueAt K (L + 1) v *ᵥ x
  rw [H v hv, valueAt, ← mulVec_mulVec, mix, mixVec, apply_ite (· *ᵥ x), one_mulVec, sum_mulVec]
  --> ⊢ (F.viewMat K (F.view v) *ᵥ if F.terms v = 0 then x else ∑ e ∈ range (F.terms v), F.coefMat K (F.coef v e) (F.coef0 v e) *ᵥ val (F.source v e)) = F.viewMat K (F.view v) *ᵥ if F.terms v = 0 then x else ∑ i ∈ range (F.terms v), (F.coefMat K (F.coef v i) (F.coef0 v i) * F.valueAt K L (F.source v i)) *ᵥ x
  refine congrArg _ (congrArg _ (sum_congr rfl fun e he => ?_))
  --> e : ℕ;  he : e ∈ range (F.terms v)
  --> ⊢ … = (F.coefMat K (F.coef v e) (F.coef0 v e) * F.valueAt K L (F.source v e)) *ᵥ x
  obtain ⟨a, b⟩ := h v hv e (mem_range.1 he)
  --> a : U (F.source v e);  b : level (F.source v e) < level v
  rw [ih _ a (by omega), mulVec_mulVec]

end Formula

end Ma
end

section -- Ma.Test
/-! What the text in `tools/gen/matext.py` establishes. Nothing here looks inside any other definition. -/

namespace Ma

open Finset Matrix Numerics

noncomputable abbrev formula : Formula := ⟨maN, maD, verPlanes, verExpo, verDigit, maDiag, fun w => maStored (maSlot w), maPost, maPre,
  maView, maTerms, maSource, maCoef, maCoef0, maPairs, maWeight, maLeft, maRight⟩

noncomputable def given (K : Type) [Field K] (r k : ℕ) : K :=
  ∑ l ∈ range (maLimbs r), formula.number K (maLimb r k l) * formula.number K maRadix ^ l

variable {p : ℕ}

theorem cast_shift (a : ℕ) : (maShift p a : ZMod p) = 16777216 * a := by
  have h (L : ℕ) (hL : 0 < L) : ((L * (a % (1 + p / L)) + a / (1 + p / L) * (L - p % L) : ℕ) : ZMod p) = L * a := by
    have x := congr((($(a.div_add_mod (1 + p / L)) : ℕ) : ZMod p))
    --> x : ↑((1 + p / L) * (a / (1 + p / L)) + a % (1 + p / L)) = ↑a
    have y := congr((($(p.div_add_mod L) : ℕ) : ZMod p))
    --> y : ↑(L * (p / L) + p % L) = ↑p
    push_cast [Nat.cast_sub (p.mod_lt hL).le, ZMod.natCast_self] at x y ⊢
    --> x : (1 + ↑(p / L)) * ↑(a / (1 + p / L)) + ↑(a % (1 + p / L)) = ↑a;  y : ↑L * ↑(p / L) + ↑(p % L) = 0
    --> ⊢ ↑L * ↑(a % (1 + p / L)) + ↑(a / (1 + p / L)) * (↑L - ↑(p % L)) = ↑L * ↑a
    linear_combination L * x - (a / (1 + p / L) : ℕ) * y
  rw [maShift, h _ (by norm_num), Nat.cast_ofNat]

theorem cast_times (a b : ℕ) : (maTimes p a b : ZMod p) = a * b := by
  conv_rhs => rw [← a.div_add_mod 16777216, ← b.div_add_mod 16777216]
  --> ⊢ ↑(maTimes p a b) = ↑(16777216 * (a / 16777216) + a % 16777216) * ↑(16777216 * (b / 16777216) + b % 16777216)
  simp only [maTimes, Nat.cast_add, Nat.cast_mul, cast_shift, Nat.cast_ofNat]
  --> ⊢ 16777216 * (16777216 * (↑(a / 16777216) * ↑(b / 16777216)) + ↑(a / 16777216) * ↑(b % 16777216) + ↑(a % 16777216) * ↑(b / 16777216)) + ↑(a % 16777216) * ↑(b % 16777216) = (16777216 * ↑(a / 16777216) + ↑(a % 16777216)) * (16777216 * ↑(b / 16777216) + ↑(b % 16777216))
  ring

theorem cast_mul (a b : ℕ) : (maMul p a b : ZMod p) = a * b := by simp [maMul, cast_times]

theorem cast_neg [NeZero p] (a : ℕ) : (maNeg p a : ZMod p) = -a := by simp [maNeg, (a.mod_lt p.pos_of_neZero).le]

theorem cast_power (a n : ℕ) : (maPower p a n : ZMod p) = a ^ n := by
  fun_induction maPower with | case1 => simp | case2 n _ ih
  --> h✝ : ¬n = 0;  ih : ↑(maPower p a (n / 2)) = ↑a ^ (n / 2)
  --> ⊢ ↑(maMul p (maSquare p (maPower p a (n / 2))) (a ^ (n % 2))) = ↑a ^ n
  rw [cast_mul, maSquare, cast_mul, ih, Nat.cast_pow, ← pow_add, ← two_mul, ← pow_add, Nat.div_add_mod]

theorem sum_min {R : Type} [AddCommMonoid R] (N n : ℕ) (f : ℕ → R) :
    ∑ i ∈ range (min N n), f i = ∑ i : Fin N, if i < n then f i else 0 := by
  rw [← sum_range fun i => if i < n then f i else 0, ← sum_filter]
  --> ⊢ ∑ i ∈ range (min N n), f i = ∑ a ∈ range N with a < n, f a
  exact sum_congr (by ext; simp) fun _ _ => rfl

theorem of_ite {c : Prop} {_ : Decidable c} {x : ℕ} (h : (if c then x else 0) ≠ 0) : c := (ite_ne_right_iff.1 h).1

variable [Fact p.Prime] (W : ℕ → ℕ → ℕ → ℕ → ℕ → ℕ) (p) (z y r k : ℕ)

noncomputable def vec (v h : ℕ) (j : Fin maN) : ZMod p := if j < maLength r k v h then W r k v h j else 0

noncomputable def out (v : ℕ) : Fin maN → ZMod p := formula.diagMat _ (maPost (maView v)) *ᵥ vec p W r k v 1

def NodeOk (v : ℕ) : Prop :=
  powers ↑y ⬝ᵥ vec p W r k v 0 = powers ↑y ⬝ᵥ formula.mixVec (probe (maWidth r) ↑z k) (out p W r k) v ∧
  powers ↑y ⬝ᵥ vec p W r k v 1 =
    powers ↑y ⬝ᵥ formula.stored _ (maStored (maSlot (maView v))) *ᵥ formula.diagMat _ (maPre (maView v)) *ᵥ vec p W r k v 0

noncomputable def total : ZMod p :=
  ∑ e ∈ range (maPairs r), formula.number _ (maWeight r e) * out p W r k (maLeft r e) ⬝ᵥ out p W r k (maRight r e)

def TestOk (x : ℕ) : Prop := x ≠ 0 → ∀ r < maClaims, (∀ k < maBlocks r, ∀ v < maNodes, maUses r v ≠ 0 → NodeOk p W z y r k v) ∧
  ∑ k ∈ range (maBlocks r), total p W r k =
    ∑ k ∈ range (2 * maWidth r), given (ZMod p) r k * (z ^ (2 * maWidth r - 1 + k) + z ^ (2 * maWidth r - 1 - k))

def TaskOk (x : ℕ) : Prop := x ≠ 0 → (∀ v < maNodes, maUses r v ≠ 0 → NodeOk p W z y r k v) ∧ x = total p W r k

open Lean.Parser.Tactic in
macro "modular" "[" hs:simpLemma,* "]" at_:(location)? : tactic => `(tactic| simp only [cast_times, cast_mul, cast_neg, cast_power,
  ZMod.natCast_mod, Nat.cast_add, Nat.cast_sum, Nat.cast_ite, Nat.cast_zero, Nat.cast_one, Nat.cast_ofNat,
  ← ZMod.natCast_eq_natCast_iff', ← sub_eq_add_neg, sum_min, $hs,*] $(at_)?)

theorem pow_sub_two (hp : 2 < p) (a : ZMod p) : a ^ (p - 2) = a⁻¹ := by
  obtain rfl | h := eq_or_ne a 0
  --> ⊢ 0 ^ (p - 2) = 0⁻¹
  · rw [zero_pow (by omega), _root_.inv_zero]
  --> h : a ≠ 0
  · exact eq_inv_of_mul_eq_one_left (by rw [← pow_succ, ← ZMod.pow_card_sub_one_eq_one h]; congr 1; /-> ⊢ p - 2 + 1 = p - 1 -/ omega)

theorem sum_blocks {R : Type} [AddCommMonoid R] {c : ℕ} (f : ℕ → R) (n k : ℕ) :
    ∑ b ∈ range k, ∑ i ∈ range (min c (n - c * b)), f (c * b + i) = ∑ i ∈ range (min n (c * k)), f i := by
  induction k with | zero => simp | succ k ih
  --> ih : ∑ b ∈ range k, ∑ i ∈ range (min c (n - c * b)), f (c * b + i) = ∑ i ∈ range (min n (c * k)), f i
  --> ⊢ ∑ b ∈ range (k + 1), ∑ i ∈ range (min c (n - c * b)), f (c * b + i) = ∑ i ∈ range (min n (c * (k + 1))), f i
  rw [sum_range_succ, ih, c.mul_succ]
  --> ⊢ ∑ i ∈ range (min n (c * k)), f i + ∑ i ∈ range (min c (n - c * k)), f (c * k + i) = ∑ i ∈ range (min n (c * k + c)), f i
  obtain h | h := le_total n (c * k)
  --> h : n ≤ c * k
  · simp [h, le_add_right h]
  --> h : c * k ≤ n
  · rw [min_eq_right h, ← sum_range_add, show c * k + min c (n - c * k) = min n (c * k + c) by omega]

theorem div_mod {i n : ℕ} (h : i < n) (r : ℕ) : (n * r + i) / n = r ∧ (n * r + i) % n = i := (Nat.div_mod_unique h.pos).2 ⟨add_comm .., h⟩

theorem sum_eight (f : ℕ → ℕ) : ∑ k ∈ range 8, f k = f 0 + f 1 + f 2 + f 3 + f 4 + f 5 + f 6 + f 7 := by
  simp only [sum_range_succ, sum_range_zero, zero_add]

noncomputable def strip (entry : ℕ → ℕ) (a start stride count : ℕ) : ℕ := ∑ i ∈ range ((count + 7) / 8),
  let x k := if k < count - 8 * i then entry (a + 8 * i + k) else 0
  let d k := if x k = 0 then 0 else givenHalf (start + 8 * i * stride + k * stride) % 67108864
  ∑ k ∈ range 8, x k % 16777216 * d k + maShift p (∑ k ∈ range 8, x k / 16777216 * d k)

theorem cast_strip (e a s t n) : strip p e a s t n = ∑ i ∈ range n, (e (a + i) : ZMod p) * (givenHalf (s + i * t) % 67108864 : ℕ) := by
  have term (L x d : ℕ) : (x % L * if x = 0 then 0 else d : ℕ) + L * (x / L * if x = 0 then 0 else d : ℕ) = (x * d : ZMod p) := by
    rw [← Nat.cast_mul, ← Nat.cast_add, ← mul_assoc, ← add_mul, x.mod_add_div]
    --> ⊢ ↑(x * if x = 0 then 0 else d) = ↑x * ↑d
    split_ifs with h <;> simp [h]
  replace term := term 16777216
  --> term : ∀ (x d : ℕ), ↑(x % 16777216 * if x = 0 then 0 else d) + ↑16777216 * ↑(x / 16777216 * if x = 0 then 0 else d) = ↑x * ↑d
  rw [Nat.cast_ofNat] at term
  --> term : ∀ (x d : ℕ), … + 16777216 * … = ↑x * ↑d
  conv_rhs => rw [show n = min n (8 * ((n + 7) / 8)) by omega, ← sum_blocks]
  --> ⊢ ↑(strip p e a s t n) = ∑ b ∈ range ((n + 7) / 8), ∑ i ∈ range (min 8 (n - 8 * b)), ↑(e (a + (8 * b + i))) * ↑(givenHalf (s + (8 * b + i) * t) % 67108864)
  simp only [strip, Nat.cast_sum, Nat.cast_add, cast_shift, mul_sum, ← sum_add_distrib, term]
  --> ⊢ ∑ x ∈ range ((n + 7) / 8), ∑ x_1 ∈ range 8, ↑(if x_1 < n - 8 * x then e (a + 8 * x + x_1) else 0) * ↑(givenHalf (s + 8 * x * t + x_1 * t) % 67108864) = …
  simp only [Nat.cast_ite, Nat.cast_zero, ite_mul, zero_mul, sum_min, sum_range (n := 8), add_mul, add_assoc]

/-- A copy of the text in `tools/gen/vecmat.py`. -/
noncomputable def vecmat (vector : ℕ → ℕ → ℕ) (r length μ flip j : ℕ) : ℕ :=
  let entry a := vector (a / maN) (a % maN)
  let column first start stride count := strip p entry (maN * r + first) (start + first * stride) stride count
  let height q := min maN (min length (verSize μ q flip))
  let planes := if μ = 63 ∨ length = 0 then 0 else verPlanes μ
  let offset q := if q < planes then maMul p 33554432 (∑ i ∈ range (height q), vector r i) else 0
  let plane m q first := column first (givenStart m q + if (μ / 2 + flip) % 2 = 0 then j else j * givenStride m q)
    (if (μ / 2 + flip) % 2 = 0 then givenStride m q else 1) (min 1024 (height q - first))
  let unit q := if q < planes then maMul p (maPower p 2 (verExpo μ q)) (maPower p (maPower p 2 512) (p - 2)) else 0
  let place q := if j < verSize μ q (flip + 1) then unit q else 0
  let used b := ∑ i ∈ range (min 1024 (maN - 1024 * b)), entry (maN * r + 1024 * b + i)
  let block b := ∑ q ∈ range planes, if used b = 0 then 0 else if place q = 0 then 0 else maMul p (place q) (plane (verBase μ) q (1024 * b))
  if μ = 63 then if j < length then vector r j else 0
  else (∑ b ∈ range (maN / 1024 + 1), block b + maNeg p (∑ q ∈ range planes, maMul p (place q) (offset q))) % p

set_option hygiene false in
macro "same_vecmat" : tactic => `(tactic| simp only [row_def, rowBlock_def, rowPlace_def, rowUnit_def, rowPlane_def, rowOffset_def,
  rowPlanes_def, rowHeight_def, rowColumn_def, rowStrip_def, rowUsed_def, rowTerm_def, rowEntryRead_def, rowEntry_def, vecmat, strip, sum_eight])

theorem digit_turn (μ q s i j : ℕ) : (if s % 2 = 0 then verDigit μ q i j else verDigit μ q j i) =
    if i < verSize μ q s ∧ j < verSize μ q (s + 1) then givenHalf (givenStart (verBase μ) q
      + (if (μ / 2 + s) % 2 = 0 then j else j * givenStride (verBase μ) q)
      + i * if (μ / 2 + s) % 2 = 0 then givenStride (verBase μ) q else 1) % 67108864 else 33554432 := by
  simp only [verDigit, verCell, givenDigit, verSize]
  generalize 67108864 = big
  --> big : ℕ  ⊢ (long)
  obtain a | a := (μ / 2).mod_two_eq_zero_or_one <;> obtain b | b := s.mod_two_eq_zero_or_one <;> simp [Nat.add_mod, a, b, and_comm, add_right_comm]

theorem cast_vecmat (hp : 2 < p) (v r n μ s) (j : Fin maN) : vecmat p v r n μ s j = ∑ i : Fin maN,
    if i < n then v r i * (if s % 2 = 0 then formula.stored (ZMod p) μ else (formula.stored _ μ)ᵀ) i j else 0 := by
  by_cases m : μ = 63
  --> m : μ = 63
  · rw [Fintype.sum_eq_single j (by simp +contextual [m, Formula.stored])]
    --> ⊢ ↑(vecmat p v r n μ s ↑j) = if ↑j < n then ↑(v r ↑j) * … j j else 0
    simp [m, vecmat, Formula.stored]
  --> m : ¬μ = 63
  by_cases z : n = 0
  --> z : n = 0
  · modular [vecmat, m, z, or_true, if_true, if_false, range_zero, sum_empty, Nat.not_lt_zero, sum_const_zero, sub_self]
  --> z : ¬n = 0
  have entry (i) : (if s % 2 = 0 then formula.stored (ZMod p) μ else (formula.stored _ μ)ᵀ) i j = ∑ q ∈ range (verPlanes μ),
      power (ZMod p) (verExpo μ q) * ((if s % 2 = 0 then verDigit μ q i j else verDigit μ q j i : ℕ) - 33554432) := by
    split_ifs <;> simp only [Formula.stored, if_neg m, transpose_apply, of_apply, Formula.entry]
  --> entry : ∀ (i : Fin formula.N), (if s % 2 = 0 then formula.stored (ZMod p) μ else (formula.stored (ZMod p) μ)ᵀ) i j = ∑ q ∈ range (verPlanes μ), power (ZMod p) (verExpo μ q) * (↑(if s % 2 = 0 then verDigit μ q ↑i ↑j else verDigit μ q ↑j ↑i) - 33554432)
  have skip (a b : ℕ) : (if a = 0 then 0 else maMul p a b : ℕ) = (a * b : ZMod p) := by simp +contextual [cast_mul]
  have term := cast_strip p
  --> term : ∀ (e : ℕ → ℕ) (a s t n : ℕ), ↑(strip p e a s t n) = ∑ i ∈ range n, ↑(e (a + i)) * ↑(givenHalf (s + i * t) % 67108864)
  have used (b n) (e : Fin 1024 → ℕ) (x) (f : Fin 1024 → ZMod p) : (∑ i, if i.1 < maN - b then e i else 0) = 0 →
      0 = x * ∑ i, if i.1 < min maN n - b then e i * f i else 0 :=
    fun h => (mul_eq_zero_of_right _ (sum_eq_zero fun i hi => by have := sum_eq_zero_iff.1 h i hi; simp_all [← Nat.sub_min_sub_right])).symm
  have blocks (n f) : _ = (_ : ZMod p) := (sum_blocks (c := 1024) f (min maN n) (maN / 1024 + 1)).trans (by rw [min_eq_left (by omega), sum_min])
  --> blocks : ∀ (n : ℕ) (f : ℕ → ZMod p), ∑ b ∈ range (maN / 1024 + 1), ∑ i ∈ range (min 1024 (min maN n - 1024 * b)), f (1024 * b + i) = ∑ i, if ↑i < n then f ↑i else 0
  simp only [vecmat, m, z, or_self, if_false]
  modular [↓skip, ↓term, entry, digit_turn, Nat.cast_pow, Nat.cast_mul, pow_sub_two p hp, ← div_eq_mul_inv, ← power.eq_1]
  generalize 67108864 = big
  --> big : ℕ  ⊢ (long)
  conv_rhs => simp only [mul_sum, ite_sum_zero]; rw [sum_comm]
  rw [sum_comm, ← sum_sub_distrib]
  refine sum_congr rfl fun q hq => ?_
  --> q : ℕ;  hq : q ∈ range (verPlanes μ)  ⊢ (long)
  generalize givenStart (verBase μ) q + _ = start, (if (μ / 2 + s) % 2 = 0 then givenStride (verBase μ) q else 1) = stride
  --> start stride : ℕ  ⊢ (long)
  by_cases c : j < verSize μ q (s + 1)
  swap; /-> c : ¬↑j < verSize μ q (s + 1)  ⊢ (long) -/ simp [c]
  --> c : ↑j < verSize μ q (s + 1)  ⊢ (long)
  have e := blocks (min n (verSize μ q s)) fun i => v ((maN * r + i) / maN) ((maN * r + i) % maN) * ↑(givenHalf (start + i * stride) % big)
  --> e : ∑ b ∈ range (maN / 1024 + 1), ∑ i ∈ range (min 1024 (min maN (min n (verSize μ q s)) - 1024 * b)), ↑(v ((maN * r + (1024 * b + i)) / maN) ((maN * r + (1024 * b + i)) % maN)) * ↑(givenHalf (start + (1024 * b + i) * stride) % big) = ∑ i, if ↑i < min n (verSize μ q s) then (fun i => ↑(v ((maN * r + i) / maN) ((maN * r + i) % maN)) * ↑(givenHalf (start + i * stride) % big)) ↑i else 0
  --> ⊢ (long)
  simp only [add_mul, ← add_assoc, sum_min] at e
  --> e : (∑ x ∈ range (maN / 1024 + 1), ∑ i, if ↑i < min maN (min n (verSize μ q s)) - 1024 * x then ↑(v ((maN * r + 1024 * x + ↑i) / maN) ((maN * r + 1024 * x + ↑i) % maN)) * ↑(givenHalf (start + 1024 * x * stride + ↑i * stride) % big) else 0) = ∑ x, if ↑x < min n (verSize μ q s) then ↑(v ((maN * r + ↑x) / maN) ((maN * r + ↑x) % maN)) * ↑(givenHalf (start + ↑x * stride) % big) else 0
  --> ⊢ (long)
  simp only [c, mem_range.1 hq, if_true, and_true, ite_eq_right_iff.2 (used _ _ _ _ _), ← mul_sum, e]
  simp only [mul_sum univ, ← sum_sub_distrib]
  refine sum_congr rfl fun i _ => ?_
  --> i : Fin maN;  x✝ : i ∈ univ  ⊢ (long)
  simp only [lt_min_iff, ite_and, div_mod i.2]
  --> ⊢ (power (ZMod p) (verExpo μ q) * if ↑i < n then if ↑i < verSize μ q s then ↑(v r ↑i) * ↑(givenHalf (start + ↑i * stride) % big) else 0 else 0) - power (ZMod p) (verExpo μ q) * (33554432 * if ↑i < n then if ↑i < verSize μ q s then ↑(v r ↑i) else 0 else 0) = if ↑i < n then ↑(v r ↑i) * (power (ZMod p) (verExpo μ q) * ((if ↑i < verSize μ q s then ↑(givenHalf (start + ↑i * stride) % big) else 33554432) - 33554432)) else 0
  split_ifs <;> ring

theorem test_ok (hp : 2 < p) [NeZero maN] : ∃ W, ∀ y, TestOk p W z y (maTest p z y) := by
  obtain ⟨W, h⟩ := untrusted% work (maTest p z)
  --> W : ℕ → ℕ → ℕ → ℕ → ℕ → ℕ
  refine ⟨W, fun y => ?_⟩
  --> y : ℕ
  rewrite [h]
  clear h
  open_lets
  --> scale : ℕ → ℕ
  --> scale_def : scale = fun x => maMul p (maPower p 2 (x % 512 + 256)) (maPower p (maMul p (maPower p 2 512) (maPower p maD (x / 512))) (p - 2))
  --> number : ℕ → ℕ
  --> number_def : number = fun x => maMul p (x / 2048 % 9007199254740992 + maNeg p 4503599627370496) (scale (x % 2048))
  --> diag : ℕ → ℕ → ℕ;  diag_def : diag = fun k i => number (maDiag k i);  test : ℕ → ℕ
  --> test_def : test = fun i => maPower p y i;  rowVector : ℕ → ℕ → ℕ
  --> rowVector_def : rowVector = fun s i => test i;  rowLength : ℕ → ℕ
  --> rowLength_def : rowLength = fun s => if maNeeds s = 0 then 0 else maN;  rowWhich : ℕ → ℕ
  --> rowWhich_def : rowWhich = fun s => maStored s;  rowFlip : ℕ → ℕ;  rowFlip_def : rowFlip = fun s => 0
  --> rowEntry : ℕ → ℕ;  rowEntry_def : rowEntry = fun a => rowVector (a / maN) (a % maN)
  --> rowTerm rowStrip : ℕ → ℕ → ℕ → ℕ → ℕ
  --> rowStrip_def : rowStrip = fun a start stride count => ∑ i ∈ range ((count + 7) / 8), rowTerm (a + 8 * i) (start + 8 * i * stride) stride (count - 8 * i)
  --> rowColumn : ℕ → ℕ → ℕ → ℕ → ℕ → ℕ
  --> rowColumn_def : rowColumn = fun r first start stride count => rowStrip (maN * r + first) (start + first * stride) stride count
  --> rowHeight : ℕ → ℕ → ℕ
  --> rowHeight_def : rowHeight = fun r q => min maN (min (rowLength r) (verSize (rowWhich r) q (rowFlip r)))
  --> rowPlanes : ℕ → ℕ
  --> rowPlanes_def : rowPlanes = fun r => if rowWhich r = 63 ∨ rowLength r = 0 then 0 else verPlanes (rowWhich r)
  --> rowOffset : ℕ → ℕ → ℕ
  --> rowOffset_def : rowOffset = fun r q => if q < rowPlanes r then maMul p 33554432 (∑ i ∈ range (rowHeight r q), rowVector r i) else 0
  --> rowPlane : ℕ → ℕ → ℕ → ℕ → ℕ → ℕ
  --> rowPlane_def : rowPlane = fun r m q first j => rowColumn r first (givenStart m q + if (rowWhich r / 2 + rowFlip r) % 2 = 0 then j else j * givenStride m q) (if (rowWhich r / 2 + rowFlip r) % 2 = 0 then givenStride m q else 1) (min 1024 (rowHeight r q - first))
  --> rowUnit : ℕ → ℕ → ℕ
  --> rowUnit_def : rowUnit = fun r q => if q < rowPlanes r then maMul p (maPower p 2 (verExpo (rowWhich r) q)) (maPower p (maPower p 2 512) (p - 2)) else 0
  --> rowPlace : ℕ → ℕ → ℕ → ℕ
  --> rowPlace_def : rowPlace = fun r q j => if j < verSize (rowWhich r) q (rowFlip r + 1) then rowUnit r q else 0
  --> rowUsed : ℕ → ℕ → ℕ
  --> rowUsed_def : rowUsed = fun r b => ∑ i ∈ range (min 1024 (maN - 1024 * b)), rowEntry (maN * r + 1024 * b + i)
  --> rowBlock : ℕ → ℕ → ℕ → ℕ
  --> rowBlock_def : rowBlock = fun r b j => ∑ q ∈ range (rowPlanes r), if rowUsed r b = 0 then 0 else if rowPlace r q j = 0 then 0 else maMul p (rowPlace r q j) (rowPlane r (verBase (rowWhich r)) q (1024 * b) j)
  --> row : ℕ → ℕ → ℕ
  --> row_def : row = fun r j => if rowWhich r = 63 then if j < rowLength r then rowVector r j else 0 else (∑ b ∈ range (maN / 1024 + 1), rowBlock r b j + maNeg p (∑ q ∈ range (rowPlanes r), maMul p (rowPlace r q j) (rowOffset r q))) % p
  --> weight : ℕ → ℕ → ℕ → ℕ
  --> weight_def : weight = fun w c j => maMul p (if c = 1 then row (maSlot w) j else test j) (if c % 2 = 0 then 1 else diag (if c = 1 then maPre w else maPost w) j)
  --> task share : ℕ → ℕ → ℕ;  share_def : share = fun r k => if k < maBlocks r then task r k else 0
  --> proof : ℕ → ℕ → ℕ
  --> proof_def : proof = fun r k => ∑ l ∈ range (maLimbs r), maMul p (number (maLimb r k l)) (maPower p (number maRadix) l)
  --> ⊢ TestOk p W z y (if ∀ r < maClaims, (∀ k < maBlocks r, share r k ≠ 0) ∧ (∑ k ∈ range (maBlocks r), share r k) % p = (∑ k ∈ range (2 * maWidth r), maMul p (proof r k) (maPower p z (2 * maWidth r - 1 + k) + maPower p z (2 * maWidth r - 1 - k))) % p then 1 else 0)
  have scale_eq (x) : scale x = formula.scale (ZMod p) x := by
    modular [scale_def, pow_sub_two p hp, Formula.scale, power, div_div, ← div_eq_mul_inv]
  have number_eq (x) : number x = formula.number (ZMod p) x := by modular [number_def, scale_eq, Formula.number]
  have row_eq {s} (h : maNeeds s ≠ 0) (j : Fin maN) : row s j = (powers (y : ZMod p) ᵥ* formula.stored _ (maStored s)) j := by
    have e : row s j = vecmat p rowVector s (rowLength s) (rowWhich s) (rowFlip s) j := by same_vecmat
    modular [e, cast_vecmat p hp, rowVector_def, rowLength_def, rowWhich_def, rowFlip_def, if_neg h, test_def, Fin.is_lt, Nat.zero_mod,
      if_true, vecMul, dotProduct, powers]
  --> row_eq : ∀ {s : ℕ}, maNeeds s ≠ 0 → ∀ (j : Fin maN), ↑(row s ↑j) = (powers ↑y ᵥ* formula.stored (ZMod p) (maStored s)) j
  have task_ok (r k) : TaskOk p W z y r k (task r k) := by
    rewrite [congrFun₂ task_def r k]
    clear task_def
    open_lets
    --> work : ℕ → ℕ → ℕ → ℕ;  work_def : work = W r k;  value : ℕ → ℕ → ℕ
    --> value_def : value = fun v j => if j < maLength r k v 1 then maMul p (diag (maPost (maView v)) j) (work v 1 j) else 0
    --> inner : ℕ → ℕ → ℕ
    --> inner_def : inner = fun v c => have w := maView v; (∑ j ∈ range (min maN (maLength r k v (c / 2))), maTimes p (weight w c j) (work v (c / 2) j)) % p
    --> mix : ℕ → ℕ
    --> mix_def : mix = fun v => (if maTerms v = 0 then ∑ i ∈ range maN, maTimes p (test i) (maProbe p (maWidth r) z k i) else ∑ e ∈ range (maTerms v), (maMul p (number (maCoef v e)) (inner (maSource v e) 3 + maNeg p (value (maSource v e) 0)) + maMul p (number (maCoef0 v e)) (value (maSource v e) 0))) % p
    --> ⊢ TaskOk p W z y r k (if ∀ v < maNodes, maUses r v = 0 ∨ maNeeds (maSlot (maView v)) ≠ 0 ∧ inner v 0 = mix v ∧ inner v 2 = inner v 1 then p + (∑ e ∈ range (maPairs r), maMul p (number (maWeight r e)) (∑ j ∈ range maN, maTimes p (value (maLeft r e) j) (value (maRight r e) j))) % p else 0)
    have value_eq (v) (j : Fin maN) : value v j = out p W r k v j := by
      modular [value_def, diag_def, work_def, number_eq, out, Formula.diagMat, mulVec_diagonal, vec, mul_ite, mul_zero]
    have inner_eq (v c) : inner v c = (fun j : Fin maN => (weight (maView v) c j : ZMod p)) ⬝ᵥ vec p W r k v (c / 2) := by
      modular [inner_def, work_def, vec, dotProduct, mul_ite, mul_zero]
    modular [weight_def, test_def, diag_def, number_eq] at inner_eq
    --> inner_eq : ∀ (v c : ℕ), ↑(inner v c) = (fun j => (if c = 1 then ↑(row (maSlot (maView v)) ↑j) else ↑y ^ ↑j) * if c % 2 = 0 then 1 else formula.number (ZMod p) (maDiag (if c = 1 then maPre (maView v) else maPost (maView v)) ↑j)) ⬝ᵥ vec p W r k v (c / 2)
    refine fun h => ⟨fun v hv hu => ?_, ?_⟩
    swap; /-> h : (if ∀ v < maNodes, maUses r v = 0 ∨ maNeeds (maSlot (maView v)) ≠ 0 ∧ inner v 0 = mix v ∧ inner v 2 = inner v 1 then p + (∑ e ∈ range (maPairs r), maMul p (number (maWeight r e)) (∑ j ∈ range maN, maTimes p (value (maLeft r e) j) (value (maRight r e) j))) % p else 0) ≠ 0  ⊢ ↑… = total p W r k -/ modular [if_pos (of_ite h), ZMod.natCast_self, zero_add, total, sum_range (n := maN), dotProduct, value_eq, number_eq]
    --> h : (if ∀ v < maNodes, maUses r v = 0 ∨ maNeeds (maSlot (maView v)) ≠ 0 ∧ inner v 0 = mix v ∧ inner v 2 = inner v 1 then p + (∑ e ∈ range (maPairs r), maMul p (number (maWeight r e)) (∑ j ∈ range maN, maTimes p (value (maLeft r e) j) (value (maRight r e) j))) % p else 0) ≠ 0
    --> v : ℕ;  hv : v < maNodes;  hu : maUses r v ≠ 0  ⊢ NodeOk p W z y r k v
    obtain ⟨hs, a, b⟩ := (of_ite h v hv).resolve_left hu
    --> hs : maNeeds (maSlot (maView v)) ≠ 0;  a : inner v 0 = mix v;  b : inner v 2 = inner v 1
    refine ⟨.trans ?_ ((congrArg Nat.cast a).trans ?_), .trans ?_ ((congrArg Nat.cast b).trans ?_)⟩
    --> ⊢ powers ↑y ⬝ᵥ vec p W r k v 0 = ↑(inner v 0)
    · simp [inner_eq, dotProduct, powers]
    --> ⊢ ↑(mix v) = powers ↑y ⬝ᵥ formula.mixVec (probe (maWidth r) (↑z) k) (out p W r k) v
    · modular [mix_def, Formula.mixVec]
      split_ifs
      --> h✝ : maTerms v = 0
      --> ⊢ ∑ x ∈ range maN, ↑(test x) * ↑(maProbe p (maWidth r) z k x) = powers ↑y ⬝ᵥ probe (maWidth r) (↑z) k
      · modular [maProbe, sum_range, dotProduct, test_def, powers, probe, wave]
      --> h✝ : ¬maTerms v = 0
      --> ⊢ ∑ x ∈ range (maTerms v), (↑(number (maCoef v x)) * (↑(inner (maSource v x) 3) - ↑(value (maSource v x) 0)) + ↑(number (maCoef0 v x)) * ↑(value (maSource v x) 0)) = powers ↑y ⬝ᵥ ∑ x ∈ range (maTerms v), formula.coefMat (ZMod p) (maCoef v x) (maCoef0 v x) *ᵥ out p W r k (maSource v x)
      refine (sum_congr rfl fun e _ => ?_).trans (dotProduct_sum ..).symm
      --> e : ℕ;  x✝ : e ∈ range (maTerms v)
      --> ⊢ ↑(number (maCoef v e)) * (↑(inner (maSource v e) 3) - ↑(value (maSource v e) 0)) + ↑(number (maCoef0 v e)) * ↑(value (maSource v e) 0) = powers ↑y ⬝ᵥ formula.coefMat (ZMod p) (maCoef v e) (maCoef0 v e) *ᵥ out p W r k (maSource v e)
      have h := value_eq (maSource v e) 0
      --> h : ↑(value (maSource v e) ↑0) = out p W r k (maSource v e) 0
      rw [Fin.val_zero] at h
      --> h : ↑(value (maSource v e) 0) = out p W r k (maSource v e) 0
      simp only [h, inner_eq, number_eq, dotProduct, Fintype.sum_eq_sum_compl_add (0 : Fin maN), Formula.coefMat, mulVec_diagonal]
      conv_rhs => rw [sum_congr rfl fun i hi => by rw [if_neg (by simpa using hi)]]
      simp [powers, out, Formula.diagMat, mulVec_diagonal, mul_sum, mul_assoc, mul_left_comm]
    --> ⊢ powers ↑y ⬝ᵥ vec p W r k v 1 = ↑(inner v 2)
    · simp [inner_eq, dotProduct, powers]
    --> ⊢ ↑(inner v 1) = powers ↑y ⬝ᵥ formula.stored (ZMod p) (maStored (maSlot (maView v))) *ᵥ formula.diagMat (ZMod p) (maPre (maView v)) *ᵥ vec p W r k v 0
    · rw [dotProduct_mulVec, inner_eq]
      --> ⊢ (fun j => (if 1 = 1 then ↑(row (maSlot (maView v)) ↑j) else ↑y ^ ↑j) * if 1 % 2 = 0 then 1 else formula.number (ZMod p) (maDiag (if 1 = 1 then maPre (maView v) else maPost (maView v)) ↑j)) ⬝ᵥ vec p W r k v (1 / 2) = powers ↑y ᵥ* … ⬝ᵥ …
      simp [row_eq hs, dotProduct, Formula.diagMat, mulVec_diagonal, mul_assoc]
  intro h r hr
  --> h : (if ∀ r < maClaims, (∀ k < maBlocks r, share r k ≠ 0) ∧ (∑ k ∈ range (maBlocks r), share r k) % p = (∑ k ∈ range (2 * maWidth r), maMul p (proof r k) (maPower p z (2 * maWidth r - 1 + k) + maPower p z (2 * maWidth r - 1 - k))) % p then 1 else 0) ≠ 0
  --> r : ℕ;  hr : r < maClaims
  --> ⊢ (∀ k < maBlocks r, ∀ v < maNodes, maUses r v ≠ 0 → NodeOk p W z y r k v) ∧ ∑ k ∈ range (maBlocks r), total p W r k = ∑ k ∈ range (2 * maWidth r), given (ZMod p) r k * (↑z ^ (2 * maWidth r - 1 + k) + ↑z ^ (2 * maWidth r - 1 - k))
  obtain ⟨a, b⟩ := of_ite h r hr
  --> a : ∀ k < maBlocks r, share r k ≠ 0
  --> b : (∑ k ∈ range (maBlocks r), share r k) % p = (∑ k ∈ range (2 * maWidth r), maMul p (proof r k) (maPower p z (2 * maWidth r - 1 + k) + maPower p z (2 * maWidth r - 1 - k))) % p
  replace a (k) (hk : k < maBlocks r) := task_ok r k (by simpa only [share_def, if_pos hk] using a k hk)
  --> a : ∀ k < maBlocks r, (∀ v < maNodes, maUses r v ≠ 0 → NodeOk p W z y r k v) ∧ ↑(task r k) = total p W r k
  modular [proof_def, number_eq] at b
  --> b : ∑ x ∈ range (maBlocks r), ↑(share r x) = ∑ x ∈ range (2 * maWidth r), (∑ x_1 ∈ range (maLimbs r), formula.number (ZMod p) (maLimb r x x_1) * formula.number (ZMod p) maRadix ^ x_1) * (↑z ^ (2 * maWidth r - 1 + x) + ↑z ^ (2 * maWidth r - 1 - x))
  refine ⟨fun k hk => (a k hk).1, (sum_congr rfl fun k hk => ?_).trans b⟩
  --> k : ℕ;  hk : k ∈ range (maBlocks r)  ⊢ total p W r k = ↑(share r k)
  simp only [share_def, if_pos (mem_range.1 hk), (a k (mem_range.1 hk)).2]

variable {p r}

structure Ready (r : ℕ) : Prop where
  lt : r < maClaims
  level : ∀ v, v < maNodes ∧ maUses r v ≠ 0 → maLevel v < maDepth
  closed : formula.Closed maLevel fun v => v < maNodes ∧ maUses r v ≠ 0
  covers : maN ≤ maWidth r * maBlocks r
  pairs : ∀ e < maPairs r, (maLeft r e < maNodes ∧ maUses r (maLeft r e) ≠ 0) ∧ maRight r e < maNodes ∧ maUses r (maRight r e) ≠ 0

theorem Ready.claim_mod (R : Ready r) (hp : 2 < p) [NeZero maN] (hl : maLow ≤ p)
    (h : Many maLow (4 * maWidth r) fun z => Many maLow maN (maTest p z · ≠ 0)) :
    formula.claim (formula.valueAt (ZMod p) maDepth) r = given _ r 0 := by
  simp only [Formula.claim, ← smul_eq_mul (α := ZMod p), ← trace_smul, ← trace_sum]
  --> ⊢ (∑ i ∈ range (maPairs r), formula.number (ZMod p) (maWeight r i) • ((formula.valueAt (ZMod p) maDepth (maLeft r i))ᵀ * formula.valueAt (ZMod p) maDepth (maRight r i))).trace = given (ZMod p) r 0
  refine h.trace hl (Ring.two_ne_zero (by simp [ZMod.ringChar_zmod_n, hp.ne']))
    (Nat.pos_of_mul_pos_right (maN.pos_of_neZero.trans_le R.covers)) R.covers fun z h => ?_
  --> z : ℕ;  h : Many maLow maN fun x => maTest p z x ≠ 0
  --> ⊢ ∑ k ∈ range (maBlocks r), probe (maWidth r) (↑z) k ⬝ᵥ … *ᵥ probe (maWidth r) (↑z) k = ∑ k ∈ range (2 * maWidth r), given (ZMod p) r k * (↑z ^ (2 * maWidth r - 1 + k) + ↑z ^ (2 * maWidth r - 1 - k))
  obtain ⟨W, H⟩ := test_ok p z hp
  --> W : ℕ → ℕ → ℕ → ℕ → ℕ → ℕ;  H : ∀ (y : ℕ), TestOk p W z y (maTest p z y)
  obtain ⟨y, hy⟩ := h.witness
  --> y : ℕ;  hy : maTest p z y ≠ 0
  refine (sum_congr rfl fun k hk => ?_).trans (H y hy r R.lt).2
  --> k : ℕ;  hk : k ∈ range (maBlocks r)  ⊢ … = total p W r k
  have u := R.closed.unique (x := probe (maWidth r) ↑z k) (val := out p W r k) (L := maDepth) fun v hv => by
    --> v : ℕ;  hv : v < maNodes ∧ maUses r v ≠ 0
    --> ⊢ out p W r k v = formula.viewMat (ZMod p) (formula.view v) *ᵥ formula.mixVec (probe (maWidth r) (↑z) k) (out p W r k) v
    replace H (y hy) := (H y hy r R.lt).1 k (mem_range.1 hk) v hv.1 hv.2
    --> H : ∀ (y : ℕ), maTest p z y ≠ 0 → NodeOk p W z y r k v
    rw [← h.vector hl (H · · |>.1), Formula.viewMat, ← mulVec_mulVec, ← mulVec_mulVec, ← h.vector hl (H · · |>.2), out]
  --> u : ∀ (v : ℕ), v < maNodes ∧ maUses r v ≠ 0 → maLevel v < maDepth → out p W r k v = formula.valueAt (ZMod p) maDepth v *ᵥ probe (maWidth r) (↑z) k
  rw [sum_mulVec, dotProduct_sum]
  --> ⊢ ∑ i ∈ range (maPairs r), probe (maWidth r) (↑z) k ⬝ᵥ (… • …) *ᵥ probe (maWidth r) (↑z) k = total p W r k
  refine sum_congr rfl fun e he => ?_
  --> e : ℕ;  he : e ∈ range (maPairs r)
  --> ⊢ probe (maWidth r) (↑z) k ⬝ᵥ (formula.number (ZMod p) (maWeight r e) • ((formula.valueAt (ZMod p) maDepth (maLeft r e))ᵀ * formula.valueAt (ZMod p) maDepth (maRight r e))) *ᵥ probe (maWidth r) (↑z) k = formula.number (ZMod p) (maWeight r e) * out p W r k (maLeft r e) ⬝ᵥ out p W r k (maRight r e)
  obtain ⟨a, b⟩ := R.pairs e (mem_range.1 he)
  --> a : maLeft r e < maNodes ∧ maUses r (maLeft r e) ≠ 0
  --> b : maRight r e < maNodes ∧ maUses r (maRight r e) ≠ 0
  rw [u _ a (R.level _ a), u _ b (R.level _ b), smul_mulVec, dotProduct_smul, ← mulVec_mulVec, dotProduct_mulVec,
    vecMul_transpose, smul_eq_mul]

theorem of_check {p z y : ℕ} (hl : 1 < maLow) (h : maCheck p z y ≠ 0) : maLow ≤ p ∧ p.Prime ∧ maTest p z y ≠ 0 := by
  rw [maCheck, ite_ne_right_iff] at h
  --> h : (maLow ≤ p ∧ p < maRoot * maRoot ∧ ∀ i < maRoot, i < 2 ∨ p % i ≠ 0) ∧ maTest p z y ≠ 0
  obtain ⟨⟨a, b, c⟩, h⟩ := h
  --> h : maTest p z y ≠ 0;  a : maLow ≤ p;  b : p < maRoot * maRoot;  c : ∀ i < maRoot, i < 2 ∨ p % i ≠ 0
  refine ⟨a, Nat.prime_def_le_sqrt.2 ⟨by omega, fun i hi hs => ?_⟩, h⟩
  --> i : ℕ;  hi : 2 ≤ i;  hs : i ≤ p.sqrt  ⊢ ¬i ∣ p
  exact mt Nat.mod_eq_zero_of_dvd ((c i (hs.trans_lt (Nat.sqrt_lt.2 b))).resolve_left hi.not_gt)

theorem pick_eq (d t k) : maPick d t k = pick maGood maLow maCount d t k := by
  induction t generalizing k <;> rw [maPick] <;> simp [pick, *]

theorem real_eq : maReal = formula.number ℝ := by ext; /-> x✝ : ℕ  ⊢ maReal x✝ = formula.number ℝ x✝ -/ simp only [maReal, verPow, Formula.number, Formula.scale, power]

theorem holds (h : maReady = 1) (P : Probe.Likely (maPasses · = 1)) : formula.Holds maNodes maClaims maResult := by
  rw [maReady] at h
  obtain ⟨hD, hl, hN, hN', hc, hk, hv, hr⟩ := of_ite (h.trans_ne one_ne_zero)
  --> hD : 0 < maD;  hl : 2 * maD < maLow;  hN : 0 < maN;  hN' : maN ≤ 65536;  hc : 0 < maCount
  --> hk : 0 < maPicks
  --> hv : ∀ v < maNodes, maTerms v ≤ 65536 ∧ ∀ e < maTerms v, maSource v e < maNodes ∧ maLevel (maSource v e) < maLevel v ∧ ∀ r < maClaims, maUses r v ≤ maUses r (maSource v e)
  --> hr : ∀ r < maClaims, ↑maTries * (maBad / ↑maCount) / ↑maPicks + ↑(4 * maWidth r) / ↑maLow + ↑maN / ↑maLow ≤ 1 / 10 ^ 9 ∧ maN ≤ maWidth r * maBlocks r ∧ maLimbs r ≤ 65536 ∧ maLimbs r ≤ 8 * maDepth ∧ maPairs r ≤ 65536 ∧ (∀ v < maNodes, maUses r v = 0 ∨ maLevel v < maDepth) ∧ ∀ e < maPairs r, (maLeft r e < maNodes ∧ maUses r (maLeft r e) ≠ 0) ∧ maRight r e < maNodes ∧ maUses r (maRight r e) ≠ 0
  clear h
  have B : formula.Bounded maNodes := ⟨hD, hN', fun _ => (min_le_right _ 16).trans (by norm_num),
    fun _ _ => by simp only [verExpo]; omega, fun _ _ _ _ => by simp only [verDigit, verCell]; /-> x✝³ x✝² x✝¹ x✝ : ℕ  ⊢ (if x✝¹ < verSize x✝³ x✝² 0 ∧ x✝ < verSize x✝³ x✝² 1 then (if x✝³ / 2 % 2 = 0 then givenDigit (verBase x✝³) x✝² x✝¹ x✝ else givenDigit (verBase x✝³) x✝² x✝ x✝¹) % 67108864 else 33554432) < 67108864 -/ split_ifs <;> omega,
    fun v h => (hv v h).imp_right (· · · |>.1)⟩
  have C : formula.Closed maLevel (· < maNodes) := fun v h e he => ((hv v h).2 e he).imp_right And.left
  obtain ⟨val, S, V⟩ := C.solution ℝ
  --> val : ℕ → formula.Mat ℝ;  S : formula.Solves val maNodes
  --> V : ∀ v < maNodes, ∀ (L : ℕ), maLevel v < L → val v = formula.valueAt ℝ L v
  refine ⟨val, S, fun r h => ?_⟩
  --> r : ℕ;  h : r < maClaims  ⊢ formula.claim val r = maResult r
  obtain ⟨hε, hb, hL, hU, hP, hd, he⟩ := hr r h
  --> hε : ↑maTries * (maBad / ↑maCount) / ↑maPicks + ↑(4 * maWidth r) / ↑maLow + ↑maN / ↑maLow ≤ 1 / 10 ^ 9
  --> hb : maN ≤ maWidth r * maBlocks r;  hL : maLimbs r ≤ 65536;  hU : maLimbs r ≤ 8 * maDepth
  --> hP : maPairs r ≤ 65536;  hd : ∀ v < maNodes, maUses r v = 0 ∨ maLevel v < maDepth
  --> he : ∀ e < maPairs r, (maLeft r e < maNodes ∧ maUses r (maLeft r e) ≠ 0) ∧ maRight r e < maNodes ∧ maUses r (maRight r e) ≠ 0
  have R : Ready r := ⟨h, fun v u => (hd v u.1).resolve_left u.2, fun v u e he => have ⟨a, b, c⟩ := (hv v u.1).2 e he
    ⟨⟨a, ((Nat.pos_of_ne_zero u.2).trans_le (c r h)).ne'⟩, b⟩, hb, he⟩
  have pow (x n) : Rational maD n 0 fun K _ => formula.number K x ^ n := by
    induction n with
    --> ⊢ Rational maD 0 0 fun K x_1 => formula.number K x ^ 0
    | zero => exact ⟨1, by simp [-Int.reducePow]⟩
    --> ih : Rational maD n 0 fun K x_1 => formula.number K x ^ n
    --> ⊢ Rational maD (n + 1) 0 fun K x_1 => formula.number K x ^ (n + 1)
    | succ n ih => simpa only [pow_succ] using ih.mul (B.number x)
  --> pow : ∀ (x n : ℕ), Rational maD n 0 fun K x_1 => formula.number K x ^ n
  have a : Rational maD (maLimbs r) 1 (given · r 0) := Rational.sum (by simpa) fun l hl =>
    ((B.number (maLimb r 0 l)).mul (pow maRadix l)).mono (Nat.one_add_le_iff.2 (mem_range.1 hl)) le_rfl
  trans formula.claim (formula.valueAt ℝ maDepth) r
  --> ⊢ formula.claim val r = formula.claim (formula.valueAt ℝ maDepth) r
  · refine sum_congr rfl fun e h => ?_
    --> e : ℕ;  h : e ∈ range (formula.pairs r)
    --> ⊢ formula.number ℝ (formula.weight r e) * ((val (formula.left r e))ᵀ * val (formula.right r e)).trace = formula.number ℝ (formula.weight r e) * ((formula.valueAt ℝ maDepth (formula.left r e))ᵀ * formula.valueAt ℝ maDepth (formula.right r e)).trace
    obtain ⟨a, b⟩ := he e (mem_range.1 h)
    --> a : maLeft r e < maNodes ∧ maUses r (maLeft r e) ≠ 0
    --> b : maRight r e < maNodes ∧ maUses r (maRight r e) ≠ 0
    rw [V _ a.1 _ (R.level _ a), V _ b.1 _ (R.level _ b)]
  --> ⊢ formula.claim (formula.valueAt ℝ maDepth) r = maResult r
  by_contra bad
  --> bad : ¬formula.claim (formula.valueAt ℝ maDepth) r = maResult r  ⊢ False
  obtain ⟨S, h0, hS, H⟩ := ((B.claim hP (fun e h => (he e h).imp And.left And.left) maDepth).sub
    (a.mono (by omega) (by omega))).few_primes (low := maLow) hD (sub_ne_zero.2 (by rwa [maResult, real_eq] at bad)) (by omega)
  --> S : Finset ℕ;  h0 : 0 ∉ S
  --> hS : ↑(#S) ≤ Real.log ((2 ^ 563 * ↑maD ^ 3) ^ (8 * maDepth + 1) * 65536 ^ (6 * maDepth + 3 + 1)) / Real.log ↑maLow
  --> H : ∀ (p : ℕ) [inst : Fact (Nat.Prime p)], maLow ≤ p → 2 * ↑maD ≠ 0 → formula.claim (formula.valueAt (ZMod p) maDepth) r - given (ZMod p) r 0 = 0 → p ∈ S
  obtain ⟨p, hp, M⟩ := many_of_likely (m := 4 * maWidth r) (n := maN) (t := maTries) (good := maGood) (maCheck · · · ≠ 0) h0
    (Nat.zero_lt_of_lt hl) hc hk (by grw [hS]; exact hε) (P.mono fun d h => by simpa only [maPasses, pick_eq] using h.trans_ne one_ne_zero)
  --> p : ℕ;  hp : p ∉ S
  --> M : Many maLow (4 * maWidth r) fun z => Many maLow maN fun x3 => maCheck p z x3 ≠ 0
  obtain ⟨z, y, h⟩ := M.witness.imp fun _ => Many.witness
  --> z y : ℕ;  h : maCheck p z y ≠ 0
  obtain ⟨lp, pp, -⟩ := of_check (by omega) h
  --> lp : maLow ≤ p;  pp : Nat.Prime p
  have := Fact.mk pp
  --> this : Fact (Nat.Prime p)
  have := NeZero.of_pos hN
  --> this : NeZero maN
  refine hp (H p lp ?_ (sub_eq_zero.2 (R.claim_mod (by omega) lp (M.mono fun _ => .mono fun _ h => (of_check (by omega) h).2.2))))
  --> ⊢ 2 * ↑maD ≠ 0
  exact_mod_cast mt (ZMod.natCast_eq_zero_iff (2 * maD) p).1 (Nat.not_dvd_of_pos_of_lt (by omega) (by omega))

end Ma
end

section -- Mps.Defs
/-! The certificate: the list of inequalities that the verifier has to establish. `Mps.Main` shows that they bound the
speed. py/ref.py has the same formulas under the same names. Shared definitions (owner: helper5). -/

namespace Fock

open Matrix

noncomputable section

/-- The function `ψ w = a S⁻¹ B_{w₁} S⁻¹ ⋯ B_{wₙ} S⁻¹ b`, where `S = diagonal s`. -/
structure Mps (ι : Type) where
  a : ι → ℝ
  B : Bool → Matrix ι ι ℝ
  b : ι → ℝ
  s : ι → ℝ

namespace Mps

variable {ι κ : Type} [Fintype ι] [DecidableEq ι] [Fintype κ] [DecidableEq κ]

/-- The square of the Frobenius norm. -/
def frob (Y : Matrix ι κ ℝ) : ℝ := ∑ i, ∑ j, Y i j ^ 2

variable (ψ : Mps ι) (M : Op) (d : Bool → ℝ) (X : Bool → Matrix ι ι ℝ) (η : ι → ℝ)

/-! ### The left gauge `α, AL, b` and the right gauge `a, AR, β` -/

def α (i : ι) : ℝ := ψ.a i / ψ.s i

def β (i : ι) : ℝ := ψ.b i / ψ.s i

def AL (x : Bool) : Matrix ι ι ℝ := ψ.B x * diagonal ψ.s⁻¹

def AR (x : Bool) : Matrix ι ι ℝ := diagonal ψ.s⁻¹ * ψ.B x

/-- The end of the word, or a letter and a state. -/
abbrev Ext (ι : Type) := Option (Bool × ι)

def tall : Matrix (Ext ι) ι ℝ := .of fun
  | none => ψ.α
  | some (x, i) => ψ.AL x i

def wide : Matrix ι (Ext ι) ℝ := .of fun
  | i, none => ψ.β i
  | i, some (y, j) => ψ.AR y i j

/-- The two operator-norm tests. -/
structure Contracts : Prop where
  s_pos : ∀ i, 0 < ψ.s i
  η_pos : ∀ i, 0 < η i
  left : ∀ z, ∑ I, (ψ.tall *ᵥ z) I ^ 2 ≤ ∑ i, (1 - η i) * z i ^ 2
  right : ∀ z, ∑ J, (z ᵥ* ψ.wide) J ^ 2 ≤ ∑ i, z i ^ 2

/-! ### The residual. `X` is arbitrary, and in the gauge of `B`. -/

def residual : Matrix (Ext ι) (Ext ι) ℝ := .of fun
  | some (x, i), some (y, j) =>
    (∑ u, ∑ v, M.h x y u v • (ψ.AL u * ψ.B v) - X x * ψ.AR y + ψ.AL x * X y) i j
  | none, some (y, j) =>
    (M.L.c y • ψ.a + ψ.α ᵥ* (∑ u, (M.L.d u • (ψ.AL u * ψ.B y) + M.L.m y u • ψ.B u) + X y)) j
  | some (x, i), none =>
    (M.R.c x • ψ.b + (∑ u, (M.R.d u • (ψ.AL x * ψ.B u) + M.R.m x u • ψ.B u) - X x) *ᵥ ψ.β) i
  | none, none => 24 + ψ.α ⬝ᵥ (M.m • ψ.b + ∑ u, (M.L.d u + M.R.d u) • ψ.B u *ᵥ ψ.β)

/-- A bound on the squared norm of `M.res ψ`. -/
def normBound : ℝ := frob (ψ.residual M X) + ∑ i, ∑ J, (ψ.tallᵀ * ψ.residual M X) i J ^ 2 / η i

/-- The automaton on some of the states. For the leading ones, `f` is `Fin.castLEEmb`. -/
def cut (f : κ → ι) : Mps κ := ⟨ψ.a ∘ f, fun x => (ψ.B x).submatrix f f, ψ.b ∘ f, ψ.s ∘ f⟩

/-! ### The value. Everything is in the left gauge, so that row `i` has size `s i`. -/

/-- Arbitrary matrices, which should make `resP`, `resW` and `resΓ` small. -/
structure Tables (ι : Type) where
  W : Matrix ι ι ℝ
  Γ : Matrix ι ι ℝ
  P : Bool → Bool → Matrix ι ι ℝ

variable (T : Tables ι)

/-- The ends' part of the energy is `trace (lin * W)`. -/
def lin : Matrix ι ι ℝ := (2 : ℝ) • ∑ x, (M.L.d x • vecMulVec ψ.b (ψ.α ᵥ* ψ.AL x)
  + M.R.d x • vecMulVec (ψ.AL x *ᵥ ψ.b) ψ.α + ∑ u, (d x * M.R.m x u) • vecMulVec (ψ.AL u *ᵥ ψ.b) (ψ.α ᵥ* ψ.AL x))

/-- The multiplier of `P x u`. -/
def Tables.Λ (x u : Bool) : Matrix ι ι ℝ :=
  ∑ y, ∑ v, (2 * d x * d y * M.h x y u v) • T.P v y + (if x = u then d x else 0) • T.Γ

def resP (x u : Bool) : Matrix ι ι ℝ := ψ.AL x * T.W * ψ.B u - T.P x u * diagonal ψ.s

def resW : Matrix ι ι ℝ := vecMulVec ψ.b ψ.α + ∑ x, d x • (ψ.AL x * T.W * ψ.AL x) - T.W

def resΓ : Matrix ι ι ℝ := ψ.lin M d + ∑ x, ∑ u, ψ.AL u * T.Λ M d x u * ψ.AL x - T.Γ

/-- The estimate of the speed. -/
def speed : ℝ := 25 - 48 * ψ.α ⬝ᵥ ψ.b - M.m * (ψ.α ⬝ᵥ ψ.b) ^ 2 - trace (ψ.lin M d * T.W)
  - ∑ x, ∑ y, ∑ u, ∑ v, d x * d y * M.h x y u v * trace (T.P x u * T.P v y)
  - trace (T.Γ * (vecMulVec ψ.b ψ.α + ∑ x, d x • T.P x x - T.W))

/-- `R`, `R0`, `dropped`, `P`, `Λ`, `W`, `Γ` and `g` bound norms, not their squares. -/
structure Bounds where
  (R R0 dropped P Λ W Γ g dMax wMax sMin : ℝ)

/-- `w` is a weight. The constant `(1 - dMax) ^ (-1 / 4)` will do unless `dMax` is close to 1. -/
structure ValueCert (w : ι → ℝ) (ε : Bounds) : Prop where
  P : √(∑ x, ∑ u, frob (ψ.resP T x u)) ≤ ε.P
  Λ : √(∑ x, ∑ u, frob (diagonal ψ.s⁻¹ * T.Λ M d x u)) ≤ ε.Λ
  W : √(frob (diagonal w * ψ.resW d T * diagonal w)) ≤ ε.W
  Γ : √(frob (diagonal w * ψ.resΓ M d T * diagonal w)) ≤ ε.Γ
  g : √(∑ x, ∑ y, ∑ u, ∑ v, (d x * d y * M.h x y u v) ^ 2) ≤ ε.g
  dMax : ∀ x, |d x| ≤ ε.dMax
  weight : ∀ i, 0 < w i ∧ w i ≤ ε.wMax ∧ 1 ≤ w i ^ 4 * (1 - ε.dMax * (1 - η i))
  sMin_pos : 0 < ε.sMin
  sMin : ∀ i, ε.sMin ≤ ψ.s i

/-- The whole certificate. The value is computed from the smaller automaton `ψ.cut f`. -/
structure Cert (f : κ ↪ ι) (X0 : Bool → Matrix κ κ ℝ) (T : Tables κ) (w : κ → ℝ) (ε : Bounds) : Prop where
  contracts : ψ.Contracts η
  R : √(ψ.normBound M X η) ≤ ε.R
  R0 : √((ψ.cut f).normBound M X0 (η ∘ f)) ≤ ε.R0
  dropped : √(∑ i ∈ (Finset.univ.map f)ᶜ, ψ.s i ^ 2) ≤ ε.dropped
  value : (ψ.cut f).ValueCert M d (η ∘ f) T w ε

def Bounds.valueError (ε : Bounds) : ℝ :=
  ε.Γ * ε.W + ε.Λ * ε.P + ε.g * (1.5 * ε.wMax ^ 2 * ε.W + ε.P / ε.sMin) ^ 2

def error (C τ : ℝ) (ε : Bounds) : ℝ := 1.001 * C * ε.R ^ 2 + ε.dropped * (ε.R + ε.R0) + ε.valueError
  + 1e8 * τ * (1 + ε.R ^ 2 + (1 + C) * ∑ i, ψ.b i ^ 2)

end Mps

end

end Fock
end

section -- Mps.Sys
/-! An automaton together with everything that its residual depends on. Shared definitions (owner: helper5). -/

namespace Fock

open Matrix

structure Sys (ι : Type) extends Mps ι where
  (X : Bool → Matrix ι ι ℝ) (M : Op) (d : Bool → ℝ)

variable {ι : Type} [Fintype ι] [DecidableEq ι] (ψ : Sys ι)

noncomputable def Sys.R : Matrix (Mps.Ext ι) (Mps.Ext ι) ℝ := ψ.residual ψ.M ψ.X

/-- `op` bounds the operator norm of the residual without its first row and column. -/
def Sys.OpLe (op : ℝ) : Prop := 0 < op ∧ ∀ z, ∑ I, (ψ.R.submatrix some some *ᵥ z) I ^ 2 ≤ op ^ 2 * ∑ J, z J ^ 2

/-- `l` is at most the parallel sum of `μ` and `ν`. -/
def Parallel (l μ ν : ℝ) : Prop := 0 < μ ∧ l * (μ + ν) ≤ μ * ν

end Fock
end

section -- Mps.Circuit
/-! The circuits that the verifier evaluates, node by node. py/formula.py has the same names, and the same terms in the
same order. Index `0` is a slot for the end of the word, and the other indices are the states. Nothing is assumed about
the tables. Shared definitions (owner: helper5). -/

namespace Fock

open Matrix

noncomputable section

/-- Row `0` of `B false` is `a`, and its column `0` is `b`. `t` is `1 / s`, and the `X` of the residual is `sign • X`. -/
structure Stored (ι : Type) where
  (B X : Bool → Matrix ι ι ℝ) (Z : Matrix ι ι ℝ) (t : ι → ℝ) (sign : ℝ) (M : Op) (d : Bool → ℝ)

namespace Stored

variable {ι κ α : Type} [Fintype ι] [DecidableEq ι] [Zero ι] [Fintype κ] (T : Stored ι)

def mirror : Stored ι := ⟨fun x => (T.B x)ᵀ, fun x => (T.X x)ᵀ, T.Zᵀ, T.t, -T.sign, T.M.flip, T.d⟩

abbrev State (ι : Type) [Zero ι] := {i : ι // i ≠ 0}

def sys : Sys (State ι) where
  a j := T.B false 0 j
  B x := (T.B x).submatrix (↑) (↑)
  b i := T.B false i 0
  s i := (T.t i)⁻¹
  X x := T.sign • (T.X x).submatrix (↑) (↑)
  M := T.M
  d := T.d

def coef (c c0 : ℝ) : Matrix ι ι ℝ := diagonal fun i => if i = 0 then c0 else c

def mix : List (Matrix ι κ ℝ × ℝ × ℝ) → Matrix ι κ ℝ
  | [] => 0
  | (Y, c, c0) :: l => (coef c c0 : Matrix ι ι ℝ) * Y + mix l

def both (f : Bool → α) : List α := [f false, f true]

def four (f : Bool → Bool → α) : List α := both (f false) ++ both (f true)

def times (c : ℝ) (l : List α) : List (α × ℝ × ℝ) := l.map (·, c, 0)

def dot (U W : Matrix ι κ ℝ) : ℝ := trace (Uᵀ * W)

abbrev square (U : Matrix ι κ ℝ) : ℝ := dot U U

abbrev slot : Matrix ι ι ℝ := coef 0 1

abbrev off : Matrix ι ι ℝ := coef 1 0

def A (x : Bool) : Matrix ι ι ℝ := T.B x * diagonal T.t

/-- `out` is the residual times the extended matrix with the slot of `e` and the states of `z`. -/
structure Res (e : Matrix ι κ ℝ) (z : Bool → Matrix ι κ ℝ) where
  (Bz ABz : Bool → Bool → Matrix ι κ ℝ) (Xz r XVz l out : Bool → Matrix ι κ ℝ) (b top : Matrix ι κ ℝ)
  Bz_eq (v y) : Bz v y = T.B v * mix [(z y, 1, 0)]
  b_eq : b = (T.B false * slot : Matrix ι ι ℝ) * mix [(e, 0, 1)]
  Xz_eq (y) : Xz y = T.X y * mix [(z y, T.sign, 0)]
  r_eq (u) : r u = T.A u * mix [(b, T.M.R.d u, 0)]
  ABz_eq (x u) : ABz x u = T.A u * mix (four (fun v y => (Bz v y, T.M.h x y u v, 0)) ++ (b, T.M.R.m x u, 0) ::
    if x = u then times 1 (both Xz ++ both r) else [])
  XVz_eq (x) : XVz x = T.X x * diagonal T.t * mix (times (-T.sign) [Bz false false, Bz true true, b])
  l_eq (u) : l u = T.A u * mix (times (T.M.L.d u) [Bz false false, Bz true true, b])
  top_eq : top = (slot * T.B false * diagonal T.t : Matrix ι ι ℝ) *
    mix (four (fun v y => (Bz v y, T.M.L.m y v, 0)) ++ (b, T.M.m, 0) :: times 1 (both Xz ++ both r ++ both l))
  out_eq (x) : out x = mix ((b, T.M.R.c x, 0) :: times 1 (XVz x :: both (ABz x)) ++
    two ((top, 0, 1) :: (e, 0, 24) :: both fun y => (Bz false y, 0, T.M.L.c y)) [] x)

/-- The same without the slot, and times `c`, which may clear the denominators of `h`. -/
structure Inner (c : ℝ) (z : Bool → Matrix ι κ ℝ) where
  (Bz ABz : Bool → Bool → Matrix ι κ ℝ) (Xz XVz out : Bool → Matrix ι κ ℝ)
  Bz_eq (v y) : Bz v y = T.B v * mix [(z y, 1, 0)]
  Xz_eq (y) : Xz y = T.X y * mix [(z y, T.sign, 0)]
  ABz_eq (x u) : ABz x u = T.A u * mix (four (fun v y => (Bz v y, c * T.M.h x y u v, 0)) ++
    if x = u then times c (both Xz) else [])
  XVz_eq (x) : XVz x = T.X x * diagonal T.t * mix (times (-T.sign * c) [Bz false false, Bz true true])
  out_eq (x) : out x = mix (times 1 (XVz x :: both (ABz x)))

/-- The circuit for `normBound`. -/
structure Norm (η : ι → ℝ) where
  weight : ι → ℝ
  res (y) : T.Res (κ := ι) (two 1 0 y) fun x => if x = y then 1 else 0
  (BR : Bool → Bool → Matrix ι ι ℝ) (AR : Bool → Matrix ι ι ℝ)
  BR_eq (y x) : BR y x = (T.B x)ᵀ * mix [((res y).out x, 1, 1)]
  AR_eq (y) : AR y = diagonal weight * mix (times 1 (both (BR y)))
  rows : ∀ i ≠ 0, T.t i ^ 2 ≤ weight i ^ 2 * η i

variable {T} in
def Norm.sum {η} (N : T.Norm η) : ℝ := ∑ y, (square (N.AR y) + ∑ x, square ((N.res y).out x))

def cols (step : ι → ℕ) (k : ℕ) (i : ι) : ℝ := if i = 0 then 0 else if step i = k then 1 else 0

def mask (step : ι → ℕ) (k : ℕ) (i : ι) : ℝ := if i = 0 then 0 else if step i < k then 1 else cols step k i / 2

/-- The columns of step `k` of the staircase. `low` is the part of the residual of `Z` that lies below it. -/
structure Step (step : ι → ℕ) (weight : ι → ℝ) (k : ℕ) where
  (A ZA VZA Xlow Bodd XT ZXT BT : Bool → Matrix ι ι ℝ) (Q ZQ low P rT : Matrix ι ι ℝ) (q below : ι → ℝ)
  masks (i) : q i = cols step k i ∧ below i = mask step k i
  Q_def : Q = diagonal q * mix (κ := ι) [(1, 1, 1)]
  A_eq (x) : A x = T.A x * mix [(Q, 1, 0)]
  ZA_eq (x) : ZA x = T.Z * mix [(A x, T.d x, 0)]
  VZA_eq (x) : VZA x = diagonal T.t * T.B x * mix ((ZA x, 1, 0) :: two [(A false, 0, 1)] [] x)
  ZQ_eq : ZQ = T.Z * mix [(Q, -1, 0)]
  low_def : low = diagonal below * mix (times 1 (ZQ :: both VZA))
  P_eq : P = diagonal weight * mix [(low, 1, 0)]
  Xlow_eq (x) : Xlow x = off * T.X x * mix [(low, T.sign, 0)]
  Bodd_eq (x) : Bodd x = T.B x * mix ((low, -2, 0) :: times 1 (ZQ :: both VZA))
  XT_eq (x) : XT x = (T.X x)ᵀ * mix [(Q, T.sign, 0)]
  ZXT_eq (x) : ZXT x = off * T.Zᵀ * mix [(XT x, T.d x, 0)]
  BT_eq (u) : BT u = (T.B u)ᵀ * mix [(Q, T.M.R.d u, 0)]
  rT_eq : rT = slot * (T.B false)ᵀ * diagonal T.t * mix (times 1 (both BT))

/-- Half of the circuit for the value, with a staircase of `n` steps. The other half is the same for `T.mirror`. -/
structure Side (η : ι → ℝ) (step : ι → ℕ) (n : ℕ) (op : ℝ) where
  (weight : ι → ℝ) (wR : Bool → ι → ℝ) (wX K μ β : ℝ) (g : Bool → ℝ) (A ZA BT ZBT RZ : Bool → Matrix ι ι ℝ) (bT : Matrix ι ι ℝ)
  res : T.Res (A false) ZA
  steps (k : Fin n) : T.Step step weight k
  A_eq (x) : A x = T.A x * mix (κ := ι) [(1, 1, 0)]
  ZA_eq (x) : ZA x = T.Z * mix [(A x, T.d x, 0)]
  BT_eq (x) : BT x = (T.B x)ᵀ * mix (κ := ι) [(1, 1, 0)]
  ZBT_eq (x) : ZBT x = off * T.Zᵀ * mix [(BT x, T.d x, 0)]
  bT_eq : bT = mix [(BT false, 0, 1)]
  RZ_eq (x) : RZ x = diagonal (wR x) * mix [(res.out x, 1, 0)]
  contracts : T.sys.Contracts (η ·)
  pos : 0 < wX ∧ 0 < K ∧ 0 < β ∧ β < 1 ∧ ∀ x, 0 < g x
  le_g : ∑ x, ∑ y, ∑ u, ∑ v, (T.d x * T.d y * T.M.h x y u v) ^ 2 / (g x * g v) ≤ 1
  rows : ∀ i ≠ 0, Parallel (K * (1 - η i)) (μ - op * T.t i) ((weight i * T.t i) ^ 2) ∧ β * (μ - op * T.t i) ≤ K * (1 - η i)
  columns (x) : ∀ j ≠ 0, 0 < wR x j ∧ g x + T.d x ^ 2 * (μ + 1 / wX + 1 / wR x j ^ 2) ≤ K / (1 - β * η j)

variable {T} {η : ι → ℝ} {step : ι → ℕ} {n : ℕ} {op : ℝ} (S : T.Side η step n op)

theorem Step.Q_eq {weight k} (S : T.Step step weight k) : S.Q = diagonal (cols step k) := by simp [Q_def, mix, coef, masks]

theorem Step.low_eq {weight k} (S : T.Step step weight k) : S.low = diagonal (mask step k) * mix (times 1 (S.ZQ :: both S.VZA)) :=
  (funext (S.masks · |>.2)) ▸ S.low_def

def Step.value {weight k} (S : T.Step step weight k) : ℝ := dot S.rT (S.Bodd false) + ∑ x, dot (S.ZXT x) (S.Bodd x)

def Side.value : ℝ := -12 * dot S.bT (S.A false) - (dot S.bT (S.res.out false) + ∑ x, dot (S.ZBT x) (S.res.out x)) / 2
  + ∑ k, (S.steps k).value

def Side.error : ℝ :=
  ∑ x, square (S.RZ x) + ∑ k, (square (S.steps k).P + S.wX * ∑ x, square ((S.steps k).Xlow x))

end Stored

end

end Fock
end

section -- Mps.Spec
/-! The language of certificates. `Ma.Solve` compiles a structure written in it to a check of the data, and proves that the check
gives an element of the structure. So the verifier needs no Lean but the structure, and no Python but its twin: a namespace with
the same names for the data fields, whose nodes have the same terms in the same order. `Mps.Final` is an example. Owner: helper3.

Data, and its twin:
* `Matrix ι κ ℝ`, `ι → ℝ`, `View ι`, `Box ι`: a `Node`, `Diagonal`, `View` or `Box` of py/ma.py. `ℝ`, `ℕ`: a number.
* A function on `Bool`, `ℕ`, `Fin n` or `Word`: a list or dict. A word is a tuple. What is missing is zero, but don't read far past the end.
* A structure: a namespace. `Nonempty α`: the twin of `α`. `Top`, `Total`, `Exact`: a `Test`, with the witnesses of its `∃`s.

Propositions:
* `∧`, `→`, and `∀` over `Bool`, `ι`, `< n`, `∈ range n`, `∈ Ico m n`, `∈ words k` or `∈ upTo k`.
* `node = node`, `node = mix l`, `node = view * mix l` and `Maps`. A node is a field, `0`, or inside `Exact` also `1`.
  A view is a `View`, or a table with optional diagonals, or their transpose. A coefficient is an integer, a real field, or
  a constant of `T`, or minus one of these. Right sides, nodes, coefficients and lists may use `if` and `two`.
* Comparisons in `ℕ` and `ℝ`, with arithmetic, finite sums and `w.length`. Equality in `ℝ` can only be decided for dyadic numbers.
* Inside a test, `form ≤ s`, where the form is made of `square`, `+`, `-`, real factors on the left and finite sums, and inside `Exact`
  also `dot`. In the other tests its nodes can't have tables.

Definitions in `Fock.Stored` are unfolded, so they mustn't be recursive. Words are built with `::`, and never taken apart.
Terms with a zero node or coefficients are dropped, and a node with no other terms is free. -/

namespace Fock

open Finset Matrix Stored

abbrev View (ι : Type) := Matrix ι ι ℝ

abbrev Box (ι : Type) := ℕ → ℕ → Matrix ι ι ℝ

variable {ι κ : Type} [Fintype ι] [Fintype κ]

/-- One lane of a box. Each `inp i` is a `mix`, which is the lane's node `i`. -/
def Maps (T : Box ι) (n m : ℕ) (inp out : ℕ → Matrix ι κ ℝ) : Prop := ∀ j < m, out j = ∑ i ∈ range n, T j i * inp i

variable (ι) (n : ℕ) (s : ℝ) (P : ∀ (κ : Type) [Fintype κ], (ℕ → Matrix ι κ ℝ) → ℝ → Prop)

/-- A random test of the top eigenvalue of a form in `n` inputs. `P` is like `fun _ _ z s => ∃ C : Circuit z, C.form ≤ s`. -/
def Top : Prop := ∀ κ [Fintype κ] z, (∀ i ≥ n, z i = 0) → P κ z (s * ∑ i ∈ range n, square (z i))

/-- The same for the trace. -/
def Total : Prop := ∀ κ [Fintype κ] z, (∀ i ≥ n, z i = 0) → (∀ y, ∑ i ∈ range n, ∑ j, (z i *ᵥ y) j ^ 2 ≤ ∑ k, y k ^ 2) → P κ z s

/-- An exact evaluation. -/
def Exact (P : ℝ → Prop) : Prop := P s

variable {ι n s P} [DecidableEq ι]

theorem Total.basis (h : Total ι n s P) :
    ∃ (κ : Type) (_ : Fintype κ) (z : _), P κ z s ∧ ∀ i < n, ∀ j < n, z i * (z j)ᵀ = if i = j then 1 else 0 := by
  refine ⟨Fin n × ι, inferInstance, fun i => .of fun a k => if k.1 = i ∧ k.2 = a then 1 else 0, h _ _ (fun i h => ?_) fun y => ?_, fun i h j _ => ?_⟩
  --> i : ℕ;  h : i ≥ n  ⊢ (of fun a k => if ↑k.1 = i ∧ k.2 = a then 1 else 0) = 0
  · exact ext fun a k => if_neg (by omega)
  --> y : Fin n × ι → ℝ
  --> ⊢ ∑ i ∈ range n, ∑ j, ((of fun a k => if ↑k.1 = i ∧ k.2 = a then 1 else 0) *ᵥ y) j ^ 2 ≤ ∑ k, y k ^ 2
  · simp [sum_range, mulVec, dotProduct, Fintype.sum_prod_type, Fin.val_inj, ite_and]
  --> i : ℕ;  h : i < n;  j : ℕ;  x✝ : j < n
  --> ⊢ (fun i => of fun a k => if ↑k.1 = i ∧ k.2 = a then 1 else 0) i * ((fun i => of fun a k => if ↑k.1 = i ∧ k.2 = a then 1 else 0) j)ᵀ = if i = j then 1 else 0
  · ext a b
    --> a b : ι  ⊢ (… * …) a b = (if i = j then 1 else 0) a b
    rw [mul_apply, Fintype.sum_eq_single (⟨i, h⟩, a) (by simp +contextual [Fin.ext_iff]; /-> ⊢ ∀ (a_1 : Fin n) (b_1 : ι), (↑a_1 = i → ¬b_1 = a) → ↑a_1 = j → b_1 = b → j = i → ¬b = a -/ grind)]
    --> ⊢ … i a (⟨i, h⟩, a) * … (⟨i, h⟩, a) b = (if i = j then 1 else 0) a b
    split_ifs <;> simp [*, one_apply]

end Fock
end

section -- Prb.Det
/-! Determinants of positive definite matrices, and Gaussian integrals. -/

namespace Prb

open Finset Matrix MeasureTheory
export Lite (psd_square det_pos bellArea sin_le_mul_exp two_points)

variable {o ι κ : Type} [Fintype o] [DecidableEq o] [Fintype ι] {A B : Matrix o o ℝ}

omit [DecidableEq o] in
theorem psd_conj (h : A.PosSemidef) (C : Matrix ι o ℝ) : (C * A * Cᵀ).PosSemidef := h.mul_mul_conjTranspose_same C

theorem det_mono (hA : A.PosDef) (h : (B - A).PosSemidef) : A.det ≤ B.det := by
  obtain ⟨C, e⟩ := psd_square h
  --> C : Matrix o o ℝ;  e : B - A = Cᵀ * C
  rw [eq_add_of_sub_eq' e, det_add_mul _ _ (det_pos hA).ne'.isUnit]
  --> ⊢ A.det ≤ A.det * (1 + C * A⁻¹ * Cᵀ).det
  exact le_mul_of_one_le_right (det_pos hA).le (Lite.one_le_det (psd_conj hA.inv.posSemidef C))

theorem det_mul_det_le {c : ℝ} (hc : 0 < c) (hA : A.PosDef) (h : (c • 1 - A).PosSemidef) (hB : B.PosSemidef) :
    A.det * (1 + B).det ≤ (A + c • B).det := by
  obtain ⟨C, rfl⟩ := psd_square hB
  --> C : Matrix o o ℝ;  hB : (Cᵀ * C).PosSemidef  ⊢ A.det * (1 + Cᵀ * C).det ≤ (A + c • (Cᵀ * C)).det
  have u := (det_pos hA).ne'.isUnit
  --> u : IsUnit A.det
  rw [← smul_mul, det_add_mul _ _ u, det_one_add_mul_comm]
  --> ⊢ A.det * (1 + C * Cᵀ).det ≤ A.det * (1 + C * A⁻¹ * c • Cᵀ).det
  refine mul_le_mul_of_nonneg_left (det_mono (.add_posSemidef .one (posSemidef_self_mul_conjTranspose C)) ?_) (det_pos hA).le
  --> ⊢ (1 + C * A⁻¹ * c • Cᵀ - (1 + C * Cᵀ)).PosSemidef
  convert psd_conj (((hA.inv.posSemidef.mul_mul_conjTranspose_same (c • 1 - A)).add h).smul (inv_pos.2 hc).le) C using 1
  --> ⊢ 1 + C * A⁻¹ * c • Cᵀ - (1 + C * Cᵀ) = C * c⁻¹ • ((c • 1 - A) * A⁻¹ * (c • 1 - A)ᴴ + (c • 1 - A)) * Cᵀ
  rw [h.1.eq]
  --> ⊢ 1 + C * A⁻¹ * c • Cᵀ - (1 + C * Cᵀ) = C * c⁻¹ • ((c • 1 - A) * A⁻¹ * (c • 1 - A) + (c • 1 - A)) * Cᵀ
  simp only [mul_sub, sub_mul, mul_add, add_mul, smul_mul, Matrix.mul_smul, mul_one, one_mul, mul_nonsing_inv _ u, nonsing_inv_mul _ u]
  --> ⊢ 1 + c • (C * A⁻¹ * Cᵀ) - (1 + C * Cᵀ) = c⁻¹ • (c • c • (C * A⁻¹ * Cᵀ) - c • (C * Cᵀ) - (c • (C * Cᵀ) - C * A * Cᵀ) + (c • (C * Cᵀ) - C * A * Cᵀ))
  match_scalars <;> field

variable [DecidableEq ι] (Y : Matrix o ι ℝ) {s t : ι → ℝ}

/-- The identity plus the covariance of `Y x`, if the `x j` are independent with variances `s j`. -/
def spread (s : ι → ℝ) : Matrix o o ℝ := 1 + Y * diagonal s * Yᵀ

theorem spread_pos (h : ∀ j, 0 ≤ s j) : (spread Y s).PosDef := .add_posSemidef .one (psd_conj (.diagonal h) Y)

omit [Fintype o] in
theorem spread_add : spread Y (s + t) = spread Y s + Y * diagonal t * Yᵀ := by
  simp only [spread, Pi.add_def, ← diagonal_add, Matrix.mul_add, Matrix.add_mul, add_assoc]

omit [Fintype o] in
theorem spread_single (j : ι) (x : ℝ) : spread Y (s + Pi.single j x) = spread Y s + vecMulVec (x • Yᵀ j) (Yᵀ j) := by
  ext
  --> i✝ j✝ : o  ⊢ spread Y (s + Pi.single j x) i✝ j✝ = (spread Y s + vecMulVec (x • Yᵀ j) (Yᵀ j)) i✝ j✝
  simp [spread_add, mul_apply, diagonal_apply, Pi.single_apply, vecMulVec_apply, mul_comm x, mul_assoc]

theorem det_spread_single (h : ∀ j, 0 ≤ s j) (j : ι) : ∃ v ≥ 0, ∀ x, (spread Y (s + Pi.single j x)).det = (spread Y s).det * (1 + x * v) := by
  have P := spread_pos Y h
  --> P : (spread Y s).PosDef
  refine ⟨_, P.inv.posSemidef.dotProduct_mulVec_nonneg (Yᵀ j), fun x => ?_⟩
  --> x : ℝ
  --> ⊢ (spread Y (s + Pi.single j x)).det = (spread Y s).det * (1 + x * star (Yᵀ j) ⬝ᵥ (spread Y s)⁻¹ *ᵥ Yᵀ j)
  rw [spread_single, vecMulVec_eq Unit, det_add_mul _ _ (det_pos P).ne'.isUnit, Matrix.mul_assoc, ← replicateCol_mulVec]
  --> ⊢ (spread Y s).det * (1 + replicateRow Unit (Yᵀ j) * replicateCol Unit ((spread Y s)⁻¹ *ᵥ x • Yᵀ j)).det = …
  simp [mulVec_smul]

theorem det_ratio [Fintype κ] [DecidableEq κ] (E : Matrix ι κ ℝ) {f g : κ → ℝ} {cap : ℝ} (hc : 0 < cap)
    (hf : (Y * E)ᵀ * (Y * E) = diagonal f) (hg : ∀ i, 0 ≤ g i ∧ g i ≤ f i ∧ g i ≤ cap)
    (hE : (diagonal (s · - cap / 4) - E * Eᵀ).PosSemidef) :
    (∏ i, (1 + g i)) * (spread Y fun _ => 1 / 4).det ≤ (spread Y ((fun _ => 1 / 4) + s)).det := by
  have r (i) : √(g i / f i) * √(g i / f i) = g i / f i := Real.mul_self_sqrt (div_nonneg (hg i).1 (by grind))
  obtain ⟨A, a, b⟩ : ∃ A : Matrix o κ ℝ, Aᵀ * A = diagonal g ∧ A * Aᵀ = Y * E * diagonal (g / f) * (Y * E)ᵀ := by
    generalize Y * E = Z at hf
    --> Z : Matrix o κ ℝ;  hf : Zᵀ * Z = diagonal f
    --> ⊢ ∃ A, Aᵀ * A = diagonal g ∧ A * Aᵀ = Z * diagonal (g / f) * Zᵀ
    refine ⟨Z * diagonal fun i => √(g i / f i), ?_, ?_⟩ <;> rw [transpose_mul, diagonal_transpose, ← Matrix.mul_assoc]
    --> ⊢ ((diagonal fun i => √(g i / f i)) * Zᵀ * Z * diagonal fun i => √(g i / f i)) = diagonal g
    · simp only [Matrix.mul_assoc _ Zᵀ, hf, diagonal_mul_diagonal, mul_right_comm _ (f _), r]
      --> ⊢ (diagonal fun i => g i / f i * f i) = diagonal g
      exact congrArg _ (funext fun i => div_mul_cancel_of_imp (by grind))
    --> ⊢ ((Z * diagonal fun i => √(g i / f i)) * diagonal fun i => √(g i / f i)) * Zᵀ = Z * diagonal (g / f) * Zᵀ
    · simp only [Matrix.mul_assoc Z, diagonal_mul_diagonal, r, Pi.div_def]
  have P : (1 + A * Aᵀ).PosDef := .add_posSemidef .one (posSemidef_self_mul_conjTranspose A)
  have Z := psd_conj (.diagonal (d := fun _ : ι => (1 / 4 : ℝ)) fun _ => by simp) Y
  --> Z : ((Y * diagonal fun x => 1 / 4) * Yᵀ).PosSemidef
  refine le_trans ?_ ((det_mul_det_le (c := 1 + cap) (by positivity) P ?_ Z).trans
    (det_mono (P.add_posSemidef (Z.smul (by positivity))) ?_))
  --> ⊢ … ≤ (1 + A * Aᵀ).det * (1 + (Y * diagonal fun x => 1 / 4) * Yᵀ).det
  · rw [det_one_add_mul_comm, a, ← det_diagonal, ← diagonal_add]; /-> ⊢ ((diagonal fun i => 1) + diagonal g).det * (spread Y fun x => 1 / 4).det ≤ (1 + diagonal g).det * … -/ rfl
  --> ⊢ ((1 + cap) • 1 - (1 + A * Aᵀ)).PosSemidef
  · convert ((psd_conj .one (cap • 1 - A * Aᵀ)).add (psd_conj (.diagonal (d := (cap - g ·)) fun i =>
      sub_nonneg.2 (hg i).2.2) A)).smul (inv_pos.2 hc).le using 1
    --> ⊢ (1 + cap) • 1 - (1 + A * Aᵀ) = cap⁻¹ • ((cap • 1 - A * Aᵀ) * 1 * (cap • 1 - A * Aᵀ)ᵀ + (A * diagonal fun x => cap - g x) * Aᵀ)
    simp only [← diagonal_sub, ← a, ← smul_one_eq_diagonal, transpose_sub, transpose_mul, transpose_smul, transpose_one,
      transpose_transpose, Matrix.mul_sub, Matrix.sub_mul, smul_mul, Matrix.mul_smul, Matrix.mul_one, Matrix.one_mul, Matrix.mul_assoc]
    --> ⊢ (1 + cap) • 1 - (1 + A * Aᵀ) = cap⁻¹ • (cap • (cap • 1 - A * Aᵀ) - (cap • (A * Aᵀ) - A * (Aᵀ * (A * Aᵀ))) + (cap • (A * Aᵀ) - A * (Aᵀ * (A * Aᵀ))))
    match_scalars <;> field
  --> ⊢ (spread Y ((fun x => 1 / 4) + s) - (1 + A * Aᵀ + (1 + cap) • ((Y * diagonal fun x => 1 / 4) * Yᵀ))).PosSemidef
  · convert (psd_conj hE Y).add (psd_conj (.diagonal (d := (1 - (g / f) ·)) fun i =>
      sub_nonneg.2 (div_le_one_of_le₀ (hg i).2.1 (by grind))) (Y * E)) using 1
    --> ⊢ spread Y ((fun x => 1 / 4) + s) - … = Y * ((diagonal fun x => s x - cap / 4) - E * Eᵀ) * Yᵀ + (Y * E * diagonal fun x => 1 - (g / f) x) * (Y * E)ᵀ
    rw [spread_add, spread, b]
    --> ⊢ 1 + (Y * diagonal fun x => 1 / 4) * Yᵀ + Y * diagonal s * Yᵀ - (1 + Y * E * diagonal (g / f) * (Y * E)ᵀ + …) = …
    simp only [← diagonal_sub, ← smul_one_eq_diagonal, transpose_mul, Matrix.mul_sub, Matrix.sub_mul, smul_mul, Matrix.mul_smul,
      Matrix.mul_one, Matrix.mul_assoc]
    --> ⊢ 1 + (1 / 4) • (Y * Yᵀ) + Y * (diagonal s * Yᵀ) - (1 + Y * (E * (diagonal (g / f) * (Eᵀ * Yᵀ))) + (1 + cap) • (1 / 4) • (Y * Yᵀ)) = Y * (diagonal s * Yᵀ) - (cap / 4) • (Y * Yᵀ) - Y * (E * (Eᵀ * Yᵀ)) + (1 • (Y * (E * (Eᵀ * Yᵀ))) - Y * (E * (diagonal (g / f) * (Eᵀ * Yᵀ))))
    module

open Complex in
theorem gauss (h : A.PosDef) (y : o → ℝ) : ∫ x, Real.exp (-(x ⬝ᵥ A *ᵥ x) / 2) * cexp ((x ⬝ᵥ y : ℝ) * I) =
    (bellArea ^ Fintype.card o / √A.det * Real.exp (-(y ⬝ᵥ A⁻¹ *ᵥ y) / 2) : ℝ) := by
  obtain ⟨z, rfl⟩ : ∃ z, A *ᵥ z = y := ⟨A⁻¹ *ᵥ y, by rw [mulVec_mulVec, mul_nonsing_inv _ (det_pos h).ne'.isUnit, one_mulVec]⟩
  --> ⊢ ∫ (x : o → ℝ), ↑(Real.exp (-(x ⬝ᵥ A *ᵥ x) / 2)) * cexp (↑(x ⬝ᵥ A *ᵥ z) * I) = ↑(bellArea ^ Fintype.card o / √A.det * Real.exp (-(A *ᵥ z ⬝ᵥ A⁻¹ *ᵥ A *ᵥ z) / 2))
  rw [mulVec_mulVec, nonsing_inv_mul _ (det_pos h).ne'.isUnit, one_mulVec, dotProduct_comm _ z]
  --> ⊢ … = ↑(bellArea ^ Fintype.card o / √A.det * Real.exp (-(z ⬝ᵥ A *ᵥ z) / 2))
  obtain ⟨C, rfl⟩ := psd_square h.posSemidef
  --> C : Matrix o o ℝ;  h : (Cᵀ * C).PosDef
  --> ⊢ ∫ (x : o → ℝ), ↑(Real.exp (-(x ⬝ᵥ (Cᵀ * C) *ᵥ x) / 2)) * cexp (↑(x ⬝ᵥ (Cᵀ * C) *ᵥ z) * I) = ↑(bellArea ^ Fintype.card o / √(Cᵀ * C).det * Real.exp (-(z ⬝ᵥ (Cᵀ * C) *ᵥ z) / 2))
  have d : C.det ≠ 0 := by simpa using (det_pos h)
  simp only [← mulVec_mulVec, dotProduct_mulVec _ Cᵀ, vecMul_transpose]
  --> ⊢ ∫ (x : o → ℝ), ↑(Real.exp (-(C *ᵥ x ⬝ᵥ C *ᵥ x) / 2)) * cexp (↑(C *ᵥ x ⬝ᵥ C *ᵥ z) * I) = ↑(… * Real.exp (-(C *ᵥ z ⬝ᵥ C *ᵥ z) / 2))
  generalize C *ᵥ z = y
  --> ⊢ ∫ (x : o → ℝ), … * cexp (↑(C *ᵥ x ⬝ᵥ y) * I) = ↑(… * Real.exp (-(y ⬝ᵥ y) / 2))
  have a := integral_map (μ := volume) (toLin' C).continuous_of_finiteDimensional.aemeasurable
    (f := fun x => Real.exp (-(x ⬝ᵥ x) / 2) * cexp ((x ⬝ᵥ y : ℝ) * I)) (by fun_prop)
  --> a : ∫ (y_1 : o → ℝ), ↑(Real.exp (-(y_1 ⬝ᵥ y_1) / 2)) * cexp (↑(y_1 ⬝ᵥ y) * I) ∂Measure.map (⇑(toLin' C)) volume = ∫ (x : o → ℝ), ↑(Real.exp (-((toLin' C) x ⬝ᵥ (toLin' C) x) / 2)) * cexp (↑((toLin' C) x ⬝ᵥ y) * I)
  refine a.symm.trans ?_
  --> ⊢ ∫ (y_1 : o → ℝ), ↑(Real.exp (-(y_1 ⬝ᵥ y_1) / 2)) * cexp (↑(y_1 ⬝ᵥ y) * I) ∂Measure.map (⇑(toLin' C)) volume = …
  rw [Real.map_matrix_volume_pi_eq_smul_volume_pi d, integral_smul_measure, det_mul, det_transpose, Real.sqrt_mul_self_eq_abs,
    ENNReal.toReal_ofReal (abs_nonneg _), abs_inv, div_eq_inv_mul _ |_|, mul_assoc, ofReal_mul]
  --> ⊢ |C.det|⁻¹ • ∫ (x : o → ℝ), ↑(Real.exp (-(x ⬝ᵥ x) / 2)) * cexp (↑(x ⬝ᵥ y) * I) ∂volume = ↑|C.det|⁻¹ * ↑(bellArea ^ Fintype.card o * Real.exp (-(y ⬝ᵥ y) / 2))
  exact congrArg _ (Lite.gauss_pi y)

end Prb
end

section -- Prb.Noise
/-! Noise whose characteristic function is below a mixture of Gaussians is at least as spread out as one Gaussian. -/

namespace Prb

open Finset Matrix MeasureTheory Real

noncomputable section

/-- Noise with amplitude `f`, together with rounding, is as good as variance `s`. -/
def Smooth (f : ℝ → ℝ) (s : ℝ) : Prop := 0 ≤ s ∧ (∀ u, 0 ≤ f u) ∧ ∃ (n : ℕ) (p t : Fin n → ℝ), (∀ k, 0 ≤ p k) ∧ (∀ k, 0 ≤ t k) ∧
  (∀ u, exp (-u ^ 2 / 8) * f u ≤ ∑ k, p k * exp (-(t k * u ^ 2) / 2)) ∧ ∀ v ≥ 0, ∑ k, p k / √(1 + t k * v) ≤ 1 / √(1 + s * v)

variable {o ι : Type} [Fintype o] [DecidableEq o] [Fintype ι] {A : Matrix o o ℝ}

def bell (A : Matrix o o ℝ) (x : o → ℝ) : ℝ := exp (-(x ⬝ᵥ A *ᵥ x) / 2)

theorem integral_bell (h : A.PosDef) : ∫ x, bell A x = bellArea ^ Fintype.card o / √A.det := by
  simpa [-Complex.ofReal_exp, -Complex.ofReal_div, integral_complex_ofReal, bell] using gauss h 0

theorem integrable_bell (h : A.PosDef) : Integrable (bell A) :=
  .of_integral_ne_zero (by have := (det_pos h); have := Lite.bellArea_pos; rw [integral_bell h]; /-> this✝ : 0 < A.det;  this : 0 < bellArea  ⊢ bellArea ^ Fintype.card o / √A.det ≠ 0 -/ positivity)

variable [DecidableEq ι] (Y : Matrix o ι ℝ) {f : ι → ℝ → ℝ} {t : ι → ℝ}

theorem bell_spread (s t : ι → ℝ) (x) : bell (spread Y (s + t)) x = bell (spread Y s) x * ∏ j, exp (-(t j * (x ᵥ* Y) j ^ 2) / 2) := by
  simp only [bell, ← exp_sum, ← exp_add, spread_add, add_mulVec, dotProduct_add, ← mulVec_mulVec, dotProduct_mulVec x Y, mulVec_transpose,
    neg_add, add_div, ← sum_div, sum_neg_distrib, sq, mul_left_comm (t _), funext (mulVec_diagonal t _)]
  --> ⊢ rexp (-(x ⬝ᵥ spread Y s *ᵥ x) / 2 + -(x ᵥ* Y ⬝ᵥ fun x_1 => t x_1 * (x ᵥ* Y) x_1) / 2) = rexp (-(x ⬝ᵥ spread Y s *ᵥ x) / 2 + (-∑ x_1, (x ᵥ* Y) x_1 * (t x_1 * (x ᵥ* Y) x_1)) / 2)
  rfl

theorem mixture (hf : ∀ j, Smooth (f j) (t j)) (S : Finset ι) (s : ι → ℝ) (hs : ∀ j, 0 ≤ s j) :
    ∃ g, Integrable g ∧ (∀ x, bell (spread Y s) x * ∏ j ∈ S, exp (-(x ᵥ* Y) j ^ 2 / 8) * f j ((x ᵥ* Y) j) ≤ g x) ∧
      ∫ x, g x ≤ bellArea ^ Fintype.card o / √(spread Y (s + ∑ j ∈ S, Pi.single j (t j))).det := by
  induction S using Finset.induction generalizing s with
  --> ⊢ ∃ g, Integrable g volume ∧ (∀ (x : o → ℝ), bell (spread Y s) x * ∏ j ∈ ∅, … ≤ g x) ∧ ∫ (x : o → ℝ), g x ≤ bellArea ^ Fintype.card o / √(spread Y (s + ∑ j ∈ ∅, Pi.single j (t j))).det
  | empty => exact ⟨_, integrable_bell (spread_pos Y hs), by simp, by simp [integral_bell (spread_pos Y hs)]⟩
  | insert j S hj ih
  --> j : ι;  hj : j ∉ S
  --> ih : ∀ (s : ι → ℝ), (∀ (j : ι), 0 ≤ s j) → ∃ g, Integrable g volume ∧ (∀ (x : o → ℝ), bell (spread Y s) x * ∏ j ∈ S, rexp (-(x ᵥ* Y) j ^ 2 / 8) * f j ((x ᵥ* Y) j) ≤ g x) ∧ ∫ (x : o → ℝ), g x ≤ bellArea ^ Fintype.card o / √(spread Y (s + ∑ j ∈ S, Pi.single j (t j))).det
  --> ⊢ ∃ g, Integrable g volume ∧ (∀ (x : o → ℝ), bell (spread Y s) x * ∏ j ∈ insert j S, … ≤ g x) ∧ ∫ (x : o → ℝ), g x ≤ bellArea ^ Fintype.card o / √(spread Y (s + ∑ j ∈ insert j S, Pi.single j (t j))).det
  obtain ⟨-, -, n, p, σ, hp, hσ, hu, hv⟩ := hf j
  --> n : ℕ;  p σ : Fin n → ℝ;  hp : ∀ (k : Fin n), 0 ≤ p k;  hσ : ∀ (k : Fin n), 0 ≤ σ k
  --> hu : ∀ (u : ℝ), rexp (-u ^ 2 / 8) * f j u ≤ ∑ k, p k * rexp (-(σ k * u ^ 2) / 2)
  --> hv : ∀ v ≥ 0, ∑ k, p k / √(1 + σ k * v) ≤ 1 / √(1 + t j * v)
  choose g a b c using fun k => ih (s + Pi.single j (σ k)) fun i => by simp only [Pi.add_apply]; /-> k : Fin n;  i : ι  ⊢ 0 ≤ s i + Pi.single j (σ k) i -/ grind
  --> g : Fin n → (o → ℝ) → ℝ;  a : ∀ (k : Fin n), Integrable (g k) volume
  --> b : ∀ (k : Fin n) (x : o → ℝ), bell (spread Y (s + Pi.single j (σ k))) x * ∏ j ∈ S, rexp (-(x ᵥ* Y) j ^ 2 / 8) * f j ((x ᵥ* Y) j) ≤ g k x
  --> c : ∀ (k : Fin n), ∫ (x : o → ℝ), g k x ≤ bellArea ^ Fintype.card o / √(spread Y (s + Pi.single j (σ k) + ∑ j ∈ S, Pi.single j (t j))).det
  refine ⟨_, integrable_finsetSum univ fun k _ => (a k).const_mul (p k), fun x => ?_, ?_⟩
  --> x : o → ℝ
  --> ⊢ bell (spread Y s) x * ∏ j ∈ insert j S, rexp (-(x ᵥ* Y) j ^ 2 / 8) * f j ((x ᵥ* Y) j) ≤ ∑ i, p i * g i x
  · have := prod_nonneg (s := S) fun j _ => mul_nonneg (exp_nonneg (-(x ᵥ* Y) j ^ 2 / 8)) ((hf j).2.1 ((x ᵥ* Y) j))
    --> this : 0 ≤ ∏ i ∈ S, rexp (-(x ᵥ* Y) i ^ 2 / 8) * f i ((x ᵥ* Y) i)
    have : 0 < bell (spread Y s) x := exp_pos _
    grw [prod_insert hj, hu, sum_mul, mul_sum]
    --> ⊢ ∑ i, bell (spread Y s) x * (p i * rexp (-(σ i * (x ᵥ* Y) j ^ 2) / 2) * ∏ x_1 ∈ S, rexp (-(x ᵥ* Y) x_1 ^ 2 / 8) * f x_1 ((x ᵥ* Y) x_1)) ≤ ∑ i, p i * g i x
    refine sum_le_sum fun k _ => le_of_eq_of_le ?_ (mul_le_mul_of_nonneg_left (b k x) (hp k))
    --> k : Fin n;  x✝ : k ∈ univ
    --> ⊢ bell (spread Y s) x * (p k * rexp (-(σ k * (x ᵥ* Y) j ^ 2) / 2) * …) = p k * (bell (spread Y (s + Pi.single j (σ k))) x * ∏ j ∈ S, rexp (-(x ᵥ* Y) j ^ 2 / 8) * f j ((x ᵥ* Y) j))
    rw [bell_spread, Fintype.prod_eq_single j (by simp +contextual), Pi.single_eq_same]
    --> ⊢ … = p k * (bell (spread Y s) x * rexp (-(σ k * (x ᵥ* Y) j ^ 2) / 2) * …)
    ring
  --> ⊢ ∫ (x : o → ℝ), ∑ i, p i * g i x ≤ …
  have hs' (i) : 0 ≤ (s + ∑ j ∈ S, Pi.single j (t j) : ι → ℝ) i := add_nonneg (hs i) (by simpa using ite_nonneg (hf i).1 le_rfl)
  obtain ⟨v, v0, e⟩ := det_spread_single Y hs' j
  --> v : ℝ;  v0 : v ≥ 0
  --> e : ∀ (x : ℝ), (spread Y (s + ∑ j ∈ S, Pi.single j (t j) + Pi.single j x)).det = (spread Y (s + ∑ j ∈ S, Pi.single j (t j))).det * (1 + x * v)
  have := Lite.bellArea_pos
  --> this : 0 < bellArea
  grw [integral_finsetSum _ fun k _ => (a k).const_mul _, sum_insert hj, ← add_assoc]
  --> ⊢ ∑ i, ∫ (a : o → ℝ), p i * g i a ∂volume ≤ bellArea ^ Fintype.card o / √(spread Y (s + Pi.single j (t j) + ∑ x ∈ S, Pi.single x (t x))).det
  simp only [add_right_comm s (Pi.single j _), e, sqrt_mul (det_pos (spread_pos Y hs')).le, ← div_div] at c ⊢
  --> c : ∀ (k : Fin n), ∫ (x : o → ℝ), g k x ≤ bellArea ^ Fintype.card o / √(spread Y (s + ∑ j ∈ S, Pi.single j (t j))).det / √(1 + σ k * v)
  --> ⊢ … ≤ bellArea ^ Fintype.card o / √(spread Y (s + ∑ j ∈ S, Pi.single j (t j))).det / √(1 + t j * v)
  grw [div_eq_mul_one_div _ √(1 + t j * v), ← hv v v0, mul_sum]
  --> ⊢ … ≤ ∑ i, … * (p i / √(1 + σ i * v))
  exact sum_le_sum fun k _ => (integral_const_mul ..).trans_le ((mul_le_mul_of_nonneg_left (c k) (hp k)).trans_eq (by ring))

open Complex in
theorem laplace (hf : ∀ j, Smooth (f j) (t j)) {Ω : Type} [Fintype Ω] (p : ℝ) (y : Ω → ι → ℝ)
    (h : ∀ u, ‖∑ h, p * cexp ((u ⬝ᵥ y h : ℝ) * I)‖ = ∏ j, f j (u j)) :
    ∑ h, p * bell (spread Y fun _ => 1 / 4)⁻¹ (Y *ᵥ y h) ≤ √(spread Y fun _ => 1 / 4).det / √(spread Y t).det := by
  obtain ⟨g, a, b, c⟩ := mixture Y hf univ 0 fun _ => le_rfl
  --> g : (o → ℝ) → ℝ;  a : Integrable g volume
  --> b : ∀ (x : o → ℝ), bell (spread Y 0) x * ∏ j, rexp (-(x ᵥ* Y) j ^ 2 / 8) * f j ((x ᵥ* Y) j) ≤ g x
  --> c : ∫ (x : o → ℝ), g x ≤ bellArea ^ Fintype.card o / √(spread Y (0 + ∑ j, Pi.single j (t j))).det
  have P := spread_pos Y (s := fun _ => 1 / 4) (by simp)
  --> P : (spread Y fun x => 1 / 4).PosDef
  have B := bell_spread Y 0 fun _ => 1 / 4
  --> B : ∀ (x : o → ℝ), bell (spread Y (0 + fun x => 1 / 4)) x = bell (spread Y 0) x * ∏ j, rexp (-(1 / 4 * (x ᵥ* Y) j ^ 2) / 2)
  rw [zero_add] at B c
  --> c : ∫ (x : o → ℝ), g x ≤ bellArea ^ Fintype.card o / √(spread Y (∑ j, Pi.single j (t j))).det
  --> B : ∀ (x : o → ℝ), bell (spread Y fun x => 1 / 4) x = …
  rw [univ_sum_single] at c
  --> c : ∫ (x : o → ℝ), g x ≤ bellArea ^ Fintype.card o / √(spread Y t).det
  generalize (spread Y fun _ => 1 / 4) = A at *
  --> A : Matrix o o ℝ;  P : A.PosDef
  --> B : ∀ (x : o → ℝ), bell A x = bell (spread Y 0) x * ∏ j, rexp (-(1 / 4 * (x ᵥ* Y) j ^ 2) / 2)
  --> ⊢ ∑ h, p * bell A⁻¹ (Y *ᵥ y h) ≤ √A.det / √(spread Y t).det
  have := det_pos P
  --> this : 0 < A.det
  have := Lite.bellArea_pos
  --> this : 0 < bellArea
  have e := integral_finsetSum univ (f := fun h x => p * (bell A x * cexp ((x ⬝ᵥ Y *ᵥ y h : ℝ) * I))) fun h _ =>
    (((integrable_bell P).ofReal (𝕜 := ℂ)).mul_bdd (by fun_prop) (.of_forall fun _ => (norm_exp_ofReal_mul_I _).le)).const_mul _
  --> e : ∫ (a : o → ℝ), ∑ i, ↑p * (↑(bell A a) * cexp (↑(a ⬝ᵥ Y *ᵥ y i) * I)) = ∑ i, ∫ (a : o → ℝ), ↑p * (↑(bell A a) * cexp (↑(a ⬝ᵥ Y *ᵥ y i) * I))
  replace c := ((congrArg norm e).ge.trans (norm_integral_le_of_norm_le a (.of_forall fun x => le_of_eq_of_le (by
    --> x : o → ℝ
    --> ⊢ ‖∑ i, ↑p * (↑(bell A x) * cexp (↑(x ⬝ᵥ Y *ᵥ y i) * I))‖ = bell (spread Y 0) x * ∏ j, rexp (-(x ᵥ* Y) j ^ 2 / 8) * f j ((x ᵥ* Y) j)
    simp only [mul_left_comm (p : ℂ), dotProduct_mulVec x Y]
    --> ⊢ ‖∑ x_1, ↑(bell A x) * (↑p * cexp (↑(x ᵥ* Y ⬝ᵥ y x_1) * I))‖ = …
    rw [← mul_sum, norm_mul, h, Complex.norm_of_nonneg (r := bell A x) (exp_nonneg _), B, prod_mul_distrib, mul_assoc]
    --> ⊢ bell (spread Y 0) x * ((∏ j, rexp (-(1 / 4 * (x ᵥ* Y) j ^ 2) / 2)) * ∏ j, f j ((x ᵥ* Y) j)) = bell (spread Y 0) x * ((∏ x_1, rexp (-(x ᵥ* Y) x_1 ^ 2 / 8)) * ∏ x_1, f x_1 ((x ᵥ* Y) x_1))
    ring_nf) (b x)))).trans c
  --> c : ‖∑ i, ∫ (a : o → ℝ), ↑p * (↑(bell A a) * cexp (↑(a ⬝ᵥ Y *ᵥ y i) * I))‖ ≤ …
  simp only [integral_const_mul, bell, gauss P, ← ofReal_mul, ← ofReal_sum, norm_real, mul_left_comm p] at c
  --> c : ‖∑ i, bellArea ^ Fintype.card o / √A.det * (p * rexp (-(Y *ᵥ y i ⬝ᵥ A⁻¹ *ᵥ Y *ᵥ y i) / 2))‖ ≤ …
  rw [← mul_sum] at c
  --> c : ‖bellArea ^ Fintype.card o / √A.det * ∑ i, p * …‖ ≤ …
  exact ((le_div_iff₀' (by positivity)).2 ((le_abs_self _).trans c)).trans_eq (by field_simp)

end

end Prb
end

section -- Prb.Digits
/-! A sum of random digits is smooth. -/

namespace Prb

open Finset Real

theorem sum_range_mul {R : Type} [AddCommMonoid R] (f : ℕ → ℕ → R) (a b : ℕ) :
    ∑ h ∈ range (a * b), f (h / b) (h % b) = ∑ i ∈ range a, ∑ j ∈ range b, f i j := by
  simp only [sum_range, ← Fintype.sum_prod_type']
  exact finProdFinEquiv.symm.sum_comp fun x : Fin a × Fin b => f x.1 x.2

noncomputable def amplitude (N : ℕ) (f : ℕ → ℝ) (u : ℝ) : ℝ := ‖∑ h ∈ range N, Complex.exp ((u * f h : ℝ) * .I)‖ / N

theorem amplitude_sq (N : ℕ) (δ u : ℝ) : amplitude (N * N) (fun h => δ * (h / N + h % N : ℕ)) u = amplitude N (δ * ·) u ^ 2 := by
  rw [amplitude, amplitude, div_pow, ← norm_pow, sq, sum_mul_sum, ← sum_range_mul]
  --> ⊢ ‖∑ h ∈ range (N * N), Complex.exp (↑(u * (δ * ↑(h / N + h % N))) * Complex.I)‖ / ↑(N * N) = ‖∑ h ∈ range (N * N), Complex.exp (↑(u * (δ * ↑(h / N))) * Complex.I) * Complex.exp (↑(u * (δ * ↑(h % N))) * Complex.I)‖ / ↑N ^ 2
  simp only [← Complex.exp_add, Nat.cast_add, mul_add, Complex.ofReal_add, add_mul, sq, Nat.cast_mul]

theorem amplitude_le_one (N f u) : amplitude N f u ≤ 1 :=
  div_le_one_of_le₀ ((norm_sum_le ..).trans (by simp only [Complex.norm_exp_ofReal_mul_I]; simp)) N.cast_nonneg

theorem le_mul_sin {x : ℝ} (h0 : 0 ≤ x) (h : x ≤ 2) : x ≤ (1 + 2 * x ^ 2) * sin x := by
  obtain h1 | h1 := le_total x 1
  --> h1 : x ≤ 1
  · have a := (abs_le.1 (sin_bound (x := x) (by grind))).1
    --> a : -(|x| ^ 5 / 100) ≤ sin x - (x - x ^ 3 / 6)
    grw [abs_of_nonneg h0, pow_le_pow_of_le_one h0 h1 (by omega : 3 ≤ 5)] at a
    --> a : -(x ^ 3 / 100) ≤ sin x - (x - x ^ 3 / 6)
    grw [← le_sub_iff_add_le.1 a]
    --> ⊢ x ≤ (1 + 2 * x ^ 2) * (-(x ^ 3 / 100) + (x - x ^ 3 / 6))
    linarith [pow_le_pow_of_le_one h0 h1 (by omega : 3 ≤ 5), pow_nonneg h0 3]
  --> h1 : 1 ≤ x
  have b : |x - π / 2| ≤ 1 := by grind [two_le_pi, pi_le_four]
  have a := (abs_le.1 (cos_bound b)).1
  --> a : -(|x - π / 2| ^ 4 * (5 / 96)) ≤ cos (x - π / 2) - (1 - (x - π / 2) ^ 2 / 2)
  grw [cos_sub_pi_div_two, ← sq_abs, b] at a
  --> a : -(1 ^ 4 * (5 / 96)) ≤ sin x - (1 - 1 ^ 2 / 2)
  grw [← le_sub_iff_add_le.1 a]
  --> ⊢ x ≤ (1 + 2 * x ^ 2) * (-(1 ^ 4 * (5 / 96)) + (1 - 1 ^ 2 / 2))
  nlinarith

theorem amplitude_le (N : ℕ) {δ u x : ℝ} (e : |u * δ / 2| = x) (h : x ≤ 2) : amplitude N (δ * ·) u * (N * x) ≤ (1 + 2 * x ^ 2) * |sin (N * x)| := by
  have a := congrArg norm (geom_sum_mul (Complex.exp (.I * (u * δ : ℝ))) N)
  --> a : ‖(∑ i ∈ range N, Complex.exp (Complex.I * ↑(u * δ)) ^ i) * (Complex.exp (Complex.I * ↑(u * δ)) - 1)‖ = ‖Complex.exp (Complex.I * ↑(u * δ)) ^ N - 1‖
  have b (n : ℕ) : Complex.exp (.I * (u * δ : ℝ)) ^ n = Complex.exp (.I * (u * (δ * n) : ℝ)) := by push_cast [← Complex.exp_nat_mul]; /-> ⊢ Complex.exp (↑n * (Complex.I * (↑u * ↑δ))) = Complex.exp (Complex.I * (↑u * (↑δ * ↑n))) -/ ring_nf
  have c (n : ℝ) : |sin (u * (δ * n) / 2)| = |sin (n * x)| := by
    rw [show u * (δ * n) / 2 = n * (u * δ / 2) by ring]
    --> ⊢ |sin (n * (u * δ / 2))| = |sin (n * x)|
    obtain e | e := eq_or_eq_neg_of_abs_eq e <;> simp [e]
  have d := c 1
  --> d : |sin (u * (δ * 1) / 2)| = |sin (1 * x)|
  simp only [b, norm_mul, Complex.norm_exp_I_mul_ofReal_sub_one, norm_eq_abs, c, abs_two, mul_one, one_mul, mul_left_comm _ (2 : ℝ)] at a d
  --> a : 2 * (‖∑ x ∈ range N, Complex.exp (Complex.I * ↑(u * (δ * ↑x)))‖ * |sin (u * δ / 2)|) = 2 * |sin (↑N * x)|
  --> d : |sin (u * δ / 2)| = |sin x|
  obtain rfl | hN := eq_or_ne N 0
  --> a : 2 * (‖∑ x ∈ range 0, Complex.exp (Complex.I * ↑(u * (δ * ↑x)))‖ * |sin (u * δ / 2)|) = 2 * |sin (↑0 * x)|
  --> ⊢ amplitude 0 (fun x => δ * ↑x) u * (↑0 * x) ≤ (1 + 2 * x ^ 2) * |sin (↑0 * x)|
  · simp
  --> hN : N ≠ 0
  grw [← mul_left_cancel₀ two_ne_zero a, d, ← le_abs_self, mul_left_comm (1 + _), ← le_mul_sin (e ▸ abs_nonneg _) h]
  --> ⊢ amplitude N (fun x => δ * ↑x) u * (↑N * x) ≤ ‖∑ x ∈ range N, Complex.exp (Complex.I * ↑(u * (δ * ↑x)))‖ * x
  simp [amplitude, mul_comm Complex.I, field]

/-- A mixture with chances `p` and rates `a` is above the amplitude of `m` digits in base `N`, as checked at the knots `X`. -/
def Bells (m : ℕ) (N δ : ℝ) (n K : ℕ) (p a X : ℕ → ℝ) (s : ℝ) : Prop :=
  (0 < δ ∧ 0 < n ∧ a 0 = 0 ∧ -log (p 0) * δ ^ 2 ≤ 1) ∧ X 0 ≤ 3 ∧ 2 * N ≤ X K ∧ (∀ k < n, 0 < p k ∧ 0 ≤ a k) ∧ ∑ k ∈ range n, p k = 1 ∧
  ∑ k ∈ range n, p k * a k ≤ m * (1 / 6 - 2 / N ^ 2) ∧
  (∀ i < K, 0 < X i ∧ ((1 + 2 * min (X (i + 1) / N) 2 ^ 2) / X i) ^ m ≤ ∑ k ∈ range n, p k * max (1 - a k * X (i + 1) ^ 2 / 32) 0 ^ 32) ∧
  s ≤ 1 / (∑ k ∈ range n, p k / √(a k * (N * δ) ^ 2 / 2 + 1 / 8)) ^ 2

variable {m N n K : ℕ} {δ s : ℝ} {p a X : ℕ → ℝ}

theorem Bells.above (h : Bells m N δ n K p a X s) (hN : 0 < N) (u : ℝ) :
    exp (-u ^ 2 / 16) * amplitude N (δ * ·) u ^ m ≤ ∑ k ∈ range n, p k * exp (-(a k * (N * |u * δ / 2|) ^ 2)) := by
  obtain ⟨⟨hδ, hn, a0, floor⟩, X0, XK, pos, one, mean, knots, -⟩ := h
  --> hδ : 0 < δ;  hn : 0 < n;  a0 : a 0 = 0;  floor : -log (p 0) * δ ^ 2 ≤ 1;  X0 : X 0 ≤ 3
  --> XK : 2 * ↑N ≤ X K;  pos : ∀ k < n, 0 < p k ∧ 0 ≤ a k;  one : ∑ k ∈ range n, p k = 1
  --> mean : ∑ k ∈ range n, p k * a k ≤ ↑m * (1 / 6 - 2 / ↑N ^ 2)
  --> knots : ∀ i < K, 0 < X i ∧ ((1 + 2 * min (X (i + 1) / ↑N) 2 ^ 2) / X i) ^ m ≤ ∑ k ∈ range n, p k * max (1 - a k * X (i + 1) ^ 2 / 32) 0 ^ 32
  simp only [← mem_range (n := n)] at pos hn
  --> pos : ∀ k ∈ range n, 0 < p k ∧ 0 ≤ a k;  hn : 0 ∈ range n
  have A0 : 0 ≤ amplitude N (δ * ·) u := by unfold amplitude; /-> ⊢ 0 ≤ ‖∑ h ∈ range N, Complex.exp (↑(u * (fun x => δ * ↑x) h) * Complex.I)‖ / ↑N -/ positivity
  generalize e : |u * δ / 2| = x
  --> x : ℝ;  e : |u * δ / 2| = x
  --> ⊢ rexp (-u ^ 2 / 16) * amplitude N (fun x => δ * ↑x) u ^ m ≤ ∑ k ∈ range n, p k * rexp (-(a k * (↑N * x) ^ 2))
  obtain x2 | x2 := le_total 2 x
  --> x2 : 2 ≤ x
  · grw [amplitude_le_one, ← single_le_sum (fun k hk => mul_nonneg (pos k hk).1.le (exp_nonneg _)) hn]
    --> ⊢ rexp (-u ^ 2 / 16) * 1 ^ m ≤ p 0 * rexp (-(a 0 * (↑N * x) ^ 2))
    simp only [a0, zero_mul, neg_zero, exp_zero, one_pow, mul_one, ← le_log_iff_exp_le (pos 0 hn).1]
    --> ⊢ -u ^ 2 / 16 ≤ log (p 0)
    exact le_of_mul_le_mul_right (by nlinarith [e ▸ sq_abs (u * δ / 2)]) (pow_pos hδ 2)
  --> x2 : x ≤ 2
  grw [exp_le_one_iff (x := -u ^ 2 / 16).2 (by linarith [sq_nonneg u]), one_mul]
  --> ⊢ amplitude N (fun x => δ * ↑x) u ^ m ≤ ∑ k ∈ range n, p k * rexp (-(a k * (↑N * x) ^ 2))
  obtain rfl | x0 := (e ▸ abs_nonneg _ : 0 ≤ x).eq_or_lt
  --> e : |u * δ / 2| = 0;  x2 : 0 ≤ 2
  --> ⊢ amplitude N (fun x => δ * ↑x) u ^ m ≤ ∑ k ∈ range n, p k * rexp (-(a k * (↑N * 0) ^ 2))
  · grw [amplitude_le_one]
    --> ⊢ 1 ^ m ≤ ∑ k ∈ range n, p k * rexp (-(a k * (↑N * 0) ^ 2))
    simp [one]
  --> x0 : 0 < x
  grw [(le_div_iff₀ (by positivity)).2 (amplitude_le N e x2)]
  --> ⊢ ((1 + 2 * x ^ 2) * |sin (↑N * x)| / (↑N * x)) ^ m ≤ ∑ k ∈ range n, p k * rexp (-(a k * (↑N * x) ^ 2))
  obtain x3 | x3 := le_or_gt (N * x) 3
  --> x3 : ↑N * x ≤ 3
  · have l := x3.trans pi_gt_three.le
    --> l : ↑N * x ≤ π
    grw [abs_of_nonneg (sin_nonneg_of_nonneg_of_le_pi (by positivity) l)]
    --> ⊢ ((1 + 2 * x ^ 2) * sin (↑N * x) / (↑N * x)) ^ m ≤ ∑ k ∈ range n, p k * rexp (-(a k * (↑N * x) ^ 2))
    have := sin_nonneg_of_nonneg_of_le_pi (by positivity) l
    --> this : 0 ≤ sin (↑N * x)
    grw [sin_le_mul_exp (by positivity) l, add_comm, add_one_le_exp, mul_div_assoc, mul_div_cancel_left₀ _ (by positivity), ← exp_add, ← exp_nat_mul]
    --> ⊢ rexp (↑m * (2 * x ^ 2 + -(↑N * x) ^ 2 / 6)) ≤ ∑ k ∈ range n, p k * rexp (-(a k * (↑N * x) ^ 2))
    generalize hy : m * (2 * x ^ 2 + _) = y
    --> y : ℝ;  hy : ↑m * (2 * x ^ 2 + -(↑N * x) ^ 2 / 6) = y
    --> ⊢ rexp y ≤ ∑ k ∈ range n, p k * rexp (-(a k * (↑N * x) ^ 2))
    refine le_trans ?_ (sum_le_sum fun k hk => mul_le_mul_of_nonneg_left
      ((le_div_iff₀ (exp_pos y)).1 ((add_one_le_exp _).trans_eq (exp_sub ..))) (pos k hk).1.le)
    --> ⊢ rexp y ≤ ∑ i ∈ range n, p i * ((-(a i * (↑N * x) ^ 2) - y + 1) * rexp y)
    simp only [← mul_assoc, ← sum_mul, mul_add, mul_sub, mul_neg, sum_add_distrib, sum_sub_distrib, sum_neg_distrib, one]
    --> ⊢ rexp y ≤ (-((∑ i ∈ range n, p i * a i) * (↑N * x) ^ 2) - 1 * y + 1 * 1) * rexp y
    refine le_mul_of_one_le_left (exp_nonneg y) ?_
    --> ⊢ 1 ≤ -((∑ i ∈ range n, p i * a i) * (↑N * x) ^ 2) - 1 * y + 1 * 1
    grw [mean, ← hy]
    --> ⊢ 1 ≤ -(↑m * (1 / 6 - 2 / ↑N ^ 2) * (↑N * x) ^ 2) - 1 * (↑m * (2 * x ^ 2 + -(↑N * x) ^ 2 / 6)) + 1 * 1
    exact le_of_eq (by field)
  --> x3 : 3 < ↑N * x
  obtain ⟨i, hi, lo, up⟩ : ∃ i < K, X i ≤ N * x ∧ N * x ≤ X (i + 1) := by
    grw [mul_comm, ← x2] at XK
    --> XK : ↑N * x ≤ X K
    clear * - XK X0 x3
    induction K <;> grind
  obtain ⟨_, k⟩ := knots i hi
  --> left✝ : 0 < X i
  --> k : ((1 + 2 * min (X (i + 1) / ↑N) 2 ^ 2) / X i) ^ m ≤ ∑ k ∈ range n, p k * max (1 - a k * X (i + 1) ^ 2 / 32) 0 ^ 32
  refine le_trans ?_ (k.trans (sum_le_sum fun k hk => ?_))
  --> ⊢ ((1 + 2 * x ^ 2) * |sin (↑N * x)| / (↑N * x)) ^ m ≤ ((1 + 2 * min (X (i + 1) / ↑N) 2 ^ 2) / X i) ^ m
  · grw [abs_sin_le_one, mul_one]
    --> ⊢ ((1 + 2 * x ^ 2) / (↑N * x)) ^ m ≤ ((1 + 2 * min (X (i + 1) / ↑N) 2 ^ 2) / X i) ^ m
    gcongr
    --> ⊢ x ≤ min (X (i + 1) / ↑N) 2
    exact le_min ((le_div_iff₀' (by positivity)).2 up) x2
  --> k : ℕ;  hk : k ∈ range n
  --> ⊢ p k * max (1 - a k * X (i + 1) ^ 2 / 32) 0 ^ 32 ≤ p k * rexp (-(a k * (↑N * x) ^ 2))
  obtain ⟨_, _⟩ := pos k hk
  --> left✝ : 0 < p k;  right✝ : 0 ≤ a k
  grw [max_le (one_sub_le_exp_neg _) (exp_nonneg _), ← exp_nat_mul, up]
  --> ⊢ p k * rexp (↑32 * -(a k * X (i + 1) ^ 2 / 32)) ≤ p k * rexp (-(a k * X (i + 1) ^ 2))
  exact le_of_eq (by ring_nf)

theorem tangent {y z v : ℝ} (hy : 0 < y) (hz : 0 < z) (hv : 0 ≤ v) : 1 / √(1 + 1 / y ^ 2 * v) ≤ (z ^ 3 + v * y) / (z ^ 3 + v * z) / √(1 + 1 / z ^ 2 * v) := by
  refine le_of_sq_le_sq ?_ (by positivity)
  --> ⊢ (1 / √(1 + 1 / y ^ 2 * v)) ^ 2 ≤ ((z ^ 3 + v * y) / (z ^ 3 + v * z) / √(1 + 1 / z ^ 2 * v)) ^ 2
  simp (disch := positivity) only [div_pow, sq_sqrt]
  --> ⊢ 1 ^ 2 / (1 + 1 / y ^ 2 * v) ≤ (z ^ 3 + v * y) ^ 2 / (z ^ 3 + v * z) ^ 2 / (1 + 1 / z ^ 2 * v)
  field_simp
  --> ⊢ y ^ 2 * (z ^ 2 + v) ^ 3 ≤ (y ^ 2 + v) * (z ^ 3 + y * v) ^ 2
  linear_combination (by positivity : 0 ≤ v * (z - y) ^ 2 * (z ^ 3 * (z + 2 * y) + v * y * (y + 2 * z)))

theorem Bells.smooth (h : Bells m N δ n K p a X s) (hN : 0 < N) : ∃ t ≥ s, Smooth (amplitude N (δ * ·) · ^ m) t := by
  have ⟨⟨_, hn, _⟩, _, _, pos, one, _, _, hs⟩ := h
  --> left✝⁴ : 0 < δ;  hn : 0 < n;  right✝ : a 0 = 0 ∧ -log (p 0) * δ ^ 2 ≤ 1;  left✝³ : X 0 ≤ 3
  --> left✝² : 2 * ↑N ≤ X K;  pos : ∀ k < n, 0 < p k ∧ 0 ≤ a k;  one : ∑ k ∈ range n, p k = 1
  --> left✝¹ : ∑ k ∈ range n, p k * a k ≤ ↑m * (1 / 6 - 2 / ↑N ^ 2)
  --> left✝ : ∀ i < K, 0 < X i ∧ ((1 + 2 * min (X (i + 1) / ↑N) 2 ^ 2) / X i) ^ m ≤ ∑ k ∈ range n, p k * max (1 - a k * X (i + 1) ^ 2 / 32) 0 ^ 32
  --> hs : s ≤ 1 / (∑ k ∈ range n, p k / √(a k * (↑N * δ) ^ 2 / 2 + 1 / 8)) ^ 2
  let t (k : Fin n) := a k * (N * δ) ^ 2 / 2 + 1 / 8
  have t0 (k) : 0 < t k := by have := (pos k k.2).2; /-> this : 0 ≤ a ↑k -/ positivity
  have p0 (k : Fin n) := (pos k k.2).1
  --> p0 : ∀ (k : Fin n), 0 < p ↑k
  rw [sum_range] at hs one
  --> one : ∑ i, p ↑i = 1;  hs : s ≤ 1 / (∑ i, p ↑i / √(a ↑i * (↑N * δ) ^ 2 / 2 + 1 / 8)) ^ 2
  refine ⟨_, hs, by positivity, fun u => by unfold amplitude; positivity, n, (p ·), t, (p0 · |>.le), (t0 · |>.le), fun u => ?_, fun v hv => ?_⟩
  --> u : ℝ  ⊢ rexp (-u ^ 2 / 8) * … u ≤ ∑ k, (fun x => p ↑x) k * rexp (-(t k * u ^ 2) / 2)
  · refine le_of_eq_of_le ?_ ((mul_le_mul_of_nonneg_left (h.above hN u) (exp_nonneg (-u ^ 2 / 16))).trans_eq ?_)
    --> ⊢ … = rexp (-u ^ 2 / 16) * (rexp (-u ^ 2 / 16) * amplitude N (fun x => δ * ↑x) u ^ m)
    · rw [← mul_assoc, ← exp_add]
      --> ⊢ … = rexp (-u ^ 2 / 16 + -u ^ 2 / 16) * amplitude N (fun x => δ * ↑x) u ^ m
      ring_nf
    --> ⊢ rexp (-u ^ 2 / 16) * ∑ k ∈ range n, p k * rexp (-(a k * (↑N * |u * δ / 2|) ^ 2)) = …
    · simp only [sum_range, mul_sum, mul_left_comm (exp _), ← exp_add, mul_pow, sq_abs, t]
      --> ⊢ ∑ x, p ↑x * rexp (-u ^ 2 / 16 + -(a ↑x * (↑N ^ 2 * (u * δ / 2) ^ 2))) = ∑ x, p ↑x * rexp (-((a ↑x * (↑N ^ 2 * δ ^ 2) / 2 + 1 / 8) * u ^ 2) / 2)
      exact sum_congr rfl fun k _ => by ring_nf
  --> v : ℝ;  hv : v ≥ 0
  --> ⊢ ∑ k, (fun x => p ↑x) k / √(1 + t k * v) ≤ 1 / √(1 + 1 / (∑ i, p ↑i / √(a ↑i * (↑N * δ) ^ 2 / 2 + 1 / 8)) ^ 2 * v)
  have z0 := sum_pos (s := univ) (fun k _ => div_pos (p0 k) (sqrt_pos.2 (t0 k))) ⟨⟨0, hn⟩, mem_univ _⟩
  --> z0 : 0 < ∑ i, p ↑i / √(t i)
  have l := sum_le_sum (s := univ) fun k _ => mul_le_mul_of_nonneg_left (tangent (one_div_pos.2 (sqrt_pos.2 (t0 k))) z0 hv) (p0 k).le
  --> l : ∑ i, p ↑i * (1 / √(1 + 1 / (1 / √(t i)) ^ 2 * v)) ≤ ∑ i, p ↑i * (((∑ i, p ↑i / √(t i)) ^ 3 + v * (1 / √(t i))) / ((∑ i, p ↑i / √(t i)) ^ 3 + v * ∑ i, p ↑i / √(t i)) / √(1 + 1 / (∑ i, p ↑i / √(t i)) ^ 2 * v))
  simp only [one_div_pow, sq_sqrt (t0 _).le, one_div_one_div, mul_one_div (p _), ← mul_div_assoc _ (_ / _), ← mul_div_assoc _ (_ + _), ← sum_div, mul_add,
    sum_add_distrib, ← sum_mul, one, one_mul, mul_left_comm _ v, ← mul_sum] at l
  --> l : ∑ x, p ↑x / √(1 + t x * v) ≤ … / ((∑ i, p ↑i / √(t i)) ^ 3 + v * ∑ i, p ↑i / √(t i)) / …
  rwa [div_self (by positivity)] at l

end Prb
end

section -- Prb.Dither
/-! A computation adds noise to each number and rounds it at random. Linear functions of the total errors are then unlikely
to be much smaller than the noise alone would make them. -/

namespace Prb

open Finset Matrix MeasureTheory ProbabilityTheory Real Chance Function
open scoped ENNReal

theorem law_parts {P : Draw → Draw → Prop} (h : Measurable P.uncurry) :
    law {d | P (part d 0) (part d 1)} = ∫⁻ d, law {e | P d e} ∂law := by
  have : IsFiniteMeasure law := ⟨measure_univ.trans_lt ENNReal.one_lt_top⟩
  have := IsFiniteMeasure.toSigmaFinite law
  --> this : SigmaFinite law
  have e := (indep_part.indepFun zero_ne_one).map_prod_eq_prod_map_map (law_part 0).aemeasurable (law_part 1).aemeasurable
  --> e : Measure.map (fun ω => (part ω 0, part ω 1)) law = (Measure.map (fun x => part x 0) law).prod (Measure.map (fun x => part x 1) law)
  rw [(law_part 0).map_eq, (law_part 1).map_eq] at e
  --> e : Measure.map (fun ω => (part ω 0, part ω 1)) law = law.prod law
  exact (Measure.map_apply (f := fun d => (part d 0, part d 1)) ((law_part 0).1.prodMk (law_part 1).1) h.setOf).symm.trans (e ▸ Measure.prod_apply h.setOf)

noncomputable def overlap (β x : ℝ) : ℝ≥0∞ := .ofReal (min (x + 1 + β) 1 - max x 0)

theorem round_le {β : ℝ} (h0 : 0 ≤ β) (h1 : β ≤ 1 / 10) (t u : ℝ) :
    ∑' x : ℤ, overlap β (x - t) * .ofReal (exp (u * (x - t))) ≤ .ofReal (exp (41 * β + u ^ 2 / 8)) := by
  obtain ⟨f0, f1⟩ := And.intro (Int.fract_nonneg t) (Int.fract_lt_one t).le
  --> f0 : 0 ≤ Int.fract t;  f1 : Int.fract t ≤ 1
  rw [← (Equiv.addRight ⌊t⌋).tsum_eq]
  --> ⊢ ∑' (c : ℤ), overlap β (↑((Equiv.addRight ⌊t⌋) c) - t) * ENNReal.ofReal (rexp (u * (↑((Equiv.addRight ⌊t⌋) c) - t))) ≤ …
  simp only [overlap, Equiv.coe_addRight, Int.cast_add, ← sub_sub_eq_add_sub _ t, Int.self_sub_floor]
  --> ⊢ ∑' (c : ℤ), ENNReal.ofReal (min (↑c - Int.fract t + 1 + β) 1 - max (↑c - Int.fract t) 0) * ENNReal.ofReal (rexp (u * (↑c - Int.fract t))) ≤ …
  generalize Int.fract t = f at f0 f1
  --> f : ℝ;  f0 : 0 ≤ f;  f1 : f ≤ 1
  --> ⊢ ∑' (c : ℤ), ENNReal.ofReal (min (↑c - f + 1 + β) 1 - max (↑c - f) 0) * ENNReal.ofReal (rexp (u * (↑c - f))) ≤ …
  rw [tsum_eq_sum (s := {-1, 0, 1}) fun x hx => mul_eq_zero_of_left (ENNReal.ofReal_of_nonpos (by
    --> x : ℤ;  hx : x ∉ {-1, 0, 1}  ⊢ min (↑x - f + 1 + β) 1 - max (↑x - f) 0 ≤ 0
    have : x ≤ -2 ∨ 2 ≤ x := by grind
    rify at this
    --> this : ↑x ≤ -2 ∨ 2 ≤ ↑x
    grind)) _, sum_insert (by decide), sum_pair (by decide)]
  --> ⊢ ENNReal.ofReal (min (↑(-1) - f + 1 + β) 1 - max (↑(-1) - f) 0) * ENNReal.ofReal (rexp (u * (↑(-1) - f))) + (ENNReal.ofReal (min (↑0 - f + 1 + β) 1 - max (↑0 - f) 0) * ENNReal.ofReal (rexp (u * (↑0 - f))) + ENNReal.ofReal (min (↑1 - f + 1 + β) 1 - max (↑1 - f) 0) * ENNReal.ofReal (rexp (u * (↑1 - f)))) ≤ …
  have b {x : ℝ} (h : x ^ 2 ≤ 3 / 2) : exp (u * x) ≤ 41 / 2 * exp (u ^ 2 / 8) := by
    grw [show u * x ≤ (3 : ℕ) * 1 + u ^ 2 / 8 by push_cast; linarith [sq_nonneg (u - 4 * x)], exp_add, exp_nat_mul, exp_one_lt_d9]
    --> ⊢ 2.7182818286 ^ 3 * rexp (u ^ 2 / 8) ≤ 41 / 2 * rexp (u ^ 2 / 8)
    gcongr
    --> ⊢ 2.7182818286 ^ 3 ≤ 41 / 2
    norm_num
  push_cast [← ENNReal.ofReal_mul' (exp_nonneg _), zero_sub]
  --> ⊢ ENNReal.ofReal ((min (-1 - f + 1 + β) 1 - max (-1 - f) 0) * rexp (u * (-1 - f))) + (ENNReal.ofReal ((min (-f + 1 + β) 1 - max (-f) 0) * rexp (u * -f)) + ENNReal.ofReal ((min (1 - f + 1 + β) 1 - max (1 - f) 0) * rexp (u * (1 - f)))) ≤ …
  have c : (min (-1 - f + 1 + β) 1 - max (-1 - f) 0) * exp (u * (-1 - f)) ≤ β * (41 / 2 * exp (u ^ 2 / 8)) := by
    obtain h | h := le_total f β
    --> h : f ≤ β
    · exact mul_le_mul (by grind) (b (by nlinarith)) (exp_nonneg _) h0
    --> h : β ≤ f
    · exact (mul_nonpos_of_nonpos_of_nonneg (by grind) (exp_nonneg _)).trans (by positivity)
  have := sub_nonneg.2 f1
  --> this : 0 ≤ 1 - f
  grw [c, min_le_left (-f + _ + _), min_le_right, ← le_max_right (-f), ← le_max_left, sub_zero, neg_add_eq_sub, sub_sub_cancel,
    ← ENNReal.ofReal_add (by positivity) (by positivity), ← ENNReal.ofReal_add (by positivity) (by positivity), exp_add,
    ← add_one_le_exp (41 * β)]
  --> ⊢ ENNReal.ofReal (β * (41 / 2 * rexp (u ^ 2 / 8)) + ((1 - f + β) * rexp (u * -f) + f * rexp (u * (1 - f)))) ≤ ENNReal.ofReal ((41 * β + 1) * rexp (u ^ 2 / 8))
  exact ENNReal.ofReal_le_ofReal (by linear_combination two_points f0 f1 u + β * b (x := -f) (by nlinarith))

variable {o ι : Type} [Fintype o] [DecidableEq o] [Fintype ι] [DecidableEq ι] {rank : ι → ℕ}

theorem tsum_prod_le {w : ι → (ι → ℤ) → ℝ≥0∞} {C : ι → ℝ≥0∞} (hC : ∀ j X, ∑' x, w j (update X j x) ≤ C j)
    (h : ∀ i j, i ≠ j → rank i ≤ rank j → ∀ X x, w i (update X j x) = w i X) : ∑' X, ∏ j, w j X ≤ ∏ j, C j := by
  suffices ∀ S, lmarginal (fun _ => .count) S (fun X => ∏ j ∈ S, w j X) 0 ≤ ∏ j ∈ S, C j by
    --> this : ∀ (S : Finset ι), (∫⋯∫⁻_S, fun X => ∏ j ∈ S, w j X ∂fun x => Measure.count) 0 ≤ ∏ j ∈ S, C j
    simpa [lintegral_countable'] using this univ
  --> ⊢ ∀ (S : Finset ι), (∫⋯∫⁻_S, fun X => ∏ j ∈ S, w j X ∂fun x => Measure.count) 0 ≤ ∏ j ∈ S, C j
  intro S
  --> S : Finset ι
  induction S using induction_on_max_value rank with | empty => simp | insert j S hj hr ih
  --> j : ι;  hj : j ∉ S;  hr : ∀ x ∈ S, rank x ≤ rank j
  --> ih : (∫⋯∫⁻_S, fun X => ∏ j ∈ S, w j X ∂fun x => Measure.count) 0 ≤ ∏ j ∈ S, C j
  --> ⊢ (∫⋯∫⁻_insert j S, fun X => ∏ j ∈ insert j S, w j X ∂fun x => Measure.count) 0 ≤ ∏ j ∈ insert j S, C j
  grw [lmarginal_insert' _ .of_discrete hj, prod_insert hj, ← ih, lmarginal, lmarginal, ← lintegral_const_mul _ .of_discrete]
  --> ⊢ (∫⁻ (y : ↥S → ℤ), ∫⁻ (xᵢ : ℤ), ∏ j_1 ∈ insert j S, w j_1 (update (updateFinset 0 S y) j xᵢ) ∂Measure.count ∂Measure.pi fun i => Measure.count) ≤ ∫⁻ (a : ↥S → ℤ), C j * ∏ j ∈ S, w j (updateFinset 0 S a) ∂Measure.pi fun i => Measure.count
  refine lintegral_mono fun X => ?_
  --> X : ↥S → ℤ
  --> ⊢ ∫⁻ (xᵢ : ℤ), ∏ j_1 ∈ insert j S, w j_1 (update (updateFinset 0 S X) j xᵢ) ∂Measure.count ≤ C j * ∏ j ∈ S, w j (updateFinset 0 S X)
  generalize updateFinset (0 : ι → ℤ) S X = X
  --> X : ι → ℤ
  --> ⊢ ∫⁻ (xᵢ : ℤ), ∏ j_1 ∈ insert j S, w j_1 (update X j xᵢ) ∂Measure.count ≤ C j * ∏ j ∈ S, w j X
  grw [lintegral_count, ← hC j X, ← ENNReal.tsum_mul_right]
  --> ⊢ ∑' (a : ℤ), ∏ j_1 ∈ insert j S, w j_1 (update X j a) ≤ ∑' (i : ℤ), w j (update X j i) * ∏ j ∈ S, w j X
  exact ENNReal.tsum_le_tsum fun x => by rw [prod_insert hj, prod_congr rfl fun i hi => h i j (by grind) (hr i hi) X x]

def Causal (rank : ι → ℕ) (a : (ι → ℤ) → ι → ℝ) : Prop := ∀ i j, rank i ≤ rank j → ∀ X x, a (update X j x) i = a X i

theorem tsum_overlap_le {a : (ι → ℤ) → ι → ℝ} {β : ℝ} (ha : Causal rank a) (h0 : 0 ≤ β) (h1 : β ≤ 1 / 10) (Y : Matrix o ι ℝ) (c : ℝ) (y : ι → ℝ) :
    ∑' X : {X : ι → ℤ | ∑ i, (Y *ᵥ fun j => X j - a X j) i ^ 2 ≤ c}, ∏ j, overlap β (X.1 j - (a X j + y j)) ≤
      .ofReal (exp (41 * (Fintype.card ι * β) + c / 2) * bell (spread Y fun _ => 1 / 4)⁻¹ (Y *ᵥ y)) := by
  have P := spread_pos Y (s := fun _ => 1 / 4) (by simp)
  --> P : (spread Y fun x => 1 / 4).PosDef
  obtain ⟨z, hz⟩ : ∃ z, (spread Y fun _ => 1 / 4) *ᵥ z = -(Y *ᵥ y) :=
    ⟨_ *ᵥ -(Y *ᵥ y), by rw [mulVec_mulVec, mul_nonsing_inv _ (det_pos P).ne'.isUnit, one_mulVec]⟩
  --> z : o → ℝ;  hz : (spread Y fun x => 1 / 4) *ᵥ z = -(Y *ᵥ y)
  let w (j) (X : ι → ℤ) := overlap β (X j - (a X j + y j)) * .ofReal (exp ((z ᵥ* Y) j * (X j - (a X j + y j))))
  have key := tsum_prod_le (rank := rank) (w := w) (fun j X => le_of_eq_of_le (by simp only [w, ha j j le_rfl, update_self])
    (round_le h0 h1 (a X j + y j) ((z ᵥ* Y) j))) fun i j h hr X x => by simp only [w, ha i j hr, update_of_ne h]
  --> key : ∑' (X : ι → ℤ), ∏ j, w j X ≤ ∏ j, ENNReal.ofReal (rexp (41 * β + (z ᵥ* Y) j ^ 2 / 8))
  refine le_trans ?_ ((mul_le_mul_left key (.ofReal (exp (c / 2 + z ⬝ᵥ z / 2 + z ⬝ᵥ Y *ᵥ y)))).trans_eq ?_)
  --> ⊢ … ≤ (∑' (X : ι → ℤ), ∏ j, w j X) * ENNReal.ofReal (rexp (c / 2 + z ⬝ᵥ z / 2 + z ⬝ᵥ Y *ᵥ y))
  · rw [← ENNReal.tsum_mul_right]
    --> ⊢ … ≤ ∑' (i : ι → ℤ), (∏ j, w j i) * …
    refine (ENNReal.tsum_le_tsum fun ⟨X, (h : _ ≤ c)⟩ => ?_).trans (ENNReal.tsum_comp_le_tsum_of_injective Subtype.val_injective _)
    --> x✝ : ↑{X | ∑ i, (Y *ᵥ fun j => ↑(X j) - a X j) i ^ 2 ≤ c};  X : ι → ℤ
    --> h : ∑ i, (Y *ᵥ fun j => ↑(X j) - a X j) i ^ 2 ≤ c
    --> ⊢ ∏ j, overlap β (↑(↑⟨X, h⟩ j) - (a (↑⟨X, h⟩) j + y j)) ≤ (∏ j, w j ↑⟨X, h⟩) * …
    simp only [w, prod_mul_distrib, mul_assoc]
    --> ⊢ ∏ x, overlap β (↑(X x) - (a X x + y x)) ≤ (∏ x, overlap β (↑(X x) - (a X x + y x))) * ((∏ x, ENNReal.ofReal (rexp ((z ᵥ* Y) x * (↑(X x) - (a X x + y x))))) * …)
    refine le_mul_of_one_le_right' ?_
    --> ⊢ 1 ≤ (∏ x, ENNReal.ofReal (rexp ((z ᵥ* Y) x * (↑(X x) - (a X x + y x))))) * ENNReal.ofReal (rexp (c / 2 + z ⬝ᵥ z / 2 + z ⬝ᵥ Y *ᵥ y))
    rw [← ENNReal.ofReal_prod_of_nonneg fun _ _ => exp_nonneg _, ← ENNReal.ofReal_mul' (exp_nonneg _), ← exp_sum, ← exp_add,
      ENNReal.one_le_ofReal, one_le_exp_iff, dotProduct_mulVec]
    --> ⊢ 0 ≤ ∑ x, (z ᵥ* Y) x * (↑(X x) - (a X x + y x)) + (c / 2 + z ⬝ᵥ z / 2 + z ᵥ* Y ⬝ᵥ y)
    have b := sum_nonneg (s := univ) fun i _ => sq_nonneg (z i + (Y *ᵥ fun j => X j - a X j) i)
    --> b : 0 ≤ ∑ i, (z i + (Y *ᵥ fun j => ↑(X j) - a X j) i) ^ 2
    have e := dotProduct_mulVec z Y fun j => X j - a X j
    --> e : (z ⬝ᵥ Y *ᵥ fun j => ↑(X j) - a X j) = z ᵥ* Y ⬝ᵥ fun j => ↑(X j) - a X j
    simp only [add_sq, dotProduct, ← sq, ← sub_sub, mul_sub _ _ (y _), sum_sub_distrib, sum_add_distrib, mul_assoc, ← mul_sum] at b e ⊢
    --> b : 0 ≤ ∑ x, z x ^ 2 + 2 * ∑ i, z i * (Y *ᵥ fun j => ↑(X j) - a X j) i + ∑ x, (Y *ᵥ fun j => ↑(X j) - a X j) x ^ 2
    --> e : ∑ i, z i * (Y *ᵥ fun j => ↑(X j) - a X j) i = ∑ x, (z ᵥ* Y) x * (↑(X x) - a X x)
    --> ⊢ 0 ≤ ∑ x, (z ᵥ* Y) x * (↑(X x) - a X x) - ∑ x, (z ᵥ* Y) x * y x + (c / 2 + (∑ x, z x ^ 2) / 2 + ∑ i, (z ᵥ* Y) i * y i)
    linarith
  --> ⊢ (∏ j, ENNReal.ofReal (rexp (41 * β + (z ᵥ* Y) j ^ 2 / 8))) * ENNReal.ofReal (rexp (c / 2 + z ⬝ᵥ z / 2 + z ⬝ᵥ Y *ᵥ y)) = …
  · rw [← ENNReal.ofReal_prod_of_nonneg fun _ _ => exp_nonneg _, ← ENNReal.ofReal_mul' (exp_nonneg _), ← exp_sum, ← exp_add, bell,
      ← exp_add, ← neg_eq_iff_eq_neg.2 hz, mulVec_neg, mulVec_mulVec, nonsing_inv_mul _ (det_pos P).ne'.isUnit]
    --> ⊢ ENNReal.ofReal (rexp (∑ x, (41 * β + (z ᵥ* Y) x ^ 2 / 8) + (c / 2 + z ⬝ᵥ z / 2 + z ⬝ᵥ -((spread Y fun x => 1 / 4) *ᵥ z)))) = ENNReal.ofReal (rexp (41 * (↑(Fintype.card ι) * β) + c / 2 + -(-((spread Y fun x => 1 / 4) *ᵥ z) ⬝ᵥ -(1 *ᵥ z)) / 2))
    simp only [spread, ← smul_one_eq_diagonal, add_mulVec, ← mulVec_mulVec, smul_mulVec, one_mulVec, mulVec_transpose,
      dotProduct_neg, dotProduct_comm _ z, dotProduct_add, dotProduct_mulVec, dotProduct_smul]
    --> ⊢ ENNReal.ofReal (rexp (∑ x, (41 * β + (z ᵥ* Y) x ^ 2 / 8) + (c / 2 + z ⬝ᵥ z / 2 + -(z ⬝ᵥ z + (1 / 4) • (z ᵥ* Y ⬝ᵥ z ᵥ* Y))))) = ENNReal.ofReal (rexp (… + - - -(z ⬝ᵥ z + (1 / 4) • (z ᵥ* Y ⬝ᵥ z ᵥ* Y)) / 2))
    simp only [dotProduct, ← sq, sum_add_distrib, ← sum_div, smul_eq_mul, sum_const, card_univ, nsmul_eq_mul]
    --> ⊢ ENNReal.ofReal (rexp (↑(Fintype.card ι) * (41 * β) + (∑ i, (z ᵥ* Y) i ^ 2) / 8 + (c / 2 + (∑ x, z x ^ 2) / 2 + -(∑ x, z x ^ 2 + 1 / 4 * ∑ x, (z ᵥ* Y) x ^ 2)))) = ENNReal.ofReal (rexp (… + - - -(∑ x, z x ^ 2 + 1 / 4 * ∑ x, (z ᵥ* Y) x ^ 2) / 2))
    ring_nf

/-- If `X` comes from rounding `a X + y`, the image of its error is no more likely to be small than for Gaussians of variances `t`. -/
def Hides (y : Draw → ι → ℝ) (t : ι → ℝ) (b : ℝ) : Prop := ∀ rank a, Causal rank a → ∀ (Y : Matrix ι ι ℝ) c,
  law.real {d | ∃ X : ι → ℤ, ∑ i, (Y *ᵥ fun j => X j - a X j) i ^ 2 ≤ c ∧ ∀ j, a X j + y d j - X j ∈ Set.Icc 0 1} ≤
    exp (41 * b + c / 2) * (√(spread Y fun _ => 1 / 4).det / √(spread Y t).det)

theorem ae_randint : ∀ᵐ d ∂law, ∀ j (n : ℕ), 0 < n → n * uniform d j - randint d j n ∈ Set.Icc 0 1 := by
  refine ae_all_iff.2 fun j => ?_
  --> j : ℕ  ⊢ ∀ᵐ (a : Draw) ∂law, ∀ (n : ℕ), 0 < n → ↑n * uniform a j - ↑(randint a j n) ∈ Set.Icc 0 1
  filter_upwards [(law_uniform j).quasiMeasurePreserving.ae (Measure.ae_ne _ 1)] with d hd n hn
  --> d : Draw;  hd : uniform d j ≠ 1;  n : ℕ;  hn : 0 < n
  --> ⊢ ↑n * uniform d j - ↑(randint d j n) ∈ Set.Icc 0 1
  obtain ⟨a, b⟩ := uniform_mem d j
  --> a : 0 ≤ uniform d j;  b : uniform d j ≤ 1
  rw [randint, Nat.mod_eq_of_lt ((Nat.floor_lt' hn.ne').2 (mul_lt_of_lt_one_right (by positivity) (b.lt_of_ne hd)))]
  --> ⊢ ↑n * uniform d j - ↑⌊↑n * uniform d j⌋₊ ∈ Set.Icc 0 1
  exact ⟨sub_nonneg.2 (Nat.floor_le (by positivity)), (Nat.self_sub_floor_lt_one _).le⟩

omit [DecidableEq ι] in
theorem law_box {index : ι → ℕ} (hi : index.Injective) {M : ℝ} (hM : 0 < M) (h a b : ι → ℝ) :
    law {d | ∀ j, M * uniform d (index j) - h j ∈ Set.Icc (a j) (b j)} ≤ .ofReal (M⁻¹ ^ Fintype.card ι) * ∏ j, .ofReal (b j - a j) := by
  have m (j) : MeasurableSet ((M * ·) ⁻¹' ((· - h j) ⁻¹' Set.Icc (a j) (b j))) := by simp [hM]
  rw [Set.ofPred_forall, ENNReal.ofReal_pow (by positivity), ← card_univ, pow_card_mul_prod]
  --> ⊢ law (⋂ i, {x | M * uniform x (index i) - h i ∈ Set.Icc (a i) (b i)}) ≤ ∏ a_1, ENNReal.ofReal M⁻¹ * ENNReal.ofReal (b a_1 - a a_1)
  refine ((indep_uniform.precomp hi).meas_iInter fun j => ⟨_, m j, rfl⟩).trans_le (prod_le_prod' fun j _ => ?_)
  --> j : ι;  x✝ : j ∈ univ
  --> ⊢ law ((fun d => uniform d (index j)) ⁻¹' (fun x => M * x) ⁻¹' (fun x => x - h j) ⁻¹' Set.Icc (a j) (b j)) ≤ ENNReal.ofReal M⁻¹ * ENNReal.ofReal (b j - a j)
  refine ((law_uniform _).measure_preimage (m j).nullMeasurableSet).trans_le ((Measure.restrict_apply_le ..).trans_eq ?_)
  --> ⊢ ℙ ((fun x => M * x) ⁻¹' …) = …
  simp [hM, ← sub_div, ENNReal.ofReal_div_of_pos, ENNReal.div_eq_inv_mul]

/-- The top digits of some random integers give the noise, and the rest of the first gives the dither. -/
theorem hides {index count : ι → ℕ} {F M : ℕ} {value : ι → ℕ → ℝ} {t : ι → ℝ} (hi : index.Injective) (hc : ∀ j, count j < 64) (hF : 10 ≤ F) (hM : 0 < M)
    (hf : ∀ j, Smooth (amplitude M (value j) · ^ (count j + 1)) (t j)) (mean : ι → ℝ) :
    Hides (fun d j => ∑ l : Fin (count j + 1), value j (randint d (64 * index j + l) (F * M) / F) - mean j + (randint d (64 * index j) (F * M) % F : ℕ) / F)
      t (Fintype.card ι / F) := by
  intro rank a ha Y c
  --> rank : ι → ℕ;  a : (ι → ℤ) → ι → ℝ;  ha : Causal rank a;  Y : Matrix ι ι ℝ;  c : ℝ
  --> ⊢ law.real {d | ∃ X, ∑ i, (Y *ᵥ fun j => ↑(X j) - a X j) i ^ 2 ≤ c ∧ ∀ (j : ι), a X j + … d j - ↑(X j) ∈ Set.Icc 0 1} ≤ rexp (41 * (↑(Fintype.card ι) / ↑F) + c / 2) * (√(spread Y fun x => 1 / 4).det / √(spread Y t).det)
  let K := Σ j, Fin (count j + 1)
  let y (h : K → Fin M) (j) := ∑ l, value j (h ⟨j, l⟩) - mean j
  have inj : Injective fun k : K => 64 * index k.1 + k.2 := by
    intro ⟨i, k⟩ ⟨j, l⟩ (e : 64 * index i + k = 64 * index j + l)
    --> i : ι;  k : Fin (count i + 1);  j : ι;  l : Fin (count j + 1)
    --> e : 64 * index i + ↑k = 64 * index j + ↑l  ⊢ ⟨i, k⟩ = ⟨j, l⟩
    obtain ⟨a, b⟩ := And.intro (hc i) (hc j)
    --> ha : Causal rank a✝;  a : count i < 64;  b : count j < 64
    obtain rfl : i = j := hi (by omega)
    --> ⊢ ⟨i, k⟩ = ⟨i, l⟩
    rw [show k = l by omega]
  have box (h : K → Fin M) (x : ι → ℝ) := law_box inj (Nat.cast_pos.2 hM) (h ·) (fun k => Fin.cases (max (x k.1) 0) 0 k.2)
    fun k => Fin.cases (min (x k.1 + 1 + (F : ℝ)⁻¹) 1) 1 k.2
  --> box : ∀ (h : K → Fin M) (x : ι → ℝ), law {d | ∀ (j : K), ↑M * uniform d (64 * index j.fst + ↑j.snd) - ↑↑(h j) ∈ Set.Icc (Fin.cases (max (x j.fst) 0) 0 j.snd) (Fin.cases (min (x j.fst + 1 + (↑F)⁻¹) 1) 1 j.snd)} ≤ ENNReal.ofReal ((↑M)⁻¹ ^ Fintype.card K) * ∏ j, ENNReal.ofReal (Fin.cases (min (x j.fst + 1 + (↑F)⁻¹) 1) 1 j.snd - Fin.cases (max (x j.fst) 0) 0 j.snd)
  simp only [K, Fintype.prod_sigma, Fin.prod_univ_succ, Fin.cases_zero, Fin.cases_succ, ← overlap.eq_1, Pi.one_apply, Pi.zero_apply, sub_zero,
    ENNReal.ofReal_one, prod_const_one, mul_one] at box
  --> box : ∀ (h : (j : ι) × Fin (count j + 1) → Fin M) (x : ι → ℝ), law {d | ∀ (j : (j : ι) × Fin (count j + 1)), …} ≤ ENNReal.ofReal ((↑M)⁻¹ ^ Fintype.card ((j : ι) × Fin (count j + 1))) * ∏ x_1, overlap (↑F)⁻¹ (x x_1)
  refine ENNReal.toReal_le_of_le_ofReal (by positivity) ?_
  --> ⊢ law … ≤ ENNReal.ofReal (… * …)
  grw [← laplace Y hf ((M : ℝ)⁻¹ ^ Fintype.card K) y, mul_sum, ENNReal.ofReal_sum_of_nonneg fun _ _ => by unfold bell; /-> x✝¹ : K → Fin M;  x✝ : x✝¹ ∈ univ  ⊢ 0 ≤ … * ((↑M)⁻¹ ^ Fintype.card K * rexp (-(Y *ᵥ y x✝¹ ⬝ᵥ (spread Y fun x => 1 / 4)⁻¹ *ᵥ Y *ᵥ y x✝¹) / 2)) -/ positivity]
  swap
  --> ⊢ ∀ (u : ι → ℝ), ‖∑ h, ↑((↑M)⁻¹ ^ Fintype.card K) * Complex.exp (↑(u ⬝ᵥ y h) * Complex.I)‖ = ∏ j, amplitude M (value j) (u j) ^ (count j + 1)
  · intro u
    --> u : ι → ℝ
    have e := congrArg norm (Fintype.prod_sum fun (k : K) (h : Fin M) => Complex.exp ((u k.1 * value k.1 h : ℝ) * .I))
    --> e : ‖∏ i, ∑ j, Complex.exp (↑(u i.fst * value i.fst ↑j) * Complex.I)‖ = ‖∑ x, ∏ i, Complex.exp (↑(u i.fst * value i.fst ↑(x i)) * Complex.I)‖
    simp only [← mul_sum, dotProduct, y, mul_sub, sum_sub_distrib, Complex.ofReal_sub, sub_mul, Complex.exp_sub, ← sum_div, norm_mul, norm_div,
      Complex.norm_exp_ofReal_mul_I, div_one]
    --> ⊢ ‖↑((↑M)⁻¹ ^ Fintype.card K)‖ * ‖∑ i, Complex.exp (↑(∑ x, u x * ∑ l, value x ↑(i ⟨x, l⟩)) * Complex.I)‖ = …
    simp only [K, Fintype.prod_sigma, norm_prod, Fin.prod_const] at e
    --> e : ∏ b, ‖(∑ x, Complex.exp (↑(u b * value b ↑x) * Complex.I)) ^ (count b + 1)‖ = ‖∑ x, ∏ x_1, ∏ x_2, Complex.exp (↑(u x_1 * value x_1 ↑(x ⟨x_1, x_2⟩)) * Complex.I)‖
    simp only [K, mul_sum, Complex.ofReal_sum, sum_mul, Complex.exp_sum, ← e, amplitude, div_eq_inv_mul, mul_pow, prod_mul_distrib, prod_pow_eq_pow_sum]
    --> ⊢ ‖↑((↑M)⁻¹ ^ Fintype.card ((j : ι) × Fin (count j + 1)))‖ * ∏ b, ‖(∑ x, Complex.exp (↑(u b * value b ↑x) * Complex.I)) ^ (count b + 1)‖ = ((↑M)⁻¹ ^ ∑ i, (count i + 1)) * ∏ x, ‖∑ h ∈ range M, Complex.exp (↑(u x * value x h) * Complex.I)‖ ^ (count x + 1)
    simp [sum_range]
  --> ⊢ … ≤ ∑ i, ENNReal.ofReal (… * ((↑M)⁻¹ ^ Fintype.card K * bell (spread Y fun x => 1 / 4)⁻¹ (Y *ᵥ y i)))
  simp (disch := positivity) only [mul_left_comm (exp _), ENNReal.ofReal_mul (p := _ ^ _)]
  --> ⊢ law {d | ∃ X, … ∧ ∀ (j : ι), a X j + (… + …) - ↑(X j) ∈ Set.Icc 0 1} ≤ ∑ x, ENNReal.ofReal ((↑M)⁻¹ ^ Fintype.card K) * ENNReal.ofReal (… * bell (spread Y fun x => 1 / 4)⁻¹ (Y *ᵥ y x))
  refine le_trans (measure_mono_ae ?_) ((measure_iUnion_fintype_le law _).trans (sum_le_sum fun h _ => ((measure_iUnion_le _).trans
    (ENNReal.tsum_le_tsum fun X => box h _)).trans (ENNReal.tsum_mul_left.trans_le (mul_le_mul_right
    (tsum_overlap_le (β := (F : ℝ)⁻¹) ha (by positivity) (by grw [← hF]; norm_num) Y c (y h)) _))))
  --> ⊢ … ≤ᵐ[law] ⋃ i, ⋃ i_1, {d | ∀ (j : (j : ι) × Fin (count j + 1)), ↑M * uniform d (64 * index j.fst + ↑j.snd) - ↑↑(i j) ∈ Set.Icc (Fin.cases (max (↑(↑i_1 j.fst) - (a (↑i_1) j.fst + y i j.fst)) 0) 0 j.snd) (Fin.cases (min (↑(↑i_1 j.fst) - (a (↑i_1) j.fst + y i j.fst) + 1 + (↑F)⁻¹) 1) 1 j.snd)}
  filter_upwards [ae_randint] with d hd ⟨X, small, H⟩
  --> d : Draw;  hd : ∀ (j n : ℕ), 0 < n → ↑n * uniform d j - ↑(randint d j n) ∈ Set.Icc 0 1;  X : ι → ℤ
  --> small : ∑ i, (Y *ᵥ fun j => ↑(X j) - a X j) i ^ 2 ≤ c
  --> H : ∀ (j : ι), a X j + (∑ l, value j (randint d (64 * index j + ↑l) (F * M) / F) - mean j + ↑(randint d (64 * index j) (F * M) % F) / ↑F) - ↑(X j) ∈ Set.Icc 0 1
  --> ⊢ (⋃ (i : K → Fin M) (i_1 : ↑{X | …}), …) d
  have F0 : 0 < F := by omega
  refine Set.mem_iUnion₂.2 ⟨fun k => ⟨_, Nat.div_lt_of_lt_mul (randint_lt d (64 * index k.1 + k.2) (mul_pos F0 hM))⟩, ⟨X, small⟩, fun ⟨j, l⟩ => ?_⟩
  --> x✝ : (j : ι) × Fin (count j + 1);  j : ι;  l : Fin (count j + 1)  ⊢ (long)
  have split (i) : let r := randint d i (F * M); let x : ℝ := (r % F : ℕ) / F
      0 ≤ x ∧ x + (F : ℝ)⁻¹ ≤ 1 ∧ M * uniform d i - (r / F : ℕ) ∈ Set.Icc x (x + (F : ℝ)⁻¹) := by
    obtain ⟨⟨a, b⟩, c, e⟩ := And.intro (hd i _ (mul_pos F0 hM)) (And.intro (Nat.add_one_le_of_lt ((randint d i (F * M)).mod_lt F0)) ((randint d i (F * M)).div_add_mod F))
    --> ha : Causal rank a✝;  small : ∑ i, (Y *ᵥ fun j => ↑(X j) - a✝ X j) i ^ 2 ≤ c✝
    --> H : ∀ (j : ι), a✝ X j + … - ↑(X j) ∈ Set.Icc 0 1
    --> a : 0 ≤ ↑(F * M) * uniform d i - ↑(randint d i (F * M))
    --> b : ↑(F * M) * uniform d i - ↑(randint d i (F * M)) ≤ 1;  c : randint d i (F * M) % F + 1 ≤ F
    --> e : F * (randint d i (F * M) / F) + randint d i (F * M) % F = randint d i (F * M)
    simp only [← Nat.cast_le (α := ℝ), ← Nat.cast_inj (R := ℝ), Nat.cast_add, Nat.cast_mul, Nat.cast_one] at a b c e
    --> a : 0 ≤ ↑F * ↑M * uniform d i - ↑(randint d i (F * M))
    --> b : ↑F * ↑M * uniform d i - ↑(randint d i (F * M)) ≤ 1;  c : ↑(randint d i (F * M) % F) + 1 ≤ ↑F
    --> e : ↑F * ↑(randint d i (F * M) / F) + ↑(randint d i (F * M) % F) = ↑(randint d i (F * M))
    refine ⟨by positivity, ?_, ?_, ?_⟩ <;> field_simp <;> linarith
  obtain ⟨⟨_, _⟩, _, _, _, _⟩ := And.intro (H j) (split (64 * index j + l))
  --> left✝³ : 0 ≤ a X j + (∑ l, value j (randint d (64 * index j + ↑l) (F * M) / F) - mean j + ↑(randint d (64 * index j) (F * M) % F) / ↑F) - ↑(X j)
  --> right✝¹ : a X j + (∑ l, value j (randint d (64 * index j + ↑l) (F * M) / F) - mean j + ↑(randint d (64 * index j) (F * M) % F) / ↑F) - ↑(X j) ≤ 1
  --> left✝² : 0 ≤ ↑(randint d (64 * index j + ↑l) (F * M) % F) / ↑F
  --> left✝¹ : ↑(randint d (64 * index j + ↑l) (F * M) % F) / ↑F + (↑F)⁻¹ ≤ 1
  --> left✝ : ↑(randint d (64 * index j + ↑l) (F * M) % F) / ↑F ≤ ↑M * uniform d (64 * index j + ↑l) - ↑(randint d (64 * index j + ↑l) (F * M) / F)
  --> right✝ : ↑M * uniform d (64 * index j + ↑l) - ↑(randint d (64 * index j + ↑l) (F * M) / F) ≤ ↑(randint d (64 * index j + ↑l) (F * M) % F) / ↑F + (↑F)⁻¹
  --> ⊢ (long)
  cases l using Fin.cases <;> simp only [Fin.cases_zero, Fin.cases_succ, Set.mem_Icc, max_le_iff, le_min_iff, y, Fin.val_zero, add_zero, Pi.one_apply, Pi.zero_apply] at * <;>
    and_intros <;> linarith

omit [Fintype ι] [DecidableEq ι] in
theorem causal_zero {a : (ι → ℝ) → ι → ℝ} (ha : ∀ x i, (∀ j, rank j < rank i → x j = 0) → a x i = 0) (x : ι → ℝ) (i : ι) :
    (∀ j, rank j ≤ rank i → x j - a x j = 0) → x i = 0 := by
  induction i using (measure rank).wf.induction with | _ i ih
  --> ih : ∀ (y : ι), WellFoundedRelation.rel y i → (∀ (j : ι), rank j ≤ rank y → x j - a x j = 0) → x y = 0
  exact fun h => (sub_eq_zero.1 (h i le_rfl)).trans (ha x i fun j hj => ih j hj fun k hk => h k (by omega))

omit [Fintype ι] [DecidableEq ι] in
theorem eq_zero_of_causal {a : (ι → ℝ) →ₗ[ℝ] ι → ℝ} (ha : ∀ x i, (∀ j, rank j < rank i → x j = 0) → a x i = 0) (x : ι → ℝ)
    (h : x - a x = 0) : x = 0 := funext fun i => causal_zero ha x i fun j _ => congrFun h j

theorem causal_inverse {a : (ι → ℝ) →ₗ[ℝ] ι → ℝ} (ha : ∀ x i, (∀ j, rank j < rank i → x j = 0) → a x i = 0) :
    ∃ B, ∀ x, B *ᵥ (x - a x) = x ∧ B *ᵥ x - a (B *ᵥ x) = x := by
  have e (x) : x - a x = (1 - a).toMatrix' *ᵥ x := (LinearMap.toMatrix'_mulVec (1 - a) x).symm
  obtain ⟨B, b, c⟩ := isUnit_iff_exists.1 (Lite.isUnit_of_injective ((injective_iff_map_eq_zero (mulVecLin _)).2
    fun x h => eq_zero_of_causal ha x ((e x).trans h)))
  --> B : Matrix ι ι ℝ;  b : LinearMap.toMatrix' (1 - a) * B = 1;  c : B * LinearMap.toMatrix' (1 - a) = 1
  exact ⟨B, fun x => by simp only [↓e, mulVec_mulVec, b, c, one_mulVec, and_self]⟩

def Rounds (noisy : Bool) (a y x : ℝ) : Prop := if noisy then x = ⌊x⌋ ∧ a + y - x ∈ Set.Icc 0 1 else x = a

/-- The `Z i` are exact runs of a linear computation, whose inputs the noise covers, and whose outputs are orthogonal. -/
theorem Hides.sum_log_le {κ : Type} [Fintype κ] [DecidableEq κ] {y : Draw → ι → ℝ} {t b} (h : Hides y t b) (noisy : ι → Bool) (c : ℝ)
    {a out : (ι → ℝ) → ι → ℝ} (la : IsLinearMap ℝ a) (lo : IsLinearMap ℝ out) (ha : ∀ x i, (∀ j, rank j < rank i → x j = 0) → a x i = 0)
    (Z : κ → ι → ℝ) {f g : κ → ℝ} {cap p : ℝ} (hc : 0 < cap) (hp : 0 < p) (hg : ∀ i, 0 ≤ g i ∧ g i ≤ f i ∧ g i ≤ cap)
    (hf : ∀ i j, out (Z i) ⬝ᵥ out (Z j) = diagonal f i j) (hn : ∀ i j, ¬noisy j → Z i j - a (Z i) j = 0)
    (hZ : ∀ u, ∑ i, ((Z i - a (Z i)) ⬝ᵥ u) ^ 2 ≤ ∑ j, (t j - 1 / 4 - cap / 4) * u j ^ 2)
    (L : p ≤ law.real {d | ∃ x, ∑ i, out x i ^ 2 ≤ c ∧ ∀ j, Rounds (noisy j) (a x j) (y d j) (x j)}) :
    ∑ i, log (1 + g i) ≤ c + (82 * b - 2 * log p) := by
  obtain ⟨D, hD⟩ : ∃ D : Matrix ι ι ℝ, ∀ x j, (D *ᵥ x) j = if noisy j then x j else 0 := ⟨diagonal (if noisy · then 1 else 0), by simp [mulVec_diagonal]⟩
  obtain ⟨B, hB⟩ := causal_inverse (a := la.mk') ha
  --> B : Matrix ι ι ℝ
  --> hB : ∀ (x : ι → ℝ), B *ᵥ (x - (IsLinearMap.mk' a la) x) = x ∧ B *ᵥ x - (IsLinearMap.mk' a la) (B *ᵥ x) = x
  obtain ⟨C, hC⟩ := causal_inverse (rank := rank) (a := la.mk' - D.mulVecLin ∘ₗ la.mk') fun x i h => by simp [hD, ha x i h]
  --> C : Matrix ι ι ℝ
  --> hC : ∀ (x : ι → ℝ), C *ᵥ (x - (IsLinearMap.mk' a la - D.mulVecLin ∘ₗ IsLinearMap.mk' a la) x) = x ∧ C *ᵥ x - (IsLinearMap.mk' a la - D.mulVecLin ∘ₗ IsLinearMap.mk' a la) (C *ᵥ x) = x
  obtain ⟨Y, hY⟩ : ∃ Y : Matrix ι ι ℝ, ∀ u x, D *ᵥ u = x - a x → Y *ᵥ u = out x :=
    ⟨lo.mk'.toMatrix' * B * D, fun u x h => by simpa [← mulVec_mulVec, h] using congrArg out (hB x).1⟩
  have e (i) := hY (Z i - a (Z i)) (Z i) (funext fun j => (hD ..).trans (ite_eq_left_iff.2 fun h => (hn i j h).symm))
  --> e : ∀ (i : κ), Y *ᵥ (Z i - a (Z i)) = out (Z i)
  replace L := L.trans <| le_trans (measureReal_mono fun d ⟨x, small, H⟩ => by
    --> d : Draw
    --> x✝ : d ∈ {d | ∃ x, ∑ i, out x i ^ 2 ≤ c ∧ ∀ (j : ι), Rounds (noisy j) (a x j) (y d j) (x j)}
    --> x : ι → ℝ;  small : ∑ i, out x i ^ 2 ≤ c;  H : ∀ (j : ι), Rounds (noisy j) (a x j) (y d j) (x j)
    --> ⊢ d ∈ {d | ∃ X, ∑ i, (Y *ᵥ fun j => ↑(X j) - a (C *ᵥ D *ᵥ fun x => ↑(X x)) j) i ^ 2 ≤ c ∧ ∀ (j : ι), a (C *ᵥ D *ᵥ fun x => ↑(X x)) j + y d j - ↑(X j) ∈ Set.Icc 0 1}
    let X (j) := ⌊if noisy j then x j else a x j + y d j⌋
    have e : C *ᵥ D *ᵥ (X ·) = x := .trans (congrArg _ (funext fun j => by have := H j; simp [hD, X]; grind [Rounds])) (hC x).1
    refine ⟨X, ?_, fun j => ?_⟩ <;> simp only [e]
    --> ⊢ ∑ x_1, (Y *ᵥ fun j => ↑(X j) - a x j) x_1 ^ 2 ≤ c
    · rwa [hY _ x (funext fun j => by have := H j; simp [hD, X]; /-> j : ι;  this : Rounds (noisy j) (a x j) (y d j) (x j)  ⊢ (if noisy j = true then ↑⌊if noisy j = true then x j else a x j + y d j⌋ - a x j else 0) = x j - a x j -/ grind [Rounds])]
    --> j : ι  ⊢ a x j + y d j - ↑(X j) ∈ Set.Icc 0 1
    have := And.intro (H j) (And.intro (Int.floor_le (a x j + y d j)) (Int.lt_floor_add_one (a x j + y d j)))
    --> this : Rounds (noisy j) (a x j) (y d j) (x j) ∧ ↑⌊a x j + y d j⌋ ≤ a x j + y d j ∧ a x j + y d j < ↑⌊a x j + y d j⌋ + 1
    clear * - this
    grind [Rounds]) <| h rank (fun X => a (C *ᵥ D *ᵥ (X ·))) (fun i j hr X x => by
    --> i j : ι;  hr : rank i ≤ rank j;  X : ι → ℤ;  x : ℤ
    --> ⊢ (fun X => a (C *ᵥ D *ᵥ fun x => ↑(X x))) (update X j x) i = (fun X => a (C *ᵥ D *ᵥ fun x => ↑(X x))) X i
    rw [← sub_eq_zero, ← Pi.sub_apply, ← la.map_sub, ← mulVec_sub]
    --> ⊢ a (C *ᵥ ((D *ᵥ fun x_1 => ↑(update X j x x_1)) - D *ᵥ fun x => ↑(X x))) i = 0
    exact ha _ i fun k hk => causal_zero (rank := rank) (a := fun x => a x - D *ᵥ a x) (fun x i h => by simp [hD, ha x i h]) _ k
      fun l hl => (congrFun (hC _).2 l).trans (by simp [hD, show l ≠ j by rintro rfl; omega])) Y c
  --> L : p ≤ rexp (41 * b + c / 2) * (√(spread Y fun x => 1 / 4).det / √(spread Y t).det)
  have d := det_ratio Y (s := t - fun _ => 1 / 4) (of fun i => Z i - a (Z i))ᵀ hc (Matrix.ext fun i j => by rw [← hf, ← e, ← e]; rfl) hg
    (.of_dotProduct_mulVec_nonneg ((isHermitian_diagonal _).sub (isHermitian_mul_conjTranspose_self _)) fun u => by
      --> u : ι → ℝ
      --> ⊢ 0 ≤ star u ⬝ᵥ ((diagonal fun x => (t - fun x => 1 / 4) x - cap / 4) - (of fun i => Z i - a (Z i))ᵀ * (of fun i => Z i - a (Z i))ᵀᵀ) *ᵥ u
      rw [star_trivial, sub_mulVec, dotProduct_sub, sub_nonneg, ← mulVec_mulVec, dotProduct_mulVec, vecMul_transpose,
        dotProduct_comm u, funext (mulVec_diagonal _ u)]
      --> ⊢ (of fun i => Z i - a (Z i)) *ᵥ u ⬝ᵥ (of fun i => Z i - a (Z i))ᵀᵀ *ᵥ u ≤ (fun x => ((t - fun x => 1 / 4) x - cap / 4) * u x) ⬝ᵥ u
      simp only [sq, ← mul_assoc] at hZ
      --> hZ : ∀ (u : ι → ℝ), ∑ x, (Z x - a (Z x)) ⬝ᵥ u * (Z x - a (Z x)) ⬝ᵥ u ≤ ∑ x, (t x - 1 / 4 - cap / 4) * u x * u x
      exact hZ u)
  --> d : (∏ i, (1 + g i)) * (spread Y fun x => 1 / 4).det ≤ (spread Y ((fun x => 1 / 4) + (t - fun x => 1 / 4))).det
  have P := det_pos (spread_pos Y (s := fun _ => 1 / 4) (by simp))
  --> P : 0 < (spread Y fun x => 1 / 4).det
  have pos (i) : 0 < 1 + g i := by grind
  have := prod_pos (s := univ) fun i _ => pos i
  --> this : 0 < ∏ i, (1 + g i)
  rw [add_sub_cancel] at d
  --> d : (∏ i, (1 + g i)) * (spread Y fun x => 1 / 4).det ≤ (spread Y t).det
  grw [← d, sqrt_mul this.le, div_mul_cancel_right₀ (by positivity)] at L
  --> L : p ≤ rexp (41 * b + c / 2) * (√(∏ i, (1 + g i)))⁻¹
  replace L := log_le_log hp L
  --> L : log p ≤ log (rexp (41 * b + c / 2) * (√(∏ i, (1 + g i)))⁻¹)
  rw [log_mul (exp_ne_zero _) (by positivity), log_exp, log_inv, log_sqrt this.le, log_prod fun i _ => (pos i).ne'] at L
  --> L : log p ≤ 41 * b + c / 2 + -((∑ i, log (1 + g i)) / 2)
  linarith

end Prb
end

section -- Prb.Tuning
/-! From bounds on some sums `∑ log (1 + f λ)` to bounds on the largest `λ` and on `∑ λ`. -/

namespace Prb

open Finset Real

noncomputable section

/-- The statistic of pass `s` is at most `limit s`, on average over the chains. Each of the `rules` weights these by `θ`. -/
structure Tuning where
  (chains passes rules steps : ℕ)
  (root limit share : ℕ → ℝ)
  θ : ℕ → ℕ → ℝ
  (cap top total slack : ℝ)

namespace Tuning

variable (T : Tuning)

def poly (n : ℕ) (x : ℝ) : ℝ := ∏ j ∈ range n, (x - T.root j)

def signal (t : ℕ) (x y : ℝ) : ℝ := min T.cap
  (∑ s ∈ range T.passes, T.θ t s * (if s % 2 = 0 then x else 1) * ∏ j ∈ range ((s + 1) / 2), max (y - T.root j) 0 ^ 2)

def budget (t : ℕ) : ℝ := ∑ s ∈ range T.passes, T.θ t s * T.limit s + T.slack / T.chains

def point (n : ℕ) : ℝ := T.top * (n / T.steps) ^ 3

structure Ok : Prop where
  cap : 0 < T.cap
  top : 0 ≤ T.top
  chains : 0 < T.chains
  rules : 0 < T.rules
  steps : 0 < T.steps
  θ : ∀ t < T.rules, ∀ s < T.passes, 0 ≤ T.θ t s
  share : ∀ t < T.rules, 0 ≤ T.share t
  large : T.budget 0 < log (1 + T.signal 0 T.top T.top)
  grid : ∀ n < T.steps, T.point (n + 1) ≤ ∑ t ∈ range T.rules, T.share t * log (1 + T.signal t (T.point (n + 1)) (T.point n))
  total : ∑ t ∈ range T.rules, T.share t * T.budget t ≤ T.total

variable {T} (h : T.Ok) {t : ℕ} {x y z c : ℝ}
include h

theorem Ok.signal_nonneg (ht : t < T.rules) (hx : 0 ≤ x) (y : ℝ) : 0 ≤ T.signal t x y :=
  le_min h.cap.le (sum_nonneg fun s hs => by have := h.θ t ht s (mem_range.1 hs); /-> this : 0 ≤ T.θ t s  ⊢ 0 ≤ (T.θ t s * if s % 2 = 0 then x else 1) * ∏ j ∈ range ((s + 1) / 2), max (y - T.root j) 0 ^ 2 -/ positivity)

theorem Ok.signal_le (ht : t < T.rules) (hx : 0 ≤ x) :
    T.signal t x x ≤ ∑ s ∈ range T.passes, T.θ t s * (if s % 2 = 0 then x else 1) * T.poly ((s + 1) / 2) x ^ 2 := by
  refine min_le_of_right_le (sum_le_sum fun s hs => ?_)
  --> s : ℕ;  hs : s ∈ range T.passes
  --> ⊢ … * ∏ j ∈ range ((s + 1) / 2), max (x - T.root j) 0 ^ 2 ≤ (T.θ t s * if s % 2 = 0 then x else 1) * T.poly ((s + 1) / 2) x ^ 2
  have := h.θ t ht s (mem_range.1 hs)
  --> this : 0 ≤ T.θ t s
  rw [poly, ← sq_abs, abs_prod, ← prod_pow]
  --> ⊢ … ≤ … * ∏ x_1 ∈ range ((s + 1) / 2), |x - T.root x_1| ^ 2
  gcongr
  --> j : ℕ;  a✝ : j ∈ range ((s + 1) / 2)  ⊢ max (x - T.root j) 0 ≤ |x - T.root j|
  exact max_le (le_abs_self _) (abs_nonneg _)

theorem Ok.log_le (ht : t < T.rules) (hx : 0 ≤ x) (c0 : 0 ≤ c) (c1 : c ≤ 1) (hz : c * x ≤ z) (hy : y ≤ z) :
    c * log (1 + T.signal t x y) ≤ log (1 + T.signal t z z) := by
  have := h.signal_nonneg ht hx y
  --> this : 0 ≤ T.signal t x y
  rw [← log_rpow (by positivity)]
  --> ⊢ log ((1 + T.signal t x y) ^ c) ≤ log (1 + T.signal t z z)
  refine log_le_log (by positivity) ((rpow_one_add_le_one_add_mul_self (by linarith) c0 c1).trans (add_le_add_right ?_ _))
  --> ⊢ c * T.signal t x y ≤ T.signal t z z
  rw [signal, mul_min_of_nonneg _ _ c0, mul_sum]
  --> ⊢ min (c * T.cap) (∑ i ∈ range T.passes, c * ((T.θ t i * if i % 2 = 0 then x else 1) * ∏ j ∈ range ((i + 1) / 2), max (y - T.root j) 0 ^ 2)) ≤ T.signal t z z
  refine min_le_min (mul_le_of_le_one_left h.cap.le c1) (sum_le_sum fun s hs => ?_)
  --> s : ℕ;  hs : s ∈ range T.passes
  --> ⊢ c * ((T.θ t s * if s % 2 = 0 then x else 1) * ∏ j ∈ range ((s + 1) / 2), max (y - T.root j) 0 ^ 2) ≤ (T.θ t s * if s % 2 = 0 then z else 1) * ∏ j ∈ range ((s + 1) / 2), max (z - T.root j) 0 ^ 2
  have := h.θ t ht s (mem_range.1 hs)
  --> this : 0 ≤ T.θ t s
  have := (mul_nonneg c0 hx).trans hz
  --> this : 0 ≤ z
  rw [← mul_assoc, mul_left_comm c]
  --> ⊢ T.θ t s * (c * if s % 2 = 0 then x else 1) * … ≤ …
  gcongr
  --> ⊢ (c * if s % 2 = 0 then x else 1) ≤ if s % 2 = 0 then z else 1
  split_ifs <;> simpa

theorem Ok.le_sum (hx : 0 < x) (n : ℕ) (hn : n ≤ T.steps) (le : x ≤ T.point n) :
    x ≤ ∑ t ∈ range T.rules, T.share t * log (1 + T.signal t x x) := by
  induction n with | zero => simp [point, hx.not_ge] at le | succ n ih
  --> ih : n ≤ T.steps → x ≤ T.point n → x ≤ ∑ t ∈ range T.rules, T.share t * log (1 + T.signal t x x)
  --> hn : n + 1 ≤ T.steps;  le : x ≤ T.point (n + 1)
  obtain lo | lo := le_total x (T.point n)
  --> lo : x ≤ T.point n
  · exact ih (by omega) lo
  --> lo : T.point n ≤ x
  have p := hx.trans_le le
  --> p : 0 < T.point (n + 1)
  refine (div_mul_cancel₀ x p.ne').ge.trans ((mul_le_mul_of_nonneg_left (h.grid n hn) (by positivity)).trans ?_)
  --> ⊢ x / T.point (n + 1) * ∑ t ∈ range T.rules, T.share t * log (1 + T.signal t (T.point (n + 1)) (T.point n)) ≤ …
  rw [mul_sum]
  --> ⊢ ∑ i ∈ range T.rules, x / T.point (n + 1) * (T.share i * log (1 + T.signal i (T.point (n + 1)) (T.point n))) ≤ …
  refine sum_le_sum fun t ht => ?_
  --> t : ℕ;  ht : t ∈ range T.rules
  --> ⊢ x / T.point (n + 1) * (T.share t * log (1 + T.signal t (T.point (n + 1)) (T.point n))) ≤ …
  rw [mem_range] at ht
  --> ht : t < T.rules
  grw [mul_left_comm, h.log_le ht p.le (by positivity) (div_le_one_of_le₀ le p.le) (div_mul_cancel₀ x p.ne').le lo]
  --> ⊢ 0 ≤ T.share t
  exact h.share t ht

theorem Ok.bounds {κ : Type} [Fintype κ] {l : κ → ℝ} (hl : ∀ i, 0 < l i)
    (H : ∀ t < T.rules, ∑ i, log (1 + T.signal t (l i) (l i)) ≤ T.budget t) : (∀ i, l i ≤ T.top) ∧ ∑ i, l i ≤ T.total := by
  have top (i) : l i ≤ T.top := le_of_not_ge fun le => h.large.not_ge <| by
    --> i : κ;  le : T.top ≤ l i  ⊢ log (1 + T.signal 0 T.top T.top) ≤ T.budget 0
    grw [← H 0 h.rules, ← one_mul (log _), h.log_le h.rules h.top zero_le_one le_rfl (by simpa) le]
    --> ⊢ log (1 + T.signal 0 (l i) (l i)) ≤ ∑ i, log (1 + T.signal 0 (l i) (l i))
    exact single_le_sum (fun i _ => log_nonneg (le_add_of_nonneg_right (h.signal_nonneg h.rules (hl i).le (l i)))) (mem_univ i)
  refine ⟨top, (sum_le_sum fun i _ => h.le_sum (hl i) _ le_rfl (by simp [point, h.steps.ne', top])).trans ?_⟩
  --> ⊢ ∑ i, ∑ t ∈ range T.rules, T.share t * log (1 + T.signal t (l i) (l i)) ≤ T.total
  grw [sum_comm, ← h.total]
  --> ⊢ ∑ y ∈ range T.rules, ∑ x, T.share y * log (1 + T.signal y (l x) (l x)) ≤ ∑ t ∈ range T.rules, T.share t * T.budget t
  exact sum_le_sum fun t ht => (mul_sum ..).ge.trans (mul_le_mul_of_nonneg_left (H t (mem_range.1 ht)) (h.share t (mem_range.1 ht)))

end Tuning

end

end Prb
end

section -- Prb.Chain
/-! Chains run a circuit forwards and backwards in turn, with noise and random rounding. If their statistics are small,
so are the eigenvalues of the circuit's quadratic form. -/

namespace Prb

open Finset Matrix Real Chance

noncomputable section

attribute [-instance] Module.Flat.isTorsionFree -- It brings in étale algebras, which take the kernels three minutes.

variable {J κ : Type}

def turn {K : Type} (s : ℕ) (A : Matrix J J K) : Matrix J J K := if s % 2 = 0 then A else Aᵀ

/-- The values are `v = V (C v + inp * x)`, and the form is `∑ w * v ^ 2`. Where it is noisy, pass `s` rounds to multiples of `1 / ρ s`. -/
structure Circuit (J : Type) extends Tuning where
  (V C : Matrix J J ℝ)
  (inp w : J → ℝ)
  ρ : ℕ → J → ℝ
  noisy : ℕ → J → Bool
  rank : J → ℕ

variable [Fintype J] [Fintype κ] [DecidableEq κ]

theorem bessel {g : κ → J → ℝ} (h : ∀ i j, g i ⬝ᵥ g j = if i = j then 1 else 0) (x : J → ℝ) : ∑ i, (g i ⬝ᵥ x) ^ 2 ≤ ∑ j, x j ^ 2 := by
  simpa [EuclideanSpace.real_norm_sq_eq, EuclideanSpace.inner_toLp_toLp, dotProduct_comm] using
    ((orthonormal_iff_ite (𝕜 := ℝ) (v := fun i => WithLp.toLp 2 (g i))).2
      fun i j => (dotProduct_comm ..).trans (h i j)).sum_inner_products_le (s := univ) (.toLp 2 x)

/-- The quadratic form `Q` has eigenvalues at most `top`, and the positive ones add up to at most `total`. -/
structure Bounded (Q : (J → ℝ) → ℝ) (top total : ℝ) : Prop where
  top (x) : Q x ≤ top * ∑ j, x j ^ 2
  total {κ : Type} [Fintype κ] (x : κ → J → ℝ) : (∀ z : κ → ℝ, ∑ j, (∑ k, x k j * z k) ^ 2 ≤ ∑ k, z k ^ 2) → ∑ k, Q (x k) ≤ total

theorem bounded_of {A : Matrix J J ℝ} (hA : A.IsHermitian) {top total : ℝ} (h0 : 0 ≤ top)
    (h : ∀ (κ : Type) [Fintype κ] [DecidableEq κ] (g : κ → J → ℝ) (l : κ → ℝ), (∀ i j, g i ⬝ᵥ g j = if i = j then 1 else 0) →
      (∀ i, A *ᵥ g i = l i • g i) → (∀ i, 0 < l i) → (∀ i, l i ≤ top) ∧ ∑ i, l i ≤ total) : Bounded (fun x => x ⬝ᵥ A *ᵥ x) top total := by
  classical
  obtain ⟨g, l, hg, eig⟩ := Lite.spectral hA
  --> g : Matrix J J ℝ;  l : J → ℝ;  hg : g * gᵀ = 1;  eig : ∀ (i : J), A *ᵥ g i = l i • g i
  let S : Finset J := {i | 0 < l i}
  have o (i j : S) : g i ⬝ᵥ g j = if i = j then 1 else 0 := (congrFun₂ hg i j).trans (if_congr Subtype.val_inj rfl rfl)
  have pos (i : S) := (mem_filter.1 i.2).2
  --> pos : ∀ (i : ↥S), 0 < l ↑i
  obtain ⟨a, b⟩ := h S (g ·) _ o (eig ·) pos
  --> a : ∀ (i : ↥S), l ↑i ≤ top;  b : ∑ i, l ↑i ≤ total
  have le (x) : x ⬝ᵥ A *ᵥ x ≤ ∑ i : S, l i * (g i ⬝ᵥ x) ^ 2 := by
    have e : ∑ i, (x ⬝ᵥ g i) • g i = x := by
      simpa [mul_eq_one_comm.1 hg, vecMul_transpose g x, mulVec, dotProduct_comm x] using (vecMul_eq_sum _ g).symm.trans (vecMul_vecMul x gᵀ g)
    nth_rw 2 [← e]
    --> ⊢ x ⬝ᵥ A *ᵥ ∑ i, (x ⬝ᵥ g i) • g i ≤ ∑ i, l ↑i * (g ↑i ⬝ᵥ x) ^ 2
    rw [mulVec_sum, dotProduct_sum, S.sum_coe_sort fun i => l i * (g i ⬝ᵥ x) ^ 2, sum_filter]
    --> ⊢ ∑ i, x ⬝ᵥ A *ᵥ (x ⬝ᵥ g i) • g i ≤ ∑ a, if 0 < l a then l a * (g a ⬝ᵥ x) ^ 2 else 0
    gcongr with i
    --> i : J;  a✝ : i ∈ univ  ⊢ x ⬝ᵥ A *ᵥ (x ⬝ᵥ g i) • g i ≤ if 0 < l i then l i * (g i ⬝ᵥ x) ^ 2 else 0
    simp only [mulVec_smul, eig, dotProduct_smul, smul_eq_mul, dotProduct_comm _ x]
    --> ⊢ x ⬝ᵥ g i * (l i * x ⬝ᵥ g i) ≤ if 0 < l i then l i * (x ⬝ᵥ g i) ^ 2 else 0
    split_ifs <;> nlinarith [sq_nonneg (x ⬝ᵥ g i)]
  refine ⟨fun x => ?_, fun x hx => ?_⟩
  --> x : J → ℝ  ⊢ x ⬝ᵥ A *ᵥ x ≤ top * ∑ j, x j ^ 2
  · grw [le, ← bessel o, mul_sum]
    --> ⊢ ∑ i, l ↑i * (g ↑i ⬝ᵥ x) ^ 2 ≤ ∑ i, top * (g ↑i ⬝ᵥ x) ^ 2
    exact sum_le_sum fun i _ => by grw [a]
  --> x : κ✝ → J → ℝ;  hx : ∀ (z : κ✝ → ℝ), ∑ j, (∑ k, x k j * z k) ^ 2 ≤ ∑ k, z k ^ 2
  --> ⊢ ∑ k, x k ⬝ᵥ A *ᵥ x k ≤ total
  grw [sum_le_sum fun k _ => le (x k), sum_comm, ← b]
  --> ⊢ ∑ y, ∑ x_1, l ↑y * (g ↑y ⬝ᵥ x x_1) ^ 2 ≤ ∑ i, l ↑i
  refine sum_le_sum fun i _ => (mul_sum ..).ge.trans (mul_le_of_le_one_right (pos i).le ?_)
  --> i : ↥S;  x✝ : i ∈ univ  ⊢ ∑ i_1, (g ↑i ⬝ᵥ x i_1) ^ 2 ≤ 1
  have c := sum_le_sum (s := univ) fun j _ => two_mul_le_add_sq (g i j) (∑ k, x k j * g i ⬝ᵥ x k)
  --> c : ∑ i_1, 2 * g (↑i) i_1 * ∑ k, x k i_1 * g ↑i ⬝ᵥ x k ≤ ∑ i_1, (g (↑i) i_1 ^ 2 + (∑ k, x k i_1 * g ↑i ⬝ᵥ x k) ^ 2)
  grw [sum_add_distrib, hx] at c
  --> c : ∑ i_1, 2 * g (↑i) i_1 * ∑ k, x k i_1 * g ↑i ⬝ᵥ x k ≤ ∑ x, g (↑i) x ^ 2 + ∑ k, (g ↑i ⬝ᵥ x k) ^ 2
  simp only [mul_assoc, ← mul_sum _ _ (2 : ℝ), sq] at c ⊢
  --> c : 2 * ∑ i_1, g (↑i) i_1 * ∑ k, x k i_1 * g ↑i ⬝ᵥ x k ≤ ∑ x, g (↑i) x * g (↑i) x + ∑ x_1, g ↑i ⬝ᵥ x x_1 * g ↑i ⬝ᵥ x x_1
  --> ⊢ ∑ x_1, g ↑i ⬝ᵥ x x_1 * g ↑i ⬝ᵥ x x_1 ≤ 1
  have e : ∑ j, g i j * ∑ k, x k j * g i ⬝ᵥ x k = ∑ k, g i ⬝ᵥ x k * g i ⬝ᵥ x k := dotProduct_mulVec (g i) (of x)ᵀ _
  rw [e, ← dotProduct.eq_1 (g i), o, if_pos rfl] at c
  --> c : 2 * ∑ k, g ↑i ⬝ᵥ x k * g ↑i ⬝ᵥ x k ≤ 1 + ∑ x_1, g ↑i ⬝ᵥ x x_1 * g ↑i ⬝ᵥ x x_1
  linarith

namespace Circuit

variable (G : Circuit J)

def value (x : ℕ → J → ℝ) (s : ℕ) : J → ℝ := turn s G.V *ᵥ fun j => x s j / G.ρ s j

def feed (s : ℕ) : J → ℝ := if s = 0 then 0 else if s % 2 = 0 then G.inp else G.w - G.root (s / 2) • G.inp

def mix (v : ℕ → J → ℝ) (s : ℕ) : J → ℝ := turn s G.C *ᵥ v s + G.feed s * v (s - 1)

def watch (s : ℕ) : J → ℝ := if s % 2 = 0 then G.w else G.inp

structure Ok : Prop where
  tuning : G.toTuning.Ok
  passes : 0 < G.passes
  V : ∀ i j, G.rank i ≠ G.rank j → G.V i j = 0
  C : ∀ i j, G.rank i ≤ G.rank j → G.C i j = 0
  inp : ∀ i, G.inp i = 0 ∨ G.noisy 0 i ∧ G.inp i = 1 ∧ G.C i = 0 ∧ ∀ x, (G.V *ᵥ x) i = x i
  ρ : ∀ s x, (turn s G.V *ᵥ fun j => G.ρ s j * x j / G.ρ s j) = turn s G.V *ᵥ x
  watch : ∀ t < G.rules, ∀ s < G.passes, ∀ j, G.θ t s = 0 ∨ 0 ≤ G.watch s j

abbrev Place := Fin G.chains × Fin G.passes × J

def Passes (y : G.Place → ℝ) (X : Fin G.chains → ℕ → J → ℝ) : Prop :=
  (∀ t < G.rules, ∀ s < G.passes, G.θ t s = 0 ∨ ∑ c, ∑ j, |G.watch s j| * G.value (X c) s j ^ 2 ≤ G.chains * G.limit s) ∧
  ∀ c (s : Fin G.passes) j, Rounds (G.noisy s j) (G.ρ s j * G.mix (G.value (X c)) s j) (y (c, s, j)) (X c s j)

def form [DecidableEq J] (K : Matrix J J ℝ) : Matrix J J ℝ := (K * diagonal G.inp)ᵀ * diagonal G.w * (K * diagonal G.inp)

variable {G} (h : G.Ok)
include h

theorem Ok.causal (s : ℕ) (x : J → ℝ) (i : J) (hx : ∀ j, (if s % 2 = 0 then G.rank j < G.rank i else G.rank i < G.rank j) → x j = 0) :
    (turn s G.C *ᵥ turn s G.V *ᵥ x) i = 0 := by
  simp only [mulVec, dotProduct, mul_sum, turn]
  --> ⊢ ∑ i_1, ∑ i_2, (if s % 2 = 0 then G.C else G.Cᵀ) i i_1 * ((if s % 2 = 0 then G.V else G.Vᵀ) i_1 i_2 * x i_2) = 0
  refine sum_eq_zero fun j _ => sum_eq_zero fun k _ => ?_
  --> j : J;  x✝¹ : j ∈ univ;  k : J;  x✝ : k ∈ univ
  --> ⊢ (if s % 2 = 0 then G.C else G.Cᵀ) i j * ((if s % 2 = 0 then G.V else G.Vᵀ) j k * x k) = 0
  obtain ⟨-, -, V, C, -⟩ := h
  --> V : ∀ (i j : J), G.rank i ≠ G.rank j → G.V i j = 0
  --> C : ∀ (i j : J), G.rank i ≤ G.rank j → G.C i j = 0
  --> ρ✝ : ∀ (s : ℕ) (x : J → ℝ), (turn s G.V *ᵥ fun j => G.ρ s j * x j / G.ρ s j) = turn s G.V *ᵥ x
  --> watch✝ : ∀ t < G.rules, ∀ s < G.passes, ∀ (j : J), G.θ t s = 0 ∨ 0 ≤ G.watch s j
  split_ifs <;> grind [transpose_apply]

theorem Ok.resolvent [DecidableEq J] : ∃ K, ∀ s x, turn s G.V *ᵥ (turn s G.C *ᵥ turn s K *ᵥ x + x) = turn s K *ᵥ x := by
  obtain ⟨B, a, b⟩ := isUnit_iff_exists.1 (Lite.isUnit_of_injective ((injective_iff_map_eq_zero (1 - G.V * G.C).mulVecLin).2
    fun x hx => by
      --> x : J → ℝ;  hx : (1 - G.V * G.C).mulVecLin x = 0  ⊢ x = 0
      rw [mulVecLin_apply, sub_mulVec, one_mulVec, sub_eq_zero, ← mulVec_mulVec] at hx
      --> hx : x = G.V *ᵥ G.C *ᵥ x
      rw [hx, eq_zero_of_causal (a := G.C.mulVecLin ∘ₗ G.V.mulVecLin) (h.causal 0) (G.C *ᵥ x)
        (sub_eq_zero.2 (congrArg _ hx)), mulVec_zero]))
  --> B : Matrix J J ℝ;  a : (1 - G.V * G.C) * B = 1;  b : B * (1 - G.V * G.C) = 1
  refine ⟨B * G.V, fun s x => ?_⟩
  --> s : ℕ;  x : J → ℝ  ⊢ turn s G.V *ᵥ (turn s G.C *ᵥ turn s (B * G.V) *ᵥ x + x) = turn s (B * G.V) *ᵥ x
  simp only [mulVec_add, mulVec_mulVec, ← add_mulVec, turn]
  --> ⊢ ((if s % 2 = 0 then G.V else G.Vᵀ) * ((if s % 2 = 0 then G.C else G.Cᵀ) * if s % 2 = 0 then B * G.V else (B * G.V)ᵀ) + if s % 2 = 0 then G.V else G.Vᵀ) *ᵥ x = (if s % 2 = 0 then B * G.V else (B * G.V)ᵀ) *ᵥ x
  split_ifs <;> congr 1
  --> h✝ : s % 2 = 0  ⊢ G.V * (G.C * (B * G.V)) + G.V = B * G.V
  · linear_combination (norm := noncomm_ring) -a * G.V
  --> h✝ : ¬s % 2 = 0  ⊢ G.Vᵀ * (G.Cᵀ * (B * G.V)ᵀ) + G.Vᵀ = (B * G.V)ᵀ
  · simp only [← transpose_mul, ← transpose_add, transpose_inj]
    --> ⊢ B * G.V * G.C * G.V + G.V = B * G.V
    linear_combination (norm := noncomm_ring) -b * G.V

theorem Ok.inp_sq (j : J) : G.inp j * G.inp j = G.inp j := by obtain e | e := h.inp j <;> simp [e]

omit h in
theorem form_mulVec [DecidableEq J] (K x) : G.form K *ᵥ x = G.inp * Kᵀ *ᵥ (G.w * K *ᵥ (G.inp * x)) := by
  simp only [form, transpose_mul, diagonal_transpose, ← mulVec_mulVec, fun v w : J → ℝ => funext (mulVec_diagonal v w)]
  --> ⊢ (fun x_1 => G.inp x_1 * (Kᵀ *ᵥ fun x_2 => G.w x_2 * (K *ᵥ fun x_3 => G.inp x_3 * x x_3) x_2) x_1) = …
  rfl

omit h in
theorem dot_form [DecidableEq J] (K x y) : x ⬝ᵥ G.form K *ᵥ y = ∑ j, G.w j * ((K *ᵥ (G.inp * x)) j * (K *ᵥ (G.inp * y)) j) := by
  simp only [form, ← mulVec_mulVec, dotProduct_mulVec x, vecMul_transpose, fun v w : J → ℝ => funext (mulVec_diagonal v w)]
  --> ⊢ ((K *ᵥ fun x_1 => G.inp x_1 * x x_1) ⬝ᵥ fun x => G.w x * (K *ᵥ fun x => G.inp x * y x) x) = …
  exact sum_congr rfl fun _ _ => mul_left_comm ..

/-- The exact runs that start from eigenvectors. -/
theorem Ok.runs [DecidableEq J] {K} (hK : ∀ s x, turn s G.V *ᵥ (turn s G.C *ᵥ turn s K *ᵥ x + x) = turn s K *ᵥ x) :
    ∃ Z : (J → ℝ) → ℝ → ℕ → J → ℝ, ∀ g l, G.inp * g = g → G.form K *ᵥ g = l • g → ∀ s,
      (∀ j, Z g l s j - G.ρ s j * G.mix (G.value (Z g l)) s j = if s = 0 then G.ρ s j * g j else 0) ∧
      ∀ g' l', G.inp * g' = g' → G.form K *ᵥ g' = l' • g' → ∑ j, G.watch s j * (G.value (Z g l) s j * G.value (Z g' l') s j) =
        G.poly ((s + 1) / 2) l * G.poly ((s + 1) / 2) l' * ((if s % 2 = 0 then l' else 1) * g ⬝ᵥ g') := by
  let x (g l s) : J → ℝ := G.poly (s / 2) l • if s % 2 = 0 then g else G.feed s * K *ᵥ g
  let Z (g l s j) := G.ρ s j * (turn s G.C *ᵥ turn s K *ᵥ x g l s + x g l s) j
  have v (g l s) : G.value (Z g l) s = turn s K *ᵥ x g l s := by simp only [value, Z, h.ρ, hK]
  have odd {g l s} (a : G.inp * g = g) (b : G.form K *ᵥ g = l • g) (hs : ¬s % 2 = 0) :
      G.inp * G.value (Z g l) s = G.poly ((s + 1) / 2) l • g := by
    have e : diagonal G.inp * K = diagonal G.inp := ext_iff_mulVec.2 fun x => funext fun j => by
      --> v : ∀ (g : J → ℝ) (l : ℝ) (s : ℕ), G.value (Z g l) s = turn s K *ᵥ x✝ g l s;  x : J → ℝ;  j : J
      --> ⊢ ((diagonal G.inp * K) *ᵥ x) j = (diagonal G.inp *ᵥ x) j
      rw [← mulVec_mulVec, mulVec_diagonal, mulVec_diagonal, ← show G.V *ᵥ (G.C *ᵥ _ + x) = K *ᵥ x from hK 0 x]
      --> ⊢ G.inp j * (G.V *ᵥ (G.C *ᵥ turn 0 K *ᵥ x + x)) j = G.inp j * x j
      obtain e | ⟨-, -, c, e⟩ := h.inp j <;> rw [e] <;> simp [mulVec.eq_1 G.C, -mulVec_mulVec, *]
    have d (v) : G.inp * v = diagonal G.inp *ᵥ v := funext fun _ => (mulVec_diagonal ..).symm
    have c : G.inp * Kᵀ *ᵥ (G.inp * K *ᵥ g) = g := by
      rw [d (K *ᵥ g), mulVec_mulVec g, e, mulVec_mulVec, ← diagonal_transpose, ← transpose_mul, e, diagonal_transpose, ← d, a, a]
    rw [form_mulVec, a] at b
    --> b : G.inp * Kᵀ *ᵥ (G.w * K *ᵥ g) = l • g
    simp only [v, x, turn, feed, hs, show s ≠ 0 by omega, if_false, sub_mul, smul_mul_assoc, mulVec_smul, mulVec_sub, mul_smul_comm,
      mul_sub, b, c, show (s + 1) / 2 = s / 2 + 1 by omega, Tuning.poly, prod_range_succ]
    --> ⊢ (∏ j ∈ range (s / 2), (l - G.root j)) • (l • g - G.root (s / 2) • g) = ((∏ j ∈ range (s / 2), (l - G.root j)) * l - (∏ j ∈ range (s / 2), (l - G.root j)) * G.root (s / 2)) • g
    module
  refine ⟨Z, fun g l a b s => ⟨fun j => ?_, fun g' l' a' b' => ?_⟩⟩
  --> g : J → ℝ;  l : ℝ;  a : G.inp * g = g;  b : G.form K *ᵥ g = l • g;  s : ℕ;  j : J
  --> ⊢ Z g l s j - G.ρ s j * G.mix (G.value (Z g l)) s j = if s = 0 then G.ρ s j * g j else 0
  · suffices x g l s = G.feed s * G.value (Z g l) (s - 1) + if s = 0 then g else 0 by
      --> this : x g l s = G.feed s * G.value (Z g l) (s - 1) + if s = 0 then g else 0
      rw [mix, v, ← sub_eq_of_eq_add this]
      --> ⊢ Z g l s j - G.ρ s j * (turn s G.C *ᵥ turn s K *ᵥ x g l s + (x g l s - if s = 0 then g else 0)) j = if s = 0 then G.ρ s j * g j else 0
      simp [Z, ← mul_sub, ite_apply]
    split_ifs with e
    --> e : s = 0  ⊢ x g l s = G.feed s * G.value (Z g l) (s - 1) + g
    · simp [e, x, feed, Tuning.poly]
    --> e : ¬s = 0  ⊢ x g l s = G.feed s * G.value (Z g l) (s - 1) + 0
    by_cases hs : s % 2 = 0
    --> hs : s % 2 = 0
    · simp [x, feed, hs, e, odd a b (s := s - 1) (by omega), Nat.sub_one_add_one e]
    --> hs : ¬s % 2 = 0
    · simp [x, v, turn, hs, show (s - 1) % 2 = 0 ∧ (s - 1) / 2 = s / 2 by omega, mulVec_smul]
  --> g : J → ℝ;  l : ℝ;  a : G.inp * g = g;  b : G.form K *ᵥ g = l • g;  s : ℕ;  g' : J → ℝ;  l' : ℝ
  --> a' : G.inp * g' = g';  b' : G.form K *ᵥ g' = l' • g'
  unfold Circuit.watch
  --> ⊢ ∑ j, (if s % 2 = 0 then G.w else G.inp) j * … = …
  split_ifs with hs
  --> hs : s % 2 = 0  ⊢ ∑ x, G.w x * (G.value (Z g l) s x * G.value (Z g' l') s x) = … * (l' * g ⬝ᵥ g')
  · rw [← smul_eq_mul l', ← dotProduct_smul, ← b', dot_form, a, a', mul_sum, show (s + 1) / 2 = s / 2 by omega]
    --> ⊢ … = ∑ i, G.poly (s / 2) l * G.poly (s / 2) l' * (G.w i * ((K *ᵥ g) i * (K *ᵥ g') i))
    simp only [v, x, turn, hs, if_true, mulVec_smul, Pi.smul_apply, smul_eq_mul]
    --> ⊢ ∑ x, G.w x * (G.poly (s / 2) l * (K *ᵥ g) x * (G.poly (s / 2) l' * (K *ᵥ g') x)) = …
    exact sum_congr rfl fun _ _ => by ring
  --> hs : ¬s % 2 = 0  ⊢ ∑ x, G.inp x * (G.value (Z g l) s x * G.value (Z g' l') s x) = … * (1 * g ⬝ᵥ g')
  · rw [one_mul, dotProduct, mul_sum]
    --> ⊢ … = ∑ i, … * (g i * g' i)
    refine sum_congr rfl fun j _ => ?_
    --> j : J;  x✝ : j ∈ univ  ⊢ G.inp j * (G.value (Z g l) s j * G.value (Z g' l') s j) = … * (g j * g' j)
    rw [← h.inp_sq, mul_mul_mul_comm, mul_mul_mul_comm _ _ (g j)]
    --> ⊢ G.inp j * G.value (Z g l) s j * (G.inp j * G.value (Z g' l') s j) = G.poly ((s + 1) / 2) l * g j * (G.poly ((s + 1) / 2) l' * g' j)
    exact congr($(odd a b hs) j * $(odd a' b' hs) j)

variable [DecidableEq J] {y : Draw → G.Place → ℝ} {σ : G.Place → ℝ} {β p : ℝ} (hH : Hides y σ β) (hp : 0 < p) (hs : 82 * β - 2 * log p ≤ G.slack)
  (hv : ∀ c (s : Fin G.passes) j, (if s.1 = 0 then G.ρ s j * G.inp j else 0) ^ 2 ≤ σ (c, s, j) - 1 / 4 - G.cap / 4)
  (L : p ≤ law.real {d | ∃ X, G.Passes (y d) X})
include hH hp hs hv L

theorem Ok.rule {K} (hK : ∀ s x, turn s G.V *ᵥ (turn s G.C *ᵥ turn s K *ᵥ x + x) = turn s K *ᵥ x)
    {g : κ → J → ℝ} {l : κ → ℝ} (o : ∀ i j, g i ⬝ᵥ g j = if i = j then 1 else 0) (eig : ∀ i, G.form K *ᵥ g i = l i • g i)
    (pos : ∀ i, 0 < l i) {t : ℕ} (ht : t < G.rules) : ∑ i, log (1 + G.signal t (l i) (l i)) ≤ G.budget t := by
  have inp (i) : G.inp * g i = g i := smul_right_injective _ (pos i).ne' (by
    --> i : κ  ⊢ (fun x => l i • x) (G.inp * g i) = (fun x => l i • x) (g i)
    simp only [← mul_smul_comm, ← eig, form_mulVec, ← mul_assoc, show G.inp * G.inp = G.inp from funext h.inp_sq])
  obtain ⟨Z, hZ⟩ := h.runs hK
  --> Z : (J → ℝ) → ℝ → ℕ → J → ℝ
  --> hZ : ∀ (g : J → ℝ) (l : ℝ), G.inp * g = g → G.form K *ᵥ g = l • g → ∀ (s : ℕ), (∀ (j : J), Z g l s j - G.ρ s j * G.mix (G.value (Z g l)) s j = if s = 0 then G.ρ s j * g j else 0) ∧ ∀ (g' : J → ℝ) (l' : ℝ), G.inp * g' = g' → G.form K *ᵥ g' = l' • g' → ∑ j, G.watch s j * (G.value (Z g l) s j * G.value (Z g' l') s j) = G.poly ((s + 1) / 2) l * G.poly ((s + 1) / 2) l' * ((if s % 2 = 0 then l' else 1) * g ⬝ᵥ g')
  replace hZ (i) := hZ _ _ (inp i) (eig i)
  --> hZ : ∀ (i : κ) (s : ℕ), (∀ (j : J), Z (g i) (l i) s j - G.ρ s j * G.mix (G.value (Z (g i) (l i))) s j = if s = 0 then G.ρ s j * g i j else 0) ∧ ∀ (g' : J → ℝ) (l' : ℝ), G.inp * g' = g' → G.form K *ᵥ g' = l' • g' → ∑ j, G.watch s j * (G.value (Z (g i) (l i)) s j * G.value (Z g' l') s j) = G.poly ((s + 1) / 2) (l i) * G.poly ((s + 1) / 2) l' * ((if s % 2 = 0 then l' else 1) * g i ⬝ᵥ g')
  have := NeZero.of_pos h.passes
  --> this : NeZero G.passes
  let v (x : G.Place → ℝ) (c) := G.value fun s j => x (c, .ofNat _ s, j)
  have e (X : Fin G.chains → ℕ → J → ℝ) (c) (s : Fin G.passes) : v (fun i => X i.1 i.2.1 i.2.2) c s = G.value (X c) s ∧
      G.mix (v (fun i => X i.1 i.2.1 i.2.2) c) s = G.mix (G.value (X c)) s := by
    simp [v, value, mix, Nat.mod_eq_of_lt (Nat.sub_lt_of_lt s.2)]
  have sq (s : Fin G.passes) (j) : √(G.θ t s * G.watch s j) * √(G.θ t s * G.watch s j) = G.θ t s * G.watch s j :=
    mul_self_sqrt ((h.watch t ht s s.2 j).elim (by simp [·]) (mul_nonneg (h.tuning.θ t ht s s.2)))
  have add (x y c) : v (x + y) c = v x c + v y c := funext fun s => by simp only [v, value, Pi.add_apply, add_div]; /-> hH : Hides y✝ σ β;  L : p ≤ law.real {d | ∃ X, G.Passes (y✝ d) X};  x y : G.Place → ℝ;  c : Fin G.chains;  s : ℕ  ⊢ (turn s G.V *ᵥ fun j => x (c, Fin.ofNat G.passes s, j) / G.ρ s j + y (c, Fin.ofNat G.passes s, j) / G.ρ s j) = (turn s G.V *ᵥ fun j => x (c, Fin.ofNat G.passes s, j) / G.ρ s j) + turn s G.V *ᵥ fun j => y (c, Fin.ofNat G.passes s, j) / G.ρ s j -/ apply mulVec_add
  have smul (r : ℝ) (x c) : v (r • x) c = r • v x c := funext fun s => by simp only [v, value, Pi.smul_apply, smul_div_assoc]; /-> r : ℝ;  x : G.Place → ℝ;  c : Fin G.chains;  s : ℕ  ⊢ (turn s G.V *ᵥ fun j => r • (x (c, Fin.ofNat G.passes s, j) / G.ρ s j)) = r • turn s G.V *ᵥ fun j => x (c, Fin.ofNat G.passes s, j) / G.ρ s j -/ exact mulVec_smul _ r _
  have := hH.sum_log_le (rank := fun i => univ.sup G.rank * i.2.1 + i.2.1 + if i.2.1.1 % 2 = 0 then G.rank i.2.2 else univ.sup G.rank - G.rank i.2.2)
    (a := fun x i => G.ρ i.2.1 i.2.2 * G.mix (v x i.1) i.2.1 i.2.2) (out := fun x (i : G.Place) => √(G.θ t i.2.1 * G.watch i.2.1 i.2.2) * v x i.1 i.2.1 i.2.2)
    (fun i => G.noisy i.2.1 i.2.2) (G.chains * ∑ s ∈ range G.passes, G.θ t s * G.limit s) ?_ ?_ ?_
    (fun (k : Fin G.chains × κ) i => (if i.1 = k.1 then Z (g k.2) (l k.2) else 0) i.2.1 i.2.2) h.tuning.cap hp
    (fun k => ⟨h.tuning.signal_nonneg ht (pos k.2).le _, h.tuning.signal_le ht (pos k.2).le, min_le_left ..⟩) ?_ ?_ ?_
    (L.trans (MeasureTheory.measureReal_mono ?_))
  --> this : ∑ i, log (1 + G.signal t (l i.2) (l i.2)) ≤ ↑G.chains * ∑ s ∈ range G.passes, G.θ t s * G.limit s + (82 * β - 2 * log p)
  · have k : (0 : ℝ) < G.chains := mod_cast h.tuning.chains
    simp only [Fintype.sum_prod_type, Fin.sum_const, nsmul_eq_mul] at this
    --> this : ↑G.chains * ∑ x, log (1 + G.signal t (l x) (l x)) ≤ …
    rw [Tuning.budget, add_div' _ _ _ k.ne', le_div_iff₀ k]
    --> ⊢ (∑ i, log (1 + G.signal t (l i) (l i))) * ↑G.chains ≤ (∑ s ∈ range G.passes, G.θ t s * G.limit s) * ↑G.chains + G.slack
    linarith
  --> ⊢ IsLinearMap ℝ fun x i => G.ρ (↑i.2.1) i.2.2 * G.mix (v x i.1) (↑i.2.1) i.2.2
  iterate 2
    constructor <;> intros <;> ext <;>
      simp only [add, smul, mix, Pi.add_apply, Pi.smul_apply, Pi.mul_apply, mulVec_add, mulVec_smul, smul_eq_mul] <;> ring
  --> ⊢ ∀ (x : G.Place → ℝ) (i : G.Place), (∀ (j : G.Place), ((univ.sup G.rank * ↑j.2.1 + ↑j.2.1 + if ↑j.2.1 % 2 = 0 then G.rank j.2.2 else univ.sup G.rank - G.rank j.2.2) < univ.sup G.rank * ↑i.2.1 + ↑i.2.1 + if ↑i.2.1 % 2 = 0 then G.rank i.2.2 else univ.sup G.rank - G.rank i.2.2) → x j = 0) → G.ρ (↑i.2.1) i.2.2 * G.mix (v x i.1) (↑i.2.1) i.2.2 = 0
  · intro x ⟨c, s, i⟩ hx
    --> x : G.Place → ℝ;  c : Fin G.chains;  s : Fin G.passes;  i : J
    --> hx : ∀ (j : G.Place), ((univ.sup G.rank * ↑j.2.1 + ↑j.2.1 + if ↑j.2.1 % 2 = 0 then G.rank j.2.2 else univ.sup G.rank - G.rank j.2.2) < univ.sup G.rank * ↑(c, s, i).2.1 + ↑(c, s, i).2.1 + if ↑(c, s, i).2.1 % 2 = 0 then G.rank (c, s, i).2.2 else univ.sup G.rank - G.rank (c, s, i).2.2) → x j = 0
    --> ⊢ G.ρ ↑(c, s, i).2.1 (c, s, i).2.2 * G.mix (v x (c, s, i).1) ↑(c, s, i).2.1 (c, s, i).2.2 = 0
    have le (j) := le_sup (f := G.rank) (mem_univ j)
    --> le : ∀ (j : J), G.rank j ≤ univ.sup G.rank
    refine mul_eq_zero_of_right _ ((congrArg₂ (· + ·) (h.causal _ _ _ fun j hj => ?_) ?_).trans (add_zero 0))
    --> j : J
    --> hj : if ↑(c, s, i).2.1 % 2 = 0 then G.rank j < G.rank (c, s, i).2.2 else G.rank (c, s, i).2.2 < G.rank j
    --> ⊢ (fun s_1 j => x ((c, s, i).1, Fin.ofNat G.passes s_1, j)) (↑(c, s, i).2.1) j / G.ρ (↑(c, s, i).2.1) j = 0
    · exact div_eq_zero_iff.2 (.inl (hx _ (by have := le j; simp only [Fin.ofNat_val_eq_self]; /-> this : G.rank j ≤ univ.sup G.rank  ⊢ (univ.sup G.rank * ↑s + ↑s + if ↑s % 2 = 0 then G.rank j else univ.sup G.rank - G.rank j) < univ.sup G.rank * ↑s + ↑s + if ↑s % 2 = 0 then G.rank i else univ.sup G.rank - G.rank i -/ grind)))
    --> ⊢ (G.feed ↑(c, s, i).2.1 * v x (c, s, i).1 (↑(c, s, i).2.1 - 1)) (c, s, i).2.2 = 0
    obtain ⟨_ | s, hs⟩ := s
    --> hs : 0 < G.passes
    --> hx : ∀ (j : G.Place), (… < univ.sup G.rank * ↑(c, ⟨0, hs⟩, i).2.1 + ↑(c, ⟨0, hs⟩, i).2.1 + if ↑(c, ⟨0, hs⟩, i).2.1 % 2 = 0 then G.rank (c, ⟨0, hs⟩, i).2.2 else univ.sup G.rank - G.rank (c, ⟨0, hs⟩, i).2.2) → x j = 0
    --> ⊢ (G.feed ↑(c, ⟨0, hs⟩, i).2.1 * v x (c, ⟨0, hs⟩, i).1 (↑(c, ⟨0, hs⟩, i).2.1 - 1)) (c, ⟨0, hs⟩, i).2.2 = 0
    · simp [feed]
    --> s : ℕ;  hs : s + 1 < G.passes
    --> hx : ∀ (j : G.Place), (… < univ.sup G.rank * ↑(c, ⟨s + 1, hs⟩, i).2.1 + ↑(c, ⟨s + 1, hs⟩, i).2.1 + if ↑(c, ⟨s + 1, hs⟩, i).2.1 % 2 = 0 then G.rank (c, ⟨s + 1, hs⟩, i).2.2 else univ.sup G.rank - G.rank (c, ⟨s + 1, hs⟩, i).2.2) → x j = 0
    --> ⊢ (G.feed ↑(c, ⟨s + 1, hs⟩, i).2.1 * v x (c, ⟨s + 1, hs⟩, i).1 (↑(c, ⟨s + 1, hs⟩, i).2.1 - 1)) (c, ⟨s + 1, hs⟩, i).2.2 = 0
    refine mul_eq_zero_of_right _ (sum_eq_zero fun j _ => mul_eq_zero_of_right _ (div_eq_zero_iff.2 (.inl (hx _ ?_))))
    --> j : J;  x✝ : j ∈ univ  ⊢ (long)
    have := le j
    --> this : G.rank j ≤ univ.sup G.rank  ⊢ (long)
    simp only [Fin.val_ofNat, Nat.add_sub_cancel, Nat.mod_eq_of_lt (Nat.lt_of_succ_lt hs)]
    --> ⊢ (univ.sup G.rank * s + s + if s % 2 = 0 then G.rank j else univ.sup G.rank - G.rank j) < univ.sup G.rank * (s + 1) + (s + 1) + if (s + 1) % 2 = 0 then G.rank i else univ.sup G.rank - G.rank i
    grind
  · intro ⟨c, i⟩ ⟨c', i'⟩
    --> c : Fin G.chains;  i : κ;  c' : Fin G.chains;  i' : κ  ⊢ (long)
    simp only [dotProduct, Fintype.sum_prod_type, fun c (Z : ℕ → J → ℝ) => e (if · = c then Z else 0), mul_mul_mul_comm (√_), sq]
    --> ⊢ ∑ x, ∑ x_1, ∑ x_2, G.θ t ↑x_1 * G.watch (↑x_1) x_2 * (G.value (if x = c then Z (g i) (l i) else 0) (↑x_1) x_2 * G.value (if x = c' then Z (g i') (l i') else 0) (↑x_1) x_2) = diagonal (fun k => ∑ s ∈ range G.passes, (G.θ t s * if s % 2 = 0 then l k.2 else 1) * G.poly ((s + 1) / 2) (l k.2) ^ 2) (c, i) (c', i')
    rw [Fintype.sum_eq_single c fun b hb => by simp [hb, value, mulVec]]
    --> ⊢ ∑ x, ∑ x_1, G.θ t ↑x * G.watch (↑x) x_1 * (G.value (if c = c then Z (g i) (l i) else 0) (↑x) x_1 * G.value (if c = c' then Z (g i') (l i') else 0) (↑x) x_1) = …
    obtain rfl | hc := eq_or_ne c c'
    swap; /-> hc : c ≠ c' -/ simp [hc, value, mulVec]
    --> ⊢ ∑ x, ∑ x_1, G.θ t ↑x * G.watch (↑x) x_1 * (… * G.value (if c = c then Z (g i') (l i') else 0) (↑x) x_1) = diagonal … (c, i) (c, i')
    simp only [if_true, mul_assoc, ← mul_sum, (hZ i _).2 _ _ (inp i') (eig i'), o]
    --> ⊢ ∑ x, G.θ t ↑x * (G.poly ((↑x + 1) / 2) (l i) * (G.poly ((↑x + 1) / 2) (l i') * ((if ↑x % 2 = 0 then l i' else 1) * if i = i' then 1 else 0))) = diagonal (fun k => ∑ x ∈ range G.passes, G.θ t x * ((if x % 2 = 0 then l k.2 else 1) * G.poly ((x + 1) / 2) (l k.2) ^ 2)) (c, i) (c, i')
    by_cases e : i = i' <;> simp [e, sum_range, pow_two, mul_comm, mul_left_comm]
  --> ⊢ ∀ (i : Fin G.chains × κ) (j : G.Place), ¬G.noisy (↑j.2.1) j.2.2 = true → (if j.1 = i.1 then Z (g i.2) (l i.2) else 0) (↑j.2.1) j.2.2 - G.ρ (↑j.2.1) j.2.2 * G.mix (v (fun i_1 => (if i_1.1 = i.1 then Z (g i.2) (l i.2) else 0) (↑i_1.2.1) i_1.2.2) j.1) (↑j.2.1) j.2.2 = 0
  · intro ⟨c, i⟩ ⟨c', s, j⟩ (hn : ¬G.noisy s j)
    --> c : Fin G.chains;  i : κ;  c' : Fin G.chains;  s : Fin G.passes;  j : J;  hn : ¬G.noisy (↑s) j = true
    --> ⊢ (if (c', s, j).1 = (c, i).1 then Z (g (c, i).2) (l (c, i).2) else 0) ↑(c', s, j).2.1 (c', s, j).2.2 - G.ρ ↑(c', s, j).2.1 (c', s, j).2.2 * G.mix (v (fun i_1 => (if i_1.1 = (c, i).1 then Z (g (c, i).2) (l (c, i).2) else 0) (↑i_1.2.1) i_1.2.2) (c', s, j).1) ↑(c', s, j).2.1 (c', s, j).2.2 = 0
    simp only [e (if · = c then Z (g i) (l i) else 0)]
    --> ⊢ (if c' = c then Z (g i) (l i) else 0) (↑s) j - G.ρ (↑s) j * G.mix (G.value (if c' = c then Z (g i) (l i) else 0)) (↑s) j = 0
    split_ifs
    swap; /-> h✝ : ¬c' = c  ⊢ 0 (↑s) j - G.ρ (↑s) j * G.mix (G.value 0) (↑s) j = 0 -/ simp [mix, value, mulVec]
    --> h✝ : c' = c  ⊢ Z (g i) (l i) (↑s) j - G.ρ (↑s) j * G.mix (G.value (Z (g i) (l i))) (↑s) j = 0
    rw [(hZ i _).1, ← inp, ite_eq_right_iff]
    --> ⊢ ↑s = 0 → G.ρ (↑s) j * (G.inp * g i) j = 0
    exact fun z => mul_eq_zero_of_right _ (mul_eq_zero_of_left ((h.inp j).resolve_right (z ▸ hn <| ·.1)) _)
  --> ⊢ ∀ (u : G.Place → ℝ), ∑ i, (((fun i_1 => (if i_1.1 = i.1 then Z (g i.2) (l i.2) else 0) (↑i_1.2.1) i_1.2.2) - fun i_1 => G.ρ (↑i_1.2.1) i_1.2.2 * G.mix (v (fun i_2 => (if i_2.1 = i.1 then Z (g i.2) (l i.2) else 0) (↑i_2.2.1) i_2.2.2) i_1.1) (↑i_1.2.1) i_1.2.2) ⬝ᵥ u) ^ 2 ≤ ∑ j, (σ j - 1 / 4 - G.cap / 4) * u j ^ 2
  · intro u
    --> u : G.Place → ℝ
    simp only [dotProduct, Fintype.sum_prod_type, Pi.sub_apply, fun c (Z : ℕ → J → ℝ) => e (if · = c then Z else 0)]
    --> ⊢ ∑ x, ∑ x_1, (∑ x_2, ∑ x_3, ∑ x_4, ((if x_2 = x then Z (g x_1) (l x_1) else 0) (↑x_3) x_4 - G.ρ (↑x_3) x_4 * G.mix (G.value (if x_2 = x then Z (g x_1) (l x_1) else 0)) (↑x_3) x_4) * u (x_2, x_3, x_4)) ^ 2 ≤ ∑ x, ∑ x_1, ∑ y, (σ (x, x_1, y) - 1 / 4 - G.cap / 4) * u (x, x_1, y) ^ 2
    refine sum_le_sum fun c _ => le_trans ?_ (sum_le_sum fun s _ => sum_le_sum fun j _ => mul_le_mul_of_nonneg_right (hv c s j) (sq_nonneg _))
    --> c : Fin G.chains;  x✝ : c ∈ univ
    --> ⊢ ∑ x, (∑ x_1, ∑ x_2, ∑ x_3, ((if x_1 = c then Z (g x) (l x) else 0) (↑x_2) x_3 - G.ρ (↑x_2) x_3 * G.mix (G.value (if x_1 = c then Z (g x) (l x) else 0)) (↑x_2) x_3) * u (x_1, x_2, x_3)) ^ 2 ≤ ∑ i, ∑ i_1, (if ↑i = 0 then G.ρ (↑i) i_1 * G.inp i_1 else 0) ^ 2 * u (c, i, i_1) ^ 2
    refine le_of_eq_of_le (sum_congr rfl fun i _ => ?_) ((bessel o fun j => G.ρ 0 j * G.inp j * u (c, 0, j)).trans (by simp [mul_pow]))
    --> i : κ;  x✝ : i ∈ univ
    --> ⊢ (∑ x, ∑ x_1, ∑ x_2, ((if x = c then Z (g i) (l i) else 0) (↑x_1) x_2 - G.ρ (↑x_1) x_2 * G.mix (G.value (if x = c then Z (g i) (l i) else 0)) (↑x_1) x_2) * u (x, x_1, x_2)) ^ 2 = (g i ⬝ᵥ fun j => G.ρ 0 j * G.inp j * u (c, 0, j)) ^ 2
    rw [Fintype.sum_eq_single c fun b hb => by simp [hb, mix, value, mulVec]]
    --> ⊢ (∑ x, ∑ x_1, ((if c = c then Z (g i) (l i) else 0) (↑x) x_1 - G.ρ (↑x) x_1 * G.mix (G.value (if c = c then Z (g i) (l i) else 0)) (↑x) x_1) * u (c, x, x_1)) ^ 2 = …
    simp only [if_true, (hZ i _).1]
    --> ⊢ (∑ x, ∑ x_1, (if ↑x = 0 then G.ρ (↑x) x_1 * g i x_1 else 0) * u (c, x, x_1)) ^ 2 = …
    conv_lhs => rw [← inp]
    --> ⊢ (∑ x, ∑ x_1, (if ↑x = 0 then G.ρ (↑x) x_1 * (G.inp * g i) x_1 else 0) * u (c, x, x_1)) ^ 2 = …
    simp [dotProduct, mul_comm, mul_left_comm, mul_assoc]
  --> ⊢ {d | ∃ X, G.Passes (y d) X} ⊆ {d | ∃ x, ∑ i, (√(G.θ t ↑i.2.1 * G.watch (↑i.2.1) i.2.2) * v x i.1 (↑i.2.1) i.2.2) ^ 2 ≤ ↑G.chains * ∑ s ∈ range G.passes, G.θ t s * G.limit s ∧ ∀ (j : G.Place), Rounds (G.noisy (↑j.2.1) j.2.2) (G.ρ (↑j.2.1) j.2.2 * G.mix (v x j.1) (↑j.2.1) j.2.2) (y d j) (x j)}
  · intro d ⟨X, a, b⟩
    --> d : Draw;  X : Fin G.chains → ℕ → J → ℝ
    --> a : ∀ t < G.rules, ∀ s < G.passes, G.θ t s = 0 ∨ ∑ c, ∑ j, |G.watch s j| * G.value (X c) s j ^ 2 ≤ ↑G.chains * G.limit s
    --> b : ∀ (c : Fin G.chains) (s : Fin G.passes) (j : J), Rounds (G.noisy (↑s) j) (G.ρ (↑s) j * G.mix (G.value (X c)) (↑s) j) (y d (c, s, j)) (X c (↑s) j)
    --> ⊢ d ∈ {d | ∃ x, ∑ i, (√(G.θ t ↑i.2.1 * G.watch (↑i.2.1) i.2.2) * v x i.1 (↑i.2.1) i.2.2) ^ 2 ≤ ↑G.chains * ∑ s ∈ range G.passes, G.θ t s * G.limit s ∧ ∀ (j : G.Place), Rounds (G.noisy (↑j.2.1) j.2.2) (G.ρ (↑j.2.1) j.2.2 * G.mix (v x j.1) (↑j.2.1) j.2.2) (y d j) (x j)}
    refine ⟨fun i => X i.1 i.2.1 i.2.2, ?_⟩
    --> ⊢ ∑ i, (… * v (fun i => X i.1 (↑i.2.1) i.2.2) i.1 (↑i.2.1) i.2.2) ^ 2 ≤ … ∧ ∀ (j : G.Place), Rounds (G.noisy (↑j.2.1) j.2.2) (G.ρ (↑j.2.1) j.2.2 * G.mix (v (fun i => X i.1 (↑i.2.1) i.2.2) j.1) (↑j.2.1) j.2.2) (y d j) ((fun i => X i.1 (↑i.2.1) i.2.2) j)
    simp only [e X, Fintype.sum_prod_type, mul_pow, pow_two (√_), sq]
    --> ⊢ ∑ x, ∑ x_1, ∑ x_2, G.θ t ↑x_1 * G.watch (↑x_1) x_2 * G.value (X x) (↑x_1) x_2 ^ 2 ≤ … ∧ ∀ (j : G.Place), Rounds (G.noisy (↑j.2.1) j.2.2) (G.ρ (↑j.2.1) j.2.2 * G.mix (G.value (X j.1)) (↑j.2.1) j.2.2) (y d j) (X j.1 (↑j.2.1) j.2.2)
    refine ⟨?_, fun _ => b ..⟩
    --> ⊢ ∑ x, ∑ x_1, ∑ x_2, G.θ t ↑x_1 * G.watch (↑x_1) x_2 * G.value (X x) (↑x_1) x_2 ^ 2 ≤ ↑G.chains * ∑ s ∈ range G.passes, G.θ t s * G.limit s
    rw [sum_comm, sum_range, mul_sum]
    --> ⊢ ∑ y, ∑ x, ∑ x_1, G.θ t ↑y * G.watch (↑y) x_1 * G.value (X x) (↑y) x_1 ^ 2 ≤ ∑ i, ↑G.chains * (G.θ t ↑i * G.limit ↑i)
    refine sum_le_sum fun s _ => ?_
    --> s : Fin G.passes;  x✝ : s ∈ univ
    --> ⊢ ∑ x, ∑ x_1, G.θ t ↑s * G.watch (↑s) x_1 * G.value (X x) (↑s) x_1 ^ 2 ≤ ↑G.chains * (G.θ t ↑s * G.limit ↑s)
    have := h.tuning.θ t ht s s.2
    --> this : 0 ≤ G.θ t ↑s
    obtain a | a := a t ht s s.2
    --> a : G.θ t ↑s = 0
    · simp [a]
    --> a : ∑ c, ∑ j, |G.watch (↑s) j| * G.value (X c) (↑s) j ^ 2 ≤ ↑G.chains * G.limit ↑s
    grw [mul_left_comm, ← a]
    --> ⊢ … ≤ G.θ t ↑s * ∑ c, ∑ j, |G.watch (↑s) j| * G.value (X c) (↑s) j ^ 2
    simp only [mul_sum, mul_assoc]
    --> ⊢ ∑ x, ∑ x_1, G.θ t ↑s * (G.watch (↑s) x_1 * G.value (X x) (↑s) x_1 ^ 2) ≤ ∑ x, ∑ i, G.θ t ↑s * (|G.watch (↑s) i| * G.value (X x) (↑s) i ^ 2)
    gcongr
    --> x✝ : Fin G.chains;  a✝¹ : x✝ ∈ univ;  x : J;  a✝ : x ∈ univ  ⊢ G.watch (↑s) x ≤ |G.watch (↑s) x|
    apply le_abs_self

theorem Ok.bounded : ∃ Q, Bounded Q G.top G.total ∧ ∀ x v, v = G.V *ᵥ (G.C *ᵥ v + G.inp * x) → ∑ j, G.w j * v j ^ 2 = Q x := by
  obtain ⟨K, hK⟩ := h.resolvent
  --> K : Matrix J J ℝ
  --> hK : ∀ (s : ℕ) (x : J → ℝ), turn s G.V *ᵥ (turn s G.C *ᵥ turn s K *ᵥ x + x) = turn s K *ᵥ x
  refine ⟨_, bounded_of (A := G.form K) (isHermitian_conjTranspose_mul_mul _ (isHermitian_diagonal _)) h.tuning.top
    fun κ _ _ g l o eig pos => h.tuning.bounds pos fun t => h.rule hH hp hs hv L hK o eig pos, fun x v e => ?_⟩
  --> x v : J → ℝ;  e : v = G.V *ᵥ (G.C *ᵥ v + G.inp * x)  ⊢ ∑ j, G.w j * v j ^ 2 = x ⬝ᵥ G.form K *ᵥ x
  have k : G.V *ᵥ (G.C *ᵥ K *ᵥ _ + _) = K *ᵥ _ := hK 0 (G.inp * x)
  --> k : G.V *ᵥ (G.C *ᵥ K *ᵥ (G.inp * x) + G.inp * x) = K *ᵥ (G.inp * x)
  have z : G.V *ᵥ G.C *ᵥ (v - K *ᵥ (G.inp * x)) = v - K *ᵥ (G.inp * x) := by
    simp only [mulVec_sub, mulVec_add] at e k ⊢
    --> e : v = G.V *ᵥ G.C *ᵥ v + G.V *ᵥ (G.inp * x)
    --> k : G.V *ᵥ G.C *ᵥ K *ᵥ (G.inp * x) + G.V *ᵥ (G.inp * x) = K *ᵥ (G.inp * x)
    --> ⊢ G.V *ᵥ G.C *ᵥ v - G.V *ᵥ G.C *ᵥ K *ᵥ (G.inp * x) = v - K *ᵥ (G.inp * x)
    linear_combination -e - k
  rw [eq_zero_of_causal (a := G.C.mulVecLin ∘ₗ G.V.mulVecLin) (h.causal 0) (G.C *ᵥ _) (sub_eq_zero.2 (congrArg _ z.symm)),
    mulVec_zero, eq_comm, sub_eq_zero] at z
  --> z : v = K *ᵥ (G.inp * x)
  simp only [dot_form, ← z, sq]

end Circuit

end

end Prb
end

section -- Prb.Spec
/-! What a random test establishes about some nodes of a formula. Shared definitions (owner: helper2). -/

namespace Ma.Formula

open Finset Matrix Fock.Mps

variable (F : Formula)

/-- The equation of node `v`, when each node without terms has its own input. `Solves` is the case `x = 1`. -/
def Runs {κ : Type} (x val : ℕ → Matrix (Fin F.N) κ ℝ) (v : ℕ) : Prop :=
  val v = F.viewMat ℝ (F.view v) *
    if F.terms v = 0 then x v else ∑ e ∈ range (F.terms v), F.coefMat ℝ (F.coef v e) (F.coef0 v e) * val (F.source v e)

/-- Bounds on the top eigenvalue and the trace of `∑ v ∈ S, w v * ‖val v‖ ^ 2`, as a quadratic form in the inputs. -/
structure Tested (S : Finset ℕ) (w : ℕ → ℝ) (top total : ℝ) : Prop where
  top {κ : Type} [Fintype κ] {x val : ℕ → Matrix (Fin F.N) κ ℝ} : (∀ v ∈ S, F.Runs x val v) →
    ∑ v ∈ S, w v * frob (val v) ≤ top * ∑ v ∈ S, frob (x v)
  total {κ : Type} [Fintype κ] {x val : ℕ → Matrix (Fin F.N) κ ℝ} : (∀ v ∈ S, F.Runs x val v) → (∀ v ∈ S, 0 ≤ w v) →
    (∀ z, ∑ v ∈ S, ∑ i, (x v *ᵥ z) i ^ 2 ≤ ∑ k, z k ^ 2) → ∑ v ∈ S, w v * frob (val v) ≤ total

end Ma.Formula
end

section -- Prb.Bridge
/-! Some consecutive nodes of a formula, as a circuit. -/

namespace Prb

open Finset Matrix Ma

noncomputable section

def live (x : ℕ) : ℕ := if x / 2048 % 9007199254740992 = 4503599627370496 then 0 else 1

def two (K : Type) [Field K] (e : ℕ) : K := 2 ^ e / 2 ^ 960

theorem power_pos (e f : ℕ) : (0 : ℝ) < 2 ^ e / 2 ^ f := div_pos (pow_pos two_pos _) (pow_pos two_pos _)

theorem live_eq {F : Formula} (h : 0 < F.D) (x : ℕ) : live x = if F.number ℝ x = 0 then 0 else 1 := by
  simp only [live, Formula.number, Formula.scale, power, mul_eq_zero_iff_right (div_pos (power_pos ..) (pow_pos (Nat.cast_pos.2 h) _)).ne', sub_eq_zero]
  --> ⊢ (if x / 2048 % 9007199254740992 = 4503599627370496 then 0 else 1) = if ↑(x / 2048 % 9007199254740992) = 4503599627370496 then 0 else 1
  norm_cast

variable (F : Formula) (K : Type) [Field K]

/-- The diagonal that node `v` applies last in pass `s`. -/
def side (s v : ℕ) : ℕ := if s % 2 = 0 then F.post (F.view v) else F.pre (F.view v)

def link (v u i : ℕ) : K := ∑ e ∈ range (F.terms v), if F.source v e = u then F.number K (if i = 0 then F.coef0 v e else F.coef v e) else 0

/-- A node multiplies its mix by its first diagonal, rounds it, and then applies this. -/
def finish (s v : ℕ) : F.Mat K :=
  .of fun i j => F.number K (F.diag (side F s v) i) * turn s (F.stored K (F.matrix (F.view v))) i j

/-- A test of the nodes `first + v`. `weight` and `code` are the codes of the weights and the roots. `start` is the inputs' exponent. -/
structure Plan extends Tuning where
  (first nodes start : ℕ)
  (weight code : ℕ → ℕ)
  info : (s v j : ℕ) → ℕ

namespace Plan

variable (P : Plan)

def grid (s v j : ℕ) : ℝ := two ℝ (P.info s v j % 1024 + 448)

def gain (s v j : ℕ) : ℕ := F.diag (side F (s + 1) (P.first + v)) j

def feed (s v : ℕ) : K := if s = 0 then 0 else if s % 2 = 0 then (1 - F.terms v : ℕ)
  else F.number K (P.weight v) - F.number K (P.code (s / 2)) * (1 - F.terms v : ℕ)

def mix (x : ℕ → ℕ → Fin F.N → K) (s v : ℕ) (i : Fin F.N) : K :=
  ∑ u ∈ range P.nodes, (if s % 2 = 0 then link F K (P.first + v) (P.first + u) i else link F K (P.first + u) (P.first + v) i) *
    (finish F K s (P.first + u) *ᵥ x s u) i + P.feed F K s (P.first + v) * (finish F K (s - 1) (P.first + v) *ᵥ x (s - 1) v) i

def watch (s v : ℕ) : ℝ := if s % 2 = 0 then F.number ℝ (P.weight v) else (1 - F.terms v : ℕ)

def statistic (x : ℕ → ℕ → ℝ) (s : ℕ) : ℝ := ∑ v ∈ range P.nodes, if P.watch F s (P.first + v) = 0 then 0 else |P.watch F s (P.first + v)| *
  ∑ j ∈ range F.N, (F.number ℝ (F.diag (side F s (P.first + v)) j) * x v j) ^ 2

abbrev circuit : Circuit (Fin P.nodes × Fin F.N) where
  toTuning := P.toTuning
  V := .of fun a b => if a.1 = b.1 then F.viewMat ℝ (F.view (P.first + a.1)) a.2 b.2 else 0
  C := .of fun a b => if a.2 = b.2 then link F ℝ (P.first + a.1) (P.first + b.1) a.2 else 0
  inp a := (1 - F.terms (P.first + a.1) : ℕ)
  w a := F.number ℝ (P.weight (P.first + a.1))
  ρ s a := F.number ℝ (P.gain F s a.1 a.2) / P.grid s a.1 a.2
  noisy s a := P.info s a.1 a.2 / 1024 % 8 ≠ 0
  rank a := a.1

structure Ok : Prop where
  D : 0 < F.D
  tuning : P.toTuning.Ok
  passes : 0 < P.passes
  root : ∀ k, P.root k = F.number ℝ (P.code k)
  source : ∀ v < P.nodes, ∀ e < F.terms (P.first + v), P.first ≤ F.source (P.first + v) e ∧ F.source (P.first + v) e < P.first + v
  input : ∀ v < P.nodes, F.terms (P.first + v) ≠ 0 ∨ ∀ s < 2, ∀ j < F.N, F.number ℝ (F.diag (side F s (P.first + v)) j) = 1
  dead : ∀ s, ∀ v < P.nodes, ∀ j < F.N, live (P.gain F s v j) = 0 → P.info s v j = 0
  start : ∀ v < P.nodes, F.terms (P.first + v) = 0 → ∀ j < F.N, P.info 0 v j % 1024 + 448 = P.start ∧ P.info 0 v j / 1024 % 8 ≠ 0
  plain : ∀ v < P.nodes, ∀ s < 2, P.watch F s (P.first + v) = 0 ∨ F.matrix (F.view (P.first + v)) = 63
  watch : ∀ r < P.rules, ∀ s < P.passes, P.θ r s = 0 ∨ ∀ v < P.nodes, 0 ≤ P.watch F s (P.first + v)

variable {F P} (h : P.Ok F)

theorem V_mulVec (s x a) : (turn s (P.circuit F).V *ᵥ x) a = (turn s (F.viewMat ℝ (F.view (P.first + a.1))) *ᵥ fun j => x (a.1, j)) a.2 := by
  unfold turn
  --> ⊢ ((if s % 2 = 0 then (circuit F P).V else (circuit F P).Vᵀ) *ᵥ x) a = ((if s % 2 = 0 then F.viewMat ℝ (F.view (P.first + ↑a.1)) else …ᵀ) *ᵥ fun j => x (a.1, j)) a.2
  split_ifs <;> simp [mulVec, dotProduct, Fintype.sum_prod_type]

theorem C_mulVec (s x a) : (turn s (P.circuit F).C *ᵥ x) a = ∑ u : Fin P.nodes,
    (if s % 2 = 0 then link F ℝ (P.first + a.1) (P.first + u) a.2 else link F ℝ (P.first + u) (P.first + a.1) a.2) * x (u, a.2) := by
  unfold turn
  --> ⊢ ((if s % 2 = 0 then (circuit F P).C else (circuit F P).Cᵀ) *ᵥ x) a = …
  split_ifs <;> simp [mulVec, dotProduct, Fintype.sum_prod_type]

theorem watch_eq (s a) : (P.circuit F).watch s a = P.watch F s (P.first + a.1) := ite_apply ..

theorem view_mulVec (s v x) : turn s (F.viewMat ℝ (F.view (P.first + v))) *ᵥ x =
    finish F ℝ s (P.first + v) *ᵥ fun j => F.number ℝ (P.gain F s v j) * x j := by
  ext i
  --> i : Fin F.N  ⊢ (… *ᵥ x) i = (finish F ℝ s (P.first + v) *ᵥ …) i
  simp only [mulVec, dotProduct]
  --> ⊢ ∑ x_1, turn s … i x_1 * x x_1 = ∑ x_1, finish F ℝ s (P.first + v) i x_1 * (F.number ℝ (gain F P s v ↑x_1) * x x_1)
  refine sum_congr rfl fun j _ => ?_
  --> j : Fin F.N;  x✝ : j ∈ univ
  --> ⊢ turn s … i j * x j = finish F ℝ s (P.first + v) i j * (F.number ℝ (gain F P s v ↑j) * x j)
  simp only [finish, of_apply, turn, gain, side, Formula.viewMat, Formula.diagMat, show (s + 1) % 2 = 0 ↔ ¬s % 2 = 0 by omega]
  split_ifs <;> simp <;> ring

theorem cancel_gain (s v j) (a b : ℝ) : a / P.grid s v j / (b / P.grid s v j) = a / b := div_div_div_cancel_right₀ (power_pos ..).ne' ..

include h

section

variable {x : ℕ → ℕ → ℕ → ℝ} (hx : ∀ s v j, P.info s v j = 0 → x s v j = 0)
include hx

theorem Ok.value_eq (s a) :
    (P.circuit F).value (fun s a => x s a.1 a.2 / P.grid s a.1 a.2) s a = (finish F ℝ s (P.first + a.1) *ᵥ (x s a.1 ·)) a.2 := by
  rw [Circuit.value, V_mulVec, view_mulVec]
  --> ⊢ (finish F ℝ s (P.first + ↑a.1) *ᵥ fun j => F.number ℝ (gain F P s ↑a.1 ↑j) * (x s ↑(a.1, j).1 ↑(a.1, j).2 / P.grid s ↑(a.1, j).1 ↑(a.1, j).2 / (circuit F P).ρ s (a.1, j))) a.2 = …
  congr with j
  --> j : Fin F.N  ⊢ … = x s ↑a.1 ↑j
  simp only [cancel_gain]
  --> ⊢ F.number ℝ (gain F P s ↑a.1 ↑j) * (x s ↑a.1 ↑j / F.number ℝ (gain F P s ↑a.1 ↑j)) = x s ↑a.1 ↑j
  exact mul_div_cancel_of_imp' fun z => hx _ _ _ (h.dead _ _ a.1.2 _ j.2 (by rw [live_eq h.D, if_pos z]))

theorem Ok.mix_eq (s a) :
    (P.circuit F).mix ((P.circuit F).value fun s a => x s a.1 a.2 / P.grid s a.1 a.2) s a = P.mix F ℝ (x · · ·) s a.1 a.2 := by
  rw [Circuit.mix, Pi.add_apply, C_mulVec]
  --> ⊢ ∑ u, (if s % 2 = 0 then link F ℝ (P.first + ↑a.1) (P.first + ↑u) ↑a.2 else link F ℝ (P.first + ↑u) (P.first + ↑a.1) ↑a.2) * (circuit F P).value (fun s a => x s ↑a.1 ↑a.2 / P.grid s ↑a.1 ↑a.2) s (u, a.2) + ((circuit F P).feed s * (circuit F P).value (fun s a => x s ↑a.1 ↑a.2 / P.grid s ↑a.1 ↑a.2) (s - 1)) a = …
  simp only [h.value_eq hx, mix, Pi.mul_apply, Circuit.feed, feed, ite_apply, h.root, sum_range]
  rfl

theorem Ok.statistic_eq (s) :
    ∑ a, |(P.circuit F).watch s a| * (P.circuit F).value (fun s a => x s a.1 a.2 / P.grid s a.1 a.2) s a ^ 2 = P.statistic F (x s) s := by
  simp only [h.value_eq hx, watch_eq, Fintype.sum_prod_type, statistic, sum_range, ← mul_sum]
  --> ⊢ ∑ x_1, |Plan.watch F P s (P.first + ↑x_1)| * ∑ i, (finish F ℝ s (P.first + ↑x_1) *ᵥ fun x_2 => x s ↑x_1 ↑x_2) i ^ 2 = ∑ i, if Plan.watch F P s (P.first + ↑i) = 0 then 0 else |Plan.watch F P s (P.first + ↑i)| * ∑ i_1, (F.number ℝ (F.diag (side F s (P.first + ↑i)) ↑i_1) * x s ↑i ↑i_1) ^ 2
  refine sum_congr rfl fun v _ => ?_
  --> v : Fin P.nodes;  x✝ : v ∈ univ
  --> ⊢ |Plan.watch F P s (P.first + ↑v)| * ∑ i, (finish F ℝ s (P.first + ↑v) *ᵥ fun x_1 => x s ↑v ↑x_1) i ^ 2 = if Plan.watch F P s (P.first + ↑v) = 0 then 0 else |Plan.watch F P s (P.first + ↑v)| * ∑ i, (F.number ℝ (F.diag (side F s (P.first + ↑v)) ↑i) * x s ↑v ↑i) ^ 2
  split_ifs with z
  --> z : Plan.watch F P s (P.first + ↑v) = 0
  --> ⊢ |Plan.watch F P s (P.first + ↑v)| * ∑ i, (finish F ℝ s (P.first + ↑v) *ᵥ fun x_1 => x s ↑v ↑x_1) i ^ 2 = 0
  · simp [z]
  --> z : ¬Plan.watch F P s (P.first + ↑v) = 0
  --> ⊢ |Plan.watch F P s (P.first + ↑v)| * ∑ i, (finish F ℝ s (P.first + ↑v) *ᵥ fun x_1 => x s ↑v ↑x_1) i ^ 2 = |Plan.watch F P s (P.first + ↑v)| * ∑ i, (F.number ℝ (F.diag (side F s (P.first + ↑v)) ↑i) * x s ↑v ↑i) ^ 2
  simp [finish, turn, Formula.stored, (h.plain v v.2 _ (s.mod_lt two_pos)).resolve_left (by rwa [Plan.watch, Nat.mod_mod]),
    mulVec, dotProduct, one_apply]

end

theorem Ok.circuit : (P.circuit F).Ok where
  tuning := h.tuning
  passes := h.passes
  V a b e := if_neg (Fin.ne_of_val_ne e)
  C a b (le : a.1.1 ≤ b.1) := ite_eq_right_iff.2 fun _ => sum_eq_zero fun e he => if_neg (by have := h.source _ a.1.2 e (mem_range.1 he); /-> this : P.first ≤ F.source (P.first + ↑a.1) e ∧ F.source (P.first + ↑a.1) e < P.first + ↑a.1  ⊢ ¬F.source (P.first + ↑a.1) e = P.first + ↑b.1 -/ omega)
  inp a := by
    --> ⊢ (Plan.circuit F P).inp a = 0 ∨ (Plan.circuit F P).noisy 0 a = true ∧ (Plan.circuit F P).inp a = 1 ∧ (Plan.circuit F P).C a = 0 ∧ ∀ (x : Fin P.nodes × Fin F.N → ℝ), ((Plan.circuit F P).V *ᵥ x) a = x a
    by_cases z : F.terms (P.first + a.1) = 0
    swap; /-> z : ¬F.terms (P.first + ↑a.1) = 0 -/ exact .inl (Nat.cast_eq_zero.2 (by omega))
    --> z : F.terms (P.first + ↑a.1) = 0
    have d (s hs) := (h.input _ a.1.2).resolve_left (· z) s hs _ a.2.2
    --> d : ∀ s < 2, F.number ℝ (F.diag (side F s (P.first + ↑a.1)) ↑a.2) = 1
    have m := (h.plain _ a.1.2 1 one_lt_two).resolve_left (by simp [Plan.watch, z])
    --> m : F.matrix (F.view (P.first + ↑a.1)) = 63
    refine .inr ⟨decide_eq_true (h.start _ a.1.2 z _ a.2.2).2, by simp [z], funext (by simp [link, z]), fun x => (V_mulVec 0 x a).trans ?_⟩
    --> x : Fin P.nodes × Fin F.N → ℝ
    --> ⊢ (turn 0 (F.viewMat ℝ (F.view (P.first + ↑a.1))) *ᵥ fun j => x (a.1, j)) a.2 = x a
    simp only [Nat.forall_lt_succ_right] at d
    --> d : ((∀ m < 0, F.number ℝ (F.diag (side F m (P.first + ↑a.1)) ↑a.2) = 1) ∧ F.number ℝ (F.diag (side F 0 (P.first + ↑a.1)) ↑a.2) = 1) ∧ F.number ℝ (F.diag (side F 1 (P.first + ↑a.1)) ↑a.2) = 1
    simp_all [turn, side, Formula.viewMat, Formula.stored, Formula.diagMat, mulVec_diagonal]
  ρ s x := funext fun a => by
    --> ⊢ (turn s (Plan.circuit F P).V *ᵥ fun j => (Plan.circuit F P).ρ s j * x j / (Plan.circuit F P).ρ s j) a = (turn s (Plan.circuit F P).V *ᵥ x) a
    rw [V_mulVec, V_mulVec]
    --> ⊢ (turn s (F.viewMat ℝ (F.view (P.first + ↑a.1))) *ᵥ fun j => (Plan.circuit F P).ρ s (a.1, j) * x (a.1, j) / (Plan.circuit F P).ρ s (a.1, j)) a.2 = (turn s (F.viewMat ℝ (F.view (P.first + ↑a.1))) *ᵥ fun j => x (a.1, j)) a.2
    simp only [view_mulVec, cancel_gain, mul_div_cancel_of_imp' (G₀ := ℝ) (mul_eq_zero_of_left · _), div_mul_eq_mul_div]
  watch r hr s hs a := (h.watch r hr s hs).imp_right fun H => (H _ a.1.2).trans_eq (watch_eq s a).symm

theorem Ok.runs {κ : Type} {x val : ℕ → Matrix (Fin F.N) κ ℝ} (H : ∀ v ∈ Ico P.first (P.first + P.nodes), F.Runs x val v) (k : κ) :
    let c (x : ℕ → Matrix (Fin F.N) κ ℝ) (a : Fin P.nodes × _) := x (P.first + a.1) a.2 k
    c val = turn 0 (P.circuit F).V *ᵥ (turn 0 (P.circuit F).C *ᵥ c val + (P.circuit F).inp * c x) := by
  ext ⟨v, i⟩
  --> v : Fin P.nodes;  i : Fin F.N
  --> ⊢ (fun x a => x (P.first + ↑a.1) a.2 k) val (v, i) = (turn 0 (Plan.circuit F P).V *ᵥ (turn 0 (Plan.circuit F P).C *ᵥ (fun x a => x (P.first + ↑a.1) a.2 k) val + (Plan.circuit F P).inp * (fun x a => x (P.first + ↑a.1) a.2 k) x)) (v, i)
  dsimp only
  --> ⊢ val (P.first + ↑v) i k = (turn 0 (of fun a b => if a.1 = b.1 then F.viewMat ℝ (F.view (P.first + ↑a.1)) a.2 b.2 else 0) *ᵥ ((turn 0 (of fun a b => if a.2 = b.2 then link F ℝ (P.first + ↑a.1) (P.first + ↑b.1) ↑a.2 else 0) *ᵥ fun a => val (P.first + ↑a.1) a.2 k) + (fun a => ↑(1 - F.terms (P.first + ↑a.1))) * fun a => x (P.first + ↑a.1) a.2 k)) (v, i)
  rw [V_mulVec, H _ (by simp), mul_apply]
  --> ⊢ ∑ j, F.viewMat ℝ (F.view (P.first + ↑v)) i j * (if F.terms (P.first + ↑v) = 0 then x (P.first + ↑v) else ∑ e ∈ range (F.terms (P.first + ↑v)), F.coefMat ℝ (F.coef (P.first + ↑v) e) (F.coef0 (P.first + ↑v) e) * val (F.source (P.first + ↑v) e)) j k = (turn 0 (F.viewMat ℝ (F.view (P.first + ↑(v, i).1))) *ᵥ fun j => … ((v, i).1, j)) (v, i).2
  refine sum_congr rfl fun j _ => congrArg _ ?_
  --> j : Fin F.N;  x✝ : j ∈ univ  ⊢ … = (fun j => …) j
  dsimp only [Pi.add_apply, Pi.mul_apply]
  --> ⊢ … = … (v, j) + ↑(1 - F.terms (P.first + ↑v)) * x (P.first + ↑v) j k
  rw [C_mulVec]
  --> ⊢ … = ∑ u, (if 0 % 2 = 0 then link F ℝ (P.first + ↑(v, j).1) (P.first + ↑u) ↑(v, j).2 else link F ℝ (P.first + ↑u) (P.first + ↑(v, j).1) ↑(v, j).2) * val (P.first + ↑(u, (v, j).2).1) (u, (v, j).2).2 k + …
  by_cases z : F.terms (P.first + v) = 0
  --> z : F.terms (P.first + ↑v) = 0
  · simp [z, link]
  --> z : ¬F.terms (P.first + ↑v) = 0
  simp only [z, show 1 - F.terms (P.first + v) = 0 by omega, link, Matrix.sum_apply, if_true, if_false, Nat.cast_zero, zero_mul,
    add_zero, sum_mul, sum_comm (s := univ)]
  --> ⊢ ∑ c ∈ range (F.terms (P.first + ↑v)), (F.coefMat ℝ (F.coef (P.first + ↑v) c) (F.coef0 (P.first + ↑v) c) * val (F.source (P.first + ↑v) c)) j k = ∑ y ∈ range (F.terms (P.first + ↑v)), ∑ x, (if F.source (P.first + ↑v) y = P.first + ↑x then F.number ℝ (if ↑j = 0 then F.coef0 (P.first + ↑v) y else F.coef (P.first + ↑v) y) else 0) * val (P.first + ↑x) j k
  refine sum_congr rfl fun e he => ?_
  --> e : ℕ;  he : e ∈ range (F.terms (P.first + ↑v))
  --> ⊢ (F.coefMat ℝ (F.coef (P.first + ↑v) e) (F.coef0 (P.first + ↑v) e) * val (F.source (P.first + ↑v) e)) j k = ∑ x, (if F.source (P.first + ↑v) e = P.first + ↑x then F.number ℝ (if ↑j = 0 then F.coef0 (P.first + ↑v) e else F.coef (P.first + ↑v) e) else 0) * val (P.first + ↑x) j k
  obtain ⟨a, b⟩ := h.source v v.2 e (mem_range.1 he)
  --> a : P.first ≤ F.source (P.first + ↑v) e;  b : F.source (P.first + ↑v) e < P.first + ↑v
  obtain ⟨u, e⟩ : ∃ u : Fin P.nodes, F.source (P.first + v) e = P.first + u := ⟨⟨_, by omega⟩, (Nat.add_sub_of_le a).symm⟩
  --> ⊢ (F.coefMat ℝ (F.coef (P.first + ↑v) e✝) (F.coef0 (P.first + ↑v) e✝) * val (F.source (P.first + ↑v) e✝)) j k = ∑ x, (if F.source (P.first + ↑v) e✝ = P.first + ↑x then F.number ℝ (if ↑j = 0 then F.coef0 (P.first + ↑v) e✝ else F.coef (P.first + ↑v) e✝) else 0) * val (P.first + ↑x) j k
  simp [e, Fin.val_inj, Formula.coefMat]

theorem Ok.tested (H : ∃ Q, Bounded Q P.top P.total ∧ ∀ x v, v = (P.circuit F).V *ᵥ ((P.circuit F).C *ᵥ v + (P.circuit F).inp * x) →
    ∑ j, (P.circuit F).w j * v j ^ 2 = Q x) : F.Tested (Ico P.first (P.first + P.nodes)) (fun v => F.number ℝ (P.weight v)) P.top P.total := by
  obtain ⟨Q, B, H⟩ := H
  --> Q : (Fin P.nodes × Fin F.N → ℝ) → ℝ;  B : Bounded Q P.top P.total
  --> H : ∀ (x v : Fin P.nodes × Fin F.N → ℝ), v = (Plan.circuit F P).V *ᵥ ((Plan.circuit F P).C *ᵥ v + (Plan.circuit F P).inp * x) → ∑ j, (Plan.circuit F P).w j * v j ^ 2 = Q x
  have s (f : ℕ → ℝ) : ∑ v ∈ Ico P.first (P.first + P.nodes), f v = ∑ v : Fin P.nodes, f (P.first + v) := by
    rw [sum_Ico_eq_sum_range, Nat.add_sub_cancel_left, sum_range]
  have e {κ : Type} [Fintype κ] (f : ℕ → Fin F.N → κ → ℝ) :
      ∑ v ∈ Ico P.first (P.first + P.nodes), ∑ j, ∑ k, f v j k = ∑ k, ∑ a : Fin P.nodes × _, f (P.first + a.1) a.2 k := by
    rw [s, eq_comm, sum_comm, Fintype.sum_prod_type]
  --> e : ∀ {κ : Type} [inst : Fintype κ] (f : ℕ → Fin F.N → κ → ℝ), ∑ v ∈ Ico P.first (P.first + P.nodes), ∑ j, ∑ k, f v j k = ∑ k, ∑ a, f (P.first + ↑a.1) a.2 k
  constructor <;> intro κ _ x val R <;> simp only [Fock.Mps.frob, mul_sum _ _ (F.number ..), e, fun k => H _ _ (h.runs R k)]
  --> κ : Type;  x val : ℕ → Matrix (Fin F.N) κ ℝ
  --> R : ∀ v ∈ Ico P.first (P.first + P.nodes), F.Runs x val v
  --> ⊢ (∑ x_1, Q fun a => x (P.first + ↑a.1) a.2 x_1) ≤ P.top * ∑ k, ∑ a, x (P.first + ↑a.1) a.2 k ^ 2
  · exact (sum_le_sum fun k _ => B.top _).trans (mul_sum ..).ge
  --> κ : Type;  x val : ℕ → Matrix (Fin F.N) κ ℝ
  --> R : ∀ v ∈ Ico P.first (P.first + P.nodes), F.Runs x val v
  --> ⊢ (∀ v ∈ Ico P.first (P.first + P.nodes), 0 ≤ F.number ℝ (P.weight v)) → (∀ (z : κ → ℝ), ∑ v ∈ Ico P.first (P.first + P.nodes), ∑ i, (x v *ᵥ z) i ^ 2 ≤ ∑ k, z k ^ 2) → (∑ x_1, Q fun a => x (P.first + ↑a.1) a.2 x_1) ≤ P.total
  · exact fun _ hz => B.total _ fun z => by simpa only [s, Fintype.sum_prod_type, mulVec, dotProduct] using hz z

end Plan

end

end Prb
end

section -- Prb.Luck
/-! If a test of some random integers, modulo a random prime, is likely to pass, then what it tests is likely to be true. -/

namespace Prb

open Finset MeasureTheory Chance Ma

def Holds (good : ℕ → ℕ) (low count tries picks : ℕ) (T : ℕ → ℕ → ℕ → Prop) (e : Draw) : Prop :=
  T (pick good low count (part (part (part e 0) 0) 0) tries (randint (part (part (part e 0) 0) 1) 0 picks))
    (randint (part (part e 0) 1) 0 low) (randint (part e 1) 0 low)

variable {good : ℕ → ℕ} {low count tries picks k n : ℕ} {bad ε : ℝ}

theorem likely_of_hash {α : Type} [MeasurableSpace α] [MeasurableSingletonClass α] [Countable α] {key : Draw → α} (hk : Measurable key)
    (T : Draw → ℕ → ℕ → ℕ → Prop) (hT : T.FactorsThrough key) {G : Draw → Prop} (h0 : 0 < low ∧ 0 < count ∧ 0 < picks) (hb : 0 ≤ bad)
    (hε : ε = k / low + (n / low + tries * (bad / count) / picks)) (L : Probe.Likely fun d => Holds good low count tries picks (T (part d 0)) (part d 1))
    (H : ∀ d, ¬G d → ∃ S : Finset ℕ, 0 ∉ S ∧ #S ≤ bad ∧ ∀ p, Many low n (fun y => Many low k (T d p y)) → p ∈ S) :
    1 / 10 ^ 9 - ε ≤ law.real {d | G d} := by
  have : 0 ≤ ε := hε ▸ by positivity
  have m : Measurable fun e => pick good low count (part e 0) tries (randint (part e 1) 0 picks) :=
    (measurable_from_prod_countable_left (f := (pick good low count · tries ·).uncurry) (measurable_pick tries)).comp
      (.prodMk (by fun_prop) (by fun_prop))
  have m' := (m.comp (measurable_part 0)).prodMk ((measurable_randint 0 low).comp (measurable_part 1))
  --> m' : Measurable fun a => (((fun e => pick good low count (part e 0) tries (randint (part e 1) 0 picks)) ∘ fun x => part x 0) a, ((fun x => randint x 0 low) ∘ fun x => part x 1) a)
  have a (d) (hd : ¬G d) : law.real {e | Holds good low count tries picks (T d) e} ≤ ε := by
    obtain ⟨S, S0, hS, H⟩ := H d hd
    --> S : Finset ℕ;  S0 : 0 ∉ S;  hS : ↑(#S) ≤ bad
    --> H : ∀ (p : ℕ), (Many low n fun y => Many low k (T d p y)) → p ∈ S
    have c := law_le_of_count (A := (pick good low count · tries · ∈ S)) (B := (low + randint · · count ∈ S)) (c := 0) (m := tries) h0.2.2
      (fun k => (measurable_from_nat (f := (· ∈ S))).comp (measurable_pick _ k))
      (fun k => (measurable_from_nat (f := (low + · ∈ S))).comp (measurable_randint k count)) (law_candidate h0.2.1)
      fun d => le_add_left ((count_pick (good := good) (low := low) (count := count) S0 d tries _ (by simp)).trans (card_le_card fun _ => by simp))
    --> c : law.real {d | pick good low count (part d 0) tries (randint (part d 1) 0 picks) ∈ S} ≤ (↑0 + ↑tries * (↑(#S) / ↑count)) / ↑picks
    grw [hS, Nat.cast_zero, zero_add] at c
    --> c : … ≤ ↑tries * (bad / ↑count) / ↑picks
    exact hε ▸ (law_le_many h0.1 k fun z => (measurable_of_countable (T d · · z).uncurry).comp m').trans (add_le_add_right
      ((law_le_many h0.1 n fun y => (measurable_from_nat (f := fun p => Many low k (T d p y))).comp m).trans
        (add_le_add_right ((law_mono fun _ => H _).trans c) _)) _)
  obtain ⟨f, rfl⟩ := (Function.factorsThrough_iff T).1 hT
  --> f : α → ℕ → ℕ → ℕ → Prop;  hT : Function.FactorsThrough (f ∘ key) key
  --> L : Probe.Likely fun d => Holds good low count tries picks ((f ∘ key) (part d 0)) (part d 1)
  --> H : ∀ (d : Draw), ¬G d → ∃ S, 0 ∉ S ∧ ↑(#S) ≤ bad ∧ ∀ (p : ℕ), (Many low n fun y => Many low k ((f ∘ key) d p y)) → p ∈ S
  --> a : ∀ (d : Draw), ¬G d → law.real {e | Holds good low count tries picks ((f ∘ key) d) e} ≤ ε
  have b := (law_parts (P := fun d => Holds good low count tries picks (f (key d)))
    ((measurable_of_countable (Function.uncurry ∘ f).uncurry.uncurry).comp ((hk.prodMap (m'.comp (measurable_part 0))).prodMk (by fun_prop)))).trans_le
    (lintegral_mono (g := fun d => .ofReal ε + {d | G d}.indicator 1 d) fun d => by
      --> d : Draw
      --> ⊢ law {e | Holds good low count tries picks (f (key d)) e} ≤ (fun d => ENNReal.ofReal ε + {d | G d}.indicator 1 d) d
      by_cases hd : G d
      --> hd : G d
      · exact le_add_left (by simp [hd, prob_le_one])
      --> hd : ¬G d
      · exact le_add_right ((ENNReal.le_ofReal_iff_toReal_le (measure_ne_top _ _) (by positivity)).2 (a d hd)))
  --> b : law {d | Holds good low count tries picks (f (key (part d 0))) (part d 1)} ≤ ∫⁻ (a : Draw), ENNReal.ofReal ε + {d | G d}.indicator 1 a ∂law
  grw [lintegral_add_left measurable_const, lintegral_indicator_one_le, lintegral_const, measure_univ, mul_one] at b
  --> b : law {d | Holds good low count tries picks (f (key (part d 0))) (part d 1)} ≤ ENNReal.ofReal ε + law {d | G d}
  replace L := lt_of_lt_of_le L ((ENNReal.toReal_mono (by finiteness) b).trans ENNReal.toReal_add_le)
  --> L : 1 / 10 ^ 9 < (ENNReal.ofReal ε).toReal + (law {d | G d}).toReal
  rw [ENNReal.toReal_ofReal (by positivity), ← measureReal_def] at L
  --> L : 1 / 10 ^ 9 < ε + law.real {d | G d}
  linarith

end Prb
end

section -- Prb.Words
/-! Untrusted code gives each noisy mix as digits in base `2 ^ 56`. Those before the point are the rounded value. -/

namespace Prb

open Finset Matrix MeasureTheory Chance Ma

noncomputable section

variable (F : Formula) (K : Type) [Field K] (w : ℕ → ℕ) (x k : ℕ)

def digit (l : ℕ) : K := ((w l % 72057594037927936 : ℕ) - if l < x / 1024 % 8 ∨ l + 1 < x / 1024 % 8 + x / 8192 % 8 then 0 else 36028797018963968) *
  two K (x % 1024 + 56 * (l + 8 - x / 1024 % 8))

def whole : K := ∑ l ∈ range (x / 1024 % 8 + x / 8192 % 8), if l < x / 1024 % 8 then 0 else digit K w x l

def mean : ℕ := k / 128 * if k % 64 = 0 then 32766 else 268435455 * (k % 64)

def claimed (n : ℕ) : K :=
  ∑ l ∈ range (x / 1024 % 8 + x / 8192 % 8), digit K w x l + if x / 1024 % 8 = 0 then 0 else (mean k - n) * two K (x % 1024 + 413)

theorem sum_digits_le {R : ℕ} (h : 0 < R) (n : ℕ) : ∑ l ∈ range n, w l % R * R ^ l ≤ R ^ n := by
  induction n with | zero => simp | succ n ih
  --> ih : ∑ l ∈ range n, w l % R * R ^ l ≤ R ^ n  ⊢ ∑ l ∈ range (n + 1), w l % R * R ^ l ≤ R ^ (n + 1)
  grw [sum_range_succ, ih, ← one_add_mul, Nat.one_add_le_iff.2 (Nat.mod_lt _ h), pow_succ']

theorem rounds (n : ℕ) : Rounds (x / 1024 % 8 ≠ 0) (claimed ℝ w x k n / two ℝ (x % 1024 + 448)) ((n - mean k) / 34359738368)
    (whole ℝ w x / two ℝ (x % 1024 + 448)) := by
  have e (l) : two ℝ (x % 1024 + 56 * (l + 8 - x / 1024 % 8)) / two ℝ (x % 1024 + 448) = 72057594037927936 ^ l / 72057594037927936 ^ (x / 1024 % 8) := by
    rw [two, two, div_div_div_cancel_right₀ (by positivity), div_eq_div_iff (by positivity) (by positivity), show (72057594037927936 : ℝ) = 2 ^ 56 by norm_num]
    --> ⊢ 2 ^ (x % 1024 + 56 * (l + 8 - x / 1024 % 8)) * (2 ^ 56) ^ (x / 1024 % 8) = (2 ^ 56) ^ l * 2 ^ (x % 1024 + 448)
    simp only [← pow_mul, ← pow_add]
    --> ⊢ 2 ^ (x % 1024 + 56 * (l + 8 - x / 1024 % 8) + 56 * (x / 1024 % 8)) = 2 ^ (56 * l + (x % 1024 + 448))
    exact congrArg _ (by omega)
  have f : two ℝ (x % 1024 + 413) / two ℝ (x % 1024 + 448) = 1 / 34359738368 := by
    rw [two, two, div_div_div_cancel_right₀ (by positivity), pow_add _ (_ + 413) 35, div_mul_cancel_left₀] <;> norm_num
  have l := Nat.cast_le (α := ℝ).2 (sum_digits_le w (by norm_num : 0 < 72057594037927936) (x / 1024 % 8))
  --> l : ↑(∑ l ∈ range (x / 1024 % 8), w l % 72057594037927936 * 72057594037927936 ^ l) ≤ ↑(72057594037927936 ^ (x / 1024 % 8))
  simp only [Nat.cast_sum, Nat.cast_mul, Nat.cast_pow, Nat.cast_ofNat] at l
  --> l : ∑ x ∈ range (x / 1024 % 8), ↑(w x % 72057594037927936) * 72057594037927936 ^ x ≤ 72057594037927936 ^ (x / 1024 % 8)
  obtain ⟨l0, l1⟩ := unitInterval.div_mem (by positivity) (by positivity) l
  --> l0 : 0 ≤ (∑ x ∈ range (x / 1024 % 8), ↑(w x % 72057594037927936) * 72057594037927936 ^ x) / 72057594037927936 ^ (x / 1024 % 8)
  --> l1 : (∑ x ∈ range (x / 1024 % 8), ↑(w x % 72057594037927936) * 72057594037927936 ^ x) / 72057594037927936 ^ (x / 1024 % 8) ≤ 1
  have c : claimed ℝ w x k n = whole ℝ w x + (∑ l ∈ range (x / 1024 % 8), digit ℝ w x l + if x / 1024 % 8 = 0 then 0 else (mean k - n) * two ℝ (x % 1024 + 413)) := by
    simp +contextual [claimed, whole, sum_range_add, add_assoc, add_left_comm, sum_eq_zero]
  rw [Rounds, c]
  split_ifs with a b b <;> simp only [decide_eq_true_eq] at a <;> try contradiction
  swap; /-> b : x / 1024 % 8 = 0;  a : ¬x / 1024 % 8 ≠ 0  ⊢ whole ℝ w x / two ℝ (x % 1024 + 448) = (whole ℝ w x + (∑ l ∈ range (x / 1024 % 8), digit ℝ w x l + 0)) / two ℝ (x % 1024 + 448) -/ simp [b]
  --> b : ¬x / 1024 % 8 = 0;  a : x / 1024 % 8 ≠ 0
  --> ⊢ whole ℝ w x / two ℝ (x % 1024 + 448) = ↑⌊whole ℝ w x / two ℝ (x % 1024 + 448)⌋ ∧ (whole ℝ w x + (∑ l ∈ range (x / 1024 % 8), digit ℝ w x l + (↑(mean k) - ↑n) * two ℝ (x % 1024 + 413))) / two ℝ (x % 1024 + 448) + (↑n - ↑(mean k)) / 34359738368 - whole ℝ w x / two ℝ (x % 1024 + 448) ∈ Set.Icc 0 1
  refine ⟨(Int.floor_eq_self_iff_mem _ |>.2 ?_).symm, ?_⟩
  --> ⊢ whole ℝ w x / two ℝ (x % 1024 + 448) ∈ Set.range Int.cast
  · rw [whole, sum_div]
    --> ⊢ ∑ i ∈ range (x / 1024 % 8 + x / 8192 % 8), (if i < x / 1024 % 8 then 0 else digit ℝ w x i) / two ℝ (x % 1024 + 448) ∈ Set.range Int.cast
    refine (Int.castRingHom ℝ).range.sum_mem fun l _ => ?_
    --> l : ℕ;  x✝ : l ∈ range (x / 1024 % 8 + x / 8192 % 8)
    --> ⊢ (if l < x / 1024 % 8 then 0 else digit ℝ w x l) / two ℝ (x % 1024 + 448) ∈ (Int.castRingHom ℝ).range
    split_ifs with h
    --> h : l < x / 1024 % 8  ⊢ 0 / two ℝ (x % 1024 + 448) ∈ (Int.castRingHom ℝ).range
    · simp
    --> h : ¬l < x / 1024 % 8  ⊢ digit ℝ w x l / two ℝ (x % 1024 + 448) ∈ (Int.castRingHom ℝ).range
    rw [digit, mul_div_assoc, e, div_eq_mul_inv, ← pow_sub₀ _ (by norm_num) (not_lt.1 h)]
    --> ⊢ (↑(w l % 72057594037927936) - if l < x / 1024 % 8 ∨ l + 1 < x / 1024 % 8 + x / 8192 % 8 then 0 else 36028797018963968) * 72057594037927936 ^ (l - x / 1024 % 8) ∈ (Int.castRingHom ℝ).range
    exact mul_mem (sub_mem (natCast_mem ..) (ite_mem.2 ⟨fun _ => zero_mem _, fun _ => ofNat_mem ..⟩)) (pow_mem (ofNat_mem ..) _)
  --> ⊢ (whole ℝ w x + (∑ l ∈ range (x / 1024 % 8), digit ℝ w x l + (↑(mean k) - ↑n) * two ℝ (x % 1024 + 413))) / two ℝ (x % 1024 + 448) + (↑n - ↑(mean k)) / 34359738368 - whole ℝ w x / two ℝ (x % 1024 + 448) ∈ Set.Icc 0 1
  simp only [add_div, sum_div, digit, sum_range, Fin.is_lt, true_or, if_true, sub_zero, mul_div_assoc, e, f] at l0 l1 ⊢
  --> l0 : 0 ≤ ∑ x_1, ↑(w ↑x_1 % 72057594037927936) * (72057594037927936 ^ ↑x_1 / 72057594037927936 ^ (x / 1024 % 8))
  --> l1 : ∑ x_1, ↑(w ↑x_1 % 72057594037927936) * (72057594037927936 ^ ↑x_1 / 72057594037927936 ^ (x / 1024 % 8)) ≤ 1
  --> ⊢ … + (∑ x_1, ↑(w ↑x_1 % 72057594037927936) * (72057594037927936 ^ ↑x_1 / 72057594037927936 ^ (x / 1024 % 8)) + (↑(mean k) - ↑n) * (1 / 34359738368)) + (↑n - ↑(mean k)) / 34359738368 - whole ℝ w x / two ℝ (x % 1024 + 448) ∈ Set.Icc 0 1
  constructor <;> linarith

def word (i : ℕ) : ℕ := k / 64 * (if k % 64 = 0 then w (64 * i) / 34359738368 / 16384 + w (64 * i) / 34359738368 % 16384
  else ∑ l ∈ range (k % 64), w (64 * i + l) / 34359738368) + w (64 * i) % 34359738368

def coarse (h : ℕ) : ℝ := (k / 64 : ℕ) / 34359738368 * (if k % 64 = 0 then h / 16384 + h % 16384 else h : ℕ)

theorem word_div (i : ℕ) : (word w k i - mean k) / 34359738368 = ∑ l : Fin (k % 64 - 1 + 1), coarse k (w (64 * i + l) / 34359738368) - mean k / 34359738368
    + (w (64 * i) % 34359738368 : ℕ) / 34359738368 := by
  simp only [word, coarse, ← mul_sum]
  --> ⊢ (↑((k / 64 * if k % 64 = 0 then w (64 * i) / 34359738368 / 16384 + w (64 * i) / 34359738368 % 16384 else ∑ l ∈ range (k % 64), w (64 * i + l) / 34359738368) + w (64 * i) % 34359738368) - ↑(mean k)) / 34359738368 = ↑(k / 64) / 34359738368 * ∑ i_1, ↑(if k % 64 = 0 then w (64 * i + ↑i_1) / 34359738368 / 16384 + w (64 * i + ↑i_1) / 34359738368 % 16384 else w (64 * i + ↑i_1) / 34359738368) - ↑(mean k) / 34359738368 + …
  generalize 34359738368 = F, 16384 = N
  --> F N : ℕ
  --> ⊢ (↑((k / 64 * if k % 64 = 0 then w (64 * i) / F / N + w (64 * i) / F % N else ∑ l ∈ range (k % 64), w (64 * i + l) / F) + w (64 * i) % F) - ↑(mean k)) / 34359738368 = ↑(k / 64) / 34359738368 * ∑ i_1, ↑(if k % 64 = 0 then w (64 * i + ↑i_1) / F / N + w (64 * i + ↑i_1) / F % N else w (64 * i + ↑i_1) / F) - ↑(mean k) / 34359738368 + ↑(w (64 * i) % F) / 34359738368
  generalize k % 64 = m
  --> m : ℕ
  --> ⊢ (↑((k / 64 * if m = 0 then … else ∑ l ∈ range m, w (64 * i + l) / F) + w (64 * i) % F) - ↑(mean k)) / 34359738368 = ↑(k / 64) / 34359738368 * ∑ i_1, ↑(if m = 0 then … else w (64 * i + ↑i_1) / F) - ↑(mean k) / 34359738368 + ↑(w (64 * i) % F) / 34359738368
  cases m <;> simp [sum_range] <;> ring

/-- The noise has `kinds 1` for the inputs of pass `0`, and otherwise `kinds 0`. -/
structure Noisy extends Plan where
  big : ℕ
  kinds : ℕ → ℕ
  risk : ℝ

namespace Noisy

variable (P : Noisy)

def kind (s v : ℕ) : ℕ := P.kinds (1 - F.terms (P.first + v) - s)

def index (c s v j : ℕ) : ℕ := c + 64 * (j + 65536 * (P.first + v + 65536 * s))

def random (d : Draw) (i : ℕ) : ℕ := if i < P.big then randint d i 9223372036854775808 else 0

variable (W : (c s v j l : ℕ) → ℕ) (r : ℕ → ℕ)

def rounded (c s v j : ℕ) : K := whole K (W c s v j) (P.info s v j)

def error (c s v : ℕ) (j : Fin F.N) : K :=
  claimed K (W c s v j) (P.info s v j) (P.kind F s v) (word r (P.kind F s v) (P.index c s v j)) / F.number K (P.gain F s v j)
    - live (P.gain F s v j) * P.mix F K (P.rounded K W c · · ·) s v j

def Exact : Prop := ∀ c < P.chains, ∀ s < P.passes, ∀ v < P.nodes, ∀ j, P.error F K W r c s v j = 0

def Small : Prop := ∀ r < P.rules, ∀ s < P.passes,
  P.θ r s = 0 ∨ ∑ c ∈ range P.chains, P.statistic F (P.rounded ℝ W c s) s ≤ P.chains * P.limit s

structure Ok : Prop where
  plan : P.toPlan.Ok F
  nodes : P.first + P.nodes ≤ 65536
  chains : P.chains ≤ 64
  terms : ∀ v < P.nodes, F.terms (P.first + v) ≤ 65536
  big : 17592186044416 * P.passes ≤ P.big
  risk : P.risk < 1 / 10 ^ 9
  slack : P.slack = 82 * ((F.N * P.nodes * P.passes * P.chains : ℕ) / 34359738368) - 2 * Real.log (1 / 10 ^ 9 - P.risk)
  noise : ∀ b < 2, ∃ n K p a X, Bells (if P.kinds b % 64 = 0 then 2 else P.kinds b % 64) (if P.kinds b % 64 = 0 then 16384 else 268435456 : ℕ)
    ((P.kinds b / 64 : ℕ) / 34359738368) n K p a X ((b / two ℝ P.start) ^ 2 + P.cap / 4 + 1 / 4)

variable {F P W} (h : P.Ok F)
include h

theorem Ok.smooth (b) (hb : b < 2) : ∃ t ≥ ((b : ℕ) / two ℝ P.start) ^ 2 + P.cap / 4 + 1 / 4,
    Smooth (amplitude 268435456 (coarse (P.kinds b)) · ^ (P.kinds b % 64 - 1 + 1)) t := by
  obtain ⟨_, _, _, _, _, B⟩ := h.noise b hb
  --> w✝² w✝¹ w✝ : ℕ → ℝ
  --> B : Bells (if P.kinds b % 64 = 0 then 2 else P.kinds b % 64) (↑(if P.kinds b % 64 = 0 then 16384 else 268435456)) (↑(P.kinds b / 64) / 34359738368) w✝⁴ w✝³ w✝² w✝¹ w✝ ((↑b / two ℝ P.start) ^ 2 + P.cap / 4 + 1 / 4)
  refine (B.smooth (by grind)).imp fun t => .imp_right (cast (congrArg (Smooth · t) (funext fun u => ?_)))
  --> t u : ℝ
  --> ⊢ (amplitude (if P.kinds b % 64 = 0 then 16384 else 268435456) (fun x => ↑(P.kinds b / 64) / 34359738368 * ↑x) u ^ if P.kinds b % 64 = 0 then 2 else P.kinds b % 64) = amplitude 268435456 (coarse (P.kinds b)) u ^ (P.kinds b % 64 - 1 + 1)
  unfold coarse
  --> ⊢ … = amplitude 268435456 (fun h => ↑(P.kinds b / 64) / 34359738368 * ↑(if P.kinds b % 64 = 0 then h / 16384 + h % 16384 else h)) u ^ (P.kinds b % 64 - 1 + 1)
  split_ifs with z
  --> z : P.kinds b % 64 = 0
  --> ⊢ amplitude 16384 … u ^ 2 = amplitude 268435456 (fun h => ↑(P.kinds b / 64) / 34359738368 * ↑(h / 16384 + h % 16384)) u ^ (P.kinds b % 64 - 1 + 1)
  exacts [by norm_num only [← amplitude_sq, z, pow_one], by rw [Nat.sub_one_add_one z]]

theorem Ok.tested (hN : F.N ≤ 65536) (L : 1 / 10 ^ 9 - P.risk ≤ law.real {d | ∃ W, P.Small F W ∧ P.Exact F ℝ W (P.random d)}) :
    F.Tested (Ico P.first (P.first + P.nodes)) (fun v => F.number ℝ (P.weight v)) P.top P.total := by
  choose t ht S using fun i : (P.circuit F).Place => h.smooth (1 - F.terms (P.first + i.2.2.1) - i.2.1) (by omega)
  --> t : (Plan.circuit F P.toPlan).Place → ℝ
  --> ht : ∀ (i : (Plan.circuit F P.toPlan).Place), t i ≥ (↑(1 - F.terms (P.first + ↑i.2.2.1) - ↑i.2.1) / two ℝ P.start) ^ 2 + P.cap / 4 + 1 / 4
  --> S : ∀ (i : (Plan.circuit F P.toPlan).Place), Smooth (fun x => amplitude 268435456 (coarse (P.kinds (1 - F.terms (P.first + ↑i.2.2.1) - ↑i.2.1))) x ^ (P.kinds (1 - F.terms (P.first + ↑i.2.2.1) - ↑i.2.1) % 64 - 1 + 1)) (t i)
  have ⟨ok, _, _, _, big, risk, slack, _⟩ := h
  --> ok : Plan.Ok F P.toPlan;  nodes✝ : P.first + P.nodes ≤ 65536;  chains✝ : P.chains ≤ 64
  --> terms✝ : ∀ v < P.nodes, F.terms (P.first + v) ≤ 65536;  big : 17592186044416 * P.passes ≤ P.big
  --> risk : P.risk < 1 / 10 ^ 9
  --> slack : P.slack = 82 * (↑(F.N * P.nodes * P.passes * P.chains) / 34359738368) - 2 * Real.log (1 / 10 ^ 9 - P.risk)
  --> noise✝ : ∀ b < 2, ∃ n K p a X, Bells (if P.kinds b % 64 = 0 then 2 else P.kinds b % 64) (↑(if P.kinds b % 64 = 0 then 16384 else 268435456)) (↑(P.kinds b / 64) / 34359738368) n K p a X ((↑b / two ℝ P.start) ^ 2 + P.cap / 4 + 1 / 4)
  have peel {n a b c d : ℕ} (h : a < n) (h' : c < n) : a + n * b = c + n * d ↔ b = d ∧ a = c := by
    simpa [h', eq_comm (a := c + _), (Nat.div_mod_unique h.pos).2 ⟨rfl, h⟩] using (@Nat.div_mod_unique n (a + n * b) d c h.pos).symm
  have H : Hides (fun d i => (word (P.random d) (P.kind F i.2.1 i.2.2.1) (P.index i.1 i.2.1 i.2.2.1 i.2.2.2) - mean (P.kind F i.2.1 i.2.2.1)) / 34359738368)
      t (Fintype.card (P.circuit F).Place / 34359738368) := by
    have := hides (index := fun i => P.index i.1 i.2.1 i.2.2.1 i.2.2.2) (F := 34359738368) (hf := S)
      (fun ⟨_, _, _, _⟩ ⟨_, _, _, _⟩ e => by dsimp only [index] at *; simp (disch := omega) only [peel] at e; simp; omega) (fun _ => by omega) (by omega) (by omega) fun i => mean (P.kind F i.2.1 i.2.2.1) / 34359738368
    --> this : Hides (fun d j => ∑ l, coarse (P.kinds (1 - F.terms (P.first + ↑j.2.2.1) - ↑j.2.1)) (randint d (64 * P.index ↑j.1 ↑j.2.1 ↑j.2.2.1 ↑j.2.2.2 + ↑l) (34359738368 * 268435456) / 34359738368) - ↑(mean (kind F P ↑j.2.1 ↑j.2.2.1)) / 34359738368 + ↑(randint d (64 * P.index ↑j.1 ↑j.2.1 ↑j.2.2.1 ↑j.2.2.2) (34359738368 * 268435456) % 34359738368) / ↑34359738368) t (↑(Fintype.card (Plan.circuit F P.toPlan).Place) / ↑34359738368)
    have l (i : (P.circuit F).Place) (k) (l : Fin (k % 64 - 1 + 1)) : 64 * P.index i.1 i.2.1 i.2.2.1 i.2.2.2 + l < P.big := by
      have : i.1 < P.chains ∧ i.2.1 < P.passes := ⟨i.1.2, i.2.1.2⟩
      rw [index]; /-> ⊢ 64 * (↑i.1 + 64 * (↑i.2.2.2 + 65536 * (P.first + ↑i.2.2.1 + 65536 * ↑i.2.1))) + ↑l < P.big -/ omega
    simpa only [word_div, random, l, Nat.lt_of_add_right_lt (l _ 0 0), if_true, Nat.reduceMul, Nat.cast_ofNat, kind] using this
  refine ok.tested (ok.circuit.bounded H (sub_pos.2 risk) ?_ (fun c s ⟨v, j⟩ => ?_) (L.trans (measureReal_mono fun d ⟨W, S, E⟩ => ?_)))
  --> ⊢ 82 * (↑(Fintype.card (Plan.circuit F P.toPlan).Place) / 34359738368) - 2 * Real.log (1 / 10 ^ 9 - P.risk) ≤ (Plan.circuit F P.toPlan).slack
  · simp only [slack, Fintype.card_prod, Fintype.card_fin]
    --> ⊢ 82 * (↑(P.chains * (P.passes * (P.nodes * F.N))) / 34359738368) - 2 * Real.log (1 / 10 ^ 9 - P.risk) ≤ 82 * (↑(F.N * P.nodes * P.passes * P.chains) / 34359738368) - 2 * Real.log (1 / 10 ^ 9 - P.risk)
    ring_nf; /-> ⊢ ↑(P.chains * P.passes * P.nodes * F.N) * (41 / 17179869184) - Real.log (1 / 1000000000 - P.risk) * 2 ≤ ↑(P.chains * P.passes * P.nodes * F.N) * (41 / 17179869184) - Real.log (1 / 1000000000 - P.risk) * 2 -/ rfl
  --> c : Fin (Plan.circuit F P.toPlan).chains;  s : Fin (Plan.circuit F P.toPlan).passes
  --> x✝ : Fin P.nodes × Fin F.N;  v : Fin P.nodes;  j : Fin F.N
  --> ⊢ (if ↑s = 0 then (Plan.circuit F P.toPlan).ρ ↑s (v, j) * (Plan.circuit F P.toPlan).inp (v, j) else 0) ^ 2 ≤ t (c, s, v, j) - 1 / 4 - (Plan.circuit F P.toPlan).cap / 4
  · refine le_of_eq_of_le ?_ (le_sub_iff_add_le.2 (le_sub_iff_add_le.2 (ht _)))
    --> ⊢ … = (↑(1 - F.terms (P.first + ↑(c, s, v, j).2.2.1) - ↑(c, s, v, j).2.1) / two ℝ P.start) ^ 2
    by_cases z : F.terms (P.first + v) = 0
    swap; /-> z : ¬F.terms (P.first + ↑v) = 0 -/ simp [show 1 - F.terms (P.first + v) = 0 by omega]
    --> z : F.terms (P.first + ↑v) = 0
    obtain ⟨_ | s, _⟩ := s <;> simp [z, Plan.grid, Plan.gain, ok.start v v.2 z j j.2, (ok.input v v.2).resolve_left (· z) 1 one_lt_two j j.2]
  --> d : Draw;  x✝ : d ∈ {d | ∃ W, Small F P W ∧ Exact F ℝ P W (P.random d)};  W : ℕ → ℕ → ℕ → ℕ → ℕ → ℕ
  --> S : Small F P W;  E : Exact F ℝ P W (P.random d)
  --> ⊢ d ∈ {d | ∃ X, (Plan.circuit F P.toPlan).Passes (fun i => (↑(word (P.random d) (kind F P ↑i.2.1 ↑i.2.2.1) (P.index ↑i.1 ↑i.2.1 ↑i.2.2.1 ↑i.2.2.2)) - ↑(mean (kind F P ↑i.2.1 ↑i.2.2.1))) / 34359738368) X}
  have hx (c s v j) (z : P.info s v j = 0) : P.rounded ℝ W c s v j = 0 := by simp [rounded, whole, z]
  refine ⟨fun c s a => P.rounded ℝ W c s a.1 a.2 / P.grid s a.1 a.2, fun r hr s hs => (S r hr s hs).imp_right (le_of_eq_of_le ?_), fun c s ⟨v, j⟩ => ?_⟩
  --> r : ℕ;  hr : r < (Plan.circuit F P.toPlan).rules;  s : ℕ;  hs : s < (Plan.circuit F P.toPlan).passes
  --> ⊢ ∑ c, ∑ j, |(Plan.circuit F P.toPlan).watch s j| * (Plan.circuit F P.toPlan).value ((fun c s a => rounded ℝ P W (↑c) s ↑a.1 ↑a.2 / P.grid s ↑a.1 ↑a.2) c) s j ^ 2 = ∑ c ∈ range P.chains, Plan.statistic F P.toPlan (rounded ℝ P W c s) s
  · rw [sum_range]
    --> ⊢ … = ∑ i, Plan.statistic F P.toPlan (rounded ℝ P W (↑i) s) s
    exact sum_congr rfl fun c _ => ok.statistic_eq (hx c) s
  --> c : Fin (Plan.circuit F P.toPlan).chains;  s : Fin (Plan.circuit F P.toPlan).passes
  --> x✝ : Fin P.nodes × Fin F.N;  v : Fin P.nodes;  j : Fin F.N
  --> ⊢ Rounds ((Plan.circuit F P.toPlan).noisy ↑s (v, j)) ((Plan.circuit F P.toPlan).ρ ↑s (v, j) * (Plan.circuit F P.toPlan).mix ((Plan.circuit F P.toPlan).value ((fun c s a => rounded ℝ P W (↑c) s ↑a.1 ↑a.2 / P.grid s ↑a.1 ↑a.2) c)) ↑s (v, j)) (… (c, s, v, j)) ((fun c s a => rounded ℝ P W (↑c) s ↑a.1 ↑a.2 / P.grid s ↑a.1 ↑a.2) c ↑s (v, j))
  rw [ok.mix_eq (hx c), div_mul_eq_mul_div, show _ * _ = claimed ℝ (W c s v j) (P.info s v j) (P.kind F s v) (word (P.random d) (P.kind F s v) (P.index c s v j)) from ?_]
  --> ⊢ Rounds … (claimed ℝ (W ↑c ↑s ↑v ↑j) (P.info ↑s ↑v ↑j) (kind F P ↑s ↑v) (word (P.random d) (kind F P ↑s ↑v) (P.index ↑c ↑s ↑v ↑j)) / P.grid ↑s ↑(v, j).1 ↑(v, j).2) … …
  · exact rounds ..
  --> ⊢ F.number ℝ (Plan.gain F P.toPlan ↑s ↑(v, j).1 ↑(v, j).2) * Plan.mix F ℝ P.toPlan (fun x1 x2 x3 => rounded ℝ P W (↑c) x1 x2 ↑x3) ↑s ↑(v, j).1 (v, j).2 = claimed ℝ (W ↑c ↑s ↑v ↑j) (P.info ↑s ↑v ↑j) (kind F P ↑s ↑v) (word (P.random d) (kind F P ↑s ↑v) (P.index ↑c ↑s ↑v ↑j))
  replace E := E c c.2 s s.2 v v.2 j
  --> E : error F ℝ P W (P.random d) (↑c) (↑s) (↑v) j = 0
  have z := ok.dead s v v.2 j j.2
  --> z : live (Plan.gain F P.toPlan ↑s ↑v ↑j) = 0 → P.info ↑s ↑v ↑j = 0
  simp only [error, live_eq ok.D] at E z
  --> E : claimed ℝ (W ↑c ↑s ↑v ↑j) (P.info ↑s ↑v ↑j) (kind F P ↑s ↑v) (word (P.random d) (kind F P ↑s ↑v) (P.index ↑c ↑s ↑v ↑j)) / F.number ℝ (Plan.gain F P.toPlan ↑s ↑v ↑j) - ↑(if F.number ℝ (Plan.gain F P.toPlan ↑s ↑v ↑j) = 0 then 0 else 1) * Plan.mix F ℝ P.toPlan (fun x1 x2 x3 => rounded ℝ P W (↑c) x1 x2 ↑x3) (↑s) (↑v) j = 0
  --> z : (if F.number ℝ (Plan.gain F P.toPlan ↑s ↑v ↑j) = 0 then 0 else 1) = 0 → P.info ↑s ↑v ↑j = 0
  split_ifs at E z with a
  --> a : F.number ℝ (Plan.gain F P.toPlan ↑s ↑v ↑j) = 0;  E : … - ↑0 * … = 0
  --> z : 0 = 0 → P.info ↑s ↑v ↑j = 0
  exacts [by simp [a, z rfl, claimed], by linear_combination (norm := field) -F.number ℝ (P.gain F s v j) * E]

end Noisy

end

end Prb
end

section -- Prb.Hash
/-! It is enough to check the digits modulo a random prime. -/

namespace Prb

open Finset Matrix Chance Ma

section

variable {D h h' c c' : ℕ} {f g : ∀ (K : Type) [Field K], K}

theorem rational_sub (a : Rational D h c f) (b : Rational D h' c' g) : Rational D (max h h') (max c c' + 1) fun K _ => f K - g K :=
  (a.mono (by omega) (by omega)).sub (b.mono (by omega) (by omega))

theorem rational_add (a : Rational D h c f) : Rational D h' c' g → Rational D (max h h') (max c c' + 1) fun K _ => f K + g K
  | ⟨n, b, e⟩ => by
    --> ⊢ Rational D (max h h') (max c c' + 1) fun K x => f K + g K
    simpa only [sub_neg_eq_add] using rational_sub a (g := fun K _ => -g K) ⟨-n, (abs_neg n).trans_le b, fun K _ hK => by simp [e K hK]⟩

theorem rational_ite (p : Prop) [Decidable p] (a : Rational D h c f) (b : Rational D h c g) : Rational D h c fun K _ => if p then f K else g K := by
  split_ifs <;> assumption

theorem rational_nat {n : ℕ} (h : n ≤ 2 ^ 99) : Rational D 1 0 fun _ _ => n := by
  refine ⟨(n * common D : ℕ), ?_, by simp⟩
  --> ⊢ |↑(n * common D)| ≤ (2 ^ 307 * ↑(common D)) ^ 1 * 65536 ^ 0
  grw [Nat.abs_cast, h, pow_one, pow_zero, mul_one, Nat.cast_mul, Nat.cast_pow, Nat.cast_ofNat, pow_le_pow_right₀ one_le_two (by omega : 99 ≤ 307)]

theorem rational_two (hD : 0 < D) {e : ℕ} (h : e < 1900) : Rational D 4 0 (two · e) := by
  have b (i : Fin 4) := Rational.basic (m := 1) (e := (e + i) / 4 + 272) hD (by norm_num) (by omega) zero_le_three
  --> b : ∀ (i : Fin 4), Rational D 1 0 fun K x => ↑1 * (power K ((e + ↑i) / 4 + 272) / ↑D ^ 0)
  refine ((((b 0).mul (b 1)).mul (b 2)).mul (b 3)).imp fun n => .imp_right fun a K _ hK => ?_
  --> n : ℤ
  --> a : ∀ (K : Type) [inst : Field K], 2 * ↑D ≠ 0 → (fun K x => ↑1 * (power K ((e + ↑0) / 4 + 272) / ↑D ^ 0) * (↑1 * (power K ((e + ↑1) / 4 + 272) / ↑D ^ 0)) * (↑1 * (power K ((e + ↑2) / 4 + 272) / ↑D ^ 0)) * (↑1 * (power K ((e + ↑3) / 4 + 272) / ↑D ^ 0))) K inst * ↑(common D) ^ (1 + 1 + 1 + 1) = ↑n
  --> K : Type;  x✝ : Field K;  hK : 2 * ↑D ≠ 0  ⊢ (fun x [Field x] => two x e) K * ↑(common D) ^ 4 = ↑n
  have z (n) := pow_ne_zero n (left_ne_zero_of_mul hK)
  --> z : ∀ (n : ℕ), 2 ^ n ≠ 0
  simp only [← a K hK, Int.cast_one, one_mul, pow_zero, div_one, power, div_mul_div_comm, ← pow_add]
  --> ⊢ two K e * ↑(common D) ^ 4 = 2 ^ ((e + ↑0) / 4 + 272 + ((e + ↑1) / 4 + 272) + ((e + ↑2) / 4 + 272) + ((e + ↑3) / 4 + 272)) / 2 ^ (512 + 512 + 512 + 512) * ↑(common D) ^ (1 + 1 + 1 + 1)
  refine congrArg (· * _) ((div_eq_div_iff (z _) (z _)).2 ?_)
  --> ⊢ 2 ^ e * 2 ^ (512 + 512 + 512 + 512) = … * 2 ^ 960
  rw [← pow_add, ← pow_add]
  --> ⊢ 2 ^ (e + (512 + 512 + 512 + 512)) = 2 ^ (… + ((e + ↑3) / 4 + 272) + 960)
  exact congrArg _ (by omega)

end

namespace Noisy

variable {F : Formula} {P : Noisy} (h : P.Ok F) (B : F.Bounded 0)
include h B

theorem Ok.rational (hk : ∀ b < 2, P.kinds b ≤ 2 ^ 60) (W d c s) {v} (hv : v < P.nodes) (j : Fin F.N) :
    Rational F.D 12 12 fun K _ => F.number K (P.gain F s v j) ^ 2 * P.error F K W (P.random d) c s v j := by
  have bias := @rational_nat F.D 36028797018963968 (by norm_num)
  --> bias : Rational F.D 1 0 fun x x_1 => ↑36028797018963968
  simp only [Nat.cast_ofNat] at bias
  --> bias : Rational F.D 1 0 fun x x_1 => 36028797018963968
  have f (w x l) (_ : l ∈ range (x / 1024 % 8 + x / 8192 % 8)) : Rational F.D 5 1 (digit · w x l) := by
    unfold digit
    --> ⊢ Rational F.D 5 1 fun x_1 [Field x_1] => (↑(w l % 72057594037927936) - if l < x / 1024 % 8 ∨ l + 1 < x / 1024 % 8 + x / 8192 % 8 then 0 else 36028797018963968) * two x_1 (x % 1024 + 56 * (l + 8 - x / 1024 % 8))
    exact ((rational_nat (by omega)).sub (rational_ite _ .zero bias)).mul (rational_two B.D (by grind))
  have r (s v j) : Rational F.D 5 2 (P.rounded · W c s v j) := .sum (by grind) fun l h => rational_ite _ .zero (f _ _ l h)
  have l (v) (hv : v < P.nodes) (u) : Rational F.D 1 1 (link F · (P.first + v) u j) :=
    .sum (by simp [h.terms v hv]) fun _ _ => rational_ite _ (B.number _) .zero
  have o (s v) : Rational F.D 7 4 fun K _ => (finish F K s (P.first + v) *ᵥ (P.rounded K W c s v ·)) j := by
    simp only [mulVec, dotProduct, finish, of_apply, turn]
    --> ⊢ Rational F.D 7 4 fun K x => ∑ i, F.number K (F.diag (side F s (P.first + v)) ↑j) * (if s % 2 = 0 then F.stored K (F.matrix (F.view (P.first + v))) else (F.stored K (F.matrix (F.view (P.first + v))))ᵀ) j i * rounded K P W c s v ↑i
    split_ifs <;> exact B.sum fun i => ((B.number _).mul (B.stored ..)).mul (r ..)
  --> o : ∀ (s v : ℕ), Rational F.D 7 4 fun K x => (finish F K s (P.first + v) *ᵥ fun x_1 => rounded K P W c s v ↑x_1) j
  have i : Rational F.D 1 0 fun _ _ => (1 - F.terms (P.first + v) : ℕ) := rational_nat (by omega)
  --> i : Rational F.D 1 0 fun x x_1 => ↑(1 - F.terms (P.first + v))
  have q : Rational F.D 2 1 (P.feed F · s (P.first + v)) :=
    rational_ite _ .zero (rational_ite _ (i.mono one_le_two zero_le_one) (rational_sub (B.number _) ((B.number _).mul i)))
  have m : Rational F.D _ _ fun K _ => P.mix F K (P.rounded K W c · · ·) s v j := rational_add
    (.sum (by grind [h.nodes]) fun u hu => (rational_ite _ (l v hv _) (l u (mem_range.1 hu) _)).mul (o s u)) (q.mul (o ..))
  --> m : Rational F.D (max (1 + 7) (2 + 7)) (max (1 + 4 + 1) (1 + 4) + 1) fun K x => Plan.mix F K P.toPlan (fun x1 x2 x3 => rounded K P W c x1 x2 ↑x3) s v j
  replace hk : P.kind F s v ≤ _ := hk _ (by omega)
  --> hk : kind F P s v ≤ 2 ^ 60
  have e {K : Type} [Field K] (g a b : K) : g ^ 2 * (a / g - b) = g * (a - g * b) := by grind
  simp only [error, e, claimed]
  refine ((B.number _).mul (rational_sub (rational_add (.sum (by grind) (f _ _)) (rational_ite _ .zero (((rational_nat ?_).sub (rational_nat ?_)).mul
    (rational_two B.D (by omega))))) ((B.number _).mul ((rational_nat (by grind [live])).mul m)))).mono (by decide) (by decide)
  --> ⊢ mean (kind F P s v) ≤ 2 ^ 99
  · grw [mean, ite_le_sup, Nat.mod_lt _ (by omega : 0 < 64), hk]
    --> ⊢ 2 ^ 60 / 128 * max 32766 (268435455 * 64) ≤ 2 ^ 99
    norm_num
  --> ⊢ word (P.random d) (kind F P s v) (P.index c s v ↑j) ≤ 2 ^ 99
  have le (i) : P.random d i ≤ 9223372036854775808 := (ite_le_sup ..).trans (max_le (randint_lt _ _ (by omega)).le zero_le)
  grw [word, ite_le_sup, le, le, sum_const, card_range, smul_eq_mul, Nat.mod_lt _ (by omega : 0 < 64), hk, Nat.mod_le, Nat.mod_le, le]
  --> ⊢ 2 ^ 60 / 64 * max (9223372036854775808 / 34359738368 / 16384 + 9223372036854775808 / 34359738368) (64 * (9223372036854775808 / 34359738368)) + 9223372036854775808 ≤ 2 ^ 99
  norm_num

theorem Ok.of_hash (hk : ∀ b < 2, P.kinds b ≤ 2 ^ 60) {good : ℕ → ℕ} {low count tries picks k : ℕ} (T : Draw → ℕ → ℕ → ℕ → Prop)
    (h0 : 2 * F.D < low ∧ 0 < count ∧ 0 < picks)
    (hε : P.risk = k / low + (F.N / low + tries * (Real.log ((2 ^ 563 * F.D ^ 3) ^ 12 * 65536 ^ 12) / Real.log low / count) / picks))
    (L : Probe.Likely fun d => Holds good low count tries picks (T (part d 0)) (part d 1)) (hT : T.FactorsThrough P.random)
    (H : ∀ d, ∃ W, ∀ p, Many low F.N (fun y => Many low k (T d p y)) → ∃ _ : Fact p.Prime, low ≤ p ∧ P.Small F W ∧ P.Exact F (ZMod p) W (P.random d)) :
    F.Tested (Ico P.first (P.first + P.nodes)) (fun v => F.number ℝ (P.weight v)) P.top P.total := by
  have hD := B.D
  --> hD : 0 < F.D
  obtain ⟨_, a, b, -⟩ := (rational_nat (n := 1) (by omega)).mono (h' := 12) (c' := 12) (by omega) (by omega) |>.few_primes (low := low) hD (by simp) (by omega)
  --> w✝ : Finset ℕ;  a : 0 ∉ w✝
  --> b : ↑(#w✝) ≤ Real.log ((2 ^ 563 * ↑F.D ^ 3) ^ 12 * 65536 ^ 12) / Real.log ↑low
  refine h.tested B.N (likely_of_hash (key := fun d (i : Fin P.big) => P.random d i) (by simp only [random, Fin.is_lt, if_true]; /-> ⊢ Measurable fun d i => randint d (↑i) 9223372036854775808 -/ fun_prop)
    T (fun d d' e => hT (funext fun i => ?_)) (by omega) ((Nat.cast_nonneg _).trans b) hε L fun d bad => ?_)
  --> d d' : Draw;  e : (fun d i => P.random d ↑i) d = (fun d i => P.random d ↑i) d';  i : ℕ
  --> ⊢ P.random d i = P.random d' i
  · by_cases a : i < P.big
    --> a : i < P.big
    exacts [congrFun e ⟨i, a⟩, by simp only [random, if_neg a]]
  --> d : Draw;  bad : ¬∃ W, Small F P W ∧ Exact F ℝ P W (P.random d)
  --> ⊢ ∃ S, 0 ∉ S ∧ ↑(#S) ≤ Real.log ((2 ^ 563 * ↑F.D ^ 3) ^ 12 * 65536 ^ 12) / Real.log ↑low ∧ ∀ (p : ℕ), (Many low F.N fun y => Many low k (T d p y)) → p ∈ S
  obtain ⟨W, H⟩ := H d
  --> W : ℕ → ℕ → ℕ → ℕ → ℕ → ℕ
  --> H : ∀ (p : ℕ), (Many low F.N fun y => Many low k (T d p y)) → ∃ (x : Fact (Nat.Prime p)), low ≤ p ∧ Small F P W ∧ Exact F (ZMod p) P W (P.random d)
  by_cases S : P.Small F W
  swap; /-> S : ¬Small F P W -/ exact ⟨_, a, b, fun p hp => (S (H p hp).2.2.1).elim⟩
  --> S : Small F P W
  replace bad := not_and.1 (not_exists.1 bad W) S
  --> bad : ¬Exact F ℝ P W (P.random d)
  simp only [Exact, not_forall] at bad
  --> bad : ∃ x, ∃ (_ : x < P.chains), ∃ x_1, ∃ (_ : x_1 < P.passes), ∃ x_2, ∃ (_ : x_2 < P.nodes), ∃ x_3, ¬error F ℝ P W (P.random d) x x_1 x_2 x_3 = 0
  obtain ⟨c, hc, s, hs, v, hv, j, bad⟩ := bad
  --> c : ℕ;  hc : c < P.chains;  s : ℕ;  hs : s < P.passes;  v : ℕ;  hv : v < P.nodes;  j : Fin F.N
  --> bad : ¬error F ℝ P W (P.random d) c s v j = 0
  obtain ⟨_, a, b, few⟩ := (h.rational B hk W d c s hv j).few_primes (low := low) hD
    (mul_ne_zero (pow_ne_zero _ fun z => by simp [error, live_eq hD, z] at bad) bad) (by omega)
  --> a✝ : 0 ∉ w✝¹;  b✝ : ↑(#w✝¹) ≤ Real.log ((2 ^ 563 * ↑F.D ^ 3) ^ 12 * 65536 ^ 12) / Real.log ↑low
  --> few : ∀ (p : ℕ) [inst : Fact (Nat.Prime p)], low ≤ p → 2 * ↑F.D ≠ 0 → F.number (ZMod p) (Plan.gain F P.toPlan s v ↑j) ^ 2 * error F (ZMod p) P W (P.random d) c s v j = 0 → p ∈ w✝
  refine ⟨_, a, b, fun p hp => ?_⟩
  --> p : ℕ;  hp : Many low F.N fun y => Many low k (T d p y)  ⊢ p ∈ w✝
  obtain ⟨_, le, -, E⟩ := H p hp
  --> a✝ : 0 ∉ w✝²;  b✝ : ↑(#w✝²) ≤ Real.log ((2 ^ 563 * ↑F.D ^ 3) ^ 12 * 65536 ^ 12) / Real.log ↑low
  --> a : 0 ∉ w✝¹;  b : ↑(#w✝¹) ≤ Real.log ((2 ^ 563 * ↑F.D ^ 3) ^ 12 * 65536 ^ 12) / Real.log ↑low
  --> few : ∀ (p : ℕ) [inst : Fact (Nat.Prime p)], low ≤ p → 2 * ↑F.D ≠ 0 → … → p ∈ w✝¹
  --> w✝ : Fact (Nat.Prime p);  le : low ≤ p;  E : Exact F (ZMod p) P W (P.random d)  ⊢ p ∈ w✝¹
  exact few p le (mod_cast mt (ZMod.natCast_eq_zero_iff (2 * F.D) p).1 (Nat.not_dvd_of_pos_of_lt (by omega) (by omega)))
    (mul_eq_zero_of_right _ (E c hc s hs v hv j))

end Noisy

end Prb
end

section -- Prb.Ready
/-! What the checks of the data in `tools/gen/prbtext.py` establish. -/

namespace Prb

open Finset Matrix Numerics Ma

noncomputable abbrev plan (t : ℕ) : Noisy :=
  ⟨⟨⟨prbChains t, prbDepth t, prbRules t, prbSteps t, fun k => formula.number ℝ (prbRoot t k), prbLimit t, prbShare t, prbTheta t,
    prbCap t, prbPeak t, prbMass t, prbSlack t⟩, prbFirst t, prbNodes t, prbStart t, prbLoad, prbRoot t, fun s v j => prbShown t s v (prbBand j)⟩,
    prbBig, prbKind t, prbRisk t⟩

theorem side_eq : prbSide = side formula := by ext; /-> x✝¹ x✝ : ℕ  ⊢ prbSide x✝¹ x✝ = side formula x✝¹ x✝ -/ simp only [prbSide, side]

structure Banded : Prop where
  sum {R : Type} [AddCommMonoid R] (f : ℕ → ℕ → R) :
    ∑ g ∈ range prbBands, ∑ j ∈ Ico (prbCut g) (prbCut (g + 1)), f g j = ∑ j : Fin maN, f (prbBand j) j
  le : ∀ g ≤ prbBands, prbCut g ≤ maN
  band (j : Fin maN) : prbBand j < prbBands ∧ prbPast (prbBand j) = prbPast j
  one (j : Fin maN) : prbDiag 0 j = 1
  alive (j : Fin maN) : ∀ k < prbDiags, prbAlive k (prbPast j) = live (maDiag k j)

theorem past (j) : prbPast j < 2 ∧ (prbPast j = 0 ↔ j = 0) := by rw [prbPast]; /-> ⊢ min j 1 < 2 ∧ (min j 1 = 0 ↔ j = 0) -/ omega

theorem banded (h : prbBanded ≠ 0) : Banded := by
  rw [prbBanded] at h
  --> h : (if prbCut 0 = 0 ∧ prbCut prbBands = maN ∧ (∀ g < prbBands, prbCut g ≤ prbCut (g + 1) ∧ ∀ i < prbRows g, prbBand (prbCut g + i) = g) ∧ ∀ j < maN, (prbBand j < prbBands ∧ prbPast (prbBand j) = prbPast j) ∧ prbDiag 0 j = 1 ∧ ∀ k < prbDiags, prbAlive k (prbPast j) = prbLive k j then 1 else 0) ≠ 0
  obtain ⟨first, last, a, b⟩ := of_ite h
  --> first : prbCut 0 = 0;  last : prbCut prbBands = maN
  --> a : ∀ g < prbBands, prbCut g ≤ prbCut (g + 1) ∧ ∀ i < prbRows g, prbBand (prbCut g + i) = g
  --> b : ∀ j < maN, (prbBand j < prbBands ∧ prbPast (prbBand j) = prbPast j) ∧ prbDiag 0 j = 1 ∧ ∀ k < prbDiags, prbAlive k (prbPast j) = prbLive k j
  simp only [prbRows, prbLive] at a b
  --> a : ∀ g < prbBands, prbCut g ≤ prbCut (g + 1) ∧ ∀ i < prbCut (g + 1) - prbCut g, prbBand (prbCut g + i) = g
  --> b : ∀ j < maN, … ∧ prbDiag 0 j = 1 ∧ ∀ k < prbDiags, prbAlive k (prbPast j) = if maDiag k j / 2048 % 9007199254740992 = 4503599627370496 then 0 else 1
  clear h
  refine ⟨fun f => ?_, fun g h => Nat.decreasingInduction (fun g h => (a g h).1.trans) last.le h,
    fun j => (b j j.2).1, fun j => (b j j.2).2.1, fun j => (b j j.2).2.2⟩
  --> R✝ : Type;  f : ℕ → ℕ → R✝
  --> ⊢ ∑ g ∈ range prbBands, ∑ j ∈ Ico (prbCut g) (prbCut (g + 1)), f g j = ∑ j, f (prbBand ↑j) ↑j
  rw [← sum_range fun j => f (prbBand j) j, ← last]
  --> ⊢ … = ∑ i ∈ range (prbCut prbBands), f (prbBand i) i
  clear b last
  generalize prbBands = n at a
  --> n : ℕ
  --> a : ∀ g < n, prbCut g ≤ prbCut (g + 1) ∧ ∀ i < prbCut (g + 1) - prbCut g, prbBand (prbCut g + i) = g
  --> ⊢ ∑ g ∈ range n, ∑ j ∈ Ico (prbCut g) (prbCut (g + 1)), f g j = ∑ i ∈ range (prbCut n), f (prbBand i) i
  induction n with | zero => simp [first] | succ n ih
  --> ih : (∀ g < n, prbCut g ≤ prbCut (g + 1) ∧ ∀ i < prbCut (g + 1) - prbCut g, prbBand (prbCut g + i) = g) → ∑ g ∈ range n, ∑ j ∈ Ico (prbCut g) (prbCut (g + 1)), f g j = ∑ i ∈ range (prbCut n), f (prbBand i) i
  --> a : ∀ g < n + 1, prbCut g ≤ prbCut (g + 1) ∧ ∀ i < prbCut (g + 1) - prbCut g, prbBand (prbCut g + i) = g
  --> ⊢ ∑ g ∈ range (n + 1), … = ∑ i ∈ range (prbCut (n + 1)), f (prbBand i) i
  obtain ⟨a, b, c⟩ := Nat.forall_lt_succ_right.1 a
  --> a : ∀ m < n, prbCut m ≤ prbCut (m + 1) ∧ ∀ i < prbCut (m + 1) - prbCut m, prbBand (prbCut m + i) = m
  --> b : prbCut n ≤ prbCut (n + 1);  c : ∀ i < prbCut (n + 1) - prbCut n, prbBand (prbCut n + i) = n
  rw [sum_range_succ, ih a, ← sum_range_add_sum_Ico _ b]
  --> ⊢ ∑ i ∈ range (prbCut n), f (prbBand i) i + ∑ j ∈ Ico (prbCut n) (prbCut (n + 1)), f n j = ∑ k ∈ range (prbCut n), f (prbBand k) k + ∑ k ∈ Ico (prbCut n) (prbCut (n + 1)), f (prbBand k) k
  simp only [sum_Ico_eq_sum_range, sum_range, Fin.is_lt, c]

variable {K : Type} [Field K] {t v : ℕ}

structure Hinted (t v : ℕ) : Prop where
  home : prbHome v = t
  terms : maTerms v ≤ 65536
  key (s) : let r := prbClass (s % 2) v; side formula s v < prbDiags ∧ prbKey r 2 = side formula s v ∧
    ∀ K [Field K], turn (prbKey r 0) (formula.stored K (prbKey r 1)) = turn s (formula.stored K (maStored (maSlot (maView v))))
  link : ∀ e < maTerms v, let x := prbLink (maSource v e) v; x / 65536 ≤ e ∧ e < x / 65536 + x % 65536

theorem hinted (h : prbHinted t v ≠ 0) : Hinted t v := by
  rw [prbHinted] at h
  --> h : (if prbHome v = t ∧ maTerms v ≤ 65536 ∧ (∀ s < 2, prbKeyed (prbClass s v) s (maStored (maSlot (maView v))) (prbSide s v) ≠ 0) ∧ ∀ e < maTerms v, prbLink (maSource v e) v / 65536 ≤ e ∧ e < prbLink (maSource v e) v / 65536 + prbLink (maSource v e) v % 65536 then 1 else 0) ≠ 0
  obtain ⟨a, b, c, d⟩ := of_ite h
  --> a : prbHome v = t;  b : maTerms v ≤ 65536
  --> c : ∀ s < 2, prbKeyed (prbClass s v) s (maStored (maSlot (maView v))) (prbSide s v) ≠ 0
  --> d : ∀ e < maTerms v, prbLink (maSource v e) v / 65536 ≤ e ∧ e < prbLink (maSource v e) v / 65536 + prbLink (maSource v e) v % 65536
  refine ⟨a, b, fun s => ?_, d⟩
  --> s : ℕ
  --> ⊢ let r := prbClass (s % 2) v; side formula s v < prbDiags ∧ prbKey r 2 = side formula s v ∧ ∀ (K : Type) [inst : Field K], turn (prbKey r 0) (formula.stored K (prbKey r 1)) = turn s (formula.stored K (maStored (maSlot (maView v))))
  replace h := c _ (s.mod_lt two_pos)
  --> h : prbKeyed (prbClass (s % 2) v) (s % 2) (maStored (maSlot (maView v))) (prbSide (s % 2) v) ≠ 0
  rw [prbKeyed] at h
  --> h : (if prbSide (s % 2) v < prbDiags ∧ (prbKey (prbClass (s % 2) v) 0 = if maStored (maSlot (maView v)) = 63 then 0 else (maStored (maSlot (maView v)) / 2 + s % 2) % 2) ∧ (prbKey (prbClass (s % 2) v) 1 = if maStored (maSlot (maView v)) = 63 then 63 else maStored (maSlot (maView v)) / 4 * 4 + maStored (maSlot (maView v)) % 2) ∧ prbKey (prbClass (s % 2) v) 2 = prbSide (s % 2) v then 1 else 0) ≠ 0
  replace h := of_ite h
  --> h : prbSide (s % 2) v < prbDiags ∧ (prbKey (prbClass (s % 2) v) 0 = if maStored (maSlot (maView v)) = 63 then 0 else (maStored (maSlot (maView v)) / 2 + s % 2) % 2) ∧ (prbKey (prbClass (s % 2) v) 1 = if maStored (maSlot (maView v)) = 63 then 63 else maStored (maSlot (maView v)) / 4 * 4 + maStored (maSlot (maView v)) % 2) ∧ prbKey (prbClass (s % 2) v) 2 = prbSide (s % 2) v
  rw [side_eq, side, Nat.mod_mod] at h
  --> h : (if s % 2 = 0 then formula.post (formula.view v) else formula.pre (formula.view v)) < prbDiags ∧ … ∧ … ∧ prbKey (prbClass (s % 2) v) 2 = if s % 2 = 0 then formula.post (formula.view v) else formula.pre (formula.view v)
  refine ⟨h.1, h.2.2.2, fun K _ => ?_⟩
  --> K : Type;  x✝ : Field K
  --> ⊢ turn (prbKey (prbClass (s % 2) v) 0) (formula.stored K (prbKey (prbClass (s % 2) v) 1)) = …
  simp only [h]
  --> ⊢ turn (if maStored (maSlot (maView v)) = 63 then 0 else (maStored (maSlot (maView v)) / 2 + s % 2) % 2) (formula.stored K (if maStored (maSlot (maView v)) = 63 then 63 else maStored (maSlot (maView v)) / 4 * 4 + maStored (maSlot (maView v)) % 2)) = …
  clear * -
  generalize maStored _ = μ
  --> μ : ℕ
  --> ⊢ turn (if μ = 63 then 0 else (μ / 2 + s % 2) % 2) (formula.stored K (if μ = 63 then 63 else μ / 4 * 4 + μ % 2)) = turn s (formula.stored K μ)
  by_cases m : μ = 63
  --> m : μ = 63
  · simp [m, Formula.stored, turn]
  --> m : ¬μ = 63
  have e : μ / 4 * 4 + μ % 2 ≠ 63 ∧ verBase (μ / 4 * 4 + μ % 2) = verBase μ ∧ (μ / 4 * 4 + μ % 2) / 2 % 2 = 0 := by simp only [verBase]; /-> ⊢ μ / 4 * 4 + μ % 2 ≠ 63 ∧ (μ / 4 * 4 + μ % 2) / 4 * 2 + (μ / 4 * 4 + μ % 2) % 2 = μ / 4 * 2 + μ % 2 ∧ (μ / 4 * 4 + μ % 2) / 2 % 2 = 0 -/ omega
  generalize μ / 4 * 4 + μ % 2 = ν at e
  --> ν : ℕ;  e : ν ≠ 63 ∧ verBase ν = verBase μ ∧ ν / 2 % 2 = 0
  --> ⊢ turn … (formula.stored K (if μ = 63 then 63 else ν)) = turn s (formula.stored K μ)
  simp only [m, if_false, Formula.stored, Formula.entry, verPlanes, verExpo, verDigit, verCell, verSize, Nat.add_mod (_ / 2), e, turn]
  generalize 67108864 = big
  --> big : ℕ  ⊢ (long)
  obtain a | a := (μ / 2).mod_two_eq_zero_or_one <;> obtain b | b := s.mod_two_eq_zero_or_one <;> ext <;> simp [a, b, and_comm]

theorem Hinted.sum (h : Hinted t v) (u : ℕ) (f : ℕ → K) : (if prbLink u v = 0 then 0 else ∑ i ∈ range (prbLink u v % 65536),
    if prbLink u v / 65536 + i < maTerms v ∧ maSource v (prbLink u v / 65536 + i) = u then f (prbLink u v / 65536 + i) else 0) =
      ∑ e ∈ range (maTerms v), if maSource v e = u then f e else 0 := by
  rw [ite_eq_right_iff.2 (by simp +contextual), ← sum_filter, ← sum_filter]
  --> ⊢ ∑ a ∈ range (prbLink u v % 65536) with prbLink u v / 65536 + a < maTerms v ∧ maSource v (prbLink u v / 65536 + a) = u, f (prbLink u v / 65536 + a) = ∑ a ∈ range (maTerms v) with maSource v a = u, f a
  have := h.link
  --> this : ∀ e < maTerms v, let x := prbLink (maSource v e) v; x / 65536 ≤ e ∧ e < x / 65536 + x % 65536
  refine sum_nbij' (prbLink u v / 65536 + ·) (· - prbLink u v / 65536) ?_ ?_ ?_ ?_ ?_ <;> grind

theorem plan_ok (hD : 0 < maD) (B : Banded) (h : prbPlanned t ≠ 0) :
    (plan t).Ok formula ∧ (∀ b < 2, prbKind t b ≤ 2 ^ 60) ∧ ∀ v < prbNodes t, Hinted t (prbFirst t + v) := by
  rw [prbPlanned] at h
  --> h : (if prbFormed t ≠ 0 ∧ prbFirst t + prbNodes t ≤ 65536 ∧ prbChains t ≤ 64 ∧ 17592186044416 * prbDepth t ≤ prbBig ∧ prbRisk t < 1 / 10 ^ 9 ∧ (∀ v < prbNodes t, maTerms (prbFirst t + v) ≠ 0 ∨ ∀ g < prbBands, prbInfo t 0 v g % 1024 + 448 = prbStart t ∧ prbInfo t 0 v g / 1024 % 8 ≠ 0) ∧ (∀ b < 2, prbKind t b ≤ 2 ^ 60 ∧ prbNoisy t b (prbKind t b) ≠ 0) ∧ ∀ v < prbNodes t, prbHinted t (prbFirst t + v) ≠ 0 then 1 else 0) ≠ 0
  obtain ⟨h, nodes, chains, big, risk, start, noise, H⟩ := of_ite h
  --> h : prbFormed t ≠ 0;  nodes : prbFirst t + prbNodes t ≤ 65536;  chains : prbChains t ≤ 64
  --> big : 17592186044416 * prbDepth t ≤ prbBig;  risk : prbRisk t < 1 / 10 ^ 9
  --> start : ∀ v < prbNodes t, maTerms (prbFirst t + v) ≠ 0 ∨ ∀ g < prbBands, prbInfo t 0 v g % 1024 + 448 = prbStart t ∧ prbInfo t 0 v g / 1024 % 8 ≠ 0
  --> noise : ∀ b < 2, prbKind t b ≤ 2 ^ 60 ∧ prbNoisy t b (prbKind t b) ≠ 0
  --> H : ∀ v < prbNodes t, prbHinted t (prbFirst t + v) ≠ 0
  replace H (v hv) := hinted (H v hv)
  --> H : ∀ v < prbNodes t, Hinted t (prbFirst t + v)
  rw [prbFormed] at h
  replace h := of_ite h
  simp only [prbDiag, prbWatch, real_eq, side_eq] at h
  obtain ⟨h, passes, source, input, plain, watch⟩ := h
  --> h : prbTuned t ≠ 0;  passes : 0 < prbDepth t
  --> source : ∀ v < prbNodes t, ∀ i < maTerms (prbFirst t + v), prbFirst t ≤ maSource (prbFirst t + v) i ∧ maSource (prbFirst t + v) i < prbFirst t + v
  --> input : ∀ v < prbNodes t, maTerms (prbFirst t + v) ≠ 0 ∨ ∀ s < 2, ∀ j < maN, formula.number ℝ (maDiag (side formula s (prbFirst t + v)) j) = 1
  --> plain : ∀ v < prbNodes t, ∀ s < 2, (if s % 2 = 0 then formula.number ℝ (prbLoad (prbFirst t + v)) else ↑(1 - maTerms (prbFirst t + v))) = 0 ∨ maStored (maSlot (maView (prbFirst t + v))) = 63
  --> watch : ∀ r < prbRules t, ∀ s < prbDepth t, prbTheta t r s = 0 ∨ ∀ v < prbNodes t, 0 ≤ if s % 2 = 0 then formula.number ℝ (prbLoad (prbFirst t + v)) else ↑(1 - maTerms (prbFirst t + v))
  rw [prbTuned] at h
  replace h := of_ite h
  simp only [prbSignal, prbPoint, prbBudget, real_eq] at h
  obtain ⟨a, b, c, d, e, f, g, h, i, j⟩ := h
  --> a : 0 < prbCap t;  b : 0 ≤ prbPeak t;  c : 0 < prbChains t;  d : 0 < prbRules t;  e : 0 < prbSteps t
  --> f : ∀ r < prbRules t, ∀ s < prbDepth t, 0 ≤ prbTheta t r s;  g : ∀ r < prbRules t, 0 ≤ prbShare t r
  --> h : ∑ s ∈ range (prbDepth t), prbTheta t 0 s * prbLimit t s + prbSlack t / ↑(prbChains t) < Real.log (1 + min (prbCap t) (∑ x ∈ range (prbDepth t), (prbTheta t 0 x * if x % 2 = 0 then prbPeak t else 1) * ∏ x ∈ range ((x + 1) / 2), max (prbPeak t - formula.number ℝ (prbRoot t x)) 0 ^ 2))
  --> i : ∀ k < prbSteps t, prbPeak t * (↑(k + 1) / ↑(prbSteps t)) ^ 3 ≤ ∑ x ∈ range (prbRules t), prbShare t x * Real.log (1 + min (prbCap t) (∑ s ∈ range (prbDepth t), (prbTheta t x s * if s % 2 = 0 then prbPeak t * (↑(k + 1) / ↑(prbSteps t)) ^ 3 else 1) * ∏ x ∈ range ((s + 1) / 2), max (prbPeak t * (↑k / ↑(prbSteps t)) ^ 3 - formula.number ℝ (prbRoot t x)) 0 ^ 2))
  --> j : ∑ r ∈ range (prbRules t), prbShare t r * (∑ s ∈ range (prbDepth t), prbTheta t r s * prbLimit t s + prbSlack t / ↑(prbChains t)) ≤ prbMass t
  have shown (s v) (hv : v < prbNodes t) (j) (hj : j < maN) :
      prbShown t s v (prbBand j) = live (maDiag (side formula (s + 1) (prbFirst t + v)) j) * prbInfo t s v (prbBand j) := by
    rw [prbShown, side_eq, (B.band ⟨j, hj⟩).2, B.alive ⟨j, hj⟩ _ ((H v hv).key _).1]
  refine ⟨⟨⟨hD, ⟨a, b, c, d, e, f, g, h, i, j⟩, passes, fun _ => rfl, source, input, fun s v hv j hj z => (shown s v hv j hj).trans (mul_eq_zero_of_left z _),
    fun v hv z j hj => ?_, plain, watch⟩, nodes, chains, (H · · |>.terms), big, risk, by simp only [prbSlack], fun b hb => ?_⟩, (noise · · |>.1), H⟩
  --> v : ℕ;  hv : v < (plan t).nodes;  z : formula.terms ((plan t).first + v) = 0;  j : ℕ
  --> hj : j < formula.N
  --> ⊢ (plan t).info 0 v j % 1024 + 448 = (plan t).start ∧ (plan t).info 0 v j / 1024 % 8 ≠ 0
  · simpa only [shown 0 v hv j hj, live_eq (F := formula) hD, (input v hv).resolve_left (· z) 1 one_lt_two j hj, zero_add, one_ne_zero, if_false, one_mul]
      using (start v hv).resolve_left (· z) _ (B.band ⟨j, hj⟩).1
  --> b : ℕ;  hb : b < 2
  --> ⊢ ∃ n K p a X, Bells (if (plan t).kinds b % 64 = 0 then 2 else (plan t).kinds b % 64) (↑(if (plan t).kinds b % 64 = 0 then 16384 else 268435456)) (↑((plan t).kinds b / 64) / 34359738368) n K p a X ((↑b / two ℝ (plan t).start) ^ 2 + (plan t).cap / 4 + 1 / 4)
  replace h := (noise b hb).2
  --> h : prbNoisy t b (prbKind t b) ≠ 0
  rw [prbNoisy, prbSmooth] at h
  replace h := of_ite h
  rw [prbPow] at h
  exact ⟨_, _, _, _, _, h⟩

variable (F : Formula) (P : Plan) (z : K)

/-- The coefficient of a value in the hash of all the mixes. -/
noncomputable def Plan.pull (s u j : ℕ) : K := ∑ v ∈ range P.nodes, live (P.gain F s v j) * z ^ (P.first + v) *
    (if s % 2 = 0 then link F K (P.first + v) (P.first + u) j else link F K (P.first + u) (P.first + v) j) +
  if s + 1 < P.passes then live (P.gain F (s + 1) u j) * (z ^ P.nodes * z ^ (P.first + u) * P.feed F K (s + 1) (P.first + u)) else 0

theorem Plan.sum_pull (x) (j : Fin F.N) :
    ∑ s ∈ range P.passes, ∑ u ∈ range P.nodes, (z ^ P.nodes) ^ s * (P.pull F z s u j * (finish F K s (P.first + u) *ᵥ x s u) j) =
    ∑ s ∈ range P.passes, ∑ v ∈ range P.nodes, (z ^ P.nodes) ^ s * (live (P.gain F s v j) * z ^ (P.first + v) * P.mix F K x s v j) := by
  simp only [pull, mix, add_mul, mul_add, sum_add_distrib, sum_mul, mul_sum, mul_assoc]
  refine congrArg₂ _ (sum_congr rfl fun _ _ => sum_comm) ?_
  cases P.passes with | zero => rfl | succ n
  --> n : ℕ  ⊢ (long)
  rw [sum_range_succ, sum_range_succ']
  exact congrArg₂ _ (sum_congr rfl fun s hs => sum_congr rfl fun _ _ => by simp [mem_range.1 hs]; ring) (by simp [feed])

open Polynomial in
theorem many_sums {p low k m n : ℕ} [Fact p.Prime] {e : ℕ → ℕ → ZMod p} (hp : low ≤ p)
    (M : Many low (k + m * n) fun z => ∑ s ∈ range m, ∑ v ∈ range n, (z ^ n) ^ s * z ^ (k + v) * e s v = 0) : ∀ s < m, ∀ v < n, e s v = 0 := by
  intro s hs v hv
  --> s : ℕ;  hs : s < m;  v : ℕ;  hv : v < n
  have h := M.poly hp (f := X ^ k * ∑ i ∈ range (m * n), monomial i (e (i / n) (i % n))) (g := 0)
    (natDegree_mul_le_of_le (natDegree_X_pow_le k) (natDegree_sum_le_of_forall_le _ _ fun i hi => (natDegree_monomial_le _).trans (mem_range.1 hi).le)) zero_le
    fun z h => by
      --> z : ℕ;  h : ∑ s ∈ range m, ∑ v ∈ range n, (↑z ^ n) ^ s * ↑z ^ (k + v) * e s v = 0
      --> ⊢ eval (↑z) (X ^ k * ∑ i ∈ range (m * n), (monomial i) (e (i / n) (i % n))) = eval (↑z) 0
      simp only [eval_zero, eval_mul, eval_finsetSum, mul_sum, eval_monomial, eval_pow, eval_X]
      --> ⊢ ∑ x ∈ range (m * n), ↑z ^ k * (e (x / n) (x % n) * ↑z ^ x) = 0
      refine (sum_congr rfl fun i _ => ?_).trans ((sum_range_mul ..).trans h)
      --> i : ℕ;  x✝ : i ∈ range (m * n)
      --> ⊢ ↑z ^ k * (e (i / n) (i % n) * ↑z ^ i) = (↑z ^ n) ^ (i / n) * ↑z ^ (k + i % n) * e (i / n) (i % n)
      nth_rw 3 [← i.div_add_mod n]
      --> ⊢ ↑z ^ k * (e (i / n) (i % n) * ↑z ^ (n * (i / n) + i % n)) = …
      ring
  --> h : X ^ k * ∑ i ∈ range (m * n), (monomial i) (e (i / n) (i % n)) = 0
  simpa [coeff_monomial, div_mod hv, show n * s + v < m * n by nlinarith] using congr(coeff $(mul_X_pow_eq_zero (X_pow_mul.symm.trans h)) (n * s + v))

end Prb
end

section -- Prb.Deflate
/-! A test may subtract `Lᵀ c` from an output, where `c` is a short vector of known functions of the inputs. -/

namespace Prb

open Finset Matrix Numerics Ma Fock.Mps

variable {ι κ : Type} [Fintype ι] [Fintype κ] {K : ℝ} {s : Finset ℕ}

theorem frob_nonneg (A : Matrix ι κ ℝ) : 0 ≤ frob A := sum_nonneg fun _ _ => sum_nonneg fun _ _ => sq_nonneg _

theorem frob_trace (A : Matrix ι κ ℝ) : frob A = (A * Aᵀ).trace := by simp only [frob, sq]; /-> ⊢ ∑ x, ∑ x_1, A x x_1 * A x x_1 = (A * Aᵀ).trace -/ rfl

theorem frob_sub (a b : ℝ) (A B : Matrix ι κ ℝ) : frob (a • A - b • B) = a ^ 2 * frob A - 2 * a * b * (A * Bᵀ).trace + b ^ 2 * frob B := by
  simp only [frob, trace, diag_apply, Matrix.mul_apply, Finset.mul_sum, ← sum_sub_distrib, ← sum_add_distrib]
  --> ⊢ ∑ i, ∑ j, (a • A - b • B) i j ^ 2 = ∑ x, ∑ x_1, (a ^ 2 * A x x_1 ^ 2 - 2 * a * b * (A x x_1 * Bᵀ x_1 x) + b ^ 2 * B x x_1 ^ 2)
  exact sum_congr rfl fun i _ => sum_congr rfl fun j _ => by dsimp; /-> i : ι;  x✝¹ : i ∈ univ;  j : κ;  x✝ : j ∈ univ  ⊢ (a * A i j - b * B i j) ^ 2 = a ^ 2 * A i j ^ 2 - 2 * a * b * (A i j * B i j) + b ^ 2 * B i j ^ 2 -/ ring

theorem frob_sum_le {x : ℕ → Matrix ι κ ℝ} (hK : 0 ≤ K) (h : ∀ z, ∑ e ∈ s, ∑ i, (x e *ᵥ z) i ^ 2 ≤ K * ∑ k, z k ^ 2) (M : ℕ → Matrix ι ι ℝ) :
    frob (∑ e ∈ s, M e * x e) ≤ K * ∑ e ∈ s, frob (M e) := by
  unfold frob
  --> ⊢ ∑ i, ∑ j, (∑ e ∈ s, M e * x e) i j ^ 2 ≤ K * ∑ e ∈ s, ∑ i, ∑ j, M e i j ^ 2
  rw [sum_comm (s := s), Finset.mul_sum]
  --> ⊢ ∑ i, ∑ j, (∑ e ∈ s, M e * x e) i j ^ 2 ≤ ∑ i, K * ∑ x ∈ s, ∑ j, M x i j ^ 2
  refine sum_le_sum fun i _ => ?_
  --> i : ι;  x✝ : i ∈ univ  ⊢ ∑ j, (∑ e ∈ s, M e * x e) i j ^ 2 ≤ K * ∑ x ∈ s, ∑ j, M x i j ^ 2
  generalize e : (∑ e ∈ s, M e * x e) i = z
  --> z : κ → ℝ;  e : (∑ e ∈ s, M e * x e) i = z  ⊢ ∑ j, z j ^ 2 ≤ K * ∑ x ∈ s, ∑ j, M x i j ^ 2
  have l := sum_mul_sq_le_sq_mul_sq (s ×ˢ univ) (fun p => M p.1 i p.2) fun p => (x p.1 *ᵥ z) p.2
  --> l : (∑ i_1 ∈ s ×ˢ univ, M i_1.1 i i_1.2 * (x i_1.1 *ᵥ z) i_1.2) ^ 2 ≤ (∑ i_1 ∈ s ×ˢ univ, M i_1.1 i i_1.2 ^ 2) * ∑ i ∈ s ×ˢ univ, (x i.1 *ᵥ z) i.2 ^ 2
  have k : ∑ e ∈ s, M e i ⬝ᵥ x e *ᵥ z = z ⬝ᵥ z := by
    simp only [dotProduct_mulVec, ← sum_dotProduct]
    --> ⊢ (∑ i_1 ∈ s, M i_1 i ᵥ* x i_1) ⬝ᵥ z = z ⬝ᵥ z
    exact congr($((Finset.sum_apply ..).symm.trans e) ⬝ᵥ z)
  simp only [sum_product, dotProduct, ← sq] at l k
  --> l : (∑ x_1 ∈ s, ∑ x_2, M x_1 i x_2 * (x x_1 *ᵥ z) x_2) ^ 2 ≤ (∑ x ∈ s, ∑ x_1, M x i x_1 ^ 2) * ∑ x_1 ∈ s, ∑ x_2, (x x_1 *ᵥ z) x_2 ^ 2
  --> k : ∑ e ∈ s, ∑ i_1, M e i i_1 * (x e *ᵥ z) i_1 = ∑ x, z x ^ 2
  grw [k, h, ← mul_assoc, mul_comm _ K, sq] at l
  --> l : (∑ x, z x ^ 2) * ∑ x, z x ^ 2 ≤ (K * ∑ x ∈ s, ∑ x_1, M x i x_1 ^ 2) * ∑ k, z k ^ 2
  exact (le_or_gt _ 0).elim (·.trans (by positivity)) (le_of_mul_le_mul_right l)

theorem peel_le (w : ℕ → ℝ) (y : ℕ → Matrix ι κ ℝ) (L : ℕ → Matrix ι ι ℝ) (c : Matrix ι κ ℝ) (h : 0 < K) :
    ∑ e ∈ s, w e * frob (y e + (L e)ᵀ * c) ≤
      ∑ e ∈ s, w e * frob (y e) + K * frob (∑ e ∈ s, w e • (L e * y e)) + (∑ e ∈ s, w e * frob ((L e)ᵀ * c) + 1 / K * frob c) := by
  have e (A B : Matrix ι κ ℝ) : frob (A + B) = frob A + (A * Bᵀ).trace * 2 + frob B := by simpa [mul_comm] using frob_sub 1 (-1) A B
  have l := div_nonneg ((frob_nonneg _).trans_eq (frob_sub K 1 (∑ e ∈ s, w e • (L e * y e)) c)) h.le
  --> l : 0 ≤ (K ^ 2 * frob (∑ e ∈ s, w e • (L e * y e)) - 2 * K * 1 * ((∑ e ∈ s, w e • (L e * y e)) * cᵀ).trace + 1 ^ 2 * frob c) / K
  simp only [Matrix.sum_mul, trace_sum, smul_mul, trace_smul, Matrix.mul_assoc, trace_mul_comm (L _), smul_eq_mul] at l
  --> l : 0 ≤ (… - 2 * K * 1 * ∑ x ∈ s, w x * (y x * (cᵀ * L x)).trace + 1 ^ 2 * frob c) / K
  simp only [e, mul_add, sum_add_distrib, ← mul_assoc (w _), ← Finset.sum_mul, transpose_mul, transpose_transpose]
  --> ⊢ ∑ x ∈ s, w x * frob (y x) + (∑ i ∈ s, w i * (y i * (cᵀ * L i)).trace) * 2 + ∑ x ∈ s, w x * frob ((L x)ᵀ * c) ≤ ∑ x ∈ s, w x * frob (y x) + … + (∑ x ∈ s, w x * frob ((L x)ᵀ * c) + 1 / K * frob c)
  exact le_of_sub_nonneg (l.trans_eq (by field))

variable {t v n : ℕ} {x val : ℕ → Matrix (Fin maN) κ ℝ}

noncomputable abbrev span (t : ℕ) := Ico (prbFirst t) (prbFirst t + prbNodes t)

noncomputable def table (v : ℕ) : Matrix (Fin maN) (Fin maN) ℝ := formula.stored ℝ (prbTable v)

theorem mem_span (h : prbHas t v ≠ 0) : v ∈ span t := mem_Ico.2 (of_ite (prbHas.eq_1 .. ▸ h))

local notation "tips" f:max => range (maTerms (prbTip t f))
local notation "tip" f:max e:max => maSource (prbTip t f) e

theorem known_eq (hr : prbRank t ≤ maN) (h : ∀ f < 2, ∀ e ∈ tips f, prbTable (tip f e) ≠ 63)
    (h0 : ∀ e ∈ tips 0, prbGain (tip 0 e) = 1 ∧ ∀ q < verPlanes (prbTable (tip 0 e)), verSize (prbTable (tip 0 e)) q 0 ≤ prbRank t) :
    prbKnown t = (∑ e ∈ tips 1, prbGain (tip 1 e) * ∑ d ∈ tips 0, frob ((table (tip 1 e))ᵀ * table (tip 0 d))) +
      1 / prbForce t * ∑ d ∈ tips 0, frob (table (tip 0 d)) := by
  obtain ⟨G, hG⟩ : ∃ G : ℕ → Matrix _ _ ℝ, ∀ f, G f = ∑ e ∈ tips f, prbGain (tip f e) • (table (tip f e) * (table (tip f e))ᵀ) := ⟨_, fun _ => rfl⟩
  --> G : ℕ → Matrix (Fin maN) (Fin maN) ℝ
  --> hG : ∀ (f : ℕ), G f = ∑ e ∈ tips f, prbGain (tip f e) • (table (tip f e) * (table (tip f e))ᵀ)
  trans (G 0 * (G 1 + (1 / prbForce t) • 1)ᵀ).trace
  --> ⊢ prbKnown t = (G 0 * (G 1 + (1 / prbForce t) • 1)ᵀ).trace
  · have z (i k : Fin maN) (l : ¬(i < prbRank t ∧ k < prbRank t)) : G 0 i k = 0 := by
      simp only [hG, Matrix.sum_apply, Matrix.smul_apply, Matrix.mul_apply]
      --> ⊢ ∑ c ∈ tips 0, prbGain (tip 0c) • ∑ j, table (tip 0c) i j * (table (tip 0c))ᵀ j k = 0
      refine sum_eq_zero fun e he => mul_eq_zero_of_right _ (sum_eq_zero fun j _ => mul_eq_zero.2 ?_)
      --> e : ℕ;  he : e ∈ tips 0;  j : Fin maN;  x✝ : j ∈ univ
      --> ⊢ table (tip 0e) i j = 0 ∨ (table (tip 0e))ᵀ j k = 0
      have z (i : Fin maN) (l : ¬i < prbRank t) : table (tip 0 e) i j = 0 := by
        rw [table, Formula.stored, if_neg (h 0 two_pos e he), of_apply]
        --> ⊢ formula.entry ℝ (prbTable (tip 0e)) ↑i ↑j = 0
        exact sum_eq_zero fun q hq => by simp [verDigit, mt ((h0 e he).2 q (mem_range.1 hq)).trans_lt' l]
      exact (not_and_or.1 l).imp (z i) (z k)
    have s (f : ℕ → ℝ) := min_eq_right hr ▸ sum_min maN (prbRank t) f
    --> s : ∀ (f : ℕ → ℝ), ∑ i ∈ range (prbRank t), f i = ∑ i, if ↑i < prbRank t then f ↑i else 0
    simp only [prbKnown, s, ite_sum_zero, ← ite_and]
    refine sum_congr rfl fun i _ => sum_congr rfl fun k _ => ?_
    --> i : Fin maN;  x✝¹ : i ∈ univ;  k : Fin maN;  x✝ : k ∈ univ  ⊢ (long)
    split_ifs with l
    swap; /-> l : ¬(↑i < prbRank t ∧ ↑k < prbRank t)  ⊢ 0 = (fun j => G 0 i j) k * (fun j => (G 1 + (1 / prbForce t) • 1)ᵀ j i) k -/ exact (mul_eq_zero_of_left (z i k l) _).symm
    --> l : ↑i < prbRank t ∧ ↑k < prbRank t  ⊢ (long)
    simp only [mem_range] at h
    --> h : ∀ f < 2, ∀ e < maTerms (prbTip t f), prbTable (tip f e) ≠ 63  ⊢ (long)
    simp [hG, Matrix.sum_apply, sum_range (n := maN), sum_range (n := maTerms _), table, Formula.stored, h, Matrix.mul_apply, prbEntry, Formula.entry,
      prbAt, verPow, power, Matrix.one_apply, Fin.val_inj]
  --> ⊢ (G 0 * (G 1 + (1 / prbForce t) • 1)ᵀ).trace = …
  simp +contextual only [hG, h0, one_smul, transpose_add, transpose_sum, transpose_smul, transpose_mul, transpose_transpose, transpose_one, mul_add, trace_add,
    Finset.mul_sum (tips 1), Matrix.mul_smul, mul_one, trace_sum, trace_smul, smul_eq_mul, frob_trace, trace_mul_cycle _ _ (table _), ← mul_assoc]
  --> ⊢ ∑ x ∈ tips 1, prbGain (tip 1x) * ((∑ x ∈ tips 0, table (tip 0 x) * (table (tip 0 x))ᵀ) * table (tip 1x) * (table (tip 1x))ᵀ).trace + 1 / prbForce t * ∑ i ∈ tips 0, (table (tip 0i) * (table (tip 0i))ᵀ).trace = ∑ x ∈ tips 1, prbGain (tip 1x) * ∑ x_1 ∈ tips 0, (table (tip 1x) * (table (tip 1x))ᵀ * table (tip 0 x_1) * (table (tip 0 x_1))ᵀ).trace + 1 / prbForce t * ∑ i ∈ tips 0, (table (tip 0i) * (table (tip 0i))ᵀ).trace
  simp only [Finset.sum_mul, trace_sum, mul_assoc (_ * _), trace_mul_comm (table (tip 0 _) * _)]

variable (B : Banded)
include B

omit [Fintype κ] in
theorem bare (R : ∀ v ∈ span t, formula.Runs x val v) (h : prbBare t v n K ≠ 0) :
    v ∈ span t ∧ val v = table v * if n = 0 then x v else K • ∑ e ∈ range n, val (maSource v e) := by
  obtain ⟨m, rfl, a, b, c⟩ := of_ite (prbBare.eq_1 .. ▸ h)
  --> m : prbHas t v ≠ 0;  h : prbBare t v (maTerms v) K ≠ 0;  a : maPost (maView v) = 0
  --> b : maPre (maView v) = 0;  c : ∀ e < maTerms v, maReal (maCoef v e) = K ∧ maReal (maCoef0 v e) = K
  --> ⊢ v ∈ span t ∧ val v = table v * if maTerms v = 0 then x v else K • ∑ e ∈ range (maTerms v), val (maSource v e)
  have := B.one
  --> this : ∀ (j : Fin maN), prbDiag 0 ↑j = 1
  simp only [prbDiag, real_eq] at this c
  --> this : ∀ (j : Fin maN), formula.number ℝ (maDiag 0 ↑j) = 1
  --> c : ∀ e < maTerms v, formula.number ℝ (maCoef v e) = K ∧ formula.number ℝ (maCoef0 v e) = K
  rw [R v (mem_span m)]
  --> ⊢ v ∈ span t ∧ (formula.viewMat ℝ (formula.view v) * if formula.terms v = 0 then x v else ∑ e ∈ range (formula.terms v), formula.coefMat ℝ (formula.coef v e) (formula.coef0 v e) * val (formula.source v e)) = …
  simp [mem_span m, Formula.viewMat, Formula.diagMat, Formula.coefMat, a, b, this, table, prbTable, sum_range, apply_ite (formula.number ℝ), c,
    smul_eq_diagonal_mul, Matrix.mul_sum]

theorem deflate (H : ∀ v < prbNodes t, Hinted t (prbFirst t + v)) (h : prbDeflated t (prbKnown t) ≠ 0)
    (T : formula.Tested (span t) (maReal <| prbLoad ·) (prbPeak t) (prbMass t)) :
    formula.Tested (span t) (maReal <| prbWeight ·) (prbTop t) (prbTotal t) := by
  rw [prbDeflated] at h
  obtain ⟨γ, rank, top, total, sums, reads, peels, loads⟩ := of_ite h
  --> γ : 0 < prbForce t;  rank : prbRank t ≤ maN;  top : prbPeak t + prbKnown t ≤ prbTop t
  --> total : prbMass t + prbKnown t ≤ prbTotal t
  --> sums : ∀ f < 2, prbBare t (prbTip t f) (maTerms (prbTip t f)) 1 ≠ 0 ∧ prbTable (prbTip t f) = 63
  --> reads : ∀ e < maTerms (prbTip t 0), prbReads t (prbFirst t + e) (tip 0e) ≠ 0
  --> peels : ∀ e < maTerms (prbTip t 1), prbPeels t (tip 1e) (maSource (tip 1e) 0) (maSource (maSource (tip 1e) 0) 1) ≠ 0
  --> loads : ∀ v < prbNodes t, maReal (prbWeight (prbFirst t + v)) + prbAt (prbTip t 1) (prbFirst t + v) (if maTerms (prbTip t 1) = 0 then 0 else prbForce t) + ∑ e ∈ tips 1, (prbAt (maSource (tip 1e) 0) (prbFirst t + v) (prbGain (tip 1e)) - prbAt (maSource (maSource (tip 1e) 0) 0) (prbFirst t + v) (prbGain (tip 1e))) ≤ maReal (prbLoad (prbFirst t + v)) ∧ (maTerms (prbTip t 1) = 0 ∨ 0 ≤ maReal (prbLoad (prbFirst t + v)))
  clear h
  replace reads (e he) := of_ite (prbReads.eq_1 .. ▸ reads e (mem_range.1 he))
  --> reads : ∀ e ∈ tips 0, prbBare t (prbFirst t + e) 0 1 ≠ 0 ∧ prbBare t (tip 0e) 1 1 ≠ 0 ∧ prbGain (tip 0e) = 1 ∧ maSource (tip 0e) 0 = prbFirst t + e ∧ prbTable (prbFirst t + e) = 63 ∧ prbTable (tip 0e) ≠ 63 ∧ ∀ q < verPlanes (prbTable (tip 0e)), verSize (prbTable (tip 0e)) q 0 ≤ prbRank t
  replace peels (e he) := of_ite (prbPeels.eq_1 .. ▸ peels e (mem_range.1 he))
  have shift (f : ℕ → ℝ) : ∑ v ∈ span t, f v = ∑ v ∈ range (prbNodes t), f (prbFirst t + v) := by rw [sum_Ico_eq_sum_range, Nat.add_sub_cancel_left]
  have each {P : ℕ → Prop} (h : ∀ v < prbNodes t, P (prbFirst t + v)) (v) (hv : v ∈ span t) : P v := by
    obtain ⟨v, rfl⟩ := exists_add_of_le (mem_Ico.1 hv).1
    --> hv : prbFirst t + v ∈ span t  ⊢ P (prbFirst t + v)
    exact h v (Nat.lt_of_add_lt_add_left (mem_Ico.1 hv).2)
  have one {v} (h : prbTable v = 63) : table v = 1 := if_pos h
  have key {κ : Type} [Fintype κ] {x val : ℕ → Matrix _ κ ℝ} {K} (R : ∀ v ∈ span t, formula.Runs x val v) (K0 : 0 ≤ K)
      (hx : ∀ z, ∑ v ∈ span t, ∑ i, (x v *ᵥ z) i ^ 2 ≤ K * ∑ k, z k ^ 2) :
      ∑ v ∈ span t, maReal (prbWeight v) * frob (val v) ≤ ∑ v ∈ span t, maReal (prbLoad v) * frob (val v) + prbKnown t * K := by
    have le := frob_sum_le (s := tips 0) (x := (x <| prbFirst t + ·)) K0 fun z => by
      --> z : κ → ℝ  ⊢ ∑ e ∈ tips 0, ∑ i, (x (prbFirst t + e) *ᵥ z) i ^ 2 ≤ K * ∑ k, z k ^ 2
      grw [← hx, shift]
      --> ⊢ … ≤ ∑ v ∈ range (prbNodes t), ∑ i, (x (prbFirst t + v) *ᵥ z) i ^ 2
      exact sum_le_sum_of_subset_of_nonneg (fun e he => by simpa using (bare B R (reads e he).1).1) fun _ _ _ => by positivity
    --> le : ∀ (M : ℕ → Matrix (Fin formula.N) (Fin formula.N) ℝ), frob (∑ e ∈ tips 0, M e * x (prbFirst t + e)) ≤ K * ∑ e ∈ tips 0, frob (M e)
    have w := sum_le_sum (s := range _) fun v hv => mul_le_mul_of_nonneg_right (loads v (mem_range.1 hv)).1 (frob_nonneg (val (prbFirst t + v)))
    have pick {u} (h : u ∈ span t) (c) : ∑ v ∈ range (prbNodes t), prbAt u (prbFirst t + v) c * frob (val (prbFirst t + v)) = c * frob (val u) := by
      simp only [← shift fun v => prbAt u v c * frob (val v)]
      --> ⊢ ∑ x ∈ span t, prbAt u x c * frob (val x) = c * frob (val u)
      simp only [prbAt, ite_mul, zero_mul, sum_ite_eq, h, if_true]
    have hh := bare B R (sums 1 one_lt_two).1
    --> hh : prbTip t 1 ∈ span t ∧ val (prbTip t 1) = table (prbTip t 1) * if maTerms (prbTip t 1) = 0 then x (prbTip t 1) else 1 • ∑ e ∈ tips 1, val (tip 1e)
    have l := peel_le (s := tips 1) (fun e => prbGain (tip 1 e)) (fun e => val (maSource (tip 1 e) 0)) (fun e => table (tip 1 e))
      (∑ e ∈ tips 0, table (tip 0 e) * x (prbFirst t + e)) γ
    have a (e) (he : e ∈ tips 0) : val (tip 0 e) = table (tip 0 e) * x (prbFirst t + e) := by
      have h := reads e he
      --> h : prbBare t (prbFirst t + e) 0 1 ≠ 0 ∧ prbBare t (tip 0e) 1 1 ≠ 0 ∧ prbGain (tip 0e) = 1 ∧ maSource (tip 0e) 0 = prbFirst t + e ∧ prbTable (prbFirst t + e) = 63 ∧ prbTable (tip 0e) ≠ 63 ∧ ∀ q < verPlanes (prbTable (tip 0e)), verSize (prbTable (tip 0e)) q 0 ≤ prbRank t
      simp [bare B R h.1, bare B R h.2.1, h, one]
    have b (e) (he : e ∈ tips 1) : val (maSource (tip 1 e) 0) + (table (tip 1 e))ᵀ * ∑ e ∈ tips 0, table (tip 0 e) * x (prbFirst t + e) =
        val (maSource (maSource (tip 1 e) 0) 0) ∧ prbGain (tip 1 e) • (table (tip 1 e) * val (maSource (tip 1 e) 0)) = val (tip 1 e) ∧
        maSource (tip 1 e) 0 ∈ span t ∧ maSource (maSource (tip 1 e) 0) 0 ∈ span t := by
      obtain ⟨-, o, l, y, b, k, h⟩ := peels e he
      --> o : prbHas t (maSource (maSource (tip 1e) 0) 0) ≠ 0
      --> l : prbBare t (maSource (maSource (tip 1e) 0) 1) 1 (-1) ≠ 0
      --> y : prbBare t (maSource (tip 1e) 0) 2 1 ≠ 0;  b : prbBare t (tip 1e) 1 (prbGain (tip 1e)) ≠ 0
      --> k : prbClass 0 (tip 1e) = prbClass 1 (maSource (maSource (tip 1e) 0) 1)
      --> h : maSource (maSource (maSource (tip 1e) 0) 1) 0 = prbTip t 0 ∧ maTerms (prbTip t 0) ≠ 0 ∧ prbTable (maSource (tip 1e) 0) = 63 ∧ prbTable (tip 1e) ≠ 63
      replace l := bare B R l
      --> l : maSource (maSource (tip 1e) 0) 1 ∈ span t ∧ val (maSource (maSource (tip 1e) 0) 1) = table (maSource (maSource (tip 1e) 0) 1) * if 1 = 0 then x (maSource (maSource (tip 1e) 0) 1) else -1 • ∑ e_1 ∈ range 1, val (maSource (maSource (maSource (tip 1e) 0) 1) e_1)
      replace b := bare B R b
      --> b : tip 1e ∈ span t ∧ val (tip 1e) = table (tip 1e) * if 1 = 0 then x (tip 1e) else prbGain (tip 1e) • ∑ e_1 ∈ range 1, val (maSource (tip 1e) e_1)
      replace k : table _ = (table _)ᵀ := (((each H _ b.1).key 0).2.2 ℝ).symm.trans (k ▸ ((each H _ l.1).key 1).2.2 ℝ)
      --> k : table (tip 1e) = (table (maSource (maSource (tip 1e) 0) 1))ᵀ
      refine ⟨?_, by simp [b], (bare B R y).1, mem_span o⟩
      --> ⊢ val (maSource (tip 1e) 0) + (table (tip 1e))ᵀ * ∑ e ∈ tips 0, table (tip 0e) * x (prbFirst t + e) = val (maSource (maSource (tip 1e) 0) 0)
      simp +contextual [k, l, bare B R y, h, one, sum_range_succ, bare B R (sums 0 two_pos).1, sums, sum_congr rfl a]
    simp +contextual only [add_mul, sub_mul, Finset.sum_mul, sum_add_distrib, sum_sub_distrib, sum_comm (t := tips 1), pick, hh.1, b] at w l
    --> w : ∑ x ∈ range (prbNodes t), maReal (prbWeight (prbFirst t + x)) * frob (val (prbFirst t + x)) + (if maTerms (prbTip t 1) = 0 then 0 else prbForce t) * frob (val (prbTip t 1)) + (∑ x ∈ tips 1, prbGain (tip 1x) * frob (val (maSource (tip 1x) 0)) - ∑ x ∈ tips 1, prbGain (tip 1x) * frob (val (maSource (maSource (tip 1x) 0) 0))) ≤ ∑ x ∈ range (prbNodes t), maReal (prbLoad (prbFirst t + x)) * frob (val (prbFirst t + x))
    --> l : ∑ x ∈ tips 1, prbGain (tip 1x) * frob (val (maSource (maSource (tip 1x) 0) 0)) ≤ ∑ x ∈ tips 1, prbGain (tip 1x) * frob (val (maSource (tip 1x) 0)) + prbForce t * frob (∑ x ∈ tips 1, val (tip 1x)) + (∑ x_1 ∈ tips 1, prbGain (tip 1x_1) * frob ((table (tip 1x_1))ᵀ * ∑ x_2 ∈ tips 0, table (tip 0 x_2) * x (prbFirst t + x_2)) + 1 / prbForce t * frob (∑ x_1 ∈ tips 0, table (tip 0 x_1) * x (prbFirst t + x_1)))
    have e : (if maTerms (prbTip t 1) = 0 then 0 else prbForce t) * frob (val (prbTip t 1)) = prbForce t * frob (∑ e ∈ tips 1, val (tip 1 e)) := by
      split_ifs with z <;> simp [hh, z, sums, one, frob]
    have m := sum_le_sum fun e he => mul_le_mul_of_nonneg_left (le fun d => (table (tip 1 e))ᵀ * table (tip 0 d)) (peels e he).1
    --> m : ∑ i ∈ tips 1, prbGain (tip 1i) * frob (∑ e ∈ tips 0, (table (tip 1i))ᵀ * table (tip 0e) * x (prbFirst t + e)) ≤ ∑ i ∈ tips 1, prbGain (tip 1i) * (K * ∑ e ∈ tips 0, frob ((table (tip 1i))ᵀ * table (tip 0e)))
    simp only [Matrix.mul_assoc, ← Matrix.mul_sum, mul_left_comm _ K, ← Finset.mul_sum] at m
    --> m : ∑ x_1 ∈ tips 1, prbGain (tip 1x_1) * frob ((table (tip 1x_1))ᵀ * ∑ a ∈ tips 0, table (tip 0a) * x (prbFirst t + a)) ≤ K * ∑ i ∈ tips 1, prbGain (tip 1i) * ∑ x ∈ tips 0, frob ((table (tip 1i))ᵀ * table (tip 0 x))
    rw [shift, shift, known_eq rank (fun | 0, _, e, he => (reads e he).2.2.2.2.2.1 | 1, _, e, he => (peels e he).2.2.2.2.2.2.2.2.2)
      fun e he => (reads e he).2.2.imp_right (·.2.2.2)]
    --> ⊢ ∑ v ∈ range (prbNodes t), maReal (prbWeight (prbFirst t + v)) * frob (val (prbFirst t + v)) ≤ ∑ v ∈ range (prbNodes t), maReal (prbLoad (prbFirst t + v)) * frob (val (prbFirst t + v)) + (∑ e ∈ tips 1, prbGain (tip 1e) * ∑ d ∈ tips 0, frob ((table (tip 1e))ᵀ * table (tip 0d)) + 1 / prbForce t * ∑ d ∈ tips 0, frob (table (tip 0d))) * K
    linear_combination w + l + m - e + 1 / prbForce t * le fun d => table (tip 0 d)
  refine ⟨@fun κ _ x _ R => ?_, fun R w hx => ?_⟩
  --> κ : Type;  x✝¹ : Fintype κ;  x x✝ : ℕ → Matrix (Fin formula.N) κ ℝ
  --> R : ∀ v ∈ span t, formula.Runs x x✝ v
  --> ⊢ ∑ v ∈ span t, maReal (prbWeight v) * frob (x✝ v) ≤ prbTop t * ∑ v ∈ span t, frob (x v)
  · have K0 := sum_nonneg' (s := span t) (frob_nonneg <| x ·)
    --> K0 : 0 ≤ ∑ i ∈ span t, frob (x i)
    grw [key R K0 fun z => ?_, T.top R, ← add_mul, top]
    --> z : κ → ℝ  ⊢ ∑ v ∈ span t, ∑ i, (x v *ᵥ z) i ^ 2 ≤ (∑ i ∈ span t, frob (x i)) * ∑ k, z k ^ 2
    simp only [frob, Finset.sum_mul (span t), Finset.sum_mul (univ : Finset (Fin _))]
    --> ⊢ ∑ x_1 ∈ span t, ∑ x_2, (x x_1 *ᵥ z) x_2 ^ 2 ≤ ∑ x_1 ∈ span t, ∑ i, (∑ j, x x_1 i j ^ 2) * ∑ k, z k ^ 2
    exact sum_le_sum fun _ _ => sum_le_sum fun _ _ => sum_mul_sq_le_sq_mul_sq ..
  --> κ✝ : Type;  x✝ val✝ : ℕ → Matrix (Fin formula.N) κ✝ ℝ;  R : ∀ v ∈ span t, formula.Runs x✝ val✝ v
  --> w : ∀ v ∈ span t, 0 ≤ maReal (prbWeight v)
  --> hx : ∀ (z : κ✝ → ℝ), ∑ v ∈ span t, ∑ i, (x✝ v *ᵥ z) i ^ 2 ≤ ∑ k, z k ^ 2
  --> ⊢ ∑ v ∈ span t, maReal (prbWeight v) * frob (val✝ v) ≤ prbTotal t
  grw [key R zero_le_one (by simpa only [one_mul]), T.total R (each fun v hv => ?_) hx, mul_one, total]
  --> v : ℕ;  hv : v < prbNodes t  ⊢ 0 ≤ maReal (prbLoad (prbFirst t + v))
  obtain ⟨l, z | z⟩ := loads v hv
  --> l : maReal (prbWeight (prbFirst t + v)) + prbAt (prbTip t 1) (prbFirst t + v) (if maTerms (prbTip t 1) = 0 then 0 else prbForce t) + ∑ e ∈ tips 1, (prbAt (maSource (tip 1e) 0) (prbFirst t + v) (prbGain (tip 1e)) - prbAt (maSource (maSource (tip 1e) 0) 0) (prbFirst t + v) (prbGain (tip 1e))) ≤ maReal (prbLoad (prbFirst t + v))
  --> z : maTerms (prbTip t 1) = 0
  exacts [(w (prbFirst t + v) (by simpa)).trans (by simpa [z, prbAt] using l), z]

end Prb
end

section -- Prb.Test
/-! What the text in `tools/gen/prbtext.py` establishes. Nothing here looks inside any other definition. -/

namespace Prb

open Finset Matrix Numerics Ma

variable (p : ℕ) [Fact p.Prime] (W : (t c x a j l : ℕ) → ℕ) (r : ℕ → ℕ) (y z t c : ℕ)

noncomputable def digits (s v j l : ℕ) : ℕ :=
  let x := prbShown t s v (prbBand j); let k := (plan t).kind formula s v
  W t c x (prbWhere t s v (prbBand j)) j l + if l < x / 1024 % 8 then prbTail x (word r k ((plan t).index c s v j)) (prbMean k) else 0

def Hashed : Prop := ∑ s ∈ range (prbDepth t), ∑ v ∈ range (prbNodes t),
  (z ^ prbNodes t) ^ s * z ^ (prbFirst t + v) * powers ↑y ⬝ᵥ (plan t).error formula (ZMod p) (digits W r t) r c s v = 0

noncomputable def size (s : ℕ) : ℝ := (plan t).statistic formula ((plan t).rounded ℝ (digits W r t) c s) s

def Is (y : ZMod p) (x : ℕ) : Prop := x = y

def ChainOk (x : ℕ) : Prop := x ≠ 0 → Hashed p W r y z t c ∧ ∀ s < prbDepth t, (if prbUse t s = 0 then 0 else size W r t c s) ≤ prbQuota t s x

def TestOk (p : ℕ) (x : ℕ) : Prop := x ≠ 0 → ∃ _ : Fact p.Prime, maLow ≤ p ∧ (plan t).Small formula (digits W r t) ∧ ∀ c < prbChains t, Hashed p W r y z t c

theorem spread_mul {a b : ℕ} (ha : a < 562949953421312) (hb : b = (268435456 * a : ZMod p)) (x : ℕ) :
    let f (l : ℕ) : ZMod p := (l % 33554432 * (x % 268435456) + l / 4294967296 * (x / 268435456) : ℕ)
    a * x = f (a % 16777216 + 4294967296 * (b % 16777216)) + 16777216 * f (a / 16777216 + 4294967296 * (b / 16777216)) := by
  have e {a : ℕ} (h : a < 33554432) (b) : (a + 4294967296 * b) % 33554432 = a ∧ (a + 4294967296 * b) / 4294967296 = b := by omega
  simp only [@e (a % 16777216) (by omega), @e (a / 16777216) (by omega)]
  --> ⊢ ↑a * ↑x = ↑(a % 16777216 * (x % 268435456) + b % 16777216 * (x / 268435456)) + 16777216 * ↑(a / 16777216 * (x % 268435456) + b / 16777216 * (x / 268435456))
  have c (a n : ℕ) : (a % n : ℕ) = (a - n * (a / n : ℕ) : ZMod p) := eq_sub_of_add_eq (by rw [← Nat.cast_mul, ← Nat.cast_add, Nat.mod_add_div])
  simp only [Nat.cast_add, Nat.cast_mul, c, hb, Nat.cast_ofNat]
  --> ⊢ ↑a * ↑x = (↑a - 16777216 * ↑(a / 16777216)) * (↑x - 268435456 * ↑(x / 268435456)) + (268435456 * ↑a - 16777216 * ↑(b / 16777216)) * ↑(x / 268435456) + 16777216 * (↑(a / 16777216) * (↑x - 268435456 * ↑(x / 268435456)) + ↑(b / 16777216) * ↑(x / 268435456))
  ring

@[local congr] theorem sum_congr_lt {R : Type} [AddCommMonoid R] {f g : ℕ → R} {m n : ℕ} (e : m = n) (h : ∀ i < n, f i = g i) :
    (range m).sum f = (range n).sum g := sum_congr (congrArg _ e) fun i hi => h i (mem_range.1 hi)

variable {t}

theorem noise_eq (d) : prbNoise d = word (prbRandom d) := by ext; /-> x✝¹ x✝ : ℕ  ⊢ prbNoise d x✝¹ x✝ = word (prbRandom d) x✝¹ x✝ -/ simp only [prbNoise, prbMany, word]

theorem random_eq (d) : (plan t).random d = prbRandom d := by ext; /-> ⊢ (plan t).random d x✝ = prbRandom d x✝ -/ simp only [prbRandom, Noisy.random]

theorem test_ok (hl : 2 < maLow) (ht : t < prbTests) (B : Banded) (ok : (plan t).toPlan.Ok formula) (H : ∀ v < prbNodes t, Hinted t (prbFirst t + v)) (d) :
    ∃ W, ∀ p y z, TestOk W (prbRandom d) y z t p (prbTest d p y z) := by
  obtain ⟨W, h⟩ := untrusted% work (prbTest d)
  --> W : ℕ → ℕ → ℕ → ℕ → ℕ → ℕ → ℕ
  refine ⟨W, fun p y z => ?_⟩
  --> p y z : ℕ
  rewrite [h]
  clear h
  open_lets
  --> two : ℕ → ℕ;  two_def : two = fun x => maMul p (maPower p 2 x) (maPower p (maPower p 2 960) (p - 2))
  --> scale : ℕ → ℕ
  --> scale_def : scale = fun x => maMul p (maPower p 2 (x % 512 + 256)) (maPower p (maMul p (maPower p 2 512) (maPower p maD (x / 512))) (p - 2))
  --> number : ℕ → ℕ
  --> number_def : number = fun x => maMul p (x / 2048 % 9007199254740992 + maNeg p 4503599627370496) (scale (x % 2048))
  --> test : ℕ → ℕ;  test_def : test = fun j => maPower p y j;  label : ℕ → ℕ
  --> label_def : label = fun v => maPower p z v;  rowVector : ℕ → ℕ → ℕ
  --> rowVector_def : rowVector = fun r i => if prbPast i = r % 2 then maMul p (test i) (number (maDiag (prbKey (r / 2) 2) i)) else 0
  --> rowLength : ℕ → ℕ;  rowLength_def : rowLength = fun r => maN;  rowWhich : ℕ → ℕ
  --> rowWhich_def : rowWhich = fun r => prbKey (r / 2) 1;  rowFlip : ℕ → ℕ
  --> rowFlip_def : rowFlip = fun r => prbKey (r / 2) 0;  rowEntry : ℕ → ℕ
  --> rowEntry_def : rowEntry = fun a => rowVector (a / maN) (a % maN)
  --> rowTerm rowStrip : ℕ → ℕ → ℕ → ℕ → ℕ
  --> rowStrip_def : rowStrip = fun a start stride count => ∑ i ∈ range ((count + 7) / 8), rowTerm (a + 8 * i) (start + 8 * i * stride) stride (count - 8 * i)
  --> rowColumn : ℕ → ℕ → ℕ → ℕ → ℕ → ℕ
  --> rowColumn_def : rowColumn = fun r first start stride count => rowStrip (maN * r + first) (start + first * stride) stride count
  --> rowHeight : ℕ → ℕ → ℕ
  --> rowHeight_def : rowHeight = fun r q => min maN (min (rowLength r) (verSize (rowWhich r) q (rowFlip r)))
  --> rowPlanes : ℕ → ℕ
  --> rowPlanes_def : rowPlanes = fun r => if rowWhich r = 63 ∨ rowLength r = 0 then 0 else verPlanes (rowWhich r)
  --> rowOffset : ℕ → ℕ → ℕ
  --> rowOffset_def : rowOffset = fun r q => if q < rowPlanes r then maMul p 33554432 (∑ i ∈ range (rowHeight r q), rowVector r i) else 0
  --> rowPlane : ℕ → ℕ → ℕ → ℕ → ℕ → ℕ
  --> rowPlane_def : rowPlane = fun r m q first j => rowColumn r first (givenStart m q + if (rowWhich r / 2 + rowFlip r) % 2 = 0 then j else j * givenStride m q) (if (rowWhich r / 2 + rowFlip r) % 2 = 0 then givenStride m q else 1) (min 1024 (rowHeight r q - first))
  --> rowUnit : ℕ → ℕ → ℕ
  --> rowUnit_def : rowUnit = fun r q => if q < rowPlanes r then maMul p (maPower p 2 (verExpo (rowWhich r) q)) (maPower p (maPower p 2 512) (p - 2)) else 0
  --> rowPlace : ℕ → ℕ → ℕ → ℕ
  --> rowPlace_def : rowPlace = fun r q j => if j < verSize (rowWhich r) q (rowFlip r + 1) then rowUnit r q else 0
  --> rowUsed : ℕ → ℕ → ℕ
  --> rowUsed_def : rowUsed = fun r b => ∑ i ∈ range (min 1024 (maN - 1024 * b)), rowEntry (maN * r + 1024 * b + i)
  --> rowBlock : ℕ → ℕ → ℕ → ℕ
  --> rowBlock_def : rowBlock = fun r b j => ∑ q ∈ range (rowPlanes r), if rowUsed r b = 0 then 0 else if rowPlace r q j = 0 then 0 else maMul p (rowPlace r q j) (rowPlane r (verBase (rowWhich r)) q (1024 * b) j)
  --> row : ℕ → ℕ → ℕ
  --> row_def : row = fun r j => if rowWhich r = 63 then if j < rowLength r then rowVector r j else 0 else (∑ b ∈ range (maN / 1024 + 1), rowBlock r b j + maNeg p (∑ q ∈ range (rowPlanes r), maMul p (rowPlace r q j) (rowOffset r q))) % p
  --> vector : ℕ → ℕ → ℕ
  --> vector_def : vector = fun r j => if maN ≤ j then 0 else if r < prbDiags then maMul p (test j) (maPower p (number (maDiag r j)) (p - 2)) else row (r - prbDiags) j % p
  --> spread : ℕ → ℕ → ℕ
  --> spread_def : spread = fun x l => if l = 0 then x % 16777216 + 4294967296 * (maMul p 268435456 x % 16777216) else x / 16777216 + 4294967296 * (maMul p 268435456 x / 16777216)
  --> limb : ℕ → ℕ
  --> limb_def : limb = fun a => spread (vector (a / 2 / (maN + 8)) (a / 2 % (maN + 8))) (a % 2)
  --> support : ℕ → ℕ → ℕ
  --> support_def : support = fun r g => ∑ i ∈ range (prbRows g), vector r (prbCut g + i)
  --> link : ℕ → ℕ → ℕ → ℕ → ℕ → ℕ
  --> link_def : link = fun s v h u e => if prbAlive (prbSide s v) h = 0 then 0 else maMul p (label v) (number (if h = 0 then maCoef0 u e else maCoef u e))
  --> links : ℕ → ℕ → ℕ → ℕ → ℕ → ℕ
  --> links_def : links = fun u v h e n => ∑ i ∈ range n, if e + i < maTerms v ∧ maSource v (e + i) = u then link 1 v h v (e + i) else 0
  --> pull : ℕ → ℕ → ℕ → ℕ
  --> pull_def : pull = fun s u h => have first := prbFirst (prbHome u); if s = 0 then ∑ v ∈ range (prbNodes (prbHome u)), if prbLink u (first + v) = 0 then 0 else links u (first + v) h (prbLink u (first + v) / 65536) (prbLink u (first + v) % 65536) else ∑ e ∈ range (maTerms u), link 0 (maSource u e) h u e
  --> feed : ℕ → ℕ → ℕ → ℕ
  --> feed_def : feed = fun t s v => if s % 2 = 0 then 1 - maTerms v else number (prbLoad v) + maNeg p (number (prbRoot t (s / 2)) * (1 - maTerms v))
  --> chain job : ℕ → ℕ → ℕ
  --> job_def : job = fun k c => if c < prbChains (prbJob k) then chain (prbJob k) c else 0
  --> result : ℕ → ℕ → ℕ
  --> result_def : result = fun t c => if prbJob (prbTurn t) = t then job (prbTurn t) c else chain t c
  --> ⊢ TestOk W (prbRandom d) y z t p (if maLow ≤ p ∧ p < 562949953421312 ∧ p < maRoot * maRoot ∧ (∀ i < maRoot, i < 2 ∨ p % i ≠ 0) ∧ ∀ t < prbTests, (∀ c < prbChains t, result t c ≠ 0) ∧ ∀ s < prbDepth t, ∑ c ∈ range (prbChains t), prbQuota t s (result t c) ≤ ↑(prbChains t) * prbLimit t s then 1 else 0)
  intro h
  --> h : (if maLow ≤ p ∧ p < 562949953421312 ∧ p < maRoot * maRoot ∧ (∀ i < maRoot, i < 2 ∨ p % i ≠ 0) ∧ ∀ t < prbTests, (∀ c < prbChains t, result t c ≠ 0) ∧ ∀ s < prbDepth t, ∑ c ∈ range (prbChains t), prbQuota t s (result t c) ≤ ↑(prbChains t) * prbLimit t s then 1 else 0) ≠ 0
  --> ⊢ ∃ (x : Fact (Nat.Prime p)), maLow ≤ p ∧ Noisy.Small formula (plan t) (digits W (prbRandom d) t) ∧ ∀ c < prbChains t, Hashed p W (prbRandom d) y z t c
  obtain ⟨lp, small, root, prime, h⟩ := of_ite h
  --> lp : maLow ≤ p;  small : p < 562949953421312;  root : p < maRoot * maRoot
  --> prime : ∀ i < maRoot, i < 2 ∨ p % i ≠ 0
  --> h : ∀ t < prbTests, (∀ c < prbChains t, result t c ≠ 0) ∧ ∀ s < prbDepth t, ∑ c ∈ range (prbChains t), prbQuota t s (result t c) ≤ ↑(prbChains t) * prbLimit t s
  have hp := hl.trans_le lp
  --> hp : 2 < p
  have : Fact p.Prime := ⟨Nat.prime_def_le_sqrt.2 ⟨hp.le, fun i hi hs =>
    mt Nat.mod_eq_zero_of_dvd ((prime i (hs.trans_lt (Nat.sqrt_lt.2 root))).resolve_left hi.not_gt)⟩⟩
  have inv := pow_sub_two p hp
  --> inv : ∀ (a : ZMod p), a ^ (p - 2) = a⁻¹
  have two_eq (x) : two x = Prb.two (ZMod p) x := by modular [two_def, inv, Prb.two, ← div_eq_mul_inv]
  have number_eq (x) : number x = formula.number (ZMod p) x := by
    modular [number_def, scale_def, inv, Formula.number, Formula.scale, power, div_div, ← div_eq_mul_inv]
  have alive (j s v hv) := B.alive j _ ((H v hv).key s).1
  --> alive : ∀ (j : Fin maN) (s v : ℕ), v < prbNodes t → prbAlive (side formula s (prbFirst t + v)) (prbPast ↑j) = live (maDiag (side formula s (prbFirst t + v)) ↑j)
  have pull_eq (s u) (hu : u < prbNodes t) (j : Fin maN) : pull (s % 2) (prbFirst t + u) (prbPast j) = ∑ v ∈ range (prbNodes t),
      live ((plan t).gain formula s v j) * z ^ (prbFirst t + v) * if s % 2 = 0 then Prb.link formula (ZMod p) (prbFirst t + v) (prbFirst t + u) j
        else Prb.link formula _ (prbFirst t + u) (prbFirst t + v) j := by
    have e (v) (hv : v < prbNodes t) (u e) : link ((s + 1) % 2) (prbFirst t + v) (prbPast j) u e =
        live ((plan t).gain formula s v j) * z ^ (prbFirst t + v) * formula.number (ZMod p) (if j.1 = 0 then maCoef0 u e else maCoef u e) := by
      modular [link_def, side_eq, alive _ _ v hv, label_def, number_eq, past]
      simp [Plan.gain, side, live]
    simp +contextual only [Prb.link, mul_ite, mul_sum, ← e, mul_zero]
    --> ⊢ … = ∑ i ∈ range (prbNodes t), if s % 2 = 0 then ∑ i_1 ∈ range (maTerms (prbFirst t + i)), if maSource (prbFirst t + i) i_1 = prbFirst t + u then ↑(link ((s + 1) % 2) (prbFirst t + i) (prbPast ↑j) (prbFirst t + i) i_1) else 0 else ∑ i_1 ∈ range (maTerms (prbFirst t + u)), if maSource (prbFirst t + u) i_1 = prbFirst t + i then ↑(link ((s + 1) % 2) (prbFirst t + i) (prbPast ↑j) (prbFirst t + u) i_1) else 0
    modular [pull_def, (H u hu).home, links_def]
    split_ifs with hs
    --> hs : s % 2 = 0  ⊢ (long)
    · exact sum_congr rfl fun v hv => by rw [show (s + 1) % 2 = 1 by omega, ← (H v (mem_range.1 hv)).sum]
    --> hs : ¬s % 2 = 0
    --> ⊢ ∑ x ∈ range (maTerms (prbFirst t + u)), ↑(link 0 (maSource (prbFirst t + u) x) (prbPast ↑j) (prbFirst t + u) x) = ∑ i ∈ range (prbNodes t), …
    rw [sum_comm, show (s + 1) % 2 = 0 by omega]
    --> ⊢ … = ∑ y ∈ range (maTerms (prbFirst t + u)), ∑ x ∈ range (prbNodes t), if maSource (prbFirst t + u) y = prbFirst t + x then ↑(link 0 (prbFirst t + x) (prbPast ↑j) (prbFirst t + u) y) else 0
    refine sum_congr rfl fun e he => ?_
    --> e : ℕ;  he : e ∈ range (maTerms (prbFirst t + u))
    --> ⊢ ↑(link 0 (maSource (prbFirst t + u) e) (prbPast ↑j) (prbFirst t + u) e) = ∑ x ∈ range (prbNodes t), if maSource (prbFirst t + u) e = prbFirst t + x then ↑(link 0 (prbFirst t + x) (prbPast ↑j) (prbFirst t + u) e) else 0
    obtain ⟨a, b⟩ := ok.source u hu e (mem_range.1 he)
    --> a : (plan t).first ≤ formula.source ((plan t).first + u) e
    --> b : formula.source ((plan t).first + u) e < (plan t).first + u
    obtain ⟨v, a : maSource _ e = _⟩ := exists_add_of_le a
    --> v : ℕ;  a : maSource ((plan t).first + u) e = (plan t).first + v
    simp [a, (Nat.lt_of_add_lt_add_left (a.symm.trans_lt b)).trans hu]
  --> pull_eq : ∀ (s u : ℕ), u < prbNodes t → ∀ (j : Fin maN), ↑(pull (s % 2) (prbFirst t + u) (prbPast ↑j)) = ∑ v ∈ range (prbNodes t), ↑(live (Plan.gain formula (plan t).toPlan s v ↑j)) * ↑z ^ (prbFirst t + v) * if s % 2 = 0 then Prb.link formula (ZMod p) (prbFirst t + v) (prbFirst t + u) ↑j else Prb.link formula (ZMod p) (prbFirst t + u) (prbFirst t + v) ↑j
  have row_eq (s v) (hv : v < prbNodes t) (j : Fin maN) (c : ℕ → ZMod p) :
      ∑ h ∈ range 2, vector (prbDiags + (2 * prbClass (s % 2) (prbFirst t + v) + h)) j * c h =
      ∑ i : Fin maN, y ^ i.1 * c (prbPast i) * finish formula _ s (prbFirst t + v) i j := by
    have e (r) : row r j = vecmat p rowVector r (rowLength r) (rowWhich r) (rowFlip r) j := by same_vecmat
    obtain ⟨-, a, b⟩ := (H v hv).key s
    --> a : prbKey (prbClass (s % 2) (prbFirst t + v)) 2 = side formula s (prbFirst t + v)
    --> b : ∀ (K : Type) [inst : Field K], turn (prbKey (prbClass (s % 2) (prbFirst t + v)) 0) (formula.stored K (prbKey (prbClass (s % 2) (prbFirst t + v)) 1)) = turn s (formula.stored K (maStored (maSlot (maView (prbFirst t + v)))))
    modular [vector_def, j.2.not_ge, (Nat.le_add_right ..).not_gt, if_false, Nat.add_sub_cancel_left, e, cast_vecmat p hp, ← turn.eq_1]
    --> ⊢ ∑ i ∈ range 2, (∑ x, if ↑x < rowLength (… + i) then ↑(rowVector (2 * prbClass (s % 2) (prbFirst t + v) + i) ↑x) * turn (rowFlip (2 * prbClass (s % 2) (prbFirst t + v) + i)) (formula.stored (ZMod p) (rowWhich (2 * prbClass (s % 2) (prbFirst t + v) + i))) x j else 0) * c i = …
    simp +contextual only [rowVector_def, rowLength_def, rowWhich_def, rowFlip_def, div_mod, a, b]
    --> ⊢ ∑ i ∈ range 2, (∑ x, if ↑x < maN then ↑(if prbPast ↑x = i then maMul p (test ↑x) (number (maDiag (side formula s (prbFirst t + v)) ↑x)) else 0) * turn s (formula.stored (ZMod p) (maStored (maSlot (maView (prbFirst t + v))))) x j else 0) * c i = …
    modular [Fin.is_lt, if_true, sum_mul, sum_comm (t := univ), ite_mul, zero_mul, sum_ite_eq, mem_range, past, test_def, number_eq, finish, of_apply]
    --> ⊢ ∑ x, ↑y ^ ↑x * formula.number (ZMod p) … * … * c (prbPast ↑x) = ∑ i, ↑y ^ ↑i * c (prbPast ↑i) * (formula.number (ZMod p) (maDiag (side formula s (prbFirst t + v)) ↑i) * turn s (formula.stored (ZMod p) (maStored (maSlot (maView (prbFirst t + v))))) i j)
    exact sum_congr rfl fun _ _ => by ring
  --> row_eq : ∀ (s v : ℕ), v < prbNodes t → ∀ (j : Fin maN) (c : ℕ → ZMod p), ∑ h ∈ range 2, ↑(vector (prbDiags + (2 * prbClass (s % 2) (prbFirst t + v) + h)) ↑j) * c h = ∑ i, ↑y ^ ↑i * c (prbPast ↑i) * finish formula (ZMod p) s (prbFirst t + v) i j
  have limb_eq (m x) := spread_mul p (a := vector (m / (maN + 8)) (m % (maN + 8)))
    (lt_trans (by simp only [vector_def, maMul]; split_ifs; exacts [hp.pos, Nat.mod_lt _ hp.pos, Nat.mod_lt _ hp.pos]) small) (cast_mul 268435456 _) x
  have chain_ok (c) : ChainOk p W (prbRandom d) y z t c (chain t c) := by
    rewrite [congrFun₂ chain_def t c]
    clear chain_def
    open_lets
    --> noise : ℕ → ℕ → ℕ → ℕ;  noise_def : noise = fun k slot j => prbNoise d k (c + 64 * (j + 65536 * slot))
    --> work : ℕ → ℕ → ℕ → ℕ → ℕ;  work_def : work = W t c;  step : ℕ
    --> step_def : step = maPower p z (prbNodes t);  weight : ℕ → ℕ → ℕ → ℕ
    --> weight_def : weight = fun s v h => pull (s % 2) v h + if s + 1 < prbDepth t then prbAlive (prbSide s v) h * maMul p (maMul p step (label v)) (feed t (s + 1) v) else 0
    --> worked : ℕ → ℕ → ℕ → ℕ → ℕ → ℕ → ℕ
    --> worked_def : worked = fun x «at» j a b l => work x «at» j l + if l < x / 1024 % 8 then prbTail x a b else 0
    --> cell : ℕ → ℕ → ℕ → ℕ → ℕ → ℕ → ℕ;  value : ℕ → ℕ → ℕ → ℝ
    --> value_def : value = fun x «at» j => ∑ l ∈ range (x / 1024 % 8 + x / 8192 % 8), if l < x / 1024 % 8 then 0 else (↑(work x «at» j l % 72057594037927936) - ↑(if l + 1 < x / 1024 % 8 + x / 8192 % 8 then 0 else 36028797018963968)) * prbPow (x % 1024 + 56 * (l + 8 - x / 1024 % 8))
    --> square : ℕ → ℕ → ℕ → ℕ → ℝ
    --> square_def : square = fun k g x «at» => ∑ i ∈ range (prbRows g), (prbDiag k (prbCut g + i) * value x «at» (prbCut g + i)) ^ 2
    --> statistic : ℕ → ℝ
    --> statistic_def : statistic = fun s => if prbUse t s = 0 then 0 else ∑ v ∈ range (prbNodes t), if prbWatch s (prbFirst t + v) = 0 then 0 else |prbWatch s (prbFirst t + v)| * ∑ g ∈ range prbBands, square (prbSide s (prbFirst t + v)) g (prbShown t s v g) (prbWhere t s v g)
    --> hashed : ℕ → ℕ → ℕ
    --> hashed_def : hashed = fun s v => (∑ g ∈ range prbBands, cell s (prbFirst t + v) g (prbShown t s v g) (prbWhere t s v g) (prbKind t (1 - maTerms (prbFirst t + v) - s))) % p
    --> need : ℕ;  need_def : need = ∑ s ∈ range (prbDepth t), prbNeed t s (statistic s)
    --> ⊢ ChainOk p W (prbRandom d) y z t c (if (∑ s ∈ range (prbDepth t), maMul p (maPower p step s) (∑ v ∈ range (prbNodes t), hashed s v)) % p = 0 ∧ ∀ s < prbDepth t, statistic s ≤ prbQuota t s need then need else 0)
    have size_eq (s) : statistic s = if prbUse t s = 0 then 0 else size W (prbRandom d) t c s := by
      have e (k g x a) : square k g x a = ∑ j ∈ Ico (prbCut g) (prbCut (g + 1)), (prbDiag k j * whole ℝ (W t c x a j) x) ^ 2 := by
        simp +contextual only [square_def, value_def, work_def, sum_Ico_eq_sum_range, prbRows, whole, digit, prbPow, Prb.two, false_or,
          Nat.cast_ite, Nat.cast_zero, Nat.cast_ofNat]
      simp +contextual only [whole, digit, if_false, add_zero, statistic_def, e, B.sum, prbDiag, prbWatch, real_eq, side_eq, size, Plan.statistic, Plan.watch, Noisy.rounded, digits, sum_range (n := maN)]
    have cell_eq (s v g x a k) (hg : g < prbBands) : Is p (∑ j ∈ Ico (prbCut g) (prbCut (g + 1)),
        (vector (prbSide (s + 1) v) j * label v * claimed _ (worked x a j (noise k (v + 65536 * s) j) (prbMean k)) x k (noise k (v + 65536 * s) j) -
        (∑ h ∈ range 2, (vector (prbDiags + (2 * prbClass (s % 2) v + h)) j : ZMod p) * weight s v h) *
          whole _ (worked x a j (noise k (v + 65536 * s) j) (prbMean k)) x)) (cell s v g x a k) := by
      rewrite [congrFun₃ (congrFun₃ cell_def s v g) x a k]
      clear cell_def
      open_lets
      --> first : ℕ;  first_def : first = prbCut g;  n : ℕ;  n_def : n = prbRows g;  centre : ℕ
      --> centre_def : centre = prbMean k;  dither : ℕ → ℕ
      --> dither_def : dither = fun i => if x / 1024 % 8 = 0 then 0 else noise k (v + 65536 * s) (first + i)
      --> line : ℕ → ℕ → ℕ
      --> ⊢ Is p … (∑ l ∈ range (x / 1024 % 8 + x / 8192 % 8), maMul p (two (x % 1024 + 56 * (l + 8 - x / 1024 % 8))) (line l (if l < x / 1024 % 8 ∨ l + 1 < x / 1024 % 8 + x / 8192 % 8 then 0 else maNeg p 36028797018963968)) + if x / 1024 % 8 = 0 then 0 else maMul p (two (x % 1024 + 413)) (line 16 (centre % p)))
      have line_eq (l plus) : Is p (∑ i ∈ range n, ((vector (prbSide (s + 1) v) (first + i) : ZMod p) * label v - if l < x / 1024 % 8 ∨ l = 16 then 0 else
          ∑ h ∈ range 2, (vector (prbDiags + (2 * prbClass (s % 2) v + h)) (first + i) : ZMod p) * weight s v h) *
          ((if l < 16 then worked x a (first + i) (dither i) centre l % 72057594037927936 else maNeg p (dither i)) + plus : ℕ)) (line l plus) := by
        rewrite [congrFun₂ line_def l plus]
        clear line_def
        open_lets
        --> digit : ℕ → ℕ
        --> digit_def : digit = fun i => if i < n then (if l < 16 then worked x a (first + i) (dither i) centre l % 72057594037927936 else maNeg p (dither i)) + plus else 0
        --> eight : ℕ → ℕ → ℕ;  dot : ℕ → ℕ
        --> dot_def : dot = fun r => have a := 2 * ((maN + 8) * r + first) + 15; if support r g = 0 then 0 else ∑ i ∈ range ((n + 7) / 8), eight (a + 16 * i) (8 * i + 7)
        --> ⊢ Is p … (maMul p (dot (prbSide (s + 1) v)) (label v) + maNeg p (if l < x / 1024 % 8 ∨ l = 16 then 0 else ∑ h ∈ range 2, maMul p (dot (prbDiags + (2 * prbClass (s % 2) v + h))) (weight s v h)))
        have eight_eq (m i) : eight (2 * (m + i) + 15) (i + 7) =
            ∑ k ∈ range 8, (vector ((m + i + k) / (maN + 8)) ((m + i + k) % (maN + 8)) : ZMod p) * digit (i + k) := by
          generalize m + i = m
          --> ⊢ ↑(eight (2 * m + 15) (i + 7)) = ∑ k ∈ range 8, ↑(vector ((m + k) / (maN + 8)) ((m + k) % (maN + 8))) * ↑(digit (i + k))
          simp only [limb_eq]
          modular [eight_def, digitRead_def, limbRead_def, limb_def, spread_def, max_eq_left le_add_self, Nat.reduceSubDiff, Nat.mul_add_div two_pos, Nat.mul_add_mod,
            Nat.mul_div_cancel_left _ two_pos, Nat.mul_mod_right, Nat.reduceDiv, Nat.reduceMod, one_ne_zero, if_true, if_false, sum_range_succ, sum_range_zero,
            add_zero, Nat.sub_zero, cast_shift]
          ring
        have dot_eq (r) : dot r = ∑ i ∈ range n, (vector r (first + i) : ZMod p) * digit i := by
          modular [dot_def]
          --> ⊢ (if support r g = 0 then 0 else ∑ x ∈ range ((n + 7) / 8), ↑(eight (2 * ((maN + 8) * r + first) + 15 + 16 * x) (8 * x + 7))) = …
          split_ifs with z
          --> label_def : label = fun v => maPower p z✝ v
          --> pull_eq : ∀ (s u : ℕ), u < prbNodes t → ∀ (j : Fin maN), … = ∑ v ∈ range (prbNodes t), … * ↑z✝ ^ (prbFirst t + v) * …
          --> step_def : step = maPower p z✝ (prbNodes t);  z : support r g = 0
          --> ⊢ 0 = ∑ i ∈ range n, ↑(vector r (first + i)) * ↑(digit i)
          · simp only [support_def, ← first_def, ← n_def, sum_eq_zero_iff] at z
            --> z : ∀ i ∈ range n, vector r (first + i) = 0
            simp +contextual only [z, Nat.cast_zero, zero_mul, sum_const_zero]
          --> label_def : label = fun v => maPower p z✝ v
          --> pull_eq : ∀ (s u : ℕ), u < prbNodes t → ∀ (j : Fin maN), … = ∑ v ∈ range (prbNodes t), … * ↑z✝ ^ (prbFirst t + v) * …
          --> step_def : step = maPower p z✝ (prbNodes t);  z : ¬support r g = 0
          --> ⊢ ∑ x ∈ range ((n + 7) / 8), ↑(eight (2 * ((maN + 8) * r + first) + 15 + 16 * x) (8 * x + 7)) = ∑ i ∈ range n, ↑(vector r (first + i)) * ↑(digit i)
          simp only [show ∀ m i, 2 * m + 15 + 16 * i = 2 * (m + 8 * i) + 15 by omega, eight_eq]
          --> ⊢ ∑ i ∈ range ((n + 7) / 8), ∑ k ∈ range 8, ↑(vector (((maN + 8) * r + first + 8 * i + k) / (maN + 8)) (((maN + 8) * r + first + 8 * i + k) % (maN + 8))) * ↑(digit (8 * i + k)) = …
          rw [← sum_range_mul]
          --> ⊢ ∑ h ∈ range ((n + 7) / 8 * 8), ↑(vector (((maN + 8) * r + first + 8 * (h / 8) + h % 8) / (maN + 8)) (((maN + 8) * r + first + 8 * (h / 8) + h % 8) % (maN + 8))) * ↑(digit (8 * (h / 8) + h % 8)) = …
          simp only [add_assoc, Nat.div_add_mod]
          --> ⊢ ∑ i ∈ range ((n + 7) / 8 * 8), ↑(vector (((maN + 8) * r + (first + i)) / (maN + 8)) (((maN + 8) * r + (first + i)) % (maN + 8))) * ↑(digit i) = …
          refine (sum_subset_zero_on_sdiff (range_mono (by omega)) (fun i h => ?_) fun i h => ?_).symm
          --> i : ℕ;  h : i ∈ range ((n + 7) / 8 * 8) \ range n
          --> ⊢ ↑(vector (((maN + 8) * r + (first + i)) / (maN + 8)) (((maN + 8) * r + (first + i)) % (maN + 8))) * ↑(digit i) = 0
          · simp [digit_def, mt mem_range.2 (mem_sdiff.1 h).2]
          --> i : ℕ;  h : i ∈ range n
          --> ⊢ … = ↑(vector (((maN + 8) * r + (first + i)) / (maN + 8)) (((maN + 8) * r + (first + i)) % (maN + 8))) * ↑(digit i)
          simp only [@div_mod (first + i) (maN + 8) (by have := B.le _ hg; rw [n_def, prbRows] at h; clear * - this h first_def; /-> h : i ∈ range (prbCut (g + 1) - prbCut g);  this : prbCut g.succ ≤ maN  ⊢ first + i < maN + 8 -/ grind)]
        rw [Is]
        --> ⊢ ↑… = ∑ i ∈ range n, (↑(vector (prbSide (s + 1) v) (first + i)) * ↑(label v) - if l < x / 1024 % 8 ∨ l = 16 then 0 else ∑ h ∈ range 2, ↑(vector (prbDiags + (2 * prbClass (s % 2) v + h)) (first + i)) * ↑(weight s v h)) * ↑((if l < 16 then worked x a (first + i) (dither i) centre l % 72057594037927936 else maNeg p (dither i)) + plus)
        modular [dot_eq, sum_mul, sum_comm (t := range n), ite_zero_sum, ← sum_sub_distrib]
        refine sum_congr rfl fun i h => ?_
        --> i : ℕ;  h : i ∈ range n  ⊢ (long)
        modular [digit_def, mem_range.1 h, if_true, sub_mul, ite_mul, zero_mul, sum_mul, mul_right_comm _ (_ + _)]
      have e (i l) : worked x a (first + i) (dither i) centre l = worked x a (first + i) (noise k (v + 65536 * s) (first + i)) (prbMean k) l := by
        simp +contextual only [worked_def, dither_def, centre_def, @Nat.ne_zero_of_lt l, if_false]
      simp only [Is, e] at line_eq ⊢
      --> line_eq : ∀ (l plus : ℕ), ↑(line l plus) = ∑ i ∈ range n, … * ↑((if l < 16 then worked x a (first + i) (noise k (v + 65536 * s) (first + i)) (prbMean k) l % 72057594037927936 else maNeg p (dither i)) + plus)
      --> ⊢ ↑… = ∑ j ∈ Ico (prbCut g) (prbCut (g + 1)), (↑(vector (prbSide (s + 1) v) j) * ↑(label v) * claimed (ZMod p) (worked x a j (noise k (v + 65536 * s) j) (prbMean k)) x k (noise k (v + 65536 * s) j) - (∑ h ∈ range 2, ↑(vector (prbDiags + (2 * prbClass (s % 2) v + h)) j) * ↑(weight s v h)) * whole (ZMod p) (worked x a j (noise k (v + 65536 * s) j) (prbMean k)) x)
      modular [line_eq, mul_sum, sum_comm (t := range n), ite_zero_sum, ← sum_add_distrib, sum_Ico_eq_sum_range, two_eq]
      rw [n_def, first_def, prbRows]
      refine sum_congr rfl fun i _ => ?_
      --> i : ℕ;  x✝ : i ∈ range (prbCut (g + 1) - prbCut g)  ⊢ (long)
      rw [claimed, whole, mul_add _ (∑ _ ∈ _, _), add_sub_right_comm, mul_sum, mul_sum, ← sum_sub_distrib]
      refine congrArg₂ _ (sum_congr rfl fun l hl => ?_) ?_
      --> l : ℕ;  hl : l ∈ range (x / 1024 % 8 + x / 8192 % 8)  ⊢ (long)
      · replace hl : l < 16 := (mem_range.1 hl).trans (by omega)
        by_cases h : l < x / 1024 % 8 <;> simp only [h, hl, hl.ne, digit, true_or, false_or, if_true, if_false, sum_const_zero] <;> try split_ifs
        --> h : l < x / 1024 % 8  ⊢ (long)
        all_goals ring
      modular [lt_irrefl, or_true, if_true, if_false, sum_const_zero, dither_def, centre_def, first_def, prbMean, ← mean.eq_1]
      --> ⊢ (if x / 1024 % 8 = 0 then 0 else Prb.two (ZMod p) (x % 1024 + 413) * ((↑(vector (prbSide (s + 1) v) (prbCut g + i)) * ↑(label v) - 0) * ((-if x / 1024 % 8 = 0 then 0 else ↑(noise k (v + 65536 * s) (prbCut g + i))) + ↑(mean k)))) = ↑(vector (prbSide (s + 1) v) (prbCut g + i)) * ↑(label v) * if x / 1024 % 8 = 0 then 0 else (↑(mean k) - ↑(noise k (v + 65536 * s) (prbCut g + i))) * Prb.two (ZMod p) (x % 1024 + 413)
      split_ifs <;> ring
    --> cell_eq : ∀ (s v g x a k : ℕ), g < prbBands → Is p (∑ j ∈ Ico (prbCut g) (prbCut (g + 1)), (↑(vector (prbSide (s + 1) v) j) * ↑(label v) * claimed (ZMod p) (worked x a j (noise k (v + 65536 * s) j) (prbMean k)) x k (noise k (v + 65536 * s) j) - (∑ h ∈ range 2, ↑(vector (prbDiags + (2 * prbClass (s % 2) v + h)) j) * ↑(weight s v h)) * whole (ZMod p) (worked x a j (noise k (v + 65536 * s) j) (prbMean k)) x)) (cell s v g x a k)
    intro h
    --> h : (if (∑ s ∈ range (prbDepth t), maMul p (maPower p step s) (∑ v ∈ range (prbNodes t), hashed s v)) % p = 0 ∧ ∀ s < prbDepth t, statistic s ≤ prbQuota t s need then need else 0) ≠ 0
    --> ⊢ Hashed p W (prbRandom d) y z t c ∧ ∀ s < prbDepth t, (if prbUse t s = 0 then 0 else size W (prbRandom d) t c s) ≤ prbQuota t s …
    split_ifs at h ⊢ with E
    swap; /-> E : ¬((∑ s ∈ range (prbDepth t), maMul p (maPower p step s) (∑ v ∈ range (prbNodes t), hashed s v)) % p = 0 ∧ ∀ s < prbDepth t, statistic s ≤ prbQuota t s need);  h : 0 ≠ 0  ⊢ Hashed p W (prbRandom d) y z t c ∧ ∀ s < prbDepth t, … ≤ prbQuota t s 0 -/ exact absurd rfl h
    --> E : (∑ s ∈ range (prbDepth t), maMul p (maPower p step s) (∑ v ∈ range (prbNodes t), hashed s v)) % p = 0 ∧ ∀ s < prbDepth t, statistic s ≤ prbQuota t s need
    --> h : need ≠ 0  ⊢ Hashed p W (prbRandom d) y z t c ∧ ∀ s < prbDepth t, … ≤ prbQuota t s need
    simp only [size_eq, Is] at E cell_eq
    --> cell_eq : ∀ (s v g x a k : ℕ), g < prbBands → ↑(cell s v g x a k) = ∑ j ∈ Ico (prbCut g) (prbCut (g + 1)), …
    --> E : … ∧ ∀ s < prbDepth t, (if prbUse t s = 0 then 0 else size W (prbRandom d) t c s) ≤ prbQuota t s need
    refine ⟨.trans ?_ ((congrArg Nat.cast E.1).trans Nat.cast_zero), E.2⟩
    --> ⊢ ∑ s ∈ range (prbDepth t), ∑ v ∈ range (prbNodes t), (↑z ^ prbNodes t) ^ s * ↑z ^ (prbFirst t + v) * powers ↑y ⬝ᵥ Noisy.error formula (ZMod p) (plan t) (digits W (prbRandom d) t) (prbRandom d) c s v = ↑((∑ s ∈ range (prbDepth t), maMul p (maPower p step s) (∑ v ∈ range (prbNodes t), hashed s v)) % p)
    have e (s v) (hv : v < prbNodes t) : hashed s v = ∑ j : Fin maN, (y : ZMod p) ^ j.1 * (z ^ (prbFirst t + v) * (plan t).error formula _ (digits W (prbRandom d) t) (prbRandom d) c s v j +
        live ((plan t).gain formula s v j) * z ^ (prbFirst t + v) * (plan t).mix formula _ ((plan t).rounded _ (digits W (prbRandom d) t) c · · ·) s v j -
        (plan t).pull formula ↑z s v j * (finish formula _ s (prbFirst t + v) *ᵥ ((plan t).rounded _ (digits W (prbRandom d) t) c s v ·)) j) := by
      have e (j : Fin maN) : weight s (prbFirst t + v) (prbPast j) = (plan t).pull formula (z : ZMod p) s v j := by
        modular [weight_def, pull_eq s v hv, Plan.pull, Nat.cast_mul, side_eq, alive _ _ v hv, step_def, label_def, feed_def, number_eq, Plan.feed, Nat.add_one_ne_zero, if_false]
        simp only [Plan.gain, side, add_assoc s, Nat.add_mod_right]
      have w (j) : worked (prbShown t s v (prbBand j)) (prbWhere t s v (prbBand j)) j (noise ((plan t).kind formula s v) (prbFirst t + v + 65536 * s) j)
          (prbMean ((plan t).kind formula s v)) = digits W (prbRandom d) t c s v j := by ext; /-> ⊢ worked (prbShown t s v (prbBand j)) (prbWhere t s v (prbBand j)) j … … x✝ = digits W (prbRandom d) t c s v j x✝ -/ simp only [worked_def, work_def, noise_def, noise_eq, digits, Noisy.index]
      simp only [Noisy.kind] at w
      --> w : ∀ (j : ℕ), worked (prbShown t s v (prbBand j)) (prbWhere t s v (prbBand j)) j (noise (prbKind t (1 - maTerms (prbFirst t + v) - s)) (prbFirst t + v + 65536 * s) j) (prbMean (prbKind t (1 - maTerms (prbFirst t + v) - s))) = digits W (prbRandom d) t c s v j
      modular [hashed_def, mul_sub]
      simp +contextual only [cell_eq]
      simp only [B.sum, row_eq s v hv, e, w, sum_sub_distrib]
      refine congrArg₂ _ (sum_congr rfl fun j _ => ?_) ?_
      --> j : Fin maN;  x✝ : j ∈ univ  ⊢ (long)
      · modular [vector_def, j.2.not_ge, side_eq, ((H v hv).key _).1, if_true, if_false, test_def, inv, number_eq, label_def, noise_def, noise_eq,
          Noisy.error, Noisy.kind, Noisy.index, Plan.gain]
        ring
      simp only [mulVec, dotProduct, mul_sum, sum_mul, mul_assoc, Noisy.rounded]
      exact sum_comm
    modular [step_def]
    --> ⊢ ∑ i ∈ range (prbDepth t), ∑ i_1 ∈ range (prbNodes t), (↑z ^ prbNodes t) ^ i * ↑z ^ (prbFirst t + i_1) * powers ↑y ⬝ᵥ Noisy.error formula (ZMod p) (plan t) (digits W (prbRandom d) t) (prbRandom d) c i i_1 = ∑ i ∈ range (prbDepth t), (↑z ^ prbNodes t) ^ i * ∑ x ∈ range (prbNodes t), ↑(hashed i x)
    simp +contextual only [e]
    simp only [dotProduct, powers, mul_sum, sum_comm (t := univ), mul_left_comm _ ((y : ZMod p) ^ _)]
    simp only [← mul_sum _ _ ((y : ZMod p) ^ _)]
    simp only [mul_sub, mul_add, sum_add_distrib, sum_sub_distrib, (plan t).sum_pull formula (z : ZMod p), add_sub_cancel_right, mul_assoc]
  obtain ⟨a, b⟩ := h t ht
  --> a : ∀ c < prbChains t, result t c ≠ 0
  --> b : ∀ s < prbDepth t, ∑ c ∈ range (prbChains t), prbQuota t s (result t c) ≤ ↑(prbChains t) * prbLimit t s
  have r {c} (hc : c < prbChains t) : result t c = chain t c := by simp +contextual [result_def, job_def, hc]
  replace a (c hc) := chain_ok c (r hc ▸ a c hc)
  --> a : ∀ c < prbChains t, Hashed p W (prbRandom d) y z t c ∧ ∀ s < prbDepth t, (if prbUse t s = 0 then 0 else size W (prbRandom d) t c s) ≤ prbQuota t s (chain t c)
  refine ⟨this, lp, fun k hk s hs => or_iff_not_imp_left.2 fun θ => ?_, (a · · |>.1)⟩
  --> k : ℕ;  hk : k < (plan t).rules;  s : ℕ;  hs : s < (plan t).passes;  θ : ¬(plan t).θ k s = 0
  --> ⊢ ∑ c ∈ range (plan t).chains, Plan.statistic formula (plan t).toPlan (Noisy.rounded ℝ (plan t) (digits W (prbRandom d) t) c s) s ≤ ↑(plan t).chains * (plan t).limit s
  refine (sum_le_sum fun c hc => ?_).trans (b s hs)
  --> c : ℕ;  hc : c ∈ range (plan t).chains  ⊢ … ≤ prbQuota t s (result t c)
  rw [r (mem_range.1 hc)]
  --> ⊢ … ≤ prbQuota t s (chain t c)
  refine (if_neg fun z => θ ?_).ge.trans ((a c (mem_range.1 hc)).2 s hs)
  --> label_def : label = fun v => maPower p z✝ v
  --> pull_eq : ∀ (s u : ℕ), u < prbNodes t → ∀ (j : Fin maN), … = ∑ v ∈ range (prbNodes t), … * ↑z✝ ^ (prbFirst t + v) * …
  --> chain_ok : ∀ (c : ℕ), ChainOk p W (prbRandom d) y z✝ t c (chain t c)
  --> a : ∀ c < prbChains t, Hashed p W (prbRandom d) y z✝ t c ∧ …;  z : prbUse t s = 0
  --> ⊢ (plan t).θ k s = 0
  exact (sum_eq_zero_iff_of_nonneg fun k hk => ok.tuning.θ k (mem_range.1 hk) s hs).1 z k (mem_range.2 hk)

theorem test_congr {d e} (h : (plan t).random d = (plan t).random e) : prbTest d = prbTest e := by
  replace h : prbNoise d = prbNoise e := by simp only [noise_eq, ← @random_eq t, h]
  delta prbTest
  rewrite [h]
  exact .refl _

theorem tested (h : prbReady = 1) (L : Probe.Likely (prbPasses · = 1)) (ht : t < prbTests) :
    formula.Tested (Ico (prbFirst t) (prbFirst t + prbNodes t)) (maReal <| prbWeight ·) (prbTop t) (prbTotal t) := by
  rw [prbReady] at h
  --> h : (if 0 < maD ∧ maN ≤ 65536 ∧ (2 * maD < maLow ∧ 0 < maCount ∧ 0 < maPicks) ∧ prbBanded ≠ 0 ∧ ∀ a < prbTests / 4 + 1, ∀ b < 4, prbChecked (4 * a + b) ≠ 0 then 1 else 0) = 1
  obtain ⟨hD, hN, h0, B, H⟩ := of_ite (h.trans_ne one_ne_zero)
  --> hD : 0 < maD;  hN : maN ≤ 65536;  h0 : 2 * maD < maLow ∧ 0 < maCount ∧ 0 < maPicks;  B : prbBanded ≠ 0
  --> H : ∀ a < prbTests / 4 + 1, ∀ b < 4, prbChecked (4 * a + b) ≠ 0
  clear h
  replace H := H (t / 4) (by omega) (t % 4) (by omega)
  --> H : prbChecked (4 * (t / 4) + t % 4) ≠ 0
  rw [t.div_add_mod, prbChecked] at H
  --> H : (if prbTests ≤ t ∨ prbPlanned t ≠ 0 ∧ prbDeflated t (prbKnown t) ≠ 0 then 1 else 0) ≠ 0
  obtain ⟨H, D⟩ := (of_ite H).resolve_left ht.not_ge
  --> H : prbPlanned t ≠ 0;  D : prbDeflated t (prbKnown t) ≠ 0
  obtain ⟨ok, hk, H⟩ := plan_ok hD (banded B) H
  --> ok : Noisy.Ok formula (plan t);  hk : ∀ b < 2, prbKind t b ≤ 2 ^ 60
  --> H : ∀ v < prbNodes t, Hinted t (prbFirst t + v)
  refine deflate (banded B) H D ?_
  --> ⊢ formula.Tested (span t) (fun x => maReal (prbLoad x)) (prbPeak t) (prbMass t)
  rw [real_eq]
  --> ⊢ formula.Tested (span t) (fun x => formula.number ℝ (prbLoad x)) (prbPeak t) (prbMass t)
  refine ok.of_hash (good := maGood) ⟨hD, hN, fun _ => (min_le_right _ 16).trans (by norm_num), fun _ _ => by simp only [verExpo]; /-> ⊢ 256 ≤ givenExpo (verBase x✝¹) x✝ % 512 + 256 ∧ givenExpo (verBase x✝¹) x✝ % 512 + 256 < 768 -/ omega,
    fun _ _ _ _ => by simp only [verDigit, verCell]; split_ifs <;> omega, nofun⟩ hk (prbTest · · · · ≠ 0) h0 (prbRisk.eq_1 t)
    (L.mono fun d h => by simpa only [prbPasses, pick_eq, Holds] using h.trans_ne one_ne_zero) (fun d e h => by beta_reduce; rw [test_congr h]) fun d => ?_
  --> d : Chance.Draw
  --> ⊢ ∃ W, ∀ (p : ℕ), (Many maLow formula.N fun y => Many maLow (prbFirst t + prbDepth t * prbNodes t) fun x4 => prbTest d p y x4 ≠ 0) → ∃ (x : Fact (Nat.Prime p)), maLow ≤ p ∧ Noisy.Small formula (plan t) W ∧ Noisy.Exact formula (ZMod p) (plan t) W ((plan t).random d)
  obtain ⟨W, H⟩ := test_ok (by omega) ht (banded B) ok.plan H d
  --> W : ℕ → ℕ → ℕ → ℕ → ℕ → ℕ → ℕ;  H : ∀ (p y z : ℕ), TestOk W (prbRandom d) y z t p (prbTest d p y z)
  refine ⟨digits W (prbRandom d) t, fun p M => ?_⟩
  --> p : ℕ
  --> M : Many maLow formula.N fun y => Many maLow (prbFirst t + prbDepth t * prbNodes t) fun x4 => prbTest d p y x4 ≠ 0
  --> ⊢ ∃ (x : Fact (Nat.Prime p)), maLow ≤ p ∧ Noisy.Small formula (plan t) (digits W (prbRandom d) t) ∧ Noisy.Exact formula (ZMod p) (plan t) (digits W (prbRandom d) t) ((plan t).random d)
  obtain ⟨y, z, h⟩ := M.witness.imp fun _ => Many.witness
  --> y z : ℕ;  h : prbTest d p y z ≠ 0
  obtain ⟨f, lp, S, -⟩ := H p y z h
  --> f : Fact (Nat.Prime p);  lp : maLow ≤ p;  S : Noisy.Small formula (plan t) (digits W (prbRandom d) t)
  rw [random_eq]
  --> ⊢ ∃ (x : Fact (Nat.Prime p)), maLow ≤ p ∧ … ∧ Noisy.Exact formula (ZMod p) (plan t) (digits W (prbRandom d) t) (prbRandom d)
  refine ⟨f, lp, S, fun c hc s hs v hv => congrFun (M.vector (b := 0) lp fun y M => ?_)⟩
  --> h : prbTest d p y✝ z ≠ 0;  c : ℕ;  hc : c < (plan t).chains;  s : ℕ;  hs : s < (plan t).passes;  v : ℕ
  --> hv : v < (plan t).nodes
  --> M : Many maLow (prbFirst t + prbDepth t * prbNodes t) fun x4 => prbTest d p y x4 ≠ 0
  --> ⊢ powers ↑y ⬝ᵥ Noisy.error formula (ZMod p) (plan t) (digits W (prbRandom d) t) (prbRandom d) c s v = powers ↑y ⬝ᵥ 0
  rw [dotProduct_zero]
  --> ⊢ powers ↑y ⬝ᵥ Noisy.error formula (ZMod p) (plan t) (digits W (prbRandom d) t) (prbRandom d) c s v = 0
  revert s v
  --> ⊢ ∀ s < (plan t).passes, ∀ v < (plan t).nodes, …
  exact many_sums lp (M.mono fun z h => (H p y z h).2.2.2 c hc)

end Prb
end

section -- Ma.Pin
/-! The rules with which `Ma.Solve` reduces a certificate to the functions of tools/gen/pin.py. It unifies a rule's conclusion with
the goal, and then solves its explicit premises in order. Those with data are read from the twin, under the same name. -/

namespace Pin

open Finset Matrix Numerics Fock Stored
open Ma (formula of_ite real_eq Formula)

noncomputable section

/-! ### Checks. All their loops share one counter `c < b`, since each loop of the checker is slow to compile. -/

abbrev Check := ℕ → ℕ → ℕ

def Ok (f : Check) : Prop := ∃ b, 0 < b ∧ ∀ c < b, f c b ≠ 0

section

variable (P : Prop) [Decidable P] (n : ℕ) (f g : Check) (F : ℕ → Check)

abbrev atom : Check := fun c _ => if c = 0 then if P then 1 else 0 else 1

abbrev provided : Check := fun c b => if P then f c b else 1

abbrev also : Check := fun c b => if f c b = 0 then 0 else g c b

abbrev every : Check := fun c b => if n = 0 then 1 else if b < n then 0 else F (c % n) (c / n) (b / n)

abbrev share : Check := F n

def Loop (k : ℕ) : Prop := Ok (every n F) → Ok (F k)

theorem atom.ok : Ok (atom P) → P := fun ⟨_, hb, h⟩ => of_ite (h 0 hb)

theorem provided.ok (p : P) (h : Ok (provided P f)) : Ok f := by simpa [Ok, p] using h

theorem also.ok : Ok (also f g) → Ok f ∧ Ok g := fun ⟨b, hb, h⟩ => ⟨⟨b, by grind⟩, ⟨b, by grind⟩⟩

theorem share.ok (h : Ok (share n F)) : Ok (F n) := h

variable {n F} {k : ℕ} {Q : ℕ → Prop}

theorem Loop.of_lt (hk : k < n) : Loop n F k := fun ⟨b, hb, h⟩ => by
  --> ⊢ Ok (F k)
  have hn := k.zero_le.trans_lt hk
  --> hn : 0 < n
  have hb : n ≤ b := by grind [h 0 hb]
  refine ⟨b / n, Nat.div_pos hb hn, fun c hc => ?_⟩
  --> c : ℕ;  hc : c < b / n  ⊢ F k c (b / n) ≠ 0
  simpa [every, hn.ne', hb, Nat.mod_eq_of_lt hk, Nat.add_mul_div_left _ _ hn, Nat.div_eq_of_lt hk] using
    h (k + n * c) (by nlinarith [b.mul_div_le n])

theorem Loop.bool {a : Bool} : Loop 2 F a.toNat := .of_lt a.toNat_lt

theorem Loop.fin {i : Fin n} : Loop n F i := .of_lt i.2

theorem Loop.of_imp {_ : DecidablePred Q} (H : Q k → k < n) : Loop n (fun k => provided (Q k) (F k)) k := by
  by_cases h : Q k
  --> h : Q k
  exacts [.of_lt (H h), fun _ => ⟨1, by simp [h]⟩]

theorem Loop.lt {d : DecidablePred (· < n)} : Loop n (fun k => @provided (k < n) (d k) (F k)) k := .of_imp id

theorem Loop.le {d : DecidablePred (· ≤ n)} : Loop (n + 1) (fun k => @provided (k ≤ n) (d k) (F k)) k := .of_imp Nat.lt_succ_of_le

theorem Loop.and {d : ∀ k, Decidable (Q k ∧ k < n)} : Loop n (fun k => provided (Q k ∧ k < n) (F k)) k := .of_imp And.right

end

/-! ### Indices -/

def code : Word → ℕ
  | [] => 0
  | a :: w => pinCons a.toNat (code w)

def word : ℕ → Word
  | 0 => []
  | n + 1 => n.bodd :: word (n / 2)

theorem code_word (n) : code (word n) = n := by fun_induction word <;> grind [code, pinCons, Nat.mod_two_of_bodd]

theorem word_code (w) : word (code w) = w := by
  induction w with | nil => rw [code, word] | cons a w ih
  --> a : Bool;  w : List Bool;  ih : word (code w) = w  ⊢ word (code (a :: w)) = a :: w
  rw [code, pinCons, add_rotate, word]
  --> ⊢ (a.toNat + 2 * code w).bodd :: word ((a.toNat + 2 * code w) / 2) = a :: w
  cases a <;> simp [Nat.add_mul_div_left, ih]

theorem length_eq (w : Word) : w.length = pinLength (code w) := by
  induction w <;> rw [pinLength, code] <;> grind [pinCons, Bool.toNat_le]

theorem mem_upTo {w k} : w ∈ upTo k ↔ code w < pinUpTo k := by
  rw [Fock.mem_upTo, pinUpTo]
  --> ⊢ List.length w ≤ k ↔ code w < 2 * 2 ^ k - 1
  induction w generalizing k with | nil => grind [code, Nat.two_pow_pos k] | cons a w ih
  --> a : Bool;  w : List Bool;  ih : ∀ {k : ℕ}, w.length ≤ k ↔ code w < 2 * 2 ^ k - 1
  --> ⊢ (a :: w).length ≤ k ↔ code (a :: w) < 2 * 2 ^ k - 1
  cases k with | zero => simp [code, pinCons] | succ k
  --> ⊢ (a :: w).length ≤ k + 1 ↔ code (a :: w) < 2 * 2 ^ (k + 1) - 1
  grind [code, pinCons, a.toNat_le, @ih k]

theorem mem_words {w k} : w ∈ words k ↔ w.length = k ∧ w ∈ upTo k := by simp +contextual

theorem sum_upTo (k) (f : Word → ℝ) : ∑ w ∈ upTo k, f w = ∑ i ∈ range (pinUpTo k), f (word i) :=
  sum_equiv ⟨code, word, word_code, code_word⟩ (fun _ => mem_upTo.trans mem_range.symm) (by simp [word_code])

theorem sum_words (k) (f : Word → ℝ) : ∑ w ∈ words k, f w = ∑ w ∈ upTo k, if w.length = k then f w else 0 := by
  rw [← sum_filter]; congr! 1; ext; /-> a✝ : Word  ⊢ a✝ ∈ words k ↔ a✝ ∈ {a ∈ upTo k | List.length a = k} -/ simp +contextual

theorem sum_Ico (m n) (f : ℕ → ℝ) : ∑ i ∈ Ico m n, f i = ∑ i ∈ range (n - m), f (m + i) := sum_Ico_eq_sum_range ..

theorem sum_fin {n} (f : Fin n → ℝ) : ∑ i, f i = ∑ i ∈ range n, if h : i < n then f ⟨i, h⟩ else 0 := sum_fin_eq_sum_range f

theorem eq_iff : (∀ a b : Bool, a = b ↔ a.toNat = b.toNat) ∧ (∀ a : Bool, (!a).toNat = 1 - a.toNat) ∧ ∀ u w, u = w ↔ code u = code w :=
  ⟨by decide, by decide, fun _ _ => (Function.LeftInverse.injective word_code).eq_iff.symm⟩

theorem two_eq {α : Type} (x y : α) (a) : two x y a = if a.toNat = 0 then x else y := by cases a <;> rfl

/-! ### Numbers and views -/

theorem scientific (m s e) : (OfScientific.ofScientific m s e : ℝ) = if s then (m : ℝ) / 10 ^ e else m * 10 ^ e := by
  rw [← NNRat.cast_ofScientific, NNRatCast.ofScientific_eq_ite]
  --> ⊢ ↑↑(if s = true then NNRat.divNat m (10 ^ e) else ↑(m * 10 ^ e)) = …
  cases s <;> simp

class Ready : Prop where
  ready : pinReady = 1
  passes : Probe.Likely fun d => maPasses d = 1 ∧ prbPasses d = 1 ∧ True

abbrev Node (κ : Type) := Matrix (Fin maN) κ ℝ

def vector (k : ℕ) (i : Fin maN) : ℝ := maReal (maDiag k i)

def table (μ : ℕ) : Matrix (Fin maN) (Fin maN) ℝ := formula.stored ℝ (if μ < 60 then μ else 63)

def view (p : ℕ) : Matrix (Fin maN) (Fin maN) ℝ := diagonal (vector (pinAt p 1)) * table (pinAt p 0) * diagonal (vector (pinAt p 2))

theorem vector_eq (k i) : vector k i = verDiag k i := by rw [verDiag, vector]

theorem table_transpose (μ) : (table μ)ᵀ = table (verTurn 1 μ) := by
  generalize h : verTurn 1 μ = ν
  --> ν : ℕ;  h : verTurn 1 μ = ν  ⊢ (table μ)ᵀ = table ν
  rw [verTurn, if_neg one_ne_zero] at h
  --> h : 2 + μ - 4 * (μ / 2 % 2) = ν
  obtain ⟨a, b, c, d⟩ : verBase ν = verBase μ ∧ (ν < 60 ↔ μ < 60) ∧ ν / 2 % 2 = (μ / 2 + 1) % 2 ∧ (ν / 2 + 1) % 2 = μ / 2 % 2 := by
    unfold verBase
    --> ⊢ ν / 4 * 2 + ν % 2 = μ / 4 * 2 + μ % 2 ∧ …
    omega
  by_cases h : μ < 60
  swap; /-> h : ¬μ < 60 -/ simp [table, Formula.stored, b, h]
  --> h : μ < 60
  have e : μ ≠ 63 ∧ ν ≠ 63 ∧ ((μ / 2 + 1) % 2 = 0 ↔ ¬μ / 2 % 2 = 0) := by omega
  ext i j
  --> i j : Fin maN  ⊢ (table μ)ᵀ i j = table ν i j
  simp only [table, Formula.stored, Formula.entry, verPlanes, verExpo, verDigit, verCell, verSize, a, b, c, d, e, h, add_zero, if_false,
    if_true, ite_not, of_apply, transpose_apply, and_comm]

def ends (k : ℕ) : End :=
  ⟨(pinCoef <| verEnd k 0 ·.toNat), fun a b => pinCoef (verEnd k (1 + a.toNat) b.toNat), (pinCoef <| verEnd k 3 ·.toNat)⟩

def side (s : Bool) : Stored (Fin maN) :=
  let k := s.toNat
  ⟨(table <| verTurn k ·.toNat), fun x => table (verTurn k (4 + x.toNat)), table (verTurn k 8), vector 1, pinCoef (verSign k),
    ⟨(pinCoef <| verH k ·.toNat ·.toNat ·.toNat ·.toNat), ends k, ends (1 - k), pinCoef (verFrame 32)⟩,
    fun x => pinCoef (verFrame (33 + x.toNat))⟩

def Is {α : Type} (f : ℕ → α) (a : α) (x : ℕ) : Prop := a = f x

variable {u v w x y e e' e'' μ a b p n m r t : ℕ} {c c' s : ℝ} {Q : Prop} [Decidable Q]

theorem Is.self {α} {f : ℕ → α} : Is f (f x) x := rfl

theorem Is.ite {α} {f : ℕ → α} {a b} (h : Is f a x) (h' : Is f b y) : Is f (ite Q a b) (ite Q x y) := by split <;> assumption

theorem Is.zero : Is pinCoef 0 0 := by simp [Is, pinCoef, pinTop]

theorem Is.one : Is pinCoef 1 4 := by simp [Is, pinCoef, pinTop, pinBottom]

theorem Is.whole [n.AtLeastTwo] : Is pinCoef (OfNat.ofNat n) (pinWhole (OfNat.ofNat n)) := by
  simp [Is, pinCoef, pinTop, pinBottom, pinWhole, Nat.mul_mod]

theorem Is.neg (h : Is pinCoef c x) : Is pinCoef (-c) (pinMinus x) := by
  have e : pinMinus x / 4 = x / 4 ∧ (pinMinus x % 4 < 2 ↔ x % 4 < 2) ∧ pinMinus x % 2 = 1 - x % 2 ∧ x % 2 ≤ 1 := by
    unfold pinMinus
    --> ⊢ (1 + x - 2 * (x % 2)) / 4 = x / 4 ∧ ((1 + x - 2 * (x % 2)) % 4 < 2 ↔ x % 4 < 2) ∧ (1 + x - 2 * (x % 2)) % 2 = 1 - x % 2 ∧ x % 2 ≤ 1
    omega
  simp only [Is, pinCoef, pinTop, pinBottom, e, Nat.cast_sub] at h ⊢
  --> h : c = ((1 - 2 * ↑(x % 2)) * if x % 4 < 2 then ↑(x / 4) else pinPart (x / 4) 0) / if x % 4 < 2 then 1 else pinPart (x / 4) 1
  --> ⊢ -c = ((1 - 2 * (↑1 - ↑(x % 2))) * if x % 4 < 2 then ↑(x / 4) else pinPart (x / 4) 0) / if x % 4 < 2 then 1 else pinPart (x / 4) 1
  linear_combination -h

theorem side_eq : side = two (side false) (side false).mirror := by
  refine funext (Bool.rec rfl ?_)
  --> ⊢ side true = two (side false) (side false).mirror true
  simp [side, mirror, Op.flip, table_transpose, verTurn, verH, verSign, show pinCoef 5 = -pinCoef 4 by norm_num [pinCoef, pinTop, pinBottom]]

theorem part_pos (v) : 0 ≤ pinPart v 0 ∧ 0 < pinPart v 1 := by constructor <;> rw [pinPart] <;> positivity

theorem bottom_pos (x) : 0 < pinBottom x := by rw [pinBottom]; /-> ⊢ 0 < if x % 4 < 2 then 1 else pinPart (x / 4) 1 -/ split <;> simp [part_pos]

theorem of_verIs (h : verIs x c c' = 1) : pinCoef (verFrame x) = c / c' := by
  obtain ⟨a, b⟩ := of_ite ((verIs.eq_1 ..).symm.trans h |>.trans_ne one_ne_zero)
  --> a : c' ≠ 0;  b : pinTop (verFrame x) * c' = c * pinBottom (verFrame x)
  rwa [pinCoef, div_eq_div_iff (bottom_pos _).ne' a]

variable [R : Ready]

theorem ready : maReady = 1 ∧ prbReady = 1 ∧ maN ≠ 0 ∧ pinGauge 0 = 0 ∧
    ∀ i < maN, verDiag 0 i = 1 ∧ verDiag 2 i = (if i = 0 then 1 else 0 : ℕ) ∧ verDiag 3 i = (if i = 0 then 0 else 1 : ℕ) :=
  of_ite (pinReady.eq_1.symm.trans R.1 |>.trans_ne one_ne_zero)

scoped instance : NeZero maN := ⟨ready.2.2.1⟩

theorem common : diagonal (vector 0) = 1 ∧ slot = diagonal (vector 2) ∧ off = diagonal (vector 3) := by
  simp [coef, vector_eq, ready, funext_iff]

def Shape (V : View (Fin maN)) (μ a b : ℕ) : Prop := V = diagonal (vector a) * table μ * diagonal (vector b)

theorem Shape.diag : Shape (diagonal (vector a)) 63 a 0 := by simp [Shape, common, table, Formula.stored]

theorem Shape.bare : Shape (table μ) μ 0 0 := by simp [Shape, common]

theorem Shape.post : Shape (diagonal (vector a) * table μ) μ a 0 := by simp [Shape, common]

theorem Shape.pre {V} (h : Shape V μ a 0) : Shape (V * diagonal (vector b)) μ a b := by simp_all [Shape, common]

theorem Shape.one : Shape 1 63 0 0 := common.1 ▸ .diag

/-! ### Nodes -/

class Run (κ : Type) where
  (input val : ℕ → Node κ)
  runs : ∀ v < maNodes, formula.Runs input val v

theorem exists_values {κ} (x : ℕ → Node κ) : ∃ val, ∀ v < maNodes, formula.Runs x val v := by
  classical
  have h := of_ite (maReady.eq_1.symm.trans ready.1 |>.trans_ne one_ne_zero)
  refine ⟨(InvImage.wf maLevel wellFounded_lt).fix fun v val => formula.viewMat ℝ (maView v) * if maTerms v = 0 then x v else
    ∑ e ∈ range (maTerms v), if h : _ then formula.coefMat ℝ (maCoef v e) (maCoef0 v e) * (val (maSource v e) h : Node κ) else 0,
    fun v hv => (WellFounded.fix_eq ..).trans (congrArg _ (congrArg _ (sum_congr rfl fun e he => dif_pos ?_)))⟩
  --> v : ℕ;  hv : v < maNodes;  e : ℕ;  he : e ∈ range (formula.terms v)
  --> ⊢ InvImage (fun x1 x2 => x1 < x2) maLevel (maSource v e) v
  exact ((h.2.2.2.2.2.2.1 v hv).2 e (mem_range.1 he)).2.1

variable {κ : Type} [V : Run κ] {A B : Node κ} {l l' : List (Node κ × ℝ × ℝ)}

def node (v : ℕ) : Matrix (Fin maN) κ ℝ := pinGauge v • V.val v

theorem Is.none : Is (node (κ := κ)) 0 0 := by simp [Is, node, ready]

def upto (v e : ℕ) : Node κ := pinGauge v • ∑ e ∈ range (e - 1), formula.coefMat ℝ (maCoef v e) (maCoef0 v e) * V.val (maSource v e)

def Terms (v : ℕ) (l : List (Node κ × ℝ × ℝ)) (e e' : ℕ) : Prop := e' ≠ 0 → e ≠ 0 ∧ upto v e' = mix l + upto v e

theorem Terms.nil : Terms (κ := κ) v [] e e := by simp [Terms, mix]

theorem of_fits {i} (h : pinFits v u x e i ≠ 0) :
    pinGauge v * ∑ l ∈ range (pinWide v), maReal (if i = 0 then maCoef0 v (e + l) else maCoef v (e + l)) = pinCoef x * pinGauge u := by
  rw [pinFits] at h
  --> h : (if (pinPart v 0 * ∑ l ∈ range (pinWide v), maReal (if i = 0 then maCoef0 v (e + l) else maCoef v (e + l))) * (pinBottom x * pinPart u 1) = pinTop x * pinPart u 0 * pinPart v 1 then 1 else 0) ≠ 0
  rw [pinGauge, pinGauge, pinCoef, div_mul_div_comm, div_mul_eq_mul_div,
    div_eq_div_iff (part_pos v).2.ne' (mul_pos (bottom_pos x) (part_pos u).2).ne', of_ite h]

theorem Terms.cons (hA : Is node A u) (hx : Is pinCoef c x) (hy : Is pinCoef c' y) (H : Terms v l e e') :
    Terms v ((A, c, c') :: l) e (pinTerm v u x y e') := by
  cases hA; cases hx; cases hy
  --> ⊢ Terms v ((node u, pinCoef x, pinCoef y) :: l) e (pinTerm v u x y e')
  rw [Terms, pinTerm, mix, add_assoc]
  by_cases a : u = 0 ∨ x < 2 ∧ y < 2 <;> simp only [a, ↓reduceIte] <;> intro h
  --> a : u = 0 ∨ x < 2 ∧ y < 2;  h : e' ≠ 0
  --> ⊢ e ≠ 0 ∧ upto v e' = coef (pinCoef x) (pinCoef y) * node u + (mix l + upto v e)
  · have z (x) (h : x < 2) : pinCoef x = 0 := by interval_cases x <;> simp [pinCoef, pinTop]
    rcases a with a | a <;> simpa [a, z, coef, node, ready] using H h
  --> a : ¬(u = 0 ∨ x < 2 ∧ y < 2)
  --> h : (if e' ≠ 0 ∧ (∀ l < pinWide v, maSource v (e' - 1 + l) = u) ∧ pinFits v u y (e' - 1) 0 ≠ 0 ∧ pinFits v u x (e' - 1) 1 ≠ 0 then e' + pinWide v else 0) ≠ 0
  --> ⊢ e ≠ 0 ∧ upto v (if e' ≠ 0 ∧ (∀ l < pinWide v, maSource v (e' - 1 + l) = u) ∧ pinFits v u y (e' - 1) 0 ≠ 0 ∧ pinFits v u x (e' - 1) 1 ≠ 0 then e' + pinWide v else 0) = coef (pinCoef x) (pinCoef y) * node u + (mix l + upto v e)
  obtain ⟨he, hu, h0, h1⟩ := of_ite h
  --> he : e' ≠ 0;  hu : ∀ l < pinWide v, maSource v (e' - 1 + l) = u;  h0 : pinFits v u y (e' - 1) 0 ≠ 0
  --> h1 : pinFits v u x (e' - 1) 1 ≠ 0
  use (H he).1
  --> ⊢ upto v (if e' ≠ 0 ∧ (∀ l < pinWide v, maSource v (e' - 1 + l) = u) ∧ pinFits v u y (e' - 1) 0 ≠ 0 ∧ pinFits v u x (e' - 1) 1 ≠ 0 then e' + pinWide v else 0) = coef (pinCoef x) (pinCoef y) * node u + (mix l + upto v e)
  rw [if_pos (of_ite h), ← (H he).2, upto, upto, Nat.sub_add_comm (by omega), sum_range_add, smul_add, add_comm, add_left_inj]
  --> ⊢ pinGauge v • ∑ x ∈ range (pinWide v), formula.coefMat ℝ (maCoef v (e' - 1 + x)) (maCoef0 v (e' - 1 + x)) * Run.val (maSource v (e' - 1 + x)) = …
  ext i j
  --> i : Fin formula.N;  j : κ  ⊢ (pinGauge v • …) i j = (coef (pinCoef x) (pinCoef y) * node u) i j
  simp +contextual only [Matrix.smul_apply, Matrix.sum_apply, Ma.Formula.coefMat, diagonal_mul, fun l h => hu l (mem_range.1 h), ← sum_mul,
    node, smul_eq_mul, ← mul_assoc, ← real_eq, coef, Fin.val_eq_zero_iff]
  --> ⊢ (pinGauge v * ∑ i_1 ∈ range (pinWide v), maReal (if i = 0 then maCoef0 v (e' - 1 + i_1) else maCoef v (e' - 1 + i_1))) * Run.val u i j = (if i = 0 then pinCoef y else pinCoef x) * pinGauge u * Run.val u i j
  split_ifs
  --> h✝ : i = 0
  --> ⊢ (pinGauge v * ∑ x ∈ range (pinWide v), maReal (maCoef0 v (e' - 1 + x))) * Run.val u i j = pinCoef y * pinGauge u * Run.val u i j
  exacts [congr($(of_fits h0) * _), congr($(of_fits h1) * _)]

theorem Terms.append (H : Terms v l' e e') (H' : Terms v l e' e'') : Terms v (l ++ l') e e'' := by
  have h (l) : mix (l ++ l') = mix l + mix l' := by fun_induction mix l <;> simp [mix, add_assoc, *]
  grind [Terms]

theorem Terms.ite (H : Terms v l e x) (H' : Terms v l' e y) : Terms v (ite Q l l') e (ite Q x y) := by split <;> assumption

theorem Shape.node_eq {W} (H : Shape W μ a b) (h : pinView v μ a b ≠ 0) :
    node v = W * if maTerms v = 0 then pinGauge v • V.input v else upto v (maTerms v + 1) := by
  rw [pinView] at h
  --> h : (if v < maNodes ∧ (maStored (maSlot (maView v)) = if μ < 60 then μ else 63) ∧ maPost (maView v) = a ∧ maPre (maView v) = b then 1 else 0) ≠ 0
  obtain ⟨hv, e, rfl, rfl⟩ := of_ite h
  --> hv : v < maNodes;  e : maStored (maSlot (maView v)) = if μ < 60 then μ else 63
  --> H : Shape W μ (maPost (maView v)) (maPre (maView v))
  --> h : (if v < maNodes ∧ … ∧ maPost (maView v) = maPost (maView v) ∧ maPre (maView v) = maPre (maView v) then 1 else 0) ≠ 0
  rw [node, V.runs v hv, H, upto, ← smul_ite, Matrix.mul_smul, table, ← e]
  unfold vector
  simp only [Ma.Formula.viewMat, Ma.Formula.diagMat, real_eq, Nat.add_sub_cancel]

theorem node_input (h : pinInput v ≠ 0) : node v = V.input v := by
  rw [pinInput] at h
  --> h : (if pinView v 63 0 0 ≠ 0 ∧ maTerms v = 0 ∧ pinGauge v = 1 then 1 else 0) ≠ 0
  simp [Shape.one.node_eq (of_ite h).1, of_ite h]

theorem eq_mul {W} (hA : Is node A v) (hW : Shape W μ a b) (H : Terms v l (pinStart v) e) (h : pinNode v μ a b e ≠ 0) : A = W * mix l := by
  have z : upto (κ := κ) v (pinStart v) = 0 := by
    rw [pinStart]; /-> ⊢ upto v (if v ≠ 0 ∧ maReal (maCoef v 0) = 0 ∧ maReal (maCoef0 v 0) = 0 then 2 else 1) = 0 -/ split <;> simp [upto, Ma.Formula.coefMat, ← real_eq, apply_ite maReal, *]
  rw [pinNode] at h
  --> h : (if v = 0 ∧ e = 1 ∨ pinView v μ a b ≠ 0 ∧ maTerms v ≠ 0 ∧ maTerms v + 1 = e then 1 else 0) ≠ 0
  rw [Terms, z, add_zero] at H
  --> H : e ≠ 0 → pinStart v ≠ 0 ∧ upto v e = mix l
  obtain ⟨rfl, rfl⟩ | ⟨k, n, rfl⟩ := of_ite h <;> rw [hA, ← (H (by simp)).2]
  --> hA : Is node A 0;  z : upto 0 (pinStart 0) = 0;  H : 1 ≠ 0 → pinStart 0 ≠ 0 ∧ upto 0 1 = mix l
  --> h : (if 0 = 0 ∧ 1 = 1 ∨ pinView 0 μ a b ≠ 0 ∧ maTerms 0 ≠ 0 ∧ maTerms 0 + 1 = 1 then 1 else 0) ≠ 0
  --> ⊢ node 0 = W * upto 0 1
  · simp [node, upto, ready]
  --> k : pinView v μ a b ≠ 0;  n : maTerms v ≠ 0
  --> H : maTerms v + 1 ≠ 0 → pinStart v ≠ 0 ∧ upto v (maTerms v + 1) = mix l
  --> h : (if v = 0 ∧ maTerms v + 1 = 1 ∨ pinView v μ a b ≠ 0 ∧ maTerms v ≠ 0 ∧ maTerms v + 1 = maTerms v + 1 then 1 else 0) ≠ 0
  --> ⊢ node v = W * upto v (maTerms v + 1)
  · rw [hW.node_eq k, if_neg n]

theorem eq_mix (hA : Is node A v) (H : Terms v l (pinStart v) e) (h : pinNode v 63 0 0 e ≠ 0) : A = mix l := by
  simpa using eq_mul hA .one H h

theorem eq_ite {B'} (h : Q → A = B) (h' : ¬Q → A = B') : A = ite Q B B' := by grind

theorem eq_node (hA : Is node A u) (hB : Is node B v) (h : u = v) : A = B := by rw [hA, hB, h]

/-! ### Boxes -/

theorem exists_flow (p k) : ∃ T : ℕ → View (Fin maN), ∀ {κ} [V : Run κ] {n m v}, pinLane p n m v ≠ 0 → k < pinAt p 1 + m →
    V.val (v + k) = ∑ i ∈ range n, T i * V.val (v + i) := by
  induction k using Nat.strong_induction_on with | _ k ih
  --> ih : ∀ m < k, ∃ T, ∀ {κ : Type} [V : Run κ] {n m_1 v : ℕ}, pinLane p n m_1 v ≠ 0 → m < pinAt p 1 + m_1 → Run.val (v + m) = ∑ i ∈ range n, T i * Run.val (v + i)
  choose! T hT using ih
  --> T : ℕ → ℕ → View (Fin maN)
  --> hT : ∀ m < k, ∀ {κ : Type} [V : Run κ] {n m_1 v : ℕ}, pinLane p n m_1 v ≠ 0 → m < pinAt p 1 + m_1 → Run.val (v + m) = ∑ i ∈ range n, T m i * Run.val (v + i)
  let u := pinAt p 2 + k
  refine ⟨fun i => if k < pinAt p 0 then if i = k then 1 else 0 else formula.viewMat ℝ (maView u) * ∑ e ∈ range (maTerms u),
    formula.coefMat ℝ (maCoef u e) (maCoef0 u e) * T (maSource u e - pinAt p 2) i, fun {κ} V n m v h hk => ?_⟩
  --> κ : Type;  V : Run κ;  n m v : ℕ;  h : pinLane p n m v ≠ 0;  hk : k < pinAt p 1 + m
  --> ⊢ Run.val (v + k) = ∑ i ∈ range n, (fun i => if k < pinAt p 0 then if i = k then 1 else 0 else formula.viewMat ℝ (maView u) * ∑ e ∈ range (maTerms u), formula.coefMat ℝ (maCoef u e) (maCoef0 u e) * T (maSource u e - pinAt p 2) i) i * Run.val (v + i)
  obtain ⟨rfl, -, H⟩ := of_ite (pinLane.eq_1 .. ▸ h)
  --> h : pinLane p (pinAt p 0) m v ≠ 0
  --> H : ∀ k < pinAt p 1 + m, pinPart (v + k) 0 = pinPart (pinAt p 2 + k) 0 ∧ pinPart (v + k) 1 = pinPart (pinAt p 2 + k) 1 ∧ pinGauge (pinAt p 2 + k) ≠ 0 ∧ (k < pinAt p 0 ∨ pinCopy (pinAt p 2) v k ≠ 0)
  --> ⊢ Run.val (v + k) = ∑ i ∈ range (pinAt p 0), …
  by_cases c : k < pinAt p 0
  --> c : k < pinAt p 0
  · rw [sum_eq_single k] <;> simp +contextual [c]
  --> c : ¬k < pinAt p 0
  obtain ⟨a, b, d, e, H⟩ := of_ite (pinCopy.eq_1 .. ▸ (H k hk).2.2.2.resolve_left c)
  --> a : v + k < maNodes;  b : maView (v + k) = maView (pinAt p 2 + k)
  --> d : maTerms (v + k) = maTerms (pinAt p 2 + k);  e : maTerms (pinAt p 2 + k) ≠ 0
  --> H : ∀ e < maTerms (pinAt p 2 + k), maSource (pinAt p 2 + k) e - pinAt p 2 < k ∧ maSource (v + k) e = v + (maSource (pinAt p 2 + k) e - pinAt p 2) ∧ maCoef (v + k) e = maCoef (pinAt p 2 + k) e ∧ maCoef0 (v + k) e = maCoef0 (pinAt p 2 + k) e
  rw [V.runs _ a]
  --> ⊢ (formula.viewMat ℝ (formula.view (v + k)) * if formula.terms (v + k) = 0 then Run.input (v + k) else ∑ e ∈ range (formula.terms (v + k)), formula.coefMat ℝ (formula.coef (v + k) e) (formula.coef0 (v + k) e) * Run.val (formula.source (v + k) e)) = …
  simp only [b, c, d, e, if_false, Matrix.mul_assoc, ← Matrix.mul_sum, Matrix.sum_mul]
  --> ⊢ formula.viewMat ℝ (maView (pinAt p 2 + k)) * ∑ x ∈ range (maTerms (pinAt p 2 + k)), formula.coefMat ℝ (maCoef (v + k) x) (maCoef0 (v + k) x) * Run.val (maSource (v + k) x) = formula.viewMat ℝ (maView u) * ∑ a ∈ range (pinAt p 0), ∑ x ∈ range (maTerms u), formula.coefMat ℝ (maCoef u x) (maCoef0 u x) * (T (maSource u x - pinAt p 2) a * Run.val (v + a))
  rw [sum_comm]
  --> ⊢ … = formula.viewMat ℝ (maView u) * ∑ y ∈ range (maTerms u), ∑ x ∈ range (pinAt p 0), formula.coefMat ℝ (maCoef u y) (maCoef0 u y) * (T (maSource u y - pinAt p 2) x * Run.val (v + x))
  refine congrArg _ (sum_congr rfl fun e he => ?_)
  --> e : ℕ;  he : e ∈ range (maTerms u)
  --> ⊢ formula.coefMat ℝ (maCoef (v + k) e) (maCoef0 (v + k) e) * Run.val (maSource (v + k) e) = ∑ x ∈ range (pinAt p 0), formula.coefMat ℝ (maCoef u e) (maCoef0 u e) * (T (maSource u e - pinAt p 2) x * Run.val (v + x))
  obtain ⟨a, b, c, d⟩ := H e (mem_range.1 he)
  --> a : maSource (pinAt p 2 + k) e - pinAt p 2 < k
  --> b : maSource (v + k) e = v + (maSource (pinAt p 2 + k) e - pinAt p 2)
  --> c : maCoef (v + k) e = maCoef (pinAt p 2 + k) e;  d : maCoef0 (v + k) e = maCoef0 (pinAt p 2 + k) e
  rw [b, c, d, hT _ a h (a.trans hk), Matrix.mul_sum]

def box (p : ℕ) : Box (Fin maN) := fun j i =>
  (pinGauge (pinAt p 2 + (pinAt p 1 + j)) / pinGauge (pinAt p 2 + i)) • (exists_flow p (pinAt p 1 + j)).choose i

theorem maps {inp out : ℕ → Node κ} (_ : Is node (out 0) u) (h : pinLane p n m (u - pinAt p 1) ≠ 0)
    (hi : ∀ i < n, node (u - pinAt p 1 + i) = inp i) (ho : ∀ j < m, out j = node (u - pinAt p 1 + (pinAt p 1 + j))) :
    Maps (box p) n m inp out := fun j hj => by
  --> ⊢ out j = ∑ i ∈ range n, box p j i * inp i
  generalize u - pinAt p 1 = v at *
  --> v : ℕ;  h : pinLane p n m v ≠ 0;  hi : ∀ i < n, node (v + i) = inp i
  --> ho : ∀ j < m, out j = node (v + (pinAt p 1 + j))
  obtain ⟨-, hn, H⟩ := of_ite (pinLane.eq_1 .. ▸ h)
  --> hn : n ≤ pinAt p 1
  --> H : ∀ k < pinAt p 1 + m, pinPart (v + k) 0 = pinPart (pinAt p 2 + k) 0 ∧ pinPart (v + k) 1 = pinPart (pinAt p 2 + k) 1 ∧ pinGauge (pinAt p 2 + k) ≠ 0 ∧ (k < n ∨ pinCopy (pinAt p 2) v k ≠ 0)
  have g (k) (h : k < pinAt p 1 + m) : pinGauge (v + k) = pinGauge (pinAt p 2 + k) := by simp only [pinGauge, H k h]
  rw [ho j hj, node, (exists_flow ..).choose_spec h (by omega), smul_sum, g _ (by omega)]
  --> ⊢ ∑ x ∈ range n, pinGauge (pinAt p 2 + (pinAt p 1 + j)) • (⋯.choose x * Run.val (v + x)) = ∑ i ∈ range n, box p j i * inp i
  refine sum_congr rfl fun i h => ?_
  --> i : ℕ;  h : i ∈ range n
  --> ⊢ pinGauge (pinAt p 2 + (pinAt p 1 + j)) • (⋯.choose i * Run.val (v + i)) = box p j i * inp i
  rw [mem_range] at h
  --> h : i < n
  simp [← hi i h, box, node, g i (by omega), smul_smul, mul_div_cancel₀ _ (H i (by omega)).2.2.1]

/-! ### Forms -/

variable [Fintype κ] {f g : ℕ → ℝ}

omit V in
theorem frob_eq_square (A : Node κ) : Mps.frob A = square A := by
  simp only [Mps.frob, sq]
  --> ⊢ ∑ x, ∑ x_1, A x x_1 * A x x_1 = square A
  exact sum_comm

omit V in
theorem square_nonneg (A : Node κ) : 0 ≤ square A := by rw [← frob_eq_square, Mps.frob]; /-> ⊢ 0 ≤ ∑ i, ∑ j, A i j ^ 2 -/ positivity

def Form (V : Run κ) (r : ℕ) (c : ℝ) (f : ℕ → ℝ) : Prop :=
  c = ∑ e ∈ range (pinCount r), f e * dot (κ := κ) (node (pinLeft r e)) (node (pinRight r e))

theorem Form.pair (hA : Is node A u) (hB : Is node B w) (h : pinOnce r u w ≠ 0) : Form V r (dot A B) (pinDot r · u w) := by
  cases hA; cases hB
  --> ⊢ Form V r (dot (node u) (node w)) fun x => pinDot r x u w
  refine .trans (b := (∑ e ∈ range (pinCount r), pinDot r e u w) * dot (κ := κ) (node u) (node w)) ?_ ?_
  --> ⊢ dot (node u) (node w) = (∑ e ∈ range (pinCount r), pinDot r e u w) * dot (node u) (node w)
  · rcases of_ite (pinOnce.eq_1 .. ▸ h) with h | h | h <;> simp [h, dot, node, ready]
  --> ⊢ (∑ e ∈ range (pinCount r), pinDot r e u w) * dot (node u) (node w) = ∑ e ∈ range (pinCount r), (fun x => pinDot r x u w) e * dot (node (pinLeft r e)) (node (pinRight r e))
  · rw [sum_mul]
    --> ⊢ ∑ i ∈ range (pinCount r), pinDot r i u w * dot (node u) (node w) = …
    exact sum_congr rfl fun e _ => by unfold pinDot; dsimp; /-> e : ℕ;  x✝ : e ∈ range (pinCount r)  ⊢ (if pinLeft r e = u ∧ pinRight r e = w then 1 else 0) * dot (node u) (node w) = (if pinLeft r e = u ∧ pinRight r e = w then 1 else 0) * … -/ split <;> simp [*]

theorem Form.zero : Form V r 0 fun _ => 0 := by simp [Form]

theorem Form.add (h : Form V r c f) (h' : Form V r c' g) : Form V r (c + c') fun e => f e + g e := by
  simp_all only [Form, add_mul, sum_add_distrib]

theorem Form.mul (h : Form V r c f) : Form V r (s * c) (s * f ·) := by simp_all only [Form, mul_sum, mul_assoc]

theorem Form.div (h : Form V r c f) : Form V r (c / s) (f · / s) := by simpa only [div_eq_inv_mul] using h.mul

theorem Form.neg (h : Form V r c f) : Form V r (-c) (-f ·) := by simpa using h.mul (s := -1)

theorem Form.sub (h : Form V r c f) (h' : Form V r c' g) : Form V r (c - c') fun e => f e - g e := h.add h'.neg

theorem Form.ite (h : Q → Form V r c f) (h' : ¬Q → Form V r c' g) : Form V r (ite Q c c') fun e => ite Q (f e) (g e) := by
  split <;> simp_all

theorem Form.sum {c : ℕ → ℝ} {f : ℕ → ℕ → ℝ} (h : ∀ i < n, Form V r (c i) (f i)) :
    Form V r (∑ i ∈ range n, c i) fun e => ∑ i ∈ range n, f i e := by
  simp only [Form, sum_mul, sum_comm (t := range n)]
  --> ⊢ ∑ i ∈ range n, c i = ∑ y ∈ range n, ∑ x ∈ range (pinCount r), f y x * dot (node (pinLeft r x)) (node (pinRight r x))
  exact sum_congr rfl fun i hi => h i (mem_range.1 hi)

/-! ### Tests -/

def Limit (V : Run κ) (r : ℕ) (s : ℝ) : Prop := ∀ {c f}, Form V r c f → (∀ e < pinCount r, pinCovers r e (f e) ≠ 0) → c ≤ s

theorem limit (H : pinGauge (maNodes + r) * ∑ e ∈ range (pinCount r), (if r = 0 then ∑ l ∈ range (pinWide maNodes),
    let e := pinWide maNodes * e + l; maReal (maWeight 0 e) * dot (V.val (maLeft 0 e)) (V.val (maRight 0 e))
    else maReal (prbWeight (pinLeft r e)) * dot (V.val (pinLeft r e)) (V.val (pinRight r e))) ≤ s) : Limit V r s := by
  rintro _ f rfl h
  --> f : ℕ → ℝ;  h : ∀ e < pinCount r, pinCovers r e (f e) ≠ 0
  --> ⊢ ∑ e ∈ range (pinCount r), f e * dot (node (pinLeft r e)) (node (pinRight r e)) ≤ s
  rw [mul_sum] at H
  --> H : (∑ i ∈ range (pinCount r), pinGauge (maNodes + r) * if r = 0 then ∑ l ∈ range (pinWide maNodes), let e := pinWide maNodes * i + l; … else maReal (prbWeight (pinLeft r i)) * dot (Run.val (pinLeft r i)) (Run.val (pinRight r i))) ≤ s
  refine (sum_le_sum fun e he => ?_).trans H
  --> e : ℕ;  he : e ∈ range (pinCount r)
  --> ⊢ … ≤ pinGauge (maNodes + r) * if r = 0 then ∑ l ∈ range (pinWide maNodes), let e := pinWide maNodes * e + l; maReal (maWeight 0 e) * dot (Run.val (maLeft 0 e)) (Run.val (maRight 0 e)) else maReal (prbWeight (pinLeft r e)) * dot (Run.val (pinLeft r e)) (Run.val (pinRight r e))
  replace h := of_ite (pinCovers.eq_1 .. ▸ h e (mem_range.1 he))
  have hr (h : r ≠ 0) : pinLeft r e = pinRight r e := by simp [pinLeft, pinRight, h]
  generalize pinLeft r e = u, pinRight r e = w at *
  --> u w : ℕ;  hr : r ≠ 0 → u = w
  --> ⊢ f e * dot (node u) (node w) ≤ pinGauge (maNodes + r) * if r = 0 then … else maReal (prbWeight u) * dot (Run.val u) (Run.val w)
  have p := mul_pos (part_pos u).2 (part_pos w).2
  --> p : 0 < pinPart u 1 * pinPart w 1
  rw [← div_le_div_iff₀ p (part_pos _).2, ← div_eq_div_iff p.ne' (part_pos _).2.ne'] at h
  rw [show dot (κ := κ) (node u) (node w) = pinGauge w * (pinGauge u * dot (V.val u) (V.val w)) by simp [dot, node]]
  --> ⊢ f e * (pinGauge w * (pinGauge u * dot (Run.val u) (Run.val w))) ≤ …
  obtain ⟨a, h⟩ | ⟨rfl, h, a⟩ := h
  --> a : r ≠ 0
  --> h : f e * pinPart u 0 * pinPart w 0 / (pinPart u 1 * pinPart w 1) ≤ (if r = 0 then ∑ l ∈ range (pinWide maNodes), maReal (maWeight 0 (pinWide maNodes * e + l)) else maReal (prbWeight u)) * pinPart (maNodes + r) 0 / pinPart (maNodes + r) 1
  · obtain rfl := hr a
    --> hr : r ≠ 0 → u = u;  p : 0 < pinPart u 1 * pinPart u 1
    --> h : f e * pinPart u 0 * pinPart u 0 / (pinPart u 1 * pinPart u 1) ≤ …
    --> ⊢ f e * (pinGauge u * (pinGauge u * dot (Run.val u) (Run.val u))) ≤ pinGauge (maNodes + r) * if r = 0 then … else maReal (prbWeight u) * dot (Run.val u) (Run.val u)
    simp only [pinGauge, if_neg a] at h ⊢
    --> h : … ≤ maReal (prbWeight u) * pinPart (maNodes + r) 0 / pinPart (maNodes + r) 1
    --> ⊢ f e * (pinPart u 0 / pinPart u 1 * (pinPart u 0 / pinPart u 1 * dot (Run.val u) (Run.val u))) ≤ pinPart (maNodes + r) 0 / pinPart (maNodes + r) 1 * (maReal (prbWeight u) * dot (Run.val u) (Run.val u))
    linear_combination mul_le_mul_of_nonneg_right h (square_nonneg (V.val u))
  --> H : (∑ i ∈ range (pinCount 0), pinGauge (maNodes + 0) * if 0 = 0 then … else maReal (prbWeight (pinLeft 0 i)) * dot (Run.val (pinLeft 0 i)) (Run.val (pinRight 0 i))) ≤ s
  --> he : e ∈ range (pinCount 0);  hr : 0 ≠ 0 → u = w
  --> h : f e * pinPart u 0 * pinPart w 0 / (pinPart u 1 * pinPart w 1) = (if 0 = 0 then ∑ l ∈ range (pinWide maNodes), maReal (maWeight 0 (pinWide maNodes * e + l)) else maReal (prbWeight u)) * pinPart (maNodes + 0) 0 / pinPart (maNodes + 0) 1
  --> a : ∀ l < pinWide maNodes, maLeft 0 (pinWide maNodes * e + l) = u ∧ maRight 0 (pinWide maNodes * e + l) = w
  --> ⊢ … ≤ pinGauge (maNodes + 0) * if 0 = 0 then … else …
  · simp +contextual only [pinGauge, if_true, fun l h => a l (mem_range.1 h), ← sum_mul] at h ⊢
    --> h : … = (∑ l ∈ range (pinWide maNodes), …) * pinPart (maNodes + 0) 0 / pinPart (maNodes + 0) 1
    --> ⊢ f e * (pinPart w 0 / pinPart w 1 * (pinPart u 0 / pinPart u 1 * dot (Run.val u) (Run.val w))) ≤ pinPart (maNodes + 0) 0 / pinPart (maNodes + 0) 1 * ((∑ i ∈ range (pinWide maNodes), maReal (maWeight 0 (pinWide maNodes * e + i))) * dot (Run.val u) (Run.val w))
    linear_combination h * dot (V.val u) (V.val w)

theorem exactly {P : ℝ → Prop} (number : ℕ) (h : pinInput number ≠ 0 ∧ 0 < maClaims ∧ maPairs 0 = pinWide maNodes * pinCount 0)
    (hs : pinGauge maNodes * maResult 0 ≤ s) (body : ∀ (V : Run (Fin maN)) s, Is (node (V := V)) 1 number → Limit V 0 s → P s) :
    Fock.Exact s P := by
  obtain ⟨val, r, e⟩ := Ma.holds ready.1 (R.2.mono fun _ h => h.1)
  --> val : ℕ → formula.Mat ℝ;  r : formula.Solves val maNodes
  --> e : ∀ r < maClaims, formula.claim val r = maResult r
  let V : Run _ := ⟨1, val, r⟩
  have k (f : ℕ → ℝ) (m n) : ∑ e ∈ range (m * n), f e = ∑ e ∈ range n, ∑ l ∈ range m, f (m * e + l) := by
    induction n <;> simp [mul_add, sum_range_add, *]
  refine body V s (node_input h.1).symm (limit ?_)
  --> f✝ : ℕ → ℝ
  --> ⊢ (pinGauge (maNodes + 0) * ∑ e ∈ range (pinCount 0), if 0 = 0 then ∑ l ∈ range (pinWide maNodes), have e := pinWide maNodes * e + l; maReal (maWeight 0 e) * dot (Run.val (maLeft 0 e)) (Run.val (maRight 0 e)) else maReal (prbWeight (pinLeft 0 e)) * dot (Run.val (pinLeft 0 e)) (Run.val (pinRight 0 e))) ≤ s
  simpa [show V.val = val from rfl, ← e 0 h.2.1, Ma.Formula.claim, h, k, real_eq, dot] using hs

variable {P : ∀ (κ : Type) [Fintype κ], (ℕ → Node κ) → ℝ → Prop}

def Body (P : ∀ (κ : Type) [Fintype κ], (ℕ → Node κ) → ℝ → Prop) (t n : ℕ) : Prop :=
  ∀ κ [Fintype κ] (V : Run κ) s, Limit V (t + 1) s → P κ (node <| pinArg t n ·) s

omit V in
theorem Body.run (H : Body P t n) (h : pinTest t n ≠ 0) {z : ℕ → Node κ} (hz : ∀ i ≥ n, z i = 0) :
    ∃ S x val, formula.Tested S (maReal <| prbWeight ·) (prbTop t) (prbTotal t) ∧ (∀ v ∈ S, formula.Runs x val v) ∧
      (∀ v ∈ S, ∃ e < prbNodes t, prbFirst t + e = v) ∧ (∀ f : _ → ℝ, f 0 = 0 → ∑ v ∈ S, f (x v) = ∑ i ∈ range n, f (z i)) ∧
      ∀ c s, ∑ v ∈ S, maReal (prbWeight v) * Mps.frob (val v) ≤ c → pinGauge (maNodes + (t + 1)) * c ≤ s → P κ z s := by
  obtain ⟨ht, hn, hv, hi⟩ := of_ite (pinTest.eq_1 .. ▸ h)
  --> ht : t < prbTests;  hn : n ≤ prbNodes t;  hv : prbFirst t + prbNodes t ≤ maNodes
  --> hi : ∀ i < n, pinInput (prbFirst t + i) ≠ 0
  obtain ⟨val, r⟩ := exists_values (z <| · - prbFirst t)
  --> val : ℕ → Matrix (Fin formula.N) κ ℝ
  --> r : ∀ v < maNodes, formula.Runs (fun x => z (x - prbFirst t)) val v
  let V : Run κ := ⟨_, val, r⟩
  refine ⟨_, _, val, Prb.tested ready.2.1 (R.2.mono fun _ h => h.2.1) ht, fun v h => r v (by grind), fun v h => ⟨v - prbFirst t, by grind⟩,
    fun f h => ?_, fun c s hc hs => ?_⟩
  --> f : Matrix (Fin formula.N) κ ℝ → ℝ;  h : f 0 = 0
  --> ⊢ ∑ v ∈ Ico (prbFirst t) (prbFirst t + prbNodes t), f (z (v - prbFirst t)) = ∑ i ∈ range n, f (z i)
  · simpa [sum_Ico] using (sum_subset (f := (f <| z ·)) (range_mono hn) (by simp +contextual [hz, h])).symm
  --> c s : ℝ
  --> hc : ∑ v ∈ Ico (prbFirst t) (prbFirst t + prbNodes t), maReal (prbWeight v) * Mps.frob (val v) ≤ c
  --> hs : pinGauge (maNodes + (t + 1)) * c ≤ s
  convert H κ V s (limit (le_trans ?_ hs)) with i
  --> i : ℕ  ⊢ z i = node (pinArg t n i)
  · rw [pinArg]
    --> ⊢ z i = node (if i < n then prbFirst t + i else 0)
    split_ifs with h
    --> h : i < n  ⊢ z i = node (prbFirst t + i)
    exacts [((node_input (hi i h)).trans (congrArg z (by omega))).symm, (hz i (by omega)).trans Is.none]
  --> f✝ : ℕ → ℝ
  --> ⊢ (pinGauge (maNodes + (t + 1)) * ∑ e ∈ range (pinCount (t + 1)), if t + 1 = 0 then ∑ l ∈ range (pinWide maNodes), have e := pinWide maNodes * e + l; maReal (maWeight 0 e) * dot (Run.val (maLeft 0 e)) (Run.val (maRight 0 e)) else maReal (prbWeight (pinLeft (t + 1) e)) * dot (Run.val (pinLeft (t + 1) e)) (Run.val (pinRight (t + 1) e))) ≤ pinGauge (maNodes + (t + 1)) * c
  rw [pinGauge]
  --> ⊢ (pinPart (maNodes + (t + 1)) 0 / pinPart (maNodes + (t + 1)) 1 * …) ≤ pinPart (maNodes + (t + 1)) 0 / pinPart (maNodes + (t + 1)) 1 * c
  refine mul_le_mul_of_nonneg_left ?_ (div_nonneg (part_pos _).1 (part_pos _).2.le)
  --> ⊢ (∑ e ∈ range (pinCount (t + 1)), …) ≤ c
  simpa [show V.val = val from rfl, sum_Ico, pinCount, pinLeft, pinRight, frob_eq_square] using hc

theorem top (number : ℕ) (h : pinTest number n ≠ 0) (hs : pinGauge (maNodes + (number + 1)) * prbTop number ≤ s)
    (body : Body P number n) : Fock.Top _ n s P := fun κ _ z hz => by
  --> ⊢ P κ z (s * ∑ i ∈ range n, square (z i))
  obtain ⟨S, x, val, T, r, -, e, H⟩ := body.run h hz
  --> S : Finset ℕ;  x val : ℕ → Matrix (Fin formula.N) κ ℝ
  --> T : formula.Tested S (fun x => maReal (prbWeight x)) (prbTop number) (prbTotal number)
  --> r : ∀ v ∈ S, formula.Runs x val v
  --> e : ∀ (f : Matrix (Fin formula.N) κ ℝ → ℝ), f 0 = 0 → ∑ v ∈ S, f (x v) = ∑ i ∈ range n, f (z i)
  --> H : ∀ (c s : ℝ), ∑ v ∈ S, maReal (prbWeight v) * Mps.frob (val v) ≤ c → pinGauge (maNodes + (number + 1)) * c ≤ s → P κ z s
  refine H _ _ (T.top r) ?_
  --> ⊢ pinGauge (maNodes + (number + 1)) * (prbTop number * ∑ v ∈ S, Mps.frob (x v)) ≤ s * ∑ i ∈ range n, square (z i)
  simp only [frob_eq_square, e square (by simp [dot]), ← mul_assoc]
  --> ⊢ pinGauge (maNodes + (number + 1)) * prbTop number * ∑ x ∈ range n, square (z x) ≤ s * ∑ i ∈ range n, square (z i)
  exact mul_le_mul_of_nonneg_right hs (sum_nonneg fun _ _ => square_nonneg _)

theorem total (number : ℕ) (h : pinTest number n ≠ 0) (hs : pinGauge (maNodes + (number + 1)) * prbTotal number ≤ s)
    (hw : ∀ e < prbNodes number, 0 ≤ maReal (prbWeight (prbFirst number + e))) (body : Body P number n) :
    Fock.Total _ n s P := fun κ _ z hz hy => by
  --> ⊢ P κ z s
  obtain ⟨S, x, val, T, r, m, e, H⟩ := body.run h hz
  --> S : Finset ℕ;  x val : ℕ → Matrix (Fin formula.N) κ ℝ
  --> T : formula.Tested S (fun x => maReal (prbWeight x)) (prbTop number) (prbTotal number)
  --> r : ∀ v ∈ S, formula.Runs x val v;  m : ∀ v ∈ S, ∃ e < prbNodes number, prbFirst number + e = v
  --> e : ∀ (f : Matrix (Fin formula.N) κ ℝ → ℝ), f 0 = 0 → ∑ v ∈ S, f (x v) = ∑ i ∈ range n, f (z i)
  --> H : ∀ (c s : ℝ), ∑ v ∈ S, maReal (prbWeight v) * Mps.frob (val v) ≤ c → pinGauge (maNodes + (number + 1)) * c ≤ s → P κ z s
  exact H _ _ (T.total r (by grind) fun y => (e (fun A => ∑ i, (A *ᵥ y) i ^ 2) (by simp)).trans_le (hy y)) hs

/-! ### Logic. The twins of `this'`, `that'`, `first'` and `rest'` are `x`, `x`, `x[0]` and `x[1:]`. -/

theorem conjunction {P Q : Prop} (this' : P) (that' : Q) : P ∧ Q := ⟨this', that'⟩

theorem witness {α : Type} {P : α → Prop} (first' : α) (rest' : P first') : Exists P := ⟨first', rest'⟩

theorem element {α : Type} (this' : α) : Nonempty α := ⟨this'⟩

end

end Pin
end

section -- Ma.Solve
/-! Compiles a type in the language of `Mps.Spec` to an element, the check that it needs, and the layout of its data.
tools/gen/certgen.py prints the last two, and `pinned h` leaves it to the kernel to compare the check with `h`. -/

namespace Pin

open Lean Meta Elab.Tactic Numerics Fock Stored

def Certified (K : (Bool → Stored (Fin maN)) → ℝ → ℝ → ℝ → Type) (T := side) : Prop :=
  Nonempty (K T (pinCoef (verFrame 35)) (pinCoef (verFrame 36)) (pinCoef (verFrame 37)))

theorem Certified.mirrored {K} (h : Certified K) : Certified K (two (side false) (side false).mirror) := by rwa [← side_eq]

def unfolds (c : Name) : Bool := (``Stored).isPrefixOf c && c ∉ [``mix, ``dot, ``slot, ``off] ||
  c ∈ [``Certified, ``Parallel, ``Op.flip, ``Limit, ``Body, ``side, ``ends, ``view]

partial def head (e : Expr) : MetaM Expr := do
  let e ← whnfCore e
  let (c, args) := e.getAppFnArgs
  let some i ← getProjectionFnInfo? c | return ← (← delta? e unfolds).elim (pure e) head
  let some s ← args[i.numParams]?.mapM head | return e
  if s.isAppOf i.ctorName then head (mkAppN (s.getArg! (i.numParams + i.i)) (args.drop (i.numParams + 1))) else return e

def clean (e : Expr) : MetaM Expr := transform e fun e => return .continue (← head e)

/-- Reads the rules and the simp set. The state is a hole for a proof of the checks so far. -/
abbrev Solver := ReaderT (List Expr × MkSimpContextResult) <| StateRefT (Option Expr) MetaM

def ap (c : Name) : Array Expr → Expr := mkAppN (.const c [])

def checkOf (h : Expr) : MetaM Expr := return (← inferType h).appArg!

def need (f : Expr) : Solver Expr := do
  let hole (f) : Solver Expr := do
    let h ← mkFreshExprMVarAt {} {} (ap ``Ok #[← instantiateMVars f]) .syntheticOpaque
    modifyGet fun _ => (h, some h)
  let some old ← get | hole f
  let g ← checkOf old
  let h := ap ``also.ok #[f, g, ← hole (ap ``also #[f, g])]
  old.mvarId!.assign (.proj ``And 1 h)
  return .proj ``And 0 h

def scope (k : Solver (Expr × Json)) (prove : Expr → Solver Expr) : Solver (Expr × Json) := do
  let outer ← modifyGet (·, none)
  let (e, s) ← k
  if let some h ← modifyGet (·, outer) then h.mvarId!.assign (← prove (← checkOf h))
  return (← instantiateMVars e, s)

def bound (name : Name) (f : Expr) (p : Expr → Bool) : Expr :=
  let x := Expr.fvar ⟨`x⟩
  .lam name Nat.mkType ((f.replace (if p · then x else none)).abstract #[x]) .default

def normal (e : Expr) : Solver Simp.Result := return (← simp (← clean e) (← read).2.ctx (← read).2.simprocs).1

partial def solve (p goal : Expr) : Solver (Expr × Json) := do
  let goal ← head goal
  let c := goal.getAppFn.constName
  if c == ``Nat then return (p, "nat")
  if c == ``Matrix then return (← mkAppOptM ``node #[goal.getArg! 1, none, p], "node")
  if c == ``Box then return (← mkAppM ``box #[p], "box")
  if c == ``View then return (ap ``view #[p], "view")
  if c == ``Real then return (ap ``pinCoef #[p], "real")
  if let .forallE name t body _ := goal then
    let t ← head t
    if t == ap ``Fin #[ap ``maN #[]] && body.isConstOf ``Real then return (ap ``vector #[p], "diagonal")
    return ← withLocalDeclD name t fun a => do
      let body := body.instantiate1 a
      let loop (k : Expr) : Solver (Expr × Json) := do
        let (e, s) ← scope (solve (ap ``pinAt #[p, k]) body) fun f => do
          let F := bound .anonymous f fun e => e == k || e.getAppFn == k.getAppFn && e.getAppArgs.back? == a
          let n ← mkFreshExprMVar Nat.mkType
          return (← solve p (ap ``Loop #[n, F, k])).1.app (← need (ap ``every #[n, F]))
        return (e, if s.isNull then s else .arr #[s])
      let (e, s) ← match t.getAppFn.constName with
        | ``Nat => loop a
        | ``Bool => loop (ap ``Bool.toNat #[a])
        | ``Fin => loop (ap ``Fin.val #[← clean t.appArg!, a])
        | ``Word | ``List => loop (ap ``code #[a])
        | _ => do
          let keep := withReader (Prod.map (a :: ·) id) (solve p body)
          if t.isForall || !(← isProp t) then keep else
          let r ← normal t
          let some d ← synthInstance? (ap ``Decidable #[r.expr]) | keep
          scope (solve p body) fun f => return ap ``provided.ok #[r.expr, d, f, ← r.mkEqMP a, ← need (ap ``provided #[r.expr, d, f])]
      return (← mkLambdaFVars #[a] e, s)
  let r ← if c.getPrefix == `Pin || c ∈ [``Fock.Top, ``Fock.Total, ``Fock.Exact] || c ∉ [``Eq, ``Or] && (← isInductive c)
    then pure {expr := goal} else normal goal
  let cast (e : Expr) := r.proof?.elim e (mkApp4 (.const ``Eq.mpr [0]) goal r.expr · e)
  let own ← if (``Stored).isPrefixOf c && isStructure (← getEnv) c then [c ++ `mk].mapM (mkConstWithFreshMVarLevels ·) else pure []
  for rule in (← read).1 ++ own do
    let t ← inferType rule
    unless t.getForallBody.isAppOf r.expr.getAppFn.constName do continue
    let (xs, infos, t) ← forallMetaTelescope t
    unless ← isDefEq t r.expr do continue
    let mut fields := #[]
    for x in xs.map (·.mvarId!), info in infos do
      if info.isImplicit || (← x.isAssigned) then continue
      if info.isInstImplicit then x.inferInstance; continue
      let {userName, type, ..} ← x.getDecl
      let q := ap ``pinAt #[p, mkNatLit fields.size]
      let (e, s) ← scope (solve q type) fun f =>
        let F := bound userName f (· == q)
        return ap ``share.ok #[q, F, ← need (ap ``share #[q, F])]
      x.assign e
      unless s.isNull do fields := fields.push (userName, s)
    return (cast (mkAppN rule xs), if fields.isEmpty then .null else .mkObj [("fields", toJson fields)])
  let d ← synthInstance (ap ``Decidable #[r.expr])
  return (cast (ap ``atom.ok #[r.expr, d, ← need (ap ``atom #[r.expr, d])]), .null)

def compile : TacticM ((Expr × Json) × Option Expr) := withMainContext do
  let simp ← mkSimpContext (eraseLocal := false) (← `(tactic| simp only [Finset.mem_range, Finset.mem_Ico, mem_upTo, mem_words,
    sum_upTo, sum_words, sum_Ico, sum_fin, Fintype.sum_bool, dite_eq_ite, code, code_word, length_eq, eq_iff, two_eq, Bool.toNat_true,
    Bool.toNat_false, Fin.ext_iff, Fin.val_zero, Fin.lt_def, Fin.le_def, ne_eq, gt_iff_lt, ge_iff_le, vector_eq, common.2,
    Matrix.transpose_mul, Matrix.diagonal_transpose, table_transpose, ← Matrix.mul_assoc, one_mul, mul_one, inv_eq_one_div,
    List.map_cons, List.map_nil, List.map_append, apply_ite (List.map _), ite_apply, ← apply_ite vector, ← apply_ite table,
    Nat.cast_zero, Nat.cast_one, Nat.cast_ofNat, scientific]))
  let rules ← [``Loop.bool, ``Loop.fin, ``Loop.lt, ``Loop.le, ``Loop.and, ``Is.self, ``Is.ite, ``Is.zero, ``Is.one, ``Is.whole, ``Is.neg,
    ``Is.none, ``Shape.diag, ``Shape.bare, ``Shape.post, ``Shape.pre, ``Terms.nil, ``Terms.cons, ``Terms.append, ``Terms.ite, ``eq_mul,
    ``eq_mix, ``eq_ite, ``eq_node, ``maps, ``Form.pair, ``Form.zero, ``Form.add, ``Form.mul, ``Form.div, ``Form.neg, ``Form.sub, ``Form.ite,
    ``Form.sum, ``exactly, ``top, ``total, ``conjunction, ``witness, ``element, ``trivial].mapM (mkConstWithFreshMVarLevels ·)
  withReducible <| withConfig ({· with ctxApprox := true}) do
    (solve (ap ``pinAt #[ap ``maHeap #[], mkNatLit 0]) (← getMainTarget) (rules, simp)).run none

elab "pinned " h:term : tactic => withMainContext do
  let ((e, _), hole) ← compile
  hole.get!.mvarId!.assign (← elabTerm h none)
  closeMainGoal `pinned e

partial def dump : Expr → Json
  | .lam name _ body _ => toJson #[toJson name.eraseMacroScopes, dump body]
  | .mdata _ e => dump e
  | .bvar i | .lit (.natVal i) => i
  | e => toJson (#[toJson e.getAppFn.constName] ++ e.getAppArgs.map dump)

elab "print_pins" : tactic => do
  let ((_, s), hole) ← compile
  IO.println (toJson (s, dump (← checkOf hole.get!))).compress

end Pin
end

section -- Mps.Pair
/-! Square-summable functions of a word, their pairing, and the variational estimate of the speed. -/

namespace Fock

open Finset Filter Topology Matrix

variable {x y : Word → ℝ} {a b : ℝ} {d : Bool → ℝ} {M : Op}

theorem tendsto_upTo : Tendsto upTo atTop atTop :=
  tendsto_atTop_finset_of_monotone (fun _ _ h _ hw => mem_upTo.2 ((mem_upTo.1 hw).trans h))
    fun _ => ⟨_, mem_upTo.2 le_rfl⟩

theorem hasSum_word {E : Type*} [AddCommMonoid E] [TopologicalSpace E] [ContinuousAdd E] {f : Word → E}
    {v : Bool → E} (h : ∀ a, HasSum (fun w => f (a :: w)) (v a)) : HasSum f (f [] + ∑ a, v a) := by
  have k (a) : HasSum (fun w => if w.head? = some a then f w else 0) (v a) :=
    ((List.cons_injective (a := a)).hasSum_iff fun w => by cases w <;> aesop).1
      (by simpa [Function.comp_def] using h a)
  convert (hasSum_ite_eq [] (f [])).add (hasSum_sum fun a _ => k a) with w
  --> w : Word  ⊢ f w = (if w = [] then f [] else 0) + ∑ i, if List.head? w = some i then f w else 0
  cases w <;> simp

/-! ### Square-summable functions -/

/-- The squared norm of `x` is at most `a`. -/
def SqLe (x : Word → ℝ) (a : ℝ) : Prop := ∀ n, ∑ w ∈ upTo n, x w ^ 2 ≤ a

def Sq (x : Word → ℝ) : Prop := Summable fun w => x w ^ 2

theorem SqLe.mono (h : SqLe x a) (e : a ≤ b) : SqLe x b := fun n => (h n).trans e

theorem SqLe.sq (h : SqLe x a) : Sq x := summable_of_sum_le (fun _ => sq_nonneg _) fun s => by
  --> ⊢ ∑ x_1 ∈ s, x x_1 ^ 2 ≤ ?m.3
  obtain ⟨n, hn⟩ := (tendsto_upTo.eventually_ge_atTop s).exists
  --> n : ℕ;  hn : s ⊆ upTo n
  exact (sum_le_sum_of_subset_of_nonneg hn fun _ _ _ => sq_nonneg _).trans (h n)

theorem Sq.add (hx : Sq x) (hy : Sq y) : Sq fun w => x w + y w :=
  ((Summable.add hx hy).mul_left 2).of_nonneg_of_le (fun _ => sq_nonneg _) fun _ => add_sq_le

theorem Sq.const_mul (hx : Sq x) (c : ℝ) : Sq fun w => c * x w := by
  simpa only [Sq, mul_pow] using Summable.mul_left (c ^ 2) hx

theorem Sq.sub (hx : Sq x) (hy : Sq y) : Sq fun w => x w - y w := by
  simpa [sub_eq_add_neg] using hx.add (hy.const_mul (-1))

theorem Sq.sum {ι : Type*} [Fintype ι] {f : ι → Word → ℝ} (h : ∀ i, Sq (f i)) : Sq fun w => ∑ i, f i w :=
  sum_fn univ f ▸ sum_induction f Sq (fun _ _ => .add) (by simp [Sq]) fun i _ => h i

theorem Sq.comp (hx : Sq x) {f : Word → Word} (hf : f.Injective) : Sq fun w => x (f w) :=
  Summable.comp_injective hx hf

theorem Sq.of_cons (h : ∀ a, Sq fun w => x (a :: w)) : Sq x := ⟨_, hasSum_word fun a => Summable.hasSum (h a)⟩

theorem sq_source : Sq fun w => if w = [] then 24 else 0 := .of_cons (by simp [Sq])

/-! ### The pairing -/

noncomputable def pair (d : Bool → ℝ) (x y : Word → ℝ) : ℝ := ∑' w, wt d w * (x w.reverse * y w)

section

variable (hd : ∀ a, |d a| ≤ 1)
include hd

theorem abs_wt_le_one (w : Word) : |wt d w| ≤ 1 := by simpa using abs_wt_le hd w

theorem hasSum_pair (hx : Sq x) (hy : Sq y) : HasSum (fun w => wt d w * (x w.reverse * y w)) (pair d x y) := by
  refine ((Summable.add (hx.comp List.reverse_injective) hy).of_norm_bounded fun w => ?_).hasSum
  --> w : Word  ⊢ ‖wt d w * (x (List.reverse w) * y w)‖ ≤ (fun w => x (List.reverse w)) w ^ 2 + y w ^ 2
  grw [Real.norm_eq_abs, abs_mul, abs_wt_le_one hd, one_mul, abs_le]
  --> ⊢ -((fun w => x (List.reverse w)) w ^ 2 + y w ^ 2) ≤ x (List.reverse w) * y w ∧ x (List.reverse w) * y w ≤ …
  constructor <;> nlinarith [sq_nonneg (x w.reverse + y w), sq_nonneg (x w.reverse - y w)]

theorem tendsto_pair (hx : Sq x) (hy : Sq y) :
    Tendsto (fun n => ∑ w ∈ upTo n, wt d w * (x w.reverse * y w)) atTop (𝓝 (pair d x y)) :=
  (hasSum_pair hd hx hy).comp tendsto_upTo

theorem abs_pair_le (hx : SqLe x a) (hy : SqLe y b) : |pair d x y| ≤ √a * √b := by
  refine le_of_tendsto' (tendsto_pair hd hx.sq hy.sq).abs fun n => ?_
  --> n : ℕ  ⊢ |∑ w ∈ upTo n, wt d w * (x (List.reverse w) * y w)| ≤ √a * √b
  grw [abs_sum_le_sum_abs, ← hx n, ← hy n, ← sum_upTo_reverse n (x · ^ 2)]
  --> ⊢ ∑ i ∈ upTo n, |wt d i * (x (List.reverse i) * y i)| ≤ √(∑ w ∈ upTo n, x (List.reverse w) ^ 2) * √(∑ w ∈ upTo n, y w ^ 2)
  refine le_trans (sum_le_sum fun w _ => ?_)
    ((Real.sum_mul_le_sqrt_mul_sqrt _ (fun w => |x w.reverse|) fun w => |y w|).trans_eq (by simp only [sq_abs]))
  --> w : Word;  x✝ : w ∈ upTo n  ⊢ |wt d w * (x (List.reverse w) * y w)| ≤ |x (List.reverse w)| * |y w|
  grw [abs_mul, abs_wt_le_one hd, one_mul, abs_mul]

theorem tendsto_pair_cut (hx : Sq x) (hy : Sq y) (hr : Sq (M.res y)) :
    Tendsto (fun n => ∑ w ∈ upTo n, wt d w * (cut n x w.reverse * M.app (cut n y) w)) atTop
      (𝓝 (pair d x (M.res y) - 24 * x [])) := by
  have t := tendsto_pair hd hx (y := M.top y) <| .add (.sum fun _ => (hy.comp List.cons_injective).const_mul _)
    (.sum fun _ => (hy.comp (List.append_left_injective _)).const_mul _)
  --> t : Tendsto (fun n => ∑ w ∈ upTo n, wt d w * (x (List.reverse w) * M.top y w)) atTop (𝓝 (pair d x (M.top y)))
  have := ((((tendsto_pair hd hx hr).sub t).comp (tendsto_add_atTop_nat 1)).add t).sub_const (24 * x [])
  --> this : Tendsto (fun x_1 => ((fun x_2 => ∑ w ∈ upTo x_2, wt d w * (x (List.reverse w) * M.res y w) - ∑ w ∈ upTo x_2, wt d w * (x (List.reverse w) * M.top y w)) ∘ fun a => a + 1) x_1 + ∑ w ∈ upTo x_1, wt d w * (x (List.reverse w) * M.top y w) - 24 * x []) atTop (𝓝 (pair d x (M.res y) - pair d x (M.top y) + pair d x (M.top y) - 24 * x []))
  rw [sub_add_cancel] at this
  --> this : Tendsto … atTop (𝓝 (pair d x (M.res y) - 24 * x []))
  refine (tendsto_add_atTop_iff_nat 1).1 (this.congr fun n => ?_)
  --> n : ℕ
  --> ⊢ ((fun x_1 => ∑ w ∈ upTo x_1, wt d w * (x (List.reverse w) * M.res y w) - ∑ w ∈ upTo x_1, wt d w * (x (List.reverse w) * M.top y w)) ∘ fun a => a + 1) n + ∑ w ∈ upTo n, wt d w * (x (List.reverse w) * M.top y w) - 24 * x [] = ∑ w ∈ upTo (n + 1), wt d w * (cut (n + 1) x (List.reverse w) * M.app (cut (n + 1) y) w)
  have e (w) (hw : w ∈ upTo (n + 1)) : wt d w * (cut (n + 1) x w.reverse * M.app (cut (n + 1) y) w) =
      wt d w * (x w.reverse * M.res y w) - (if w = [] then 24 * x [] else 0)
        - if w ∈ words (n + 1) then wt d w * (x w.reverse * M.top y w) else 0 := by
    rw [mem_upTo] at hw
    --> hw : List.length w ≤ n + 1
    simp only [Op.app_cut _ _ _ hw, cut, Op.res, mem_words, List.length_reverse, hw]
    --> ⊢ wt d w * ((if True then x (List.reverse w) else 0) * (M.app y w - if List.length w = n + 1 then M.top y w else 0)) = (wt d w * (x (List.reverse w) * (M.app y w + if w = [] then 24 else 0)) - if w = [] then 24 * x [] else 0) - if List.length w = n + 1 then … else 0
    split_ifs <;> simp_all <;> ring
  rw [sum_congr rfl e, sum_sub_distrib, sum_ite_mem, inter_eq_right.2 fun _ h => mem_upTo.2 (mem_words.1 h).le]
  --> ⊢ … = ∑ x_1 ∈ upTo (n + 1), (wt d x_1 * (x (List.reverse x_1) * M.res y x_1) - if x_1 = [] then 24 * x [] else 0) - ∑ i ∈ words (n + 1), wt d i * (x (List.reverse i) * M.top y i)
  simp [sum_upTo_top _ fun w => wt d w * (x w.reverse * M.top y w)]; /-> ⊢ ∑ w ∈ upTo (n + 1), … - (… + ∑ w ∈ words (n + 1), wt d w * (x (List.reverse w) * M.top y w)) + ∑ w ∈ upTo n, wt d w * (x (List.reverse w) * M.top y w) - 24 * x [] = ∑ w ∈ upTo (n + 1), wt d w * (x (List.reverse w) * M.res y w) - 24 * x [] - ∑ w ∈ words (n + 1), wt d w * (x (List.reverse w) * M.top y w) -/ ring

end

/-! ### Self-duality -/

structure SelfDual (M : Op) (d : Bool → ℝ) : Prop where
  le_one : ∀ a, |d a| ≤ 1
  short : ∀ {N x y}, Short N x → Short N y →
    ∑ w ∈ upTo N, wt d w * (x w.reverse * M.app y w) = ∑ w ∈ upTo N, wt d w * (y w.reverse * M.app x w)
  h : ∀ a b u v, d a * d b * M.h a b u v = d v * d u * M.h v u b a
  m : ∀ a u, d a * M.L.m a u = d u * M.R.m u a
  cL : ∀ a, d a * M.L.c a = M.R.d a
  cR : ∀ a, d a * M.R.c a = M.L.d a

theorem Frame.selfDual {C τ : ℝ} (H : Frame M d (fun _ => 1) C τ) : SelfDual M d := by
  obtain ⟨-, T, θ, hM, hD, -, -, -, -, θ1, -, hj, -⟩ := H
  --> T : Matrix Bool Bool ℝ;  θ : ℝ;  hM : Op.Conj T op M;  hD : Tᵀ * diagonal d * T = D;  θ1 : θ ≤ 1
  --> hj : ∀ (a : Bool), |d a| ≤ θ * (fun x => 1) a
  obtain ⟨T', hT⟩ : ∃ T', T * T' = 1 := by
    refine ⟨.of (two (two 0 1) (two 1 (-1))) * (Tᵀ * diagonal d), mul_eq_one_comm.1 ?_⟩
    --> ⊢ of (two (two 0 1) (two 1 (-1))) * (Tᵀ * diagonal d) * T = 1
    rw [Matrix.mul_assoc, hD]
    --> ⊢ of (two (two 0 1) (two 1 (-1))) * D = 1
    ext a b; /-> a b : Bool  ⊢ (of (two (two 0 1) (two 1 (-1))) * D) a b = 1 a b -/ cases a <;> cases b <;> simp [Matrix.mul_apply, D]
  have inj {f g : Bool → ℝ} (h : ∀ e, ∑ a, f a * T a e = ∑ a, g a * T a e) : ∀ a, f a = g a :=
    congrFun (by simpa [hT] using congrArg (· ᵥ* T') (funext h : f ᵥ* T = g ᵥ* T))
  have eD (p q) : D p q = ∑ a, T a p * d a * T a q := by rw [← hD, Matrix.mul_apply]; /-> ⊢ ∑ j, (Tᵀ * diagonal d) p j * T j q = ∑ a, T a p * d a * T a q -/ simp
  have c {e e' f f' : End} (he : e.Conj T e') (hf : f.Conj T f') (k : ∀ p, ∑ a, D p a * e.c a = f.d p) :
      ∀ a, d a * e'.c a = f'.d a :=
    inj fun p => by rw [← hf.d, ← k]; simp only [eD, he.c, Fintype.sum_bool]; ring
  refine ⟨fun a => by linarith [hj a], fun hx hy => ?_, fun a b u => inj fun f => ?_, fun a => inj fun q => ?_,
    c hM.L hM.R (by norm_num [op, D]), c hM.R hM.L (by norm_num [op, D])⟩
  --> N✝ : ℕ;  x✝ y✝ : Word → ℝ;  hx : Short N✝ x✝;  hy : Short N✝ y✝
  --> ⊢ ∑ w ∈ upTo N✝, wt d w * (x✝ (List.reverse w) * M.app y✝ w) = ∑ w ∈ upTo N✝, wt d w * (y✝ (List.reverse w) * M.app x✝ w)
  · simpa only [← hD, form_diagonal, each_rev, ← hM.app_eq, each_each, hT, each_one, rev] using
      (pair_app (hx.each T') (hy.each T')).trans (pair_comm _ _)
  --> a b u f : Bool
  --> ⊢ ∑ a_1, d a * d b * M.h a b u a_1 * T a_1 f = ∑ a_1, d a_1 * d u * M.h a_1 u b a * T a_1 f
  · revert u; refine inj fun e => ?_
    --> e : Bool
    --> ⊢ ∑ a_1, (∑ a_2, d a * d b * M.h a b a_1 a_2 * T a_2 f) * T a_1 e = ∑ a_1, (∑ a_2, d a_2 * d a_1 * M.h a_2 a_1 b a * T a_2 f) * T a_1 e
    revert b; refine inj fun q => ?_
    --> q : Bool
    --> ⊢ ∑ a_1, (∑ a_2, (∑ a_3, d a * d a_1 * M.h a a_1 a_2 a_3 * T a_3 f) * T a_2 e) * T a_1 q = ∑ a_1, (∑ a_2, (∑ a_3, d a_3 * d a_2 * M.h a_3 a_2 a_1 a * T a_3 f) * T a_2 e) * T a_1 q
    revert a; refine inj fun p => ?_
    --> p : Bool  ⊢ ∑ a, (∑ a_1, …) * T a p = ∑ a, (∑ a_1, …) * T a p
    have k (p q e f) := congrArg (fun F => ∑ a, ∑ b, T a p * T b q * d a * d b * F a b) (funext₂ (hM.h · · e f))
    --> k : ∀ (p q e f : Bool), ∑ a, ∑ b, T a p * T b q * d a * d b * (fun x1 x2 => ∑ c, ∑ d, M.h x1 x2 c d * (T c e * T d f)) a b = ∑ a, ∑ b, T a p * T b q * d a * d b * (fun x1 x2 => ∑ c, ∑ d, T x1 c * T x2 d * op.h c d e f) a b
    have l : ∀ p q e f, ∑ a, ∑ b, D p a * D q b * op.h a b e f = ∑ a, ∑ b, D f a * D e b * op.h a b q p := by
      norm_num [op, D]
    simp only [eD, Fintype.sum_bool] at k l ⊢
    linear_combination k p q e f - k f e q p + l p q e f
  --> a q : Bool  ⊢ ∑ a_1, d a * M.L.m a a_1 * T a_1 q = ∑ a_1, d a_1 * M.R.m a_1 a * T a_1 q
  · revert a; refine inj fun p => ?_
    --> p : Bool
    --> ⊢ ∑ a, (∑ a_1, d a * M.L.m a a_1 * T a_1 q) * T a p = ∑ a, (∑ a_1, d a_1 * M.R.m a_1 a * T a_1 q) * T a p
    have k {e e' : End} (he : e.Conj T e') (p q) := congrArg (fun F => ∑ a, T a p * d a * F a) (funext (he.m · q))
    --> k : ∀ {e e' : End}, End.Conj T e e' → ∀ (p q : Bool), ∑ a, T a p * d a * (fun x => ∑ b, e'.m x b * T b q) a = ∑ a, T a p * d a * (fun x => ∑ b, T x b * e.m b q) a
    have l : ∀ p q, ∑ a, D p a * op.L.m a q = ∑ a, D q a * op.R.m a p := by norm_num [op, D]
    simp only [eD, Fintype.sum_bool] at k l ⊢
    --> k : ∀ {e e' : End}, End.Conj T e e' → ∀ (p q : Bool), T true p * d true * (e'.m true true * T true q + e'.m true false * T false q) + T false p * d false * (e'.m false true * T true q + e'.m false false * T false q) = T true p * d true * (T true true * e.m true q + T true false * e.m false q) + T false p * d false * (T false true * e.m true q + T false false * e.m false q)
    --> l : ∀ (p q : Bool), (T true p * d true * T true true + T false p * d false * T false true) * op.L.m true q + (T true p * d true * T true false + T false p * d false * T false false) * op.L.m false q = (T true q * d true * T true true + T false q * d false * T false true) * op.R.m true p + (T true q * d true * T true false + T false q * d false * T false false) * op.R.m false p
    --> ⊢ (d true * M.L.m true true * T true q + d true * M.L.m true false * T false q) * T true p + (d false * M.L.m false true * T true q + d false * M.L.m false false * T false q) * T false p = (d true * M.R.m true true * T true q + d false * M.R.m false true * T false q) * T true p + (d true * M.R.m true false * T true q + d false * M.R.m false false * T false q) * T false p
    linear_combination k hM.L p q - k hM.R q p + l p q

/-- The estimate of the speed whose error is quadratic in the residual. -/
noncomputable def Op.estimate (M : Op) (d : Bool → ℝ) (x : Word → ℝ) : ℝ := 25 - 24 * x [] - pair d x (M.res x)

theorem Frame.abs_value_sub_estimate_le {C τ ρ : ℝ} (H : Frame M d (fun _ => 1) C τ) (hx : SqLe x a)
    (hr : SqLe (M.res x) ρ) : |value - M.estimate d x| ≤ 1.001 * C * ρ + 1e8 * τ * (1 + ρ + (1 + C) * a) :=
  le_of_tendsto (((tendsto_pair H.selfDual.le_one hx.sq hr.sq).const_sub _).const_sub _).abs
    (H.abs_value_sub_le (fun n => by simpa using hx n) fun n => by simpa using hr n)

theorem SelfDual.estimate_sub (H : SelfDual M d) (hx : Sq x) (hy : Sq y) (rx : Sq (M.res x)) (ry : Sq (M.res y)) :
    M.estimate d y - M.estimate d x = pair d (x - y) (M.res x) + pair d (x - y) (M.res y) := by
  have e {z} (hz : Sq z) : pair d (x - y) z = pair d x z - pair d y z := by
    rw [← ((hasSum_pair H.le_one hx hz).sub (hasSum_pair H.le_one hy hz)).tsum_eq]
    --> ⊢ pair d (x - y) z = ∑' (b : Word), (wt d b * (x (List.reverse b) * z b) - wt d b * (y (List.reverse b) * z b))
    exact tsum_congr fun w => by rw [Pi.sub_apply]; /-> w : Word  ⊢ wt d w * ((x (List.reverse w) - y (List.reverse w)) * z w) = wt d w * (x (List.reverse w) * z w) - wt d w * (y (List.reverse w) * z w) -/ ring
  have := tendsto_nhds_unique (tendsto_pair_cut H.le_one hx hy ry)
    ((tendsto_pair_cut H.le_one hy hx rx).congr fun n => H.short (short_cut y) (short_cut x))
  --> this : pair d x (M.res y) - 24 * x [] = pair d y (M.res x) - 24 * y []
  rw [e rx, e ry, Op.estimate, Op.estimate]
  --> ⊢ 25 - 24 * y [] - pair d y (M.res y) - (25 - 24 * x [] - pair d x (M.res x)) = pair d x (M.res x) - pair d y (M.res x) + (pair d x (M.res y) - pair d y (M.res y))
  linarith

end Fock
end

section -- Mps.Norm
/-! Norms of an automaton, of its residual (Theorem N), and of what a truncation drops (Theorem C). -/

namespace Fock

open Finset Matrix

theorem sum_le_of_step {r c : Word → ℝ} (q : Word → ℝ) (hq : ∀ w, 0 ≤ q w)
    (h : ∀ w, r w + ∑ a, q (a :: w) ≤ q w + c w) (n : ℕ) : ∑ w ∈ upTo n, r w ≤ q [] + ∑ w ∈ upTo n, c w := by
  have := sum_le_sum (s := upTo n) fun w _ => h w
  --> this : ∑ i ∈ upTo n, (r i + ∑ a, q (a :: i)) ≤ ∑ i ∈ upTo n, (q i + c i)
  rw [sum_add_distrib, sum_add_distrib, sum_comm] at this
  --> this : ∑ x ∈ upTo n, r x + ∑ y, ∑ x ∈ upTo n, q (y :: x) ≤ ∑ x ∈ upTo n, q x + ∑ x ∈ upTo n, c x
  linarith [sum_upTo_succ n q, sum_upTo_top n q, sum_nonneg (s := words (n + 1)) fun w _ => hq w]

namespace Mps

variable {ι κ : Type} [Fintype ι] [DecidableEq ι] [Fintype κ] [DecidableEq κ]

noncomputable section

variable (ψ : Mps ι)

/-- The vector of a suffix in the left gauge. -/
def V : Word → ι → ℝ
  | [] => ψ.b
  | a :: w => ψ.AL a *ᵥ V w

/-- The vector of a suffix in the right gauge. -/
def U : Word → ι → ℝ
  | [] => ψ.β
  | a :: w => ψ.AR a *ᵥ U w

/-- The same with the first letter kept. -/
def U1 : Word → Ext ι → ℝ
  | [], none => 1
  | a :: w, some (x, i) => if x = a then ψ.U w i else 0
  | _, _ => 0

def fn (w : Word) : ℝ := ψ.α ⬝ᵥ ψ.V w

def acc (y : Word → Ext ι → ℝ) : Word → ι → ℝ
  | [] => 0
  | a :: w => (fun i => y w (some (a, i))) + ψ.AL a *ᵥ acc y w

/-- The sum over `w = u ++ v` of the extended vector of the prefix `u` times `y v`. -/
def glue (y : Word → Ext ι → ℝ) (w : Word) : ℝ := y w none + ψ.α ⬝ᵥ ψ.acc y w

/-- What the terms inside a suffix telescope to. -/
def flux (M : Op) (X : Bool → Matrix ι ι ℝ) : Word → ι → ℝ
  | [] => ∑ u, M.R.d u • ψ.B u *ᵥ ψ.β
  | a :: w => X a *ᵥ ψ.U w

end

variable {ψ : Mps ι} {M : Op} {X : Bool → Matrix ι ι ℝ} {η : ι → ℝ}

theorem sum_ext {E : Type*} [AddCommMonoid E] (f : Ext ι → E) : ∑ I, f I = f none + ∑ x, ∑ i, f (some (x, i)) := by
  rw [Fintype.sum_option, Fintype.sum_prod_type]

theorem dot_U1_nil (z : Ext ι → ℝ) : z ⬝ᵥ ψ.U1 [] = z none := by simp [dotProduct, U1]

theorem dot_U1_cons (z : Ext ι → ℝ) (a : Bool) (w : Word) :
    z ⬝ᵥ ψ.U1 (a :: w) = (fun i => z (some (a, i))) ⬝ᵥ ψ.U w := by
  rw [dotProduct, sum_ext]; /-> ⊢ z none * ψ.U1 (a :: w) none + ∑ x, ∑ i, z (some (x, i)) * ψ.U1 (a :: w) (some (x, i)) = (fun i => z (some (a, i))) ⬝ᵥ ψ.U w -/ simp [U1, dotProduct]

theorem wide_U1 (w : Word) : ψ.wide *ᵥ ψ.U1 w = ψ.U w := by
  ext i; cases w
  --> i : ι  ⊢ (ψ.wide *ᵥ ψ.U1 []) i = ψ.U [] i
  exacts [dot_U1_nil _, dot_U1_cons _ _ _]

theorem inner_dot (V : Word → ι → ℝ) (l : ι → ℝ) (w : Word) :
    M.inner (fun u => l ⬝ᵥ V u) w = l ⬝ᵥ fun i => M.inner (V · i) w := by
  simp only [dotProduct, Op.inner_sum, Op.inner_const_mul]

namespace Contracts

variable (H : ψ.Contracts η)
include H

theorem V_eq (w : Word) : ψ.V w = ψ.s * ψ.U w := by
  have s (i) := (H.s_pos i).ne'
  --> s : ∀ (i : ι), ψ.s i ≠ 0
  induction w with
  --> ⊢ ψ.V [] = ψ.s * ψ.U []
  | nil => ext i; /-> i : ι  ⊢ ψ.V [] i = (ψ.s * ψ.U []) i -/ simp [V, U, β, mul_div_cancel₀, s]
  --> a : Bool;  w : List Bool;  ih : ψ.V w = ψ.s * ψ.U w  ⊢ ψ.V (a :: w) = ψ.s * ψ.U (a :: w)
  | cons a w ih => ext i; /-> i : ι  ⊢ ψ.V (a :: w) i = (ψ.s * ψ.U (a :: w)) i -/ simp [V, U, ih, AL, AR, mulVec, dotProduct, Finset.mul_sum, mul_assoc, s]

theorem AL_V (a : Bool) (w : Word) : ψ.AL a *ᵥ ψ.V w = ψ.B a *ᵥ ψ.U w := by
  ext i; /-> i : ι  ⊢ (ψ.AL a *ᵥ ψ.V w) i = (ψ.B a *ᵥ ψ.U w) i -/ simp [H.V_eq, AL, mulVec, dotProduct, mul_assoc, (H.s_pos _).ne']

/-! ### The residual is a sum of local terms -/

theorem inner_V (w : Word) : (fun i => M.inner (ψ.V · i) w) = ψ.acc (ψ.residual M X *ᵥ ψ.U1 ·) w + ψ.flux M X w := by
  induction w with
  --> ⊢ (fun i => M.inner (fun x => ψ.V x i) []) = ψ.acc (fun x => ψ.residual M X *ᵥ ψ.U1 x) [] + ψ.flux M X []
  | nil => ext i; /-> i : ι  ⊢ M.inner (fun x => ψ.V x i) [] = (ψ.acc (fun x => ψ.residual M X *ᵥ ψ.U1 x) [] + ψ.flux M X []) i -/ simp [Op.inner, acc, flux, V.eq_2, H.AL_V, U]
  | cons a w ih =>
    --> a : Bool;  w : List Bool
    --> ih : (fun i => M.inner (fun x => ψ.V x i) w) = ψ.acc (fun x => ψ.residual M X *ᵥ ψ.U1 x) w + ψ.flux M X w
    --> ⊢ (fun i => M.inner (fun x => ψ.V x i) (a :: w)) = ψ.acc (fun x => ψ.residual M X *ᵥ ψ.U1 x) (a :: w) + ψ.flux M X (a :: w)
    ext i
    --> i : ι  ⊢ M.inner (fun x => ψ.V x i) (a :: w) = (… + ψ.flux M X (a :: w)) i
    have : M.inner (fun u => ψ.V (a :: u) i) w = (ψ.AL a *ᵥ fun i => M.inner (ψ.V · i) w) i := inner_dot _ _ _
    rw [Op.inner, this, ih, acc, Pi.add_apply, Pi.add_apply, mulVec.eq_1 (ψ.residual M X)]
    --> ⊢ M.bond (fun x => ψ.V x i) a w + (ψ.AL a *ᵥ (ψ.acc (fun x => ψ.residual M X *ᵥ ψ.U1 x) w + ψ.flux M X w)) i = (fun j => ψ.residual M X (some (a, i)) j) ⬝ᵥ ψ.U1 w + (ψ.AL a *ᵥ ψ.acc (fun x => ψ.residual M X *ᵥ ψ.U1 x) w) i + ψ.flux M X (a :: w) i
    cases w <;> simp only [dot_U1_nil, dot_U1_cons, residual, of_apply, ← mulVec.eq_1, Op.bond, V.eq_2, H.AL_V] <;>
      simp [flux, U, V, add_mulVec, sub_mulVec, smul_mulVec, mulVec_add, mulVec_smul] <;> ring

theorem res_eq : M.res ψ.fn = ψ.glue (ψ.residual M X *ᵥ ψ.U1 ·) := by
  ext w
  --> w : Word  ⊢ M.res ψ.fn w = ψ.glue (fun x => ψ.residual M X *ᵥ ψ.U1 x) w
  have e (w) : ψ.α ⬝ᵥ ψ.V w = ψ.a ⬝ᵥ ψ.U w := by simp [H.V_eq, dotProduct, α, ← mul_assoc, (H.s_pos _).ne']
  unfold fn
  --> ⊢ M.res (fun w => ψ.α ⬝ᵥ ψ.V w) w = ψ.glue (fun x => ψ.residual M X *ᵥ ψ.U1 x) w
  rw [Op.res, Op.app, inner_dot, H.inner_V (X := X), glue, mulVec.eq_1 (ψ.residual M X)]
  --> ⊢ (∑ b, M.L.d b * ψ.α ⬝ᵥ ψ.V (b :: w) + M.head (fun w => ψ.α ⬝ᵥ ψ.V w) w + ψ.α ⬝ᵥ (ψ.acc (fun x => ψ.residual M X *ᵥ ψ.U1 x) w + ψ.flux M X w) + if w = [] then 24 else 0) = (fun j => ψ.residual M X none j) ⬝ᵥ ψ.U1 w + ψ.α ⬝ᵥ ψ.acc (fun x => ψ.residual M X *ᵥ ψ.U1 x) w
  rcases w with _ | ⟨a, w⟩
  --> ⊢ (∑ b, M.L.d b * ψ.α ⬝ᵥ ψ.V [b] + M.head (fun w => ψ.α ⬝ᵥ ψ.V w) [] + ψ.α ⬝ᵥ (ψ.acc (fun x => ψ.residual M X *ᵥ ψ.U1 x) [] + ψ.flux M X []) + if [] = [] then 24 else 0) = (fun j => ψ.residual M X none j) ⬝ᵥ ψ.U1 [] + ψ.α ⬝ᵥ ψ.acc (fun x => ψ.residual M X *ᵥ ψ.U1 x) []
  · simp only [dot_U1_nil, residual, of_apply, Op.head, V.eq_2, H.AL_V]
    simp [flux, U, V]; ring
  --> a : Bool;  w : List Bool
  --> ⊢ (∑ b, M.L.d b * ψ.α ⬝ᵥ ψ.V (b :: a :: w) + M.head (fun w => ψ.α ⬝ᵥ ψ.V w) (a :: w) + ψ.α ⬝ᵥ (ψ.acc (fun x => ψ.residual M X *ᵥ ψ.U1 x) (a :: w) + ψ.flux M X (a :: w)) + if a :: w = [] then 24 else 0) = (fun j => ψ.residual M X none j) ⬝ᵥ ψ.U1 (a :: w) + ψ.α ⬝ᵥ ψ.acc (fun x => ψ.residual M X *ᵥ ψ.U1 x) (a :: w)
  · simp only [dot_U1_cons, residual, of_apply, Op.head, V.eq_2, H.AL_V, e]
    change _ = (_ + _) ⬝ᵥ _ + _
    simp [flux, ← dotProduct_mulVec, add_mulVec, smul_mulVec]; ring

/-! ### The vectors of the suffixes -/

theorem sqLe_U1 (z : Ext ι → ℝ) : SqLe (z ⬝ᵥ ψ.U1 ·) (∑ I, z I ^ 2) := fun n => by
  --> ⊢ ∑ w ∈ upTo n, (fun x => z ⬝ᵥ ψ.U1 x) w ^ 2 ≤ ∑ I, z I ^ 2
  induction n generalizing z with
  --> ⊢ ∑ w ∈ upTo 0, (fun x => z ⬝ᵥ ψ.U1 x) w ^ 2 ≤ ∑ I, z I ^ 2
  | zero => simp [dot_U1_nil]; /-> ⊢ 0 ≤ ∑ i, z (some i) ^ 2 -/ positivity
  | succ n ih =>
    --> ih : ∀ (z : Ext ι → ℝ), ∑ w ∈ upTo n, (fun x => z ⬝ᵥ ψ.U1 x) w ^ 2 ≤ ∑ I, z I ^ 2
    --> ⊢ ∑ w ∈ upTo (n + 1), (fun x => z ⬝ᵥ ψ.U1 x) w ^ 2 ≤ ∑ I, z I ^ 2
    simp only [sum_upTo_succ, sum_ext, dot_U1_nil, dot_U1_cons, ← wide_U1, dotProduct_mulVec]
    --> ⊢ z none ^ 2 + ∑ x, ∑ x_1 ∈ upTo n, ((fun i => z (some (x, i))) ᵥ* ψ.wide ⬝ᵥ ψ.U1 x_1) ^ 2 ≤ z none ^ 2 + ∑ x, ∑ i, z (some (x, i)) ^ 2
    gcongr _ + ∑ a, ?_
    --> a : Bool;  a✝ : a ∈ univ
    --> ⊢ ∑ x ∈ upTo n, ((fun i => z (some (a, i))) ᵥ* ψ.wide ⬝ᵥ ψ.U1 x) ^ 2 ≤ ∑ i, z (some (a, i)) ^ 2
    exact (ih _).trans (H.right _)

theorem sqLe_U (z : ι → ℝ) : SqLe (z ⬝ᵥ ψ.U ·) (∑ i, z i ^ 2) := by
  simpa only [← wide_U1, dotProduct_mulVec] using (H.sqLe_U1 _).mono (H.right z)

theorem sqLe_V (i : ι) : SqLe (ψ.V · i) (ψ.s i ^ 2) := by
  simpa [H.V_eq, Pi.single_apply] using H.sqLe_U (Pi.single i (ψ.s i))

/-! ### Sums over prefixes -/

theorem left_le (z : ι → ℝ) : (ψ.α ⬝ᵥ z) ^ 2 + ∑ a, ∑ i, (ψ.AL a *ᵥ z) i ^ 2 ≤ ∑ i, (1 - η i) * z i ^ 2 :=
  (sum_ext _).ge.trans (H.left z)

theorem slack_le (z : ι → ℝ) : ∑ i, (1 - η i) * z i ^ 2 ≤ ∑ i, z i ^ 2 :=
  sum_le_sum fun i _ => mul_le_of_le_one_left (sq_nonneg _) (sub_le_self _ (H.η_pos i).le)

theorem sqLe_fn : SqLe ψ.fn (∑ i, ψ.b i ^ 2) := fun n => by
  --> ⊢ ∑ w ∈ upTo n, ψ.fn w ^ 2 ≤ ∑ i, ψ.b i ^ 2
  simpa [V] using sum_le_of_step (r := (ψ.fn · ^ 2)) (c := 0) (fun w => ∑ i, ψ.V w i ^ 2) (fun _ => by positivity)
    (fun w => (H.left_le _).trans (by simpa using H.slack_le (ψ.V w))) n

theorem left_add (y : Ext ι → ℝ) (z : ι → ℝ) {μ : ι → ℝ} (hμ : ∀ i, 0 < μ i) :
    (y none + ψ.α ⬝ᵥ z) ^ 2 + ∑ a, ∑ i, (y (some (a, i)) + (ψ.AL a *ᵥ z) i) ^ 2 + ∑ i, (η i - μ i) * z i ^ 2
      ≤ ∑ i, z i ^ 2 + (∑ I, y I ^ 2 + ∑ i, (ψ.tallᵀ *ᵥ y) i ^ 2 / μ i) := by
  have e : ∑ I, y I * (ψ.tall *ᵥ z) I = ∑ i, (ψ.tallᵀ *ᵥ y) i * z i :=
    mulVec_transpose ψ.tall y ▸ dotProduct_mulVec _ _ _
  have k (t : ι → ℝ) : ∑ i, ((1 - η i) * z i ^ 2 + 2 * (t i * z i) + (η i - μ i) * z i ^ 2)
      ≤ ∑ i, (z i ^ 2 + t i ^ 2 / μ i) := sum_le_sum fun i _ => by
    --> t : ι → ℝ;  i : ι;  x✝ : i ∈ univ
    --> ⊢ (1 - η i) * z i ^ 2 + 2 * (t i * z i) + (η i - μ i) * z i ^ 2 ≤ z i ^ 2 + t i ^ 2 / μ i
    have := hμ i
    --> this : 0 < μ i
    field_simp
    --> ⊢ z i * μ i * ((1 - η i) * z i + 2 * t i + z i * (η i - μ i)) ≤ z i ^ 2 * μ i + t i ^ 2
    linarith [sq_nonneg (t i - μ i * z i)]
  have l : ∑ I, (y I + (ψ.tall *ᵥ z) I) ^ 2 =
    (y none + ψ.α ⬝ᵥ z) ^ 2 + ∑ a, ∑ i, (y (some (a, i)) + (ψ.AL a *ᵥ z) i) ^ 2 := sum_ext _
  rw [← l]
  --> ⊢ ∑ I, (y I + (ψ.tall *ᵥ z) I) ^ 2 + ∑ i, (η i - μ i) * z i ^ 2 ≤ …
  simp only [add_sq, sum_add_distrib, mul_assoc, ← Finset.mul_sum] at k ⊢
  --> k : ∀ (t : ι → ℝ), ∑ x, (1 - η x) * z x ^ 2 + 2 * ∑ i, t i * z i + ∑ x, (η x - μ x) * z x ^ 2 ≤ ∑ x, z x ^ 2 + ∑ x, t x ^ 2 / μ x
  --> ⊢ ∑ x, y x ^ 2 + 2 * ∑ i, y i * (ψ.tall *ᵥ z) i + ∑ x, (ψ.tall *ᵥ z) x ^ 2 + ∑ i, (η i - μ i) * z i ^ 2 ≤ …
  linarith [H.left z, k (ψ.tallᵀ *ᵥ y)]

theorem sum_glue_le (y : Word → Ext ι → ℝ) (n : ℕ) :
    ∑ w ∈ upTo n, ψ.glue y w ^ 2 ≤ ∑ w ∈ upTo n, (∑ I, y w I ^ 2 + ∑ i, (ψ.tallᵀ *ᵥ y w) i ^ 2 / η i) := by
  have := sum_le_of_step (r := (ψ.glue y · ^ 2)) (fun w => ∑ i, ψ.acc y w i ^ 2) (fun _ => by positivity)
    (fun w => le_of_eq_of_le (by simp [glue, acc]) (H.left_add (y w) (ψ.acc y w) H.η_pos)) n
  --> this : ∑ w ∈ upTo n, ψ.glue y w ^ 2 ≤ ∑ i, ψ.acc y [] i ^ 2 + ∑ w ∈ upTo n, (∑ I, y w I ^ 2 + ∑ i, (ψ.tallᵀ *ᵥ y w) i ^ 2 / η i)
  simpa [acc] using this

/-- Theorem N. -/
theorem sqLe_glue (R : Matrix (Ext ι) (Ext ι) ℝ) :
    SqLe (ψ.glue (R *ᵥ ψ.U1 ·)) (frob R + ∑ i, ∑ J, (ψ.tallᵀ * R) i J ^ 2 / η i) := fun n => by
  --> ⊢ ∑ w ∈ upTo n, ψ.glue (fun x => R *ᵥ ψ.U1 x) w ^ 2 ≤ frob R + ∑ i, ∑ J, (ψ.tallᵀ * R) i J ^ 2 / η i
  grw [H.sum_glue_le]
  --> ⊢ ∑ w ∈ upTo n, (∑ I, (R *ᵥ ψ.U1 w) I ^ 2 + ∑ i, (ψ.tallᵀ *ᵥ R *ᵥ ψ.U1 w) i ^ 2 / η i) ≤ …
  simp only [sum_add_distrib, sum_comm (s := upTo n), mulVec_mulVec, ← sum_div, frob]
  --> ⊢ ∑ y, ∑ x ∈ upTo n, (R *ᵥ ψ.U1 x) y ^ 2 + ∑ x, (∑ i ∈ upTo n, ((ψ.tallᵀ * R) *ᵥ ψ.U1 i) x ^ 2) / η x ≤ ∑ i, ∑ j, R i j ^ 2 + ∑ x, (∑ i, (ψ.tallᵀ * R) x i ^ 2) / η x
  gcongr ∑ I, ?_ + ∑ i, ?_ / _
  --> I : Ext ι;  a✝ : I ∈ univ  ⊢ ∑ x ∈ upTo n, (R *ᵥ ψ.U1 x) I ^ 2 ≤ ∑ j, R I j ^ 2
  exacts [H.sqLe_U1 _ n, (H.η_pos _).le, H.sqLe_U1 _ n]

theorem sqLe_res (M : Op) (X : Bool → Matrix ι ι ℝ) : SqLe (M.res ψ.fn) (ψ.normBound M X η) :=
  H.res_eq ▸ H.sqLe_glue _

theorem sq_of_step {z : Word → ι → ℝ} (y : Word → Ext ι → ℝ) (hy : ∀ I, Sq (y · I))
    (h : ∀ a w i, z (a :: w) i = y w (some (a, i)) + (ψ.AL a *ᵥ z w) i) (i : ι) : Sq (z · i) := by
  have p (i) := half_pos (H.η_pos i)
  --> p : ∀ (i : ι), 0 < η i / 2
  have s : Summable fun w => ∑ I, y w I ^ 2 + ∑ i, (ψ.tallᵀ *ᵥ y w) i ^ 2 / (η i / 2) :=
    .add (summable_sum fun I _ => hy I) (summable_sum fun i _ => .div_const (Sq.sum fun I => (hy I).const_mul _) _)
  obtain ⟨c, hc⟩ := (s.hasSum.comp tendsto_upTo).bddAbove_range
  --> c : ℝ
  --> hc : c ∈ upperBounds (Set.range ((fun s => ∑ b ∈ s, (fun w => ∑ I, y w I ^ 2 + ∑ i, (ψ.tallᵀ *ᵥ y w) i ^ 2 / (η i / 2)) b) ∘ upTo))
  refine SqLe.sq (a := (∑ i, z [] i ^ 2 + c) / (η i / 2)) fun n => ?_
  --> n : ℕ  ⊢ ∑ w ∈ upTo n, z w i ^ 2 ≤ (∑ i, z [] i ^ 2 + c) / (η i / 2)
  rw [le_div_iff₀' (p i), Finset.mul_sum]
  --> ⊢ ∑ i_1 ∈ upTo n, η i / 2 * z i_1 i ^ 2 ≤ ∑ i, z [] i ^ 2 + c
  refine (sum_le_of_step (fun w => ∑ i, z w i ^ 2) (fun _ => by positivity)
    (fun w => le_trans ?_ (H.left_add (y w) (z w) p)) n).trans (add_le_add le_rfl (hc ⟨n, rfl⟩))
  --> w : Word
  --> ⊢ η i / 2 * z w i ^ 2 + ∑ a, ∑ i, z (a :: w) i ^ 2 ≤ (y w none + ψ.α ⬝ᵥ z w) ^ 2 + ∑ a, ∑ i, (y w (some (a, i)) + (ψ.AL a *ᵥ z w) i) ^ 2 + ∑ i, (η i - η i / 2) * z w i ^ 2
  simp only [h, sub_half]
  --> ⊢ η i / 2 * z w i ^ 2 + ∑ x, ∑ x_1, (y w (some (x, x_1)) + (ψ.AL x *ᵥ z w) x_1) ^ 2 ≤ (y w none + ψ.α ⬝ᵥ z w) ^ 2 + ∑ x, ∑ x_1, (y w (some (x, x_1)) + (ψ.AL x *ᵥ z w) x_1) ^ 2 + ∑ x, η x / 2 * z w x ^ 2
  linarith [single_le_sum (fun i _ => mul_nonneg (p i).le (sq_nonneg (z w i))) (mem_univ i),
    sq_nonneg (y w none + ψ.α ⬝ᵥ z w)]

end Contracts

/-! ### Truncation -/

variable (f : κ ↪ ι)

theorem sum_split (g : ι → ℝ → ℝ) (z : κ → ℝ) :
    ∑ i, g i (Function.extend f z 0 i) = ∑ k, g (f k) (z k) + ∑ i ∈ (univ.map f)ᶜ, g i 0 := by
  rw [← sum_add_sum_compl (univ.map f), sum_map]
  --> ⊢ ∑ x, g (f x) (Function.extend (⇑f) z 0 (f x)) + ∑ i ∈ (Finset.map f univ)ᶜ, g i (Function.extend (⇑f) z 0 i) = …
  congr! 3 with k _ i hi
  --> k : κ;  a✝ : k ∈ univ  ⊢ Function.extend (⇑f) z 0 (f k) = z k
  exacts [f.injective.extend_apply .., Function.extend_apply' _ _ _ (by simpa using hi)]

theorem dot_extend (l : ι → ℝ) (z : κ → ℝ) : l ⬝ᵥ Function.extend f z 0 = l ∘ f ⬝ᵥ z := by
  simpa [dotProduct] using sum_split f (l · * ·) z

theorem sum_sq_comp_le (z : ι → ℝ) : ∑ k, z (f k) ^ 2 ≤ ∑ i, z i ^ 2 :=
  (sum_map univ f (z · ^ 2)).ge.trans (sum_le_univ_sum_of_nonneg fun _ => sq_nonneg _)

theorem cut_α (z : κ → ℝ) : (ψ.cut f).α ⬝ᵥ z = ψ.α ⬝ᵥ Function.extend f z 0 := (dot_extend f ψ.α z).symm

theorem cut_AL (a : Bool) (z : κ → ℝ) (k : κ) :
    ((ψ.cut f).AL a *ᵥ z) k = (ψ.AL a *ᵥ Function.extend f z 0) (f k) := by
  simp [mulVec, dot_extend, AL, cut, Function.comp_def]

theorem Contracts.cut (H : ψ.Contracts η) : (ψ.cut f).Contracts (η ∘ f) := by
  have k {x : Ext κ → ℝ} {y : Ext ι → ℝ} (h : ∀ I, x I = y (I.map (Prod.map id f))) : ∑ I, x I ^ 2 ≤ ∑ I, y I ^ 2 :=
    funext h ▸ sum_sq_comp_le (.optionMap (.prodMap (.refl Bool) f)) y
  refine ⟨fun _ => H.s_pos _, fun _ => H.η_pos _, fun z => (k ?_).trans ((H.left (Function.extend f z 0)).trans_eq ?_),
    fun z => (k ?_).trans ((H.right (Function.extend f z 0)).trans_eq ?_)⟩
  --> z : κ → ℝ
  --> ⊢ ∀ (I : Ext κ), ((ψ.cut ⇑f).tall *ᵥ z) I = (ψ.tall *ᵥ Function.extend (⇑f) z 0) (Option.map (Prod.map id ⇑f) I)
  · rintro (_ | ⟨a, k⟩)
    --> ⊢ ((ψ.cut ⇑f).tall *ᵥ z) none = (ψ.tall *ᵥ Function.extend (⇑f) z 0) (Option.map (Prod.map id ⇑f) none)
    exacts [cut_α f z, cut_AL f a z k]
  --> z : κ → ℝ  ⊢ ∑ i, (1 - η i) * Function.extend (⇑f) z 0 i ^ 2 = ∑ i, (1 - (η ∘ ⇑f) i) * z i ^ 2
  · rw [sum_split f fun i t => (1 - η i) * t ^ 2]; /-> ⊢ ∑ k, (1 - η (f k)) * z k ^ 2 + ∑ i ∈ (Finset.map f univ)ᶜ, (1 - η i) * 0 ^ 2 = ∑ i, (1 - (η ∘ ⇑f) i) * z i ^ 2 -/ simp
  --> z : κ → ℝ
  --> ⊢ ∀ (I : Ext κ), (z ᵥ* (ψ.cut ⇑f).wide) I = (Function.extend (⇑f) z 0 ᵥ* ψ.wide) (Option.map (Prod.map id ⇑f) I)
  · simp only [← mulVec_transpose, mulVec, dot_extend]
    --> ⊢ ∀ (I : Ext κ), (fun j => (ψ.cut ⇑f).wideᵀ I j) ⬝ᵥ z = (fun j => ψ.wideᵀ (Option.map (Prod.map id ⇑f) I) j) ∘ ⇑f ⬝ᵥ z
    rintro (_ | ⟨a, k⟩) <;> simp [wide, Mps.cut, β, AR, Function.comp_def]
  --> z : κ → ℝ  ⊢ ∑ i, Function.extend (⇑f) z 0 i ^ 2 = ∑ i, z i ^ 2
  · rw [sum_split f fun _ t => t ^ 2]; /-> ⊢ ∑ k, z k ^ 2 + ∑ i ∈ (Finset.map f univ)ᶜ, 0 ^ 2 = ∑ i, z i ^ 2 -/ simp

/-- Theorem C. -/
theorem Contracts.sqLe_sub_cut (H : ψ.Contracts η) :
    SqLe (ψ.fn - (ψ.cut f).fn) (∑ i ∈ (univ.map f)ᶜ, ψ.s i ^ 2) := fun n => by
  --> ⊢ ∑ w ∈ upTo n, (ψ.fn - (ψ.cut ⇑f).fn) w ^ 2 ≤ ∑ i ∈ (Finset.map f univ)ᶜ, ψ.s i ^ 2
  refine (sum_le_of_step (c := fun w => ∑ i ∈ (univ.map f)ᶜ, (ψ.V w i - 0) ^ 2)
    (fun w => ∑ k, (ψ.V w (f k) - (ψ.cut f).V w k) ^ 2) (fun _ => by positivity) (fun w => ?_) n).trans ?_
  --> w : Word
  --> ⊢ (ψ.fn - (ψ.cut ⇑f).fn) w ^ 2 + ∑ a, ∑ k, (ψ.V (a :: w) (f k) - (ψ.cut ⇑f).V (a :: w) k) ^ 2 ≤ ∑ k, (ψ.V w (f k) - (ψ.cut ⇑f).V w k) ^ 2 + ∑ i ∈ (Finset.map f univ)ᶜ, (ψ.V w i - 0) ^ 2
  · rw [← sum_split f fun i t => (ψ.V w i - t) ^ 2]
    --> ⊢ … ≤ ∑ i, (ψ.V w i - Function.extend (⇑f) ((ψ.cut ⇑f).V w) 0 i) ^ 2
    refine le_trans ?_ ((H.left_le (ψ.V w - Function.extend f ((ψ.cut f).V w) 0)).trans (H.slack_le _))
    --> ⊢ … ≤ (ψ.α ⬝ᵥ (ψ.V w - Function.extend (⇑f) ((ψ.cut ⇑f).V w) 0)) ^ 2 + ∑ a, ∑ i, (ψ.AL a *ᵥ (ψ.V w - Function.extend (⇑f) ((ψ.cut ⇑f).V w) 0)) i ^ 2
    simp only [Pi.sub_apply, fn, V, cut_α, cut_AL, dotProduct_sub, mulVec_sub]
    --> ⊢ (ψ.α ⬝ᵥ ψ.V w - ψ.α ⬝ᵥ …) ^ 2 + ∑ x, ∑ x_1, ((ψ.AL x *ᵥ ψ.V w) (f x_1) - (ψ.AL x *ᵥ …) (f x_1)) ^ 2 ≤ (ψ.α ⬝ᵥ ψ.V w - ψ.α ⬝ᵥ Function.extend (⇑f) ((ψ.cut ⇑f).V w) 0) ^ 2 + ∑ x, ∑ x_1, ((ψ.AL x *ᵥ ψ.V w) x_1 - (ψ.AL x *ᵥ Function.extend (⇑f) ((ψ.cut ⇑f).V w) 0) x_1) ^ 2
    gcongr _ + ∑ a, ?_ with a
    --> a : Bool;  a✝ : a ∈ univ
    --> ⊢ ∑ x, ((ψ.AL a *ᵥ ψ.V w) (f x) - (ψ.AL a *ᵥ …) (f x)) ^ 2 ≤ ∑ x, ((ψ.AL a *ᵥ ψ.V w) x - (ψ.AL a *ᵥ …) x) ^ 2
    exact sum_sq_comp_le f (ψ.AL a *ᵥ _ - ψ.AL a *ᵥ _)
  --> ⊢ ∑ k, (ψ.V [] (f k) - (ψ.cut ⇑f).V [] k) ^ 2 + ∑ w ∈ upTo n, ∑ i ∈ (Finset.map f univ)ᶜ, (ψ.V w i - 0) ^ 2 ≤ …
  · rw [sum_comm]
    --> ⊢ … + ∑ y ∈ (Finset.map f univ)ᶜ, ∑ x ∈ upTo n, (ψ.V x y - 0) ^ 2 ≤ …
    simpa [V, Mps.cut] using sum_le_sum fun i _ => H.sqLe_V i n

end Mps

end Fock
end

section -- Mps.Energy
/-! The estimate of the speed in terms of the exact cross Gramian `W` of an automaton. -/

namespace Fock.Mps

open Finset Matrix

variable {ι : Type} [Fintype ι] [DecidableEq ι] (ψ : Mps ι) (d : Bool → ℝ)

/-- The vector of the prefix `w.reverse`. -/
noncomputable def row : Word → ι → ℝ
  | [] => ψ.α
  | a :: w => row w ᵥ* ψ.AL a

/-- `K i j` is the pairing of `Y · i` with entry `j` of the vector of a prefix. -/
def Cross (Y : Word → ι → ℝ) (K : Matrix ι ι ℝ) : Prop := HasSum (fun w => wt d w • vecMulVec (Y w) (ψ.row w)) K

variable {ψ d} {M : Op} {η : ι → ℝ} {Y Y' : Word → ι → ℝ} {K K' W : Matrix ι ι ℝ}

theorem row_dot_V (u v : Word) : ψ.row u ⬝ᵥ ψ.V v = ψ.fn (u.reverse ++ v) := by
  induction u generalizing v with
  --> ⊢ ψ.row [] ⬝ᵥ ψ.V v = ψ.fn ([].reverse ++ v)
  | nil => rfl
  --> a : Bool;  u : List Bool;  ih : ∀ (v : Word), ψ.row u ⬝ᵥ ψ.V v = ψ.fn (u.reverse ++ v)
  --> ⊢ ψ.row (a :: u) ⬝ᵥ ψ.V v = ψ.fn ((a :: u).reverse ++ v)
  | cons a u ih => simpa [row, V, dotProduct_mulVec] using ih (a :: v)

theorem Contracts.sqLe_row (H : ψ.Contracts η) (z : ι → ℝ) : SqLe (ψ.row · ⬝ᵥ z) (∑ i, z i ^ 2) := fun n => by
  --> ⊢ ∑ w ∈ upTo n, (fun x => ψ.row x ⬝ᵥ z) w ^ 2 ≤ ∑ i, z i ^ 2
  induction n generalizing z with
  --> ⊢ ∑ w ∈ upTo 0, (fun x => ψ.row x ⬝ᵥ z) w ^ 2 ≤ ∑ i, z i ^ 2
  | zero => grw [← H.slack_le z, ← H.left_le]; simp [row]; /-> ⊢ 0 ≤ ∑ i, (ψ.AL true *ᵥ z) i ^ 2 + ∑ i, (ψ.AL false *ᵥ z) i ^ 2 -/ positivity
  | succ n ih =>
    --> ih : ∀ (z : ι → ℝ), ∑ w ∈ upTo n, (fun x => ψ.row x ⬝ᵥ z) w ^ 2 ≤ ∑ i, z i ^ 2
    --> ⊢ ∑ w ∈ upTo (n + 1), (fun x => ψ.row x ⬝ᵥ z) w ^ 2 ≤ ∑ i, z i ^ 2
    grw [← H.slack_le z, ← H.left_le]
    --> ⊢ ∑ w ∈ upTo (n + 1), (fun x => ψ.row x ⬝ᵥ z) w ^ 2 ≤ (ψ.α ⬝ᵥ z) ^ 2 + ∑ a, ∑ i, (ψ.AL a *ᵥ z) i ^ 2
    simp only [sum_upTo_succ, row, ← dotProduct_mulVec]
    --> ⊢ (ψ.α ⬝ᵥ z) ^ 2 + ∑ x, ∑ x_1 ∈ upTo n, (ψ.row x_1 ⬝ᵥ ψ.AL x *ᵥ z) ^ 2 ≤ …
    gcongr _ + ∑ a, ?_
    --> a : Bool;  a✝ : a ∈ univ  ⊢ ∑ x ∈ upTo n, (ψ.row x ⬝ᵥ ψ.AL a *ᵥ z) ^ 2 ≤ ∑ i, (ψ.AL a *ᵥ z) i ^ 2
    exact ih _

theorem Contracts.exists_cross (H : ψ.Contracts η) (hd : ∀ a, |d a| ≤ 1) (h : ∀ i, Sq (Y · i)) :
    ∃ K, ψ.Cross d Y K := Pi.summable.2 fun i => Pi.summable.2 fun j =>
  (hasSum_pair hd ((H.sqLe_row (Pi.single j 1)).sq.comp List.reverse_injective) (h i)).summable.congr fun w => by
    --> ⊢ wt d w * (ψ.row (List.reverse w).reverse ⬝ᵥ Pi.single j 1 * Y w i) = (wt d w • vecMulVec (Y w) (ψ.row w)) i j
    simp [vecMulVec_apply, mul_comm]

namespace Cross

theorem unique (h : ψ.Cross d Y K) (h' : ψ.Cross d Y K') : K = K' := HasSum.unique h h'

theorem add (h : ψ.Cross d Y K) (h' : ψ.Cross d Y' K') : ψ.Cross d (fun w => Y w + Y' w) (K + K') := by
  simpa [Cross, add_vecMulVec] using HasSum.add h h'

theorem smul (h : ψ.Cross d Y K) (c : ℝ) : ψ.Cross d (fun w => c • Y w) (c • K) := by
  simpa [Cross, smul_comm c] using HasSum.const_smul c h

theorem mul (h : ψ.Cross d Y K) (A : Matrix ι ι ℝ) : ψ.Cross d (fun w => A *ᵥ Y w) (A * K) := by
  simpa [Cross, mul_vecMulVec] using HasSum.mul_left A h

theorem sum {Y : Bool → Word → ι → ℝ} {K : Bool → Matrix ι ι ℝ} (h : ∀ a, ψ.Cross d (Y a) (K a)) :
    ψ.Cross d (fun w => ∑ a, Y a w) (∑ a, K a) := by
  simpa using (h true).add (h false)

theorem of_cons {Z : Bool → Word → ι → ℝ} {K : Bool → Matrix ι ι ℝ} (h : ∀ a, ψ.Cross d (Z a) (K a)) (z : ι → ℝ)
    (e : Y [] = z ∧ ∀ a w, Y (a :: w) = Z a w) : ψ.Cross d Y (vecMulVec z ψ.α + ∑ a, d a • (K a * ψ.AL a)) := by
  rw [← e.1, ← one_smul ℝ (vecMulVec _ _)]
  --> ⊢ ψ.Cross d Y (1 • vecMulVec (Y []) ψ.α + ∑ a, d a • (K a * ψ.AL a))
  refine hasSum_word (f := fun w => wt d w • vecMulVec (Y w) (ψ.row w)) fun a => ?_
  --> a : Bool
  --> ⊢ HasSum (fun w => wt d (a :: w) • vecMulVec (Y (a :: w)) (ψ.row (a :: w))) (d a • (K a * ψ.AL a))
  simpa [e.2, row, vecMulVec_mul, mul_smul] using (HasSum.mul_right (ψ.AL a) (h a)).const_smul (d a)

theorem pair_eq (h : ψ.Cross d Y K) (l : ι → ℝ) : pair d ψ.fn (l ⬝ᵥ Y ·) = l ⬝ᵥ K *ᵥ ψ.b := by
  let F : Matrix ι ι ℝ →+ ℝ := .mk' (fun K => l ⬝ᵥ K *ᵥ ψ.b) (by simp [add_mulVec])
  refine (tsum_congr fun w => ?_).trans (HasSum.map h F (by simp only [F, AddMonoidHom.mk'_apply]; fun_prop)).tsum_eq
  --> w : Word
  --> ⊢ wt d w * (ψ.fn (List.reverse w) * (fun x => l ⬝ᵥ Y x) w) = (⇑F ∘ fun w => wt d w • vecMulVec (Y w) (ψ.row w)) w
  simp [F, smul_mulVec, vecMulVec_mulVec, show ψ.row w ⬝ᵥ ψ.b = _ from row_dot_V w []]

end Cross

omit [DecidableEq ι] in
theorem trace_stein {A : Bool → Matrix ι ι ℝ} {E F : Matrix ι ι ℝ} (hW : W = E + ∑ a, d a • (A a * W * A a))
    (hK : K = F + ∑ a, d a • (A a * K * A a)) : trace (E * K) = trace (F * W) := by
  rw [eq_sub_of_add_eq hW.symm, eq_sub_of_add_eq hK.symm]
  --> ⊢ ((W - ∑ a, d a • (A a * W * A a)) * K).trace = ((K - ∑ a, d a • (A a * K * A a)) * W).trace
  simp only [sub_mul, sum_mul, smul_mul, trace_sub, trace_sum, trace_smul, trace_mul_comm W K]
  --> ⊢ (K * W).trace - ∑ x, d x • (A x * W * A x * K).trace = (K * W).trace - ∑ x, d x • (A x * K * A x * W).trace
  congr! 3 with a
  --> a : Bool;  a✝ : a ∈ univ  ⊢ (A a * W * A a * K).trace = (A a * K * A a * W).trace
  rw [Matrix.mul_assoc, trace_mul_comm, ← Matrix.mul_assoc]

omit [DecidableEq ι] in
theorem trace_vecMulVec_mul (u v : ι → ℝ) (K : Matrix ι ι ℝ) : trace (vecMulVec u v * K) = v ⬝ᵥ K *ᵥ u := by
  rw [trace_mul_comm, mul_vecMulVec, trace_vecMulVec, dotProduct_comm]

theorem Contracts.exists_exact (H : ψ.Contracts η) (S : SelfDual M d) :
    ∃ W, W = vecMulVec ψ.b ψ.α + ∑ a, d a • (ψ.AL a * W * ψ.AL a) ∧
      ∀ Γ, M.estimate d ψ.fn = ψ.speed M d ⟨W, Γ, fun x u => ψ.AL x * W * ψ.AL u⟩ := by
  have sq (i) := (H.sqLe_V i).sq
  --> sq : ∀ (i : ι), Sq fun x => ψ.V x i
  have step (a w i) : M.inner (ψ.V · i) (a :: w) =
    M.bond (ψ.V · i) a w + (ψ.AL a *ᵥ fun i => M.inner (ψ.V · i) w) i := by rw [Op.inner, mulVec, ← inner_dot]; /-> ⊢ M.bond (fun x => ψ.V x i) a w + M.inner (fun u => ψ.V (a :: u) i) w = M.bond (fun x => ψ.V x i) a w + M.inner (fun u => (fun j => ψ.AL a i j) ⬝ᵥ ψ.V u) w -/ rfl
  obtain ⟨W, hW⟩ := H.exists_cross S.le_one sq
  --> W : Matrix ι ι ℝ;  hW : ψ.Cross d ψ.V W
  obtain ⟨K, hK⟩ := H.exists_cross S.le_one <| H.sq_of_step (z := fun w i => M.inner (ψ.V · i) w)
    (fun w I => I.elim 0 fun p => M.bond (ψ.V · p.2) p.1 w) (by
      --> ⊢ ∀ (I : Ext ι), Sq fun x => Option.elim I 0 fun p => M.bond (fun x => ψ.V x p.2) p.1 x
      rintro (_ | ⟨a, i⟩)
      --> ⊢ Sq fun x => none.elim 0 fun p => M.bond (fun x => ψ.V x p.2) p.1 x
      · simp [Sq]
      --> a : Bool;  i : ι  ⊢ Sq fun x => (some (a, i)).elim 0 fun p => M.bond (fun x => ψ.V x p.2) p.1 x
      refine .of_cons fun b => ?_
      --> b : Bool  ⊢ Sq fun w => (some (a, i)).elim 0 fun p => M.bond (fun x => ψ.V x p.2) p.1 (b :: w)
      simp only [Option.elim, Op.bond]
      --> ⊢ Sq fun w => ∑ x, ∑ x_1, M.h a b x x_1 * ψ.V (x :: x_1 :: w) i
      exact .sum fun u => .sum fun v => (((sq i).comp List.cons_injective).comp List.cons_injective).const_mul _) step
  --> K : Matrix ι ι ℝ;  hK : ψ.Cross d (fun x i => M.inner (fun x => ψ.V x i) x) K
  have eW := hW.unique (Cross.of_cons (fun a => hW.mul (ψ.AL a)) ψ.b ⟨rfl, fun _ _ => rfl⟩)
  --> eW : W = vecMulVec ψ.b ψ.α + ∑ a, d a • (ψ.AL a * W * ψ.AL a)
  have bond (a) := Cross.of_cons (Y := fun w i => M.bond (ψ.V · i) a w)
    (fun b => Cross.sum fun u => Cross.sum fun v => ((hW.mul (ψ.AL v)).mul (ψ.AL u)).smul (M.h a b u v))
    (M.R.c a • ψ.b + ∑ u, M.R.m a u • ψ.AL u *ᵥ ψ.b) (by simp [funext_iff, Op.bond, V])
  --> bond : ∀ (a : Bool), ψ.Cross d (fun w i => M.bond (fun x => ψ.V x i) a w) (vecMulVec (M.R.c a • ψ.b + ∑ u, M.R.m a u • ψ.AL u *ᵥ ψ.b) ψ.α + ∑ a_1, d a_1 • ((∑ a_2, ∑ a_3, M.h a a_1 a_2 a_3 • (ψ.AL a_2 * (ψ.AL a_3 * W))) * ψ.AL a_1))
  have head := Cross.of_cons (Y := fun w i => M.head (ψ.V · i) w)
    (fun a => (hW.smul (M.L.c a)).add (Cross.sum fun u => (hW.mul (ψ.AL u)).smul (M.L.m a u))) (M.m • ψ.b)
    (by simp [funext_iff, Op.head, V])
  --> head : ψ.Cross d (fun w i => M.head (fun x => ψ.V x i) w) (vecMulVec (M.m • ψ.b) ψ.α + ∑ a, d a • ((M.L.c a • W + ∑ a_1, M.L.m a a_1 • (ψ.AL a_1 * W)) * ψ.AL a))
  have eK := hK.unique (Cross.of_cons (fun a => (bond a).add (hK.mul (ψ.AL a)))
    (∑ u, M.R.d u • ψ.AL u *ᵥ ψ.b) ⟨by simp [funext_iff, Op.inner, V], fun a w => funext (step a w)⟩)
  --> eK : K = vecMulVec (∑ u, M.R.d u • ψ.AL u *ᵥ ψ.b) ψ.α + ∑ a, d a • ((vecMulVec (M.R.c a • ψ.b + ∑ u, M.R.m a u • ψ.AL u *ᵥ ψ.b) ψ.α + ∑ a_1, d a_1 • ((∑ a_2, ∑ a_3, M.h a a_1 a_2 a_3 • (ψ.AL a_2 * (ψ.AL a_3 * W))) * ψ.AL a_1) + ψ.AL a * K) * ψ.AL a)
  simp only [add_mul _ (_ * K), smul_add _ _ (_ * K * _), sum_add_distrib, ← add_assoc] at eK
  --> eK : K = … + ∑ x, d x • ((vecMulVec (M.R.c x • ψ.b + ∑ u, M.R.m x u • ψ.AL u *ᵥ ψ.b) ψ.α + ∑ a, d a • ((∑ a_1, ∑ a_2, M.h x a a_1 a_2 • (ψ.AL a_1 * (ψ.AL a_2 * W))) * ψ.AL a)) * ψ.AL x) + ∑ x, d x • (ψ.AL x * K * ψ.AL x)
  have e1 := trace_stein eW eK
  --> e1 : (vecMulVec ψ.b ψ.α * K).trace = ((vecMulVec (∑ u, M.R.d u • ψ.AL u *ᵥ ψ.b) ψ.α + ∑ x, d x • ((vecMulVec (M.R.c x • ψ.b + ∑ u, M.R.m x u • ψ.AL u *ᵥ ψ.b) ψ.α + ∑ a, d a • ((∑ a_1, ∑ a_2, M.h x a a_1 a_2 • (ψ.AL a_1 * (ψ.AL a_2 * W))) * ψ.AL a)) * ψ.AL x)) * W).trace
  have e2 := (((Cross.sum fun u => (hW.mul (ψ.AL u)).smul (M.L.d u)).add head).add hK).pair_eq ψ.α
  --> e2 : (pair d ψ.fn fun x => ψ.α ⬝ᵥ ((∑ a, M.L.d a • ψ.AL a *ᵥ ψ.V x + fun i => M.head (fun x => ψ.V x i) x) + fun i => M.inner (fun x => ψ.V x i) x)) = ψ.α ⬝ᵥ (∑ a, M.L.d a • (ψ.AL a * W) + (vecMulVec (M.m • ψ.b) ψ.α + ∑ a, d a • ((M.L.c a • W + ∑ a_1, M.L.m a a_1 • (ψ.AL a_1 * W)) * ψ.AL a)) + K) *ᵥ ψ.b
  have e3 := ((hasSum_pair S.le_one H.sqLe_fn.sq (H.sqLe_res M 0).sq).sub (hasSum_ite_eq [] (24 * ψ.fn []))).tsum_eq
  --> e3 : ∑' (b : Word), (wt d b * (ψ.fn (List.reverse b) * M.res ψ.fn b) - if b = [] then 24 * ψ.fn [] else 0) = pair d ψ.fn (M.res ψ.fn) - 24 * ψ.fn []
  replace e2 := e3.symm.trans (.trans (tsum_congr fun w => ?_) e2)
  swap
  --> w : Word
  --> ⊢ (wt d w * (ψ.fn (List.reverse w) * M.res ψ.fn w) - if w = [] then 24 * ψ.fn [] else 0) = wt d w * (ψ.fn (List.reverse w) * (fun x => ψ.α ⬝ᵥ ((∑ a, M.L.d a • ψ.AL a *ᵥ ψ.V x + fun i => M.head (fun x => ψ.V x i) x) + fun i => M.inner (fun x => ψ.V x i) x)) w)
  · unfold fn
    --> ⊢ (wt d w * (ψ.α ⬝ᵥ ψ.V (List.reverse w) * M.res (fun w => ψ.α ⬝ᵥ ψ.V w) w) - if w = [] then 24 * ψ.α ⬝ᵥ ψ.V [] else 0) = wt d w * (ψ.α ⬝ᵥ ψ.V (List.reverse w) * …)
    rw [Op.res, Op.app, inner_dot]
    --> ⊢ (wt d w * (ψ.α ⬝ᵥ ψ.V (List.reverse w) * ((∑ b, M.L.d b * ψ.α ⬝ᵥ ψ.V (b :: w) + M.head (fun w => ψ.α ⬝ᵥ ψ.V w) w + ψ.α ⬝ᵥ fun i => M.inner (fun x => ψ.V x i) w) + if w = [] then 24 else 0)) - …) = …
    have : M.head (ψ.α ⬝ᵥ ψ.V ·) w = ψ.α ⬝ᵥ fun i => M.head (ψ.V · i) w := by
      cases w <;> simp [Op.head, dotProduct, mul_add, sum_add_distrib, Finset.mul_sum, mul_left_comm]
    rw [this]
    --> ⊢ (wt d w * (ψ.α ⬝ᵥ ψ.V (List.reverse w) * (((∑ b, M.L.d b * ψ.α ⬝ᵥ ψ.V (b :: w) + ψ.α ⬝ᵥ fun i => M.head (fun x => ψ.V x i) w) + …) + if w = [] then 24 else 0)) - …) = …
    cases w <;> simp [V]; ring
  --> e2 : pair d ψ.fn (M.res ψ.fn) - 24 * ψ.fn [] = …
  refine ⟨W, eW, fun Γ => ?_⟩
  --> Γ : Matrix ι ι ℝ
  have c (x y u v) : trace (ψ.AL x * W * ψ.AL u * (ψ.AL v * W * ψ.AL y)) =
      trace (ψ.AL u * (ψ.AL v * W * ψ.AL y) * (ψ.AL x * W)) := by
    rw [Matrix.mul_assoc, trace_mul_comm]
  simp only [Op.estimate, speed, ← eW, sub_self, c, lin, ← S.cL, ← S.cR, fn, V] at e1 e2 ⊢
  --> e1 : (vecMulVec ψ.b ψ.α * K).trace = ((vecMulVec (∑ x, (d x * M.L.c x) • ψ.AL x *ᵥ ψ.b) ψ.α + …) * W).trace
  --> e2 : pair d ψ.fn (M.res ψ.fn) - 24 * ψ.α ⬝ᵥ ψ.b = ψ.α ⬝ᵥ (∑ x, (d x * M.R.c x) • (ψ.AL x * W) + … + K) *ᵥ ψ.b
  --> ⊢ (long)
  simp [add_mul, Matrix.mul_assoc, trace_vecMulVec_mul, add_mulVec, smul_mulVec, mulVec_add, mulVec_smul,
    ← dotProduct_mulVec, vecMulVec_mulVec] at e1 e2 ⊢
  have m (a u) := congrArg (· * ψ.α ⬝ᵥ (ψ.AL u * (W * ψ.AL a)) *ᵥ ψ.b) (S.m a u)
  --> m : ∀ (a u : Bool), d a * M.L.m a u * ψ.α ⬝ᵥ (ψ.AL u * (W * ψ.AL a)) *ᵥ ψ.b = d u * M.R.m u a * ψ.α ⬝ᵥ (ψ.AL u * (W * ψ.AL a)) *ᵥ ψ.b
  --> ⊢ (long)
  linear_combination -e1 - e2 - m true true - m true false - m false true - m false false

end Fock.Mps
end

section -- Mps.Block
/-! Block algebra: the mirror image, and the energy as a symmetric bilinear form in the cross Gramian. -/

namespace Fock

open Finset Matrix Mps

noncomputable section

variable {ι κ μ : Type} [Fintype ι] [DecidableEq ι] [Fintype κ]

namespace Expand

attribute [scoped simp] Matrix.add_mul Matrix.mul_add Matrix.sub_mul Matrix.mul_sub Matrix.mul_assoc add_vecMul vecMul_add
  smul_vecMul vecMul_smul vecMul_neg vecMul_sub add_mulVec sub_mulVec neg_mulVec smul_mulVec mulVec_add mulVec_smul
  vecMul_vecMulVec mul_vecMulVec vecMulVec_mul add_vecMulVec sub_vecMulVec

@[scoped simp] theorem vecMul_dot (u : ι → ℝ) (A : Matrix ι κ ℝ) (v) : u ᵥ* A ⬝ᵥ v = u ⬝ᵥ A *ᵥ v := (dotProduct_mulVec ..).symm

@[scoped simp high] theorem trace_outer (u v : ι → ℝ) : trace (vecMulVec u v) = v ⬝ᵥ u := dotProduct_comm u v

end Expand

namespace Mps

def stack (v : κ → ℝ) (Y : Bool → Matrix ι κ ℝ) : Matrix (Ext ι) κ ℝ := .of fun
  | none => v
  | some (x, i) => Y x i

def abreast (v : κ → ℝ) (Y : Bool → Matrix κ ι ℝ) : Matrix κ (Ext ι) ℝ := (stack v fun x => (Y x)ᵀ)ᵀ

variable (v v' : κ → ℝ) (Y Y' : Bool → Matrix ι κ ℝ)

theorem stack_mul (N : Matrix κ μ ℝ) : stack v Y * N = stack (v ᵥ* N) (Y · * N) := by ext (_ | _) j <;> rfl

theorem stack_add : stack v Y + stack v' Y' = stack (v + v') fun x => Y x + Y' x := by ext (_ | _) j <;> rfl

theorem mul_abreast (N : Matrix μ κ ℝ) (Y : Bool → Matrix κ ι ℝ) : N * abreast v Y = abreast (N *ᵥ v) (N * Y ·) := by
  ext i (_ | _) <;> rfl

theorem abreast_mul_stack (u : μ → ℝ) (N : Bool → Matrix μ ι ℝ) :
    abreast u N * stack v Y = vecMulVec u v + ∑ x, N x * Y x := by
  ext i j; rw [Matrix.add_apply, Matrix.sum_apply]; /-> i : μ;  j : κ  ⊢ (abreast u N * stack v Y) i j = vecMulVec u v i j + ∑ c, (N c * Y c) i j -/ exact sum_ext _

variable (ψ : Mps ι)

def t : Matrix ι ι ℝ := diagonal ψ.s⁻¹

theorem tall_eq : ψ.tall = stack ψ.α ψ.AL := by ext (_ | _) j <;> rfl

theorem wide_eq : ψ.wide = abreast ψ.β ψ.AR := by ext i (_ | _) <;> rfl

theorem gauges : ψ.α = ψ.a ᵥ* ψ.t ∧ ψ.β = ψ.t *ᵥ ψ.b ∧ ψ.AL = (ψ.B · * ψ.t) ∧ ψ.AR = (ψ.t * ψ.B ·) := by
  simp [funext_iff, α, β, AL, AR, t, vecMul_diagonal, mulVec_diagonal, div_eq_inv_mul, mul_comm]

variable {ψ} {η : ι → ℝ} (H : ψ.Contracts η)
include H

theorem Contracts.s_mul_t : diagonal ψ.s * ψ.t = 1 := by simp [t, (H.s_pos _).ne']

theorem Contracts.t_mul_s (Y : Matrix ι κ ℝ) : ψ.t * (diagonal ψ.s * Y) = Y := by
  rw [← Matrix.mul_assoc, mul_eq_one_comm.1 H.s_mul_t, Matrix.one_mul]

theorem Contracts.s_mul_wide : diagonal ψ.s * ψ.wide = abreast ψ.b ψ.B := by
  simp [wide_eq, mul_abreast, gauges, ← Matrix.mul_assoc, H.s_mul_t]

end Mps

namespace Sys

variable (ψ : Sys ι) (y z : ℝ) (Y Z : Matrix ι ι ℝ)

def mirror : Sys ι := ⟨⟨ψ.b, fun x => (ψ.B x)ᵀ, ψ.a, ψ.s⟩, fun x => -(ψ.X x)ᵀ, ψ.M.flip, ψ.d⟩

@[simp] theorem mirror_fields : ψ.mirror.a = ψ.b ∧ ψ.mirror.b = ψ.a ∧ ψ.mirror.s = ψ.s ∧ ψ.mirror.M = ψ.M.flip ∧
    ψ.mirror.d = ψ.d ∧ ∀ x, ψ.mirror.B x = (ψ.B x)ᵀ ∧ ψ.mirror.X x = -(ψ.X x)ᵀ := ⟨rfl, rfl, rfl, rfl, rfl, fun _ => ⟨rfl, rfl⟩⟩

def XL : Matrix (Ext ι) ι ℝ := stack (∑ u, ψ.M.L.d u • ψ.α ᵥ* ψ.B u) (-ψ.X ·)

def XR : Matrix ι (Ext ι) ℝ := abreast (∑ u, ψ.M.R.d u • ψ.B u *ᵥ ψ.β) ψ.X

/-- If `Z` pairs the vectors of suffixes with those of prefixes, `hat 1 Z` pairs the extended vectors. -/
def hat : Matrix (Ext ι) (Ext ι) ℝ := .of fun
  | none, none => z
  | some (x, i), some (y, j) => if x = y then ψ.d x * Z i j else 0
  | _, _ => 0

/-- The residual of the equation for the cross Gramian. -/
def ρ : Matrix ι ι ℝ := ψ.wide * (ψ.hat z Z * ψ.tall) - Z

def close (N : Matrix (Ext ι) ι ℝ) : ℝ := trace (diagonal ψ.s * ψ.wide * (ψ.hat z Z * N))

def half (σ : Matrix ι ι ℝ) : ℝ := trace (ψ.XR * (ψ.hat z Z * (ψ.tall * (diagonal ψ.s * σ))))

def F : ℝ := ψ.close z Z (ψ.R * (ψ.hat y Y * ψ.tall))

def edge : ℝ := ∑ x, (ψ.M.L.d x * ψ.α ⬝ᵥ (ψ.B x * Y) *ᵥ ψ.b + ψ.M.R.d x * ψ.a ⬝ᵥ (Y * ψ.AL x) *ᵥ ψ.b
  + ∑ u, ψ.d x * ψ.M.R.m x u * ψ.α ⬝ᵥ (ψ.B x * Y * ψ.AL u) *ᵥ ψ.b)

def bulk : ℝ := ∑ x, ∑ y, ∑ u, ∑ v, ψ.d x * ψ.d y * ψ.M.h x y u v * trace (ψ.AL y * (ψ.B x * Z) * (ψ.AL u * (ψ.B v * Y)))

def Q : ℝ := y * z * (24 * ψ.α ⬝ᵥ ψ.b + ψ.M.m * (ψ.α ⬝ᵥ ψ.b) ^ 2) + z * ψ.edge Y + y * ψ.edge Z + ψ.bulk Y Z

theorem hat_mul_stack (v : κ → ℝ) (N : Bool → Matrix ι κ ℝ) :
    ψ.hat z Z * stack v N = stack (z • v) fun x => ψ.d x • (Z * N x) := by
  ext (_ | _) j <;> rw [Matrix.mul_apply, sum_ext] <;> simp [hat, stack, Matrix.mul_apply, Finset.mul_sum, mul_assoc]

theorem hat_mul_tall : ψ.hat z Z * ψ.tall = stack (z • ψ.α) fun x => ψ.d x • (Z * ψ.AL x) := by rw [tall_eq, hat_mul_stack]

theorem ρ_eq : ψ.ρ z Z = z • vecMulVec ψ.β ψ.α + ∑ x, ψ.d x • (ψ.AR x * (Z * ψ.AL x)) - Z := by
  simp [ρ, hat_mul_tall, wide_eq, abreast_mul_stack]

open Expand in
theorem ρ_add : ψ.ρ (y + z) (Y + Z) = ψ.ρ y Y + ψ.ρ z Z := by simp [ρ_eq]; module

theorem close_add (N N') : ψ.close z Z (N + N') = ψ.close z Z N + ψ.close z Z N' := by simp [close, Matrix.mul_add]

theorem close_neg (N) : ψ.close z Z (-N) = -ψ.close z Z N := by simp [close]

open Expand in
theorem half_add (σ σ') : ψ.half z Z (σ + σ') = ψ.half z Z σ + ψ.half z Z σ' := by simp [half]

theorem half_neg (σ) : ψ.half z Z (-σ) = -ψ.half z Z σ := by simp [half]

open Expand in
theorem edge_add : ψ.edge (Y + Z) = ψ.edge Y + ψ.edge Z := by simp [edge]; ring

theorem bulk_add (W) : ψ.bulk (Y + Z) W = ψ.bulk Y W + ψ.bulk Z W ∧ ψ.bulk W (Y + Z) = ψ.bulk W Y + ψ.bulk W Z := by
  simp only [bulk, mul_add, add_mul, trace_add, sum_add_distrib, and_self]

theorem R_mul_stack (v : κ → ℝ) (N : Bool → Matrix ι κ ℝ) : ψ.R * stack v N = stack
    ((24 + ψ.M.m * ψ.α ⬝ᵥ ψ.b) • v + ∑ y, (ψ.M.L.c y • ψ.a + ∑ u, ψ.M.L.m y u • ψ.α ᵥ* ψ.B u) ᵥ* N y)
    (fun x => vecMulVec (ψ.M.R.c x • ψ.b + ∑ u, ψ.M.R.m x u • ψ.B u *ᵥ ψ.β) v
      + ∑ y, ∑ u, ∑ v, ψ.M.h x y u v • (ψ.AL u * ψ.B v * N y))
    + ψ.XL * (ψ.wide * stack v N) + ψ.tall * (ψ.XR * stack v N) := by
  have : ψ.R * stack v N = stack (ψ.R none none • v + ∑ y, (fun j => ψ.R none (some (y, j))) ᵥ* N y) fun x =>
      abreast (fun i => ψ.R (some (x, i)) none) (fun y => .of fun i j => ψ.R (some (x, i)) (some (y, j))) * stack v N := by
    ext (_ | _) j <;> simp only [stack, abreast, Matrix.mul_apply, sum_ext, of_apply] <;> simp [vecMul, dotProduct]
  have e (Y : Matrix ι ι ℝ) : (of fun i j => Y i j) = Y := rfl
  rw [this]
  --> ⊢ (stack (ψ.R none none • v + ∑ y, (fun j => ψ.R none (some (y, j))) ᵥ* N y) fun x => (abreast (fun i => ψ.R (some (x, i)) none) fun y => of fun i j => ψ.R (some (x, i)) (some (y, j))) * stack v N) = …
  simp only [R, Mps.residual, of_apply, e, XL, XR, tall_eq, wide_eq, abreast_mul_stack, stack_mul, stack_add, gauges]
  eta_reduce
  refine congrArg₂ _ ?_ (funext fun x => ?_)
  all_goals open Expand in simp; module

/-! ### The mirror image -/

theorem mirror_gauges : ψ.mirror.α = ψ.β ∧ ψ.mirror.β = ψ.α ∧ ∀ x, ψ.mirror.AL x = (ψ.AR x)ᵀ ∧ ψ.mirror.AR x = (ψ.AL x)ᵀ :=
  ⟨rfl, rfl, by simp [AL, AR, mirror]⟩

theorem mirror_blocks : ψ.mirror.tall = ψ.wideᵀ ∧ ψ.mirror.wide = ψ.tallᵀ ∧ ψ.mirror.XL = ψ.XRᵀ ∧ ψ.mirror.XR = ψ.XLᵀ := by
  simp [XL, XR, tall_eq, wide_eq, abreast, stack, mirror_gauges, Op.flip, vecMul_transpose, mulVec_transpose]

theorem mirror_start : ψ.mirror.α ⬝ᵥ ψ.mirror.b = ψ.α ⬝ᵥ ψ.b := sum_congr rfl fun _ _ => div_mul_comm ..

theorem mirror_hat : ψ.mirror.hat z Zᵀ = (ψ.hat z Z)ᵀ := by
  ext (_ | ⟨_ | _, i⟩) (_ | ⟨_ | _, j⟩) <;> rfl

theorem mirror_R : ψ.mirror.R = ψ.Rᵀ := by
  ext (_ | ⟨x, i⟩) (_ | ⟨y, j⟩) <;> simp only [R, Mps.residual, mirror_gauges] <;>
    open Expand in simp [gauges, Op.flip, -transpose_mul, ← transpose_mul, vecMul_transpose, mulVec_transpose,
      dotProduct_comm _ ψ.a, dotProduct_comm _ (_ ᵥ* _)] <;> ring

theorem mirror_ρ : ψ.mirror.ρ z Zᵀ = (ψ.ρ z Z)ᵀ := by simp [ρ, mirror_blocks, mirror_hat, Matrix.mul_assoc]

theorem mirror_close (N : Matrix ι (Ext ι) ℝ) : ψ.mirror.close z Zᵀ Nᵀ = trace (N * (ψ.hat z Z * ψ.tall) * diagonal ψ.s) := by
  rw [← trace_transpose]; /-> ⊢ ψ.mirror.close z Zᵀ Nᵀ = (N * (ψ.hat z Z * ψ.tall) * diagonal ψ.s)ᵀ.trace -/ simp [close, mirror_blocks, mirror_hat, Matrix.mul_assoc]

theorem mirror_F : ψ.mirror.F y z Yᵀ Zᵀ = ψ.F z y Z Y := by
  simp only [F, mirror_R, mirror_hat, mirror_blocks, ← transpose_mul, mirror_close]
  --> ⊢ (ψ.wide * ψ.hat y Y * ψ.R * (ψ.hat z Z * ψ.tall) * diagonal ψ.s).trace = ψ.close y Y (ψ.R * (ψ.hat z Z * ψ.tall))
  simp only [close, Matrix.mul_assoc, trace_mul_comm (diagonal _)]

theorem mirror_XL : ψ.mirror.close z Zᵀ (ψ.mirror.XL * Yᵀ) = ψ.half z Z Y := by
  simp only [mirror_blocks, ← transpose_mul, mirror_close, half, Matrix.mul_assoc, trace_mul_comm Y]

theorem mirror_half : ψ.mirror.half z Zᵀ Yᵀ = ψ.close z Z (ψ.XL * Y) := by
  rw [half, ← trace_transpose]; /-> ⊢ (ψ.mirror.XR * (ψ.mirror.hat z Zᵀ * (ψ.mirror.tall * (diagonal ψ.mirror.s * Yᵀ))))ᵀ.trace = ψ.close z Z (ψ.XL * Y) -/ simp [close, mirror_blocks, mirror_hat, Matrix.mul_assoc, trace_mul_comm Y]

theorem mirror_bulk : ψ.mirror.bulk Yᵀ Yᵀ = ψ.bulk Y Y := by
  rw [bulk, sum_comm, bulk]
  --> ⊢ ∑ y, ∑ x, ∑ u, ∑ v, ψ.mirror.d x * ψ.mirror.d y * ψ.mirror.M.h x y u v * (ψ.mirror.AL y * (ψ.mirror.B x * Yᵀ) * (ψ.mirror.AL u * (ψ.mirror.B v * Yᵀ))).trace = ∑ x, ∑ y, ∑ u, ∑ v, ψ.d x * ψ.d y * ψ.M.h x y u v * (ψ.AL y * (ψ.B x * Y) * (ψ.AL u * (ψ.B v * Y))).trace
  congr! 2 with x _ y
  --> x : Bool;  a✝¹ : x ∈ univ;  y : Bool;  a✝ : y ∈ univ
  --> ⊢ ∑ u, ∑ v, ψ.mirror.d y * ψ.mirror.d x * ψ.mirror.M.h y x u v * (ψ.mirror.AL x * (ψ.mirror.B y * Yᵀ) * …).trace = …
  rw [sum_comm]
  --> ⊢ ∑ y_1, ∑ x_1, ψ.mirror.d y * ψ.mirror.d x * ψ.mirror.M.h y x x_1 y_1 * (ψ.mirror.AL x * (ψ.mirror.B y * Yᵀ) * (ψ.mirror.AL x_1 * (ψ.mirror.B y_1 * Yᵀ))).trace = …
  congr! 3 with u _ v
  --> u : Bool;  a✝¹ : u ∈ univ;  v : Bool;  a✝ : v ∈ univ
  --> ⊢ ψ.mirror.d y * ψ.mirror.d x * ψ.mirror.M.h y x v u = ψ.d x * ψ.d y * ψ.M.h x y u v
  · exact congrArg (· * _) (mul_comm _ _)
  --> u : Bool;  a✝¹ : u ∈ univ;  v : Bool;  a✝ : v ∈ univ
  --> ⊢ (ψ.mirror.AL x * (ψ.mirror.B y * Yᵀ) * (ψ.mirror.AL v * (ψ.mirror.B u * Yᵀ))).trace = …
  rw [← trace_transpose, trace_mul_comm (ψ.AL y * _)]
  --> ⊢ …ᵀ.trace = (ψ.AL u * (ψ.B v * Y) * (ψ.AL y * (ψ.B x * Y))).trace
  simp [AL, Matrix.mul_assoc, trace_mul_comm Y]

/-! ### The energy -/

variable {ψ} {η : ι → ℝ} (H : ψ.Contracts η) (S : SelfDual ψ.M ψ.d)

include S in
theorem bulk_comm : ψ.bulk Y Z = ψ.bulk Z Y := by
  trans ∑ x, ∑ y, ∑ u, ∑ v, ψ.d v * ψ.d u * ψ.M.h v u y x * trace (ψ.AL u * (ψ.B v * Y) * (ψ.AL y * (ψ.B x * Z)))
  --> ⊢ ψ.bulk Y Z = ∑ x, ∑ y, ∑ u, ∑ v, ψ.d v * ψ.d u * ψ.M.h v u y x * (ψ.AL u * (ψ.B v * Y) * (ψ.AL y * (ψ.B x * Z))).trace
  · rw [bulk]; congr! 5; /-> x✝³ : Bool;  a✝³ : x✝³ ∈ univ;  x✝² : Bool;  a✝² : x✝² ∈ univ;  x✝¹ : Bool;  a✝¹ : x✝¹ ∈ univ;  x✝ : Bool;  a✝ : x✝ ∈ univ  ⊢ ψ.d x✝³ * ψ.d x✝² * ψ.M.h x✝³ x✝² x✝¹ x✝ = ψ.d x✝ * ψ.d x✝¹ * ψ.M.h x✝ x✝¹ x✝² x✝³ -/ exacts [S.h .., trace_mul_comm ..]
  --> ⊢ ∑ x, ∑ y, ∑ u, ∑ v, ψ.d v * ψ.d u * ψ.M.h v u y x * (ψ.AL u * (ψ.B v * Y) * (ψ.AL y * (ψ.B x * Z))).trace = ψ.bulk Z Y
  · simp only [bulk, Fintype.sum_bool]; ring

include H

theorem half_eq (σ) : ψ.half z Z σ =
    ∑ u, z * (ψ.M.R.d u * ψ.a ⬝ᵥ (σ * ψ.AL u) *ᵥ ψ.b) + ∑ x, ψ.d x * trace (ψ.B x * σ * (ψ.X x * Z)) := by
  simp only [half, tall_eq, stack_mul, hat_mul_stack, XR, abreast_mul_stack, trace_mul_comm (_ * σ)]
  --> ⊢ (vecMulVec (∑ u, ψ.M.R.d u • ψ.B u *ᵥ ψ.β) (z • ψ.α ᵥ* (diagonal ψ.s * σ)) + ∑ x, ψ.X x * ψ.d x • (Z * (ψ.AL x * (diagonal ψ.s * σ)))).trace = … + ∑ x, ψ.d x * (ψ.X x * Z * (ψ.B x * σ)).trace
  open Expand in simp [gauges, H.t_mul_s]

include S

theorem F_eq : ψ.F y z Y Z = ψ.Q y z Y Z + ψ.close z Z (ψ.XL * ψ.ρ y Y) + ψ.half y Y (ψ.ρ z Z) := by
  have e1 : ψ.close z Z (ψ.XL * ψ.ρ y Y) = ψ.close z Z (ψ.XL * (ψ.wide * (ψ.hat y Y * ψ.tall))) - ψ.close z Z (ψ.XL * Y) := by
    simp only [close, ρ, Matrix.mul_sub, trace_sub]
  have e2 : ψ.half y Y (ψ.ρ z Z) = ψ.close z Z (ψ.tall * (ψ.XR * (ψ.hat y Y * ψ.tall))) - ψ.half y Y Z := by
    simpa [close, half, ρ, Matrix.mul_sub, Matrix.mul_assoc] using
      trace_mul_comm (ψ.XR * ψ.hat y Y * ψ.tall) (diagonal ψ.s * ψ.wide * ψ.hat z Z * ψ.tall)
  rw [e1, e2, F, hat_mul_tall, R_mul_stack, close_add, close_add, half_eq _ _ H]
  refine (by grind : ∀ a b c d e f : ℝ, a + e + f = d → a + b + c = d + (b - e) + (c - f)) _ _ _ _ _ _ ?_
  simp only [close, H.s_mul_wide, XL, stack_mul, hat_mul_stack, abreast_mul_stack, Q, edge, bulk, ← S.cL, ← S.cR,
    Matrix.mul_assoc, trace_mul_comm (ψ.AL _)]
  open Expand in simp [gauges]
  have m (a u) := congrArg (· * z * ψ.a ⬝ᵥ (ψ.t * (ψ.B u * (Y * (ψ.B a * ψ.t)))) *ᵥ ψ.b) (S.m a u)
  --> m : ∀ (a u : Bool), ψ.d a * ψ.M.L.m a u * z * ψ.a ⬝ᵥ (ψ.t * (ψ.B u * (Y * (ψ.B a * ψ.t)))) *ᵥ ψ.b = ψ.d u * ψ.M.R.m u a * z * ψ.a ⬝ᵥ (ψ.t * (ψ.B u * (Y * (ψ.B a * ψ.t)))) *ᵥ ψ.b
  --> ⊢ (long)
  linear_combination m true true + m true false + m false true + m false false

theorem exists_ρ_eq_zero : ∃ W, ψ.ρ 1 W = 0 ∧ ψ.M.estimate ψ.d ψ.fn = 25 - 24 * ψ.α ⬝ᵥ ψ.b - ψ.Q 1 1 W W := by
  obtain ⟨W, h, e⟩ := H.exists_exact S
  --> W : Matrix ι ι ℝ;  h : W = vecMulVec ψ.b ψ.α + ∑ a, ψ.d a • (ψ.AL a * W * ψ.AL a)
  --> e : ∀ (Γ : Matrix ι ι ℝ), ψ.M.estimate ψ.d ψ.fn = ψ.speed ψ.M ψ.d { W := W, Γ := Γ, P := fun x u => ψ.AL x * W * ψ.AL u }
  refine ⟨ψ.t * W, sub_eq_zero.2 ?_, (e 0).trans ?_⟩
  --> ⊢ ψ.wide * (ψ.hat 1 (ψ.t * W) * ψ.tall) = ψ.t * W
  · conv_rhs => rw [h]
    --> ⊢ ψ.wide * (ψ.hat 1 (ψ.t * W) * ψ.tall) = ψ.t * (vecMulVec ψ.b ψ.α + ∑ a, ψ.d a • (ψ.AL a * W * ψ.AL a))
    simp [tall_eq, wide_eq, hat_mul_stack, abreast_mul_stack, gauges, Matrix.mul_assoc, mul_add, mul_vecMulVec]
  --> ⊢ ψ.speed ψ.M ψ.d { W := W, Γ := 0, P := fun x u => ψ.AL x * W * ψ.AL u } = 25 - 24 * ψ.α ⬝ᵥ ψ.b - ψ.Q 1 1 (ψ.t * W) (ψ.t * W)
  have c (x y u v) : trace (ψ.AL x * W * ψ.AL u * (ψ.AL v * W * ψ.AL y)) =
      trace (ψ.AL y * (ψ.AL x * W * ψ.AL u * ψ.AL v * W)) := by
    rw [trace_mul_comm (ψ.AL y)]; /-> ⊢ (ψ.AL x * W * ψ.AL u * (ψ.AL v * W * ψ.AL y)).trace = (ψ.AL x * W * ψ.AL u * ψ.AL v * W * ψ.AL y).trace -/ simp only [Matrix.mul_assoc]
  simp only [speed, c]
  --> ⊢ 25 - 48 * ψ.α ⬝ᵥ ψ.b - ψ.M.m * (ψ.α ⬝ᵥ ψ.b) ^ 2 - (ψ.lin ψ.M ψ.d * W).trace - ∑ x, ∑ x_1, ∑ x_2, ∑ x_3, ψ.d x * ψ.d x_1 * ψ.M.h x x_1 x_2 x_3 * (ψ.AL x_1 * (ψ.AL x * W * ψ.AL x_2 * ψ.AL x_3 * W)).trace - (0 * (vecMulVec ψ.b ψ.α + ∑ x, ψ.d x • (ψ.AL x * W * ψ.AL x) - W)).trace = …
  open Expand in simp [Q, edge, bulk, lin, gauges]
  ring

end Sys

end

end Fock
end

section -- Mps.Split
/-! Theorem V: the estimate of the speed from an approximate cross Gramian `Z`. Its residual is split in two. One part
has to be small in the left gauge, and the other in the right gauge, which is the left gauge of the mirror image. -/

namespace Fock

open Finset Matrix Mps

noncomputable section

variable {ι κ : Type} [Fintype ι] [DecidableEq ι] [Fintype κ]

theorem Mps.zero_le_frob (Y : Matrix ι κ ℝ) : 0 ≤ frob Y := by unfold frob; /-> ⊢ 0 ≤ ∑ i, ∑ j, Y i j ^ 2 -/ positivity

theorem abs_sum_le {f g : κ → ℝ} (h : ∀ i, |f i| ≤ g i) : |∑ i, f i| ≤ ∑ i, g i :=
  (abs_sum_le_sum_abs _ _).trans (sum_le_sum fun i _ => h i)

theorem abs_le_mean {t p q θ : ℝ} (h : t ^ 2 ≤ p * q) (hp : 0 ≤ p) (hq : 0 ≤ q) (hθ : 0 < θ) : |2 * t| ≤ p / θ + θ * q := by
  have : p / θ * (θ * q) = p * q := by field_simp
  exact abs_le_of_sq_le_sq (by linarith [sq_nonneg (p / θ - θ * q)]) (by positivity)

theorem Mps.sq_trace_le (Y : Matrix ι κ ℝ) (Z : Matrix κ ι ℝ) : trace (Y * Z) ^ 2 ≤ frob Y * frob Z := by
  rw [frob.eq_1 Z, sum_comm]
  --> ⊢ (Y * Z).trace ^ 2 ≤ frob Y * ∑ y, ∑ x, Z x y ^ 2
  simpa [Fintype.sum_prod_type, trace, Matrix.mul_apply, frob] using
    sum_mul_sq_le_sq_mul_sq univ (fun p : ι × κ => Y p.1 p.2) fun p => Z p.2 p.1

theorem Parallel.le {l μ ν : ℝ} (h : Parallel l μ ν) (hν : 0 ≤ ν) (x y : ℝ) : l * (x + y) ^ 2 ≤ μ * x ^ 2 + ν * y ^ 2 :=
  le_of_mul_le_mul_right (by linear_combination (x + y) ^ 2 * h.2 + sq_nonneg (μ * x - ν * y))
    (add_pos_of_pos_of_nonneg h.1 hν)

namespace Mps.Contracts

variable {ψ : Mps ι} {η : ι → ℝ} (H : ψ.Contracts η)
include H

theorem letters_le (z : ι → ℝ) : ∑ x, ∑ i, (ψ.AL x *ᵥ z) i ^ 2 ≤ ∑ i, (1 - η i) * z i ^ 2 :=
  le_of_add_le_of_nonneg_right (H.left_le z) (sq_nonneg _)

theorem frob_le (Y : Matrix ι κ ℝ) : ∑ x, frob (ψ.AL x * Y) ≤ frob Y :=
  sum_comm_cycle.trans_le ((sum_le_sum fun j _ => (H.letters_le (Y · j)).trans (H.slack_le _)).trans_eq sum_comm)

theorem dual_le {ω : ι → ℝ} (h : ∀ j, (1 - η j) * ω j ^ 2 ≤ ω j) (v : Bool → ι → ℝ) :
    ∑ j, ω j * (∑ x, v x ᵥ* ψ.AL x) j ^ 2 ≤ ∑ x, ∑ i, v x i ^ 2 := by
  generalize hw : ∑ x, v x ᵥ* ψ.AL x = w
  --> w : ι → ℝ;  hw : ∑ x, v x ᵥ* ψ.AL x = w  ⊢ ∑ j, ω j * w j ^ 2 ≤ ∑ x, ∑ i, v x i ^ 2
  have e := congrArg (· ⬝ᵥ (ω * w)) hw
  --> e : (∑ x, v x ᵥ* ψ.AL x) ⬝ᵥ (ω * w) = w ⬝ᵥ (ω * w)
  have : 0 ≤ ∑ x, ∑ i, (v x i - (ψ.AL x *ᵥ (ω * w)) i) ^ 2 := by positivity
  have k : ∑ j, (ω j * w j ^ 2 + (1 - η j) * (ω * w) j ^ 2) ≤ ∑ j, 2 * (w j * (ω * w) j) :=
    sum_le_sum fun j _ => by rw [Pi.mul_apply]; /-> j : ι;  x✝ : j ∈ univ  ⊢ ω j * w j ^ 2 + (1 - η j) * (ω j * w j) ^ 2 ≤ 2 * (w j * (ω j * w j)) -/ linear_combination w j ^ 2 * h j
  simp only [sum_dotProduct, ← dotProduct_mulVec] at e
  --> e : ∑ x, v x ⬝ᵥ ψ.AL x *ᵥ (ω * w) = w ⬝ᵥ (ω * w)
  simp only [sub_sq, sum_add_distrib, sum_sub_distrib, mul_assoc, ← Finset.mul_sum, dotProduct] at e this k
  --> e : ∑ x, ∑ i, v x i * (ψ.AL x *ᵥ (ω * w)) i = ∑ i, w i * (ω * w) i
  --> this : 0 ≤ ∑ x, ∑ x_1, v x x_1 ^ 2 - 2 * ∑ i, ∑ i_1, v i i_1 * (ψ.AL i *ᵥ (ω * w)) i_1 + ∑ x, ∑ x_1, (ψ.AL x *ᵥ (ω * w)) x_1 ^ 2
  --> k : ∑ x, ω x * w x ^ 2 + ∑ x, (1 - η x) * (ω * w) x ^ 2 ≤ 2 * ∑ i, w i * (ω * w) i
  linarith [H.letters_le (ω * w)]

end Mps.Contracts

namespace Sys

variable (ψ : Sys ι) (Z δ δ' ρ : Matrix ι ι ℝ)

/-- Half of the computed value. -/
def guess : ℝ := -12 * ψ.α ⬝ᵥ ψ.b - ψ.F 1 1 Z Z / 2 + ψ.half 1 Z (ψ.ρ 1 Z - (2 : ℝ) • ρ)

/-- The terms of the error with only one part `δ` of the correction to `Z`. -/
def miss : ℝ := ψ.bulk δ δ + 2 * ψ.F 1 0 Z δ - 2 * ψ.close 0 δ (ψ.XL * ρ)

def front : Matrix ι (Bool × ι) ℝ := .of fun i I => ψ.d I.1 * (ψ.B I.1 * δ) i I.2

def size (c : ι → Bool → ι → ℝ) : ℝ := ∑ i, ∑ x, ∑ j, c i x j * (ψ.B x * δ) i j ^ 2

variable {ψ δ δ' ρ} {η η' ω : ι → ℝ} (H : ψ.Contracts η) {K μ β wX op : ℝ} {g : Bool → ℝ}

theorem size_add (c c') : ψ.size δ c + ψ.size δ c' = ψ.size δ fun i x j => c i x j + c' i x j := by
  simp only [size, add_mul, sum_add_distrib]

theorem sum_front (c : ι → ℝ) : ∑ i, c i * ∑ I, ψ.front δ i I ^ 2 = ψ.size δ fun i x _ => c i * ψ.d x ^ 2 := by
  simp only [size, Fintype.sum_prod_type, front, of_apply, mul_pow, Finset.mul_sum, mul_assoc]

include H

theorem B_mul (x) : ψ.B x * δ = ψ.AL x * (diagonal ψ.s * δ) := by simp only [gauges, Matrix.mul_assoc, H.t_mul_s]

theorem front_mul (N : Matrix (Ext ι) κ ℝ) : diagonal ψ.s * ψ.wide * (ψ.hat 0 δ * N) = ψ.front δ * N.submatrix some id := by
  obtain ⟨v, Y, rfl⟩ : ∃ v Y, N = stack v Y := ⟨N none, fun x i => N (some (x, i)), by ext (_ | _) <;> rfl⟩
  --> ⊢ diagonal ψ.s * ψ.wide * (ψ.hat 0 δ * stack v Y) = ψ.front δ * (stack v Y).submatrix some id
  simp only [H.s_mul_wide, hat_mul_stack, abreast_mul_stack, Matrix.mul_smul, ← Matrix.mul_assoc]
  --> ⊢ vecMulVec ψ.b (0 • v) + ∑ x, ψ.d x • (ψ.B x * δ * Y x) = ψ.front δ * (stack v Y).submatrix some id
  ext i j
  --> i : ι;  j : κ
  --> ⊢ (vecMulVec ψ.b (0 • v) + ∑ x, ψ.d x • (ψ.B x * δ * Y x)) i j = (ψ.front δ * (stack v Y).submatrix some id) i j
  simp [front, Matrix.mul_apply (k := j), Fintype.sum_prod_type, stack, Finset.mul_sum, mul_assoc, vecMulVec_apply]

theorem step_le (h : ∀ j, (1 - η j) * ω j ^ 2 ≤ ω j) (i) : ∑ j, ω j * (ψ.s i * (ψ.ρ 0 δ + δ) i j) ^ 2 ≤ ∑ I, ψ.front δ i I ^ 2 := by
  simp only [← diagonal_mul ψ.s, Sys.ρ, sub_add_cancel, ← Matrix.mul_assoc (diagonal _), front_mul H, Fintype.sum_prod_type]
  --> ⊢ ∑ x, ω x * (ψ.front δ * ψ.tall.submatrix some id) i x ^ 2 ≤ ∑ x, ∑ y, ψ.front δ i (x, y) ^ 2
  convert H.dual_le h _ using 4
  --> a✝ : x✝ ∈ univ
  --> ⊢ (ψ.front δ * ψ.tall.submatrix some id) i x✝ = (∑ x, (fun y => ψ.front δ i (x, y)) ᵥ* ψ.AL x) x✝
  rw [Finset.sum_apply]; /-> ⊢ (ψ.front δ * ψ.tall.submatrix some id) i x✝ = ∑ c, ((fun y => ψ.front δ i (c, y)) ᵥ* ψ.AL c) x✝ -/ exact Fintype.sum_prod_type _

theorem dissipation {k μ : ι → ℝ} (hk : ∀ j, 0 < k j) (hμ : ∀ i, 0 < μ i) (h : ∀ j, (1 - η j) * ω j ^ 2 ≤ ω j) {c}
    (hc : ∀ i x j, c i x j + μ i * ψ.d x ^ 2 ≤ k j) : ψ.size δ c ≤
    ∑ i, ∑ j, (k j * ((1 - η i) * (ψ.s i * δ i j) ^ 2) - μ i * (ω j * (ψ.s i * (ψ.ρ 0 δ + δ) i j) ^ 2)) := by
  simp only [sum_sub_distrib, ← Finset.mul_sum _ _ (μ _), le_sub_iff_add_le]
  --> ⊢ ψ.size δ c + ∑ x, μ x * ∑ i, ω i * (ψ.s x * (ψ.ρ 0 δ + δ) x i) ^ 2 ≤ ∑ x, ∑ x_1, k x_1 * ((1 - η x) * (ψ.s x * δ x x_1) ^ 2)
  grw [sum_le_sum fun i _ => mul_le_mul_of_nonneg_left (step_le H h i) (hμ i).le, sum_front, size_add, size, sum_comm, sum_comm_cycle]
  --> ⊢ ∑ z, ∑ x, ∑ y, (c y x z + μ y * ψ.d x ^ 2) * (ψ.B x * δ) y z ^ 2 ≤ …
  refine (sum_le_sum fun j _ => ?_).trans_eq sum_comm
  --> j : ι;  x✝ : j ∈ univ
  --> ⊢ ∑ x, ∑ y, (c y x j + μ y * ψ.d x ^ 2) * (ψ.B x * δ) y j ^ 2 ≤ ∑ y, k j * ((1 - η y) * (ψ.s y * δ y j) ^ 2)
  have := hk j
  --> this : 0 < k j
  grw [← Finset.mul_sum, ← H.letters_le]
  --> ⊢ … ≤ k j * ∑ x, ∑ i, (ψ.AL x *ᵥ fun i => ψ.s i * δ i j) i ^ 2
  simp only [Finset.mul_sum, B_mul H, Matrix.mul_apply (M := ψ.AL _), diagonal_mul, mulVec, dotProduct]
  --> ⊢ ∑ x, ∑ x_1, (c x_1 x j + μ x_1 * ψ.d x ^ 2) * (∑ x_2, ψ.AL x x_1 x_2 * (ψ.s x_2 * δ x_2 j)) ^ 2 ≤ ∑ x, ∑ i, k j * (∑ x_1, ψ.AL x i x_1 * (ψ.s x_1 * δ x_1 j)) ^ 2
  exact sum_le_sum fun x _ => sum_le_sum fun i _ => mul_le_mul_of_nonneg_right (hc i x j) (sq_nonneg _)

theorem exists_ρ_eq (hd : ∀ x, |ψ.d x| ≤ 1) : (ψ.ρ 0).Surjective := by
  refine LinearMap.surjective_of_injective (K := ℝ) (f := ⟨⟨ψ.ρ 0, fun Y Z => by simpa using ψ.ρ_add 0 0 Y Z⟩, fun c Y => by
    --> c : ℝ;  Y : Matrix ι ι ℝ
    --> ⊢ { toFun := ψ.ρ 0, map_add' := ⋯ }.toFun (c • Y) = (RingHom.id ℝ) c • { toFun := ψ.ρ 0, map_add' := ⋯ }.toFun Y
    simp [ρ_eq]; module⟩) ((injective_iff_map_eq_zero _).2 fun δ (h : ψ.ρ 0 δ = 0) => ?_)
  --> δ : Matrix ι ι ℝ;  h : ψ.ρ 0 δ = 0  ⊢ δ = 0
  have := dissipation (δ := δ) (ω := 1) (c := 0) H (fun _ => one_pos) (fun _ => one_pos) (by simp [(H.η_pos _).le]) (by simp [hd])
  --> this : ψ.size δ 0 ≤ ∑ i, ∑ j, (1 * ((1 - η i) * (ψ.s i * δ i j) ^ 2) - 1 * (1 j * (ψ.s i * (ψ.ρ 0 δ + δ) i j) ^ 2))
  replace this : ∑ p : ι × ι, η p.1 * (ψ.s p.1 * δ p.1 p.2) ^ 2 ≤ 0 := by simpa [size, h, sub_mul, Fintype.sum_prod_type] using this
  have p (p : ι × ι) (_ : p ∈ univ) := mul_nonneg (H.η_pos p.1).le (sq_nonneg (ψ.s p.1 * δ p.1 p.2))
  --> p : ∀ p ∈ univ, 0 ≤ η p.1 * (ψ.s p.1 * δ p.1 p.2) ^ 2
  ext i j
  --> i j : ι  ⊢ δ i j = 0 i j
  simpa [(H.η_pos i).ne', (H.s_pos i).ne'] using (sum_eq_zero_iff_of_nonneg p).1 (this.antisymm (sum_nonneg p)) (i, j)

theorem abs_bulk_le (h0 : ∀ x, 0 < g x) (hg : ∑ x, ∑ y, ∑ u, ∑ v, (ψ.d x * ψ.d y * ψ.M.h x y u v) ^ 2 / (g x * g v) ≤ 1) :
    |ψ.bulk δ δ| ≤ ψ.size δ fun _ x _ => g x := by
  let f x y := g x * frob (ψ.AL y * (ψ.B x * δ))
  have p x y : 0 ≤ f x y := mul_nonneg (h0 x).le (zero_le_frob _)
  trans ∑ x, ∑ y, f x y
  --> ⊢ |ψ.bulk δ δ| ≤ ∑ x, ∑ y, f x y
  · refine abs_le_of_sq_le_sq ?_ (sum_nonneg fun _ _ => sum_nonneg fun _ _ => p _ _)
    --> ⊢ ψ.bulk δ δ ^ 2 ≤ (∑ x, ∑ y, f x y) ^ 2
    simp only [bulk, ← Fintype.sum_prod_type'] at hg ⊢
    --> hg : ∑ x, (ψ.d x.1 * ψ.d x.2.1 * ψ.M.h x.1 x.2.1 x.2.2.1 x.2.2.2) ^ 2 / (g x.1 * g x.2.2.2) ≤ 1
    --> ⊢ (∑ x, ψ.d x.1 * ψ.d x.2.1 * ψ.M.h x.1 x.2.1 x.2.2.1 x.2.2.2 * (ψ.AL x.2.1 * (ψ.B x.1 * δ) * (ψ.AL x.2.2.1 * (ψ.B x.2.2.2 * δ))).trace) ^ 2 ≤ (∑ x, f x.1 x.2) ^ 2
    refine (sum_sq_le_sum_mul_sum_of_sq_le_mul _ (g := fun q => f q.1 q.2.1 * f q.2.2.2 q.2.2.1) (fun q _ => ?_) ?pos fun q _ => ?_).trans
      ((mul_le_of_le_one_left (sum_nonneg ?pos) hg).trans_eq ?_)
    --> q : Bool × Bool × Bool × Bool;  x✝ : q ∈ univ
    --> ⊢ 0 ≤ (ψ.d q.1 * ψ.d q.2.1 * ψ.M.h q.1 q.2.1 q.2.2.1 q.2.2.2) ^ 2 / (g q.1 * g q.2.2.2)
    · exact div_nonneg (sq_nonneg _) (mul_pos (h0 _) (h0 _)).le
    --> ⊢ ∀ i ∈ univ, 0 ≤ f i.1 i.2.1 * f i.2.2.2 i.2.2.1
    · exact fun _ _ => mul_nonneg (p _ _) (p _ _)
    --> q : Bool × Bool × Bool × Bool;  x✝ : q ∈ univ
    --> ⊢ (ψ.d q.1 * ψ.d q.2.1 * ψ.M.h q.1 q.2.1 q.2.2.1 q.2.2.2 * (ψ.AL q.2.1 * (ψ.B q.1 * δ) * (ψ.AL q.2.2.1 * (ψ.B q.2.2.2 * δ))).trace) ^ 2 ≤ (ψ.d q.1 * ψ.d q.2.1 * ψ.M.h q.1 q.2.1 q.2.2.1 q.2.2.2) ^ 2 / (g q.1 * g q.2.2.2) * (f q.1 q.2.1 * f q.2.2.2 q.2.2.1)
    · grw [mul_pow _ (trace _), sq_trace_le]
      --> ⊢ … * (frob (ψ.AL q.2.1 * (ψ.B q.1 * δ)) * frob (ψ.AL q.2.2.1 * (ψ.B q.2.2.2 * δ))) ≤ (ψ.d q.1 * ψ.d q.2.1 * ψ.M.h q.1 q.2.1 q.2.2.1 q.2.2.2) ^ 2 / (g q.1 * g q.2.2.2) * (f q.1 q.2.1 * f q.2.2.2 q.2.2.1)
      exact le_of_eq (by simp only [f]; /-> ⊢ … = … * (g q.1 * frob (ψ.AL q.2.1 * (ψ.B q.1 * δ)) * (g q.2.2.2 * frob (ψ.AL q.2.2.1 * (ψ.B q.2.2.2 * δ)))) -/ field_simp [(h0 _).ne'])
    --> ⊢ ∑ i, f i.1 i.2.1 * f i.2.2.2 i.2.2.1 = (∑ x, f x.1 x.2) ^ 2
    · simp only [Fintype.sum_prod_type, Fintype.sum_bool]; ring
  --> ⊢ ∑ x, ∑ y, f x y ≤ ψ.size δ fun x x_1 x_2 => g x_1
  · refine (sum_le_sum fun x _ => ?_).trans_eq sum_comm
    --> x : Bool;  x✝ : x ∈ univ
    --> ⊢ ∑ y, f x y ≤ ∑ y, ∑ j, (fun x x_1 x_2 => g x_1) y x j * (ψ.B x * δ) y j ^ 2
    simp only [f, ← Finset.mul_sum]
    --> ⊢ g x * ∑ i, frob (ψ.AL i * (ψ.B x * δ)) ≤ g x * ∑ i, ∑ i_1, (ψ.B x * δ) i i_1 ^ 2
    exact mul_le_mul_of_nonneg_left (H.frob_le _) (h0 x).le

theorem abs_close_le (N) {θ : Bool → ι → ℝ} (h : ∀ x j, 0 < θ x j) :
    |2 * ψ.close 0 δ N| ≤ ψ.size δ (fun _ x j => ψ.d x ^ 2 / θ x j) + ∑ x, ∑ j, ∑ i, θ x j * N (some (x, j)) i ^ 2 := by
  rw [close, front_mul H, sum_comm_cycle]
  --> ⊢ |2 * (ψ.front δ * N.submatrix some id).trace| ≤ … + ∑ z, ∑ x, ∑ y, θ x y * N (some (x, y)) z ^ 2
  simp only [size, trace, Matrix.diag, Matrix.mul_apply (M := ψ.front δ), Fintype.sum_prod_type, Finset.mul_sum _ _ (2 : ℝ), ← sum_add_distrib]
  --> ⊢ |∑ x, ∑ x_1, ∑ i, 2 * (ψ.front δ x (x_1, i) * N.submatrix some id (x_1, i) x)| ≤ ∑ x, ∑ x_1, ∑ x_2, (ψ.d x_1 ^ 2 / θ x_1 x_2 * (ψ.B x_1 * δ) x x_2 ^ 2 + θ x_1 x_2 * N (some (x_1, x_2)) x ^ 2)
  refine abs_sum_le fun i => abs_sum_le fun x => abs_sum_le fun j => (abs_le_mean (mul_pow ..).le (sq_nonneg _) (sq_nonneg _) (h x j)).trans_eq ?_
  --> i : ι;  x : Bool;  j : ι
  --> ⊢ ψ.front δ i (x, j) ^ 2 / θ x j + θ x j * N.submatrix some id (x, j) i ^ 2 = ψ.d x ^ 2 / θ x j * (ψ.B x * δ) i j ^ 2 + θ x j * N (some (x, j)) i ^ 2
  simp only [front, of_apply, submatrix_apply, id]
  --> ⊢ (ψ.d x * (ψ.B x * δ) i j) ^ 2 / θ x j + θ x j * N (some (x, j)) i ^ 2 = …
  ring

theorem abs_cross_le (H' : ψ.mirror.Contracts η') (h : ψ.OpLe op) : |2 * ψ.F 0 0 δ' δ| ≤
    ∑ i, op / ψ.s i * ∑ I, ψ.front δ i I ^ 2 + ∑ i, op / ψ.s i * ∑ I, ψ.mirror.front δ'ᵀ i I ^ 2 := by
  have e := congrArg (·ᵀ * ψ.t) (front_mul (δ := δ'ᵀ) H' ψ.Rᵀ)
  --> e : (diagonal ψ.mirror.s * ψ.mirror.wide * (ψ.mirror.hat 0 δ'ᵀ * ψ.Rᵀ))ᵀ * ψ.t = (ψ.mirror.front δ'ᵀ * ψ.Rᵀ.submatrix some id)ᵀ * ψ.t
  simp only [transpose_mul, mirror_blocks, mirror_hat, transpose_transpose, Matrix.mul_assoc, diagonal_transpose, mirror_fields,
    H.s_mul_t, Matrix.mul_one] at e
  --> e : ψ.R * (ψ.hat 0 δ' * ψ.tall) = (ψ.Rᵀ.submatrix some id)ᵀ * ((ψ.mirror.front δ'ᵀ)ᵀ * ψ.t)
  rw [F, close, front_mul H, e, ← Matrix.mul_assoc, ← sum_add_distrib, trace, Finset.mul_sum]
  --> ⊢ |∑ i, 2 * (ψ.front δ * ((ψ.Rᵀ.submatrix some id)ᵀ * (ψ.mirror.front δ'ᵀ)ᵀ * ψ.t).submatrix some id).diag i| ≤ ∑ x, (op / ψ.s x * ∑ I, ψ.front δ x I ^ 2 + op / ψ.s x * ∑ I, ψ.mirror.front δ'ᵀ x I ^ 2)
  refine abs_sum_le fun i => ?_
  --> i : ι  ⊢ |…| ≤ op / ψ.s i * ∑ I, ψ.front δ i I ^ 2 + op / ψ.s i * ∑ I, ψ.mirror.front δ'ᵀ i I ^ 2
  have s := H.s_pos i
  --> s : 0 < ψ.s i
  have o := h.1
  --> o : 0 < op
  have := abs_le_mean (sum_mul_sq_le_sq_mul_sq univ (ψ.R.submatrix some some *ᵥ ψ.mirror.front δ'ᵀ i) (ψ.front δ i))
    (by positivity) (by positivity) o
  --> this : |2 * ∑ i_1, (ψ.R.submatrix some some *ᵥ ψ.mirror.front δ'ᵀ i) i_1 * ψ.front δ i i_1| ≤ (∑ i_1, (ψ.R.submatrix some some *ᵥ ψ.mirror.front δ'ᵀ i) i_1 ^ 2) / op + op * ∑ i_1, ψ.front δ i i_1 ^ 2
  grw [h.2, ← div_le_div_iff_of_pos_right (abs_pos_of_pos s), ← abs_div, abs_of_pos s] at this
  --> this : |(2 * …) / ψ.s i| ≤ ((op ^ 2 * ∑ J, ψ.mirror.front δ'ᵀ i J ^ 2) / op + op * ∑ i_1, ψ.front δ i i_1 ^ 2) / ψ.s i
  refine le_of_eq_of_le ?_ (this.trans_eq (by field_simp; /-> ⊢ ∑ x, ψ.mirror.front δ'ᵀ i x ^ 2 + ∑ x, ψ.front δ i x ^ 2 = ∑ x, ψ.front δ i x ^ 2 + ∑ x, ψ.mirror.front δ'ᵀ i x ^ 2 -/ ring))
  --> ⊢ … = |(2 * ∑ i_1, (ψ.R.submatrix some some *ᵥ ψ.mirror.front δ'ᵀ i) i_1 * ψ.front δ i i_1) / ψ.s i|
  simp only [Matrix.diag, Matrix.mul_apply (M := ψ.front δ), submatrix_apply, t, mul_diagonal, mul_div_assoc, sum_div]
  --> ⊢ |2 * ∑ x, ψ.front δ i x * (((ψ.Rᵀ.submatrix some id)ᵀ * (ψ.mirror.front δ'ᵀ)ᵀ) (some x) (id i) * ψ.s⁻¹ (id i))| = |2 * ∑ x, … x * (ψ.front δ i x / ψ.s i)|
  congr! 3 with I
  --> I : Bool × ι;  a✝ : I ∈ univ
  --> ⊢ ψ.front δ i I * (… (some I) (id i) * ψ.s⁻¹ (id i)) = … I * (ψ.front δ i I / ψ.s i)
  simp [Matrix.mul_apply, mulVec, dotProduct]
  --> ⊢ ψ.front δ i I * ((∑ j, ψ.R (some I) (some j) * ψ.mirror.front δ'ᵀ i j) * (ψ.s i)⁻¹) = (∑ i_1, ψ.R (some I) (some i_1) * ψ.mirror.front δ'ᵀ i i_1) * (ψ.front δ i I / ψ.s i)
  ring

/-- `e` bounds one side's share of the error. -/
def Share (ψ : Sys ι) (Z ρ : Matrix ι ι ℝ) (op e : ℝ) : Prop :=
  ∀ δ, ψ.ρ 0 δ = -ρ → |ψ.miss Z δ ρ| + ∑ i, op / ψ.s i * ∑ I, ψ.front δ i I ^ 2 ≤ e

theorem share {w : ι → ℝ} {wR : Bool → ι → ℝ} (pos : 0 < wX ∧ 0 < K ∧ 0 < β ∧ β < 1 ∧ ∀ x, 0 < g x)
    (hg : ∑ x, ∑ y, ∑ u, ∑ v, (ψ.d x * ψ.d y * ψ.M.h x y u v) ^ 2 / (g x * g v) ≤ 1)
    (hw : ∀ i, Parallel (K * (1 - η i)) (μ - op / ψ.s i) ((w i / ψ.s i) ^ 2) ∧ β * (μ - op / ψ.s i) ≤ K * (1 - η i))
    (hR : ∀ x j, 0 < wR x j ∧ g x + ψ.d x ^ 2 * (μ + 1 / wX + 1 / wR x j ^ 2) ≤ K / (1 - β * η j)) :
    ψ.Share Z ρ op (∑ x, frob (diagonal (wR x) * (ψ.R * (ψ.hat 1 Z * ψ.tall)).submatrix (some ⟨x, ·⟩) id)
      + (frob (diagonal w * ρ) + wX * ∑ x, frob (ψ.X x * ρ))) := by
  intro δ h
  --> δ : Matrix ι ι ℝ;  h : ψ.ρ 0 δ = -ρ
  --> ⊢ |ψ.miss Z δ ρ| + ∑ i, op / ψ.s i * ∑ I, ψ.front δ i I ^ 2 ≤ … + …
  obtain ⟨hX, hK, β0, β1, g0⟩ := pos
  --> hX : 0 < wX;  hK : 0 < K;  β0 : 0 < β;  β1 : β < 1;  g0 : ∀ (x : Bool), 0 < g x
  have η1 j : 0 < 1 - η j := pos_of_mul_pos_right ((mul_pos β0 (hw j).1.1).trans_le (hw j).2) hK.le
  have η2 j : 0 < 1 - β * η j := by linear_combination η1 j + mul_lt_of_lt_one_left (H.η_pos j) β1
  have : ψ.size δ (fun i x j => g x + ψ.d x ^ 2 / wR x j ^ 2 + ψ.d x ^ 2 / wX + op / ψ.s i * ψ.d x ^ 2) ≤ frob (diagonal w * ρ) := by
    refine (dissipation H (ω := fun j => (1 - η j)⁻¹) (fun j => div_pos hK (η2 j)) (hw · |>.1.1) (fun j => by simp [sq, (η1 j).ne'])
      fun i x j => by linear_combination (hR x j).2).trans (sum_le_sum fun i _ => sum_le_sum fun j _ => ?_)
    --> i : ι;  x✝¹ : i ∈ univ;  j : ι;  x✝ : j ∈ univ
    --> ⊢ K / (1 - β * η j) * ((1 - η i) * (ψ.s i * δ i j) ^ 2) - (μ - op / ψ.s i) * ((1 - η j)⁻¹ * (ψ.s i * (ψ.ρ 0 δ + δ) i j) ^ 2) ≤ (diagonal w * ρ) i j ^ 2
    obtain ⟨⟨h1, h2⟩, h3⟩ := hw i
    --> h3 : β * (μ - op / ψ.s i) ≤ K * (1 - η i);  h1 : 0 < μ - op / ψ.s i
    --> h2 : K * (1 - η i) * (μ - op / ψ.s i + (w i / ψ.s i) ^ 2) ≤ (μ - op / ψ.s i) * (w i / ψ.s i) ^ 2
    have s := H.s_pos i
    --> s : 0 < ψ.s i
    specialize η1 j
    --> η1 : 0 < 1 - η j
    have : Parallel (K * (1 - η i) / (1 - β * η j)) ((μ - op / ψ.s i) / (1 - η j)) ((w i / ψ.s i) ^ 2) := by
      refine ⟨div_pos h1 η1, ?_⟩
      --> ⊢ K * (1 - η i) / (1 - β * η j) * ((μ - op / ψ.s i) / (1 - η j) + (w i / ψ.s i) ^ 2) ≤ (μ - op / ψ.s i) / (1 - η j) * (w i / ψ.s i) ^ 2
      have := H.η_pos j
      --> this : 0 < η j
      generalize μ - op / ψ.s i = m, w i / ψ.s i = v at *
      --> m v : ℝ;  h3 : β * m ≤ K * (1 - η i);  h1 : 0 < m;  h2 : K * (1 - η i) * (m + v ^ 2) ≤ m * v ^ 2
      --> ⊢ K * (1 - η i) / (1 - β * η j) * (m / (1 - η j) + v ^ 2) ≤ m / (1 - η j) * v ^ 2
      rw [div_mul_eq_mul_div, div_le_iff₀ (η2 j)]
      --> ⊢ K * (1 - η i) * (m / (1 - η j) + v ^ 2) ≤ m / (1 - η j) * v ^ 2 * (1 - β * η j)
      field_simp
      --> ⊢ K * (1 - η i) * (m + (1 - η j) * v ^ 2) ≤ m * v ^ 2 * (1 - η j * β)
      linear_combination h2 + v ^ 2 * η j * h3
    refine le_of_eq_of_le ?_ ((sub_left_le_of_le_add (this.le (sq_nonneg _) (ψ.s i * (δ i j - ρ i j)) (ψ.s i * ρ i j))).trans_eq ?_)
    --> ⊢ … = K * (1 - η i) / (1 - β * η j) * (ψ.s i * (δ i j - ρ i j) + ψ.s i * ρ i j) ^ 2 - (μ - op / ψ.s i) / (1 - η j) * (ψ.s i * (δ i j - ρ i j)) ^ 2
    · simp only [h, Matrix.add_apply, Matrix.neg_apply]; /-> ⊢ … - (μ - op / ψ.s i) * ((1 - η j)⁻¹ * (ψ.s i * (-ρ i j + δ i j)) ^ 2) = … -/ ring
    --> ⊢ (w i / ψ.s i) ^ 2 * (ψ.s i * ρ i j) ^ 2 = (diagonal w * ρ) i j ^ 2
    · rw [diagonal_mul]; /-> ⊢ (w i / ψ.s i) ^ 2 * (ψ.s i * ρ i j) ^ 2 = (w i * ρ i j) ^ 2 -/ field_simp
  grw [miss, abs_sub, abs_add_le, abs_bulk_le H g0 hg, F, abs_close_le H _ fun x j => pow_pos (hR x j).1 2,
    abs_close_le H _ fun _ _ => hX, sum_front, XL, stack_mul, ← this]
  simp only [← size_add, frob, diagonal_mul, submatrix_apply, id, mul_pow, stack, of_apply, Finset.mul_sum _ _ wX,
    Matrix.neg_mul, Matrix.neg_apply, neg_sq]
  linarith

/-- Theorem V. -/
theorem abs_estimate_sub_le (H' : ψ.mirror.Contracts η') (S : SelfDual ψ.M ψ.d) (ho : ψ.OpLe op) {ρ' e e'}
    (h : ψ.ρ 1 Z = ρ + ρ') (he : ψ.Share Z ρ op e) (he' : ψ.mirror.Share Zᵀ ρ'ᵀ op e') :
    |ψ.M.estimate ψ.d ψ.fn - (25 + ψ.guess Z ρ + ψ.mirror.guess Zᵀ ρ'ᵀ)| ≤ e + e' := by
  obtain ⟨W, hW, hE⟩ := exists_ρ_eq_zero H S
  --> W : Matrix ι ι ℝ;  hW : ψ.ρ 1 W = 0;  hE : ψ.M.estimate ψ.d ψ.fn = 25 - 24 * ψ.α ⬝ᵥ ψ.b - ψ.Q 1 1 W W
  obtain ⟨δ, h1⟩ := exists_ρ_eq H S.le_one (-ρ)
  --> δ : Matrix ι ι ℝ;  h1 : ψ.ρ 0 δ = -ρ
  obtain ⟨δ', rfl⟩ := add_left_surjective (Z + δ) W
  --> δ' : Matrix ι ι ℝ;  hW : ψ.ρ 1 ((fun x => Z + δ + x) δ') = 0
  --> hE : ψ.M.estimate ψ.d ψ.fn = 25 - 24 * ψ.α ⬝ᵥ ψ.b - ψ.Q 1 1 ((fun x => Z + δ + x) δ') ((fun x => Z + δ + x) δ')
  have h2 : ψ.ρ 0 δ' = -ρ' := by
    rw [← add_zero 1, ρ_add, ← add_zero 1, ρ_add, h, h1] at hW
    --> hW : ρ + ρ' + -ρ + ψ.ρ 0 δ' = 0
    linear_combination (norm := abel) hW
  have : 25 + ψ.guess Z ρ + ψ.mirror.guess Zᵀ ρ'ᵀ - ψ.M.estimate ψ.d ψ.fn =
      ψ.miss Z δ ρ + ψ.mirror.miss Zᵀ δ'ᵀ ρ'ᵀ + 2 * ψ.F 0 0 δ' δ := by
    simp only [hE, guess, miss, mirror_F, mirror_ρ, mirror_half, mirror_XL, mirror_bulk,
      F_eq _ _ _ _ H S, h, h1, h2, Q, two_smul, sub_eq_add_neg, Matrix.mul_add,
      Matrix.mul_neg, mirror_start, close_add, close_neg, half_add, half_neg, edge_add, bulk_add]
    linarith [bulk_comm Z δ S, bulk_comm Z δ' S, bulk_comm δ δ' S]
  grw [abs_sub_comm, this, abs_add_three, abs_cross_le H H' ho, ← he δ h1, ← he' δ'ᵀ (by rw [mirror_ρ, h2]; /-> ⊢ (-ρ')ᵀ = -ρ'ᵀ -/ rfl)]
  --> ⊢ |ψ.miss Z δ ρ| + |ψ.mirror.miss Zᵀ δ'ᵀ ρ'ᵀ| + (∑ i, op / ψ.s i * ∑ I, ψ.front δ i I ^ 2 + ∑ i, op / ψ.s i * ∑ I, ψ.mirror.front δ'ᵀ i I ^ 2) ≤ |ψ.miss Z δ ρ| + ∑ i, op / ψ.s i * ∑ I, ψ.front δ i I ^ 2 + (|ψ.mirror.miss Zᵀ δ'ᵀ ρ'ᵀ| + ∑ i, op / ψ.mirror.s i * ∑ I, ψ.mirror.front δ'ᵀ i I ^ 2)
  simp only [mirror_fields]
  --> ⊢ … ≤ … + (|ψ.mirror.miss Zᵀ δ'ᵀ ρ'ᵀ| + ∑ i, op / ψ.s i * ∑ I, ψ.mirror.front δ'ᵀ i I ^ 2)
  linarith

end Sys

end

end Fock
end

section -- Mps.Slot
/-! What the circuits compute. -/

namespace Fock.Stored

open Finset Matrix Mps

noncomputable section

variable {ι κ μ α : Type} [Fintype ι] [DecidableEq ι] [Fintype κ] [Fintype μ] [Fintype α]

theorem dot_eq (U W : Matrix μ κ ℝ) : dot U W = ∑ i, ∑ j, U i j * W i j := sum_comm

theorem square_eq (U : Matrix μ κ ℝ) : square U = frob U := by simp only [square, dot_eq, frob, sq]

@[simp] theorem zero_dot (U : Matrix μ κ ℝ) : dot 0 U = 0 := by simp [dot]

@[local simp] theorem outer_zero (u : μ → ℝ) : vecMulVec u (0 : κ → ℝ) = 0 := ext fun _ _ => mul_zero _

theorem dot_stack (u w : κ → ℝ) (U W : Bool → Matrix ι κ ℝ) : dot (stack u U) (stack w W) = u ⬝ᵥ w + ∑ x, dot (U x) (W x) := by
  simp only [dot_eq]; /-> ⊢ ∑ i, ∑ j, stack u U i j * stack w W i j = u ⬝ᵥ w + ∑ x, ∑ i, ∑ j, U x i j * W x i j -/ exact sum_ext _

theorem dot_mul (U W : Matrix μ ι ℝ) (q : Matrix ι κ ℝ) : dot (U * q) (W * q) = dot U (W * (q * qᵀ)) := by
  simp only [dot, transpose_mul, Matrix.mul_assoc, trace_mul_comm qᵀ]

theorem sum_dot_mul {q : α → Matrix ι κ ℝ} (h : ∑ k, q k * (q k)ᵀ = 1) (U W : Matrix μ ι ℝ) :
    ∑ k, dot (U * q k) (W * q k) = dot U W := by
  simp only [dot_mul]
  --> ⊢ ∑ x, dot U (W * (q x * (q x)ᵀ)) = dot U W
  simp only [dot, ← trace_sum, ← Matrix.mul_sum, h, Matrix.mul_one]

/-! ### The slot and the states -/

variable [Zero ι] (N : Matrix ι ι ℝ) (U W : Matrix ι κ ℝ) {T : Stored ι}

def hd : κ → ℝ := U 0

def tl : Matrix (State ι) κ ℝ := U.submatrix (↑) id

def states : Matrix (State ι) (State ι) ℝ := N.submatrix (↑) (↑)

def row0 (j : State ι) : ℝ := N 0 j

theorem dot_split : dot U W = hd U ⬝ᵥ hd W + dot (tl U) (tl W) := by
  simp only [dot_eq]; /-> ⊢ ∑ i, ∑ j, U i j * W i j = hd U ⬝ᵥ hd W + ∑ i, ∑ j, tl U i j * tl W i j -/ exact Fintype.sum_eq_add_sum_subtype_ne _ 0

@[simp low] theorem hd_mul : hd (N * U) = N 0 0 • hd U + row0 N ᵥ* tl U :=
  funext fun _ => Fintype.sum_eq_add_sum_subtype_ne _ 0

@[simp low] theorem tl_mul : tl (N * U) = vecMulVec (row0 Nᵀ) (hd U) + states N * tl U :=
  ext fun _ _ => Fintype.sum_eq_add_sum_subtype_ne _ 0

@[simp] theorem split_add : hd (U + W) = hd U + hd W ∧ tl (U + W) = tl U + tl W := ⟨rfl, rfl⟩

@[simp] theorem split_zero : hd (0 : Matrix ι κ ℝ) = 0 ∧ tl (0 : Matrix ι κ ℝ) = 0 := ⟨rfl, rfl⟩

@[simp] theorem split_diagonal (w : ι → ℝ) :
    hd (diagonal w * U) = w 0 • hd U ∧ tl (diagonal w * U) = diagonal (fun i : State ι => w i) * tl U := by
  constructor <;> ext <;> simp [hd, tl]

@[simp] theorem split_coef (c c0 : ℝ) : hd (coef (ι := ι) c c0 * U) = c0 • hd U ∧ tl (coef (ι := ι) c c0 * U) = c • tl U := by
  simp [coef, fun i : State ι => i.2, smul_eq_diagonal_mul]

@[simp] theorem states_transpose : states Nᵀ = (states N)ᵀ := rfl

theorem sys_fields : T.sys.t = diagonal (fun i : State ι => T.t i) ∧ T.sys.a = row0 (T.B false) ∧ T.sys.b = row0 (T.B false)ᵀ ∧
    T.sys.M = T.M ∧ T.sys.d = T.d ∧ ∀ x, T.sys.B x = states (T.B x) ∧ T.sys.X x = T.sign • states (T.X x) :=
  ⟨by simp [Mps.t, sys], rfl, rfl, rfl, rfl, fun _ => ⟨rfl, rfl⟩⟩

theorem sys_mirror : T.mirror.sys = T.sys.mirror := by simp [sys, mirror, Sys.mirror]

/-! ### The residual -/

namespace Res

variable {e : Matrix ι κ ℝ} {z : Bool → Matrix ι κ ℝ} (R : T.Res e z)

theorem eq : stack (hd (R.out false)) (tl <| R.out ·) = T.sys.R * stack (hd e) (tl <| z ·) := by
  simp only [Sys.R_mul_stack, Sys.XL, Sys.XR, tall_eq, wide_eq, abreast_mul_stack, stack_mul, stack_add, gauges, sys_fields]
  refine congrArg₂ _ ?_ (funext (Bool.rec ?_ ?_))
  all_goals open Expand in
    simp [mix, times, four, both, A, out_eq, top_eq, l_eq, XVz_eq, ABz_eq, r_eq, Xz_eq, b_eq, Bz_eq]; module

theorem hd_true : hd (R.out true) = 0 := by simp [mix, times, both, out_eq]

theorem sum_square : ∑ x, square (R.out x) = square (T.sys.R * stack (hd e) (tl <| z ·)) := by
  simp [← R.eq, square, dot_stack, dot_split (R.out _), hd_true]; /-> ⊢ dot (tl (R.out true)) (tl (R.out true)) + (hd (R.out false) ⬝ᵥ hd (R.out false) + dot (tl (R.out false)) (tl (R.out false))) = hd (R.out false) ⬝ᵥ hd (R.out false) + (dot (tl (R.out true)) (tl (R.out true)) + dot (tl (R.out false)) (tl (R.out false))) -/ ring

end Res

theorem Inner.eq {c : ℝ} {z : Bool → Matrix ι κ ℝ} (I : T.Inner c z) (x) :
    tl (I.out x) = c • (T.sys.R * stack 0 (tl <| z ·)).submatrix (some ⟨x, ·⟩) id := by
  have (v : κ → ℝ) (Y : Bool → Matrix (State ι) κ ℝ) : (stack v Y).submatrix (some ⟨x, ·⟩) id = Y x := rfl
  simp only [Sys.R_mul_stack, Sys.XL, Sys.XR, tall_eq, wide_eq, abreast_mul_stack, stack_mul, stack_add, gauges, sys_fields, this]
  cases x
  --> this : ∀ (v : κ → ℝ) (Y : Bool → Matrix (State ι) κ ℝ), (stack v Y).submatrix (fun x => some (false, x)) id = Y false
  --> ⊢ (long)
  all_goals open Expand in simp [mix, times, four, both, A, out_eq, XVz_eq, ABz_eq, Xz_eq, Bz_eq]; module

theorem opLe_of_inner {c op : ℝ} (hc : c ≠ 0) (ho : 0 < op) (h : ∀ z : Bool → Matrix ι Unit ℝ,
    ∃ I : T.Inner c z, ∑ x, square (I.out x) ≤ (c * op) ^ 2 * ∑ x, square (z x)) : T.sys.OpLe op := by
  refine ⟨ho, fun z => le_of_mul_le_mul_left ?_ (sq_pos_of_ne_zero hc)⟩
  --> z : Bool × State ι → ℝ
  --> ⊢ c ^ 2 * ∑ I, (T.sys.R.submatrix some some *ᵥ z) I ^ 2 ≤ c ^ 2 * (op ^ 2 * ∑ J, z J ^ 2)
  obtain ⟨I, h⟩ := h fun x => .of fun i _ => if h : i = 0 then 0 else z (x, ⟨i, h⟩)
  --> I : T.Inner c fun x => of fun i x_1 => if h : i = 0 then 0 else z (x, ⟨i, h⟩)
  --> h : ∑ x, square (I.out x) ≤ (c * op) ^ 2 * ∑ x, square (of fun i x_1 => if h : i = 0 then 0 else z (x, ⟨i, h⟩))
  simp only [square, dot_split, I.eq] at h
  refine le_trans (le_trans (le_of_eq ?_) (sum_le_sum fun x _ => le_add_of_nonneg_left (sum_nonneg fun _ _ => mul_self_nonneg _)))
    (h.trans_eq ?_)
  --> ⊢ … = ∑ i, dot (c • (T.sys.R * stack 0 fun x => tl (of fun i x_1 => if h : i = 0 then 0 else z (x, ⟨i, h⟩))).submatrix (fun x => some (i, x)) id) (c • (T.sys.R * stack 0 fun x => tl (of fun i x_1 => if h : i = 0 then 0 else z (x, ⟨i, h⟩))).submatrix (fun x => some (i, x)) id)
  all_goals
    simp only [dot_eq, ← sq]
    simp [Fintype.sum_prod_type, hd, tl, fun i : State ι => i.2, mul_pow, Finset.mul_sum _ _ (_ ^ 2), stack,
      Matrix.mul_apply, mulVec, dotProduct, mul_assoc, -Fintype.univ_bool]

variable {η : ι → ℝ}

def port (y : Bool) : Matrix (Ext (State ι)) ι ℝ := stack (hd (ι := ι) (two 1 0 y)) fun x => tl (if x = y then 1 else 0)

theorem sum_ports (Y : Matrix μ (Ext (State ι)) ℝ) : ∑ y, square (Y * port (ι := ι) y) = frob Y := by
  refine (sum_dot_mul ?_ Y Y).trans (square_eq Y)
  --> ⊢ ∑ k, port k * (port k)ᵀ = 1
  ext (_ | ⟨_ | _, i⟩) (_ | ⟨_ | _, j⟩) <;>
    simp [Matrix.mul_apply, port, stack, hd, tl, one_apply, Subtype.ext_iff, fun i : State ι => i.2, fun i : State ι => i.2.symm]

theorem Norm.sum_eq (N : T.Norm η) :
    N.sum = frob (diagonal (fun i : State ι => N.weight i.1) * (abreast T.sys.a (fun x => (T.sys.B x)ᵀ) * T.sys.R)) + frob T.sys.R := by
  simp only [Norm.sum, sum_add_distrib, Res.sum_square, ← sum_ports, Matrix.mul_assoc]
  --> ⊢ ∑ x, square (N.AR x) + ∑ x, square (T.sys.R * stack (hd (two 1 0 x)) fun x_1 => tl (if x_1 = x then 1 else 0)) = ∑ x, square ((diagonal fun i => N.weight ↑i) * (… * (T.sys.R * port x))) + ∑ y, square (T.sys.R * port y)
  congr! 2 with y
  --> y : Bool;  a✝ : y ∈ univ
  --> ⊢ square (N.AR y) = square ((diagonal fun i => N.weight ↑i) * (… * (T.sys.R * port y)))
  rw [port, ← (N.res y).eq, abreast_mul_stack, square, dot_split]
  --> ⊢ hd (N.AR y) ⬝ᵥ hd (N.AR y) + dot (tl (N.AR y)) (tl (N.AR y)) = square ((diagonal fun i => N.weight ↑i) * (vecMulVec T.sys.a (hd ((N.res y).out false)) + ∑ x, (T.sys.B x)ᵀ * tl ((N.res y).out x)))
  open Expand in simp [AR_eq, BR_eq, mix, times, both, Res.hd_true, sys_fields]
  exact congrArg square (by abel)

theorem Norm.normBound_le (N : T.Norm η) (H : T.sys.Contracts (η ·)) : T.sys.normBound T.M T.sys.X (η ·) ≤ N.sum := by
  rw [N.sum_eq, add_comm]
  --> ⊢ … ≤ frob T.sys.R + frob ((diagonal fun i => N.weight ↑i) * ((abreast T.sys.a fun x => (T.sys.B x)ᵀ) * T.sys.R))
  refine add_le_add le_rfl (sum_le_sum fun i _ => sum_le_sum fun J _ => ?_)
  --> i : State ι;  x✝¹ : i ∈ univ;  J : Mps.Ext (State ι);  x✝ : J ∈ univ
  --> ⊢ (T.sys.tallᵀ * T.sys.residual T.M T.sys.X) i J ^ 2 / (fun x => η ↑x) i ≤ … i J ^ 2
  have : T.sys.tallᵀ = T.sys.t * abreast T.sys.a fun x => (T.sys.B x)ᵀ := by
    rw [← T.sys.mirror_blocks.2.1, wide_eq, mul_abreast]; simp only [gauges]; /-> ⊢ (abreast (T.sys.mirror.t *ᵥ T.sys.mirror.b) fun x => T.sys.mirror.t * T.sys.mirror.B x) = abreast (T.sys.t *ᵥ T.sys.a) fun x => T.sys.t * (T.sys.B x)ᵀ -/ rfl
  rw [this, Matrix.mul_assoc, sys_fields.1, diagonal_mul, diagonal_mul, div_le_iff₀ (H.η_pos i), mul_pow, mul_pow, mul_right_comm]
  --> ⊢ T.t ↑i ^ 2 * (… * T.sys.residual T.M T.sys.X) i J ^ 2 ≤ N.weight ↑i ^ 2 * η ↑i * ((abreast T.sys.a fun x => (T.sys.B x)ᵀ) * T.sys.R) i J ^ 2
  exact mul_le_mul_of_nonneg_right (N.rows i i.2) (sq_nonneg _)

theorem Norm.opLe (N : T.Norm η) {op : ℝ} (ho : 0 < op) (h : N.sum ≤ op ^ 2) : T.sys.OpLe op := by
  refine ⟨ho, fun z => ?_⟩
  --> z : Bool × State ι → ℝ  ⊢ ∑ I, (T.sys.R.submatrix some some *ᵥ z) I ^ 2 ≤ op ^ 2 * ∑ J, z J ^ 2
  grw [← h, N.sum_eq, ← zero_le_frob (_ * _), zero_add, frob, sum_mul, Fintype.sum_option]
  --> ⊢ … ≤ (∑ j, T.sys.R none j ^ 2) * ∑ J, z J ^ 2 + ∑ i, (∑ j, T.sys.R (some i) j ^ 2) * ∑ J, z J ^ 2
  refine le_add_of_nonneg_of_le (by positivity) (sum_le_sum fun I _ => (sum_mul_sq_le_sq_mul_sq _ _ _).trans ?_)
  --> I : Bool × State ι;  x✝ : I ∈ univ
  --> ⊢ (∑ i, T.sys.R.submatrix some some I i ^ 2) * ∑ i, z i ^ 2 ≤ (∑ j, T.sys.R (some I) j ^ 2) * ∑ J, z J ^ 2
  grw [Fintype.sum_option, ← sq_nonneg (T.sys.R _ _), zero_add]
  --> ⊢ … ≤ (∑ i, T.sys.R (some I) (some i) ^ 2) * ∑ J, z J ^ 2
  rfl

/-! ### The value -/

variable {step : ι → ℕ} {w : ι → ℝ} {k n : ℕ} {op : ℝ}

def lower (step : ι → ℕ) (Y : Matrix (State ι) (State ι) ℝ) : Matrix (State ι) (State ι) ℝ :=
  .of fun i j => mask step (step j) i * Y i j

theorem lower_add (Y : Matrix (State ι) (State ι) ℝ) : Y = lower step Y + (lower step Yᵀ)ᵀ := by
  ext i j
  --> i j : State ι  ⊢ Y i j = (lower step Y + (lower step Yᵀ)ᵀ) i j
  simp [lower, mask, cols, i.2, j.2]
  --> ⊢ Y i j = (if step ↑i < step ↑j then Y i j else (if step ↑i = step ↑j then 1 else 0) / 2 * Y i j) + if step ↑j < step ↑i then Y i j else (if step ↑j = step ↑i then 1 else 0) / 2 * Y i j
  grind

variable (T) in
def ρ : Matrix (State ι) (State ι) ℝ := T.sys.ρ 1 (states T.Z)

namespace Step

variable (S : T.Step step w k)

theorem ρ_eq : tl (mix (times 1 (S.ZQ :: both S.VZA))) = T.ρ * tl S.Q := by
  open Expand in simp [mix, times, both, Stored.A, ZQ_eq, VZA_eq, ZA_eq, A_eq, ρ, Sys.ρ_eq, gauges, sys_fields]
  abel

theorem tl_low : tl S.low = lower step T.ρ * tl S.Q := by
  simp only [low_eq, split_diagonal, ρ_eq, Q_eq, ← Matrix.mul_assoc]
  --> ⊢ (diagonal fun i => mask step k ↑i) * T.ρ * tl (diagonal (cols step k)) = lower step T.ρ * tl (diagonal (cols step k))
  refine Matrix.ext fun i l => sum_congr rfl fun j _ => ?_
  --> i : State ι;  l : ι;  j : State ι;  x✝ : j ∈ univ
  --> ⊢ (fun j => ((diagonal fun i => mask step k ↑i) * T.ρ) i j) j * (fun j => tl (diagonal (cols step k)) j l) j = (fun j => lower step T.ρ i j) j * (fun j => tl (diagonal (cols step k)) j l) j
  simp only [diagonal_mul, tl, submatrix_apply, diagonal_apply, lower, of_apply, cols]
  --> ⊢ (mask step k ↑i * T.ρ i j * if ↑j = id l then if ↑j = 0 then 0 else if step ↑j = k then 1 else 0 else 0) = mask step (step ↑j) ↑i * T.ρ i j * if ↑j = id l then if ↑j = 0 then 0 else if step ↑j = k then 1 else 0 else 0
  grind

theorem error_eq (c : ℝ) : square S.P + c * ∑ x, square (S.Xlow x) =
    square (diagonal (fun i : State ι => w i.1) * lower step T.ρ * tl S.Q) + c * ∑ x, square (T.sys.X x * lower step T.ρ * tl S.Q) := by
  simp [square, dot_split, P_eq, Xlow_eq, mix, tl_low, Matrix.mul_assoc, sys_fields]

theorem value_eq (H : T.sys.Contracts (η ·)) : S.value =
    dot ((T.sys.XR * T.sys.hat 1 (states T.Z))ᵀ * tl S.Q) (T.sys.tall * (diagonal T.sys.s * (T.ρ - (2 : ℝ) • lower step T.ρ)) * tl S.Q) := by
  have : hd (mix (times 1 (S.ZQ :: both S.VZA))) = 0 := by simp [mix, times, both]
  rw [transpose_mul, ← Sys.mirror_hat, ← T.sys.mirror_blocks.2.2.1, ← sys_mirror]
  --> ⊢ S.value = dot (T.mirror.sys.hat 1 (states T.Z)ᵀ * T.mirror.sys.XL * tl S.Q) …
  simp only [Sys.XL, Sys.hat_mul_stack, tall_eq, stack_mul, dot_stack, gauges, vecMul_vecMul, Matrix.mul_assoc, H.t_mul_s, value,
    dot_split, Bodd_eq, mix, hd_mul (T.B _), tl_mul (T.B _), split_add, split_coef, ρ_eq, this, tl_low, Matrix.sub_mul]
  simp [rT_eq, BT_eq, ZXT_eq, XT_eq, mix, times, both, Matrix.mul_assoc, sys_fields, mirror, Op.flip, neg_add_eq_sub]
  open Expand in simp; ring

end Step

theorem sum_steps (h : ∀ i, step i < n) (U W : Matrix μ (State ι) ℝ) :
    ∑ k : Fin n, dot (U * tl (diagonal (cols step k))) (W * tl (diagonal (cols step k))) = dot U W := by
  refine sum_dot_mul (Matrix.ext fun i j => ?_) U W
  --> i j : State ι  ⊢ (∑ k, tl (diagonal (cols step ↑k)) * (tl (diagonal (cols step ↑k)))ᵀ) i j = 1 i j
  rw [Matrix.sum_apply, Fintype.sum_eq_single ⟨_, h i⟩] <;>
    simp +contextual [Matrix.mul_apply, tl, diagonal_apply, cols, i.2, j.2, one_apply, Fin.ext_iff, Subtype.ext_iff] <;> grind

theorem dot_tl_one (U W : Matrix μ (State ι) ℝ) : dot (U * tl (1 : Matrix ι ι ℝ)) (W * tl (1 : Matrix ι ι ℝ)) = dot U W := by
  rw [dot_mul, show tl (1 : Matrix ι ι ℝ) * (tl (1 : Matrix ι ι ℝ))ᵀ = 1 by
    ext i j; simp [Matrix.mul_apply, tl, one_apply, Subtype.ext_iff], Matrix.mul_one]

namespace Side

variable (S : T.Side η step n op)

theorem input_eq : stack (hd (S.A false)) (tl <| S.ZA ·) = T.sys.hat 1 (states T.Z) * T.sys.tall * tl (1 : Matrix ι ι ℝ) := by
  simp [-Matrix.mul_one, -mul_one, ZA_eq, A_eq, Stored.A, mix, Sys.hat_mul_tall, stack_mul, gauges, sys_fields, Matrix.mul_assoc]

theorem value_eq (h : ∀ i, step i < n) : S.value = T.sys.guess (states T.Z) (lower step T.ρ) := by
  refine congrArg₂ _ (congrArg₂ (-12 * · - · / 2) ?_ ?_) ?_
  --> ⊢ dot S.bT (S.A false) = T.sys.α ⬝ᵥ T.sys.b
  · simp only [dot_split, bT_eq, BT_eq, A_eq, Stored.A, mix]
    --> ⊢ hd (coef 0 1 * ((T.B false)ᵀ * (coef 1 0 * 1 + 0)) + 0) ⬝ᵥ hd (T.B false * diagonal T.t * (coef 1 0 * 1 + 0)) + dot (tl (coef 0 1 * ((T.B false)ᵀ * (coef 1 0 * 1 + 0)) + 0)) (tl (T.B false * diagonal T.t * (coef 1 0 * 1 + 0))) = T.sys.α ⬝ᵥ T.sys.b
    simpa [-Matrix.mul_one, -mul_one, Matrix.mul_assoc, stack_mul, dot_stack, gauges, sys_fields, dotProduct_comm (row0 _)]
      using dot_tl_one (stack (ι := ι) T.sys.b 0) (stack T.sys.α 0)
  --> ⊢ dot S.bT (S.res.out false) + ∑ x, dot (S.ZBT x) (S.res.out x) = T.sys.F 1 1 (states T.Z) (states T.Z)
  · rw [Sys.F, Sys.close, ← Matrix.mul_assoc, ← transpose_transpose (_ * _ * T.sys.hat _ _), ← dot, ← dot_tl_one, Matrix.mul_assoc T.sys.R,
      ← S.input_eq, ← S.res.eq, S.contracts.s_mul_wide, transpose_mul, ← Sys.mirror_hat]
    --> ⊢ … = dot (T.sys.mirror.hat 1 (states T.Z)ᵀ * (abreast T.sys.b T.sys.B)ᵀ * tl 1) (stack (hd (S.res.out false)) fun x => tl (S.res.out x))
    simp [-Matrix.mul_one, -mul_one, dot_split, bT_eq, BT_eq, ZBT_eq, mix, abreast, Sys.hat_mul_stack, stack_mul, dot_stack, sys_fields, Matrix.mul_assoc]
  --> ⊢ ∑ k, (S.steps k).value = T.sys.half 1 (states T.Z) (T.sys.ρ 1 (states T.Z) - 2 • lower step T.ρ)
  · simp only [Step.value_eq _ S.contracts, Step.Q_eq, sum_steps h]
    --> ⊢ dot (T.sys.XR * T.sys.hat 1 (states T.Z))ᵀ (T.sys.tall * (diagonal T.sys.s * (T.ρ - 2 • lower step T.ρ))) = …
    simp only [dot, transpose_transpose, Sys.half, Matrix.mul_assoc, ρ]

theorem square_RZ (x) : square (S.RZ x) = square (diagonal (fun j : State ι => S.wR x j.1) *
    (T.sys.R * (T.sys.hat 1 (states T.Z) * T.sys.tall)).submatrix (some ⟨x, ·⟩) id) := by
  refine .trans ?_ (dot_tl_one _ _)
  --> ⊢ square (S.RZ x) = dot ((diagonal fun j => S.wR x ↑j) * … * tl 1) ((diagonal fun j => S.wR x ↑j) * (T.sys.R * (T.sys.hat 1 (states T.Z) * T.sys.tall)).submatrix (fun x_1 => some (x, x_1)) id * tl 1)
  have (Y : Matrix (Ext (State ι)) (State ι) ℝ) (W : Matrix (State ι) ι ℝ) :
      Y.submatrix (some ⟨x, ·⟩) id * W = (Y * W : Matrix (Ext (State ι)) ι ℝ).submatrix (some ⟨x, ·⟩) id := rfl
  rw [Matrix.mul_assoc, this, Matrix.mul_assoc, ← S.input_eq, ← S.res.eq, square, dot_split]
  --> ⊢ hd (S.RZ x) ⬝ᵥ hd (S.RZ x) + dot (tl (S.RZ x)) (tl (S.RZ x)) = dot ((diagonal fun j => S.wR x ↑j) * (stack (hd (S.res.out false)) fun x => tl (S.res.out x)).submatrix (fun x_1 => some (x, x_1)) id) ((diagonal fun j => S.wR x ↑j) * (stack (hd (S.res.out false)) fun x => tl (S.res.out x)).submatrix (fun x_1 => some (x, x_1)) id)
  simp [RZ_eq, mix]
  --> ⊢ dot ((diagonal fun i => S.wR x ↑i) * tl (S.res.out x)) ((diagonal fun i => S.wR x ↑i) * tl (S.res.out x)) = dot ((diagonal fun i => S.wR x ↑i) * …) ((diagonal fun i => S.wR x ↑i) * …)
  rfl

theorem share (h : ∀ i, step i < n) : T.sys.Share (states T.Z) (lower step T.ρ) op S.error := by
  convert T.sys.share (states T.Z) S.contracts (op := op) (w := (S.weight ·)) S.pos S.le_g (fun i => by
    --> i : State ι
    --> ⊢ Parallel (S.K * (1 - η ↑i)) (S.μ - op / T.sys.s i) ((S.weight ↑i / T.sys.s i) ^ 2) ∧ S.β * (S.μ - op / T.sys.s i) ≤ S.K * (1 - η ↑i)
    simpa [sys] using S.rows i i.2) fun x j => S.columns x j j.2
  --> ⊢ S.error = ∑ x, frob ((diagonal fun j => S.wR x ↑j) * (T.sys.R * (T.sys.hat 1 (states T.Z) * T.sys.tall)).submatrix (fun x_1 => some (x, x_1)) id) + (frob ((diagonal fun x => S.weight ↑x) * lower step T.ρ) + S.wX * ∑ x, frob (T.sys.X x * lower step T.ρ))
  simp only [error, Step.error_eq, square_RZ]
  --> ⊢ ∑ x, square … + ∑ x, (square ((diagonal fun i => S.weight ↑i) * lower step T.ρ * tl (S.steps x).Q) + S.wX * ∑ x_1, square (T.sys.X x_1 * lower step T.ρ * tl (S.steps x).Q)) = ∑ x, frob ((diagonal fun j => S.wR x ↑j) * (T.sys.R * (T.sys.hat 1 (states T.Z) * T.sys.tall)).submatrix (fun x_1 => some (x, x_1)) id) + (frob ((diagonal fun i => S.weight ↑i) * lower step T.ρ) + …)
  simp only [sum_add_distrib, ← Finset.mul_sum, sum_comm (γ := Fin n), Step.Q_eq, ← square_eq, square, sum_steps h]

theorem square_bT : square S.bT = ∑ i, T.sys.b i ^ 2 := by
  simp only [square, dot_split, bT_eq, BT_eq, mix, sq, ← dotProduct.eq_1]
  --> ⊢ hd (coef 0 1 * ((T.B false)ᵀ * (coef 1 0 * 1 + 0)) + 0) ⬝ᵥ hd (coef 0 1 * ((T.B false)ᵀ * (coef 1 0 * 1 + 0)) + 0) + dot (tl (coef 0 1 * ((T.B false)ᵀ * (coef 1 0 * 1 + 0)) + 0)) (tl (coef 0 1 * ((T.B false)ᵀ * (coef 1 0 * 1 + 0)) + 0)) = T.sys.b ⬝ᵥ T.sys.b
  simpa [-Matrix.mul_one, -mul_one, stack_mul, dot_stack, sys_fields] using dot_tl_one (stack (ι := ι) T.sys.b 0) (stack T.sys.b 0)

theorem abs_estimate_sub_le {η'} (S' : T.mirror.Side η' step n op) (D : SelfDual T.M T.d) (ho : T.sys.OpLe op) (h : ∀ i, step i < n) :
    |T.M.estimate T.d T.sys.fn - (25 + S.value + S'.value)| ≤ S.error + S'.error := by
  have := S'.share h
  --> this : T.mirror.sys.Share (states T.mirror.Z) (lower step T.mirror.ρ) op S'.error
  rw [S.value_eq h, S'.value_eq h]
  --> ⊢ |T.M.estimate T.d T.sys.fn - (25 + T.sys.guess (states T.Z) (lower step T.ρ) + T.mirror.sys.guess (states T.mirror.Z) (lower step T.mirror.ρ))| ≤ S.error + S'.error
  simp only [ρ, sys_mirror, show states T.mirror.Z = (states T.Z)ᵀ from rfl, Sys.mirror_ρ] at this ⊢
  --> this : T.sys.mirror.Share (states T.Z)ᵀ (lower step (T.sys.ρ 1 (states T.Z))ᵀ) op S'.error
  --> ⊢ |T.M.estimate T.d T.sys.fn - (25 + T.sys.guess (states T.Z) (lower step (T.sys.ρ 1 (states T.Z))) + T.sys.mirror.guess (states T.Z)ᵀ (lower step (T.sys.ρ 1 (states T.Z))ᵀ))| ≤ S.error + S'.error
  exact T.sys.abs_estimate_sub_le _ S.contracts (sys_mirror (T := T) ▸ S'.contracts) D ho (lower_add _) (S.share h) this

end Side

end

end Fock.Stored
end

section -- Mps.Bound
/-! The circuits bound the speed. -/

namespace Fock.Stored

variable {ι : Type} [Fintype ι] [DecidableEq ι] [Zero ι] {T : Stored ι} {η η' : ι → ℝ} {step : ι → ℕ} {n : ℕ}
  {op c C τ tiny r : ℝ} (S : T.Side η step n op) (S' : T.mirror.Side η' step n op)

theorem Side.abs_value_sub_le_of_sqLe (N : SqLe (T.M.res T.sys.fn) r)
    (hF : Frame T.M T.d (fun _ => 1) C τ) (ho : T.sys.OpLe op) (hn : ∀ i, step i < n)
    (hc : 1.001 * C + 1e8 * τ ≤ c) (ht : 1e8 * τ * (1 + C) ≤ tiny) :
    |_root_.value - (25 + S.value + S'.value)| ≤ S.error + S'.error + c * r + tiny * (1 + square S.bT) := by
  grw [abs_sub_le _ (T.M.estimate T.d T.sys.fn), hF.abs_value_sub_estimate_le S.contracts.sqLe_fn N,
    S.abs_estimate_sub_le S' hF.selfDual ho hn, S.square_bT]
  --> ⊢ 1.001 * C * r + 1e8 * τ * (1 + r + (1 + C) * ∑ i, T.sys.b i ^ 2) + (S.error + S'.error) ≤ S.error + S'.error + c * r + tiny * (1 + ∑ i, T.sys.b i ^ 2)
  obtain ⟨k, -, θ, -, -, -, -, C0, θ0, -, h, -⟩ := hF
  --> k : ℕ;  θ : ℝ;  C0 : 0 ≤ C;  θ0 : 0 ≤ θ;  h : θ ^ k ≤ τ
  have τ0 := (pow_nonneg θ0 k).trans h
  --> τ0 : 0 ≤ τ
  have r0 : 0 ≤ r := le_trans (by positivity) (N 0)
  linear_combination r * hc + (1 + ∑ i, T.sys.b i ^ 2) * ht + 1e8 * mul_nonneg τ0 C0

theorem Side.abs_value_sub_le (N : T.Norm η)
    (hF : Frame T.M T.d (fun _ => 1) C τ) (ho : T.sys.OpLe op) (hn : ∀ i, step i < n)
    (hc : 1.001 * C + 1e8 * τ ≤ c) (ht : 1e8 * τ * (1 + C) ≤ tiny) :
    |_root_.value - (25 + S.value + S'.value)| ≤ S.error + S'.error + c * N.sum + tiny * (1 + square S.bT) :=
  S.abs_value_sub_le_of_sqLe S' ((S.contracts.sqLe_res _ _).mono (N.normBound_le S.contracts)) hF ho hn hc ht

end Fock.Stored
end

section -- Mps.Net
/-! A correction `χ` to the automaton, which is never stored. `χ w` is a sum over the positions in `w`, and near each one the
automaton is replaced by a chain of arbitrary linear boxes, one for each letter. Every box runs in two lanes: `false` has the
values of a function of the suffix, and `true` those of `M.inner` of it. Words index the letters between a node and the centre,
outermost first. The twin is py/net.py. Owner: helper5. -/

namespace Fock.Stored

open Finset Matrix

variable {ι κ α : Type} [Fintype ι] [DecidableEq ι] [Zero ι] [Fintype κ] (T : Stored ι)

def whole (Y : α) (c : ℝ) : α × ℝ × ℝ := (Y, c, c)

def only (p : Prop) [Decidable p] (l : List α) : List α := if p then l else []

structure Metric (ι : Type) where
  (r : ℕ) (W : ℕ → View ι) (growth : ℕ → ι → ℝ) (scale weight : ι → ℝ) (margin : ℝ)


/-! ### The boxes -/

variable (e : ℕ) (z : Word → Matrix ι κ ℝ)

def endTerms (p : Matrix ι κ ℝ) (z : Bool → Matrix ι κ ℝ) (b : Bool) : List (Matrix ι κ ℝ × ℝ × ℝ) :=
  (p, 0, T.M.R.d b) :: both fun a => (z a, 0, T.M.R.m a b)

/-- The slot of `z w` says that the suffix ends after `w`. Beyond depth `e + 1`, `z w` is the vector of the rest of it. -/
structure Suffix (G : Metric ι) (γ : ℝ) (u : Word → ℕ → Matrix ι κ ℝ) where
  (U VU β Vh XU m : Word → Matrix ι κ ℝ) (Wu far : Word → ℕ → Matrix ι κ ℝ)
  leaves : ∀ w ∈ words (e + 2), U w = z w
  U_eq : ∀ w ∈ upTo (e + 1), U w = mix (times 1 (both fun c => VU (c :: w))) ∧
    ∀ c, VU (c :: w) = diagonal T.t * T.B c * mix [(U (c :: w), 1, 0), (z w, 0, two 1 0 c)]
  far_eq : ∀ w ∈ words (e + 1), far w 0 = 0 ∧
    ∀ c < G.r, Wu w c = (G.W c)ᵀ * mix [(u w c, γ, γ)] ∧ far w (c + 1) = mix (times 1 [far w c, Wu w c])
  XU_eq : ∀ w ∈ words (e + 1), β w = (diagonal T.t * T.B false * slot : View ι) * mix [(z w, 0, 1)] ∧
    ∀ c, XU (c :: w) = diagonal T.t * T.X c * mix [(U (c :: w), T.sign, 0)]
  m_eq : ∀ w ∈ words e, ∀ b,
    m (b :: w) = mix (times 1 (far (b :: w) G.r :: both (fun c => Vh (c :: b :: w)) ++ both fun c => XU (c :: b :: w))) ∧
    ∀ c, Vh (c :: b :: w) = diagonal T.t * T.B c * mix ((β (b :: w), T.M.R.d c, 0) ::
      four (fun a y => (U (y :: a :: w), T.M.h a y b c, 0)) ++ two (T.endTerms (z w) (fun a => z (a :: w)) b) [] c)

/-- `inp l w` and `out l w` are the wires of a box in lane `l` at the word `w`. -/
structure Wires (ι κ : Type) where
  (inp out : Bool → Word → ℕ → Matrix ι κ ℝ) (box : ℕ → Box ι) (n : ℕ → ℕ)

/-- The inputs of a box behind the letter `b`: the `n` wires `x` for each next letter, and the end of the word. -/
def Gathers (n : ℕ) (p : Matrix ι κ ℝ) (z : Bool → Matrix ι κ ℝ) (z' : Bool → Bool → Matrix ι κ ℝ)
    (x : Bool → Bool → Bool → ℕ → Matrix ι κ ℝ) (b : Bool) (inp : Bool → ℕ → Matrix ι κ ℝ) : Prop := ∀ l,
  inp l (2 * n) = mix (two [(z b, 0, 1)] (T.endTerms p z b ++ both fun c => (z' b c, 0, T.M.R.c c)) l) ∧ ∀ j < n, ∀ c : Bool,
  inp l (2 * j + c.toNat) = mix ((x l b c j, 1, 1) :: two [] (four fun a y => whole (x false a y j) (T.M.h a y b c)) l)

structure Right (U m : Word → Matrix ι κ ℝ) (R : Wires ι κ) : Prop where
  first : R.n e = 1 ∧ ∀ w ∈ words (e + 1), ∀ l, R.out l w 0 = two (U w) (m w) l
  gathers : ∀ k < e, ∀ w ∈ words k, ∀ b, T.Gathers (R.n (k + 1)) (z w) (fun a => z (a :: w)) (fun a c => z (c :: a :: w))
    (fun l a c => R.out l (c :: a :: w)) b (R.inp · (b :: w))
  maps : ∀ k < e, ∀ w ∈ words (k + 1), ∀ l, Maps (R.box k) (2 * R.n (k + 1) + 1) (R.n k) (R.inp l w) (R.out l w)

/-- The slot of `p` says that the word ends one letter before the centre. -/
structure Left (d : ℕ) (p : Matrix ι κ ℝ) (R L : Wires ι κ) : Prop where
  n_eq : L.n 0 = 2 * (2 * R.n 0 + 1) ∧ L.n d = 1
  turn (x b : Bool) : T.Gathers (R.n 0) (two p 0 x) (fun a => if a = x then z [] else 0) (fun a c => if a = x then z [c] else 0)
    (fun l a c j => if a = x then R.out l [c] j else 0) b fun l i => L.inp l [x] (2 * i + b.toNat)
  maps : ∀ k < d, ∀ u ∈ words (k + 1), ∀ l, Maps (L.box k) (L.n k) (2 * L.n (k + 1)) (L.inp l u) (L.out l u)
  spreads : ∀ k < d, ∀ u ∈ words k, ∀ i < L.n (k + 1), ∀ a b l, L.inp l (a :: b :: u) i = mix ((L.out l (b :: u) (2 * i + a.toNat), 1, 1) ::
    two [] (four fun c y => whole (L.out false (y :: u) (2 * i + c.toNat)) (T.M.h a b c y)) l)

/-- The terms of `M χ` near the centre, from the two lanes `t` and `m` of the last wire. -/
structure Near (d : ℕ) (t m : Word → Matrix ι κ ℝ) where
  (At Xt AAt low top : Word → Matrix ι κ ℝ)
  At_eq : ∀ u ∈ words (d + 1), AAt u = (slot * T.B false * diagonal T.t : View ι) * mix (both fun c => (At (c :: u), T.M.L.d c, 0)) ∧
    ∀ a, At (a :: u) = T.A a * mix [(t u, 1, 0)] ∧ Xt (a :: u) = T.X a * diagonal T.t * mix [(t u, -T.sign, 0)]
  eq : ∀ u ∈ words d, ∀ a, low (a :: u) = mix ((m (a :: u), 1, 0) :: two (both fun c => (At (false :: c :: u), 0, T.M.L.d c)) [] a) ∧
    ∀ b, top (a :: b :: u) = mix ((Xt (a :: b :: u), 1, 0) :: four (fun c y => (At (c :: y :: u), T.M.h a b c y, 0)) ++
      two ((AAt (b :: u), 0, 1) :: both fun c => (At (false :: c :: u), 0, T.M.L.m b c)) [] a)

/-! ### Envelopes, which bound the terms of `M χ` far from the centre -/

structure Decay (G : Metric ι) (x : Matrix ι κ ℝ) where
  (z head : Matrix ι κ ℝ) (Az : Word → Matrix ι κ ℝ) (Xz AR : Bool → Matrix ι κ ℝ) (AX out BR : Bool → Bool → Matrix ι κ ℝ)
  (Wz now : ℕ → Matrix ι κ ℝ) (WA next : ℕ → Bool → Matrix ι κ ℝ)
  near : T.Near 0 Az fun _ => 0
  z_eq : z = diagonal G.scale * mix [(x, 1, 0)] ∧ head = mix [(x, 0, 1)]
  Az_eq (b) : Az [b] = T.A b * mix [(z, 1, 0)] ∧ Xz b = T.X b * diagonal T.t * mix [(z, T.sign, 0)]
  out_eq (b a) : AX b a = T.A a * mix [(Xz b, 1, 0)] ∧
    out b a = mix ((near.top [a, b], 1, 1) :: (AX b a, 1, two 1 0 a) :: two [(Az [false], 0, T.M.L.c b)] [] a)
  AR_eq (b) : AR b = mix (times 1 (both (BR b))) ∧ ∀ a, BR b a = diagonal G.weight * (T.B a)ᵀ * mix [(out b a, 1, 1)]
  W_eq : ∀ c < G.r, Wz c = G.W c * mix [(z, 1, 0)] ∧ now c = mix [(Wz c, 1, 1)] ∧
    ∀ a, WA c a = G.W c * mix [(Az [a], 1, 0)] ∧ next c a = diagonal (G.growth c) * mix [(WA c a, 1, 1)]

structure Envelope where
  G : Metric ι
  pos : 0 < G.margin ∧ ∀ i, G.scale i ≠ 0
  test : Top ι 1 0 fun _ _ z s => ∃ C : T.Decay G (z 0), ∑ b, (square (C.AR b) + ∑ a, square (C.out b a)) +
    ∑ c ∈ range G.r, (∑ a, square (C.next c a) - square (C.now c)) + G.margin * square (z 0) - square C.head ≤ s

/-! ### Norms -/

structure Weights (η : ι → ℝ) (K : ℕ) where
  (weight : ι → ℝ) (a w ε : ℕ → ℝ) (c : ℝ)
  steps : ∀ k < K, 2 ≤ a k ∧ 0 < ε k ∧ 0 ≤ w k ∧ a k + ε (k + 1) ≤ w k + a (k + 1)
  sums : ∑ k ∈ range K, 1 / a k ≤ 1 ∧ ∑ k ∈ range K, 1 / ε k + ε 0 ≤ 1 + a 0 + c
  rows : ∀ i ≠ 0, 1 / η i + c ≤ weight i ^ 2

/-- Bounds the norm of the function with the sources `src k a u` at the words `a :: u` of length `k + 1`. They are carried up to
depth `K`, and then down again by the adjoint. -/
structure Chain (η : ι → ℝ) (K : ℕ) (src : ℕ → Bool → Word → List (Matrix ι κ ℝ × ℝ × ℝ)) where
  (q Aq head Ag down : Word → Matrix ι κ ℝ) (last : Matrix ι κ ℝ) (W : Weights η K)
  ends : q [] = 0 ∧ last = diagonal W.weight * mix [(down [], 1, 0)] ∧ ∀ u ∈ words K, down u = 0
  q_eq : ∀ k < K, ∀ u ∈ words k, ∀ a, Aq (a :: u) = T.A a * mix [(q u, 1, 0)] ∧ q (a :: u) = mix ((Aq (a :: u), 1, two 1 0 a) :: src k a u)
  head_eq : ∀ k < K, ∀ u ∈ words (k + 1), head u = mix [(q u, if k + 1 < K then 0 else 1, 1)]
  down_eq : ∀ k < K, ∀ u ∈ words k, down u = mix (times 1 (both fun a => Ag (a :: u))) ∧
    ∀ a, Ag (a :: u) = diagonal T.t * (T.B a)ᵀ * mix [(down (a :: u), 1, 0), (head (a :: u), 1, two 1 0 a)]

variable {T} in
def Chain.form {η K src} (C : T.Chain (κ := κ) η K src) : ℝ :=
  square C.last + ∑ k ∈ range K, ∑ u ∈ words (k + 1), (C.W.a k * square (C.head u) + C.W.w k * square (C.down u))

/-! ### The whole circuit -/

/-- Column `0` of `start` is an arbitrary vector, which should cancel the part of the residual's first column that `X` can't. -/
structure Shape (ι : Type) where
  (d e : ℕ) (γ : ℝ) (start : View ι) (boost : ℕ → ι → ℝ)

structure Start (S : Shape ι) (p : Matrix ι κ ℝ) where
  (x y : Matrix ι κ ℝ)
  eq : x = S.start * mix [(p, 0, 1)] ∧ y = mix [(x, 1, 1)]

structure Circuit (η : ι → ℝ) (S : Shape ι) (G G' : Metric ι) (p : Matrix ι κ ℝ) (u : Word → ℕ → Matrix ι κ ℝ) where
  (R L : Wires ι κ) (plain : Word → Matrix ι κ ℝ) (Wt far : ℕ → Word → Matrix ι κ ℝ)
  start : Start S p
  suffix : T.Suffix S.e z G' S.γ u
  res (b : Bool) : T.Res (two p 0 b) fun y => if y = b then suffix.U [] else 0
  plain_eq (a b) : plain [a, b] = (res b).out a
  right : T.Right S.e z suffix.U suffix.m R
  left : T.Left z S.d p R L
  near : T.Near S.d (L.inp false · 0) (L.inp true · 0)
  far_eq : ∀ c < G.r, ∀ u ∈ words (S.d + 1), Wt c u = G.W c * mix [(L.inp false u 0, 1, 0)] ∧
    far c u = diagonal (S.boost c) * mix [(Wt c u, 1, 1)]
  χ : T.Chain η (S.d + 1) fun k a u => only (k = S.d) [(L.inp false (a :: u) 0, 1, 0)]
  r : T.Chain η (S.d + 2) fun k a u => only (k = 0) [(two start.x 0 a, 1, 1)] ++ only (k = 1) [(plain (a :: u), 1, 1)] ++
    only (k = S.d) [(near.low (a :: u), 1, 1)] ++ only (k = S.d + 1) [(near.top (a :: u), 1, 1)]

/-- Distinct numbers below `n` for the inputs. -/
structure Labels (e r : ℕ) where
  (m n : ℕ) (z : Word → ℕ) (u : Word → ℕ → ℕ) (word view : ℕ → ℕ)
  z_eq : z [] = 1 ∧ ∀ w ∈ upTo (e + 1), ∀ a, z (a :: w) = 2 * z w + a.toNat
  z_lt : m ≤ n ∧ ∀ w ∈ upTo (e + 2), 0 < z w ∧ z w < m
  u_eq : ∀ w ∈ words (e + 1), ∀ c < r, m ≤ u w c ∧ u w c < n ∧ word (u w c) = z w ∧ view (u w c) = c

/-- `τ` is at least `d ^ 2`, and `T true` is the mirror image of `T false`. -/
structure Corrected (T : Bool → Stored ι) (η : ι → ℝ) (τ c tiny : ℝ) where
  (S : Shape ι) (β ε k l p q wr wχ μ s : ℝ)
  env (k) : (T k).Envelope
  I : Labels S.e (env true).G.r
  left (i) : (i ≠ 0 → (T false).t i ^ 2 ≤ (env false).G.weight i ^ 2 * η i) ∧
    ∀ c < (env false).G.r, Parallel 1 ((env false).G.growth c i ^ 2) (S.boost c i ^ 2)
  right : Parallel 1 k l ∧ 0 ≤ l ∧ 0 < S.γ ∧ 1 + k / S.γ ^ 2 ≤ β ∧ ∀ c < (env true).G.r, ∀ i, l ≤ (env true).G.growth c i ^ 2
  numbers : Parallel 1 p q ∧ 0 ≤ q ∧ c < wr ∧ 0 < μ ∧ τ ^ (S.d + 1) ≤ 4 * (wr - c) * (wχ - μ - tiny)
  start : Top ι 1 ε fun _ _ z s => ∃ C : Start S (z 0), square C.y ≤ s
  total : Total ι I.n s fun _ _ z s => ∃ C : (T false).Circuit (z <| I.z ·) η S (env false).G (env true).G (z 0) (z <| I.u · ·),
    wr * (p * C.r.form + q * ∑ c ∈ range (env false).G.r, ∑ u ∈ words (S.d + 1), square (C.far c u)) + wχ * C.χ.form ≤ s

/-- `ρ` bounds the squared norm of the plain residual, with the weight `τ` on each letter. -/
noncomputable def Corrected.error {T : Bool → Stored ι} {η τ c tiny} (N : Corrected T η τ c tiny) (ρ : ℝ) : ℝ :=
  N.β * N.s + 2 * N.wr * N.p * N.ε + ρ / (4 * N.μ)

end Fock.Stored
end

section -- Mps.Flow
/-! Functions from words to column vectors. -/

namespace Fock.Net

open Finset Matrix Mps Stored

noncomputable section

variable {ι κ α : Type} [Fintype ι] [Fintype κ]

abbrev Col (ι : Type) := Matrix ι Unit ℝ

abbrev Flow (ι : Type) := Word → Col ι

def unit (_ : Unit) : ℝ := 1

@[scoped simp] theorem outer_zero (u : ι → ℝ) : vecMulVec u (0 : κ → ℝ) = 0 := ext fun _ _ => mul_zero _

@[scoped simp] theorem stack_zero : stack 0 (fun _ => (0 : Matrix ι κ ℝ)) = 0 := by ext (_ | _) <;> rfl

section dot

variable (x y z : Matrix ι κ ℝ) (c : ℝ) (s : Finset α) (f : α → Matrix ι κ ℝ)

theorem dot_comm : dot x y = dot y x := by simp only [dot_eq, mul_comm]

theorem square_nonneg : 0 ≤ square x := by simp only [square, dot_eq, ← sq]; /-> ⊢ 0 ≤ ∑ x_1, ∑ x_2, x x_1 x_2 ^ 2 -/ positivity

@[scoped simp] theorem dot_linear : dot x (y + z) = dot x y + dot x z ∧ dot (y + z) x = dot y x + dot z x ∧
    dot x (y - z) = dot x y - dot x z ∧ dot (y - z) x = dot y x - dot z x := by
  open Expand in simp [dot]

@[scoped simp] theorem dot_zero : dot x 0 = 0 := by simp [dot]

@[scoped simp] theorem dot_neg : dot x (-y) = -dot x y := by simp [dot]

@[scoped simp] theorem dot_smul : dot x (c • y) = c * dot x y ∧ dot (c • y) x = c * dot y x := by simp [dot]

theorem dot_sum : dot x (∑ i ∈ s, f i) = ∑ i ∈ s, dot x (f i) := by simp [dot, Matrix.mul_sum]

theorem dot_adjoint [Fintype α] (N : Matrix ι α ℝ) (y) : dot x (N * y) = dot (Nᵀ * x) y := by simp [dot, Matrix.mul_assoc]

theorem square_col (x : Col ι) : square x = ∑ i, x i () ^ 2 := by simp [square_eq, frob]

@[scoped simp] theorem mul_ite_zero (p) [Decidable p] (y : Matrix κ α ℝ) : (x * if p then y else 0) = if p then x * y else 0 := by split <;> simp

theorem le_mean {x y t c : ℝ} (hc : 0 < c) (h : 2 * c * t ≤ c ^ 2 * x + y) : 2 * t ≤ c * x + 1 / c * y := by
  field_simp; /-> ⊢ 2 * t * c ≤ c ^ 2 * x + y -/ linarith

end dot

/-! ### Bounded series -/

def SumLe (x : Word → ℝ) (a : ℝ) : Prop := ∀ n, ∑ w ∈ upTo n, x w ≤ a

namespace SumLe

variable {x y : Word → ℝ} {a b c : ℝ}

theorem mono (h : SumLe x a) (e : ∀ w, y w ≤ x w) (l : a ≤ b) : SumLe y b := fun n => by grw [e, h n, l]

theorem add (h : SumLe x a) (k : SumLe y b) : SumLe (fun w => x w + y w) (a + b) := fun n => by grw [sum_add_distrib, h n, k n]

theorem mul (h : SumLe x a) (hc : 0 ≤ c) : SumLe (c * x ·) (c * a) := fun n => by grw [← Finset.mul_sum, h n]

theorem sum {s : Finset α} {x : α → Word → ℝ} {a : α → ℝ} (h : ∀ i ∈ s, SumLe (x i) (a i)) :
    SumLe (∑ i ∈ s, x i ·) (∑ i ∈ s, a i) := fun n => sum_comm.trans_le (sum_le_sum (h · · n))

theorem summable (h : SumLe x a) (p : ∀ w, 0 ≤ x w) : Summable x := by
  simpa [Sq, p] using SqLe.sq (x := fun w => √(x w)) (a := a) fun n => by simpa [p] using h n

theorem nonneg (h : SumLe x a) (p : ∀ w, 0 ≤ x w) : 0 ≤ a := (sum_nonneg fun _ _ => p _).trans (h 0)

theorem of_cons {a : Bool → ℝ} (p : ∀ w, 0 ≤ x w) (h : ∀ b, SumLe (x <| b :: ·) (a b)) : SumLe x (x [] + ∑ b, a b) := fun n => by
  --> ⊢ ∑ w ∈ upTo n, x w ≤ x [] + ∑ b, a b
  grw [← h _ n, ← sum_upTo_succ, sum_upTo_top]
  --> ⊢ ∑ w ∈ upTo n, x w ≤ ∑ w ∈ upTo n, x w + ∑ w ∈ words (n + 1), x w
  exact le_add_of_nonneg_right (sum_nonneg fun _ _ => p _)

theorem of_step (q φ : Word → ℝ) (h : SumLe y a) (hx : ∀ w, 0 ≤ x w) (hq : ∀ w, 0 ≤ q w) (hφ : Summable φ)
    (step : ∀ w, x w + ∑ b, q (b :: w) ≤ q w + (∑ b, φ (b :: w) - φ w + y w)) : SumLe x (q [] - φ [] + a) := fun n => by
  --> ⊢ ∑ w ∈ upTo n, x w ≤ q [] - φ [] + a
  have t (b) : HasSum (φ <| b :: ·) _ := (hφ.comp_injective List.cons_injective).hasSum
  --> t : ∀ (b : Bool), HasSum (fun x => φ (b :: x)) (∑' (b_1 : List Bool), (φ ∘ List.cons b) b_1)
  refine (ge_of_tendsto ((((hasSum_sum (s := univ) fun b _ => t b).sub (hasSum_word t)).comp tendsto_upTo).add_const (q [] + a))
    ((tendsto_upTo.eventually_ge_atTop (upTo n)).mono fun m hm => ?_)).trans_eq (by ring)
  --> m : ℕ;  hm : upTo n ⊆ upTo m
  --> ⊢ ∑ w ∈ upTo n, x w ≤ ((fun s => ∑ b ∈ s, (fun b => ∑ i, φ (i :: b) - φ b) b) ∘ upTo) m + (q [] + a)
  grw [sum_le_sum_of_subset_of_nonneg hm fun w _ _ => hx w, sum_le_of_step q hq step, sum_add_distrib, h m]
  --> ⊢ q [] + (∑ x ∈ upTo m, (∑ b, φ (b :: x) - φ x) + a) ≤ …
  exact (add_left_comm ..).le

theorem add_sq {p q : ℝ} (h : SqLe x a) (k : SqLe y b) (e : Parallel 1 p q) (hq : 0 ≤ q) : SqLe (fun w => x w + y w) (p * a + q * b) :=
  ((mul h e.1.le).add (mul k hq)).mono (fun _ => by simpa using e.le hq _ _) le_rfl

end SumLe

/-! ### Prefixing a letter, and `M.inner` -/

def cons (b : Bool) (f : Flow ι) : Flow ι
  | [] => 0
  | a :: w => if a = b then f w else 0

def nil (x : Col ι) : Flow ι
  | [] => x
  | _ :: _ => 0

variable (M : Op) (f g : Flow ι) (N : Matrix κ ι ℝ) (a b c l : Bool) (w : Word) (x : Col ι)

def lift : Flow ι := fun w => .of fun i j => M.inner (f · i j) w

def bond : Flow ι
  | [] => M.R.c a • f [] + ∑ b, M.R.m a b • f [b]
  | b :: w => ∑ c, ∑ d, M.h a b c d • f (c :: d :: w)

theorem lift_nil : lift M f [] = ∑ b, M.R.d b • f [b] := by ext; /-> i✝ : ι;  j✝ : Unit  ⊢ lift M f [] i✝ j✝ = (∑ b, M.R.d b • f [b]) i✝ j✝ -/ simp [lift, Op.inner]

theorem lift_cons : lift M f (a :: w) = bond M f a w + lift M (f <| a :: ·) w := by ext; /-> i✝ : ι;  j✝ : Unit  ⊢ lift M f (a :: w) i✝ j✝ = (bond M f a w + lift M (fun x => f (a :: x)) w) i✝ j✝ -/ cases w <;> simp [lift, Op.inner, Op.bond, bond]

@[scoped simp high] theorem lift_zero : lift M (fun _ => (0 : Col ι)) w = 0 := by ext; /-> i✝ : ι;  j✝ : Unit  ⊢ lift M (fun x => 0) w i✝ j✝ = 0 i✝ j✝ -/ simp [lift]

theorem lift_add : lift M (fun w => f w + g w) w = lift M f w + lift M g w := by ext; /-> i✝ : ι;  j✝ : Unit  ⊢ lift M (fun w => f w + g w) w i✝ j✝ = (lift M f w + lift M g w) i✝ j✝ -/ simp [lift, Op.inner_add]

theorem lift_mul : lift M (N * f ·) w = N * lift M f w := by ext; /-> i✝ : κ;  j✝ : Unit  ⊢ lift M (fun x => N * f x) w i✝ j✝ = (N * lift M f w) i✝ j✝ -/ simp [lift, Matrix.mul_apply, Op.inner_sum, Op.inner_const_mul]

@[scoped simp] theorem lift_ite : lift M (if a = b then f · else 0) w = if a = b then lift M f w else 0 := by split <;> simp

def lane : Flow ι := two f (lift M f) l

theorem lane_sum (s : Finset α) (N : α → View ι) (f : α → Flow ι) :
    lane M (∑ i ∈ s, N i * f i ·) l w = ∑ i ∈ s, N i * lane M (f i) l w := by
  cases l; /-> ⊢ lane M (fun x => ∑ i ∈ s, N i * f i x) false w = ∑ i ∈ s, N i * lane M (f i) false w -/ rfl
  --> ⊢ lane M (fun x => ∑ i ∈ s, N i * f i x) true w = ∑ i ∈ s, N i * lane M (f i) true w
  simp only [lane, two, ← lift_mul]
  --> ⊢ lift M (fun x => ∑ i ∈ s, N i * f i x) w = ∑ i ∈ s, lift M (fun x => N i * f i x) w
  ext; /-> i✝ : ι;  j✝ : Unit  ⊢ lift M (fun x => ∑ i ∈ s, N i * f i x) w i✝ j✝ = (∑ i ∈ s, lift M (fun x => N i * f i x) w) i✝ j✝ -/ simp [lift, Matrix.sum_apply, Op.inner_sum]

theorem lift_cons_cons : lift M (cons b (cons c f)) w = cons b (lift M (cons c f)) w + ∑ a, ∑ y, M.h a y b c • cons a (cons y f) w := by
  rcases w with _ | ⟨a, w⟩
  --> ⊢ lift M (cons b (cons c f)) [] = cons b (lift M (cons c f)) [] + ∑ a, ∑ y, M.h a y b c • cons a (cons y f) []
  · simp [lift_nil, cons]
  --> a : Bool;  w : List Bool
  --> ⊢ lift M (cons b (cons c f)) (a :: w) = cons b (lift M (cons c f)) (a :: w) + ∑ a_1, ∑ y, M.h a_1 y b c • cons a_1 (cons y f) (a :: w)
  simp only [lift_cons, cons.eq_2, lift_ite]
  --> ⊢ (bond M (cons b (cons c f)) a w + if a = b then lift M (cons c f) w else 0) = (if a = b then lift M (cons c f) w else 0) + ∑ x, ∑ x_1, M.h x x_1 b c • if a = x then cons x_1 f w else 0
  cases w <;> simp [bond, cons, add_comm, -Fintype.univ_bool]

theorem lift_cons_nil : lift M (cons b (nil x)) w =
    M.R.d b • nil x w + ∑ a, M.R.m a b • cons a (nil x) w + ∑ c, M.R.c c • cons b (cons c (nil x)) w := by
  rcases w with _ | ⟨_, _ | ⟨_, _ | _⟩⟩ <;> simp [lift_nil, lift_cons, bond, cons, nil, -Fintype.univ_bool]

/-! ### The states among all the indices -/

variable [DecidableEq ι] [Zero ι]

def pad : Matrix ι (State ι) ℝ := .of fun i j => if i = j then 1 else 0

def stop : Col ι := .of fun i _ => if i = 0 then 1 else 0

@[scoped simp] theorem split_stop : hd (stop : Col ι) = unit ∧ tl (stop : Col ι) = 0 := by
  constructor <;> ext <;> simp [hd, tl, stop, unit, fun i : State ι => i.2]

@[scoped simp] theorem split_pad (x : Matrix (State ι) κ ℝ) : hd (pad (ι := ι) * x) = 0 ∧ tl (pad (ι := ι) * x) = x := by
  constructor <;> ext <;> simp [hd, tl, pad, Matrix.mul_apply, Subtype.val_inj, fun i : State ι => i.2.symm]

theorem tl_eq (x : Matrix ι κ ℝ) : tl x = (pad (ι := ι))ᵀ * x := by ext; /-> i✝ : State ι;  j✝ : κ  ⊢ tl x i✝ j✝ = (padᵀ * x) i✝ j✝ -/ simp [tl, pad, Matrix.mul_apply]

@[scoped simp] theorem split_smul (c : ℝ) (x : Matrix ι κ ℝ) : hd (c • x) = c • hd x ∧ tl (c • x) = c • tl x := ⟨rfl, rfl⟩

theorem lift_tl : lift M (tl <| f ·) w = tl (lift M f w) := rfl

theorem split_ext {x y : Matrix ι κ ℝ} (h : hd x = hd y) (t : tl x = tl y) : x = y :=
  funext fun i => if e : i = 0 then e ▸ h else congrFun t ⟨i, e⟩

@[scoped simp high] theorem coef_self (c : ℝ) (x : Matrix ι κ ℝ) : coef (ι := ι) c c * x = c • x := by apply split_ext <;> simp

theorem off_mul (x : Matrix ι κ ℝ) : coef (ι := ι) 1 0 * x = pad (ι := ι) * tl x := by apply split_ext <;> simp

theorem mix_append (l m : List (Matrix ι κ ℝ × ℝ × ℝ)) : mix (l ++ m) = mix l + mix m := by
  induction l <;> simp [mix, add_assoc, *]

/-! ### From nodes to functions

`Z (some v)` is the combination of the columns that belongs to the suffix `v`, and `Z none` that for a word that is one letter too short. -/

variable (Z : Option Word → Col κ)

def tape : ℕ → Flow κ
  | 0, w => Z w
  | k + 1, [] => if k = 0 then Z none else 0
  | k + 1, _ :: w => tape k w

def flat (k : ℕ) (y : Word → Matrix ι κ ℝ) : Flow ι := fun w => y (w.takeD k false) * tape Z k w

def Bessel (β : ℝ) : Prop := ∀ y, SqLe (fun v => dot y (Z v)) (β * square y - dot y (Z none) ^ 2)

variable {Z} {β : ℝ}

theorem Bessel.flat (h : Bessel Z β) (k) (y : Word → Matrix ι κ ℝ) : SumLe (square <| flat Z k y ·) (β * ∑ u ∈ words k, square (y u)) := by
  suffices SumLe (square <| Net.flat Z k y ·) (β * ∑ u ∈ words k, square (y u) - square (y ([].takeD k false) * tape Z (k + 1) [])) from
    this.mono (fun _ => le_rfl) (sub_le_self _ (square_nonneg _))
  --> ⊢ SumLe … (β * ∑ u ∈ words k, square (y u) - square (y (List.takeD k [] false) * tape Z (k + 1) []))
  induction k generalizing y with
  | zero =>
    --> ⊢ SumLe (fun x => square (Net.flat Z 0 y x)) (β * ∑ u ∈ words 0, square (y u) - square (y (List.takeD 0 [] false) * tape Z (0 + 1) []))
    refine (SumLe.sum (s := univ) fun i _ => h (replicateCol _ (y [] i))).mono (fun _ => ?_) ?_ <;> simp only [square_eq] <;>
      simp [Net.flat, tape, frob, dot_eq, Matrix.mul_apply, Finset.mul_sum]
  | succ k ih =>
    --> ih : ∀ (y : Word → Matrix ι κ ℝ), SumLe (fun x => square (Net.flat Z k y x)) (β * ∑ u ∈ words k, square (y u) - square (y (List.takeD k [] false) * tape Z (k + 1) []))
    --> ⊢ SumLe (fun x => square (Net.flat Z (k + 1) y x)) (β * ∑ u ∈ words (k + 1), square (y u) - square (y (List.takeD (k + 1) [] false) * tape Z (k + 1 + 1) []))
    refine (SumLe.of_cons (x := (square <| Net.flat Z (k + 1) y ·)) (fun _ => square_nonneg _) fun a => ih (y <| a :: ·)).mono (fun _ => le_rfl) ?_
    --> ⊢ square (Net.flat Z (k + 1) y []) + ∑ b, (β * ∑ u ∈ words k, square (y (b :: u)) - square (y (b :: List.takeD k [] false) * tape Z (k + 1) [])) ≤ … - …
    simp [sum_words_succ, Net.flat, tape.eq_2 Z (k + 1)]
    --> ⊢ square (y (false :: List.replicate k false) * tape Z (k + 1) []) + (β * ∑ u ∈ words k, square (y (true :: u)) + β * ∑ u ∈ words k, square (y (false :: u)) - (square (y (true :: List.replicate k false) * tape Z (k + 1) []) + square (y (false :: List.replicate k false) * tape Z (k + 1) []))) ≤ β * (∑ u ∈ words k, square (y (true :: u)) + ∑ u ∈ words k, square (y (false :: u)))
    linarith [square_nonneg (y (true :: .replicate k false) * tape Z (k + 1) [])]

end

end Fock.Net
end

section -- Mps.Chain
/-! The norm of the output of the automaton when sources are added to its state. -/

namespace Fock.Net

open Finset Matrix Mps Stored

noncomputable section

variable {ι κ : Type} [Fintype ι] [Fintype κ] [DecidableEq ι] [Zero ι] (T : Stored ι) (f g : Flow ι)

def up (a : Bool) : View ι := coef (ι := ι) 1 (two 1 0 a) * T.A a * coef (ι := ι) 1 0

def rise : Flow ι
  | [] => 0
  | a :: w => up T a * f w

def state : Flow ι
  | [] => f []
  | a :: w => f (a :: w) + up T a * state w

theorem state_add (w) : state T (f + g) w = state T f w + state T g w := by
  induction w <;> simp [state, Matrix.mul_add, add_add_add_comm, *]

def output : Flow ι →+ Word → ℝ := .mk' (fun f w => state T f (false :: w) 0 ()) fun _ _ => by ext; /-> x✝ : Word  ⊢ state T (x✝² + x✝¹) (false :: x✝) 0 () = ((fun w => state T x✝² (false :: w) 0 ()) + fun w => state T x✝¹ (false :: w) 0 ()) x✝ -/ simp [state_add]

theorem output_rise : output T ((coef (ι := ι) 0 1 * f ·) + rise T f) = output T f := by
  have this (w) : state T f w = state T ((coef (ι := ι) 0 1 * f ·) + rise T f) w + coef (ι := ι) 1 0 * f w := by
    induction w <;> apply split_ext <;> open Expand in simp [state, rise, up, *] <;> abel
  ext w
  --> w : Word  ⊢ (output T) ((fun x => coef 0 1 * f x) + rise T f) w = (output T) f w
  simp only [output, AddMonoidHom.mk'_apply, this]
  --> ⊢ state T … (false :: w) 0 () = (state T ((fun x => coef 0 1 * f x) + rise T f) (false :: w) + coef 1 0 * f (false :: w)) 0 ()
  simp [coef]

theorem sum_shift {E : Type} [AddCommGroup E] (f : ℕ → E) {n} (h : f n = 0) : ∑ k ∈ range n, f k - f 0 = ∑ k ∈ range n, f (k + 1) := by
  rw [sub_eq_iff_eq_add, ← sum_range_succ', sum_range_succ, h, add_zero]

variable {T} {η : ι → ℝ} {K : ℕ} (H : T.sys.Contracts (η ·))
include H

theorem up_le (W : Weights η K) (z g : Col ι) (h : hd g = 0) :
    z 0 () ^ 2 + ∑ a, square (up T a * z) + 2 * dot z g + W.c * square g ≤ square z + square (diagonal W.weight * g) := by
  have e : ∑ a, square (up T a * z) = square (T.sys.tall * tl z) := by
    simp only [square, dot_split]
    --> ⊢ ∑ x, (hd (up T x * z) ⬝ᵥ hd (up T x * z) + dot (tl (up T x * z)) (tl (up T x * z))) = dot (T.sys.tall * tl z) (T.sys.tall * tl z)
    simp [up, A, Matrix.mul_assoc, tall_eq, stack_mul, dot_stack, gauges, sys_fields]; ring
  have (i : State ι) (x y : ℝ) : (1 - η i) * x ^ 2 + 2 * (x * y) + W.c * y ^ 2 ≤ x ^ 2 + (W.weight i * y) ^ 2 := by
    linear_combination y ^ 2 * W.rows i i.2 + le_mean (x := x ^ 2) (y := y ^ 2) (t := x * y) (H.η_pos i) (by linarith [sq_nonneg (η i * x - y)])
  replace := sum_le_sum (s := univ) fun i _ => this i (z i ()) (g i ())
  --> this : ∑ i, ((1 - η ↑i) * z ↑i () ^ 2 + 2 * (z ↑i () * g ↑i ()) + W.c * g ↑i () ^ 2) ≤ ∑ i, (z ↑i () ^ 2 + (W.weight ↑i * g ↑i ()) ^ 2)
  have l : square (T.sys.tall * tl z) ≤ _ := (square_col _).trans_le (H.left (z · ()))
  --> l : square (T.sys.tall * tl z) ≤ ∑ i, (1 - η ↑i) * z ↑i () ^ 2
  grw [e, l]
  --> ⊢ z 0 () ^ 2 + ∑ i, (1 - η ↑i) * z ↑i () ^ 2 + 2 * dot z g + W.c * square g ≤ …
  simp only [square_col, Fintype.sum_eq_add_sum_subtype_ne _ (0 : ι), dot_eq z g, Fintype.sum_unique, show g 0 () = 0 from congrFun h _,
    sum_add_distrib, ← Finset.mul_sum, diagonal_mul] at this ⊢
  --> this : ∑ x, (1 - η ↑x) * z ↑x () ^ 2 + 2 * ∑ i, z ↑i () * g ↑i () + W.c * ∑ i, g ↑i () ^ 2 ≤ ∑ x, z ↑x () ^ 2 + ∑ x, (W.weight ↑x * g ↑x ()) ^ 2
  --> ⊢ … + 2 * (z 0 default * 0 + ∑ i, z (↑i) default * g (↑i) default) + W.c * (0 ^ 2 + ∑ i, g ↑i () ^ 2) ≤ z 0 () ^ 2 + ∑ i, z ↑i () ^ 2 + ((W.weight 0 * 0) ^ 2 + ∑ i, (W.weight ↑i * g ↑i ()) ^ 2)
  linarith

theorem down_le (W : Weights η K) (s : Bool → Col ι) : square (∑ a, (up T a)ᵀ * s a) ≤ ∑ a, square (s a) := by
  set z := ∑ a, (up T a)ᵀ * s a
  --> ⊢ square z ≤ ∑ a, square (s a)
  have e : square z = ∑ a, dot (up T a * z) (s a) := (dot_sum ..).trans (by simp only [dot_adjoint z, transpose_transpose])
  have l := up_le H W z 0 rfl
  --> l : z 0 () ^ 2 + ∑ a, square (up T a * z) + 2 * dot z 0 + W.c * square 0 ≤ square z + square (diagonal W.weight * 0)
  have m (a) := square_nonneg (up T a * z - s a)
  --> m : ∀ (a : Bool), 0 ≤ square (up T a * z - s a)
  simp [dot_comm (s _)] at e l m ⊢
  --> e : square z = dot (up T true * z) (s true) + dot (up T false * z) (s false)
  --> l : z 0 () ^ 2 + (square (up T true * z) + square (up T false * z)) ≤ square z
  --> m : dot (up T false * z) (s false) ≤ dot (up T false * z) (up T false * z) - dot (up T false * z) (s false) + dot (s false) (s false) ∧ dot (up T true * z) (s true) ≤ dot (up T true * z) (up T true * z) - dot (up T true * z) (s true) + dot (s true) (s true)
  --> ⊢ square z ≤ dot (s true) (s true) + dot (s false) (s false)
  linarith [sq_nonneg (z 0 ())]

theorem step_le (W : Weights η K) (z : Col ι) (g : ℕ → Bool → Col ι) (d : ℕ → Col ι) (h0 : hd (d 0) = 0)
    (h : ∀ k ∈ range K, d k = ∑ a, (up T a)ᵀ * g k a) :
    z 0 () ^ 2 + ∑ a, square (∑ k ∈ range K, g k a + up T a * z) ≤ square (z + (∑ k ∈ range K, d k - d 0)) + square (diagonal W.weight * d 0) +
      ∑ k ∈ range K, W.a k * ∑ a, square (g k a) + (∑ k ∈ range K, (W.ε k - W.a k) * square (d k) - (W.ε 0 - W.a 0) * square (d 0)) := by
  obtain ⟨s, hs⟩ : ∃ s : Bool → _, ∀ a, ∑ k ∈ range K, g k a = s a := ⟨_, fun _ => rfl⟩
  --> s : Bool → Col ι;  hs : ∀ (a : Bool), ∑ k ∈ range K, g k a = s a
  have e : ∑ k ∈ range K, d k = ∑ a, (up T a)ᵀ * s a := by simp only [sum_congr rfl h, sum_comm (s := range K), ← hs, Matrix.mul_sum]
  generalize hD : ∑ k ∈ range K, d k = D at e
  --> D : Col ι;  hD : ∑ k ∈ range K, d k = D;  e : D = ∑ a, (up T a)ᵀ * s a
  --> ⊢ … ≤ square (z + (D - d 0)) + square (diagonal W.weight * d 0) + … + …
  have w (k) (hk : k ∈ range K) := W.steps k (mem_range.1 hk)
  --> w : ∀ k ∈ range K, 2 ≤ W.a k ∧ 0 < W.ε k ∧ 0 ≤ W.w k ∧ W.a k + W.ε (k + 1) ≤ W.w k + W.a (k + 1)
  have l1 := sum_le_sum fun k hk => le_mean (x := ∑ a, square (g k a) - square (d k)) (y := ∑ a, square (s a) - square D)
      (t := ∑ a, dot (s a) (g k a) - dot D (d k)) (two_pos.trans_le (w k hk).1) <| by
    --> k : ℕ;  hk : k ∈ range K
    --> ⊢ 2 * W.a k * (∑ a, dot (s a) (g k a) - dot D (d k)) ≤ W.a k ^ 2 * (∑ a, square (g k a) - square (d k)) + (∑ a, square (s a) - square D)
    have := down_le H W fun a => W.a k • g k a - s a
    --> this : square (∑ a, (up T a)ᵀ * (W.a k • g k a - s a)) ≤ ∑ a, square (W.a k • g k a - s a)
    simp only [Matrix.mul_sub, Matrix.mul_smul, sum_sub_distrib, ← smul_sum, ← e, ← h k hk] at this
    --> this : square (W.a k • d k - D) ≤ ∑ a, square (W.a k • g k a - s a)
    simp only [dot_linear, dot_smul, dot_comm (g _ _), dot_comm (d _), Fintype.sum_bool] at this ⊢
    --> this : W.a k * (W.a k * dot (d k) (d k) - dot D (d k)) - (W.a k * dot D (d k) - dot D D) ≤ W.a k * (W.a k * dot (g k true) (g k true) - dot (s true) (g k true)) - (W.a k * dot (s true) (g k true) - dot (s true) (s true)) + (W.a k * (W.a k * dot (g k false) (g k false) - dot (s false) (g k false)) - (W.a k * dot (s false) (g k false) - dot (s false) (s false)))
    --> ⊢ 2 * W.a k * (dot (s true) (g k true) + dot (s false) (g k false) - dot D (d k)) ≤ W.a k ^ 2 * (dot (g k true) (g k true) + dot (g k false) (g k false) - dot (d k) (d k)) + (square (s true) + square (s false) - square D)
    linarith
  --> l1 : ∑ i ∈ range K, 2 * (∑ a, dot (s a) (g i a) - dot D (d i)) ≤ ∑ i ∈ range K, (W.a i * (∑ a, square (g i a) - square (d i)) + 1 / W.a i * (∑ a, square (s a) - square D))
  have l2 := sum_le_sum fun k hk => le_mean (x := square (d k)) (y := square (d 0)) (t := dot (d 0) (d k)) (w k hk).2.1 <| by
    --> k : ℕ;  hk : k ∈ range K  ⊢ 2 * W.ε k * dot (d 0) (d k) ≤ W.ε k ^ 2 * square (d k) + square (d 0)
    have := square_nonneg (W.ε k • d k - d 0)
    --> this : 0 ≤ square (W.ε k • d k - d 0)
    simp only [dot_linear, dot_smul, dot_comm (d k)] at this
    --> this : 0 ≤ W.ε k * (W.ε k * dot (d k) (d k) - dot (d 0) (d k)) - (W.ε k * dot (d 0) (d k) - dot (d 0) (d 0))
    linarith
  --> l2 : ∑ i ∈ range K, 2 * dot (d 0) (d i) ≤ ∑ i ∈ range K, (W.ε i * square (d i) + 1 / W.ε i * square (d 0))
  simp only [sum_add_distrib, ← Finset.mul_sum, ← Finset.sum_mul, sum_sub_distrib, Fintype.sum_bool, ← dot_sum, hs, hD] at l1 l2
  --> l1 : 2 * (dot (s true) (s true) + dot (s false) (s false) - dot D D) ≤ ∑ x ∈ range K, W.a x * (square (g x true) + square (g x false) - square (d x)) + (∑ i ∈ range K, 1 / W.a i) * (square (s true) + square (s false) - square D)
  --> l2 : 2 * dot (d 0) D ≤ ∑ x ∈ range K, W.ε x * square (d x) + (∑ i ∈ range K, 1 / W.ε i) * square (d 0)
  have l3 := down_le H W s
  --> l3 : square (∑ a, (up T a)ᵀ * s a) ≤ ∑ a, square (s a)
  have l4 := up_le H W z _ h0
  --> l4 : z 0 () ^ 2 + ∑ a, square (up T a * z) + 2 * dot z (d 0) + W.c * square (d 0) ≤ square z + square (diagonal W.weight * d 0)
  have e' := congrArg (dot z) e
  --> e' : dot z D = dot z (∑ a, (up T a)ᵀ * s a)
  rw [← e, ← sub_nonneg] at l3
  --> l3 : 0 ≤ ∑ a, square (s a) - square D
  simp only [hs, Fintype.sum_bool, dot_linear, dot_adjoint z, transpose_transpose, dot_comm (s _), dot_comm _ z, dot_comm D,
    mul_sub (W.a _), sub_mul, sum_sub_distrib] at l1 l3 l4 e' ⊢
  --> l1 : … ≤ ∑ x ∈ range K, W.a x * (square (g x true) + square (g x false)) - ∑ x ∈ range K, W.a x * square (d x) + (∑ i ∈ range K, 1 / W.a i) * (dot (s true) (s true) + dot (s false) (s false) - dot D D)
  --> l3 : 0 ≤ dot (s true) (s true) + dot (s false) (s false) - dot D D
  --> l4 : z 0 () ^ 2 + (square (up T true * z) + square (up T false * z)) + 2 * dot z (d 0) + W.c * square (d 0) ≤ dot z z + square (diagonal W.weight * d 0)
  --> e' : dot z D = dot (up T true * z) (s true) + dot (up T false * z) (s false)  ⊢ (long)
  linarith [mul_le_mul_of_nonneg_right W.sums.1 l3, mul_le_mul_of_nonneg_right W.sums.2 (square_nonneg (d 0))]

def source (Z : Option Word → Col κ) (k : ℕ) (y : Bool → Word → List (Matrix ι κ ℝ × ℝ × ℝ)) : Flow ι :=
  flat Z (k + 1) fun u => mix (y (u.headD false) u.tail)

variable {src} (C : T.Chain (κ := κ) η (K + 1) src) {Z : Option Word → Col κ} {β : ℝ}

omit H in
theorem output_heads : output T (∑ k ∈ range (K + 1), source Z k (src k)) = output T (∑ k ∈ range (K + 1), flat Z (k + 1) C.head) := by
  have q (k) (h : k < K + 1) : flat Z (k + 1) C.q = rise T (flat Z k C.q) + source Z k (src k) := by
    funext w
    --> w : Word  ⊢ flat Z (k + 1) C.q w = (rise T (flat Z k C.q) + source Z k (src k)) w
    have := C.q_eq k h (w.tail.takeD k false) (by simp)
    --> this : ∀ (a : Bool), C.Aq (a :: List.takeD k (List.tail w) false) = T.A a * mix [(C.q (List.takeD k (List.tail w) false), 1, 0)] ∧ C.q (a :: List.takeD k (List.tail w) false) = mix ((C.Aq (a :: List.takeD k (List.tail w) false), 1, two 1 0 a) :: src k a (List.takeD k (List.tail w) false))
    simp only [source, flat, List.takeD_succ, this]
    --> ⊢ mix ((T.A ((List.head? w).getD false) * mix [(C.q (List.takeD k (List.tail w) false), 1, 0)], 1, two 1 0 ((List.head? w).getD false)) :: src k ((List.head? w).getD false) (List.takeD k (List.tail w) false)) * tape Z (k + 1) w = (rise T (flat Z k C.q) + flat Z (k + 1) fun u => mix (src k (List.headD u false) (List.tail u))) w
    cases w <;> simp +contextual [rise, up, mix, flat, tape, Matrix.add_mul, Matrix.mul_assoc]
    --> this : ∀ (a : Bool), C.Aq (a :: List.takeD k [].tail false) = T.A a * mix [(C.q (List.takeD k [].tail false), 1, 0)] ∧ C.q (a :: List.takeD k [].tail false) = mix ((C.Aq (a :: List.takeD k [].tail false), 1, two 1 0 a) :: src k a (List.takeD k [].tail false))
    --> ⊢ k = 0 → T.A false * (coef 1 0 * (C.q [] * Z none)) = 0
    cases k <;> simp [C.ends]
  have h (k) (h : k < K + 1) : flat Z (k + 1) C.head = (coef (ι := ι) (if k < K then 0 else 1) 1 * flat Z (k + 1) C.q ·) := by
    funext w; /-> w : Word  ⊢ flat Z (k + 1) C.head w = coef (if k < K then 0 else 1) 1 * flat Z (k + 1) C.q w -/ simp [flat, C.head_eq k h, mix, Matrix.mul_assoc]
  suffices ∀ n ≤ K, output T (∑ k ∈ range (n + 1), source Z k (src k)) = output T (∑ k ∈ range n, flat Z (k + 1) C.head + flat Z (n + 1) C.q) by
    --> this : ∀ n ≤ K, (output T) (∑ k ∈ range (n + 1), source Z k (src k)) = (output T) (∑ k ∈ range n, flat Z (k + 1) C.head + flat Z (n + 1) C.q)
    rw [this K le_rfl, sum_range_succ, h K] <;> simp
  intro n hn
  --> n : ℕ;  hn : n ≤ K
  induction n with
  --> hn : 0 ≤ K
  --> ⊢ (output T) (∑ k ∈ range (0 + 1), source Z k (src k)) = (output T) (∑ k ∈ range 0, flat Z (k + 1) C.head + flat Z (0 + 1) C.q)
  | zero => simp [q, show rise T (flat Z 0 C.q) = 0 by funext w; /-> w : Word  ⊢ rise T (flat Z 0 C.q) w = 0 w -/ cases w <;> simp [rise, flat, C.ends]]
  | succ n ih =>
    --> ih : n ≤ K → (output T) (∑ k ∈ range (n + 1), source Z k (src k)) = (output T) (∑ k ∈ range n, flat Z (k + 1) C.head + flat Z (n + 1) C.q)
    --> hn : n + 1 ≤ K
    --> ⊢ (output T) (∑ k ∈ range (n + 1 + 1), source Z k (src k)) = (output T) (∑ k ∈ range (n + 1), flat Z (k + 1) C.head + flat Z (n + 1 + 1) C.q)
    rw [sum_range_succ, map_add, ih (by omega), q (n + 1) (by omega), sum_range_succ, h n (by omega), if_pos (by omega), map_add, ← output_rise T (flat _ _ _)]
    --> ⊢ (output T) (∑ k ∈ range n, flat Z (k + 1) C.head) + (output T) ((fun x => coef 0 1 * flat Z (n + 1) C.q x) + rise T (flat Z (n + 1) C.q)) + (output T) (source Z (n + 1) (src (n + 1))) = (output T) ((∑ x ∈ range n, flat Z (x + 1) C.head + fun x => coef 0 1 * flat Z (n + 1) C.q x) + (rise T (flat Z (n + 1) C.q) + source Z (n + 1) (src (n + 1))))
    simp only [map_add, add_assoc]

theorem chain_le (B : Bessel Z β) (x : Col ι) :
    SqLe (output T (∑ k ∈ range (K + 1), source Z k (src k) - nil x)) (β * C.form + 2 * square x) := by
  rw [map_sub, output_heads C, ← map_sub]
  --> ⊢ SqLe ((output T) (∑ k ∈ range (K + 1), flat Z (k + 1) C.head - nil x)) (β * C.form + 2 * square x)
  let h (k) := flat Z (k + 1) C.head
  let d (k) := flat Z k C.down
  let z := state T (∑ k ∈ range (K + 1), h k - nil x)
  have top (w) : d (K + 1) w = 0 := by simp [d, flat, C.ends.2.2]
  have ed (w k) (hk : k ∈ range (K + 1)) : d k w = ∑ a, (up T a)ᵀ * (h k (a :: w) + d (k + 1) (a :: w)) ∧ hd (d (k + 1) w) = 0 := by
    have n (w) : hd (d (k + 1) w) = 0 := by
      obtain hk | rfl := (mem_range_succ_iff.1 hk).lt_or_eq
      --> hk : k < K
      exacts [by simp [d, flat, C.down_eq (k + 1), hk, mix, times, both, Matrix.add_mul, Matrix.mul_assoc], by simp [top]]
    refine ⟨?_, n w⟩
    --> ⊢ d k w = ∑ a, (up T a)ᵀ * (h k (a :: w) + d (k + 1) (a :: w))
    have t (a b) : (coef (ι := ι) a b)ᵀ = coef a b := diagonal_transpose _
    apply split_ext <;> simp [up, t, A, Matrix.mul_assoc, n] <;>
      open Expand in simp [d, h, flat, tape, C.down_eq k (mem_range.1 hk) (w.takeD k false), mix, times, both] <;> abel
  have d0 (w) : hd (d 0 w) = 0 := by simp [d, flat, C.down_eq 0 K.succ_pos [] (by simp), mix, times, both, Matrix.add_mul, Matrix.mul_assoc]
  have orth (w k) (hk : k ∈ range (K + 1)) : square (h k w + d (k + 1) w) = square (h k w) + square (d (k + 1) w) := by
    obtain l | rfl := (mem_range_succ_iff.1 hk).lt_or_eq
    --> l : k < K
    exacts [by simp [dot_split, (ed w k hk).2, show tl (h k w) = 0 by simp [h, flat, C.head_eq k, l, l.le, mix, Matrix.mul_assoc]], by simp [top]]
  have W (k) (hk : k ∈ range (K + 1)) := C.W.steps k (mem_range.1 hk)
  --> W : ∀ k ∈ range (K + 1), 2 ≤ C.W.a k ∧ 0 < C.W.ε k ∧ 0 ≤ C.W.w k ∧ C.W.a k + C.W.ε (k + 1) ≤ C.W.w k + C.W.a (k + 1)
  have a0 (k hk) := zero_le_two.trans (W k hk).1
  --> a0 : ∀ k ∈ range (K + 1), 0 ≤ C.W.a k
  refine fun n => le_trans ?_ (le_trans (SumLe.of_step (x := (z · 0 () ^ 2)) (fun w => square (z w + ∑ k ∈ range (K + 1), d (k + 1) w))
    (fun w => ∑ k ∈ range (K + 1), C.W.a k * square (h k w + d (k + 1) w))
    ((B.flat 0 fun _ => C.last).add <| .sum fun k hk => ((B.flat (k + 1) C.head).mul (a0 k hk)).add ((B.flat (k + 1) C.down).mul (W k hk).2.2.1))
    (fun _ => sq_nonneg _) (fun _ => square_nonneg _) (summable_sum fun k hk => .mul_left _ <|
      (((B.flat _ _).add (B.flat _ _)).mono (fun w => (orth w k hk).le) le_rfl).summable fun _ => square_nonneg _) (fun w => ?step) (n + 1)) ?_)
  case step =>
    --> n : ℕ;  w : Word  ⊢ (long)
    have l := step_le H C.W (z w) _ (d · w) (d0 w) (ed w · · |>.1)
    --> l : z w 0 () ^ 2 + ∑ a, square (∑ k ∈ range (K + 1), (h k (a :: w) + d (k + 1) (a :: w)) + up T a * z w) ≤ square (z w + (∑ k ∈ range (K + 1), d k w - d 0 w)) + square (diagonal C.W.weight * d 0 w) + ∑ k ∈ range (K + 1), C.W.a k * ∑ a, square (h k (a :: w) + d (k + 1) (a :: w)) + (∑ k ∈ range (K + 1), (C.W.ε k - C.W.a k) * square (d k w) - (C.W.ε 0 - C.W.a 0) * square (d 0 w))
    --> ⊢ (long)
    have m := sum_le_sum fun k hk => show C.W.a k * square (h k w + d (k + 1) w) + (C.W.ε (k + 1) - C.W.a (k + 1)) * square (d (k + 1) w) ≤
        C.W.a k * square (h k w) + C.W.w k * square (d (k + 1) w) by
      linear_combination C.W.a k * orth w k hk + mul_le_mul_of_nonneg_right (W k hk).2.2.2 (square_nonneg (d (k + 1) w))
    --> m : ∑ i ∈ range (K + 1), (C.W.a i * square (h i w + d (i + 1) w) + (C.W.ε (i + 1) - C.W.a (i + 1)) * square (d (i + 1) w)) ≤ ∑ i ∈ range (K + 1), (C.W.a i * square (h i w) + C.W.w i * square (d (i + 1) w))
    --> ⊢ (long)
    have e (a) : z (a :: w) + ∑ k ∈ range (K + 1), d (k + 1) (a :: w) = ∑ k ∈ range (K + 1), (h k (a :: w) + d (k + 1) (a :: w)) + up T a * z w := by
      simp [z, state, nil, sum_add_distrib, add_right_comm]
    rw [sum_shift (d · w) (top w), sum_shift (fun k => _ * square (d k w)) (by simp [top])] at l
    --> l : … ≤ square (z w + ∑ k ∈ range (K + 1), d (k + 1) w) + … + … + ∑ k ∈ range (K + 1), (C.W.ε (k + 1) - C.W.a (k + 1)) * square (d (k + 1) w)
    --> ⊢ (long)
    rw [show flat Z 0 (fun _ => C.last) w = diagonal C.W.weight * d 0 w by
      apply split_ext <;> simp [d0] <;> simp [d, flat, C.ends, mix, Matrix.mul_assoc], sum_comm]
    simp only [e, ← Finset.mul_sum]
    linarith [sum_add_distrib.ge.trans m]
  --> n : ℕ  ⊢ ∑ w ∈ upTo n, (output T) … w ^ 2 ≤ ∑ w ∈ upTo (n + 1), (fun x => z x 0 () ^ 2) w
  · rw [sum_upTo_succ, Fintype.sum_bool, ← add_assoc]
    --> ⊢ … ≤ z [] 0 () ^ 2 + ∑ w ∈ upTo n, z (true :: w) 0 () ^ 2 + ∑ w ∈ upTo n, z (false :: w) 0 () ^ 2
    exact le_add_of_nonneg_left (by positivity)
  --> n : ℕ
  --> ⊢ square (z [] + ∑ k ∈ range (K + 1), d (k + 1) []) - ∑ k ∈ range (K + 1), C.W.a k * square (h k [] + d (k + 1) []) + (β * ∑ u ∈ words 0, square C.last + ∑ i ∈ range (K + 1), (C.W.a i * (β * ∑ u ∈ words (i + 1), square (C.head u)) + C.W.w i * (β * ∑ u ∈ words (i + 1), square (C.down u)))) ≤ β * C.form + 2 * square x
  · have e (k) : h (k + 1) [] = 0 ∧ d (k + 1 + 1) [] = 0 := by simp [h, d, flat, tape]
    refine (add_comm ..).trans_le (add_le_add (le_of_eq ?_) ?_)
    --> ⊢ β * ∑ u ∈ words 0, square C.last + … = β * C.form
    · simp [Chain.form, mul_add, Finset.mul_sum, sum_add_distrib, mul_left_comm]
    --> ⊢ … ≤ 2 * square x
    have := add_le_add (square_nonneg (h 0 [] + d 1 [] + x)) (mul_le_mul_of_nonneg_right (W 0 (by simp)).1 (square_nonneg (h 0 [] + d 1 [])))
    --> this : 0 + 2 * square (h 0 [] + d 1 []) ≤ square (h 0 [] + d 1 [] + x) + C.W.a 0 * square (h 0 [] + d 1 [])
    simp [z, state, nil, sum_range_succ', e] at this ⊢
    --> this : 2 * (dot (h 0 []) (h 0 []) + dot (d 1 []) (h 0 []) + (dot (h 0 []) (d 1 []) + dot (d 1 []) (d 1 []))) ≤ dot (h 0 []) (h 0 []) + dot (d 1 []) (h 0 []) + dot x (h 0 []) + (dot (h 0 []) (d 1 []) + dot (d 1 []) (d 1 []) + dot x (d 1 [])) + (dot (h 0 []) x + dot (d 1 []) x + dot x x) + C.W.a 0 * (dot (h 0 []) (h 0 []) + dot (d 1 []) (h 0 []) + (dot (h 0 []) (d 1 []) + dot (d 1 []) (d 1 [])))
    --> ⊢ dot (h 0 []) (h 0 []) - dot x (h 0 []) + dot (d 1 []) (h 0 []) - (dot (h 0 []) x - dot x x + dot (d 1 []) x) + (dot (h 0 []) (d 1 []) - dot x (d 1 []) + dot (d 1 []) (d 1 [])) ≤ 2 * square x + C.W.a 0 * (dot (h 0 []) (h 0 []) + dot (d 1 []) (h 0 []) + (dot (h 0 []) (d 1 []) + dot (d 1 []) (d 1 [])))
    linarith

end

end Fock.Net
end

section -- Mps.Far
/-! What the envelopes bound. -/

namespace Fock.Net

open Finset Matrix Mps Stored

noncomputable section

variable {ι κ α : Type} [Fintype ι] [Fintype κ] [DecidableEq ι]

/-- Douglas's lemma. -/
theorem exists_factor (s : Finset α) (W : α → Matrix κ ι ℝ) {f : Flow ι} {k : ℝ} (hk : 0 ≤ k) (pos : ∀ z : Col ι, z ≠ 0 → 0 < ∑ c ∈ s, square (W c * z))
    (h : ∀ z, SqLe (dot z <| f ·) (k * ∑ c ∈ s, square (W c * z))) :
    ∃ u : α → Flow κ, (∀ v, f v = ∑ c ∈ s, (W c)ᵀ * u c v) ∧ ∀ y : α → _, SqLe (fun v => ∑ c ∈ s, dot (y c) (u c v)) (k * ∑ c ∈ s, square (y c)) := by
  let G : Col ι →ₗ[ℝ] Col ι := mulLeftLinearMap _ _ (∑ c ∈ s, (W c)ᵀ * W c)
  have hG (z) : G z = ∑ c ∈ s, (W c)ᵀ * (W c * z) := by simp [G, Matrix.sum_mul, Matrix.mul_assoc]
  have adj (x : Col ι) (y : α → Col κ) : dot x (∑ c ∈ s, (W c)ᵀ * y c) = ∑ c ∈ s, dot (y c) (W c * x) := by
    simp only [dot_sum, dot_adjoint (y _), dot_comm _ x]
  choose g hg using G.surjective_of_injective <| (injective_iff_map_eq_zero G).2 fun z e => by_contra fun n =>
    (pos z n).ne' (by rw [← adj, ← hG, e, dot_zero])
  --> g : Col ι → Col ι;  hg : ∀ (b : Col ι), G (g b) = b
  refine ⟨fun c v => W c * g (f v), fun v => by rw [← hG, hg], fun y => ?_⟩
  --> y : α → Matrix κ Unit ℝ
  --> ⊢ SqLe (fun v => ∑ c ∈ s, dot (y c) ((fun c v => W c * g (f v)) c v)) (k * ∑ c ∈ s, square (y c))
  obtain ⟨z, hz⟩ : ∃ z, G z = ∑ c ∈ s, (W c)ᵀ * y c := ⟨_, hg _⟩
  refine SumLe.mono (h z) (fun v => (congrArg (· ^ 2) ?_).le) (mul_le_mul_of_nonneg_left ?_ hk)
  --> v : Word
  --> ⊢ (fun v => ∑ c ∈ s, dot (y c) ((fun c v => W c * g (f v)) c v)) v = (fun x => dot z (f x)) v
  · conv_rhs => beta_reduce; rw [← hg (f v), hG, adj]
    --> ⊢ (fun v => ∑ c ∈ s, dot (y c) ((fun c v => W c * g (f v)) c v)) v = ∑ c ∈ s, dot (W c * g (f v)) (W c * z)
    simp only [← adj _ y, ← hz]
    --> ⊢ dot (g (f v)) (G z) = ∑ c ∈ s, dot (W c * g (f v)) (W c * z)
    simp only [hG, adj, dot_comm (W _ * z : Col κ)]
  --> ⊢ ∑ c ∈ s, square (W c * z) ≤ ∑ c ∈ s, square (y c)
  have e := congrArg (dot z) hz
  --> e : dot z (G z) = dot z (∑ c ∈ s, (W c)ᵀ * y c)
  have := sum_nonneg (s := s) fun c _ => square_nonneg (y c - W c * z)
  --> this : 0 ≤ ∑ i ∈ s, square (y i - W i * z)
  simp only [hG, adj, dot_linear, sum_sub_distrib, dot_comm _ (y _)] at e this
  --> e : ∑ c ∈ s, dot (W c * z) (W c * z) = ∑ c ∈ s, dot (y c) (W c * z)
  --> this : 0 ≤ ∑ x ∈ s, dot (y x) (y x) - ∑ x ∈ s, dot (y x) (W x * z) - (∑ x ∈ s, dot (y x) (W x * z) - ∑ x ∈ s, dot (W x * z) (W x * z))
  linarith

section Sys

variable (ψ : Sys ι) {η : ι → ℝ}

def suffix : Flow ι
  | [] => vecMulVec (ψ.t *ᵥ ψ.b) unit
  | a :: w => ψ.t * (ψ.B a * suffix w)

def extended : Flow (Ext ι) := fun w => stack (if w = [] then unit else 0) (cons · (suffix ψ) w)

def glued (y : Flow (Ext ι)) : Word → ℝ := ψ.glue (y · · ())

def defect : Flow ι := fun w => lift ψ.M (suffix ψ) w - ψ.t * (ψ.XR * extended ψ w)

def far (z : Col ι) (b : Bool) : Col (Ext ι) := ψ.R * stack 0 fun a => if a = b then ψ.t * z else 0

def fars (z : Flow ι) : Flow (Ext ι)
  | [] => 0
  | b :: w => far ψ (z w) b

theorem extended_eq (w I) : extended ψ w I () = ψ.U1 w I := by
  have this (w) : suffix ψ w = vecMulVec (ψ.U w) unit := by induction w <;> open Expand in simp [suffix, U, gauges, *]
  rcases w with _ | ⟨_ | _, w⟩ <;> rcases I with _ | ⟨_ | _, i⟩ <;> simp [extended, stack, U1, cons, this, unit, vecMulVec_apply]

theorem glued_add (x y : Flow (Ext ι)) : glued ψ (x + y) = glued ψ x + glued ψ y := by
  have this (w) : ψ.acc (fun w I => x w I () + y w I ()) w = ψ.acc (x · · ()) w + ψ.acc (y · · ()) w := by
    induction w <;> ext <;> simp [acc, mulVec_add, add_add_add_comm, *]
  ext; /-> x✝ : Word  ⊢ glued ψ (x + y) x✝ = (glued ψ x + glued ψ y) x✝ -/ simp [glued, glue, this, add_add_add_comm]

theorem eq_glued {x : Word → ℝ} {y} (z : Flow ι) (h0 : z [] = 0) (h : ∀ w, stack (fun _ => x w) (z <| · :: w) = y w + ψ.tall * z w) : x = glued ψ y := by
  have this (w) : ψ.acc (y · · ()) w = (z w · ()) := by
    induction w with
    --> ⊢ ψ.acc (fun x1 x2 => y x1 x2 ()) [] = fun x => z [] x ()
    | nil => rw [h0]; /-> ⊢ ψ.acc (fun x1 x2 => y x1 x2 ()) [] = fun x => 0 x () -/ rfl
    --> a : Bool;  w : List Bool;  ih : ψ.acc (fun x1 x2 => y x1 x2 ()) w = fun x => z w x ()
    --> ⊢ ψ.acc (fun x1 x2 => y x1 x2 ()) (a :: w) = fun x => z (a :: w) x ()
    | cons a w ih => rw [acc, ih]; /-> ⊢ ((fun i => y w (some (a, i)) ()) + ψ.AL a *ᵥ fun x => z w x ()) = fun x => z (a :: w) x () -/ exact funext fun i => congrFun₂ (h w).symm (some (a, i)) ()
  ext w
  --> w : Word  ⊢ x w = glued ψ y w
  rw [glued, glue, this]
  --> ⊢ x w = y w none () + ψ.α ⬝ᵥ fun x => z w x ()
  exact congrFun₂ (h w) none ()

theorem defect_nil : defect ψ [] = 0 := by
  open Expand in simp [defect, lift_nil, suffix, extended, cons, Sys.XR, abreast_mul_stack, gauges]

theorem dot_defect (z a w) : dot z (defect ψ (a :: w)) = dot (far ψ.mirror z a) (extended ψ w) + dot (ψ.mirror.AL a * z) (defect ψ w) := by
  have : ψ.mirror.t = ψ.tᵀ := (diagonal_transpose _).symm
  simp only [far, Sys.mirror_R, Sys.mirror_gauges, ← dot_adjoint, this]
  --> ⊢ dot z (defect ψ (a :: w)) = dot (stack 0 fun a_1 => if a_1 = a then ψ.tᵀ * z else 0) (ψ.R * extended ψ w) + dot z (ψ.AR a * defect ψ w)
  simp only [defect, extended, Sys.R_mul_stack, Sys.XL, Sys.XR, tall_eq, wide_eq, abreast_mul_stack, stack_mul, stack_add, gauges, dot_stack,
    lift_cons, suffix, lift_mul]
  cases a <;> rcases w with _ | ⟨_ | _, w⟩ <;> open Expand in simp [bond, suffix, cons, ← dot_adjoint]; ring

variable {ψ} (H : ψ.Contracts η)
include H

theorem res_eq_glued : ψ.M.res ψ.fn = glued ψ (ψ.R * extended ψ ·) := by
  simp only [glued, Matrix.mul_apply, extended_eq]; /-> ⊢ ψ.M.res ψ.fn = ψ.glue fun x1 x2 => ∑ x, ψ.R x2 x * ψ.U1 x1 x -/ exact H.res_eq

theorem sqLe_extended (y) : SqLe (dot y <| extended ψ ·) (square y) := by
  rw [square_col]; /-> ⊢ SqLe (fun x => dot y (extended ψ x)) (∑ i, y i () ^ 2) -/ simpa [dot_eq, dotProduct, ← extended_eq] using H.sqLe_U1 (y · ())

end Sys

variable [Zero ι] (T : Stored ι) (G : Stored.Metric ι)

def cost (y : Col (Ext (State ι))) : ℝ := square (diagonal (fun i : State ι => G.weight i.1) * (abreast T.sys.a (fun x => (T.sys.B x)ᵀ) * y)) + square y

def size (d : ℕ → ι → ℝ) (z : Col (State ι)) : ℝ := ∑ c ∈ range G.r, square (diagonal (d c) * (G.W c * (pad (ι := ι) * z)))

theorem size_nonneg (d z) : 0 ≤ size G d z := sum_nonneg fun _ _ => square_nonneg _

theorem cost_nonneg (y) : 0 ≤ cost T G y := add_nonneg (square_nonneg _) (square_nonneg _)

variable {T} (E : T.Envelope)

theorem envelope_lt (z) (h : z ≠ 0) : ∑ a, (cost T E.G (far T.sys z a) + size E.G E.G.growth (T.sys.AL a * z)) < size E.G 1 z := by
  obtain ⟨x, rfl⟩ : ∃ x : Col (State ι), diagonal (fun i : State ι => E.G.scale i.1) * x = z :=
    ⟨.of fun i j => z i j / E.G.scale i, by ext; /-> i✝ : State ι;  j✝ : Unit  ⊢ ((diagonal fun i => E.G.scale ↑i) * of fun i j => z i j / E.G.scale ↑i) i✝ j✝ = z i✝ j✝ -/ simp [mul_div_cancel₀, E.pos]⟩
  --> ⊢ ∑ a, (cost T E.G (far T.sys ((diagonal fun i => E.G.scale ↑i) * x) a) + size E.G E.G.growth (T.sys.AL a * ((diagonal fun i => E.G.scale ↑i) * x))) < size E.G 1 ((diagonal fun i => E.G.scale ↑i) * x)
  obtain ⟨C, l⟩ := E.test Unit (if · = 0 then pad (ι := ι) * x else 0) (by grind)
  --> C : T.Decay E.G ((fun x_1 => if x_1 = 0 then pad * x else 0) 0)
  --> l : ∑ b, (square (C.AR b) + ∑ a, square (C.out b a)) + ∑ c ∈ range E.G.r, (∑ a, square (C.next c a) - square (C.now c)) + E.G.margin * square ((fun x_1 => if x_1 = 0 then pad * x else 0) 0) - square C.head ≤ 0 * ∑ i ∈ range 1, square (if i = 0 then pad * x else 0)
  have : 0 < square x := (square_nonneg _).lt_of_ne' fun e => h <| by
    --> e : square x = 0  ⊢ (diagonal fun i => E.G.scale ↑i) * x = 0
    rw [square_col, sum_eq_zero_iff_of_nonneg fun _ _ => sq_nonneg _] at e
    --> e : ∀ i ∈ univ, x i () ^ 2 = 0
    ext i; /-> i : State ι;  j✝ : Unit  ⊢ ((diagonal fun i => E.G.scale ↑i) * x) i j✝ = 0 i j✝ -/ simpa using .inr (by simpa using e i)
  have ez : C.z = pad (ι := ι) * (diagonal (fun i : State ι => E.G.scale i.1) * x) := by apply split_ext <;> simp [C.z_eq, mix]
  generalize (diagonal _ : View (State ι)) * x = z at *
  --> z : Matrix (State ι) Unit ℝ;  h : z ≠ 0;  ez : C.z = pad * z
  --> ⊢ ∑ a, (cost T E.G (far T.sys z a) + size E.G E.G.growth (T.sys.AL a * z)) < size E.G 1 z
  have top := C.near.eq [] (by simp)
  --> top : ∀ (a : Bool), C.near.low [a] = mix ((0, 1, 0) :: two (both fun c => (C.near.At [false, c], 0, T.M.L.d c)) [] a) ∧ ∀ (b : Bool), C.near.top [a, b] = mix (((C.near.Xt [a, b], 1, 0) :: four fun c y => (C.near.At [c, y], T.M.h a b c y, 0)) ++ two ((C.near.AAt [b], 0, 1) :: both fun c => (C.near.At [false, c], 0, T.M.L.m b c)) [] a)
  have ef (b) : far T.sys z b = stack (hd (C.out b false)) (tl <| C.out b ·) := by
    simp only [far, Sys.R_mul_stack, Sys.XL, Sys.XR, tall_eq, wide_eq, abreast_mul_stack, stack_mul, stack_add]
    refine congrArg₂ stack ?_ (funext (Bool.rec ?_ ?_)) <;> cases b <;>
      open Expand in (simp [C.out_eq, top, C.near.At_eq, C.Az_eq, ez, mix, four, both, A, gauges, sys_fields]; module)
  have ec (b) : cost T E.G (far T.sys z b) = square (C.AR b) + ∑ a, square (C.out b a) := by
    have : hd (C.out b true) = 0 := by simp [C.out_eq, top, mix, four, both]
    rw [cost, ef, abreast_mul_stack, square.eq_1 (C.AR b), dot_split]
    --> ⊢ square ((diagonal fun i => E.G.weight ↑i) * (vecMulVec T.sys.a (hd (C.out b false)) + ∑ x_1, (T.sys.B x_1)ᵀ * tl (C.out b x_1))) + square (stack (hd (C.out b false)) fun x_1 => tl (C.out b x_1)) = hd (C.AR b) ⬝ᵥ hd (C.AR b) + dot (tl (C.AR b)) (tl (C.AR b)) + ∑ a, square (C.out b a)
    refine congrArg₂ _ ?_ (by simp [dot_stack, dot_split (C.out _ _), this]; /-> ⊢ hd (C.out b false) PUnit.unit * hd (C.out b false) PUnit.unit + (dot (tl (C.out b true)) (tl (C.out b true)) + dot (tl (C.out b false)) (tl (C.out b false))) = dot (tl (C.out b true)) (tl (C.out b true)) + (hd (C.out b false) PUnit.unit * hd (C.out b false) PUnit.unit + dot (tl (C.out b false)) (tl (C.out b false))) -/ ring)
    --> ⊢ square ((diagonal fun i => E.G.weight ↑i) * (vecMulVec T.sys.a (hd (C.out b false)) + ∑ x_1, (T.sys.B x_1)ᵀ * tl (C.out b x_1))) = hd (C.AR b) ⬝ᵥ hd (C.AR b) + dot (tl (C.AR b)) (tl (C.AR b))
    open Expand in simp [C.AR_eq, mix, times, both, this, sys_fields, -dot_linear]

    exact congrArg square (by abel)
  simp only [ec]
  --> ⊢ ∑ x_1, (square (C.AR x_1) + ∑ x_2, square (C.out x_1 x_2) + size E.G E.G.growth (T.sys.AL x_1 * z)) < size E.G 1 z
  simp [size, sum_range, C.W_eq, ez, C.z_eq.2, C.Az_eq, mix, off_mul, A, gauges, sys_fields, Matrix.mul_assoc, sum_add_distrib,
    dot_split (pad (ι := ι) * x)] at l ⊢
  linarith [mul_pos E.pos.1 this, show square (coef (ι := ι) 0 1 * (pad (ι := ι) * x)) = 0 by simp [dot_split]]

theorem envelope_le (z) : ∑ a, (cost T E.G (far T.sys z a) + size E.G E.G.growth (T.sys.AL a * z)) ≤ size E.G 1 z := by
  refine (eq_or_ne z 0).elim (fun h => ?_) (envelope_lt E z · |>.le)
  --> h : z = 0
  simp [h, size, cost, far]

theorem sqLe_fars {η : ι → ℝ} {boost : ℕ → ι → ℝ} {τ z : Flow (State ι)} {L} (H : T.sys.Contracts (η ·))
    (h : ∀ i, (i ≠ 0 → T.t i ^ 2 ≤ E.G.weight i ^ 2 * η i) ∧ ∀ c < E.G.r, Parallel 1 (E.G.growth c i ^ 2) (boost c i ^ 2))
    (h0 : z [] = τ []) (hz : ∀ a w, z (a :: w) = τ (a :: w) + T.sys.AL a * z w) (l : SumLe (size E.G boost <| τ ·) L) :
    SqLe (glued T.sys (fars T.sys z)) L := fun n => by
  --> ⊢ ∑ w ∈ upTo n, glued T.sys (fars T.sys z) w ^ 2 ≤ L
  refine (H.sum_glue_le _ n).trans <| (sum_le_of_step (fun w => cost T E.G (fars T.sys z w) + size E.G E.G.growth (z w - τ w))
    (fun _ => add_nonneg (cost_nonneg ..) (size_nonneg ..)) (fun w => ?_) n).trans (add_le_of_nonpos_of_le (by simp [h0, size, cost, fars]) (l n))
  --> w : Word
  --> ⊢ ∑ I, fars T.sys z w I () ^ 2 + ∑ i, (T.sys.tallᵀ *ᵥ fun x2 => fars T.sys z w x2 ()) i ^ 2 / η ↑i + ∑ a, (cost T E.G (fars T.sys z (a :: w)) + size E.G E.G.growth (z (a :: w) - τ (a :: w))) ≤ cost T E.G (fars T.sys z w) + size E.G E.G.growth (z w - τ w) + size E.G boost (τ w)
  simp only [hz, add_sub_cancel_left, fars.eq_2]
  --> ⊢ … + ∑ x, (cost T E.G (far T.sys (z w) x) + size E.G E.G.growth (T.sys.AL x * z w)) ≤ …
  grw [envelope_le, add_assoc (cost ..)]
  --> ⊢ … + size E.G 1 (z w) ≤ cost T E.G (fars T.sys z w) + (size E.G E.G.growth (z w - τ w) + size E.G boost (τ w))
  refine add_le_add ((add_comm ..).trans_le (add_le_add ?_ (square_col _).ge)) ?_
  --> ⊢ … ≤ square ((diagonal fun i => E.G.weight ↑i) * ((abreast T.sys.a fun x => (T.sys.B x)ᵀ) * fars T.sys z w))
  · have : T.sys.tallᵀ = T.sys.t * abreast T.sys.a fun x => (T.sys.B x)ᵀ := by
      rw [← T.sys.mirror_blocks.2.1, wide_eq, mul_abreast]; simp only [gauges]; rfl
    refine (sum_le_sum fun i _ => ?_).trans (square_col _).ge
    --> i : State ι;  x✝ : i ∈ univ
    --> ⊢ (T.sys.tallᵀ *ᵥ fun x2 => fars T.sys z w x2 ()) i ^ 2 / η ↑i ≤ ((diagonal fun i => E.G.weight ↑i) * ((abreast T.sys.a fun x => (T.sys.B x)ᵀ) * fars T.sys z w)) i () ^ 2
    rw [this, ← mulVec_mulVec, sys_fields.1, diagonal_mul, mulVec_diagonal, div_le_iff₀ (H.η_pos i), mul_pow, mul_pow, mul_right_comm]
    --> ⊢ T.t ↑i ^ 2 * (… *ᵥ fun x2 => fars T.sys z w x2 ()) i ^ 2 ≤ E.G.weight ↑i ^ 2 * η ↑i * ((abreast T.sys.a fun x => (T.sys.B x)ᵀ) * fars T.sys z w) i () ^ 2
    exact mul_le_mul_of_nonneg_right ((h i).1 i.2) (sq_nonneg _)
  --> ⊢ size E.G 1 (z w) ≤ size E.G E.G.growth (z w - τ w) + size E.G boost (τ w)
  simp only [size, square_col, ← sum_add_distrib, diagonal_mul, mul_pow]
  --> ⊢ ∑ x ∈ range E.G.r, ∑ x_1, 1 x x_1 ^ 2 * (E.G.W x * (pad * z w)) x_1 () ^ 2 ≤ ∑ x ∈ range E.G.r, ∑ x_1, (E.G.growth x x_1 ^ 2 * (E.G.W x * (pad * (z w - τ w))) x_1 () ^ 2 + boost x x_1 ^ 2 * (E.G.W x * (pad * τ w)) x_1 () ^ 2)
  exact sum_le_sum fun c hc => sum_le_sum fun i _ => le_of_eq_of_le (by simp [Matrix.mul_sub]) (((h i).2 c (mem_range.1 hc)).le (sq_nonneg _) _ _)

theorem sqLe_defect (E : T.mirror.Envelope) {η k l} (H : T.sys.Contracts η) (P : Parallel 1 k l) (l0 : 0 ≤ l)
    (h : ∀ c < E.G.r, ∀ i, l ≤ E.G.growth c i ^ 2) (z) : SqLe (dot z <| defect T.sys ·) (k * size E.G 1 z) := fun n => by
  --> ⊢ ∑ w ∈ upTo n, (fun x => dot z (defect T.sys x)) w ^ 2 ≤ k * size E.G 1 z
  have k0 := P.1.le
  --> k0 : 0 ≤ k
  have this (z) : l * size E.G 1 z ≤ size E.G E.G.growth z := by
    simp only [size, square_col, Finset.mul_sum, diagonal_mul, mul_pow]
    --> ⊢ ∑ x ∈ range E.G.r, ∑ i, l * (1 x i ^ 2 * (E.G.W x * (pad * z)) i () ^ 2) ≤ ∑ x ∈ range E.G.r, ∑ x_1, E.G.growth x x_1 ^ 2 * (E.G.W x * (pad * z)) x_1 () ^ 2
    exact sum_le_sum fun c hc => sum_le_sum fun i _ => by grw [← h c (mem_range.1 hc)]; /-> c : ℕ;  hc : c ∈ range E.G.r;  i : ι;  x✝ : i ∈ univ  ⊢ l * (1 c i ^ 2 * (E.G.W c * (pad * z)) i () ^ 2) ≤ l * (E.G.W c * (pad * z)) i () ^ 2 -/ simp
  induction n generalizing z with
  --> ⊢ ∑ w ∈ upTo 0, (fun x => dot z (defect T.sys x)) w ^ 2 ≤ k * size E.G 1 z
  | zero => simp [defect_nil, mul_nonneg k0, size_nonneg]
  | succ n ih =>
    --> ih : ∀ (z : Matrix (State ι) Unit ℝ), ∑ w ∈ upTo n, (fun x => dot z (defect T.sys x)) w ^ 2 ≤ k * size E.G 1 z
    --> ⊢ ∑ w ∈ upTo (n + 1), (fun x => dot z (defect T.sys x)) w ^ 2 ≤ k * size E.G 1 z
    grw [sum_upTo_succ, ← envelope_le, Finset.mul_sum]
    --> ⊢ (fun x => dot z (defect T.sys x)) [] ^ 2 + ∑ a, ∑ w ∈ upTo n, (fun x => dot z (defect T.sys x)) (a :: w) ^ 2 ≤ ∑ i, k * (cost T.mirror E.G (far T.mirror.sys z i) + size E.G E.G.growth (T.mirror.sys.AL i * z))
    refine add_le_of_nonpos_of_le (by simp [defect_nil]) (sum_le_sum fun a _ => ?_)
    --> a : Bool;  x✝ : a ∈ univ
    --> ⊢ … ≤ k * (cost T.mirror E.G (far T.mirror.sys z a) + size E.G E.G.growth (T.mirror.sys.AL a * z))
    have P' := P.le l0
    --> P' : ∀ (x y : ℝ), 1 * (x + y) ^ 2 ≤ k * x ^ 2 + l * y ^ 2
    simp only [dot_defect, one_mul] at P' ⊢
    --> P' : ∀ (x y : ℝ), (x + y) ^ 2 ≤ k * x ^ 2 + l * y ^ 2
    --> ⊢ ∑ x ∈ upTo n, (dot (far T.sys.mirror z a) (extended T.sys x) + dot (T.sys.mirror.AL a * z) (defect T.sys x)) ^ 2 ≤ …
    grw [P', sum_add_distrib, ← Finset.mul_sum, ← Finset.mul_sum, ih, sqLe_extended H _ n, ← this, cost, ← square_nonneg (_ * _), sys_mirror]
    --> ⊢ k * square (far T.sys.mirror z a) + l * (k * size E.G 1 (T.sys.mirror.AL a * z)) ≤ k * (0 + square (far T.sys.mirror z a) + l * size E.G 1 (T.sys.mirror.AL a * z))
    linarith

end

end Fock.Net
end

section -- Mps.Tree
/-! Whatever the boxes do, the second lane is `M.inner` of the first. -/

namespace Fock.Net

open Finset Matrix Mps Stored

noncomputable section

variable {ι κ : Type}

/-- `f` of what follows `w.reverse`, if the suffix starts with that. -/
def behind : Word → Flow ι → Option Word → Col ι
  | [], f, v => v.elim 0 f
  | c :: w, f, v => behind w (cons c f) v

theorem behind_eq (w v) : ∃ o : Option Word, ∀ f : Flow ι, behind w f v = o.elim 0 f := by
  induction w with
  --> ⊢ ∃ o, ∀ (f : Flow ι), behind [] f v = o.elim 0 f
  | nil => exact ⟨v, fun _ => rfl⟩
  | cons c w ih =>
    --> c : Bool;  w : List Bool;  ih : ∃ o, ∀ (f : Flow ι), behind w f v = o.elim 0 f
    --> ⊢ ∃ o, ∀ (f : Flow ι), behind (c :: w) f v = o.elim 0 f
    obtain ⟨_ | _ | ⟨a, u⟩, h⟩ := ih
    --> h : ∀ (f : Flow ι), behind w f v = none.elim 0 f
    exacts [⟨none, fun _ => h _⟩, ⟨none, fun _ => h _⟩, ⟨if a = c then u else none, fun f => by split <;> simp [behind, cons, *]⟩]

variable [Fintype ι] [Fintype κ] [DecidableEq ι] [Zero ι] {T : Stored ι} {p : Matrix ι κ ℝ} {Y : Col κ} {o : Option Word}
  {φ : ℕ → Flow ι} {n e d : ℕ}

def gather (n : ℕ) (φ : ℕ → Flow ι) (i : ℕ) : Flow ι := if i < 2 * n then cons i.bodd (φ i.div2) else nil stop

theorem gathers_eq {z z' x b inp} (G : T.Gathers n p z z' x b inp) (l : Bool) (hp : l → p * Y = o.elim 0 (nil stop))
    (hz : ∀ a, z a * Y = o.elim 0 (cons a (nil stop))) (hz' : ∀ a c, z' a c * Y = o.elim 0 (cons a (cons c (nil stop))))
    (hx : ∀ j < n, ∀ l a c, x l a c j * Y = o.elim 0 (cons a (lane T.M (cons c (φ j)) l))) {i} (hi : i < 2 * n + 1) :
    inp l i * Y = o.elim 0 (lane T.M (cons b (gather n φ i)) l) := by
  obtain hi | rfl := (Nat.le_of_lt_succ hi).lt_or_eq
  --> hi : i < 2 * n
  · have j : i.div2 < n := by rw [Nat.div2_val]; /-> ⊢ i / 2 < n -/ omega
    have := (G l).2 _ j i.bodd
    --> this : inp l (2 * i.div2 + i.bodd.toNat) = mix ((x l b i.bodd i.div2, 1, 1) :: two [] (four fun a y => whole (x false a y i.div2) (T.M.h a y b i.bodd)) l)
    rw [add_comm, i.bodd_add_div2] at this
    --> this : inp l i = …
    cases l <;> cases o <;> simp [this, gather, hi, mix, four, both, whole, Matrix.add_mul, hx _ j, lane, lift_cons_cons]; /-> this : inp true i = mix ((x true b i.bodd i.div2, 1, 1) :: two [] … true);  val✝ : Word;  hz : ∀ (a : Bool), z a * Y = (some val✝).elim 0 (cons a (nil stop));  hz' : ∀ (a c : Bool), z' a c * Y = (some val✝).elim 0 (cons a (cons c (nil stop)));  hx : ∀ j < n, ∀ (l a c : Bool), x l a c j * Y = (some val✝).elim 0 (cons a (lane T.M (cons c (φ j)) l));  hp : true = true → p * Y = (some val✝).elim 0 (nil stop)  ⊢ (long) -/ abel
  --> hi : 2 * n < 2 * n + 1  ⊢ inp l (2 * n) * Y = o.elim 0 (lane T.M (cons b (gather n φ (2 * n))) l)
  · have this (c) : coef (ι := ι) 0 c * stop (ι := ι) = c • stop := by apply split_ext <;> simp
    cases l <;> rcases o with _ | _ | ⟨_ | _, _ | ⟨_ | _, _ | _⟩⟩ <;>
      simp [(G _).1, gather, mix, endTerms, both, Matrix.add_mul, Matrix.mul_assoc, hp, hz, hz', lane, lift_cons_nil, cons, nil, this]

theorem maps_eq {B : Box ι} {f : ℕ → Flow ι} {m inp out l} (h : Maps (κ := κ) B n m inp out) (e : ∀ i < n, inp i * Y = o.elim 0 (lane T.M (f i) l)) {j} (hj : j < m) :
    out j * Y = o.elim 0 (lane T.M (∑ i ∈ range n, B j i * f i ·) l) := by
  rw [h j hj, Matrix.sum_mul, sum_congr rfl fun i h => by rw [Matrix.mul_assoc, e i (mem_range.1 h)]]
  --> ⊢ ∑ i ∈ range n, B j i * o.elim 0 (lane T.M (f i) l) = …
  cases o <;> simp [lane_sum]

variable {z U m : Word → Matrix ι κ ℝ} {R L : Wires ι κ} {Z : Option Word → Col κ}

def RightAt (M : Op) (Z : Option Word → Col κ) (R : Wires ι κ) (k : ℕ) : Prop :=
  ∃ φ : ℕ → Flow ι, ∀ j < R.n k, ∀ w ∈ words k, ∀ l b v, R.out l (b :: w) j * Z v = behind w (lane M (cons b (φ j)) l) v

def LeftAt (M : Op) (Z : Option Word → Col κ) (k : ℕ) (x : Bool → Word → Matrix ι κ ℝ) (f : Flow ι) : Prop :=
  (∀ l w, flat Z (k + 1) (x l) w = lane M f l w) ∧ (∀ w : Word, w.length ≤ k → f w = 0) ∧ ∀ u : Word, u.length = k + 1 → x false u * Z none = 0

variable (hz : ∀ w ∈ upTo (e + 1), ∀ v, z w * Z v = behind w (nil stop) v)
include hz

theorem rightAt (C : T.Right e z U m R) (h : RightAt T.M Z R e) : RightAt T.M Z R 0 := by
  refine Nat.decreasingInduction (motive := fun k _ => RightAt _ _ _ k) (fun k hk ⟨φ, h⟩ => ?_) h e.zero_le
  --> k : ℕ;  hk : k < e;  x✝ : RightAt T.M Z R (k + 1);  φ : ℕ → Flow ι
  --> h : ∀ j < R.n (k + 1), ∀ w ∈ words (k + 1), ∀ (l b : Bool) (v : Option Word), R.out l (b :: w) j * Z v = behind w (lane T.M (cons b (φ j)) l) v
  --> ⊢ RightAt T.M Z R k
  refine ⟨fun j v => ∑ i ∈ range (2 * R.n (k + 1) + 1), R.box k j i * gather (R.n (k + 1)) φ i v, fun j hj w hw l b v => ?_⟩
  --> j : ℕ;  hj : j < R.n k;  w : Word;  hw : w ∈ words k;  l b : Bool;  v : Option Word
  --> ⊢ R.out l (b :: w) j * Z v = behind w (lane T.M (cons b ((fun j v => ∑ i ∈ range (2 * R.n (k + 1) + 1), R.box k j i * gather (R.n (k + 1)) φ i v) j)) l) v
  obtain ⟨o, ho⟩ := behind_eq (ι := ι) w v
  --> o : Option Word;  ho : ∀ (f : Flow ι), behind w f v = o.elim 0 f
  have := mem_words.1 hw
  --> this : List.length w = k
  rw [ho, maps_eq (o := o) (C.maps k hk (b :: w) (by simpa) l) (fun i hi => gathers_eq (φ := φ) (C.gathers k hk w hw b) l ?_ ?_ ?_ ?_ hi) hj]
  --> ⊢ o.elim 0 (lane T.M (fun x => ∑ i ∈ range (2 * R.n (k + 1) + 1), R.box k j i * cons b (gather (R.n (k + 1)) φ i) x) l) = o.elim 0 …
  · congr 2; funext u; /-> u : Word  ⊢ ∑ i ∈ range (2 * R.n (k + 1) + 1), R.box k j i * cons b (gather (R.n (k + 1)) φ i) u = cons b … u -/ cases u <;> simp [cons]
  --> i : ℕ;  hi : i < 2 * R.n (k + 1) + 1  ⊢ l = true → z w * Z v = o.elim 0 (nil stop)
  all_goals simp +contextual [hz, h, this, hk, hk.le, hk.le.trans, behind, ho]

theorem leftAt (C : T.Left z d p R L) (h : RightAt T.M Z R 0) (hp : ∀ v, p * Z v = v.elim stop 0) (k) (hk : k ≤ d) :
    ∀ i < L.n k, ∃ f, LeftAt T.M Z k (L.inp · · i) f := by
  induction k with | zero => ?_ | succ k ih => ?_
  --> hk : 0 ≤ d  ⊢ ∀ i < L.n 0, ∃ f, LeftAt T.M Z 0 (fun x1 x2 => L.inp x1 x2 i) f
  · obtain ⟨φ, h⟩ := h
    --> φ : ℕ → Flow ι
    --> h : ∀ j < R.n 0, ∀ w ∈ words 0, ∀ (l b : Bool) (v : Option Word), R.out l (b :: w) j * Z v = behind w (lane T.M (cons b (φ j)) l) v
    replace h (j hj) := h j hj [] (by simp)
    --> h : ∀ j < R.n 0, ∀ (l b : Bool) (v : Option Word), R.out l [b] j * Z v = behind [] (lane T.M (cons b (φ j)) l) v
    refine fun i hi => ⟨cons i.bodd (gather (R.n 0) φ i.div2), fun l w => ?_, by simp [cons], fun u hu => ?_⟩ <;> have := (add_comm ..).trans i.bodd_add_div2
    --> i : ℕ;  hi : i < L.n 0;  l : Bool;  w : Word;  this : 2 * i.div2 + i.bodd.toNat = i
    --> ⊢ flat Z (0 + 1) ((fun x1 x2 => L.inp x1 x2 i) l) w = lane T.M (cons i.bodd (gather (R.n 0) φ i.div2)) l w
    · refine .trans (by simp [flat, this]) (gathers_eq (Y := tape Z 1 w) (o := w) (C.turn (w.headD false) _) l ?_ ?_ ?_ ?_ (by grind [C.n_eq]))
      --> ⊢ l = true → two p 0 (List.headD w false) * tape Z 1 w = (some w).elim 0 (nil stop)
      all_goals rcases w with _ | ⟨_ | _, w⟩ <;> simp +contextual [tape, hp, hz, h, behind, cons, nil]
    --> i : ℕ;  hi : i < L.n 0;  u : Word;  hu : List.length u = 0 + 1;  this : 2 * i.div2 + i.bodd.toNat = i
    --> ⊢ (fun x1 x2 => L.inp x1 x2 i) false u * Z none = 0
    obtain ⟨x, rfl⟩ := List.length_eq_one_iff.1 hu
    --> x : Bool;  hu : [x].length = 0 + 1  ⊢ (fun x1 x2 => L.inp x1 x2 i) false [x] * Z none = 0
    rw [← this]
    --> ⊢ (fun x1 x2 => L.inp x1 x2 (2 * i.div2 + i.bodd.toNat)) false [x] * Z none = 0
    refine gathers_eq (o := none) (φ := φ) (C.turn x _) false nofun ?_ ?_ ?_ (by grind [C.n_eq])
    --> ⊢ ∀ (a : Bool), (if a = x then z [] else 0) * Z none = none.elim 0 (cons a (nil stop))
    all_goals cases x <;> simp +contextual [hz, h, behind]
  --> ih : k ≤ d → ∀ i < L.n k, ∃ f, LeftAt T.M Z k (fun x1 x2 => L.inp x1 x2 i) f;  hk : k + 1 ≤ d
  --> ⊢ ∀ i < L.n (k + 1), ∃ f, LeftAt T.M Z (k + 1) (fun x1 x2 => L.inp x1 x2 i) f
  choose! f hf using ih (by omega)
  --> f : ℕ → Flow ι;  hf : ∀ i < L.n k, LeftAt T.M Z k (fun x1 x2 => L.inp x1 x2 i) (f i)
  have this (j) (hj : j < 2 * L.n (k + 1)) : ∃ g, LeftAt T.M Z k (L.out · · j) g :=
    ⟨_, fun l w => maps_eq (o := w) (C.maps k hk _ (by simp) l) (hf · · |>.1 l w) hj, fun w h => sum_eq_zero fun i hi => by simp [(hf i (mem_range.1 hi)).2.1 w h],
      fun u h => maps_eq (T := T) (f := f) (l := false) (o := none) (C.maps k hk u (by simpa) _) (hf · · |>.2.2 u h) hj⟩
  intro i hi
  --> i : ℕ;  hi : i < L.n (k + 1)
  choose g e short none using fun a : Bool => this (2 * i + a.toNat) (by have := a.toNat_le; /-> a : Bool;  this : a.toNat ≤ 1  ⊢ 2 * i + a.toNat < 2 * L.n (k + 1) -/ omega)
  --> hz : ∀ w ∈ upTo (e✝ + 1), ∀ (v : Option Word), z w * Z v = behind w (nil stop) v;  g : Bool → Flow ι
  --> e : ∀ (a l : Bool) (w : Word), flat Z (k + 1) ((fun x1 x2 => L.out x1 x2 (2 * i + a.toNat)) l) w = lane T.M (g a) l w
  --> short : ∀ (a : Bool) (w : Word), List.length w ≤ k → g a w = 0
  --> none : ∀ (a : Bool) (u : Word), List.length u = k + 1 → (fun x1 x2 => L.out x1 x2 (2 * i + a.toNat)) false u * Z Option.none = 0
  refine ⟨fun | [] => 0 | a :: w => g a w, fun l w => ?_, by rintro (_ | _) <;> simp +contextual [short], ?_⟩
  swap
  --> ⊢ ∀ (u : Word), List.length u = k + 1 + 1 → (fun x1 x2 => L.inp x1 x2 i) false u * Z Option.none = 0
  · rintro (_ | ⟨a, _ | ⟨b, u⟩⟩) h <;> simp at h
    --> a b : Bool;  u : List Bool;  h : u.length = k
    --> ⊢ (fun x1 x2 => L.inp x1 x2 i) false (a :: b :: u) * Z Option.none = 0
    simp [C.spreads k hk u (by simpa) i hi, mix, none, h]
  --> l : Bool;  w : Word
  --> ⊢ flat Z (k + 1 + 1) ((fun x1 x2 => L.inp x1 x2 i) l) w = lane T.M (fun x => match x with | [] => 0 | a :: w => g a w) l w
  have s := C.spreads k hk (w.tail.tail.takeD k false) (by simp) i hi
  --> s : ∀ (a b l : Bool), L.inp l (a :: b :: List.takeD k (List.tail w).tail false) i = mix ((L.out l (b :: List.takeD k (List.tail w).tail false) (2 * i + a.toNat), 1, 1) :: two [] (four fun c y => whole (L.out false (y :: List.takeD k (List.tail w).tail false) (2 * i + c.toNat)) (T.M.h a b c y)) l)
  have t (a w) : lift T.M (g a ·) w = _ := (e a true w).symm
  --> t : ∀ (a : Bool) (w : Word), lift T.M (fun x => g a x) w = flat Z (k + 1) ((fun x1 x2 => L.out x1 x2 (2 * i + a.toNat)) true) w
  have u (a b w) : g a (b :: w) = _ := (e a false _).symm
  --> u : ∀ (a b : Bool) (w : List Bool), g a (b :: w) = flat Z (k + 1) ((fun x1 x2 => L.out x1 x2 (2 * i + a.toNat)) false) (b :: w)
  simp at none
  --> none : (∀ (u : Word), List.length u = k + 1 → L.out false u (2 * i) * Z Option.none = 0) ∧ ∀ (u : Word), List.length u = k + 1 → L.out false u (2 * i + 1) * Z Option.none = 0
  simp only [flat, List.takeD_succ, s]
  --> ⊢ mix ((L.out l ((List.tail w).head?.getD false :: List.takeD k (List.tail w).tail false) (2 * i + ((List.head? w).getD false).toNat), 1, 1) :: two [] (four fun c y => whole (L.out false (y :: List.takeD k (List.tail w).tail false) (2 * i + c.toNat)) (T.M.h ((List.head? w).getD false) ((List.tail w).head?.getD false) c y)) l) * tape Z (k + 1 + 1) w = …
  cases l <;> rcases w with _ | ⟨_ | _, _ | ⟨b, w⟩⟩ <;>
    simp [lane, lift_nil, lift_cons, bond, short, none, t, u, flat, tape, mix, four, both, whole, Matrix.add_mul] <;> abel

end

end Fock.Net
end

section -- Mps.Inputs
/-! The inputs of the circuit, as functions of the suffix, satisfy Bessel's inequality. -/

namespace Fock.Net

open Finset Matrix Mps Stored

variable {ι κ α : Type} [Fintype ι] [Fintype κ] [DecidableEq ι] {P : ∀ (κ : Type) [Fintype κ], (ℕ → Matrix ι κ ℝ) → ℝ → Prop} {s β k : ℝ} {n e r : ℕ}

theorem exists_columns (h : Total ι n s P) (S : Finset α) (code : α → ℕ) (inj : ∀ l ∈ S, code l < n ∧ ∀ m ∈ S, code l = code m → l = m) :
    ∃ (κ : Type) (_ : Fintype κ) (z : _) (Z : (α → Col ι) → Col κ), P κ z s ∧ Z.Surjective ∧ (∀ l ∈ S, ∀ x, z (code l) * Z x = x l) ∧
      ∀ x y, dot (Z x) (Z y) = ∑ l ∈ S, dot (x l) (y l) := by
  classical
  let z (i) : Matrix ι (S × ι) ℝ := .of fun a k => if code k.1 = i ∧ k.2 = a then 1 else 0
  have I (l m : S) : code l = code m ↔ l = m := by grind
  have e (l : S) (y j) : (z (code l) *ᵥ y) j = y (l, j) := by simp [z, mulVec, dotProduct, Fintype.sum_prod_type, I, ite_and]
  refine ⟨_, _, z, fun x => .of fun k => x k.1 k.2, h _ _ (fun i h => ext fun _ _ => if_neg (by grind)) fun y => ge_of_eq ?_,
    fun y => ⟨fun l => if h : l ∈ S then .of (y ⟨⟨l, h⟩, ·⟩) else 0, by ext; simp⟩, fun l h x => ext fun _ _ => e ⟨l, h⟩ _ _, fun x y => ?_⟩
  --> y : ↥S × ι → ℝ  ⊢ ∑ k, y k ^ 2 = ∑ i ∈ range n, ∑ j, (z i *ᵥ y) j ^ 2
  · rw [Fintype.sum_prod_type]
    --> ⊢ ∑ x, ∑ y_1, y (x, y_1) ^ 2 = ∑ i ∈ range n, ∑ j, (z i *ᵥ y) j ^ 2
    refine sum_of_injOn (code ·.1) (fun _ _ _ _ => (I ..).1) (fun l _ => by simp [inj]) (fun i _ h => ?_) (by simp only [e, implies_true])
    --> i : ℕ;  x✝ : i ∈ range n;  h : i ∉ (fun x => code ↑x) '' ↑univ  ⊢ ∑ j, (z i *ᵥ y) j ^ 2 = 0
    simp [z, mulVec, dotProduct, show ∀ l : S, code l ≠ i by simpa using h]
  --> x y : α → Col ι
  --> ⊢ dot ((fun x => of fun k => x (↑k.1) k.2) x) ((fun x => of fun k => x (↑k.1) k.2) y) = ∑ l ∈ S, dot (x l) (y l)
  simp only [dot_eq, Fintype.sum_prod_type, ← sum_coe_sort S, of_apply]

theorem label_inj (I : Labels e r) (u w : Word) (hu : u.length ≤ e + 2) (hw : w.length ≤ e + 2) (h : I.z u = I.z w) : u = w := by
  have a := I.z_eq
  --> a : I.z [] = 1 ∧ ∀ w ∈ upTo (e + 1), ∀ (a : Bool), I.z (a :: w) = 2 * I.z w + a.toNat
  have b := I.z_lt.2
  --> b : ∀ w ∈ upTo (e + 2), 0 < I.z w ∧ I.z w < I.m
  simp only [mem_upTo] at a b
  --> a : I.z [] = 1 ∧ ∀ (w : Word), List.length w ≤ e + 1 → ∀ (a : Bool), I.z (a :: w) = 2 * I.z w + a.toNat
  --> b : ∀ (w : Word), List.length w ≤ e + 2 → 0 < I.z w ∧ I.z w < I.m
  induction u generalizing w <;> cases w <;> grind [Bool.toNat]

variable [Zero ι] {ψ : Sys (State ι)} {η : State ι → ℝ} {ω : ℕ → Flow ι} (H : ψ.Contracts η) (k0 : 0 < k) (hk : 1 + k ≤ β)
  (hω : ∀ y : ℕ → _, SqLe (fun v => ∑ c ∈ range r, dot (y c) (ω c v)) (k * ∑ c ∈ range r, square (y c)))

structure Reads (ψ : Sys (State ι)) (e r : ℕ) (p : Matrix ι κ ℝ) (z : Word → Matrix ι κ ℝ) (u : Word → ℕ → Matrix ι κ ℝ) (ω : ℕ → Flow ι)
    (Z : Option Word → Col κ) : Prop where
  p (v) : p * Z v = v.elim stop 0
  ends : ∀ w ∈ upTo (e + 1), ∀ v, z w * Z v = behind w (nil stop) v
  leaves : ∀ w ∈ words (e + 2), ∀ v, z w * Z v = behind w (pad (ι := ι) * suffix ψ ·) v
  u : ∀ w ∈ words (e + 1), ∀ c < r, ∀ v, u w c * Z v = behind w (ω c) v

theorem dot_stop_le (x : Col ι) (h : 1 ≤ β) : dot x stop ^ 2 ≤ β * square x :=
  le_trans (by simp [dot_split, dotProduct, unit, sq, square_nonneg]) (le_mul_of_one_le_left (square_nonneg _) h)

include H k0 hk hω

theorem sqLe_behind (n) (x y : Word → Col ι) (z : Word → ℕ → Col ι) :
    SqLe (fun v => ∑ w ∈ upTo n, dot (x w) (behind w (nil stop) v) + ∑ w ∈ words (n + 1), dot (y w) (behind w (pad (ι := ι) * suffix ψ ·) v) +
      ∑ w ∈ words n, ∑ c ∈ range r, dot (z w c) (behind w (ω c) v))
    (β * (∑ w ∈ upTo n, square (x w) + ∑ w ∈ words (n + 1), square (y w) + ∑ w ∈ words n, ∑ c ∈ range r, square (z w c))) := by
  induction n generalizing x y z with
  | zero =>
    --> ⊢ SqLe (fun v => ∑ w ∈ upTo 0, … + ∑ w ∈ words (0 + 1), … + ∑ w ∈ words 0, …) (β * (∑ w ∈ upTo 0, square (x w) + ∑ w ∈ words (0 + 1), square (y w) + ∑ w ∈ words 0, ∑ c ∈ range r, square (z w c)))
    refine SumLe.mono (SumLe.add_sq (sqLe_extended H (stack (hd (x [])) (tl <| y [·]))) (hω (z [])) (p := β) (q := β / k)
      ⟨by linarith, by field_simp; nlinarith⟩ (div_nonneg (by linarith) k0.le)) (fun v => ?_) ?_
    --> v : Word
    --> ⊢ … v ^ 2 ≤ (fun w => dot (stack (hd (x [])) fun x => tl (y [x])) (extended ψ w) + ∑ c ∈ range r, dot (z [] c) (ω c w)) v ^ 2
    · rcases v with _ | ⟨_ | _, v⟩ <;> simp [sum_words_succ, behind, nil, cons, extended, dot_stack, dot_split (x _), dot_split (y _)]
    --> ⊢ β * square (stack (hd (x [])) fun x => tl (y [x])) + β / k * (k * ∑ c ∈ range r, square (z [] c)) ≤ β * …
    simp [sum_words_succ, dot_stack, dot_split (x _), dot_split (y _), ← mul_assoc, k0.ne', ← mul_add]
    have (x : Col ι) := mul_self_nonneg (hd x ())
    --> this : ∀ (x : Col ι), 0 ≤ hd x () * hd x ()  ⊢ (long)
    exact mul_le_mul_of_nonneg_left (by linarith [square_nonneg (tl (x [])), this (y [true]), this (y [false])]) (by linarith)
  | succ n ih =>
    --> ih : ∀ (x y : Word → Col ι) (z : Word → ℕ → Col ι), SqLe (fun v => ∑ w ∈ upTo n, dot (x w) (behind w (nil stop) (some v)) + ∑ w ∈ words (n + 1), dot (y w) (behind w (fun x => pad * suffix ψ x) (some v)) + ∑ w ∈ words n, ∑ c ∈ range r, dot (z w c) (behind w (ω c) (some v))) (β * (∑ w ∈ upTo n, square (x w) + ∑ w ∈ words (n + 1), square (y w) + ∑ w ∈ words n, ∑ c ∈ range r, square (z w c)))
    --> ⊢ SqLe (fun v => ∑ w ∈ upTo (n + 1), … + ∑ w ∈ words (n + 1 + 1), … + ∑ w ∈ words (n + 1), …) (β * (∑ w ∈ upTo (n + 1), square (x w) + ∑ w ∈ words (n + 1 + 1), square (y w) + ∑ w ∈ words (n + 1), ∑ c ∈ range r, square (z w c)))
    have e (w a) (f : Flow ι) (v : Word) : behind (w ++ [a]) f v = cons a (behind w f ·) v := by
      induction w generalizing f <;> simp [behind, *]
    have s (f : Word → ℝ) : ∑ w ∈ upTo (n + 1), f w = f [] + ∑ a, ∑ w ∈ upTo n, f (w ++ [a]) := by
      rw [← sum_upTo_reverse, sum_upTo_succ]
      --> ⊢ f [].reverse + ∑ a, ∑ w ∈ upTo n, f (a :: w).reverse = f [] + ∑ a, ∑ w ∈ upTo n, f (w ++ [a])
      exact congrArg _ (sum_congr rfl fun a _ => by rw [← sum_upTo_reverse]; /-> a : Bool;  x✝ : a ∈ univ  ⊢ ∑ w ∈ upTo n, f (a :: List.reverse w).reverse = ∑ w ∈ upTo n, f (w ++ [a]) -/ simp)
    simp only [s, sum_words_succ' (n + 1), sum_words_succ' n (fun _ => ∑ _ ∈ _, _), e]
    refine (SumLe.of_cons (fun _ => sq_nonneg _) fun a =>
      SumLe.mono (ih (x <| · ++ [a]) (y <| · ++ [a]) (z <| · ++ [a])) (by cases a <;> simp [cons, behind, nil]) le_rfl).mono (fun _ => le_rfl) ?_
    simp [cons, behind, nil]
    linarith [dot_stop_le (x []) (β := β) (by linarith)]

theorem exists_reads (I : Labels e r) (h : Total ι I.n s P) : ∃ (κ : Type) (_ : Fintype κ) (z : _) (Z : _), P κ z s ∧
    Reads ψ e r (z 0) (z <| I.z ·) (z <| I.u · ·) ω Z ∧ Bessel Z β := by
  obtain ⟨κ, _, z, Z, h, onto, hz, hd⟩ := exists_columns h (insertNone (((upTo (e + 1)).disjSum (words (e + 2))).disjSum (words (e + 1) ×ˢ range r)))
      (·.elim 0 (Sum.elim (Sum.elim I.z I.z) I.u.uncurry)) <| by
    --> ⊢ ∀ l ∈ insertNone (((upTo (e + 1)).disjSum (words (e + 2))).disjSum (words (e + 1) ×ˢ range r)), l.elim 0 (I.z ⊕ᵥ I.z ⊕ᵥ Function.uncurry I.u) < I.n ∧ ∀ m ∈ insertNone (((upTo (e + 1)).disjSum (words (e + 2))).disjSum (words (e + 1) ×ˢ range r)), l.elim 0 (I.z ⊕ᵥ I.z ⊕ᵥ Function.uncurry I.u) = m.elim 0 (I.z ⊕ᵥ I.z ⊕ᵥ Function.uncurry I.u) → l = m
    have := label_inj I
    --> this : ∀ (u w : Word), List.length u ≤ e + 2 → List.length w ≤ e + 2 → I.z u = I.z w → u = w
    have a := I.z_lt
    --> a : I.m ≤ I.n ∧ ∀ w ∈ upTo (e + 2), 0 < I.z w ∧ I.z w < I.m
    have b := I.u_eq
    --> b : ∀ w ∈ words (e + 1), ∀ c < r, I.m ≤ I.u w c ∧ I.u w c < I.n ∧ I.word (I.u w c) = I.z w ∧ I.view (I.u w c) = c
    simp only [mem_upTo, mem_words] at a b
    --> a : I.m ≤ I.n ∧ ∀ (w : Word), List.length w ≤ e + 2 → 0 < I.z w ∧ I.z w < I.m
    --> b : ∀ (w : Word), List.length w = e + 1 → …
    clear * - this a b
    have := a.2 [] (by simp)
    --> this : 0 < I.z [] ∧ I.z [] < I.m
    simp [Option.forall]
    and_intros <;> grind
  --> κ : Type;  w✝ : Fintype κ;  z : ℕ → Matrix ι κ ℝ
  --> Z : (Option ((Word ⊕ Word) ⊕ Word × ℕ) → Col ι) → Col κ;  h : P κ z s;  onto : Function.Surjective Z
  --> hz : ∀ l ∈ insertNone (((upTo (e + 1)).disjSum (words (e + 2))).disjSum (words (e + 1) ×ˢ range r)), ∀ (x : Option ((Word ⊕ Word) ⊕ Word × ℕ) → Col ι), z (l.elim 0 (I.z ⊕ᵥ I.z ⊕ᵥ Function.uncurry I.u)) * Z x = x l
  --> hd : ∀ (x y : Option ((Word ⊕ Word) ⊕ Word × ℕ) → Col ι), dot (Z x) (Z y) = ∑ l ∈ insertNone (((upTo (e + 1)).disjSum (words (e + 2))).disjSum (words (e + 1) ×ˢ range r)), dot (x l) (y l)
  refine ⟨κ, _, z, fun v => Z (·.elim (v.elim stop 0) (Sum.elim (Sum.elim (behind · (nil stop) v) (behind · (pad (ι := ι) * suffix ψ ·) v)) fun p => behind p.1 (ω p.2) v)),
    h, ⟨fun _ => hz none (by simp) _, fun w h _ => hz (some (.inl (.inl w))) (by simpa using h) _, fun w h _ => hz (some (.inl (.inr w))) (by simpa using h) _,
      fun w h c l _ => hz (some (.inr (w, c))) (by simpa [l] using h) _⟩, onto.forall.2 fun y => ?_⟩
  --> y : Option ((Word ⊕ Word) ⊕ Word × ℕ) → Col ι
  --> ⊢ SqLe (fun v => dot (Z y) ((fun v => Z fun x => x.elim (v.elim stop 0) (((fun x => behind x (nil stop) v) ⊕ᵥ fun x => behind x (fun x => pad * suffix ψ x) v) ⊕ᵥ fun p => behind p.1 (ω p.2) v)) (some v))) (β * square (Z y) - dot (Z y) ((fun v => Z fun x => x.elim (v.elim stop 0) (((fun x => behind x (nil stop) v) ⊕ᵥ fun x => behind x (fun x => pad * suffix ψ x) v) ⊕ᵥ fun p => behind p.1 (ω p.2) v)) none) ^ 2)
  refine SumLe.mono (sqLe_behind H k0 hk hω (e + 1) (y <| some <| .inl <| .inl ·) (y <| some <| .inl <| .inr ·) fun w c => y (some (.inr (w, c))))
    (by simp [hd, sum_product]) ?_
  --> ⊢ β * (∑ w ∈ upTo (e + 1), square (y (some (Sum.inl (Sum.inl w)))) + ∑ w ∈ words (e + 1 + 1), square (y (some (Sum.inl (Sum.inr w)))) + ∑ w ∈ words (e + 1), ∑ c ∈ range r, square (y (some (Sum.inr (w, c))))) ≤ β * square (Z y) - …
  have e (w) (f : Flow ι) : behind w f none = 0 := by induction w generalizing f <;> simp [behind, *]
  --> ⊢ β * (∑ w ∈ upTo (e✝ + 1), … + ∑ w ∈ words (e✝ + 1 + 1), … + ∑ w ∈ words (e✝ + 1), …) ≤ …
  simp [hd, sum_product, e]
  --> ⊢ … ≤ β * (dot (y none) (y none) + (∑ x ∈ upTo (e✝ + 1), dot (y (some (Sum.inl (Sum.inl x)))) (y (some (Sum.inl (Sum.inl x)))) + ∑ x ∈ words (e✝ + 2), dot (y (some (Sum.inl (Sum.inr x)))) (y (some (Sum.inl (Sum.inr x)))) + ∑ x ∈ words (e✝ + 1), ∑ y_1 ∈ range r, dot (y (some (Sum.inr (x, y_1)))) (y (some (Sum.inr (x, y_1)))))) - dot (y none) stop ^ 2
  linarith [dot_stop_le (y none) (β := β) (by linarith)]

end Fock.Net
end

section -- Mps.Corrected
/-! The circuit of `Mps.Net` bounds the error of the automaton's estimate. -/

namespace Fock.Net

open Finset Matrix Mps Stored

variable {ι κ : Type} [Fintype ι] [Fintype κ] [DecidableEq ι]

theorem app_eq {ψ : Sys ι} {τ z : Flow ι} {y : Flow (Ext ι)} (z0 : z [] = 0) (τ0 : ∀ w : Word, w.length ≤ 1 → τ w = 0)
    (hz : ∀ a w, z (a :: w) = τ (a :: w) + ψ.AL a * z w) (y0 : y [] = stack 0 (lift ψ.M τ [·]))
    (hy : ∀ b w, y (b :: w) = stack (∑ c, ψ.α ᵥ* (ψ.M.L.d c • (τ (c :: b :: w) + ψ.AL c * τ (b :: w)) + ψ.M.L.m b c • τ (c :: w)))
      fun a => lift ψ.M τ (a :: b :: w) + ∑ c, ∑ y, ψ.M.h a b c y • (ψ.AL c * τ (y :: w)) - ψ.X a * (ψ.t * τ (b :: w))) :
    ψ.M.app (fun w => (ψ.α ᵥ* z w) ()) = glued ψ y + glued ψ (fars ψ z) := by
  rw [← glued_add]
  --> ⊢ (ψ.M.app fun w => (ψ.α ᵥ* z w) ()) = glued ψ (y + fars ψ z)
  refine eq_glued ψ (fun w => lift ψ.M z w - ∑ a, cons a (fun v => ψ.X a * (ψ.t * z v)) w) (by simp [lift_nil, cons, *]) fun w => ?_
  --> w : Word
  --> ⊢ (stack (fun x => ψ.M.app (fun w => (ψ.α ᵥ* z w) ()) w) fun x => lift ψ.M z (x :: w) - ∑ a, cons a (fun v => ψ.X a * (ψ.t * z v)) (x :: w)) = (y + fars ψ z) w + ψ.tall * (lift ψ.M z w - ∑ a, cons a (fun v => ψ.X a * (ψ.t * z v)) w)
  have : ψ.M.inner (fun w => (ψ.α ᵥ* z w) ()) w = (ψ.α ᵥ* lift ψ.M z w) () := inner_dot ..
  rw [Op.app, this]
  --> ⊢ (stack (fun x => ∑ b, ψ.M.L.d b * (ψ.α ᵥ* z (b :: w)) () + ψ.M.head (fun w => (ψ.α ᵥ* z w) ()) w + (ψ.α ᵥ* lift ψ.M z w) ()) …) = …
  rcases w with _ | ⟨_ | _, w⟩
  --> this : ψ.M.inner (fun w => (ψ.α ᵥ* z w) ()) [] = (ψ.α ᵥ* lift ψ.M z []) ()
  --> ⊢ (stack (fun x => ∑ b, ψ.M.L.d b * (ψ.α ᵥ* z [b]) () + ψ.M.head (fun w => (ψ.α ᵥ* z w) ()) [] + (ψ.α ᵥ* lift ψ.M z []) ()) fun x => lift ψ.M z [x] - ∑ a, cons a (fun v => ψ.X a * (ψ.t * z v)) [x]) = (y + fars ψ z) [] + ψ.tall * (lift ψ.M z [] - ∑ a, cons a (fun v => ψ.X a * (ψ.t * z v)) [])
  all_goals
    simp only [Pi.add_apply, y0, hy, fars, far, add_zero, Sys.R_mul_stack, Sys.XL, Sys.XR, tall_eq, wide_eq, abreast_mul_stack, stack_mul, stack_add]
    refine congrArg₂ _ (funext fun _ => ?_) (funext fun a => ?_)
    · open Expand in simp [Op.head, cons, gauges, hz, z0, τ0] <;> ring
    · simp only [lift_cons _ _ a, hz, lift_add, lift_mul]
      cases a <;> open Expand in simp [bond, cons, gauges, hz, z0, τ0] <;> module

variable [Zero ι] {T : Stored ι}

def peel : Flow ι →+ Flow (Ext (State ι)) :=
  .mk' (fun f w => stack (hd (f (false :: w))) (tl <| f <| · :: w)) fun _ _ => funext fun _ => (stack_add ..).symm

theorem output_eq (f : Flow ι) (h : f [] = 0) : output T f = glued T.sys (peel f) := by
  refine eq_glued _ (tl <| state T f ·) (by simp [state, h]) fun w => ?_
  --> w : Word
  --> ⊢ (stack (fun x => (output T) f w) fun x => tl (state T f (x :: w))) = peel f w + T.sys.tall * tl (state T f w)
  change stack (hd (state T f (false :: w))) _ = _
  --> ⊢ (stack (hd (state T f (false :: w))) fun x => tl (state T f (x :: w))) = …
  simp [state, peel, up, A, Matrix.mul_assoc, tall_eq, stack_mul, stack_add, gauges, sys_fields]

variable {e : ℕ} {p : Matrix ι κ ℝ} {z : Word → Matrix ι κ ℝ} {u : Word → ℕ → Matrix ι κ ℝ} {G G' : Stored.Metric ι} {S : Shape ι} {η : ι → ℝ}
  {ω : ℕ → Flow ι} {Z : Option Word → Col κ} (C : T.Circuit z η S G G' p u) (I : Reads T.sys S.e G'.r p z u ω Z)
  (hω : ∀ v, defect T.sys v = ∑ c ∈ range G'.r, S.γ • ((pad (ι := ι))ᵀ * ((G'.W c)ᵀ * ω c v)))

section

include I

theorem suffix_eq (w : Word) (h : w.length ≤ S.e + 2) (v) : C.suffix.U w * Z v = behind w (pad (ι := ι) * suffix T.sys ·) v := by
  obtain ⟨n, h⟩ := Nat.le.dest h
  --> n : ℕ;  h : List.length w + n = S.e + 2
  induction n generalizing w with
  --> h : List.length w + 0 = S.e + 2
  | zero => rw [C.suffix.leaves, I.leaves] <;> simpa
  | succ n ih =>
    --> ih : ∀ (w : Word), List.length w ≤ S.e + 2 → List.length w + n = S.e + 2 → C.suffix.U w * Z v = behind w (fun x => pad * suffix T.sys x) v
    --> h : List.length w + (n + 1) = S.e + 2
    have hw : w ∈ upTo (S.e + 1) := mem_upTo.2 (by omega)
    replace ih (c) := ih (c :: w) (by grind) (by grind)
    --> ih : ∀ (c : Bool), C.suffix.U (c :: w) * Z v = behind (c :: w) (fun x => pad * suffix T.sys x) v
    obtain ⟨_ | _ | ⟨_ | _, _⟩, ho⟩ := behind_eq (ι := ι) w v <;> simp only [ho, Option.elim] <;> apply split_ext <;>
      open Expand in simp [↓split_pad, C.suffix.U_eq w hw, mix, times, both, ih, I.ends w hw, behind, ho, cons, nil, suffix, sys_fields]

theorem peel_plain : peel (source Z 1 fun a u => [(C.plain (a :: u), 1, 1)]) = (T.sys.R * extended T.sys ·) := by
  funext w
  --> w : Word
  --> ⊢ peel (source Z 1 fun a u_1 => [(C.plain (a :: u_1), 1, 1)]) w = T.sys.R * extended T.sys w
  refine .trans ?_ ((congrArg (· * tape Z 1 w) (C.res (w.headD false)).eq).trans ?_)
  --> ⊢ … = (stack (hd ((C.res (List.headD w false)).out false)) fun x => tl ((C.res (List.headD w false)).out x)) * tape Z 1 w
  · simp [peel, source, flat, mix, C.plain_eq, stack_mul]; /-> ⊢ (stack (hd ((C.res ((List.head? w).getD false)).out false * tape Z 2 (false :: w))) fun x => tl ((C.res ((List.head? w).getD false)).out x * tape Z 2 (x :: w))) = stack (hd … ᵥ* tape Z 1 w) fun x => … * tape Z 1 w -/ cases w <;> rfl
  --> ⊢ (T.sys.R * stack (hd (two p 0 (List.headD w false))) fun x => tl (if x = List.headD w false then C.suffix.U [] else 0)) * tape Z 1 w = T.sys.R * extended T.sys w
  have this (x : Matrix ι κ ℝ) (y : Col κ) : hd x ᵥ* y = hd (x * y) ∧ tl x * y = tl (x * y) := ⟨rfl, rfl⟩
  simp only [Matrix.mul_assoc, stack_mul, this]
  --> ⊢ (T.sys.R * stack (hd (two p 0 (List.headD w false) * tape Z 1 w)) fun x => tl (… * tape Z 1 w)) = T.sys.R * extended T.sys w
  refine congrArg _ (congrArg₂ _ ?_ (funext (Bool.rec ?_ ?_))) <;> rcases w with _ | ⟨_ | _, w⟩ <;> simp [tape, I.p, suffix_eq C I, behind, cons]

include hω

theorem right_first : RightAt T.M Z C.R S.e := by
  refine ⟨fun _ v => pad (ι := ι) * suffix T.sys v, fun j hj w hw l b v => ?_⟩
  --> j : ℕ;  hj : j < C.R.n S.e;  w : Word;  hw : w ∈ words S.e;  l b : Bool;  v : Option Word
  --> ⊢ C.R.out l (b :: w) j * Z v = behind w (lane T.M (cons b ((fun x v => pad * suffix T.sys v) j)) l) v
  obtain rfl : j = 0 := by simpa [C.right.first] using hj
  --> ⊢ C.R.out l (b :: w) 0 * Z v = behind w (lane T.M (cons b ((fun x v => pad * suffix T.sys v) 0)) l) v
  have e := mem_words.1 hw
  --> e : List.length w = S.e
  have hb : b :: w ∈ words (S.e + 1) := by simpa
  rw [C.right.first.2 _ hb]
  --> ⊢ two (C.suffix.U (b :: w)) (C.suffix.m (b :: w)) l * Z v = …
  cases l
  --> ⊢ two (C.suffix.U (b :: w)) (C.suffix.m (b :: w)) false * Z v = behind w (lane T.M … false) v
  · exact suffix_eq C I _ (by simp [e]) v
  --> ⊢ two (C.suffix.U (b :: w)) (C.suffix.m (b :: w)) true * Z v = behind w (lane T.M … true) v
  have far (n) (h : n ≤ G'.r) : tl (C.suffix.far (b :: w) n * Z v) = ∑ c ∈ range n, S.γ • ((pad (ι := ι))ᵀ * ((G'.W c)ᵀ * behind (b :: w) (ω c) v)) := by
    induction n with
    --> h : 0 ≤ G'.r
    --> ⊢ tl (C.suffix.far (b :: w) 0 * Z v) = ∑ c ∈ range 0, S.γ • (padᵀ * ((G'.W c)ᵀ * behind (b :: w) (ω c) v))
    | zero => simp [C.suffix.far_eq _ hb]
    | succ n ih =>
      --> ih : n ≤ G'.r → tl (C.suffix.far (b :: w) n * Z v) = ∑ c ∈ range n, S.γ • (padᵀ * ((G'.W c)ᵀ * behind (b :: w) (ω c) v))
      --> h : n + 1 ≤ G'.r  ⊢ tl (C.suffix.far (b :: w) (n + 1) * Z v) = ∑ c ∈ range (n + 1), …
      simp only [sum_range_succ, ← ih (by omega)]
      --> ⊢ … = tl (C.suffix.far (b :: w) n * Z v) + S.γ • (padᵀ * ((G'.W n)ᵀ * behind (b :: w) (ω n) v))
      open Expand in simp [(C.suffix.far_eq _ hb).2 n h, mix, times, I.u _ hb n h, ← tl_eq]
  have h : ∀ v, lift T.M (suffix T.sys) v = _ := fun v => sub_eq_iff_eq_add.1 (hω v)
  --> h : ∀ (v : Word), lift T.M (suffix T.sys) v = ∑ c ∈ range G'.r, S.γ • (padᵀ * ((G'.W c)ᵀ * ω c v)) + T.sys.t * (T.sys.XR * extended T.sys v)
  obtain ⟨o, ho⟩ := behind_eq (ι := ι) w v
  --> o : Option Word;  ho : ∀ (f : Flow ι), behind w f v = o.elim 0 f
  have : cons b (pad (ι := ι) * suffix T.sys ·) = (pad (ι := ι) * cons b (suffix T.sys) ·) := by funext v; /-> far : ∀ n ≤ G'.r, tl (C.suffix.far (b :: w) n * Z v✝) = ∑ c ∈ range n, S.γ • (padᵀ * ((G'.W c)ᵀ * behind (b :: w) (ω c) v✝));  ho : ∀ (f : Flow ι), behind w f v✝ = o.elim 0 f;  v : Word  ⊢ cons b (fun x => pad * suffix T.sys x) v = pad * cons b (suffix T.sys) v -/ cases v <;> simp [cons]
  trans pad (ι := ι) * (o.elim 0 (lift T.M (cons b (suffix T.sys))) : Col (State ι))
  swap; /-> ⊢ pad * o.elim 0 (lift T.M (cons b (suffix T.sys))) = … -/ cases o <;> simp [ho, lane, this, lift_mul]
  --> ⊢ two (C.suffix.U (b :: w)) (C.suffix.m (b :: w)) true * Z v = pad * o.elim 0 (lift T.M (cons b (suffix T.sys)))
  refine split_ext (by simp [(C.suffix.m_eq w hw b).1, mix, times, both, Matrix.add_mul, Matrix.mul_assoc]) ?_
  --> ⊢ tl (… * Z v) = tl (pad * …)
  simp [C.suffix.m_eq w hw, C.suffix.XU_eq _ hb, mix, times, both, four, endTerms, Matrix.add_mul, Matrix.mul_assoc, suffix_eq C I, I.ends, e, behind, ho, far]
  rcases o with _ | _ | ⟨a, u⟩ <;> simp only [Option.elim, lift_cons, lift_nil, cons.eq_2, lift_ite, h]
  on_goal 3 => cases a <;> rcases u with _ | ⟨_ | _, _⟩
  --> ho : ∀ (f : Flow ι), behind w f v = none.elim 0 f  ⊢ (long)
  all_goals cases b <;> open Expand in
    simp [bond, cons, nil, suffix.eq_1, suffix.eq_2, extended, Sys.XR, abreast_mul_stack, gauges, sys_fields] <;> module

theorem exists_correction : ∃ t : Flow ι, (∀ w : Word, w.length ≤ S.d → output T t w = 0) ∧
    source Z S.d (fun a u => [(C.L.inp false (a :: u) 0, 1, 0)]) = t ∧ T.M.app (output T t) =
      output T (source Z S.d (fun a u => [(C.near.low (a :: u), 1, 1)]) + source Z (S.d + 1) fun a u => [(C.near.top (a :: u), 1, 1)]) +
      glued T.sys (fars T.sys (tl <| state T t ·)) := by
  obtain ⟨f, hf, short, -⟩ := leftAt I.ends C.left (rightAt I.ends C.right (right_first C I hω)) I.p _ le_rfl 0 (by simp [C.left.n_eq])
  --> f : Flow ι
  --> hf : ∀ (l : Bool) (w : Word), flat Z (S.d + 1) ((fun x1 x2 => C.L.inp x1 x2 0) l) w = lane T.M f l w
  --> short : ∀ (w : Word), List.length w ≤ S.d → f w = 0
  have d : S.d ≠ 0 := by grind [C.left.n_eq]
  have e : output T (coef (ι := ι) 1 0 * f ·) = fun w => (T.sys.α ᵥ* tl (state T (coef (ι := ι) 1 0 * f ·) w)) () := funext fun w =>
    show hd (state _ _ _) _ = _ by simp [state, up, A, Matrix.mul_assoc, gauges, sys_fields]
  have t (a w) : f (a :: w) = _ := (hf false _).symm
  --> t : ∀ (a : Bool) (w : List Bool), f (a :: w) = flat Z (S.d + 1) ((fun x1 x2 => C.L.inp x1 x2 0) false) (a :: w)
  have t0 (a) := (t a []).symm.trans (short _ (Nat.pos_of_ne_zero d))
  --> t0 : ∀ (a : Bool), flat Z (S.d + 1) ((fun x1 x2 => C.L.inp x1 x2 0) false) [a] = 0
  simp [flat, tape] at t0
  --> t0 : C.L.inp false (false :: List.replicate S.d false) 0 * tape Z S.d [] = 0 ∧ C.L.inp false (true :: List.replicate S.d false) 0 * tape Z S.d [] = 0
  have m (w) : lift T.M f w = _ := (hf true _).symm
  --> m : ∀ (w : Word), lift T.M f w = flat Z (S.d + 1) ((fun x1 x2 => C.L.inp x1 x2 0) true) w
  refine ⟨(coef (ι := ι) 1 0 * f ·), fun w h => ?_, funext fun w => ?_, ?_⟩
  --> w : Word;  h : List.length w ≤ S.d  ⊢ (output T) (fun x => coef 1 0 * f x) w = 0
  · have : state T (coef (ι := ι) 1 0 * f ·) w = 0 := by
      induction w with
      --> h : [].length ≤ S.d  ⊢ state T (fun x => coef 1 0 * f x) [] = 0
      | nil => simp [state, short]
      --> a : Bool;  w : List Bool;  ih : w.length ≤ S.d → state T (fun x => coef 1 0 * f x) w = 0
      --> h : (a :: w).length ≤ S.d  ⊢ state T (fun x => coef 1 0 * f x) (a :: w) = 0
      | cons a w ih => simp [state, short _ h, ih (by grind)]
    simp [e, this]
  --> w : Word  ⊢ source Z S.d (fun a u_1 => [(C.L.inp false (a :: u_1) 0, 1, 0)]) w = coef 1 0 * f w
  · simp [source, show f w = _ from (hf false w).symm, flat, mix, Matrix.mul_assoc]
  --> ⊢ T.M.app ((output T) fun x => coef 1 0 * f x) = … + glued T.sys (fars T.sys fun x => tl (state T (fun x => coef 1 0 * f x) x))
  rw [e, output_eq _ (by simp [source, flat, tape, d])]
  --> ⊢ (T.M.app fun w => (T.sys.α ᵥ* tl (state T (fun x => coef 1 0 * f x) w)) ()) = glued T.sys (peel …) + …
  refine app_eq (ψ := T.sys) (τ := (tl <| f ·)) (by simp [state, short]) (fun w h => by simp [short w (by omega)])
    (by simp [state, up, A, Matrix.mul_assoc, gauges, sys_fields]) (congrArg₂ stack ?_ (funext (Bool.rec ?_ ?_)))
    fun b w => congrArg₂ stack ?_ (funext (Bool.rec ?_ ?_))
  --> ⊢ hd (… [false]) = 0
  all_goals open Expand in simp [source, flat, tape, d, mix, four, both, C.near.eq, C.near.At_eq, A, lift_tl, t, t0, m, gauges, sys_fields] <;> module

end

theorem wt_sq_le {d g : Bool → ℝ} (h : ∀ a, d a ^ 2 ≤ g a) (w) : wt d w ^ 2 ≤ wt g w := by
  simpa [wt_mul, sq] using abs_wt_le (g := fun a => d a * d a) (g' := g) (by simp [← sq, h]) w

theorem abs_pair_le {d : Bool → ℝ} {x y n : Word → ℝ} {a b m : ℝ} (d1 : ∀ a, |d a| ≤ 1) (hx : SqLe x a) (hy : Sq y)
    (l : SumLe (fun w => n w * y w ^ 2) b) (m0 : 0 ≤ m) (n0 : ∀ w, 0 ≤ n w) (h : ∀ w, x w.reverse = 0 ∨ wt d w ^ 2 ≤ 4 * n w * m) :
    |pair d x y| ≤ m * a + b := by
  refine le_of_tendsto' (tendsto_pair d1 hx.sq hy).abs fun N => ?_
  --> N : ℕ  ⊢ |∑ w ∈ upTo N, wt d w * (x (List.reverse w) * y w)| ≤ m * a + b
  grw [← hx N, ← l N, ← sum_upTo_reverse N (x · ^ 2), Finset.mul_sum, ← sum_add_distrib, abs_sum_le_sum_abs]
  --> ⊢ ∑ i ∈ upTo N, |wt d i * (x (List.reverse i) * y i)| ≤ ∑ x_1 ∈ upTo N, (m * x (List.reverse x_1) ^ 2 + n x_1 * y x_1 ^ 2)
  refine sum_le_sum fun w _ => abs_le_of_sq_le_sq ?_ (by positivity [n0 w])
  --> w : Word;  x✝ : w ∈ upTo N
  --> ⊢ (wt d w * (x (List.reverse w) * y w)) ^ 2 ≤ (m * x (List.reverse w) ^ 2 + n w * y w ^ 2) ^ 2
  obtain h | h := h w
  --> h : x (List.reverse w) = 0
  · simp [h, sq_nonneg]
  --> h : wt d w ^ 2 ≤ 4 * n w * m
  grw [mul_pow, h]
  --> ⊢ 4 * n w * m * (x (List.reverse w) * y w) ^ 2 ≤ (m * x (List.reverse w) ^ 2 + n w * y w ^ 2) ^ 2
  linarith [sq_nonneg (m * x w.reverse ^ 2 - n w * y w ^ 2)]

variable {τ c tiny K δ ρ : ℝ} (N : Corrected (two T T.mirror) η τ c tiny) (H : T.sys.Contracts (η ·))
include H

theorem exists_small : ∃ χ X R, (∀ w : Word, w.length ≤ N.S.d → χ w = 0) ∧ SqLe χ X ∧ SqLe (T.M.res (T.sys.fn + χ)) R ∧
    N.wr * R + N.wχ * X ≤ N.β * N.s + 2 * N.wr * N.p * square (N.S.start * stop (ι := ι)) := by
  obtain ⟨P, l0, γ0, hβ, hl⟩ := N.right
  --> P : Parallel 1 N.k N.l;  l0 : 0 ≤ N.l;  γ0 : 0 < N.S.γ;  hβ : 1 + N.k / N.S.γ ^ 2 ≤ N.β
  --> hl : ∀ c_1 < (N.env true).G.r, ∀ (i : ι), N.l ≤ (N.env true).G.growth c_1 i ^ 2
  have k0 := div_pos P.1 (pow_pos γ0 2)
  --> k0 : 0 < N.k / N.S.γ ^ 2
  have e (z : Col (State ι)) : ∑ c ∈ range (N.env true).G.r, square (N.S.γ • ((N.env true).G.W c * pad (ι := ι)) * z) = N.S.γ ^ 2 * size (N.env true).G 1 z := by
    simp [size, Finset.mul_sum, sq, mul_assoc, Matrix.mul_assoc]
  obtain ⟨ω, hω, bω⟩ := exists_factor _ _ k0.le (fun z h => (mul_pos (pow_pos γ0 2) <| (envelope_lt _ z h).trans_le' <|
    sum_nonneg fun _ _ => add_nonneg (cost_nonneg ..) (size_nonneg ..)).trans_eq (e z).symm)
    fun z => (sqLe_defect (N.env true) H P l0 hl z).mono (by rw [e, ← mul_assoc, div_mul_cancel₀ _ (by positivity)])
  --> ω : ℕ → Flow ι
  --> hω : ∀ (v : Word), defect T.sys v = ∑ c_1 ∈ range (N.env true).G.r, (N.S.γ • ((N.env true).G.W c_1 * pad))ᵀ * ω c_1 v
  --> bω : ∀ (y : ℕ → Matrix ι Unit ℝ), SqLe (fun v => ∑ c ∈ range (N.env true).G.r, dot (y c) (ω c v)) (N.k / N.S.γ ^ 2 * ∑ c ∈ range (N.env true).G.r, square (y c))
  obtain ⟨κ, _, z, Z, ⟨C, le⟩, I, B⟩ := exists_reads H k0 hβ bω N.I N.total
  --> κ : Type;  w✝ : Fintype κ;  z : ℕ → Matrix ι κ ℝ;  Z : Option Word → Col κ
  --> C : (two T T.mirror false).Circuit (fun x => z (N.I.z x)) η N.S (N.env false).G (N.env true).G (z 0) fun x1 x2 => z (N.I.u x1 x2)
  --> le : N.wr * (N.p * C.r.form + N.q * ∑ c_1 ∈ range (N.env false).G.r, ∑ u ∈ words (N.S.d + 1), square (C.far c_1 u)) + N.wχ * C.χ.form ≤ N.s
  --> I : Reads T.sys N.S.e (N.env true).G.r (z 0) (fun x => z (N.I.z x)) (fun x1 x2 => z (N.I.u x1 x2)) ω Z
  --> B : Bessel Z N.β
  change T.Circuit .. at C
  obtain ⟨t, short, ht, app⟩ := exists_correction C I (by simpa [Matrix.mul_assoc] using hω)
  --> t : Flow ι;  short : ∀ (w : Word), List.length w ≤ N.S.d → (output T) t w = 0
  --> ht : (source Z N.S.d fun a u => [(C.L.inp false (a :: u) 0, 1, 0)]) = t
  --> app : T.M.app ((output T) t) = (output T) ((source Z N.S.d fun a u => [(C.near.low (a :: u), 1, 1)]) + source Z (N.S.d + 1) fun a u => [(C.near.top (a :: u), 1, 1)]) + glued T.sys (fars T.sys fun x => tl (state T t x))
  have s1 (k) (x y : Bool → Word → List (Matrix ι κ ℝ × _)) : source Z k (fun a u => x a u ++ y a u) = source Z k x + source Z k y := by
    funext w; /-> w : Word  ⊢ source Z k (fun a u => x a u ++ y a u) w = (source Z k x + source Z k y) w -/ simp [source, flat, mix_append, Matrix.add_mul]
  have s2 (k n) (x : Bool → Word → List (Matrix ι κ ℝ × _)) : source Z k (fun a u => only (k = n) (x a u)) = if k = n then source Z k x else 0 := by
    funext w; /-> w : Word  ⊢ source Z k (fun a u => only (k = n) (x a u)) w = (if k = n then source Z k x else 0) w -/ split <;> simp [source, flat, only, mix, *]
  have s3 : source Z 0 (fun a _ => [(two C.start.x 0 a, 1, 1)]) = nil (N.S.start * stop (ι := ι)) := by
    funext w; /-> w : Word  ⊢ source Z 0 (fun a x => [(two C.start.x 0 a, 1, 1)]) w = nil (N.S.start * stop) w -/ rcases w with _ | ⟨_ | _, w⟩ <;> apply split_ext <;> simp [source, flat, tape, nil, mix, C.start.eq, Matrix.mul_assoc, I.p]
  --> s3 : (source Z 0 fun a x => [(two C.start.x 0 a, 1, 1)]) = nil (N.S.start * stop)
  have hχ := chain_le H C.χ B 0
  --> hχ : SqLe ((output T) ((∑ k ∈ range (N.S.d + 1), source Z k fun a u => only (k = N.S.d) [(C.L.inp false (a :: u) 0, 1, 0)]) - nil 0)) (N.β * C.χ.form + 2 * square 0)
  have hr := chain_le H C.r B (N.S.start * stop (ι := ι))
  --> hr : SqLe ((output T) ((∑ k ∈ range (N.S.d + 1 + 1), source Z k fun a u => only (k = 0) [(two C.start.x 0 a, 1, 1)] ++ only (k = 1) [(C.plain (a :: u), 1, 1)] ++ only (k = N.S.d) [(C.near.low (a :: u), 1, 1)] ++ only (k = N.S.d + 1) [(C.near.top (a :: u), 1, 1)]) - nil (N.S.start * stop))) (N.β * C.r.form + 2 * square (N.S.start * stop))
  simp [s1, s2, s3, ht, sum_add_distrib, add_assoc, show nil (0 : Col ι) = 0 by funext w; cases w <;> rfl] at hχ hr
  --> hχ : SqLe ((output T) t) (N.β * C.χ.form)
  --> hr : SqLe ((output T) (source Z 1 fun a u => [(C.plain (a :: u), 1, 1)]) + ((output T) (source Z N.S.d fun a u => [(C.near.low (a :: u), 1, 1)]) + (output T) (source Z (N.S.d + 1) fun a u => [(C.near.top (a :: u), 1, 1)]))) …
  have hL := sqLe_fars (N.env false) (τ := (tl <| t ·)) (z := (tl <| state T t ·)) H N.left rfl
    (by simp [state, up, A, Matrix.mul_assoc, gauges, sys_fields]) <| (SumLe.sum (s := range (N.env false).G.r) fun c _ => B.flat (N.S.d + 1) (C.far c)).mono
    (by simp [← ht, size, sum_range, source, flat, C.far_eq, mix, Matrix.mul_assoc, off_mul]) le_rfl
  --> hL : SqLe (glued (two T T.mirror false).sys (fars (two T T.mirror false).sys fun x => tl (state T t x))) (∑ i ∈ range (N.env false).G.r, N.β * ∑ u ∈ words (N.S.d + 1), square (C.far i u))
  refine ⟨_, _, _, short, hχ, SumLe.mono (SumLe.add_sq hr hL N.numbers.1 N.numbers.2.1) (fun w => (congrArg (· ^ 2) ?_).le) le_rfl, ?_⟩
  --> w : Word
  --> ⊢ T.M.res (T.sys.fn + (output T) t) w = (fun w => ((output T) (source Z 1 fun a u => [(C.plain (a :: u), 1, 1)]) + ((output T) (source Z N.S.d fun a u => [(C.near.low (a :: u), 1, 1)]) + (output T) (source Z (N.S.d + 1) fun a u => [(C.near.top (a :: u), 1, 1)]))) w + glued (two T T.mirror false).sys (fars (two T T.mirror false).sys fun x => tl (state T t x)) w) w
  · have r := (res_eq_glued H).trans ((output_eq _ (by simp [source, flat, tape])).trans (congrArg _ (peel_plain C I))).symm
    --> r : T.sys.M.res T.sys.fn = (output T) (source Z 1 fun a u => [(C.plain (a :: u), 1, 1)])
    simp only [Pi.add_apply, ← r, Op.res, show T.M.app (_ + _) w = _ from Op.app_add .., app, map_add, sys_fields, two]
    --> ⊢ (T.M.app T.sys.fn w + ((output T) … w + (output T) … w + glued T.sys (fars T.sys fun x => tl (state T t x)) w) + if w = [] then 24 else 0) = (T.M.app T.sys.fn w + if w = [] then 24 else 0) + ((output T) (source Z N.S.d fun a u => [(C.near.low (a :: u), 1, 1)]) w + (output T) (source Z (N.S.d + 1) fun a u => [(C.near.top (a :: u), 1, 1)]) w) + glued T.sys (fars T.sys fun x => tl (state T t x)) w
    ring
  --> ⊢ N.wr * (N.p * (N.β * C.r.form + 2 * square (N.S.start * stop)) + N.q * ∑ i ∈ range (N.env false).G.r, N.β * ∑ u ∈ words (N.S.d + 1), square (C.far i u)) + N.wχ * (N.β * C.χ.form) ≤ …
  simp only [← Finset.mul_sum]
  --> ⊢ N.wr * (… + N.q * (N.β * ∑ i ∈ range (N.env false).G.r, …)) + N.wχ * (N.β * C.χ.form) ≤ …
  linarith! [mul_le_mul_of_nonneg_left le (show 0 ≤ N.β by linarith)]

theorem _root_.Fock.Stored.Corrected.le {g} (hF : Frame T.M T.d (fun _ => 1) K δ) (hd : ∀ a, T.d a ^ 2 ≤ g a ∧ g a ≤ τ) (τ1 : τ ≤ 1)
    (hρ : NormLe g (T.M.res T.sys.fn) ρ) (hc : 1.001 * K + 1e8 * δ ≤ c) (ht : 2e8 * δ * (1 + K) ≤ tiny) :
    |_root_.value - T.M.estimate T.d T.sys.fn| ≤ N.error ρ + tiny * (1 + ∑ i, T.sys.b i ^ 2) := by
  obtain ⟨χ, X, R, short, hχ, hr, le⟩ := exists_small N H
  --> χ : Word → ℝ;  X R : ℝ;  short : ∀ (w : Word), List.length w ≤ N.S.d → χ w = 0;  hχ : SqLe χ X
  --> hr : SqLe (T.M.res (T.sys.fn + χ)) R
  --> le : N.wr * R + N.wχ * X ≤ N.β * N.s + 2 * N.wr * N.p * square (N.S.start * stop)
  obtain ⟨C, hε⟩ := N.start Unit (if · = 0 then stop else 0) (by grind)
  --> C : Start N.S ((fun x => if x = 0 then stop else 0) 0)
  --> hε : square C.y ≤ N.ε * ∑ i ∈ range 1, square (if i = 0 then stop else 0)
  replace hε : square (N.S.start * stop (ι := ι)) ≤ N.ε := by
    simp only [square, dot_split] at hε ⊢; /-> hε : Stored.hd C.y ⬝ᵥ Stored.hd C.y + dot (tl C.y) (tl C.y) ≤ N.ε * ∑ x ∈ range 1, (Stored.hd (if x = 0 then stop else 0) ⬝ᵥ Stored.hd (if x = 0 then stop else 0) + dot (tl (if x = 0 then stop else 0)) (tl (if x = 0 then stop else 0)))  ⊢ Stored.hd (N.S.start * stop) ⬝ᵥ Stored.hd (N.S.start * stop) + dot (tl (N.S.start * stop)) (tl (N.S.start * stop)) ≤ N.ε -/ simpa [C.eq, mix, dotProduct, unit] using hε
  obtain ⟨⟨p0, -⟩, -, wr, μ0, hτ⟩ := N.numbers
  --> p0 : 0 < N.p;  wr : c < N.wr;  μ0 : 0 < N.μ
  --> hτ : τ ^ (N.S.d + 1) ≤ 4 * (N.wr - c) * (N.wχ - N.μ - tiny)
  have hg := wt_sq_le (hd · |>.1)
  --> hg : ∀ (w : Word), wt T.d w ^ 2 ≤ wt g w
  replace hd (a) := (hd a).1.trans (hd a).2
  --> hd : ∀ (a : Bool), T.d a ^ 2 ≤ τ
  have τ0 := (sq_nonneg _).trans (hd true)
  --> τ0 : 0 ≤ τ
  have r := (H.sqLe_res T.M 0).sq
  --> r : Sq (T.M.res T.sys.fn)
  have l1 := abs_pair_le hF.selfDual.le_one hχ r (n := fun w => wt g w / (4 * N.μ)) (b := ρ / (4 * N.μ))
    (fun n => by grw [← hρ n]; simp [sum_div, div_mul_eq_mul_div]) μ0.le (fun w => by grw [← hg w]; /-> w : Word  ⊢ 0 ≤ wt T.d w ^ 2 / (4 * N.μ) -/ positivity)
    fun w => .inr ((hg w).trans_eq (by field_simp))
  --> l1 : |pair T.d χ (T.M.res T.sys.fn)| ≤ N.μ * X + ρ / (4 * N.μ)
  have l2 := abs_pair_le hF.selfDual.le_one hχ hr.sq (SumLe.mul hr (sub_pos.2 wr).le)
    (nonneg_of_mul_nonneg_right ((pow_nonneg τ0 _).trans hτ) (by linarith)) (fun _ => (sub_pos.2 wr).le)
    fun w => (le_or_gt w.length N.S.d).imp (fun _ => short _ (by simpa)) fun h =>
      (wt_sq_le hd w).trans <| (wt_const ..).trans_le <| (pow_le_pow_of_le_one τ0 τ1 h).trans hτ
  --> l2 : |pair T.d χ (T.M.res (T.sys.fn + χ))| ≤ (N.wχ - N.μ - tiny) * X + (N.wr - c) * R
  have x : SqLe (T.sys.fn + χ) _ := SumLe.add_sq H.sqLe_fn hχ (p := 2) (by norm_num [Parallel]) zero_le_two
  --> x : SqLe (T.sys.fn + χ) (2 * ∑ i, T.sys.b i ^ 2 + 2 * X)
  grw [abs_sub_le, hF.abs_value_sub_estimate_le x hr, abs_sub_comm, hF.selfDual.estimate_sub x.sq H.sqLe_fn.sq hr.sq r, add_sub_cancel_left,
    abs_add_le, l1, l2, Corrected.error]
  --> ⊢ 1.001 * K * R + 1e8 * δ * (1 + R + (1 + K) * (2 * ∑ i, T.sys.b i ^ 2 + 2 * X)) + ((N.wχ - N.μ - tiny) * X + (N.wr - c) * R + (N.μ * X + ρ / (4 * N.μ))) ≤ N.β * N.s + 2 * N.wr * N.p * N.ε + ρ / (4 * N.μ) + tiny * (1 + ∑ i, T.sys.b i ^ 2)
  obtain ⟨k, -, θ, -, -, -, -, K0, θ0, -, h, -⟩ := hF
  --> k : ℕ;  θ : ℝ;  K0 : 0 ≤ K;  θ0 : 0 ≤ θ;  h : θ ^ k ≤ δ
  have δ0 := (pow_nonneg θ0 k).trans h
  --> δ0 : 0 ≤ δ
  have R0 := SumLe.nonneg hr fun _ => sq_nonneg _
  --> R0 : 0 ≤ R
  have X0 := SumLe.nonneg hχ fun _ => sq_nonneg _
  --> X0 : 0 ≤ X
  have : 0 ≤ N.wr := by linarith
  linear_combination R * hc + (1 + ∑ i, T.sys.b i ^ 2 + X) * ht + le + 2 * N.wr * N.p * hε + 2e8 * mul_nonneg δ0 K0 + 1e8 * δ0

end Fock.Net
end

section -- Mps.Damp
/-! The norm of the residual with a weight `t x ^ 2` for each letter `x`. On each side `‖F z‖ ^ 2` bounds the weighted Gramian,
and on the right a tree of the first `k` letters improves it. The twin is py/damp.py. -/

namespace Fock.Damp

open Finset Matrix Mps Stored

noncomputable section

variable {ι κ μ : Type} [Fintype ι] [DecidableEq ι] [Fintype κ] [Fintype μ] [DecidableEq μ] (ψ : Sys ι) (t : Bool → ℝ) (F : Matrix μ ι ℝ) (g : ι → ℝ)

def lift : Matrix (Ext μ) (Ext ι) ℝ := .of fun
  | none, none => 1
  | some (x, i), some (y, j) => if x = y then t x * F i j else 0
  | _, _ => 0

theorem lift_mul (v : κ → ℝ) (Y : Bool → Matrix ι κ ℝ) : lift t F * stack v Y = stack v fun x => t x • (F * Y x) := by
  ext (_ | _) j <;> rw [Matrix.mul_apply, sum_ext] <;> simp [lift, stack, Matrix.mul_apply, Finset.mul_sum, mul_assoc]

theorem lift_transpose : (lift t F)ᵀ = lift t Fᵀ := by ext (_ | ⟨_ | _, i⟩) (_ | ⟨_ | _, j⟩) <;> rfl

def size : ℕ → Matrix ι κ ℝ → ℝ
  | 0, Z => square (F * Z)
  | k + 1, Z => ψ.α ᵥ* Z ⬝ᵥ ψ.α ᵥ* Z + ∑ x, t x ^ 2 * size k (ψ.AL x * Z)

theorem square_lift (v : κ → ℝ) (Y : Bool → Matrix ι κ ℝ) : square (lift t F * stack v Y) = v ⬝ᵥ v + ∑ x, t x ^ 2 * square (F * Y x) := by
  rw [lift_mul, square, dot_stack]; simp [dot]; /-> ⊢ t true * (t true * ((Y true)ᵀ * Fᵀ * (F * Y true)).trace) + t false * (t false * ((Y false)ᵀ * Fᵀ * (F * Y false)).trace) = t true ^ 2 * ((Y true)ᵀ * Fᵀ * (F * Y true)).trace + t false ^ 2 * ((Y false)ᵀ * Fᵀ * (F * Y false)).trace -/ ring

theorem self_nonneg (v : κ → ℝ) : 0 ≤ v ⬝ᵥ v := sum_nonneg fun _ _ => mul_self_nonneg _

theorem zero_le_square (Z : Matrix μ κ ℝ) : 0 ≤ square Z := sum_nonneg fun _ _ => self_nonneg _

structure Stein : Prop where
  ne (i) : g i ≠ 0
  le {κ : Type} [Fintype κ] (Z : Matrix ι κ ℝ) : size ψ t F 1 (diagonal g * Z) + square Z ≤ size ψ t F 0 (diagonal g * Z)

def probe : Matrix (Ext ι) (ι ⊕ Ext μ) ℝ := lift t Fᵀ * fromCols (lift t F * (ψ.tall * diagonal g)) (1 : Matrix (Ext μ) (Ext μ) ℝ)

variable {ψ t F g} {F' : Matrix μ ι ℝ} {g' : ι → ℝ}

theorem Stein.onto (S : Stein ψ t F g) (Y : Matrix ι κ ℝ) : ∃ Z : Matrix ι κ ℝ, diagonal g * Z = Y :=
  ⟨diagonal g⁻¹ * Y, by simp [← Matrix.mul_assoc, S.ne]⟩

theorem Stein.right (S : Stein ψ.mirror t F g) (n k) (v : κ → ℝ) (Y : Bool → Matrix ι κ ℝ) :
    ∑ w ∈ upTo n, wt (t · ^ 2) w * (ψ.U1 w ᵥ* stack v Y ⬝ᵥ ψ.U1 w ᵥ* stack v Y) ≤ v ⬝ᵥ v + ∑ x, t x ^ 2 * size ψ.mirror t F k (Y x) := by
  have e (v : κ → ℝ) (Y : Bool → Matrix ι κ ℝ) : ψ.U1 [] ᵥ* stack v Y = v ∧ ∀ a w, ψ.U1 (a :: w) ᵥ* stack v Y = ψ.U1 w ᵥ* (ψ.mirror.tall * Y a) := by
    simp only [← vecMul_vecMul, Sys.mirror_blocks, vecMul_transpose, wide_U1]
    --> ⊢ ψ.U1 [] ᵥ* stack v Y = v ∧ ∀ (a : Bool) (w : List Bool), ψ.U1 (a :: w) ᵥ* stack v Y = ψ.U w ᵥ* Y a
    simp only [← mulVec_transpose]
    --> ⊢ (stack v Y)ᵀ *ᵥ ψ.U1 [] = v ∧ ∀ (a : Bool) (w : List Bool), (stack v Y)ᵀ *ᵥ ψ.U1 (a :: w) = (Y a)ᵀ *ᵥ ψ.U w
    exact ⟨funext fun _ => dot_U1_nil _, fun _ _ => funext fun _ => dot_U1_cons ..⟩
  have p (k) (Z : Matrix ι κ ℝ) : 0 ≤ size ψ.mirror t F k Z := by
    fun_induction size with
    --> ⊢ 0 ≤ square (F * Z✝)
    | case1 => exact zero_le_square _
    --> ih : ∀ (x : Bool), 0 ≤ size ψ.mirror t F k (ψ.mirror.AL x * Z)
    --> ⊢ 0 ≤ ψ.mirror.α ᵥ* Z ⬝ᵥ ψ.mirror.α ᵥ* Z + ∑ x, t x ^ 2 * size ψ.mirror t F k (ψ.mirror.AL x * Z)
    | case2 k Z ih => exact add_nonneg (self_nonneg _) (sum_nonneg fun _ _ => mul_nonneg (sq_nonneg _) (ih _))
  induction n generalizing k v Y with | zero => simp [e]; positivity [p k (Y true), p k (Y false)] | succ n ih
  --> ih : ∀ (k : ℕ) (v : κ → ℝ) (Y : Bool → Matrix ι κ ℝ), ∑ w ∈ upTo n, wt (fun x => t x ^ 2) w * ψ.U1 w ᵥ* stack v Y ⬝ᵥ ψ.U1 w ᵥ* stack v Y ≤ v ⬝ᵥ v + ∑ x, t x ^ 2 * size ψ.mirror t F k (Y x)
  --> ⊢ ∑ w ∈ upTo (n + 1), … ≤ …
  simp only [sum_upTo_succ, e, wt_nil, wt_cons, one_mul, mul_assoc, ← Finset.mul_sum, tall_eq, stack_mul]
  --> ⊢ (v ⬝ᵥ v + ∑ x, t x ^ 2 * ∑ i ∈ upTo n, wt (fun x => t x ^ 2) i * (ψ.U1 i ᵥ* stack (ψ.mirror.α ᵥ* Y x) fun x_1 => ψ.mirror.AL x_1 * Y x) ⬝ᵥ ψ.U1 i ᵥ* stack (ψ.mirror.α ᵥ* Y x) fun x_1 => ψ.mirror.AL x_1 * Y x) ≤ …
  gcongr _ + ∑ x, _ * ?_ with x
  --> x : Bool;  a✝ : x ∈ univ  ⊢ (∑ i ∈ upTo n, …) ≤ size ψ.mirror t F k (Y x)
  obtain ⟨Z, h⟩ := S.onto (Y x)
  --> Z : Matrix ι κ ℝ;  h : diagonal g * Z = Y x
  cases k
  --> ⊢ … ≤ size ψ.mirror t F 0 (Y x)
  exacts [(ih 0 ..).trans (le_of_add_le_of_nonneg_left (h ▸ S.le Z :) (zero_le_square Z)), ih ..]

theorem Stein.left (S : Stein ψ t F g) (Y : Matrix (Ext ι) κ ℝ) (Z : Matrix ι κ ℝ) :
    square (lift t F * (Y + ψ.tall * Z)) ≤ square (F * Z) + square ((probe ψ t F g)ᵀ * Y) := by
  obtain ⟨Z, rfl⟩ := S.onto Z
  --> ⊢ square (lift t F * (Y + ψ.tall * (diagonal g * Z))) ≤ square (F * (diagonal g * Z)) + square ((probe ψ t F g)ᵀ * Y)
  have h : square (lift t F * (ψ.tall * (diagonal g * Z))) + square Z ≤ square (F * (diagonal g * Z)) := by
    rw [tall_eq, stack_mul, square_lift]; /-> ⊢ ψ.α ᵥ* (diagonal g * Z) ⬝ᵥ ψ.α ᵥ* (diagonal g * Z) + ∑ x, t x ^ 2 * square (F * (ψ.AL x * (diagonal g * Z))) + square Z ≤ square (F * (diagonal g * Z)) -/ exact S.le Z
  have k := zero_le_square ((lift t F * (ψ.tall * diagonal g))ᵀ * (lift t F * Y) - Z)
  --> k : 0 ≤ square ((lift t F * (ψ.tall * diagonal g))ᵀ * (lift t F * Y) - Z)
  rw [probe, ← lift_transpose, transpose_mul, transpose_fromCols, Matrix.mul_assoc, fromRows_mul]
  --> ⊢ … ≤ square (F * (diagonal g * Z)) + square (((lift t F * (ψ.tall * diagonal g))ᵀ * ((lift t F)ᵀᵀ * Y)).fromRows (1ᵀ * ((lift t F)ᵀᵀ * Y)))
  simp only [square, dot, transpose_fromRows, fromCols_mul_fromRows]
  --> ⊢ (…ᵀ * (lift t F * (Y + ψ.tall * (diagonal g * Z)))).trace ≤ ((F * (diagonal g * Z))ᵀ * (F * (diagonal g * Z))).trace + (…ᵀ * ((lift t F * (ψ.tall * diagonal g))ᵀ * ((lift t F)ᵀᵀ * Y)) + (1ᵀ * ((lift t F)ᵀᵀ * Y))ᵀ * (1ᵀ * ((lift t F)ᵀᵀ * Y))).trace
  open Expand in simp [dot] at h k ⊢
  --> h : (Zᵀ * (diagonal g * (ψ.tallᵀ * ((lift t F)ᵀ * …)))).trace + (Zᵀ * Z).trace ≤ (Zᵀ * (diagonal g * (Fᵀ * (F * (diagonal g * Z))))).trace
  --> k : (Yᵀ * ((lift t F)ᵀ * (lift t F * (ψ.tall * (diagonal g * Z))))).trace ≤ (Yᵀ * ((lift t F)ᵀ * (lift t F * (ψ.tall * (diagonal g * (diagonal g * (ψ.tallᵀ * ((lift t F)ᵀ * (lift t F * Y))))))))).trace - (Zᵀ * (diagonal g * (ψ.tallᵀ * ((lift t F)ᵀ * (lift t F * Y))))).trace + (Zᵀ * Z).trace
  --> ⊢ (long)
  linarith

theorem Stein.normLe {η} (H : ψ.Contracts η) (S : Stein ψ t F g) (S' : Stein ψ.mirror t F' g') (k) {v Y}
    (h : stack v Y = ψ.mirror.R * probe ψ t F g) :
    NormLe (t · ^ 2) (ψ.M.res ψ.fn) (v ⬝ᵥ v + ∑ x, t x ^ 2 * size ψ.mirror t F' k (Y x)) := fun n => by
  --> ⊢ ∑ w ∈ upTo n, wt (fun x => t x ^ 2) w * ψ.M.res ψ.fn w ^ 2 ≤ v ⬝ᵥ v + ∑ x, t x ^ 2 * size ψ.mirror t F' k (Y x)
  let y := (ψ.R *ᵥ ψ.U1 ·)
  have p (w) : 0 ≤ wt (t · ^ 2) w := wt_nonneg (fun _ => sq_nonneg _) w
  grw [← S'.right n, h, show ψ.M.res ψ.fn = ψ.glue y from H.res_eq]
  --> ⊢ ∑ w ∈ upTo n, wt (fun x => t x ^ 2) w * ψ.glue y w ^ 2 ≤ ∑ w ∈ upTo n, wt (fun x => t x ^ 2) w * ψ.U1 w ᵥ* (ψ.mirror.R * probe ψ t F g) ⬝ᵥ ψ.U1 w ᵥ* (ψ.mirror.R * probe ψ t F g)
  refine (sum_le_of_step (fun w => wt (t · ^ 2) w * square (F * replicateCol Unit (ψ.acc y w)))
    (fun w => mul_nonneg (p w) (zero_le_square _)) (fun w => ?_) n).trans_eq (add_eq_right.2 (by simp [acc]))
  --> w : Word
  --> ⊢ … + ∑ a, wt (fun x => t x ^ 2) (a :: w) * square (F * replicateCol Unit (ψ.acc y (a :: w))) ≤ wt (fun x => t x ^ 2) w * square (F * replicateCol Unit (ψ.acc y w)) + …
  have e : replicateCol Unit (y w) + ψ.tall * replicateCol Unit (ψ.acc y w) =
    stack (fun _ => ψ.glue y w) fun a => replicateCol Unit (ψ.acc y (a :: w)) := by ext (_ | _) <;> rfl
  --> e : replicateCol Unit (y w) + ψ.tall * replicateCol Unit (ψ.acc y w) = stack (fun x => ψ.glue y w) fun a => replicateCol Unit (ψ.acc y (a :: w))
  have k := S.left (replicateCol Unit (y w)) (replicateCol Unit (ψ.acc y w))
  --> k : square (lift t F * (replicateCol Unit (y w) + ψ.tall * replicateCol Unit (ψ.acc y w))) ≤ square (F * replicateCol Unit (ψ.acc y w)) + square ((probe ψ t F g)ᵀ * replicateCol Unit (y w))
  rw [e, square_lift, ← replicateCol_mulVec _ (y w), mulVec_transpose] at k
  --> k : ((fun x => ψ.glue y w) ⬝ᵥ fun x => ψ.glue y w) + ∑ x, t x ^ 2 * square (F * replicateCol Unit (ψ.acc y (x :: w))) ≤ … + square (replicateCol Unit (y w ᵥ* probe ψ t F g))
  have c (v : ι ⊕ Mps.Ext μ → ℝ) : square (replicateCol Unit v) = v ⬝ᵥ v := by simp [dot_eq, dotProduct]
  rw [← vecMul_vecMul, Sys.mirror_R, vecMul_transpose]
  --> ⊢ … ≤ … + wt (fun x => t x ^ 2) w * (ψ.R *ᵥ ψ.U1 w) ᵥ* probe ψ t F g ⬝ᵥ (ψ.R *ᵥ ψ.U1 w) ᵥ* probe ψ t F g
  simp only [wt_cons, Fintype.sum_bool, dotProduct_pUnit, c] at k ⊢
  --> k : ψ.glue y w * ψ.glue y w + (t true ^ 2 * square (F * replicateCol Unit (ψ.acc y (true :: w))) + t false ^ 2 * square (F * replicateCol Unit (ψ.acc y (false :: w)))) ≤ … + y w ᵥ* probe ψ t F g ⬝ᵥ y w ᵥ* probe ψ t F g
  --> ⊢ … + (t true ^ 2 * wt (fun x => t x ^ 2) w * square (F * replicateCol Unit (ψ.acc y (true :: w))) + t false ^ 2 * wt (fun x => t x ^ 2) w * square (F * replicateCol Unit (ψ.acc y (false :: w)))) ≤ …
  linear_combination mul_le_mul_of_nonneg_left k (p w)

end

end Damp

namespace Stored

open Finset Matrix Mps Damp

variable {ι κ : Type} [Fintype ι] [DecidableEq ι] [Zero ι] [Fintype κ] (T T' : Stored ι) (t : Bool → ℝ) (F : Bool → View ι) (g : ι → ℝ)
  (k : ℕ) (z : Matrix ι κ ℝ)

structure Branches where
  (v head : Word → Matrix ι κ ℝ) (Fv out : Word → Bool → Matrix ι κ ℝ) (c : Word → ℝ)
  nil : v [] = z ∧ c [] = 1
  grow : ∀ l < k, ∀ w ∈ words l, head w = mix [(v (false :: w), 0, 1)] ∧
    ∀ x, v (x :: w) = T.A x * mix [(v w, 1, 0)] ∧ c (x :: w) = t x ^ 2 * c w
  stop : ∀ w ∈ words k, ∀ j, out w j = mix [(Fv w j, 1, 1)] ∧ Fv w j = F j * mix [(v w, 1, 0)]

structure Letter where
  (y : Matrix ι κ ℝ) (next : T.Branches t F 1 y)
  y_eq : y = diagonal g * mix [(z, 1, 0)]

variable {T t F g k z} in
def Branches.form (C : T.Branches t F k z) : ℝ :=
  ∑ l ∈ range k, ∑ w ∈ words l, C.c w * square (C.head w) + ∑ w ∈ words k, C.c w * ∑ j, square (C.out w j)

structure Gramian where
  (F : Bool → View ι) (g : ι → ℝ)
  ne (i) : g i ≠ 0
  test : Top ι 1 0 fun _ _ z s => ∃ (C : T.Letter t F g (z 0)) (now : T.Branches t F 0 C.y) (z0 : _), z0 = mix [(z 0, 0, 1)] ∧
    C.next.form + square (z 0) - 16 * square z0 - now.form ≤ s

variable {T t} in
structure Sample (G : T.Gramian t) (z : ℕ → Matrix ι κ ℝ) where
  (first : T.Letter t G.F G.g (z 0)) (back : Bool → Bool → Matrix ι κ ℝ) (Y : Bool → Matrix ι κ ℝ) (e top : Matrix ι κ ℝ)
  res : T'.Res e Y
  back_eq (x j) : back x j = (G.F j)ᵀ * mix [(first.next.out [x] j, t x, t x), (z (two (two 1 2 j) (two 3 4 j) x), 1, 1)]
  Y_eq (x) : Y x = mix (times (t x) (both (back x)))
  e_eq : e = mix [(first.next.head [], 0, 1), (z 0, 0, 1)]
  top_eq : top = mix [(res.out false, 0, 1)]

structure Damped (T : Bool → Stored ι) (t : Bool → ℝ) (ρ : ℝ) where
  (k : ℕ) (gramian : ∀ s, (T s).Gramian t)
  test : Total ι 5 ρ fun _ _ z s => ∃ (C : Sample (T true) (gramian false) z)
    (tree : ∀ x, (T true).Branches t (gramian true).F k (C.res.out x)), square C.top + ∑ x, t x ^ 2 * (tree x).form ≤ s

def factor : Matrix (Bool × ι) (State ι) ℝ := .of fun r i => F r.1 r.2 i

variable {T T' t F g k z}

attribute [local simp] outer_zero

omit [Fintype κ] in
theorem Branches.out_eq (C : T.Branches t F k z) {w} (h : w ∈ words k) (j r c) : C.out w j r c = (factor F * tl (C.v w)) (j, r) c := by
  simp only [C.stop w h, mix, add_zero, coef, diagonal_mul, mul_apply (M := F j), Fintype.sum_eq_add_sum_subtype_ne _ (0 : ι)]
  --> ⊢ (if r = 0 then 1 else 1) * (F j r 0 * ((if True then 0 else 1) * C.v w 0 c) + ∑ i, F j r ↑i * ((if ↑i = 0 then 0 else 1) * C.v w (↑i) c)) = (factor F * tl (C.v w)) (j, r) c
  simp [mul_apply, factor, tl, fun i : State ι => i.2]

theorem Branches.form_eq (C : T.Branches t F k z) : C.form = size T.sys t (factor F) k (tl z) := by
  suffices ∀ l m, l + m = k → size T.sys t (factor F) k (tl z) = ∑ l ∈ range l, ∑ w ∈ words l, C.c w * square (C.head w)
      + ∑ w ∈ words l, C.c w * size T.sys t (factor F) m (tl (C.v w)) by
    --> this : ∀ (l m : ℕ), l + m = k → size T.sys t (factor F) k (tl z) = ∑ l ∈ range l, ∑ w ∈ words l, C.c w * square (C.head w) + ∑ w ∈ words l, C.c w * size T.sys t (factor F) m (tl (C.v w))
    simp +contextual only [this k 0 rfl, form, size, square, dot_eq, C.out_eq, Fintype.sum_prod_type]
  intro l m h
  --> l m : ℕ;  h : l + m = k
  induction l generalizing m with | zero => simp [← h, C.nil] | succ l ih
  --> ih : ∀ (m : ℕ), l + m = k → size T.sys t (factor F) k (tl z) = ∑ l ∈ range l, ∑ w ∈ words l, C.c w * square (C.head w) + ∑ w ∈ words l, C.c w * size T.sys t (factor F) m (tl (C.v w))
  --> h : l + 1 + m = k
  --> ⊢ size T.sys t (factor F) k (tl z) = ∑ l ∈ range (l + 1), … + ∑ w ∈ words (l + 1), …
  rw [ih (m + 1) (by omega), sum_range_succ, add_assoc, sum_words_succ, sum_comm, add_right_inj, ← sum_add_distrib]
  --> ⊢ ∑ w ∈ words l, C.c w * size T.sys t (factor F) (m + 1) (tl (C.v w)) = ∑ x ∈ words l, (C.c x * square (C.head x) + ∑ x_1, C.c (x_1 :: x) * size T.sys t (factor F) m (tl (C.v (x_1 :: x))))
  refine sum_congr rfl fun w hw => ?_
  --> w : Word;  hw : w ∈ words l
  --> ⊢ … = C.c w * square (C.head w) + ∑ x, C.c (x :: w) * size T.sys t (factor F) m (tl (C.v (x :: w)))
  open Expand in simp [size, square, dot_split, C.grow l (by omega) w hw, mix, A, gauges, sys_fields]; ring

def joined (v : κ → ℝ) (Z : Matrix (State ι) κ ℝ) : Matrix ι κ ℝ := .of fun i => if h : i = 0 then v else Z ⟨i, h⟩

omit [Fintype ι] [Fintype κ] in
theorem split_joined (v) (Z : Matrix (State ι) κ ℝ) : hd (joined v Z) = v ∧ tl (joined v Z) = Z :=
  ⟨dif_pos rfl, funext fun i => funext (congrFun (dif_neg i.2))⟩

theorem Gramian.stein (G : T.Gramian t) : Stein T.sys t (factor G.F) (G.g ·) := by
  refine ⟨(G.ne ·), fun Z => ?_⟩
  --> Z : Matrix (State ι) κ✝ ℝ
  --> ⊢ size T.sys t (factor G.F) 1 ((diagonal fun x => G.g ↑x) * Z) + square Z ≤ size T.sys t (factor G.F) 0 ((diagonal fun x => G.g ↑x) * Z)
  obtain ⟨C, now, _, rfl, h⟩ := G.test _ (Pi.single 0 (joined 0 Z))
    fun _ h => Pi.single_eq_of_ne (Nat.ne_of_gt h) _
  --> C : T.Letter t G.F G.g (Pi.single 0 (joined 0 Z) 0);  now : T.Branches t G.F 0 C.y
  --> h : C.next.form + square (Pi.single 0 (joined 0 Z) 0) - 16 * square (mix [(Pi.single 0 (joined 0 Z) 0, 0, 1)]) - now.form ≤ 0 * ∑ i ∈ range 1, square (Pi.single 0 (joined 0 Z) i)
  simpa [Branches.form_eq, C.y_eq, mix, square, dot_split (_ * _), dot_split (joined 0 Z), split_joined] using h

theorem Sample.eq {G : T.Gramian t} {z} (C : Sample (κ := κ) T' G z) :
    stack (hd C.e) (tl <| C.Y ·) = lift t (factor G.F)ᵀ * (lift t (factor G.F) * (T.sys.tall * diagonal fun i : State ι => G.g i) * tl (z 0)
      + stack (hd (z 0)) fun x => .of fun r : Bool × ι => z (two (two 1 2 r.1) (two 3 4 r.1) x) r.2) := by
  have e := C.first.next.grow 0 one_pos [] (by simp)
  --> e : C.first.next.head [] = mix [(C.first.next.v [false], 0, 1)] ∧ ∀ (x : Bool), C.first.next.v [x] = T.A x * mix [(C.first.next.v [], 1, 0)] ∧ C.first.next.c [x] = t x ^ 2 * C.first.next.c []
  have h (x) : T.sys.AL x * (diagonal (fun i : State ι => G.g i) * tl (z 0)) = tl (C.first.next.v [x]) := by
    open Expand in simp [e, Branches.nil, Letter.y_eq, mix, A, gauges, sys_fields]
  simp only [↓Matrix.mul_assoc, tall_eq, stack_mul, h, lift_mul, stack_add]
  --> ⊢ … = stack (T.sys.α ᵥ* ((diagonal fun i => G.g ↑i) * tl (z 0)) + hd (z 0)) fun x => t x • ((factor G.F)ᵀ * (t x • (factor G.F * tl (C.first.next.v [x])) + …))
  refine congrArg₂ _ ?_ (funext fun x => ?_)
  --> ⊢ hd C.e = T.sys.α ᵥ* ((diagonal fun i => G.g ↑i) * tl (z 0)) + hd (z 0)
  · open Expand in simp [C.e_eq, e, Branches.nil, Letter.y_eq, mix, A, gauges, sys_fields]
  --> x : Bool  ⊢ tl (C.Y x) = …
  trans t x • ∑ j, tl (C.back x j)
  --> ⊢ tl (C.Y x) = t x • ∑ j, tl (C.back x j)
  · simp only [C.Y_eq, mix, times, both, List.map, split_add, split_coef, add_zero, Fintype.sum_bool]
    --> ⊢ t x • tl (C.back x false) + t x • tl (C.back x true) = t x • (tl (C.back x true) + tl (C.back x false))
    module
  --> ⊢ t x • ∑ j, tl (C.back x j) = …
  refine congrArg _ (ext fun i c => ?_)
  --> i : State ι;  c : κ  ⊢ (∑ j, tl (C.back x j)) i c = … i c
  rw [Matrix.sum_apply, Matrix.mul_apply, Fintype.sum_prod_type]
  --> ⊢ ∑ c_1, tl (C.back x c_1) i c = ∑ x_1, ∑ y, (factor G.F)ᵀ i (x_1, y) * … (x_1, y) c
  refine sum_congr rfl fun j _ => ?_
  --> j : Bool;  x✝ : j ∈ univ  ⊢ tl (C.back x j) i c = ∑ y, (factor G.F)ᵀ i (j, y) * … (j, y) c
  rw [C.back_eq]
  --> ⊢ tl ((G.F j)ᵀ * mix [(C.first.next.out [x] j, t x, t x), (z (two (two 1 2 j) (two 3 4 j) x), 1, 1)]) i c = …
  refine sum_congr rfl fun r _ => congrArg _ ?_
  --> r : ι;  x✝ : r ∈ univ  ⊢ (fun j_1 => mix … j_1 (id c)) r = … (j, r) c
  simp only [mix, coef, add_zero, Matrix.add_apply, diagonal_mul, ite_self, one_mul, C.first.next.out_eq (w := [x]) (mem_words.2 rfl)]
  --> ⊢ t x * … (j, r) (id c) + z (two (two 1 2 j) (two 3 4 j) x) r (id c) = (t x • (factor G.F * tl (C.first.next.v [x]))) (j, r) c + of (fun r => …) (j, r) c
  rfl

def ports (I : Matrix (State ι ⊕ Mps.Ext (Bool × ι)) κ ℝ) (i : ℕ) : Matrix ι κ ℝ :=
  (joined (I (.inr none)) I.toRows₁ :: four fun x j => .of fun r => I (.inr (some (x, j, r)))).getD i 0

omit [Fintype κ] in
theorem sum_square_ports (I : Matrix _ κ ℝ) (f : (κ → ℝ) → ℝ) : ∑ i ∈ range 5, ∑ r : ι, f (ports I i r) = ∑ r, f (I r) := by
  rw [sum_range_succ', Fintype.sum_eq_add_sum_subtype_ne _ (0 : ι)]
  --> ⊢ ∑ k ∈ range 4, ∑ r, f (ports I (k + 1) r) + (f (ports I 0 0) + ∑ i, f (ports I 0 ↑i)) = ∑ r, f (I r)
  have h : ports I 0 0 = I (.inr none) ∧ ∀ i : State ι, ports I 0 i = I (.inl i) := (split_joined ..).imp_right congrFun
  simp only [sum_range_succ, sum_range_zero, h, Fintype.sum_prod_type, Fintype.sum_sum_type, Fintype.sum_option, Fintype.sum_bool]
  --> ⊢ 0 + ∑ r, f (ports I (0 + 1) r) + ∑ r, f (ports I (1 + 1) r) + ∑ r, f (ports I (2 + 1) r) + ∑ r, f (ports I (3 + 1) r) + (f (I (Sum.inr none)) + ∑ x, f (I (Sum.inl x))) = ∑ a₁, f (I (Sum.inl a₁)) + (f (I (Sum.inr none)) + (∑ y, f (I (Sum.inr (some (true, true, y)))) + ∑ y, f (I (Sum.inr (some (true, false, y)))) + (∑ y, f (I (Sum.inr (some (false, true, y)))) + ∑ y, f (I (Sum.inr (some (false, false, y)))))))
  ring!

theorem Sample.out_eq {G : T.Gramian t} {I} (C : Sample (κ := κ) T.mirror G (ports I)) :
    stack (hd C.top) (tl <| C.res.out ·) = T.sys.mirror.R * probe T.sys t (factor G.F) (G.g ·) * I ∧ square C.top = hd C.top ⬝ᵥ hd C.top := by
  refine ⟨.trans (by simp [C.top_eq, mix]) (C.res.eq.trans ?_), by simp [C.top_eq, mix, dot_split]⟩
  --> ⊢ (T.mirror.sys.R * stack (hd C.e) fun x => tl (C.Y x)) = …
  rw [C.eq, sys_mirror, probe, Matrix.mul_assoc _ _ I, Matrix.mul_assoc _ _ I]
  --> ⊢ T.sys.mirror.R * (lift t (factor G.F)ᵀ * (lift t (factor G.F) * (T.sys.tall * diagonal fun i => G.g ↑i) * tl (ports I 0) + stack (hd (ports I 0)) fun x => of fun r => ports I (two (two 1 2 r.1) (two 3 4 r.1) x) r.2)) = T.sys.mirror.R * (lift t (factor G.F)ᵀ * ((lift t (factor G.F) * (T.sys.tall * diagonal fun x => G.g ↑x)).fromCols 1 * I))
  conv_rhs => rw [← I.fromRows_toRows, fromCols_mul_fromRows, Matrix.one_mul]
  --> ⊢ … = T.sys.mirror.R * (lift t (factor G.F)ᵀ * (lift t (factor G.F) * … * I.toRows₁ + I.toRows₂))
  congr 3
  --> ⊢ lift t (factor G.F) * (T.sys.tall * diagonal fun i => G.g ↑i) * tl (ports I 0) = lift t (factor G.F) * (T.sys.tall * diagonal fun x => G.g ↑x) * I.toRows₁
  exacts [congrArg _ (split_joined ..).2, by ext (_ | ⟨_ | _, _ | _, r⟩); /-> j✝ : κ  ⊢ stack (hd (ports I 0)) (fun x => of fun r => ports I (two (two 1 2 r.1) (two 3 4 r.1) x) r.2) none j✝ = I.toRows₂ none j✝ -/ exacts [congrFun (split_joined ..).1 _, rfl, rfl, rfl, rfl]]

theorem Damped.normLe {ρ η} (D : Damped (two T T.mirror) t ρ) (H : T.sys.Contracts η) : NormLe (t · ^ 2) (T.M.res T.sys.fn) ρ := by
  obtain ⟨C, tree, h⟩ := D.test (State ι ⊕ Mps.Ext (Bool × ι)) (ports 1) (fun _ h => List.getD_eq_default _ _ h) fun y =>
    (sum_square_ports 1 fun v => (v ⬝ᵥ y) ^ 2).trans_le (congrArg (∑ i, · i ^ 2) (one_mulVec y)).le
  --> C : Sample (two T T.mirror true) (D.gramian false) (ports 1)
  --> tree : (x : Bool) → (two T T.mirror true).Branches t (D.gramian true).F D.k (C.res.out x)
  --> h : square C.top + ∑ x, t x ^ 2 * (tree x).form ≤ ρ
  obtain ⟨e, s⟩ := C.out_eq
  --> e : (stack (hd C.top) fun x => tl (C.res.out x)) = ((two T T.mirror false).sys.mirror.R * probe (two T T.mirror false).sys t (factor (D.gramian false).F) fun x => (D.gramian false).g ↑x) * 1
  --> s : square C.top = hd C.top ⬝ᵥ hd C.top
  rw [Matrix.mul_one] at e
  --> e : … = (two T T.mirror false).sys.mirror.R * …
  rw [s, Fintype.sum_congr _ _ fun x => congrArg (t x ^ 2 * ·) (tree x).form_eq, show (two T T.mirror true).sys = _ from T.sys_mirror] at h
  --> h : hd C.top ⬝ᵥ hd C.top + ∑ a, t a ^ 2 * size T.sys.mirror t (factor (D.gramian true).F) D.k (tl (C.res.out a)) ≤ ρ
  exact fun n => (Stein.normLe H (D.gramian false).stein (T.sys_mirror ▸ (D.gramian true).stein (T := T.mirror)) D.k e n).trans h

end Fock.Stored
end

section -- Mps.Final
/-! The certificate, whose twin is in py/formula.py. `T true` is the mirror image of `T false`. -/

namespace Fock.Stored

open Finset Matrix

variable {ι κ : Type} [Fintype ι] [DecidableEq ι] [Zero ι] [Fintype κ]

structure Shrink (T : Stored ι) (root scale : ι → ℝ) (z : Matrix ι κ ℝ) where
  (y ry : Matrix ι κ ℝ) (Ay out : Bool → Matrix ι κ ℝ)
  y_eq : y = diagonal scale * mix [(z, 1, 1)]
  ry_eq : ry = diagonal root * mix [(y, 1, 1)]
  Ay_eq (x) : Ay x = T.A x * mix [(y, 1, 0)]
  out_eq (x) : out x = mix [(Ay x, 1, two 1 0 x)]

structure Shrinks (T : Stored ι) where
  (root scale : ι → ℝ)
  rows (i) : scale i ≠ 0 ∧ (i ≠ 0 → 0 < T.t i ∧ root i ^ 2 < 1)
  test : Top ι 1 0 fun _ _ z s => ∃ C : T.Shrink root scale (z 0), ∑ x, square (C.out x) - square C.ry ≤ s

namespace Shrinks

variable {T : Stored ι} (S : T.Shrinks)

def η (i : ι) : ℝ := 1 - S.root i ^ 2

theorem left (z : State ι → ℝ) : ∑ I, (T.sys.tall *ᵥ z) I ^ 2 ≤ ∑ i : State ι, S.root i ^ 2 * z i ^ 2 := by
  obtain ⟨C, h⟩ := S.test Unit (Pi.single 0 (.of fun i _ => (if h : i = 0 then 0 else z ⟨i, h⟩) / S.scale i))
    fun _ h => Pi.single_eq_of_ne (Nat.ne_of_gt h) _
  --> C : T.Shrink S.root S.scale (Pi.single 0 (of fun i x => (if h : i = 0 then 0 else z ⟨i, h⟩) / S.scale i) 0)
  --> h : ∑ x, square (C.out x) - square C.ry ≤ 0 * ∑ i ∈ range 1, square (Pi.single 0 (of fun i x => (if h : i = 0 then 0 else z ⟨i, h⟩) / S.scale i) i)
  have e (A : Matrix ι Unit ℝ) : square A = ∑ i, A i () ^ 2 := by simp [square_eq, Mps.frob]
  simp only [e, C.out_eq, C.Ay_eq, C.ry_eq, C.y_eq, mix, coef, add_zero, diagonal_mul, A, Matrix.mul_assoc, mul_apply (M := T.B _),
    Fintype.sum_eq_add_sum_subtype_ne _ (0 : ι)] at h
  simpa [fun i : State ι => i.2, mul_div_cancel₀, S.rows, Fintype.sum_prod_type, mulVec, dotProduct, Mps.tall, Mps.α, Mps.AL, sys,
    mul_assoc, mul_pow, add_comm, add_left_comm, add_assoc] using h

theorem contracts (S' : T.mirror.Shrinks) : T.sys.Contracts (S.η ·) := by
  refine ⟨fun i => inv_pos.2 ((S.rows i).2 i.2).1, fun i => sub_pos.2 ((S.rows i).2 i.2).2,
    by simpa only [η, sub_sub_cancel] using S.left, fun z => ?_⟩
  --> z : State ι → ℝ  ⊢ ∑ J, (z ᵥ* T.sys.wide) J ^ 2 ≤ ∑ i, z i ^ 2
  refine (le_of_eq_of_le ?_ (S'.left z)).trans (sum_le_sum fun i _ => mul_le_of_le_one_left (sq_nonneg _) ((S'.rows i).2 i.2).2.le)
  --> ⊢ ∑ J, (z ᵥ* T.sys.wide) J ^ 2 = ∑ I, (T.mirror.sys.tall *ᵥ z) I ^ 2
  simp [Fintype.sum_prod_type, mulVec, vecMul, dotProduct, Mps.tall, Mps.wide, Mps.α, Mps.β, Mps.AL, Mps.AR, sys, mirror, mul_comm]

end Shrinks

variable (T : Bool → Stored ι)

structure Base where
  (op : ℝ) (step : ι → ℕ) (n : ℕ)
  shrinks (k) : (T k).Shrinks
  op_pos : 0 < op
  step_lt (i) : step i < n
  inner : Top ι 2 (op ^ 2) fun _ _ z s => ∃ C : (T false).Inner 1 (z ·.toNat), ∑ x, square (C.out x) ≤ s

variable {T} (B : Base T)

def Base.Contracts : Prop := ∀ k, (T k).sys.Contracts ((B.shrinks k).η ·)

def Base.Sides := ∀ k, (T k).Side (B.shrinks k).η B.step B.n B.op

noncomputable def Base.form (S : B.Sides) (sign tiny : ℝ) : ℝ := ∑ k, (sign * (S k).value + (S k).error) + tiny * square (S false).bT

variable (T) in
structure Cert (C sign bound : ℝ) where
  (base : Base T) (c tiny : ℝ)
  numbers : 1.001 * C + 1e8 * 1e-60 ≤ c ∧ 1e8 * 1e-60 * (1 + C) ≤ tiny
  claim : Exact (sign * (bound - 25) - tiny) fun s => base.Contracts →
    ∃ (S : base.Sides) (N : (T false).Norm (base.shrinks false).η), base.form S sign tiny + c * N.sum ≤ s

variable {T : Stored ι} (B : Base (two T T.mirror))

theorem Base.contracts : B.Contracts :=
  Bool.rec ((B.shrinks false).contracts (B.shrinks true)) ((B.shrinks true).contracts (cast (by simp [mirror, Op.flip]) (B.shrinks false)))

theorem Base.opLe : T.sys.OpLe B.op := opLe_of_inner one_ne_zero B.op_pos fun z => by
  --> ⊢ ∃ I, ∑ x, square (I.out x) ≤ (1 * B.op) ^ 2 * ∑ x, square (z x)
  have h := B.inner Unit ([z false, z true].getD · 0) fun _ h => List.getD_eq_default _ _ h
  --> h : (fun x x_1 z s => ∃ C, ∑ x_2, square (C.out x_2) ≤ s) Unit PUnit.fintype (fun x => [z false, z true].getD x 0) (B.op ^ 2 * ∑ i ∈ range 2, square ([z false, z true].getD i 0))
  dsimp only at h
  --> h : ∃ C, ∑ x, square (C.out x) ≤ B.op ^ 2 * ∑ i ∈ range 2, square ([z false, z true].getD i 0)
  rw [show (fun x : Bool => [z false, z true].getD x.toNat 0) = z from funext (Bool.rec rfl rfl)] at h
  exact h.imp fun _ h => h.trans_eq (by simp [sum_range_succ, add_comm])

theorem Cert.le {C sign bound : ℝ} (K : Cert (two T T.mirror) C sign bound) (hF : Frame T.M T.d (fun _ => 1) C 1e-60) (h : |sign| = 1) :
    sign * _root_.value ≤ sign * bound := by
  obtain ⟨S, N, e⟩ := K.claim K.base.contracts
  --> S : K.base.Sides;  N : (two T T.mirror false).Norm (K.base.shrinks false).η
  --> e : K.base.form S sign K.tiny + K.c * N.sum ≤ sign * (bound - 25) - K.tiny
  have H := (S false).abs_value_sub_le (S true) N hF K.base.opLe K.base.step_lt K.numbers.1 K.numbers.2
  --> H : |value - (25 + (S false).value + (S true).value)| ≤ (S false).error + (S true).error + K.c * N.sum + K.tiny * (1 + square (S false).bT)
  rw [← one_mul |_|, ← h, ← abs_mul, h] at H
  --> H : |sign * (value - …)| ≤ …
  rw [Base.form, Fintype.sum_bool] at e
  --> e : sign * (S true).value + (S true).error + (sign * (S false).value + (S false).error) + K.tiny * square (S false).bT + K.c * N.sum ≤ sign * (bound - 25) - K.tiny
  linarith! [le_of_abs_le H]

end Fock.Stored
end

section -- Mps.Full
/-! The certificate with the correction. -/

namespace Fock.Stored

variable {ι : Type} [Fintype ι] [DecidableEq ι] [Zero ι]

structure Full (T : Bool → Stored ι) (C sign bound : ℝ) where
  (base : Base T) (c tiny τ ρ : ℝ) (t : Bool → ℝ) (damped : Damped T t ρ) (net : Corrected T (base.shrinks false).η τ c tiny)
  numbers : 1.001 * C + 1e8 * 1e-60 ≤ c ∧ 2e8 * 1e-60 * (1 + C) ≤ tiny ∧ τ ≤ 1 ∧ ∀ a, (T false).d a ^ 2 ≤ t a ^ 2 ∧ t a ^ 2 ≤ τ
  claim : Exact (sign * (bound - 25) - tiny - net.error ρ) fun s => base.Contracts → ∃ S : base.Sides, base.form S sign tiny ≤ s

theorem Full.le {T : Stored ι} {C sign bound : ℝ} (K : Full (two T T.mirror) C sign bound) (hF : Frame T.M T.d (fun _ => 1) C 1e-60)
    (h : |sign| = 1) : sign * _root_.value ≤ sign * bound := by
  obtain ⟨S, e⟩ := K.claim K.base.contracts
  --> S : K.base.Sides;  e : K.base.form S sign K.tiny ≤ sign * (bound - 25) - K.tiny - K.net.error K.ρ
  obtain ⟨hc, ht, hτ, hd⟩ := K.numbers
  --> hc : 1.001 * C + 1e8 * 1e-60 ≤ K.c;  ht : 2e8 * 1e-60 * (1 + C) ≤ K.tiny;  hτ : K.τ ≤ 1
  --> hd : ∀ (a : Bool), (two T T.mirror false).d a ^ 2 ≤ K.t a ^ 2 ∧ K.t a ^ 2 ≤ K.τ
  have H := K.base.contracts false
  --> H : (two T T.mirror false).sys.Contracts fun x => (K.base.shrinks false).η ↑x
  have k {x y : ℝ} (e : |x| ≤ y) : sign * x ≤ y := le_of_abs_le (by rwa [abs_mul, h, one_mul])
  rw [Base.form, Fintype.sum_bool, Side.square_bT] at e
  --> e : sign * (S true).value + (S true).error + (sign * (S false).value + (S false).error) + K.tiny * ∑ i, (two T T.mirror false).sys.b i ^ 2 ≤ …
  linarith! [k (K.net.le H hF hd hτ (K.damped.normLe H) hc ht), k ((S false).abs_estimate_sub_le (S true) hF.selfDual K.base.opLe K.base.step_lt)]

end Fock.Stored
end

section -- Mps.Value
/-! Theorem V: the estimate of the speed from approximate tables. -/

namespace Fock.Mps

open Finset Matrix

variable {ι κ : Type} [Fintype ι] [DecidableEq ι] [Fintype κ] [DecidableEq κ]

/-- The Cauchy–Schwarz inequality for an inner product `t` and squared norms `p` and `q`, in a form that adds up. -/
def CS (t p q : ℝ) : Prop := ∀ x y : ℝ, 2 * x * y * t ≤ x ^ 2 * p + y ^ 2 * q

namespace CS

variable {t p q a b : ℝ}

theorem mul (a b : ℝ) : CS (a * b) (a ^ 2) (b ^ 2) := fun x y => by linarith [sq_nonneg (x * a - y * b)]

theorem sum {t p q : ι → ℝ} (h : ∀ i, CS (t i) (p i) (q i)) : CS (∑ i, t i) (∑ i, p i) (∑ i, q i) := fun x y => by
  --> ⊢ 2 * x * y * ∑ i, t i ≤ x ^ 2 * ∑ i, p i + y ^ 2 * ∑ i, q i
  simpa only [Finset.mul_sum, sum_add_distrib] using sum_le_sum fun i _ => h i x y

theorem sq_le (h : CS t p q) : t ^ 2 ≤ p * q := by
  have := discrim_le_zero (a := p) (b := 2 * t) (c := q) fun x => by linarith [h x (-1)]
  --> this : discrim p (2 * t) q ≤ 0
  rw [discrim] at this; /-> this : (2 * t) ^ 2 - 4 * p * q ≤ 0 -/ linarith

theorem abs_le (h : CS t p q) (hp : √p ≤ a) (hq : √q ≤ b) : |t| ≤ a * b := by
  grw [Real.abs_le_sqrt h.sq_le, Real.sqrt_mul (by simpa using h 1 0), hp]
  --> ⊢ a * √q ≤ a * b
  exact mul_le_mul_of_nonneg_left hq ((Real.sqrt_nonneg _).trans hp)

theorem add_le (h : CS t p q) (hp : √p ≤ a) (hq : √q ≤ b) : √(p + 2 * t + q) ≤ a + b := by
  have := le_of_abs_le (h.abs_le hp hq)
  --> this : t ≤ a * b
  rw [Real.sqrt_le_iff] at *
  --> hp : 0 ≤ a ∧ p ≤ a ^ 2;  hq : 0 ≤ b ∧ q ≤ b ^ 2  ⊢ 0 ≤ a + b ∧ p + 2 * t + q ≤ (a + b) ^ 2
  constructor <;> linarith

theorem trace (Y : Matrix ι κ ℝ) (Z : Matrix κ ι ℝ) : CS (trace (Y * Z)) (frob Y) (frob Z) := by
  rw [frob.eq_1 Z, sum_comm]
  --> ⊢ CS (Y * Z).trace (frob Y) (∑ y, ∑ x, Z x y ^ 2)
  exact .sum fun i => .sum fun j => .mul (Y i j) (Z j i)

end CS

theorem frob_nonneg (Y : Matrix ι κ ℝ) : 0 ≤ frob Y := by unfold frob; positivity

theorem frob_transpose (Y : Matrix ι κ ℝ) : frob Yᵀ = frob Y := sum_comm

theorem trace_weight {w : ι → ℝ} (hw : ∀ i, 0 < w i) (Y Z : Matrix ι ι ℝ) :
    CS (trace (Y * Z)) (frob (diagonal w * Y * diagonal w)) (∑ i, ∑ j, (Z j i / (w i * w j)) ^ 2) := by
  refine .sum fun i => .sum fun j => ?_
  --> i j : ι
  --> ⊢ CS ((fun j => Y i j) j * (fun j => Z j i) j) ((diagonal w * Y * diagonal w) i j ^ 2) ((Z j i / (w i * w j)) ^ 2)
  have := hw i; have := hw j
  --> this✝ : 0 < w i;  this : 0 < w j
  convert CS.mul (w i * Y i j * w j) (Z j i / (w i * w j)) using 1 <;> simp [field]

namespace Contracts

variable {ψ : Mps ι} {η w : ι → ℝ} {d : Bool → ℝ} {δ : ℝ} (H : ψ.Contracts η)
include H

theorem frob_left (Y : Matrix ι κ ℝ) : ∑ x, frob (ψ.AL x * Y) ≤ ∑ j, ∑ i, (1 - η i) * Y i j ^ 2 := by
  rw [← sum_congr rfl fun x _ => frob_transpose (ψ.AL x * Y)]
  --> ⊢ ∑ x, frob (ψ.AL x * Y)ᵀ ≤ ∑ j, ∑ i, (1 - η i) * Y i j ^ 2
  exact sum_comm.trans_le (sum_le_sum fun j _ => le_of_add_le_of_nonneg_right (H.left_le (Y · j)) (sq_nonneg _))

theorem frob_both (Y : Matrix ι ι ℝ) : ∑ x, ∑ u, frob (ψ.AL x * Y * ψ.AL u) ≤ 2 * frob Y := by
  have l (Y : Matrix ι ι ℝ) : ∑ x, frob (ψ.AL x * Y) ≤ frob Y :=
    (H.frob_left Y).trans ((sum_le_sum fun j _ => H.slack_le _).trans_eq sum_comm)
  have r (u) : frob (Y * ψ.AL u) ≤ frob Y := by
    have e (Z : Matrix ι ι ℝ) : trace (Z * Zᵀ) = frob Z := by simp [trace, frob, Matrix.mul_apply, sq]
    have := CS.trace Y (ψ.AL u * (Y * ψ.AL u)ᵀ) 1 1
    --> this : 2 * 1 * 1 * (Y * (ψ.AL u * (Y * ψ.AL u)ᵀ)).trace ≤ 1 ^ 2 * frob Y + 1 ^ 2 * frob (ψ.AL u * (Y * ψ.AL u)ᵀ)
    rw [← Matrix.mul_assoc, e] at this
    --> this : 2 * 1 * 1 * frob (Y * ψ.AL u) ≤ 1 ^ 2 * frob Y + 1 ^ 2 * frob (ψ.AL u * (Y * ψ.AL u)ᵀ)
    linarith [(single_le_sum (fun _ _ => frob_nonneg _) (mem_univ u)).trans (l (Y * ψ.AL u)ᵀ),
      frob_transpose (Y * ψ.AL u)]
  rw [sum_comm, Fintype.sum_bool, two_mul]
  --> ⊢ ∑ x, frob (ψ.AL x * Y * ψ.AL true) + ∑ x, frob (ψ.AL x * Y * ψ.AL false) ≤ frob Y + frob Y
  simpa only [Matrix.mul_assoc] using add_le_add ((l _).trans (r _)) ((l _).trans (r _))

/-- The Stein equation is stable, by the slack `η` even if some `|d x|` is 1. -/
theorem stein (hd : ∀ x, |d x| ≤ δ) (hw : ∀ i, 0 < w i) (hη : ∀ i, 1 ≤ w i ^ 4 * (1 - δ * (1 - η i)))
    {Y E : Matrix ι ι ℝ} (h : Y = E + ∑ x, d x • (ψ.AL x * Y * ψ.AL x)) :
    √(∑ i, ∑ j, (Y j i / (w i * w j)) ^ 2) ≤ √(frob (diagonal w * E * diagonal w)) := by
  have hδ := (abs_nonneg _).trans (hd true)
  --> hδ : 0 ≤ δ
  have h1 := congrArg (fun Z => trace (Z * Yᵀ)) h
  --> h1 : (Y * Yᵀ).trace = ((E + ∑ x, d x • (ψ.AL x * Y * ψ.AL x)) * Yᵀ).trace
  have h2 (x) : d x * (2 * trace (ψ.AL x * Y * (ψ.AL x * Yᵀ))) ≤ δ * (frob (ψ.AL x * Y) + frob (ψ.AL x * Yᵀ)) := by
    have := CS.trace (ψ.AL x * Y) (ψ.AL x * Yᵀ)
    --> this : CS (ψ.AL x * Y * (ψ.AL x * Yᵀ)).trace (frob (ψ.AL x * Y)) (frob (ψ.AL x * Yᵀ))
    grw [le_abs_self (d x * _), abs_mul, hd]
    --> ⊢ δ * |2 * (ψ.AL x * Y * (ψ.AL x * Yᵀ)).trace| ≤ δ * (frob (ψ.AL x * Y) + frob (ψ.AL x * Yᵀ))
    gcongr
    --> ⊢ |2 * (ψ.AL x * Y * (ψ.AL x * Yᵀ)).trace| ≤ frob (ψ.AL x * Y) + frob (ψ.AL x * Yᵀ)
    exact abs_le.2 ⟨by linarith [this 1 (-1)], by linarith [this 1 1]⟩
  have h3 (i j) : 2 * (Y i j / (w i * w j)) ^ 2 + δ * ((1 - η i) * Y i j ^ 2 + (1 - η j) * Y i j ^ 2)
      ≤ 2 * (Y i j * Y i j) := by
    have k (i) := (div_le_iff₀' (pow_pos (hw i) 4)).2 (hη i)
    --> k : ∀ (i : ι), 1 / w i ^ 4 ≤ 1 - δ * (1 - η i)
    linear_combination Y i j ^ 2 * (k i + k j + sq_nonneg (1 / w i ^ 2 - 1 / w j ^ 2))
  replace h3 := sum_le_sum (s := univ) fun i _ => sum_le_sum (s := univ) fun j _ => h3 i j
  --> h3 : ∑ i, ∑ i_1, (2 * (Y i i_1 / (w i * w i_1)) ^ 2 + δ * ((1 - η i) * Y i i_1 ^ 2 + (1 - η i_1) * Y i i_1 ^ 2)) ≤ ∑ i, ∑ i_1, 2 * (Y i i_1 * Y i i_1)
  have h4 := mul_le_mul_of_nonneg_left (add_le_add ((H.frob_left Y).trans_eq sum_comm) (H.frob_left Yᵀ)) hδ
  --> h4 : δ * (∑ x, frob (ψ.AL x * Y) + ∑ x, frob (ψ.AL x * Yᵀ)) ≤ δ * (∑ y, ∑ x, (1 - η y) * Y y x ^ 2 + ∑ j, ∑ i, (1 - η i) * Yᵀ i j ^ 2)
  have h5 := trace_weight hw E Yᵀ 1 1
  --> h5 : 2 * 1 * 1 * (E * Yᵀ).trace ≤ 1 ^ 2 * frob (diagonal w * E * diagonal w) + 1 ^ 2 * ∑ i, ∑ j, (Yᵀ j i / (w i * w j)) ^ 2
  have h6 : trace (Y * Yᵀ) = ∑ i, ∑ j, Y i j * Y i j := rfl
  have h7 : ∑ i, ∑ j, (Y j i / (w i * w j)) ^ 2 = ∑ i, ∑ j, (Y i j / (w i * w j)) ^ 2 :=
    sum_comm.trans (by simp only [mul_comm])
  simp only [sum_add_distrib, ← Finset.mul_sum, Fintype.sum_bool, add_mul, smul_mul, trace_add, trace_smul,
    Matrix.mul_assoc, transpose_apply, smul_eq_mul] at h1 h2 h3 h4 h5 ⊢
  --> h1 : (Y * Yᵀ).trace = (E * Yᵀ).trace + (d true * (ψ.AL true * (Y * (ψ.AL true * Yᵀ))).trace + d false * (ψ.AL false * (Y * (ψ.AL false * Yᵀ))).trace)
  --> h2 : ∀ (x : Bool), d x * (2 * (ψ.AL x * (Y * (ψ.AL x * Yᵀ))).trace) ≤ δ * (frob (ψ.AL x * Y) + frob (ψ.AL x * Yᵀ))
  --> h3 : 2 * ∑ i, ∑ i_1, (Y i i_1 / (w i * w i_1)) ^ 2 + δ * (∑ x, (1 - η x) * ∑ i, Y x i ^ 2 + ∑ x, ∑ x_1, (1 - η x_1) * Y x x_1 ^ 2) ≤ 2 * ∑ i, ∑ i_1, Y i i_1 * Y i i_1
  --> h4 : δ * (frob (ψ.AL true * Y) + frob (ψ.AL false * Y) + (frob (ψ.AL true * Yᵀ) + frob (ψ.AL false * Yᵀ))) ≤ δ * (∑ x, (1 - η x) * ∑ i, Y x i ^ 2 + ∑ j, ∑ i, (1 - η i) * Y j i ^ 2)
  --> h5 : 2 * 1 * 1 * (E * Yᵀ).trace ≤ 1 ^ 2 * frob (diagonal w * (E * diagonal w)) + 1 ^ 2 * ∑ i, ∑ j, (Y i j / (w i * w j)) ^ 2
  --> ⊢ √(∑ i, ∑ j, (Y j i / (w i * w j)) ^ 2) ≤ √(frob (diagonal w * (E * diagonal w)))
  exact Real.sqrt_le_sqrt (by linarith [h2 true, h2 false])

end Contracts

variable {ψ : Mps ι} {M : Op} {η w : ι → ℝ} {d : Bool → ℝ} {T : Tables ι} {ε : Bounds}

theorem speed_sub (S : SelfDual M d) (Y : Matrix ι ι ℝ) (Q : Bool → Bool → Matrix ι ι ℝ) :
    ψ.speed M d T - ψ.speed M d ⟨T.W + Y, T.Γ, T.P + Q⟩ = trace ((ψ.lin M d - T.Γ) * Y)
      + ∑ x, ∑ u, trace (T.Λ M d x u * Q x u) + ∑ x, ∑ y, ∑ u, ∑ v, d x * d y * M.h x y u v * trace (Q x u * Q v y) := by
  have e : ∑ x, ∑ y, ∑ u, ∑ v, d x * d y * M.h x y u v * trace (Q x u * T.P v y) =
      ∑ x, ∑ y, ∑ u, ∑ v, d v * d u * M.h v u y x * trace (Q x u * T.P v y) := by congr! 5; /-> x✝³ : Bool;  a✝³ : x✝³ ∈ univ;  x✝² : Bool;  a✝² : x✝² ∈ univ;  x✝¹ : Bool;  a✝¹ : x✝¹ ∈ univ;  x✝ : Bool;  a✝ : x✝ ∈ univ  ⊢ d x✝³ * d x✝² * M.h x✝³ x✝² x✝¹ x✝ = d x✝ * d x✝¹ * M.h x✝ x✝¹ x✝² x✝³ -/ exact S.h ..
  simp only [speed, Tables.Λ, Fintype.sum_bool, Pi.add_apply, Matrix.add_mul, Matrix.mul_add, Matrix.sub_mul,
    Matrix.mul_sub, smul_mul, Matrix.mul_smul, trace_add, trace_sub, trace_smul, smul_eq_mul,
    trace_mul_comm (T.P _ _) (Q _ _), if_true, reduceCtorEq, if_false] at e ⊢
  linear_combination -e

/-- Theorem V. -/
theorem ValueCert.abs_sub_le (V : ψ.ValueCert M d η T w ε) (H : ψ.Contracts η) (S : SelfDual M d) :
    |M.estimate d ψ.fn - ψ.speed M d T| ≤ ε.valueError := by
  obtain ⟨W, hW, e⟩ := H.exists_exact S
  --> W : Matrix ι ι ℝ;  hW : W = vecMulVec ψ.b ψ.α + ∑ a, d a • (ψ.AL a * W * ψ.AL a)
  --> e : ∀ (Γ : Matrix ι ι ℝ), M.estimate d ψ.fn = ψ.speed M d { W := W, Γ := Γ, P := fun x u => ψ.AL x * W * ψ.AL u }
  obtain ⟨Y, rfl⟩ := add_left_surjective T.W W
  --> Y : Matrix ι ι ℝ
  --> hW : (fun x => T.W + x) Y = vecMulVec ψ.b ψ.α + ∑ a, d a • (ψ.AL a * (fun x => T.W + x) Y * ψ.AL a)
  --> e : ∀ (Γ : Matrix ι ι ℝ), M.estimate d ψ.fn = ψ.speed M d { W := (fun x => T.W + x) Y, Γ := Γ, P := fun x u => ψ.AL x * (fun x => T.W + x) Y * ψ.AL u }
  have hw (i) := (V.weight i).1
  --> hw : ∀ (i : ι), 0 < w i
  have hY := (H.stein V.dMax hw (V.weight · |>.2.2) (Y := Y) (E := ψ.resW d T) (by
    --> ⊢ Y = ψ.resW d T + ∑ x, d x • (ψ.AL x * Y * ψ.AL x)
    simp only [resW, mul_add, add_mul, smul_add, sum_add_distrib] at hW ⊢
    --> hW : T.W + Y = vecMulVec ψ.b ψ.α + (∑ x, d x • (ψ.AL x * T.W * ψ.AL x) + ∑ x, d x • (ψ.AL x * Y * ψ.AL x))
    --> ⊢ Y = vecMulVec ψ.b ψ.α + ∑ x, d x • (ψ.AL x * T.W * ψ.AL x) - T.W + ∑ x, d x • (ψ.AL x * Y * ψ.AL x)
    linear_combination (norm := abel) hW)).trans V.W
  --> hY : √(∑ i, ∑ j, (Y j i / (w i * w j)) ^ 2) ≤ ε.W
  have hs : diagonal ψ.s * diagonal ψ.s⁻¹ = 1 := by simp [(H.s_pos _).ne']
  obtain ⟨Δ, hΔ⟩ : ∃ Δ : Bool → Bool → Matrix ι ι ℝ, ∀ x u, Δ x u = ψ.resP T x u * diagonal ψ.s⁻¹ := ⟨_, fun _ _ => rfl⟩
  obtain ⟨Q, hQ⟩ : ∃ Q : Bool → Bool → Matrix ι ι ℝ, ∀ x u, Q x u = ψ.AL x * Y * ψ.AL u + Δ x u := ⟨_, fun _ _ => rfl⟩
  have eP : (fun x u => ψ.AL x * (T.W + Y) * ψ.AL u) = T.P + Q := funext₂ fun x u => by
    --> x u : Bool  ⊢ ψ.AL x * (T.W + Y) * ψ.AL u = (T.P + Q) x u
    simp only [Pi.add_apply, hQ, hΔ, resP, sub_mul, Matrix.mul_assoc, hs, ← AL.eq_1]; /-> ⊢ ψ.AL x * ((T.W + Y) * ψ.AL u) = T.P x u + (ψ.AL x * (Y * ψ.AL u) + (ψ.AL x * (T.W * ψ.AL u) - T.P x u * 1)) -/ noncomm_ring
  have h1 := (trace_weight hw _ Y).abs_le V.Γ hY
  --> h1 : |(ψ.resΓ M d T * Y).trace| ≤ ε.Γ * ε.W
  have h2 : |∑ x, ∑ u, trace (T.Λ M d x u * Δ x u)| ≤ ε.P * ε.Λ := by
    simpa only [trace_mul_comm (T.Λ M d _ _), hΔ, Matrix.mul_assoc] using
      (CS.sum fun x => .sum fun u => .trace _ _).abs_le V.P V.Λ
  have h3 : √(∑ x, ∑ u, frob (ψ.AL x * Y * ψ.AL u)) ≤ 1.5 * ε.wMax ^ 2 * ε.W := by
    obtain ⟨h0, hY⟩ := Real.sqrt_le_iff.1 hY
    --> h0 : 0 ≤ ε.W;  hY : ∑ i, ∑ j, (Y j i / (w i * w j)) ^ 2 ≤ ε.W ^ 2
    have : frob Y ≤ (ε.wMax * ε.wMax) ^ 2 * ε.W ^ 2 := by
      grw [← hY, frob, sum_comm]
      --> ⊢ ∑ y, ∑ x, Y x y ^ 2 ≤ (ε.wMax * ε.wMax) ^ 2 * ∑ i, ∑ j, (Y j i / (w i * w j)) ^ 2
      simp only [Finset.mul_sum]
      --> ⊢ ∑ y, ∑ x, Y x y ^ 2 ≤ ∑ x, ∑ i, (ε.wMax * ε.wMax) ^ 2 * (Y i x / (w x * w i)) ^ 2
      gcongr with i _ j
      --> i : ι;  a✝¹ : i ∈ univ;  j : ι;  a✝ : j ∈ univ
      --> ⊢ Y j i ^ 2 ≤ (ε.wMax * ε.wMax) ^ 2 * (Y j i / (w i * w j)) ^ 2
      have := hw i; have := hw j; have := this.trans_le (V.weight j).2.1
      --> this✝¹ : 0 < w i;  this✝ : 0 < w j;  this : 0 < ε.wMax
      grw [← mul_le_mul (V.weight i).2.1 (V.weight j).2.1 (hw j).le this.le]
      --> ⊢ Y j i ^ 2 ≤ (w i * w j) ^ 2 * (Y j i / (w i * w j)) ^ 2
      exact le_of_eq (by field_simp)
    exact Real.sqrt_le_iff.2 ⟨by positivity, by linarith [H.frob_both Y, frob_nonneg Y]⟩
  have h4 : √(∑ x, ∑ u, frob (Δ x u)) ≤ ε.P / ε.sMin := by
    obtain ⟨h0, hP⟩ := Real.sqrt_le_iff.1 V.P
    --> h0 : 0 ≤ ε.P;  hP : ∑ x, ∑ u, frob (ψ.resP T x u) ≤ ε.P ^ 2
    have := V.sMin_pos
    --> this : 0 < ε.sMin
    grw [Real.sqrt_le_left (by positivity), div_pow, ← hP]
    --> ⊢ ∑ x, ∑ u, frob (Δ x u) ≤ (∑ x, ∑ u, frob (ψ.resP T x u)) / ε.sMin ^ 2
    simp only [frob, sum_div, hΔ, mul_diagonal, Pi.inv_apply, ← div_eq_mul_inv, div_pow]
    --> ⊢ ∑ x, ∑ u, ∑ x_1, ∑ x_2, ψ.resP T x u x_1 x_2 ^ 2 / ψ.s x_2 ^ 2 ≤ ∑ x, ∑ x_1, ∑ x_2, ∑ i, ψ.resP T x x_1 x_2 i ^ 2 / ε.sMin ^ 2
    gcongr
    --> x✝¹ : Bool;  a✝³ : x✝¹ ∈ univ;  u : Bool;  a✝² : u ∈ univ;  x✝ : ι;  a✝¹ : x✝ ∈ univ;  x : ι
    --> a✝ : x ∈ univ  ⊢ ε.sMin ≤ ψ.s x
    exact V.sMin _
  have h5 : √(∑ x, ∑ u, frob (Q x u)) ≤ 1.5 * ε.wMax ^ 2 * ε.W + ε.P / ε.sMin := by
    simp only [frob, hQ, Matrix.add_apply, add_sq, sum_add_distrib, mul_assoc (2 : ℝ), ← Finset.mul_sum]
    --> ⊢ √(∑ x, ∑ x_1, ∑ x_2, ∑ x_3, (ψ.AL x * Y * ψ.AL x_1) x_2 x_3 ^ 2 + 2 * ∑ i, ∑ i_1, ∑ i_2, ∑ i_3, (ψ.AL i * Y * ψ.AL i_1) i_2 i_3 * Δ i i_1 i_2 i_3 + ∑ x, ∑ x_1, ∑ x_2, ∑ x_3, Δ x x_1 x_2 x_3 ^ 2) ≤ …
    exact (CS.sum fun x => .sum fun u => .sum fun i => .sum fun j => .mul _ _).add_le h3 h4
  have h6 : √(∑ x, ∑ y, ∑ u, ∑ v, trace (Q x u * Q v y) ^ 2) ≤ ∑ x, ∑ u, frob (Q x u) := by
    refine Real.sqrt_le_iff.2 ⟨by unfold frob; positivity, ?_⟩
    --> ⊢ ∑ x, ∑ y, ∑ u, ∑ v, (Q x u * Q v y).trace ^ 2 ≤ (∑ x, ∑ u, frob (Q x u)) ^ 2
    calc _ ≤ ∑ x, ∑ y, ∑ u, ∑ v, frob (Q x u) * frob (Q v y) := by gcongr; /-> x : Bool;  a✝³ : x ∈ univ;  y : Bool;  a✝² : y ∈ univ;  u : Bool;  a✝¹ : u ∈ univ;  v : Bool;  a✝ : v ∈ univ  ⊢ (Q x u * Q v y).trace ^ 2 ≤ frob (Q x u) * frob (Q v y) -/ exact (CS.trace _ _).sq_le
      _ = _ := by simp only [Fintype.sum_bool]; ring
  have h7 := (CS.sum fun x => .sum fun y => .sum fun u => .sum fun v => .mul _ _).abs_le V.g
    (h6.trans (Real.sqrt_le_iff.1 h5).2)
  --> h7 : |∑ i, ∑ i_1, ∑ i_2, ∑ i_3, d i * d i_1 * M.h i i_1 i_2 i_3 * (Q i i_2 * Q i_3 i_1).trace| ≤ ε.g * (1.5 * ε.wMax ^ 2 * ε.W + ε.P / ε.sMin) ^ 2
  grw [e T.Γ, eP, abs_sub_comm, speed_sub S, Bounds.valueError, mul_comm ε.Λ, ← h1, ← h2, ← h7, ← abs_add_three]
  --> ⊢ |((ψ.lin M d - T.Γ) * Y).trace + ∑ x, ∑ u, (Tables.Λ M d T x u * Q x u).trace + ∑ x, ∑ y, ∑ u, ∑ v, d x * d y * M.h x y u v * (Q x u * Q v y).trace| ≤ |(ψ.resΓ M d T * Y).trace + ∑ x, ∑ u, (Tables.Λ M d T x u * Δ x u).trace + ∑ i, ∑ i_1, ∑ i_2, ∑ i_3, d i * d i_1 * M.h i i_1 i_2 i_3 * (Q i i_2 * Q i_3 i_1).trace|
  refine le_of_eq (congrArg (|· + _|) ?_)
  --> ⊢ ((ψ.lin M d - T.Γ) * Y).trace + ∑ x, ∑ u, (Tables.Λ M d T x u * Q x u).trace = (ψ.resΓ M d T * Y).trace + ∑ x, ∑ u, (Tables.Λ M d T x u * Δ x u).trace
  have c (A B L : Matrix ι ι ℝ) : trace (A * L * B * Y) = trace (L * (B * Y * A)) := by
    simp only [Matrix.mul_assoc, trace_mul_comm A]
  simp only [resΓ, hQ, Fintype.sum_bool, Matrix.add_mul, Matrix.mul_add, Matrix.sub_mul, trace_add, trace_sub, c]
  ring

end Fock.Mps
end

section -- Mps.Main
/-! A certificate bounds the speed. -/

namespace Fock.Mps

variable {ι κ : Type} [Fintype ι] [DecidableEq ι] [Fintype κ] [DecidableEq κ] {ψ : Mps ι} {M : Op} {d : Bool → ℝ}
  {X : Bool → Matrix ι ι ℝ} {η : ι → ℝ} {f : κ ↪ ι} {X0 : Bool → Matrix κ κ ℝ} {T : Tables κ} {w : κ → ℝ}
  {ε : Bounds} {C τ : ℝ}

theorem Cert.abs_value_sub_le (H : ψ.Cert M d X η f X0 T w ε) (hF : Frame M d (fun _ => 1) C τ) :
    |_root_.value - (ψ.cut f).speed M d T| ≤ ψ.error C τ ε := by
  have S := hF.selfDual
  --> S : SelfDual M d
  have c := H.contracts
  --> c : ψ.Contracts η
  have r := c.sqLe_res M X
  --> r : SqLe (M.res ψ.fn) (ψ.normBound M X η)
  have r0 := (c.cut f).sqLe_res M X0
  --> r0 : SqLe (M.res (ψ.cut ⇑f).fn) ((ψ.cut ⇑f).normBound M X0 (η ∘ ⇑f))
  have h1 := hF.abs_value_sub_estimate_le c.sqLe_fn (r.mono (Real.sqrt_le_iff.1 H.R).2)
  --> h1 : |_root_.value - M.estimate d ψ.fn| ≤ 1.001 * C * ε.R ^ 2 + 1e8 * τ * (1 + ε.R ^ 2 + (1 + C) * ∑ i, ψ.b i ^ 2)
  have h2 : |M.estimate d ψ.fn - M.estimate d (ψ.cut f).fn| ≤ ε.dropped * (ε.R + ε.R0) := by
    have := (Real.sqrt_le_iff.1 H.dropped).1
    --> this : 0 ≤ ε.dropped
    grw [abs_sub_comm, S.estimate_sub c.sqLe_fn.sq (c.cut f).sqLe_fn.sq r.sq r0.sq, abs_add_le,
      abs_pair_le S.le_one (c.sqLe_sub_cut f) r, abs_pair_le S.le_one (c.sqLe_sub_cut f) r0, ← mul_add,
      H.dropped, H.R, H.R0]
  grw [abs_sub_le _ (M.estimate d ψ.fn), h1, abs_sub_le _ (M.estimate d (ψ.cut f).fn), h2,
    H.value.abs_sub_le (c.cut f) S, error]
  --> ⊢ 1.001 * C * ε.R ^ 2 + 1e8 * τ * (1 + ε.R ^ 2 + (1 + C) * ∑ i, ψ.b i ^ 2) + (ε.dropped * (ε.R + ε.R0) + ε.valueError) ≤ 1.001 * C * ε.R ^ 2 + ε.dropped * (ε.R + ε.R0) + ε.valueError + 1e8 * τ * (1 + ε.R ^ 2 + (1 + C) * ∑ i, ψ.b i ^ 2)
  linarith

end Fock.Mps
end

section -- Rand.Stein
/-! The lower tail of `‖∑ ± v i‖ ^ 2`, by summation by parts. -/

namespace Probe

open Finset Real

def sg (b : Bool) : ℝ := if b then 1 else -1

theorem sg_sq (b : Bool) : sg b ^ 2 = 1 := by cases b <;> simp [sg]

theorem sg_not (b : Bool) : sg (!b) = -sg b := by cases b <;> simp [sg]

theorem exp_sub_exp_le {u v : ℝ} (h : u ≤ v) : 2 * (exp v - exp u) ≤ (v - u) * (exp v + exp u) := by
  have := le_log_one_add_of_nonneg (sub_nonneg.2 (one_le_exp (sub_nonneg.2 h)))
  --> this : 2 * (rexp (v - u) - 1) / (rexp (v - u) - 1 + 2) ≤ log (1 + (rexp (v - u) - 1))
  rw [add_sub_cancel, log_exp, div_le_iff₀ (by linarith [exp_pos (v - u)])] at this
  --> this : 2 * (rexp (v - u) - 1) ≤ (v - u) * (rexp (v - u) - 1 + 2)
  rw [show exp v = exp (v - u) * exp u by rw [← exp_add, sub_add_cancel]]
  --> ⊢ 2 * (rexp (v - u) * rexp u - rexp u) ≤ (v - u) * (rexp (v - u) * rexp u + rexp u)
  linarith [mul_le_mul_of_nonneg_right this (exp_pos u).le]

theorem pair_le {l x L a p p' u u' : ℝ} (hx : 0 ≤ x) (hL : 0 < L) (h : 2 * l + 4 * x * a ≤ L)
    (hp : p + p' = 2 * a) (hu : L * (u' - u) = 2 * x * (p - p')) :
    exp u * (l * (a - p) - x * p ^ 2) + exp u' * (l * (a - p') - x * p' ^ 2) ≤ 0 := by
  wlog o : p' ≤ p generalizing p p' u u'
  --> this : ∀ {p p' u u' : ℝ}, p + p' = 2 * a → L * (u' - u) = 2 * x * (p - p') → p' ≤ p → rexp u * (l * (a - p) - x * p ^ 2) + rexp u' * (l * (a - p') - x * p' ^ 2) ≤ 0
  --> o : ¬p' ≤ p
  · linarith [@this p' p u' u (by linarith) (by linarith) (by linarith)]
  --> o : p' ≤ p
  have o' : u ≤ u' := by nlinarith [mul_nonneg hx (sub_nonneg.2 o)]
  have h1 := mul_le_mul_of_nonneg_left (exp_sub_exp_le o') hL.le
  --> h1 : L * (2 * (rexp u' - rexp u)) ≤ L * ((u' - u) * (rexp u' + rexp u))
  rw [← mul_assoc L (u' - u), hu] at h1
  --> h1 : L * (2 * (rexp u' - rexp u)) ≤ 2 * x * (p - p') * (rexp u' + rexp u)
  have h2 := mul_le_mul_of_nonneg_right h (sub_nonneg.2 (exp_le_exp.2 o'))
  --> h2 : (2 * l + 4 * x * a) * (rexp u' - rexp u) ≤ L * (rexp u' - rexp u)
  obtain rfl : a = (p + p') / 2 := by linarith
  --> ⊢ rexp u * (l * ((p + p') / 2 - p) - x * p ^ 2) + rexp u' * (l * ((p + p') / 2 - p') - x * p' ^ 2) ≤ 0
  linarith [mul_le_mul_of_nonneg_left h1 (sub_nonneg.2 o), mul_le_mul_of_nonneg_left h2 (sub_nonneg.2 o),
    show 0 ≤ x * (p + p') ^ 2 * (exp u + exp u') by positivity]

variable {ι κ : Type} [Fintype ι] [DecidableEq ι]

def walk (v : ι → κ → ℝ) (σ : ι → Bool) : κ → ℝ := ∑ i, sg (σ i) • v i

def turn (i : ι) (σ : ι → Bool) : ι → Bool := Function.update σ i (!σ i)

theorem walk_turn (v : ι → κ → ℝ) (i : ι) (σ : ι → Bool) :
    walk v (turn i σ) = walk v σ - (2 * sg (σ i)) • v i := by
  rw [walk, walk, ← Fintype.sum_ite_eq' i fun i => (2 * sg (σ i)) • v i, ← sum_sub_distrib]
  --> ⊢ ∑ i_1, sg (turn i σ i_1) • v i_1 = ∑ x, (sg (σ x) • v x - if x = i then (2 * sg (σ x)) • v x else 0)
  refine sum_congr rfl fun j _ => ?_
  --> j : ι;  x✝ : j ∈ univ
  --> ⊢ sg (turn i σ j) • v j = sg (σ j) • v j - if j = i then (2 * sg (σ j)) • v j else 0
  by_cases h : j = i
  --> h : j = i
  · simp only [turn, h, Function.update_self, sg_not, if_true]; /-> ⊢ -sg (σ i) • v i = sg (σ i) • v i - (2 * sg (σ i)) • v i -/ module
  --> h : ¬j = i
  · simp [turn, h]

variable [Fintype κ] {v : ι → κ → ℝ} {l x L : ℝ}

theorem stein (hl : 0 < l) (hv : ∀ y, ∑ i, (v i ⬝ᵥ y) ^ 2 ≤ l * (y ⬝ᵥ y)) (hx : 0 ≤ x) (hL : 0 < L)
    (h : ∀ i, 2 * l + 4 * x * (v i ⬝ᵥ v i) ≤ L) (c : ℝ) :
    ∑ σ, exp ((c - x * (walk v σ ⬝ᵥ walk v σ)) / L) * (∑ i, v i ⬝ᵥ v i - (1 + x) * (walk v σ ⬝ᵥ walk v σ)) ≤ 0 := by
  let p (i σ) := sg (σ i) * (v i ⬝ᵥ walk v σ)
  let F (i σ) := exp ((c - x * (walk v σ ⬝ᵥ walk v σ)) / L) * (l * (v i ⬝ᵥ v i - p i σ) - x * p i σ ^ 2)
  have key (i) : ∑ σ, F i σ ≤ 0 := by
    have e := (show Function.Involutive (turn i) by intro σ; simp [turn]).bijective.sum_comp (F i)
    --> e : ∑ i_1, F i (turn i i_1) = ∑ i_1, F i i_1
    suffices ∑ σ, (F i σ + F i (turn i σ)) ≤ 0 by rw [sum_add_distrib] at this; /-> this : ∑ x, F i x + ∑ x, F i (turn i x) ≤ 0 -/ linarith
    refine sum_nonpos fun σ _ => pair_le hx hL (h i) ?_ ?_ <;>
    · simp only [p, walk_turn, dotProduct_sub, sub_dotProduct, dotProduct_smul, smul_dotProduct, smul_eq_mul,
        dotProduct_comm (walk v σ) (v i), ← sub_div, mul_div_cancel₀ _ hL.ne']
      simp only [turn, Function.update_self, sg_not]
      have := sg_sq (σ i)
      grind
  refine nonpos_of_mul_nonpos_right (le_trans ?_ (sum_nonpos (s := univ) fun i _ => key i)) hl
  --> ⊢ l * … ≤ ∑ i, ∑ σ, F i σ
  rw [sum_comm, mul_sum]
  --> ⊢ ∑ i, l * (rexp ((c - x * walk v i ⬝ᵥ walk v i) / L) * (∑ i, v i ⬝ᵥ v i - (1 + x) * walk v i ⬝ᵥ walk v i)) ≤ ∑ y, ∑ x, F x y
  refine sum_le_sum fun σ _ => ?_
  --> σ : ι → Bool;  x✝ : σ ∈ univ
  --> ⊢ l * (rexp ((c - x * walk v σ ⬝ᵥ walk v σ) / L) * (∑ i, v i ⬝ᵥ v i - (1 + x) * walk v σ ⬝ᵥ walk v σ)) ≤ ∑ x, F x σ
  have e : ∑ i, p i σ = walk v σ ⬝ᵥ walk v σ := by
    nth_rw 1 [walk]; /-> ⊢ ∑ i, p i σ = (∑ i, sg (σ i) • v i) ⬝ᵥ walk v σ -/ simp only [sum_dotProduct, smul_dotProduct, smul_eq_mul, p]
  simp only [F, ← mul_sum, sum_sub_distrib, e]
  --> ⊢ … ≤ rexp ((c - x * walk v σ ⬝ᵥ walk v σ) / L) * (l * (∑ i, v i ⬝ᵥ v i - walk v σ ⬝ᵥ walk v σ) - x * ∑ i, p i σ ^ 2)
  simp only [p, mul_pow, sg_sq, one_mul]
  --> ⊢ … ≤ … * (… - x * ∑ x, (v x ⬝ᵥ walk v σ) ^ 2)
  grw [hv]
  --> ⊢ … ≤ … * (… - x * (l * walk v σ ⬝ᵥ walk v σ))
  exact le_of_eq (by ring)

theorem laplace (hl : 0 < l) (hv : ∀ y, ∑ i, (v i ⬝ᵥ y) ^ 2 ≤ l * (y ⬝ᵥ y)) (hx : 0 ≤ x) (hL : 0 < L)
    (h : ∀ i, 2 * l + 4 * x * (v i ⬝ᵥ v i) ≤ L) :
    ∑ σ, exp (((∑ i, v i ⬝ᵥ v i) * log (1 + x) - x * (walk v σ ⬝ᵥ walk v σ)) / L) ≤ Fintype.card (ι → Bool) := by
  have D (t : ℝ) (ht : t ∈ Set.Icc 0 x) := HasDerivAt.fun_sum (u := univ) fun σ _ =>
    ((((((hasDerivAt_id' t).const_add 1).log (by linarith [ht.1])).const_mul (∑ i, v i ⬝ᵥ v i)).fun_sub
      ((hasDerivAt_id' t).mul_const (walk v σ ⬝ᵥ walk v σ))).div_const L).exp
  --> D : ∀ t ∈ Set.Icc 0 x, HasDerivAt (fun y => ∑ i, rexp (((∑ i, v i ⬝ᵥ v i) * log (1 + y) - y * walk v i ⬝ᵥ walk v i) / L)) (∑ i, rexp (((∑ i, v i ⬝ᵥ v i) * log (1 + t) - t * walk v i ⬝ᵥ walk v i) / L) * (((∑ i, v i ⬝ᵥ v i) * (1 / (1 + t)) - 1 * walk v i ⬝ᵥ walk v i) / L)) t
  refine (antitoneOn_of_hasDerivWithinAt_nonpos (convex_Icc 0 x) (HasDerivAt.continuousOn D)
    (fun t ht => (D t (interior_subset ht)).hasDerivWithinAt) (fun t ht => ?_)
    ⟨le_rfl, hx⟩ ⟨hx, le_rfl⟩ hx).trans (by simp)
  --> t : ℝ;  ht : t ∈ interior (Set.Icc 0 x)
  --> ⊢ ∑ i, rexp (((∑ i, v i ⬝ᵥ v i) * log (1 + t) - t * walk v i ⬝ᵥ walk v i) / L) * (((∑ i, v i ⬝ᵥ v i) * (1 / (1 + t)) - 1 * walk v i ⬝ᵥ walk v i) / L) ≤ 0
  obtain ⟨t0, t1⟩ := interior_subset ht
  --> t0 : 0 ≤ t;  t1 : t ≤ x
  have := stein hl hv t0 hL (fun i => by
    --> i : ι  ⊢ 2 * l + 4 * t * v i ⬝ᵥ v i ≤ L
    have : 0 ≤ v i ⬝ᵥ v i := sum_nonneg fun _ _ => mul_self_nonneg _
    grw [t1, h]) ((∑ i, v i ⬝ᵥ v i) * log (1 + t))
  --> this : ∑ σ, rexp (((∑ i, v i ⬝ᵥ v i) * log (1 + t) - t * walk v σ ⬝ᵥ walk v σ) / L) * (∑ i, v i ⬝ᵥ v i - (1 + t) * walk v σ ⬝ᵥ walk v σ) ≤ 0
  refine le_of_eq_of_le ?_ (div_nonpos_of_nonpos_of_nonneg this (show 0 ≤ (1 + t) * L by positivity))
  --> ⊢ … = (∑ σ, rexp (((∑ i, v i ⬝ᵥ v i) * log (1 + t) - t * walk v σ ⬝ᵥ walk v σ) / L) * (∑ i, v i ⬝ᵥ v i - (1 + t) * walk v σ ⬝ᵥ walk v σ)) / ((1 + t) * L)
  rw [sum_div]
  --> ⊢ … = ∑ i, rexp (((∑ i, v i ⬝ᵥ v i) * log (1 + t) - t * walk v i ⬝ᵥ walk v i) / L) * (∑ i, v i ⬝ᵥ v i - (1 + t) * walk v i ⬝ᵥ walk v i) / ((1 + t) * L)
  exact sum_congr rfl fun σ _ => by field_simp

open Chance MeasureTheory

/-- The binary digits of some random numbers. -/
noncomputable def digits (e : ι → ℕ) (B : ℕ) (d : Draw) (i : ι × Fin B) : Bool :=
  (randint d (e i.1) (2 ^ B)).testBit i.2

theorem law_digits {e : ι → ℕ} (he : e.Injective) {B : ℕ} (σ : ι × Fin B → Bool) :
    law.real {d | digits e B d = σ} ≤ 1 / Fintype.card (ι × Fin B → Bool) := by
  obtain h | ⟨d₀, rfl⟩ := Set.eq_empty_or_nonempty {d | digits e B d = σ}
  --> h : {d | digits e B d = σ} = ∅
  · simp [h]
  --> d₀ : Draw  ⊢ law.real {d | digits e B d = digits e B d₀} ≤ 1 / ↑(Fintype.card (ι × Fin B → Bool))
  have lt (d i) := randint_lt d (e i) B.two_pow_pos
  --> lt : ∀ (d : Draw) (i : ι), randint d (e i) (2 ^ B) < 2 ^ B
  have ind := ((indep_uniform.precomp he).comp (fun _ (u : ℝ) => ⌊(2 ^ B : ℕ) * u⌋₊ % 2 ^ B)
    fun _ => (measurable_from_nat (f := … (left out)
    (s := fun i => {d | randint d (e i) (2 ^ B) = randint d₀ (e i) (2 ^ B)})
    fun i => ⟨{randint d₀ (e i) (2 ^ B)}, trivial, rfl⟩
  --> ind : law (⋂ i, {d | randint d (e i) (2 ^ B) = randint d₀ (e i) (2 ^ B)}) = ∏ i, law {d | randint d (e i) (2 ^ B) = randint d₀ (e i) (2 ^ B)}
  refine (measureReal_mono fun d hd => Set.mem_iInter.2 fun i => ?_).trans_eq
    ((congrArg ENNReal.toReal ind).trans ?_)
  --> d : Draw;  hd : d ∈ {d | digits e B d = digits e B d₀};  i : ι
  --> ⊢ d ∈ {d | randint d (e i) (2 ^ B) = randint d₀ (e i) (2 ^ B)}
  · refine Nat.eq_of_testBit_eq fun b => ?_
    --> b : ℕ  ⊢ (randint d (e i) (2 ^ B)).testBit b = (randint d₀ (e i) (2 ^ B)).testBit b
    by_cases hb : b < B
    --> hb : b < B
    · exact congrFun hd (i, ⟨b, hb⟩)
    --> hb : ¬b < B
    · simp only [fun d => Nat.testBit_lt_two_pow ((lt d i).trans_le (Nat.pow_le_pow_right two_pos (not_lt.1 hb)))]
  --> ⊢ (∏ i, law {d | randint d (e i) (2 ^ B) = randint d₀ (e i) (2 ^ B)}).toReal = …
  · simp only [ENNReal.toReal_prod, ← measureReal_def, law_randint _ (lt _ _)]
    --> ⊢ ∏ i, 1 / ↑(2 ^ B) = 1 / ↑(Fintype.card (ι × Fin B → Bool))
    simp [← pow_mul, mul_comm]

/-- Markov's inequality. -/
theorem Likely.markov {e : ι → ℕ} (he : e.Injective) {B : ℕ} {f : (ι × Fin B → Bool) → ℝ} {c : ℝ}
    (hf : ∑ σ, exp (f σ) ≤ Fintype.card (ι × Fin B → Bool)) (h : Likely fun d => c ≤ f (digits e B d)) :
    c ≤ 20.725 := by
  have N : (0 : ℝ) < Fintype.card (ι × Fin B → Bool) := by simp
  have h1 : law.real {d | c ≤ f (digits e B d)} ≤ ∑ σ with c ≤ f σ, law.real {d | digits e B d = σ} :=
    le_trans (measureReal_mono (fun d hd => by simpa using hd) (measure_ne_top _ _)) (measureReal_biUnion_finset_le _ _)
  have h2 : ∑ σ with c ≤ f σ, exp c ≤ ∑ σ, exp (f σ) :=
    (sum_le_sum fun σ h => exp_le_exp.2 (mem_filter.1 h).2).trans (sum_le_univ_sum_of_nonneg fun _ => (exp_pos _).le)
  have h3 := (le_of_lt h).trans (h1.trans (sum_le_sum fun σ _ => law_digits he σ))
  --> h3 : 1 / 10 ^ 9 ≤ ∑ i with c ≤ f i, 1 / ↑(Fintype.card (ι × Fin B → Bool))
  rw [sum_const, nsmul_eq_mul] at h2 h3
  --> h2 : ↑(#{σ | c ≤ f σ}) * rexp c ≤ ∑ σ, rexp (f σ)
  --> h3 : 1 / 10 ^ 9 ≤ ↑(#{σ | c ≤ f σ}) * (1 / ↑(Fintype.card (ι × Fin B → Bool)))
  rw [mul_one_div, le_div_iff₀ N] at h3
  --> h3 : 1 / 10 ^ 9 * ↑(Fintype.card (ι × Fin B → Bool)) ≤ ↑(#{σ | c ≤ f σ})
  grw [hf, ← h3] at h2
  --> h2 : 1 / 10 ^ 9 * ↑(Fintype.card (ι × Fin B → Bool)) * rexp c ≤ ↑(Fintype.card (ι × Fin B → Bool))
  have h4 : exp c ≤ 2 ^ 30 * (125 / 128) ^ 3 := le_of_mul_le_mul_left (by linarith) N
  have h5 := log_le_log (exp_pos c) h4
  --> h5 : log (rexp c) ≤ log (2 ^ 30 * (125 / 128) ^ 3)
  rw [log_exp, log_mul (by norm_num) (by norm_num), log_pow, log_pow,
    show (125 / 128 : ℝ) = (1 + 3 / 125)⁻¹ by norm_num, log_inv] at h5
  --> h5 : c ≤ ↑30 * log 2 + ↑3 * -log (1 + 3 / 125)
  push_cast at h5
  --> h5 : c ≤ 30 * log 2 + 3 * -log (1 + 3 / 125)
  linarith [log_two_lt_d9, le_log_one_add_of_nonneg (x := 3 / 125) (by norm_num)]

end Probe
end

section -- Rand.Norm
/-! Norms of vectors and matrices indexed by `ℕ`. -/

namespace Probe

open Finset Real

noncomputable def len (n : ℕ) (x : ℕ → ℝ) : ℝ := √(∑ j ∈ range n, x j ^ 2)

variable {k m n : ℕ} {M N Y : ℕ → ℕ → ℝ} {a b c : ℝ} {x y : ℕ → ℝ}

theorem len_nonneg : 0 ≤ len n x := sqrt_nonneg _

theorem len_sq : len n x ^ 2 = ∑ j ∈ range n, x j ^ 2 := sq_sqrt (by positivity)

theorem sum_le_len : ∑ j ∈ range n, x j * y j ≤ len n x * len n y := sum_mul_le_sqrt_mul_sqrt _ _ _

theorem fro_nonneg : 0 ≤ fro m n M := sqrt_nonneg _

theorem fro_sq : fro m n M ^ 2 = ∑ i ∈ range m, ∑ j ∈ range n, M i j ^ 2 := sq_sqrt (by positivity)

theorem fro_add : fro m n (M + N) ≤ fro m n M + fro m n N := by
  have h := sum_mul_le_sqrt_mul_sqrt (range m ×ˢ range n) (fun p => M p.1 p.2) fun p => N p.1 p.2
  --> h : ∑ i ∈ range m ×ˢ range n, M i.1 i.2 * N i.1 i.2 ≤ √(∑ i ∈ range m ×ˢ range n, M i.1 i.2 ^ 2) * √(∑ i ∈ range m ×ˢ range n, N i.1 i.2 ^ 2)
  simp only [sum_product] at h
  --> h : ∑ x ∈ range m, ∑ x_1 ∈ range n, M x x_1 * N x x_1 ≤ √(∑ x ∈ range m, ∑ x_1 ∈ range n, M x x_1 ^ 2) * √(∑ x ∈ range m, ∑ x_1 ∈ range n, N x x_1 ^ 2)
  refine sqrt_le_iff.2 ⟨add_nonneg fro_nonneg fro_nonneg, ?_⟩
  --> ⊢ ∑ i ∈ range m, ∑ j ∈ range n, (M + N) i j ^ 2 ≤ (fro m n M + fro m n N) ^ 2
  simp only [Pi.add_apply, add_sq, fro_sq, sum_add_distrib, mul_assoc, ← mul_sum _ _ (2 : ℝ)]
  --> ⊢ ∑ x ∈ range m, ∑ x_1 ∈ range n, M x x_1 ^ 2 + 2 * ∑ i ∈ range m, ∑ i_1 ∈ range n, M i i_1 * N i i_1 + ∑ x ∈ range m, ∑ x_1 ∈ range n, N x x_1 ^ 2 ≤ ∑ i ∈ range m, ∑ j ∈ range n, M i j ^ 2 + 2 * (fro m n M * fro m n N) + ∑ i ∈ range m, ∑ j ∈ range n, N i j ^ 2
  grw [h, fro, fro]

theorem OpLe.len_le (h : OpLe m n M c) (hc : 0 ≤ c) (x : ℕ → ℝ) :
    len m (fun i => ∑ j ∈ range n, M i j * x j) ≤ c * len n x :=
  sqrt_le_iff.2 ⟨mul_nonneg hc len_nonneg, by rw [mul_pow, len_sq]; /-> ⊢ ∑ j ∈ range m, (fun i => ∑ j ∈ range n, M i j * x j) j ^ 2 ≤ c ^ 2 * ∑ j ∈ range n, x j ^ 2 -/ exact h x⟩

theorem opLe_iff (hc : 0 ≤ c) : OpLe m n M c ↔
    ∀ y x, ∑ i ∈ range m, y i * ∑ j ∈ range n, M i j * x j ≤ len m y * (c * len n x) := by
  refine ⟨fun h y x => sum_le_len.trans (mul_le_mul_of_nonneg_left (h.len_le hc x) len_nonneg), fun h x => ?_⟩
  --> h : ∀ (y x : ℕ → ℝ), ∑ i ∈ range m, y i * ∑ j ∈ range n, M i j * x j ≤ len m y * (c * len n x)
  --> x : ℕ → ℝ  ⊢ ∑ i ∈ range m, (∑ j ∈ range n, M i j * x j) ^ 2 ≤ c ^ 2 * ∑ j ∈ range n, x j ^ 2
  have := h (fun i => ∑ j ∈ range n, M i j * x j) x
  --> this : ∑ i ∈ range m, (∑ j ∈ range n, M i j * x j) * ∑ j ∈ range n, M i j * x j ≤ (len m fun i => ∑ j ∈ range n, M i j * x j) * (c * len n x)
  simp only [← sq, ← len_sq] at this ⊢
  --> this : (len m fun j => ∑ j_1 ∈ range n, M j j_1 * x j_1) ^ 2 ≤ (len m fun j => ∑ j_1 ∈ range n, M j j_1 * x j_1) * (c * len n x)
  --> ⊢ (len m fun j => ∑ j_1 ∈ range n, M j j_1 * x j_1) ^ 2 ≤ c ^ 2 * len n x ^ 2
  linarith [sq_nonneg (len m (fun i => ∑ j ∈ range n, M i j * x j) - c * len n x)]

theorem OpLe.mono (h : OpLe m n M a) (ha : 0 ≤ a) (hb : a ≤ b) : OpLe m n M b := fun x => by grw [h x, hb]

theorem OpLe.congr (h : OpLe m n M c) (e : ∀ i < m, ∀ j < n, M i j = N i j) : OpLe m n N c := fun x => by
  --> ⊢ ∑ i ∈ range m, (∑ j ∈ range n, N i j * x j) ^ 2 ≤ c ^ 2 * ∑ j ∈ range n, x j ^ 2
  convert h x using 4 with i hi j hj
  --> i : ℕ;  hi : i ∈ range m;  j : ℕ;  hj : j ∈ range n  ⊢ N i j * x j = M i j * x j
  rw [e i (mem_range.1 hi) j (mem_range.1 hj)]

theorem OpLe.transpose (h : OpLe m n M c) : OpLe n m (fun j i => M i j) c := by
  unfold OpLe at *
  --> h : ∀ (x : ℕ → ℝ), ∑ i ∈ range m, (∑ j ∈ range n, M i j * x j) ^ 2 ≤ c ^ 2 * ∑ j ∈ range n, x j ^ 2
  --> ⊢ ∀ (x : ℕ → ℝ), ∑ i ∈ range n, (∑ j ∈ range m, (fun j i => M i j) i j * x j) ^ 2 ≤ c ^ 2 * ∑ j ∈ range m, x j ^ 2
  rw [← sq_abs c] at *
  --> h : ∀ (x : ℕ → ℝ), ∑ i ∈ range m, (∑ j ∈ range n, M i j * x j) ^ 2 ≤ |c| ^ 2 * ∑ j ∈ range n, x j ^ 2
  --> ⊢ ∀ (x : ℕ → ℝ), … ≤ |c| ^ 2 * ∑ j ∈ range m, x j ^ 2
  refine (opLe_iff (abs_nonneg c)).2 fun x y => ?_
  --> x y : ℕ → ℝ  ⊢ ∑ i ∈ range n, x i * ∑ j ∈ range m, M j i * y j ≤ len n x * (|c| * len m y)
  convert (opLe_iff (abs_nonneg c)).1 h y x using 1
  --> ⊢ ∑ i ∈ range n, x i * ∑ j ∈ range m, M j i * y j = ∑ i ∈ range m, y i * ∑ j ∈ range n, M i j * x j
  · simp only [mul_sum]
    --> ⊢ ∑ x_1 ∈ range n, ∑ i ∈ range m, x x_1 * (M i x_1 * y i) = ∑ x_1 ∈ range m, ∑ i ∈ range n, y x_1 * (M x_1 i * x i)
    rw [sum_comm]
    --> ⊢ ∑ y_1 ∈ range m, ∑ x_1 ∈ range n, x x_1 * (M y_1 x_1 * y y_1) = …
    congr! 2; /-> a✝¹ : x✝¹ ∈ range m;  a✝ : x✝ ∈ range n  ⊢ x x✝ * (M x✝¹ x✝ * y x✝¹) = y x✝¹ * (M x✝¹ x✝ * x x✝) -/ ring
  --> ⊢ len n x * (|c| * len m y) = len m y * (|c| * len n x)
  · ring

theorem OpLe.add (hM : OpLe m n M a) (hN : OpLe m n N b) (ha : 0 ≤ a) (hb : 0 ≤ b) : OpLe m n (M + N) (a + b) := by
  rw [opLe_iff (by positivity)] at *
  --> hM : ∀ (y x : ℕ → ℝ), ∑ i ∈ range m, y i * ∑ j ∈ range n, M i j * x j ≤ len m y * (a * len n x)
  --> hN : ∀ (y x : ℕ → ℝ), ∑ i ∈ range m, y i * ∑ j ∈ range n, N i j * x j ≤ len m y * (b * len n x)
  --> ⊢ ∀ (y x : ℕ → ℝ), ∑ i ∈ range m, y i * ∑ j ∈ range n, (M + N) i j * x j ≤ len m y * ((a + b) * len n x)
  intro y x
  --> y x : ℕ → ℝ
  simp only [Pi.add_apply, add_mul, mul_add, sum_add_distrib]
  --> ⊢ ∑ x_1 ∈ range m, y x_1 * ∑ x_2 ∈ range n, M x_1 x_2 * x x_2 + ∑ x_1 ∈ range m, y x_1 * ∑ x_2 ∈ range n, N x_1 x_2 * x x_2 ≤ len m y * (a * len n x) + len m y * (b * len n x)
  exact add_le_add (hM y x) (hN y x)

theorem opLe_fro : OpLe m n M (fro m n M) := fun x => by
  --> ⊢ ∑ i ∈ range m, (∑ j ∈ range n, M i j * x j) ^ 2 ≤ fro m n M ^ 2 * ∑ j ∈ range n, x j ^ 2
  rw [fro_sq, sum_mul]
  --> ⊢ … ≤ ∑ i ∈ range m, (∑ j ∈ range n, M i j ^ 2) * ∑ j ∈ range n, x j ^ 2
  exact sum_le_sum fun i _ => sum_mul_sq_le_sq_mul_sq _ _ _

theorem OpLe.near (h : OpLe m n N a) (ha : 0 ≤ a) (e : fro m n (M - N) ≤ b) : OpLe m n M (a + b) := by
  simpa using h.add (opLe_fro.mono fro_nonneg e) ha (fro_nonneg.trans e)

theorem OpLe.col (h : OpLe m n M c) {j : ℕ} (hj : j < n) : ∑ i ∈ range m, M i j ^ 2 ≤ c ^ 2 := by
  simpa [hj] using h fun i => if i = j then 1 else 0

theorem OpLe.of_gram (h : OpLe k k (gram m Y) c) (hc : 0 ≤ c) : OpLe k m Y √c := by
  refine OpLe.transpose (M := fun i t => Y t i) fun x => ?_
  --> x : ℕ → ℝ
  --> ⊢ ∑ i ∈ range m, (∑ j ∈ range k, (fun i t => Y t i) i j * x j) ^ 2 ≤ √c ^ 2 * ∑ j ∈ range k, x j ^ 2
  convert (opLe_iff hc).1 h x x using 1
  --> ⊢ … = ∑ i ∈ range k, x i * ∑ j ∈ range k, gram m Y i j * x j
  · simp only [gram_eq, sq, mul_sum, sum_mul, sum_comm (s := range m) (t := range k)]
    --> ⊢ ∑ x_1 ∈ range k, ∑ y ∈ range k, ∑ x_2 ∈ range m, Y y x_2 * x y * (Y x_1 x_2 * x x_1) = ∑ x_1 ∈ range k, ∑ x_2 ∈ range k, ∑ i ∈ range m, x x_1 * (Y x_1 i * Y x_2 i * x x_2)
    congr! 3; /-> a✝² : x✝² ∈ range k;  a✝¹ : x✝¹ ∈ range k;  a✝ : x✝ ∈ range m  ⊢ Y x✝¹ x✝ * x x✝¹ * (Y x✝² x✝ * x x✝²) = x x✝² * (Y x✝² x✝ * Y x✝¹ x✝ * x x✝¹) -/ ring
  --> ⊢ √c ^ 2 * ∑ j ∈ range k, x j ^ 2 = len k x * (c * len k x)
  · rw [sq_sqrt hc, ← len_sq]; /-> ⊢ c * len k x ^ 2 = len k x * (c * len k x) -/ ring

theorem opLe_top : OpLe k m Y (top k m Y) :=
  (((opLe_fro.of_gram fro_nonneg).of_gram (sqrt_nonneg _)).of_gram (sqrt_nonneg _)).of_gram (sqrt_nonneg _)

end Probe
end

section -- Rand.Frob
/-! Upper bounds on a Frobenius norm from approximate images `Y` of `k` random probes. -/

namespace Probe

open Finset Real

variable {k w m n : ℕ} {M : ℕ → ℕ → ℝ} {x y ρ a c : ℝ}

theorem probe_eq (d : Chance.Draw) (j : ℕ) :
    probe d w j = ∑ i ∈ range w, ∑ b ∈ range 60, sg ((Chance.randint d (j * w + i) (2 ^ 60)).testBit b) / 2 := by
  have (r b : ℕ) : sg (r.testBit b) / 2 = (r / 2 ^ b % 2 : ℕ) - 1 / 2 := by
    rcases Nat.mod_two_eq_zero_or_one (r / 2 ^ b) with h | h <;> norm_num [sg, Nat.testBit_eq_decide_div_mod_eq, h]
  simp only [this, probe, coins, Nat.cast_sum, sum_sub_distrib, sum_const, card_range, nsmul_eq_mul]
  --> ⊢ ∑ x ∈ range w, ∑ x_1 ∈ range 60, ↑(Chance.randint d (j * w + x) (2 ^ 60) / 2 ^ x_1 % 2) - 30 * ↑w = ∑ x ∈ range w, ∑ x_1 ∈ range 60, ↑(Chance.randint d (j * w + x) (2 ^ 60) / 2 ^ x_1 % 2) - ↑w * (↑60 * (1 / 2))
  ring

theorem trace_le (hw : 0 < w) (hx : 0 ≤ x) (hM : OpLe m n M a)
    (h : Likely fun d => fro k m (shot d w n M) ^ 2 ≤ c) :
    15 * w * k * fro m n M ^ 2 * log (1 + x) ≤ x * c + 41.45 * (15 * w + x / 2) * a ^ 2 := by
  obtain rfl | ha := eq_or_ne a 0
  --> hM : OpLe m n M 0
  --> ⊢ 15 * ↑w * ↑k * fro m n M ^ 2 * log (1 + x) ≤ x * c + 41.45 * (15 * ↑w + x / 2) * 0 ^ 2
  · obtain ⟨d, hd⟩ := h.exists
    --> d : Chance.Draw;  hd : fro k m (shot d w n M) ^ 2 ≤ c
    have : fro m n M ^ 2 ≤ 0 := by
      rw [fro_sq, sum_comm]; /-> ⊢ ∑ y ∈ range n, ∑ x ∈ range m, M x y ^ 2 ≤ 0 -/ exact sum_nonpos fun j hj => by simpa using hM.col (mem_range.1 hj)
    simpa [this.antisymm (sq_nonneg _)] using mul_nonneg hx ((sq_nonneg _).trans hd)
  --> ha : a ≠ 0
  let v (i : ((Fin k × Fin n) × Fin w) × Fin 60) (r : Fin m × Fin k) : ℝ :=
    if r.2 = i.1.1.1 then M r.1 i.1.1.2 / 2 else 0
  have dot (i y) : v i ⬝ᵥ y = (∑ r : Fin m, M r i.1.1.2 * y (r, i.1.1.1)) / 2 := by
    simp [v, dotProduct, Fintype.sum_prod_type, sum_div, div_mul_eq_mul_div]
  have self (i) : v i ⬝ᵥ v i = (∑ r ∈ range m, M r i.1.1.2 ^ 2) / 4 := by
    simp only [dot, sum_range, sum_div, v, if_true]; congr! 1; /-> x✝ : Fin m;  a✝ : x✝ ∈ univ  ⊢ M ↑x✝ ↑i.1.1.2 * (M ↑x✝ ↑i.1.1.2 / 2) / 2 = M ↑x✝ ↑i.1.1.2 ^ 2 / 4 -/ ring
  have tr : ∑ i, v i ⬝ᵥ v i = 15 * w * k * fro m n M ^ 2 := by
    rw [fro_sq, sum_comm, sum_range]
    --> ⊢ ∑ i, v i ⬝ᵥ v i = 15 * ↑w * ↑k * ∑ i, ∑ x ∈ range m, M x ↑i ^ 2
    simp [self, Fintype.sum_prod_type, ← mul_sum, ← sum_div]; /-> ⊢ 60 * (↑w * (↑k * ∑ x, ∑ x_1 ∈ range m, M x_1 ↑x ^ 2)) / 4 = 15 * ↑w * ↑k * ∑ x, ∑ x_1 ∈ range m, M x_1 ↑x ^ 2 -/ ring
  have he := ((finProdFinEquiv (m := k) (n := n)).prodCongr (.refl (Fin w)) |>.trans finProdFinEquiv).injective
  --> he : Function.Injective ⇑((finProdFinEquiv.prodCongr (Equiv.refl (Fin w))).trans finProdFinEquiv)
  have hL : 0 < (30 * w + x) * a ^ 2 := by positivity
  have lap := laplace (v := v) (l := 15 * w * a ^ 2) (by positivity) (fun y => ?_) hx hL fun i => ?_
  --> lap : ∑ σ, rexp (((∑ i, v i ⬝ᵥ v i) * log (1 + x) - x * walk v σ ⬝ᵥ walk v σ) / ((30 * ↑w + x) * a ^ 2)) ≤ ↑(Fintype.card (((Fin k × Fin n) × Fin w) × Fin 60 → Bool))
  · have := Likely.markov (c := (15 * w * k * fro m n M ^ 2 * log (1 + x) - x * c) / ((30 * w + x) * a ^ 2))
      (Fin.val_injective.comp he) lap (h.mono fun d hd => ?_)
    --> this : (15 * ↑w * ↑k * fro m n M ^ 2 * log (1 + x) - x * c) / ((30 * ↑w + x) * a ^ 2) ≤ 20.725
    · rw [div_le_iff₀ hL] at this; /-> this : 15 * ↑w * ↑k * fro m n M ^ 2 * log (1 + x) - x * c ≤ 20.725 * ((30 * ↑w + x) * a ^ 2) -/ linarith
    --> d : Chance.Draw;  hd : fro k m (shot d w n M) ^ 2 ≤ c
    --> ⊢ (… - x * c) / ((30 * ↑w + x) * a ^ 2) ≤ ((∑ i, v i ⬝ᵥ v i) * log (1 + x) - x * walk v (digits (Fin.val ∘ ⇑((finProdFinEquiv.prodCongr (Equiv.refl (Fin w))).trans finProdFinEquiv)) 60 d) ⬝ᵥ walk v (digits (Fin.val ∘ ⇑((finProdFinEquiv.prodCongr (Equiv.refl (Fin w))).trans finProdFinEquiv)) 60 d)) / ((30 * ↑w + x) * a ^ 2)
    rw [tr]
    --> ⊢ … ≤ (15 * ↑w * ↑k * fro m n M ^ 2 * log (1 + x) - …) / ((30 * ↑w + x) * a ^ 2)
    gcongr
    --> ⊢ walk v (digits (Fin.val ∘ ⇑((finProdFinEquiv.prodCongr (Equiv.refl (Fin w))).trans finProdFinEquiv)) 60 d) ⬝ᵥ walk v (digits (Fin.val ∘ ⇑((finProdFinEquiv.prodCongr (Equiv.refl (Fin w))).trans finProdFinEquiv)) 60 d) ≤ c
    refine le_of_eq_of_le ?_ hd
    --> ⊢ … = fro k m (shot d w n M) ^ 2
    simp only [fro_sq, dotProduct, Fintype.sum_prod_type_right, sum_range, ← sq]
    --> ⊢ ∑ y, ∑ x, walk v … (x, y) ^ 2 = ∑ i, ∑ i_1, shot d w n M ↑i ↑i_1 ^ 2
    congr! 3 with t _ r
    --> t : Fin k;  a✝¹ : t ∈ univ;  r : Fin m;  a✝ : r ∈ univ  ⊢ walk v … (r, t) = shot d w n M ↑t ↑r
    rw [walk, Finset.sum_apply, Fintype.sum_prod_type, Fintype.sum_prod_type, Fintype.sum_prod_type,
      Fintype.sum_eq_single t fun s hs => by simp [v, hs.symm]]
    --> ⊢ ∑ y, ∑ y_1, ∑ y_2, (sg (digits … 60 d (((t, y), y_1), y_2)) • v (((t, y), y_1), y_2)) (r, t) = shot d w n M ↑t ↑r
    simp only [shot, probe_eq, sum_range, mul_sum]
    --> ⊢ … = ∑ i, ∑ x, ∑ i_1, M ↑r ↑i * (sg ((Chance.randint d ((↑t * n + ↑i) * w + ↑x) (2 ^ 60)).testBit ↑i_1) / 2)
    congr! 3
    --> x✝² : Fin n;  a✝² : x✝² ∈ univ;  x✝¹ : Fin w;  a✝¹ : x✝¹ ∈ univ;  x✝ : Fin 60;  a✝ : x✝ ∈ univ
    --> ⊢ (sg (digits … 60 d (((t, x✝²), x✝¹), x✝)) • v (((t, x✝²), x✝¹), x✝)) (r, t) = M ↑r ↑x✝² * (sg ((Chance.randint d ((↑t * n + ↑x✝²) * w + ↑x✝¹) (2 ^ 60)).testBit ↑x✝) / 2)
    simp [v, digits]; /-> ⊢ sg ((Chance.randint d (↑x✝¹ + w * (↑x✝² + n * ↑t)) 1152921504606846976).testBit ↑x✝) * (M ↑r ↑x✝² / 2) = M ↑r ↑x✝² * (sg ((Chance.randint d ((↑t * n + ↑x✝²) * w + ↑x✝¹) 1152921504606846976).testBit ↑x✝) / 2) -/ ring_nf
  --> y : Fin m × Fin k → ℝ  ⊢ ∑ i, (v i ⬝ᵥ y) ^ 2 ≤ 15 * ↑w * a ^ 2 * y ⬝ᵥ y
  · have (t : Fin k) := hM.transpose fun r => if h : r < m then y (⟨r, h⟩, t) else 0
    --> this : ∀ (t : Fin k), ∑ i ∈ range n, (∑ j ∈ range m, (fun j i => M i j) i j * if h : j < m then y (⟨j, h⟩, t) else 0) ^ 2 ≤ a ^ 2 * ∑ j ∈ range m, (if h : j < m then y (⟨j, h⟩, t) else 0) ^ 2
    simp only [sum_range, Fin.is_lt, dite_true] at this
    --> this : ∀ (t : Fin k), ∑ i, (∑ x, M ↑x ↑i * y (⟨↑x, ⋯⟩, t)) ^ 2 ≤ a ^ 2 * ∑ x, y (⟨↑x, ⋯⟩, t) ^ 2
    have := mul_le_mul_of_nonneg_left (sum_le_sum (s := univ) fun t _ => this t) (by positivity : (0 : ℝ) ≤ 15 * w)
    --> this : 15 * ↑w * ∑ i, ∑ i_1, (∑ x, M ↑x ↑i_1 * y (⟨↑x, ⋯⟩, i)) ^ 2 ≤ 15 * ↑w * ∑ i, a ^ 2 * ∑ x, y (⟨↑x, ⋯⟩, i) ^ 2
    refine le_of_eq_of_le ?_ (this.trans_eq ?_)
    --> ⊢ ∑ i, (v i ⬝ᵥ y) ^ 2 = 15 * ↑w * ∑ i, ∑ i_1, (∑ x, M ↑x ↑i_1 * y (⟨↑x, ⋯⟩, i)) ^ 2
    · simp [dot, Fintype.sum_prod_type, ← mul_sum, ← sum_div, div_pow]; /-> ⊢ 60 * (↑w * ∑ x, ∑ x_1, (∑ x_2, M ↑x_2 ↑x_1 * y (x_2, x)) ^ 2) / 2 ^ 2 = 15 * ↑w * ∑ x, ∑ x_1, (∑ x_2, M ↑x_2 ↑x_1 * y (x_2, x)) ^ 2 -/ ring
    --> ⊢ 15 * ↑w * ∑ i, a ^ 2 * ∑ x, y (⟨↑x, ⋯⟩, i) ^ 2 = 15 * ↑w * a ^ 2 * y ⬝ᵥ y
    · simp only [dotProduct, Fintype.sum_prod_type_right, ← mul_sum, ← sq]; /-> ⊢ 15 * ↑w * (a ^ 2 * ∑ i, ∑ x, y (⟨↑x, ⋯⟩, i) ^ 2) = 15 * ↑w * a ^ 2 * ∑ y_1, ∑ x, y (x, y_1) ^ 2 -/ ring
  --> i : ((Fin k × Fin n) × Fin w) × Fin 60
  --> ⊢ 2 * (15 * ↑w * a ^ 2) + 4 * x * v i ⬝ᵥ v i ≤ (30 * ↑w + x) * a ^ 2
  · grw [self, hM.col i.1.1.2.2]; /-> ⊢ 2 * (15 * ↑w * a ^ 2) + 4 * x * (a ^ 2 / 4) ≤ (30 * ↑w + x) * a ^ 2 -/ linarith

theorem pos_of_gain (hg : 0 < gain k w x) : 0 < w :=
  Nat.pos_of_ne_zero fun h => by norm_num [gain, h] at hg

theorem gain_fro_le (hx : 0 < x) (hg : 0 < gain k w x) (h : Likely fun d => fro k m (shot d w n M) ^ 2 ≤ c) :
    gain k w x * fro m n M ^ 2 ≤ c := by
  have := trace_le (pos_of_gain hg) hx.le opLe_fro h
  --> this : 15 * ↑w * ↑k * fro m n M ^ 2 * log (1 + x) ≤ x * c + 41.45 * (15 * ↑w + x / 2) * fro m n M ^ 2
  rw [gain, div_sub' hx.ne', div_mul_eq_mul_div, div_le_iff₀ hx]
  --> ⊢ (15 * ↑w * (↑k * log (1 + x) - 41.45) - x * 20.725) * fro m n M ^ 2 ≤ c * x
  linarith

theorem gain_len_le {u : ℕ → ℝ} (hx : 0 < x) (hg : 0 < gain k w x)
    (h : Likely fun d => ∑ t ∈ range k, (∑ j ∈ range n, u j * probe d w (t * n + j)) ^ 2 ≤ c) :
    gain k w x * ∑ j ∈ range n, u j ^ 2 ≤ c := by
  simpa [fro_sq] using gain_fro_le (m := 1) (n := n) (M := fun _ => u) hx hg (by simpa [fro_sq, shot] using h)

theorem opLe_crude (hx : 0 < x) (hg : 0 < gain k w x) (h : Likely fun d => OpLe k m (shot d w n M) c) :
    OpLe m n M (c / √(gain k w x)) := by
  refine OpLe.transpose (M := fun j i => M i j) fun y => ?_
  --> y : ℕ → ℝ
  --> ⊢ ∑ i ∈ range n, (∑ j ∈ range m, (fun j i => M i j) i j * y j) ^ 2 ≤ (c / √(gain k w x)) ^ 2 * ∑ j ∈ range m, y j ^ 2
  rw [div_pow, sq_sqrt hg.le, div_mul_eq_mul_div, le_div_iff₀' hg]
  --> ⊢ gain k w x * ∑ i ∈ range n, (∑ j ∈ range m, (fun j i => M i j) i j * y j) ^ 2 ≤ c ^ 2 * ∑ j ∈ range m, y j ^ 2
  refine gain_len_le hx hg (h.mono fun d hd => ?_)
  --> d : Chance.Draw;  hd : OpLe k m (shot d w n M) c
  --> ⊢ ∑ t ∈ range k, (∑ j ∈ range n, (∑ j_1 ∈ range m, (fun j i => M i j) j j_1 * y j_1) * probe d w (t * n + j)) ^ 2 ≤ c ^ 2 * ∑ j ∈ range m, y j ^ 2
  convert hd y using 3
  --> a✝ : x✝ ∈ range k
  --> ⊢ ∑ j ∈ range n, … * probe d w (x✝ * n + j) = ∑ j ∈ range m, shot d w n M x✝ j * y j
  simp only [shot, sum_mul]
  --> ⊢ ∑ x ∈ range n, ∑ i ∈ range m, M i x * y i * probe d w (x✝ * n + x) = ∑ j ∈ range m, ∑ i ∈ range n, M j i * probe d w (x✝ * n + i) * y j
  rw [sum_comm]
  --> ⊢ ∑ y_1 ∈ range m, ∑ x ∈ range n, M y_1 x * y y_1 * probe d w (x✝ * n + x) = …
  congr! 2; /-> a✝² : x✝² ∈ range k;  a✝¹ : x✝¹ ∈ range m;  a✝ : x✝ ∈ range n  ⊢ M x✝¹ x✝ * y x✝¹ * probe d w (x✝² * n + x✝) = M x✝¹ x✝ * probe d w (x✝² * n + x✝) * y x✝¹ -/ ring

theorem fro_near {Y : ℕ → ℕ → ℝ} {e : ℝ} (h : fro k m (M - Y) ≤ e) : fro k m M ≤ fro k m Y + e := by
  grw [← h, ← fro_add, add_sub_cancel]

theorem fro_le_crude (hx : 0 < x) (hg : 0 < gain k w x)
    (h : Likely fun d => ∃ Y e, fro k m (shot d w n M - Y) ≤ e ∧ (fro k m Y + e) / √(gain k w x) ≤ c) :
    fro m n M ≤ c := by
  have s := sqrt_pos.2 hg
  --> s : 0 < √(gain k w x)
  replace h : Likely fun d => fro k m (shot d w n M) ≤ √(gain k w x) * c :=
    h.mono fun d ⟨Y, e, h1, h2⟩ => (fro_near h1).trans ((div_le_iff₀' s).1 h2)
  obtain ⟨d, hd⟩ := h.exists
  --> d : Chance.Draw;  hd : fro k m (shot d w n M) ≤ √(gain k w x) * c
  have := gain_fro_le hx hg (h.mono fun d hd => pow_le_pow_left₀ fro_nonneg hd 2)
  --> this : gain k w x * fro m n M ^ 2 ≤ (√(gain k w x) * c) ^ 2
  rw [mul_pow, sq_sqrt hg.le] at this
  --> this : gain k w x * fro m n M ^ 2 ≤ gain k w x * c ^ 2
  exact le_of_sq_le_sq (le_of_mul_le_mul_left this hg) (nonneg_of_mul_nonneg_right (fro_nonneg.trans hd) s)

theorem fro_le_sharp (hx : 0 < x) (hy : 0 < y) (hρ : 0 < ρ) (hg : 0 < gain k w x)
    (h : Likely fun d => ∃ Y e, fro k m (shot d w n M - Y) ≤ e ∧ stat k m Y e ρ / √(sharp k w x y ρ) ≤ c) :
    fro m n M ≤ c := by
  have hw := pos_of_gain hg
  --> hw : 0 < w
  have hk : 0 < k := Nat.pos_of_ne_zero fun h => by
    --> h : k = 0  ⊢ False
    rw [gain, h, sub_pos, lt_div_iff₀ hx, Nat.cast_zero] at hg
    --> hg : 20.725 * x < 15 * ↑w * (0 * log (1 + x) - 41.45)
    linarith [w.cast_nonneg (α := ℝ)]
  have hl : 0 < log (1 + y) := log_pos (by linarith)
  have hs : 0 < sharp k w x y ρ := by unfold sharp; /-> ⊢ 0 < 15 * ↑w * ↑k * log (1 + y) / (y + 41.45 * (15 * ↑w + y / 2) / (ρ ^ 2 * gain k w x)) -/ positivity
  have s := sqrt_pos.2 hs
  --> s : 0 < √(sharp k w x y ρ)
  simp only [div_le_iff₀' s, stat, max_le_iff, ← le_div_iff₀' hρ] at h
  --> h : Likely fun d => ∃ Y e, fro k m (shot d w n M - Y) ≤ e ∧ fro k m Y + e ≤ √(sharp k w x y ρ) * c ∧ top k m Y + e ≤ √(sharp k w x y ρ) * c / ρ
  have op := opLe_crude hx hg (h.mono fun d ⟨Y, e, h1, _, h2⟩ =>
    (opLe_top.near (sqrt_nonneg _) h1).mono (add_nonneg (sqrt_nonneg _) (fro_nonneg.trans h1)) h2)
  --> op : OpLe m n M (√(sharp k w x y ρ) * c / ρ / √(gain k w x))
  replace h := h.mono fun d ⟨Y, e, h1, h2, _⟩ => (fro_near h1).trans h2
  --> h : Likely fun d => fro k m (shot d w n M) ≤ √(sharp k w x y ρ) * c
  obtain ⟨d, hd⟩ := h.exists
  --> d : Chance.Draw;  hd : fro k m (shot d w n M) ≤ √(sharp k w x y ρ) * c
  have := trace_le hw hy.le op (h.mono fun d hd => pow_le_pow_left₀ fro_nonneg hd 2)
  --> this : 15 * ↑w * ↑k * fro m n M ^ 2 * log (1 + y) ≤ y * (√(sharp k w x y ρ) * c) ^ 2 + 41.45 * (15 * ↑w + y / 2) * (√(sharp k w x y ρ) * c / ρ / √(gain k w x)) ^ 2
  refine le_of_sq_le_sq (le_of_mul_le_mul_left (le_of_mul_le_mul_right (this.trans_eq ?_) hl) (by positivity))
    (nonneg_of_mul_nonneg_right (fro_nonneg.trans hd) s)
  --> ⊢ y * (√(sharp k w x y ρ) * c) ^ 2 + 41.45 * (15 * ↑w + y / 2) * (√(sharp k w x y ρ) * c / ρ / √(gain k w x)) ^ 2 = 15 * ↑w * ↑k * c ^ 2 * log (1 + y)
  rw [div_pow, div_pow, mul_pow, sq_sqrt hs.le, sq_sqrt hg.le, sharp]
  --> ⊢ y * (15 * ↑w * ↑k * log (1 + y) / (y + 41.45 * (15 * ↑w + y / 2) / (ρ ^ 2 * gain k w x)) * c ^ 2) + 41.45 * (15 * ↑w + y / 2) * (15 * ↑w * ↑k * log (1 + y) / (y + 41.45 * (15 * ↑w + y / 2) / (ρ ^ 2 * gain k w x)) * c ^ 2 / ρ ^ 2 / gain k w x) = 15 * ↑w * ↑k * c ^ 2 * log (1 + y)
  field_simp

end Probe
end

section -- Rand.Grow
/-! If a matrix has norm above `O`, then a rounded Chebyshev iteration from a random vector grows. -/

namespace Probe

open Finset Real

variable {k w m n N : ℕ} {T x y : ℕ → ℕ → ℝ} {D σ v : ℕ → ℝ} {O κ γ least A ξ l δ : ℝ}

/-- `v` is a generalised eigenvector that shows that the norm of `T` is at least `O`. -/
structure Unstable (m n : ℕ) (T : ℕ → ℕ → ℝ) (D : ℕ → ℝ) (O l : ℝ) (v : ℕ → ℝ) : Prop where
  nonneg : 0 ≤ l
  unit : ∑ j ∈ range n, D j * v j ^ 2 = 1
  eigen : ∀ j < n, ∑ i ∈ range m, T i j * ∑ k ∈ range n, T i k * v k = O * (O + l * D j) * v j

open Matrix in
theorem exists_unstable (hO : 0 < O) (hD : ∀ j < n, 0 < D j) (h : ¬OpLe m n T O) :
    ∃ l v, Unstable m n T D O l v := by
  obtain ⟨s, s0, hs⟩ : ∃ s : Fin n → ℝ, (∀ j, s j ≠ 0) ∧ ∀ j : Fin n, D j = s j ^ 2 :=
    ⟨fun j => √(D j), fun j => (sqrt_pos.2 (hD j j.2)).ne', fun j => (sq_sqrt (hD j j.2).le).symm⟩
  let K : Matrix (Fin m) (Fin n) ℝ := .of fun i j => T i j / s j
  have H : (Kᵀ * K - diagonal fun j => (O / s j) ^ 2).IsHermitian :=
    (isHermitian_conjTranspose_mul_self K).sub (isHermitian_diagonal _)
  obtain ⟨e, he⟩ : ∃ e, H.neg.eigenvalues e < 0 := by
    contrapose! h
    --> h : ∀ (e : Fin n), 0 ≤ ⋯.eigenvalues e  ⊢ OpLe m n T O
    intro x
    --> x : ℕ → ℝ  ⊢ ∑ i ∈ range m, (∑ j ∈ range n, T i j * x j) ^ 2 ≤ O ^ 2 * ∑ j ∈ range n, x j ^ 2
    have := (H.neg.posSemidef_iff_eigenvalues_nonneg.2 h).dotProduct_mulVec_nonneg fun j => s j * x j
    --> this : 0 ≤ (star fun j => s j * x ↑j) ⬝ᵥ -(Kᵀ * K - diagonal fun j => (O / s j) ^ 2) *ᵥ fun j => s j * x ↑j
    rw [neg_sub, sub_mulVec, dotProduct_sub, sub_nonneg, ← mulVec_mulVec, dotProduct_mulVec, vecMul_transpose,
      star_trivial] at this
    --> this : ((K *ᵥ fun j => s j * x ↑j) ⬝ᵥ K *ᵥ fun j => s j * x ↑j) ≤ (fun j => s j * x ↑j) ⬝ᵥ (diagonal fun j => (O / s j) ^ 2) *ᵥ fun j => s j * x ↑j
    simp only [dotProduct, mulVec_diagonal] at this
    --> this : ∑ i, (K *ᵥ fun j => s j * x ↑j) i * (K *ᵥ fun j => s j * x ↑j) i ≤ ∑ x_1, s x_1 * x ↑x_1 * ((O / s x_1) ^ 2 * (s x_1 * x ↑x_1))
    simp only [sum_range, Finset.mul_sum]
    --> ⊢ ∑ i, (∑ i_1, T ↑i ↑i_1 * x ↑i_1) ^ 2 ≤ ∑ i, O ^ 2 * x ↑i ^ 2
    refine le_of_eq_of_le ?_ (this.trans_eq (sum_congr rfl fun j _ => by field_simp [s0 j]))
    --> ⊢ ∑ i, (∑ i_1, T ↑i ↑i_1 * x ↑i_1) ^ 2 = ∑ i, (K *ᵥ fun j => s j * x ↑j) i * (K *ᵥ fun j => s j * x ↑j) i
    simp [K, mulVec, dotProduct, ← mul_assoc, s0, sq]
  refine ⟨-H.neg.eigenvalues e / O, fun j => if h : j < n then H.neg.eigenvectorBasis e ⟨j, h⟩ / s ⟨j, h⟩ else 0,
    div_nonneg (by linarith) hO.le, ?_, fun j hj => ?_⟩
  --> ⊢ ∑ j ∈ range n, D j * (if h : j < n then (⋯.eigenvectorBasis e).ofLp ⟨j, h⟩ / s ⟨j, h⟩ else 0) ^ 2 = 1
  · simp [sum_range, hs, ← mul_pow, mul_div_cancel₀, s0, ← EuclideanSpace.real_norm_sq_eq]
  --> j : ℕ;  hj : j < n
  --> ⊢ (∑ i ∈ range m, T i j * ∑ k ∈ range n, T i k * if h : k < n then (⋯.eigenvectorBasis e).ofLp ⟨k, h⟩ / s ⟨k, h⟩ else 0) = O * (O + -⋯.eigenvalues e / O * D j) * if h : j < n then (⋯.eigenvectorBasis e).ofLp ⟨j, h⟩ / s ⟨j, h⟩ else 0
  · lift j to Fin n using hj
    --> j : Fin n
    --> ⊢ (∑ i ∈ range m, T i ↑j * …) = O * (O + -⋯.eigenvalues e / O * D ↑j) * if h : ↑j < n then (⋯.eigenvectorBasis e).ofLp ⟨↑j, h⟩ / s ⟨↑j, h⟩ else 0
    have := congrFun (H.neg.mulVec_eigenvectorBasis e) j
    --> this : (-(Kᵀ * K - diagonal fun j => (O / s j) ^ 2) *ᵥ (⋯.eigenvectorBasis e).ofLp) j = (⋯.eigenvalues e • (⋯.eigenvectorBasis e).ofLp) j
    generalize (H.neg.eigenvectorBasis e).ofLp = u, H.neg.eigenvalues e = l at *
    --> u : (i : Fin n) → (fun x => ℝ) i;  l : ℝ;  he : l < 0
    --> this : (-(Kᵀ * K - diagonal fun j => (O / s j) ^ 2) *ᵥ u) j = (l • u) j
    --> ⊢ (∑ i ∈ range m, T i ↑j * ∑ k ∈ range n, T i k * if h : k < n then u ⟨k, h⟩ / s ⟨k, h⟩ else 0) = O * (O + -l / O * D ↑j) * if h : ↑j < n then u ⟨↑j, h⟩ / s ⟨↑j, h⟩ else 0
    simp only [neg_sub, sub_mulVec, ← mulVec_mulVec, Pi.sub_apply, mulVec_diagonal] at this
    --> this : (O / s j) ^ 2 * u j - (Kᵀ *ᵥ K *ᵥ u) j = (l • u) j
    simp only [mulVec, dotProduct, K, transpose_apply, of_apply, div_mul_eq_mul_div, ← sum_div, Pi.smul_apply,
      smul_eq_mul] at this
    --> this : (O / s j) ^ 2 * u j - (∑ i, T ↑i ↑j * ∑ i_1, T ↑i ↑i_1 * u i_1 / s i_1) / s j = l * u j
    simp only [sum_range, Fin.is_lt, dite_true, Fin.eta, ← mul_div_assoc]
    --> ⊢ ∑ i, T ↑i ↑j * ∑ x, T ↑i ↑x * u x / s x = O * (O + -l / O * D ↑j) * u j / s j
    have := s0 j
    --> this : s j ≠ 0
    grind

theorem Unstable.pair (h : Unstable m n T D O l v) (x : ℕ → ℝ) :
    ∑ i ∈ range m, (∑ j ∈ range n, T i j * x j) * ∑ j ∈ range n, T i j * v j
      = O * (O * ∑ j ∈ range n, v j * x j + l * ∑ j ∈ range n, D j * v j * x j) := by
  simp only [sum_mul]
  --> ⊢ ∑ x_1 ∈ range m, ∑ i ∈ range n, T x_1 i * x i * ∑ j ∈ range n, T x_1 j * v j = …
  rw [sum_comm, mul_sum, mul_sum, ← sum_add_distrib, mul_sum]
  --> ⊢ ∑ y ∈ range n, ∑ x_1 ∈ range m, T x_1 y * x y * ∑ j ∈ range n, T x_1 j * v j = ∑ i ∈ range n, O * (O * (v i * x i) + l * (D i * v i * x i))
  refine sum_congr rfl fun j hj => ?_
  --> j : ℕ;  hj : j ∈ range n
  --> ⊢ ∑ x_1 ∈ range m, T x_1 j * x j * ∑ j ∈ range n, T x_1 j * v j = O * (O * (v j * x j) + l * (D j * v j * x j))
  simp only [mul_right_comm _ (x j), ← sum_mul, h.eigen j (mem_range.1 hj)]
  --> ⊢ O * (O + l * D j) * v j * x j = O * (O * (v j * x j) + l * (D j * v j * x j))
  ring

theorem Unstable.small (h : Unstable m n T D O l v) (hO : 0 < O) (hl : 0 < least) (hD : ∀ j < n, least ≤ D j) :
    least * ∑ j ∈ range n, v j ^ 2 ≤ 1 ^ 2 ∧
      least * ∑ i ∈ range m, (∑ j ∈ range n, T i j * v j) ^ 2 ≤ (O + l * least) ^ 2 := by
  have a : least * ∑ j ∈ range n, v j ^ 2 ≤ 1 ^ 2 := by
    rw [one_pow, ← h.unit, mul_sum]; gcongr with j hj; /-> j : ℕ;  hj : j ∈ range n  ⊢ least ≤ D j -/ exact hD j (mem_range.1 hj)
  have b := h.pair v
  --> b : ∑ i ∈ range m, (∑ j ∈ range n, T i j * v j) * ∑ j ∈ range n, T i j * v j = O * (O * ∑ j ∈ range n, v j * v j + l * ∑ j ∈ range n, D j * v j * v j)
  simp only [mul_assoc, ← sq, h.unit] at b
  --> b : ∑ x ∈ range m, (∑ j ∈ range n, T x j * v j) ^ 2 = O * (O * ∑ x ∈ range n, v x ^ 2 + l * 1)
  have := h.nonneg
  --> this : 0 ≤ l
  exact ⟨a, by
    --> ⊢ least * ∑ i ∈ range m, (∑ j ∈ range n, T i j * v j) ^ 2 ≤ (O + l * least) ^ 2
    rw [b]
    --> ⊢ least * (O * (O * ∑ x ∈ range n, v x ^ 2 + l * 1)) ≤ (O + l * least) ^ 2
    linarith [mul_le_mul_of_nonneg_left a (sq_nonneg O), show 0 ≤ l * least * (O + l * least) by positivity]⟩

theorem abs_dot_le {e : ℕ → ℝ} (hO : 0 < O) (hl : 0 < least) (hδ : 0 ≤ δ)
    (hv : least * ∑ j ∈ range n, v j ^ 2 ≤ δ ^ 2) (he : ∀ j < n, |e j| ≤ O) :
    |∑ j ∈ range n, e j * v j| ≤ O * (√(n / least) * δ) := by
  refine abs_le_of_sq_le_sq ?_ (by positivity)
  --> ⊢ (∑ j ∈ range n, e j * v j) ^ 2 ≤ (O * (√(↑n / least) * δ)) ^ 2
  grw [sum_mul_sq_le_sq_mul_sq, (le_div_iff₀' hl).2 hv, mul_pow, mul_pow, sq_sqrt (by positivity),
    sum_le_sum fun j hj => sq_le_sq.2 ((he j (mem_range.1 hj)).trans (le_abs_self O))]
  --> ⊢ (∑ i ∈ range n, O ^ 2) * (δ ^ 2 / least) ≤ O ^ 2 * (↑n / least * δ ^ 2)
  exact le_of_eq (by simp; /-> ⊢ ↑n * O ^ 2 * (δ ^ 2 / least) = O ^ 2 * (↑n / least * δ ^ 2) -/ ring)

/-- The iteration, with rounding errors. -/
structure Chain (m n N : ℕ) (T : ℕ → ℕ → ℝ) (D : ℕ → ℝ) (O κ : ℝ) (x y : ℕ → ℕ → ℝ) : Prop where
  odd : ∀ t < N, ∀ i < m, |O * y t i - ∑ j ∈ range n, T i j * x t j| ≤ O
  even : ∀ t < N, ∀ j < n, |D j * (x (t + 1) j + x (if t = 0 then 1 else t - 1) j - κ * x t j)
    + O * x t j - ∑ i ∈ range m, T i j * y t i| ≤ O

noncomputable def noise (m n O κ least : ℝ) : ℝ := (√(m / least) + √(n / least)) * (O / (κ - 2) + least)

theorem Chain.step (ch : Chain m n N T D O κ x y) (h : Unstable m n T D O l v) (hO : 0 < O) (hκ : 2 < κ)
    (hl : 0 < least) (hD : ∀ j < n, least ≤ D j) {ω : ℕ → ℝ} (hω : ∀ t, ω t = ∑ j ∈ range n, D j * v j * x t j) :
    ∀ t < N, |ω (t + 1) + ω (if t = 0 then 1 else t - 1) - (κ + l) * ω t| ≤ (κ + l - 2) * noise m n O κ least := by
  intro t ht
  --> t : ℕ;  ht : t < N
  have l0 := h.nonneg
  --> l0 : 0 ≤ l
  have h1 := abs_dot_le hO hl (by positivity) (h.small hO hl hD).2 (ch.odd t ht)
  --> h1 : |∑ j ∈ range m, (O * y t j - ∑ j_1 ∈ range n, T j j_1 * x t j_1) * ∑ j_1 ∈ range n, T j j_1 * v j_1| ≤ O * (√(↑m / least) * (O + l * least))
  have h2 := abs_dot_le hO hl (by positivity) (h.small hO hl hD).1 (ch.even t ht)
  --> h2 : |∑ j ∈ range n, (D j * (x (t + 1) j + x (if t = 0 then 1 else t - 1) j - κ * x t j) + O * x t j - ∑ i ∈ range m, T i j * y t i) * v j| ≤ O * (√(↑n / least) * 1)
  simp only [sub_mul, sum_sub_distrib, h.pair, mul_assoc O, ← mul_sum _ _ O] at h1
  --> h1 : |O * ∑ i ∈ range m, y t i * ∑ j ∈ range n, T i j * v j - O * (O * ∑ j ∈ range n, v j * x t j + l * ∑ j ∈ range n, D j * v j * x t j)| ≤ …
  rw [← mul_sub, abs_mul, abs_of_pos hO, mul_le_mul_iff_right₀ hO] at h1
  --> h1 : |… - …| ≤ √(↑m / least) * (O + l * least)
  refine le_of_eq_of_le (congrArg _ ?_) ((abs_add_le _ _).trans ((add_le_add h1 h2).trans ?_))
  --> ⊢ … = ∑ i ∈ range m, y t i * ∑ j ∈ range n, T i j * v j - (O * ∑ j ∈ range n, v j * x t j + l * ∑ j ∈ range n, D j * v j * x t j) + ∑ j ∈ range n, (D j * (x (t + 1) j + x (if t = 0 then 1 else t - 1) j - κ * x t j) + O * x t j - ∑ i ∈ range m, T i j * y t i) * v j
  · simp only [hω, mul_sum, sum_comm (s := range m) (t := range n)]
    --> ⊢ ∑ j ∈ range n, D j * v j * x (t + 1) j + ∑ j ∈ range n, D j * v j * x (if t = 0 then 1 else t - 1) j - ∑ i ∈ range n, (κ + l) * (D i * v i * x t i) = ∑ y_1 ∈ range n, ∑ x ∈ range m, y t x * (T x y_1 * v y_1) - (∑ i ∈ range n, O * (v i * x t i) + ∑ i ∈ range n, l * (D i * v i * x t i)) + …
    simp only [← sum_add_distrib, ← sum_sub_distrib]
    --> ⊢ ∑ x_1 ∈ range n, (D x_1 * v x_1 * x (t + 1) x_1 + D x_1 * v x_1 * x (if t = 0 then 1 else t - 1) x_1 - (κ + l) * (D x_1 * v x_1 * x t x_1)) = ∑ x_1 ∈ range n, (∑ x ∈ range m, y t x * (T x x_1 * v x_1) - (O * (v x_1 * x t x_1) + l * (D x_1 * v x_1 * x t x_1)) + (D x_1 * (x (t + 1) x_1 + x (if t = 0 then 1 else t - 1) x_1 - κ * x t x_1) + O * x t x_1 - ∑ i ∈ range m, T i x_1 * y t i) * v x_1)
    refine sum_congr rfl fun j _ => ?_
    --> j : ℕ;  x✝ : j ∈ range n
    --> ⊢ D j * v j * x (t + 1) j + D j * v j * x (if t = 0 then 1 else t - 1) j - (κ + l) * (D j * v j * x t j) = ∑ x ∈ range m, y t x * (T x j * v j) - (O * (v j * x t j) + l * (D j * v j * x t j)) + (D j * (x (t + 1) j + x (if t = 0 then 1 else t - 1) j - κ * x t j) + O * x t j - ∑ i ∈ range m, T i j * y t i) * v j
    simp only [← mul_assoc, mul_comm (y t _)]
    --> ⊢ … - (κ + l) * D j * v j * x t j = ∑ x ∈ range m, T x j * v j * y t x - (O * v j * x t j + l * D j * v j * x t j) + …
    simp only [mul_right_comm _ (v j), ← sum_mul]
    --> ⊢ D j * x (t + 1) j * v j + D j * x (if t = 0 then 1 else t - 1) j * v j - (κ + l) * D j * x t j * v j = (∑ i ∈ range m, T i j * y t i) * v j - (O * x t j * v j + l * D j * x t j * v j) + …
    ring
  --> ⊢ √(↑m / least) * (O + l * least) + O * (√(↑n / least) * 1) ≤ (κ + l - 2) * noise (↑m) (↑n) O κ least
  · obtain ⟨c, c0, rfl⟩ := exists_pos_add_of_lt' hκ
    --> c : ℝ;  c0 : 0 < c;  ch : Chain m n N T D O (2 + c) x y;  hκ : 2 < 2 + c
    --> h2 : |∑ j ∈ range n, (D j * (… - (2 + c) * x t j) + O * x t j - ∑ i ∈ range m, T i j * y t i) * v j| ≤ O * (√(↑n / least) * 1)
    --> ⊢ √(↑m / least) * (O + l * least) + O * (√(↑n / least) * 1) ≤ (2 + c + l - 2) * noise (↑m) (↑n) O (2 + c) least
    obtain ⟨P, P0, rfl⟩ : ∃ P, 0 < P ∧ O = P * c := ⟨O / c, by positivity, by field_simp⟩
    --> ⊢ √(↑m / least) * (P * c + l * least) + P * c * (√(↑n / least) * 1) ≤ (2 + c + l - 2) * noise (↑m) (↑n) (P * c) (2 + c) least
    rw [noise, add_sub_cancel_left, mul_div_cancel_right₀ _ c0.ne']
    --> ⊢ … ≤ (2 + c + l - 2) * ((√(↑m / least) + √(↑n / least)) * (P + least))
    linarith [show 0 ≤ (√(m / least) + √(n / least)) * (c * least + l * P) + √(n / least) * l * least by positivity]

theorem grows {ω : ℕ → ℝ} (hγ : 1 ≤ γ) (hκ : γ ^ 2 + 1 ≤ γ * κ) (hδ : 0 ≤ δ)
    (h : ∀ t < N, |ω (t + 1) + ω (if t = 0 then 1 else t - 1) - κ * ω t| ≤ (κ - 2) * δ) :
    (|ω 0| - δ) * γ ^ N / 2 ≤ |ω N| := by
  wlog h0 : 0 ≤ ω 0 generalizing ω
  --> this : ∀ {ω : ℕ → ℝ}, (∀ t < N, |ω (t + 1) + ω (if t = 0 then 1 else t - 1) - κ * ω t| ≤ (κ - 2) * δ) → 0 ≤ ω 0 → (|ω 0| - δ) * γ ^ N / 2 ≤ |ω N|
  --> h0 : ¬0 ≤ ω 0
  · simpa using @this (-ω) (fun t ht => by
      --> t : ℕ;  ht : t < N  ⊢ |(-ω) (t + 1) + (-ω) (if t = 0 then 1 else t - 1) - κ * (-ω) t| ≤ (κ - 2) * δ
      rw [← abs_neg]; convert h t ht using 2; simp only [Pi.neg_apply]; ring) (by simp; /-> ⊢ ω 0 ≤ 0 -/ linarith)
  --> h0 : 0 ≤ ω 0
  have γ0 : 0 < γ := by linarith
  rw [abs_of_nonneg h0]
  --> ⊢ (ω 0 - δ) * γ ^ N / 2 ≤ |ω N|
  obtain h0 | h0 := le_total (ω 0 - δ) 0
  --> h0 : ω 0 - δ ≤ 0
  · grw [h0]; /-> ⊢ 0 * γ ^ N / 2 ≤ |ω N| -/ simp
  --> h0 : 0 ≤ ω 0 - δ
  have p (t : ℕ) : 0 ≤ (ω 0 - δ) * γ ^ t := by positivity
  have st (t) (ht : t < N) (hp : 0 ≤ ω t - δ) :
      (γ ^ 2 + 1) * (ω t - δ) ≤ γ * (ω (t + 1) + ω (if t = 0 then 1 else t - 1) - 2 * δ) := by
    grw [hκ]; /-> ⊢ γ * κ * (ω t - δ) ≤ γ * (ω (t + 1) + ω (if t = 0 then 1 else t - 1) - 2 * δ) -/ linarith [mul_le_mul_of_nonneg_left (abs_le.1 (h t ht)).1 γ0.le]
  suffices ∀ t ≤ N, (ω 0 - δ) * γ ^ t / 2 ≤ ω t - δ ∧
      (t < N → (ω 0 - δ) * γ ^ t * (γ ^ 2 - 1) / 2 ≤ γ * (ω (t + 1) - δ) - (ω t - δ)) by
    --> this : ∀ t ≤ N, (ω 0 - δ) * γ ^ t / 2 ≤ ω t - δ ∧ (t < N → (ω 0 - δ) * γ ^ t * (γ ^ 2 - 1) / 2 ≤ γ * (ω (t + 1) - δ) - (ω t - δ))
    linarith [(this N le_rfl).1, le_abs_self (ω N)]
  intro t ht
  --> t : ℕ;  ht : t ≤ N
  induction t with
  --> ht : 0 ≤ N
  --> ⊢ (ω 0 - δ) * γ ^ 0 / 2 ≤ ω 0 - δ ∧ (0 < N → (ω 0 - δ) * γ ^ 0 * (γ ^ 2 - 1) / 2 ≤ γ * (ω (0 + 1) - δ) - (ω 0 - δ))
  | zero => exact ⟨by linarith, fun ht => by have := st 0 ht h0; rw [if_pos rfl] at this; /-> ht : 0 < N;  this : (γ ^ 2 + 1) * (ω 0 - δ) ≤ γ * (ω (0 + 1) + ω 1 - 2 * δ)  ⊢ (ω 0 - δ) * γ ^ 0 * (γ ^ 2 - 1) / 2 ≤ γ * (ω (0 + 1) - δ) - (ω 0 - δ) -/ linarith⟩
  | succ t ih =>
    --> ih : t ≤ N → (ω 0 - δ) * γ ^ t / 2 ≤ ω t - δ ∧ (t < N → (ω 0 - δ) * γ ^ t * (γ ^ 2 - 1) / 2 ≤ γ * (ω (t + 1) - δ) - (ω t - δ))
    --> ht : t + 1 ≤ N
    --> ⊢ (ω 0 - δ) * γ ^ (t + 1) / 2 ≤ ω (t + 1) - δ ∧ (t + 1 < N → (ω 0 - δ) * γ ^ (t + 1) * (γ ^ 2 - 1) / 2 ≤ γ * (ω (t + 1 + 1) - δ) - (ω (t + 1) - δ))
    obtain ⟨a, b⟩ := ih (by omega)
    --> a : (ω 0 - δ) * γ ^ t / 2 ≤ ω t - δ
    --> b : t < N → (ω 0 - δ) * γ ^ t * (γ ^ 2 - 1) / 2 ≤ γ * (ω (t + 1) - δ) - (ω t - δ)
    have c : (ω 0 - δ) * γ ^ (t + 1) / 2 ≤ ω (t + 1) - δ :=
      le_of_mul_le_mul_left (by rw [pow_succ]; linarith [b ht]) γ0
    refine ⟨c, fun ht' => ?_⟩
    --> ht' : t + 1 < N
    --> ⊢ (ω 0 - δ) * γ ^ (t + 1) * (γ ^ 2 - 1) / 2 ≤ γ * (ω (t + 1 + 1) - δ) - (ω (t + 1) - δ)
    have := st _ ht' (by linarith [p (t + 1)])
    --> this : (γ ^ 2 + 1) * (ω (t + 1) - δ) ≤ γ * (ω (t + 1 + 1) + ω (if t + 1 = 0 then 1 else t + 1 - 1) - 2 * δ)
    rw [if_neg t.succ_ne_zero, Nat.add_sub_cancel] at this
    --> this : (γ ^ 2 + 1) * (ω (t + 1) - δ) ≤ γ * (ω (t + 1 + 1) + ω t - 2 * δ)
    rw [pow_succ γ t]
    --> ⊢ (ω 0 - δ) * (γ ^ t * γ) * (γ ^ 2 - 1) / 2 ≤ γ * (ω (t + 1 + 1) - δ) - (ω (t + 1) - δ)
    linarith [mul_le_mul_of_nonneg_left (b ht) γ0.le]

noncomputable def limit (k w N : ℕ) (ξ m n O κ least A : ℝ) : ℝ :=
  (√(0.99 * gain k w ξ * A / k) - noise m n O κ least) * ((κ + √(κ ^ 2 - 4)) / 2) ^ N / 2

theorem opLe_of_chains (hO : 0 < O) (hκ : 2 < κ) (hl : 0 < least) (hD : ∀ j < n, least ≤ D j)
    (hσ : ∀ j < n, A ≤ D j * σ j ^ 2) (hk : 0 < k) (hA : 0 < A) (hξ : 0 < ξ) (hg : 0 < gain k w ξ)
    (h : Likely fun d => ∀ c < k, ∃ x y, Chain m n N T D O κ x y ∧ (∀ j < n, x 0 j = σ j * probe d w (c * n + j)) ∧
      √(∑ j ∈ range n, D j * x N j ^ 2) ≤ limit k w N ξ m n O κ least A) : OpLe m n T O := by
  by_contra H
  --> H : ¬OpLe m n T O  ⊢ False
  have D0 (j hj) := hl.trans_le (hD j hj)
  --> D0 : ∀ j < n, 0 < D j
  obtain ⟨l, v, hv⟩ := exists_unstable hO D0 H
  --> l : ℝ;  v : ℕ → ℝ;  hv : Unstable m n T D O l v
  have := gain_len_le (n := n) (u := fun j => D j * v j * σ j) (c := ∑ c ∈ range k, 0.99 * gain k w ξ * A / k) hξ hg
    (h.mono fun d hd => sum_le_sum fun c hc => ?_)
  --> this : gain k w ξ * ∑ j ∈ range n, (D j * v j * σ j) ^ 2 ≤ ∑ c ∈ range k, 0.99 * gain k w ξ * A / ↑k
  · have a : A * ∑ j ∈ range n, D j * v j ^ 2 ≤ ∑ j ∈ range n, (D j * v j * σ j) ^ 2 := by
      rw [mul_sum]
      --> ⊢ ∑ i ∈ range n, A * (D i * v i ^ 2) ≤ ∑ j ∈ range n, (D j * v j * σ j) ^ 2
      refine sum_le_sum fun j hj => ?_
      --> j : ℕ;  hj : j ∈ range n  ⊢ A * (D j * v j ^ 2) ≤ (D j * v j * σ j) ^ 2
      have := D0 j (mem_range.1 hj)
      --> this : 0 < D j
      grw [hσ j (mem_range.1 hj)]; /-> ⊢ D j * σ j ^ 2 * (D j * v j ^ 2) ≤ (D j * v j * σ j) ^ 2 -/ linarith
    grw [← a, hv.unit, sum_const, card_range, nsmul_eq_mul, mul_div_cancel₀ _ (by positivity)] at this
    --> this : gain k w ξ * (A * 1) ≤ 0.99 * gain k w ξ * A
    linarith [mul_pos hg hA]
  --> d : Chance.Draw
  --> hd : ∀ c < k, ∃ x y, Chain m n N T D O κ x y ∧ (∀ j < n, x 0 j = σ j * probe d w (c * n + j)) ∧ √(∑ j ∈ range n, D j * x N j ^ 2) ≤ limit k w N ξ (↑m) (↑n) O κ least A
  --> c : ℕ;  hc : c ∈ range k
  --> ⊢ (∑ j ∈ range n, D j * v j * σ j * probe d w (c * n + j)) ^ 2 ≤ 0.99 * gain k w ξ * A / ↑k
  obtain ⟨x, y, ch, x0, xN⟩ := hd c (mem_range.1 hc)
  --> x y : ℕ → ℕ → ℝ;  ch : Chain m n N T D O κ x y;  x0 : ∀ j < n, x 0 j = σ j * probe d w (c * n + j)
  --> xN : √(∑ j ∈ range n, D j * x N j ^ 2) ≤ limit k w N ξ (↑m) (↑n) O κ least A
  have γ1 : 1 ≤ (κ + √(κ ^ 2 - 4)) / 2 := by linarith [sqrt_nonneg (κ ^ 2 - 4)]
  have c0 := sub_pos.2 hκ
  --> c0 : 0 < κ - 2
  have g := grows (κ := κ + l) (δ := noise m n O κ least) (ω := fun t => ∑ j ∈ range n, D j * v j * x t j) γ1
    (by linarith [sq_sqrt (show 0 ≤ κ ^ 2 - 4 by nlinarith), mul_nonneg (zero_le_one.trans γ1) hv.nonneg])
    (by unfold noise; positivity) (ch.step hv hO hκ hl hD fun _ => rfl)
  --> g : (|∑ j ∈ range n, D j * v j * x 0 j| - noise (↑m) (↑n) O κ least) * ((κ + √(κ ^ 2 - 4)) / 2) ^ N / 2 ≤ |∑ j ∈ range n, D j * v j * x N j|
  have nn (u : ℕ → ℝ) (j) (hj : j ∈ range n) := mul_nonneg (D0 j (mem_range.1 hj)).le (sq_nonneg (u j))
  --> nn : ∀ (u : ℕ → ℝ), ∀ j ∈ range n, 0 ≤ D j * u j ^ 2
  have cs := sum_sq_le_sum_mul_sum_of_sq_le_mul (r := fun j => D j * v j * x N j) _ (nn v) (nn (x N)) fun j _ => by linarith
  --> cs : (∑ i ∈ range n, D i * v i * x N i) ^ 2 ≤ (∑ i ∈ range n, D i * v i ^ 2) * ∑ i ∈ range n, D i * x N i ^ 2
  rw [hv.unit, one_mul] at cs
  --> cs : (∑ i ∈ range n, D i * v i * x N i) ^ 2 ≤ ∑ i ∈ range n, D i * x N i ^ 2
  have := g.trans ((abs_le_sqrt cs).trans xN)
  --> this : (|∑ j ∈ range n, D j * v j * x 0 j| - noise (↑m) (↑n) O κ least) * ((κ + √(κ ^ 2 - 4)) / 2) ^ N / 2 ≤ limit k w N ξ (↑m) (↑n) O κ least A
  rw [limit, div_le_div_iff_of_pos_right two_pos, mul_le_mul_iff_left₀ (by positivity), sub_le_sub_iff_right,
    le_sqrt (abs_nonneg _) (by positivity), sq_abs] at this
  --> this : (∑ j ∈ range n, D j * v j * x 0 j) ^ 2 ≤ 0.99 * gain k w ξ * A / ↑k
  refine le_of_eq_of_le (congrArg (· ^ 2) (sum_congr rfl fun j hj => ?_)) this
  --> j : ℕ;  hj : j ∈ range n  ⊢ D j * v j * σ j * probe d w (c * n + j) = D j * v j * x 0 j
  rw [x0 j (mem_range.1 hj), ← mul_assoc]

end Probe
end

section -- Ver.Store
/-! How the verifier stores matrices (`tools/gen/ver.py`). Shared definitions (owner: helper3). -/

namespace Ver

open Finset

/-- Matrix `μ` is a sum of planes `p`. A plane is a rectangle of digits, two to a word, row by row from `start μ p`, with
`chunks μ p * chunk` words to a row. Nothing is known about these functions except what is asserted. -/
structure Store where
  chunk : ℕ
  (word planes : ℕ → ℕ)
  (rows chunks start expo : ℕ → ℕ → ℕ)

def lane (w j : ℕ) : ℕ := if j % 2 = 0 then w % 4294967296 else w / 4294967296

/-- `2 ^ (e - 512)` -/
noncomputable def pow2 (e : ℕ) : ℝ := 2 ^ e / 2 ^ 512

namespace Store

variable (S : Store)

/-- `33554432 = 2 ^ 25` stands for zero. -/
def digit (μ p i j : ℕ) : ℕ :=
  if i < S.rows μ p ∧ j / 2 < S.chunks μ p * S.chunk then
    lane (S.word (S.start μ p + i * (S.chunks μ p * S.chunk) + j / 2)) j
  else 33554432

noncomputable def entry (μ i j : ℕ) : ℝ :=
  ∑ p ∈ range (S.planes μ), pow2 (S.expo μ p) * ((S.digit μ p i j : ℝ) - 33554432)

/-- The verifier asserts this of every word. -/
def Small (w : ℕ) : Prop := w % 4294967296 < 67108864 ∧ w / 4294967296 < 67108864

/-- Matrix `μ` is at most `N` by `N`, and its words are small. -/
structure Fits (N μ : ℕ) : Prop where
  rows : ∀ p < S.planes μ, S.rows μ p ≤ N
  cols : ∀ p < S.planes μ, S.chunks μ p * S.chunk * 2 ≤ N
  small : ∀ p < S.planes μ, ∀ k < S.start μ p + S.rows μ p * (S.chunks μ p * S.chunk), Small (S.word k)

theorem Fits.digit_lt {S : Store} {N μ p : ℕ} (h : S.Fits N μ) (hp : p < S.planes μ) (i j : ℕ) :
    S.digit μ p i j < 67108864 := by
  unfold digit
  --> ⊢ (if i < S.rows μ p ∧ j / 2 < S.chunks μ p * S.chunk then lane (S.word (S.start μ p + i * (S.chunks μ p * S.chunk) + j / 2)) j else 33554432) < 67108864
  split_ifs with hij
  --> hij : i < S.rows μ p ∧ j / 2 < S.chunks μ p * S.chunk
  --> ⊢ lane (S.word (S.start μ p + i * (S.chunks μ p * S.chunk) + j / 2)) j < 67108864
  · have := h.small p hp (S.start μ p + i * (S.chunks μ p * S.chunk) + j / 2)
      (by linarith [Nat.mul_le_mul_right (S.chunks μ p * S.chunk) (show i + 1 ≤ _ from hij.1), hij.2])
    --> this : Small (S.word (S.start μ p + i * (S.chunks μ p * S.chunk) + j / 2))
    unfold lane
    --> ⊢ (if j % 2 = 0 then S.word … % 4294967296 else S.word (S.start μ p + i * (S.chunks μ p * S.chunk) + j / 2) / 4294967296) < 67108864
    split_ifs
    --> h✝ : j % 2 = 0  ⊢ S.word (S.start μ p + i * (S.chunks μ p * S.chunk) + j / 2) % 4294967296 < 67108864
    exacts [this.1, this.2]
  --> hij : ¬(i < S.rows μ p ∧ j / 2 < S.chunks μ p * S.chunk)  ⊢ 33554432 < 67108864
  · norm_num

end Store

end Ver
end

section -- Rand.Words
/-! The iteration of `tools/gen/cheb.py` is a `Chain`. A word has two lanes, and a lane is a number plus `2 ^ 28`.
Whatever goes out of range becomes `0`, and the program checks that nothing is `0`. -/

namespace Probe.Cheb

open Finset
open Ver (lane)

def num (x : ℕ) : ℝ := x - 268435456

def pack (lo hi : ℕ) : ℕ := if 0 < lo ∧ lo < 1073741824 ∧ 0 < hi ∧ hi < 1073741824 then lo + 4294967296 * hi else 0

def Holds (x lo hi : ℕ) : Prop := (0 < lo ∧ lo < 1073741824) ∧ (0 < hi ∧ hi < 1073741824) ∧ x = lo + 4294967296 * hi

theorem holds_pack {lo hi : ℕ} (h : 0 < pack lo hi) : Holds (pack lo hi) lo hi := by
  unfold pack Holds at *; /-> h : 0 < if 0 < lo ∧ lo < 1073741824 ∧ 0 < hi ∧ hi < 1073741824 then lo + 4294967296 * hi else 0  ⊢ (0 < lo ∧ lo < 1073741824) ∧ (0 < hi ∧ hi < 1073741824) ∧ (if 0 < lo ∧ lo < 1073741824 ∧ 0 < hi ∧ hi < 1073741824 then lo + 4294967296 * hi else 0) = lo + 4294967296 * hi -/ split_ifs at * <;> omega

theorem Holds.lane {x j : ℕ} {a : ℕ → ℕ} (h : Holds x (a (2 * (j / 2))) (a (2 * (j / 2) + 1))) :
    lane x j = a j ∧ 0 < a j ∧ a j < 1073741824 := by
  unfold Holds Ver.lane at *
  --> h : (0 < a (2 * (j / 2)) ∧ a (2 * (j / 2)) < 1073741824) ∧ (0 < a (2 * (j / 2) + 1) ∧ a (2 * (j / 2) + 1) < 1073741824) ∧ x = a (2 * (j / 2)) + 4294967296 * a (2 * (j / 2) + 1)
  --> ⊢ (if j % 2 = 0 then x % 4294967296 else x / 4294967296) = a j ∧ 0 < a j ∧ a j < 1073741824
  split_ifs
  --> h✝ : j % 2 = 0  ⊢ x % 4294967296 = a j ∧ 0 < a j ∧ a j < 1073741824
  · rw [show 2 * (j / 2) = j by omega] at h; /-> h : (0 < a j ∧ a j < 1073741824) ∧ (0 < a (j + 1) ∧ a (j + 1) < 1073741824) ∧ x = a j + 4294967296 * a (j + 1) -/ omega
  --> h✝ : ¬j % 2 = 0  ⊢ x / 4294967296 = a j ∧ 0 < a j ∧ a j < 1073741824
  · rw [show 2 * (j / 2) + 1 = j by omega] at h; /-> h : … ∧ (0 < a j ∧ a j < 1073741824) ∧ x = a (2 * (j / 2)) + 4294967296 * a j -/ omega

theorem Holds.lane' {x j : ℕ} {a : ℕ → ℕ} (h : Holds x (a (2 * (j / 2) + 1)) (a (2 * (j / 2)))) :
    Ver.lane x (j + 1) = a j ∧ 0 < a j := by
  unfold Holds Ver.lane at *
  --> h : (0 < a (2 * (j / 2) + 1) ∧ a (2 * (j / 2) + 1) < 1073741824) ∧ (0 < a (2 * (j / 2)) ∧ a (2 * (j / 2)) < 1073741824) ∧ x = a (2 * (j / 2) + 1) + 4294967296 * a (2 * (j / 2))
  --> ⊢ (if (j + 1) % 2 = 0 then x % 4294967296 else x / 4294967296) = a j ∧ 0 < a j
  split_ifs
  --> h✝ : (j + 1) % 2 = 0  ⊢ x % 4294967296 = a j ∧ 0 < a j
  · rw [show 2 * (j / 2) + 1 = j by omega] at h; /-> h : (0 < a j ∧ a j < 1073741824) ∧ … ∧ x = a j + 4294967296 * a (2 * (j / 2)) -/ omega
  --> h✝ : ¬(j + 1) % 2 = 0  ⊢ x / 4294967296 = a j ∧ 0 < a j
  · rw [show 2 * (j / 2) = j by omega] at h; /-> h : (0 < a (j + 1) ∧ a (j + 1) < 1073741824) ∧ (0 < a j ∧ a j < 1073741824) ∧ x = a (j + 1) + 4294967296 * a j -/ omega

def term (x : ℕ) : ℕ := x % 4294967296 * (x / 4294967296)

theorem Holds.term {x y a b c d : ℕ} (hx : Holds x a b) (hy : Holds y c d) : term (x + y) = (a + c) * (b + d) := by
  unfold Holds Cheb.term at *; /-> hx : (0 < a ∧ a < 1073741824) ∧ (0 < b ∧ b < 1073741824) ∧ x = a + 4294967296 * b;  hy : (0 < c ∧ c < 1073741824) ∧ (0 < d ∧ d < 1073741824) ∧ y = c + 4294967296 * d  ⊢ (x + y) % 4294967296 * ((x + y) / 4294967296) = (a + c) * (b + d) -/ congr 1 <;> omega

def corr (A : ℕ → ℕ) (p W : ℕ) : ℕ := ∑ a ∈ range W, term (A (p + a) + 1152921504875282432) / 256 - 562949953421312 * W

def clamp (size p r : ℕ) : ℕ := min (min p (size - 28) + min (r % 8 * 4) 24) (size - 4)

def ker (A B : ℕ → ℕ) (size p q n : ℕ) : ℕ := ∑ k ∈ range n, (∑ r ∈ range 7,
  let f u := term (A (clamp size (p + k * 28) r + u) + B (clamp 1073741824 (q + k * 28) r + u))
  f 3 + (f 2 + (f 1 + f 0))) / 256

theorem sum_div_near (n : ℕ) (f : ℕ → ℕ) :
    |256 * ((∑ k ∈ range n, f k / 256 : ℕ) : ℝ) - (∑ k ∈ range n, f k : ℕ)| ≤ n * 256 := by
  rw [Nat.cast_sum, Nat.cast_sum, mul_sum, ← sum_sub_distrib]
  --> ⊢ |∑ x ∈ range n, (256 * ↑(f x / 256) - ↑(f x))| ≤ ↑n * 256
  refine (abs_sum_le_sum_abs _ _).trans ((sum_le_card_nsmul _ _ 256 fun k _ => ?_).trans (by simp))
  --> k : ℕ;  x✝ : k ∈ range n  ⊢ |256 * ↑(f k / 256) - ↑(f k)| ≤ 256
  simp only [abs_sub_le_iff, sub_le_iff_le_add]
  --> ⊢ 256 * ↑(f k / 256) ≤ 256 + ↑(f k) ∧ ↑(f k) ≤ 256 + 256 * ↑(f k / 256)
  norm_cast; /-> ⊢ 256 * (f k / 256) ≤ 256 + f k ∧ f k ≤ 256 + 256 * (f k / 256) -/ omega

theorem sum_blocks {M : Type} [AddCommMonoid M] (n c : ℕ) (f : ℕ → M) :
    ∑ k ∈ range (n * c), f k = ∑ k ∈ range n, ∑ r ∈ range c, f (k * c + r) := by
  induction n with
  | zero => simp
  | succ n ih => rw [Nat.succ_mul, sum_range_add, ih, sum_range_succ]

theorem ker_near {A B a b : ℕ → ℕ} {size p q n : ℕ} (hp : p + n * 28 ≤ size) (hq : q + n * 28 ≤ 1073741824)
    (hn : n ≤ 4000) (cA : 0 < corr A p (n * 28)) (cB : 0 < corr B q (n * 28))
    (hA : ∀ k < n * 28, Holds (A (p + k)) (a (2 * k)) (a (2 * k + 1)))
    (hB : ∀ k < n * 28, Holds (B (q + k)) (b (2 * k + 1)) (b (2 * k))) :
    |256 * ((ker A B size p q n : ℝ) - (corr A p (n * 28) + corr B q (n * 28) : ℕ))
      - ∑ j ∈ range (2 * (n * 28)), num (a j) * num (b j)| ≤ 134217728 := by
  have h1 : |256 * (ker A B size p q n : ℝ) - (∑ k ∈ range (n * 28), term (A (p + k) + B (q + k)) : ℕ)| ≤ n * 256 := by
    refine le_of_eq_of_le (congrArg (fun x : ℕ => |_ - (x : ℝ)|) ?_) (sum_div_near n _)
    --> ⊢ ∑ k ∈ range (n * 28), term (A (p + k) + B (q + k)) = ∑ k ∈ range n, ∑ r ∈ range 7, have f := fun u => term (A (clamp size (p + k * 28) r + u) + B (clamp 1073741824 (q + k * 28) r + u)); f 3 + (f 2 + (f 1 + f 0))
    refine (sum_blocks ..).trans (sum_congr rfl fun k hk => (sum_blocks 7 4 _).trans (sum_congr rfl fun r hr => ?_))
    --> k : ℕ;  hk : k ∈ range n;  r : ℕ;  hr : r ∈ range 7
    --> ⊢ ∑ r_1 ∈ range 4, term (A (p + (k * 28 + (r * 4 + r_1))) + B (q + (k * 28 + (r * 4 + r_1)))) = …
    rw [mem_range] at hk hr
    --> hk : k < n;  hr : r < 7
    have e {p size} (h : p + n * 28 ≤ size) : clamp size (p + k * 28) r = p + k * 28 + r * 4 := by unfold clamp; /-> ⊢ min (min (p + k * 28) (size - 28) + min (r % 8 * 4) 24) (size - 4) = p + k * 28 + r * 4 -/ omega
    simp only [e hp, e hq, sum_range_succ, sum_range_zero, ← add_assoc]
    ac_rfl
  have h2 := sum_div_near (n * 28) fun k => term (A (p + k) + 1152921504875282432)
  --> h2 : |256 * ↑(∑ k ∈ range (n * 28), term (A (p + k) + 1152921504875282432) / 256) - ↑(∑ k ∈ range (n * 28), term (A (p + k) + 1152921504875282432))| ≤ ↑(n * 28) * 256
  have h3 := sum_div_near (n * 28) fun k => term (B (q + k) + 1152921504875282432)
  --> h3 : |256 * ↑(∑ k ∈ range (n * 28), term (B (q + k) + 1152921504875282432) / 256) - ↑(∑ k ∈ range (n * 28), term (B (q + k) + 1152921504875282432))| ≤ ↑(n * 28) * 256
  have z : Holds 1152921504875282432 268435456 268435456 := by norm_num [Holds]
  have e : ∑ j ∈ range (2 * (n * 28)), num (a j) * num (b j) = ∑ k ∈ range (n * 28), ((term (A (p + k) + B (q + k)) : ℝ)
      - term (A (p + k) + 1152921504875282432) - term (B (q + k) + 1152921504875282432) + 288230376151711744) := by
    rw [mul_comm, sum_blocks]
    --> ⊢ ∑ k ∈ range (n * 28), ∑ r ∈ range 2, num (a (k * 2 + r)) * num (b (k * 2 + r)) = …
    refine sum_congr rfl fun k hk => ?_
    --> k : ℕ;  hk : k ∈ range (n * 28)  ⊢ … = … + 288230376151711744
    rw [mem_range] at hk
    --> hk : k < n * 28
    rw [(hA k hk).term (hB k hk), (hA k hk).term z, (hB k hk).term z]
    --> ⊢ … = ↑((a (2 * k) + b (2 * k + 1)) * (a (2 * k + 1) + b (2 * k))) - ↑((a (2 * k) + 268435456) * (a (2 * k + 1) + 268435456)) - ↑((b (2 * k + 1) + 268435456) * (b (2 * k) + 268435456)) + 288230376151711744
    simp only [sum_range_succ, sum_range_zero, num, mul_comm k, add_zero]
    --> ⊢ 0 + (↑(a (2 * k)) - 268435456) * (↑(b (2 * k)) - 268435456) + (↑(a (2 * k + 1)) - 268435456) * (↑(b (2 * k + 1)) - 268435456) = …
    push_cast; /-> ⊢ … = (↑(a (2 * k)) + ↑(b (2 * k + 1))) * (↑(a (2 * k + 1)) + ↑(b (2 * k))) - (↑(a (2 * k)) + 268435456) * (↑(a (2 * k + 1)) + 268435456) - (↑(b (2 * k + 1)) + 268435456) * (↑(b (2 * k)) + 268435456) + 288230376151711744 -/ ring
  rw [Nat.cast_add, corr, corr, Nat.cast_sub (Nat.lt_of_sub_pos cA).le, Nat.cast_sub (Nat.lt_of_sub_pos cB).le, e]
  simp only [sum_add_distrib, sum_sub_distrib, sum_const, card_range, nsmul_eq_mul]
  rify at hn
  --> hn : ↑n ≤ 4000  ⊢ (long)
  push_cast [abs_le] at h1 h2 h3 ⊢
  --> h1 : -(↑n * 256) ≤ 256 * ↑(ker A B size p q n) - ∑ x ∈ range (n * 28), ↑(term (A (p + x) + B (q + x))) ∧ 256 * ↑(ker A B size p q n) - ∑ x ∈ range (n * 28), ↑(term (A (p + x) + B (q + x))) ≤ ↑n * 256
  --> h2 : -(↑n * 28 * 256) ≤ 256 * ∑ x ∈ range (n * 28), ↑(term (A (p + x) + 1152921504875282432) / 256) - ∑ x ∈ range (n * 28), ↑(term (A (p + x) + 1152921504875282432)) ∧ 256 * ∑ x ∈ range (n * 28), ↑(term (A (p + x) + 1152921504875282432) / 256) - ∑ x ∈ range (n * 28), ↑(term (A (p + x) + 1152921504875282432)) ≤ ↑n * 28 * 256
  --> h3 : -(↑n * 28 * 256) ≤ 256 * ∑ x ∈ range (n * 28), ↑(term (B (q + x) + 1152921504875282432) / 256) - ∑ x ∈ range (n * 28), ↑(term (B (q + x) + 1152921504875282432)) ∧ 256 * ∑ x ∈ range (n * 28), ↑(term (B (q + x) + 1152921504875282432) / 256) - ∑ x ∈ range (n * 28), ↑(term (B (q + x) + 1152921504875282432)) ≤ ↑n * 28 * 256
  --> ⊢ (long)
  constructor <;> linarith only [h1, h2, h3, hn]

theorem div_bounds {a b c x : ℕ} (e : x = (a - b) / c) (h : 0 < x) : (x * c : ℝ) ≤ a - b ∧ (a - b : ℝ) ≤ x * c + c := by
  subst e
  --> h : 0 < (a - b) / c  ⊢ ↑((a - b) / c) * ↑c ≤ ↑a - ↑b ∧ ↑a - ↑b ≤ ↑((a - b) / c) * ↑c + ↑c
  obtain ⟨hc, h⟩ := Nat.div_pos_iff.1 h
  --> hc : 0 < c;  h : c ≤ a - b
  rw [← Nat.cast_sub (by omega)]
  --> ⊢ ↑((a - b) / c) * ↑c ≤ ↑(a - b) ∧ ↑(a - b) ≤ ↑((a - b) / c) * ↑c + ↑c
  exact mod_cast And.intro (Nat.div_mul_le_self (a - b) c) (Nat.lt_div_mul_add (a := a - b) hc).le

def next (dot κ q hq x old : ℕ) : ℕ := if dot = 0 then 0 else
  (256 * dot + κ * q * x + 549755813888 * hq - (4539628424255242240 + 268435456 * (x + κ * q) + 1024 * hq * old))
    / (1024 * hq)

theorem next_near {a b κ q hq x old y : ℕ} {z : ℝ} (e : y = next (a + 18014398509481984 - b) κ q hq x old) (h : 0 < y)
    (hhq : hq ≤ 262144) (hz : |256 * ((a : ℝ) - b) - z| ≤ 134217728) :
    |1024 * hq * (num y + num old) - κ * q * num x + 268435456 * num x - z| ≤ 268435456 := by
  unfold next at e
  --> e : y = if a + 18014398509481984 - b = 0 then 0 else (256 * (a + 18014398509481984 - b) + κ * q * x + 549755813888 * hq - (4539628424255242240 + 268435456 * (x + κ * q) + 1024 * hq * old)) / (1024 * hq)
  split_ifs at e with h0
  --> h0 : a + 18014398509481984 - b = 0;  e : y = 0
  · omega
  --> h0 : ¬a + 18014398509481984 - b = 0
  --> e : y = (256 * (a + 18014398509481984 - b) + κ * q * x + 549755813888 * hq - (4539628424255242240 + 268435456 * (x + κ * q) + 1024 * hq * old)) / (1024 * hq)
  have := div_bounds e h
  --> this : ↑y * ↑(1024 * hq) ≤ ↑(256 * (a + 18014398509481984 - b) + κ * q * x + 549755813888 * hq) - ↑(4539628424255242240 + 268435456 * (x + κ * q) + 1024 * hq * old) ∧ ↑(256 * (a + 18014398509481984 - b) + κ * q * x + 549755813888 * hq) - ↑(4539628424255242240 + 268435456 * (x + κ * q) + 1024 * hq * old) ≤ ↑y * ↑(1024 * hq) + ↑(1024 * hq)
  push_cast [Nat.cast_sub (Nat.lt_of_sub_ne_zero h0).le] at this
  --> this : ↑y * (1024 * ↑hq) ≤ 256 * (↑a + 18014398509481984 - ↑b) + ↑κ * ↑q * ↑x + 549755813888 * ↑hq - (4539628424255242240 + 268435456 * (↑x + ↑κ * ↑q) + 1024 * ↑hq * ↑old) ∧ 256 * (↑a + 18014398509481984 - ↑b) + ↑κ * ↑q * ↑x + 549755813888 * ↑hq - (4539628424255242240 + 268435456 * (↑x + ↑κ * ↑q) + 1024 * ↑hq * ↑old) ≤ ↑y * (1024 * ↑hq) + 1024 * ↑hq
  rify at hhq
  --> hhq : ↑hq ≤ 262144
  simp only [abs_le, num] at hz ⊢
  --> hz : -134217728 ≤ 256 * (↑a - ↑b) - z ∧ 256 * (↑a - ↑b) - z ≤ 134217728
  --> ⊢ -268435456 ≤ 1024 * ↑hq * (↑y - 268435456 + (↑old - 268435456)) - ↑κ * ↑q * (↑x - 268435456) + 268435456 * (↑x - 268435456) - z ∧ 1024 * ↑hq * (↑y - 268435456 + (↑old - 268435456)) - ↑κ * ↑q * (↑x - 268435456) + 268435456 * (↑x - 268435456) - z ≤ 268435456
  constructor <;> linarith only [hz, this, hhq]

/-- The matrix has `2 * L` rows and `2 * H` columns. `P` holds its columns, and `Q` its rows. -/
structure Run where
  (l h w κ : ℕ)
  (unit σ P Q corrP corrQ : ℕ → ℕ)

namespace Run

variable (r : Run) (d : Chance.Draw) (c : ℕ)

abbrev L : ℕ := r.l * 28

abbrev H : ℕ := r.h * 28

abbrev S : ℕ := r.L + 1

def back (B : ℕ → ℕ) (t b j : ℕ) : ℕ := if t < b then 268435456 else lane (B ((t - b) * r.S + j / 2)) (j + 1)

noncomputable def val (B : ℕ → ℕ) (t j : ℕ) : ℕ :=
  if t = 0 then 268435456 + r.σ j * coins d r.w (c * (2 * r.H) + j) - r.σ j * (30 * r.w)
  else if t % 2 = 1 then
    (ker r.Q B (2 * r.L * r.H) (j * r.H) ((t - 1) * r.S) r.h + 281474977234944 - (r.corrQ j + B ((t - 1) * r.S + r.H)))
      / 1048576
  else next (ker r.P B (2 * r.L * r.H) (j * r.L) ((t - 1) * r.S) r.l + 18014398509481984 - (r.corrP j + B ((t - 1) * r.S + r.L)))
    r.κ (r.unit j) ((if t = 2 then 2 else 1) * r.unit j) (r.back B t 2 j) (r.back B t 4 j)

def width (t : ℕ) : ℕ := if t % 2 = 1 then r.L else r.H

noncomputable def entry (B : ℕ → ℕ) (t k : ℕ) : ℕ :=
  if k < r.width t then pack (r.val d c B t (2 * k + 1)) (r.val d c B t (2 * k))
  else if k = r.width t then corr B (t * r.S) k else 1

def past (V : ℕ → ℕ) (i a : ℕ) : ℕ := if a < i then V a else 7

/-- `V` is the table for `N` half-steps, and has no zero. -/
def Ran (V : ℕ → ℕ) (N : ℕ) : Prop := ∀ i < N * r.S, V i = r.entry d c (past V i) (i / r.S) (i % r.S) ∧ 0 < V i

variable {r d c} {V : ℕ → ℕ} {N t k j : ℕ}

theorem at_lt {W : ℕ} (ht : t < N) (hk : k < W) : t * W + k < N * W := by linarith [Nat.mul_le_mul_right W (Nat.add_one_le_of_lt ht)]

theorem at_le {W : ℕ} (ht : t < N) (hk : k ≤ W) : t * W + k ≤ N * W := by linarith [Nat.mul_le_mul_right W (Nat.add_one_le_of_lt ht)]

theorem at_eq {W : ℕ} (t : ℕ) (hk : k < W) : (t * W + k) / W = t ∧ (t * W + k) % W = k :=
  (Nat.div_mod_unique (by omega)).2 ⟨by ring, hk⟩

theorem width_le (hl : r.h ≤ r.l) (t : ℕ) : r.width t < r.S := by unfold width S L H; /-> ⊢ (if t % 2 = 1 then r.l * 28 else r.h * 28) < r.l * 28 + 1 -/ split_ifs <;> omega

theorem val_past (hl : r.h ≤ r.l) (hj : j / 2 < r.S) : r.val d c (past V (t * r.S + k)) t j = r.val d c V t j := by
  refine ite_congr rfl (fun _ => rfl) fun t0 => ?_
  --> t0 : ¬t = 0  ⊢ (long)
  have e {u a} (hu : u < t) (ha : a < u * r.S + r.S) : past V (t * r.S + k) a = V a :=
    if_pos (by linarith [at_le hu (le_refl r.S), k.zero_le])
  have b (b) (hb : 0 < b) : r.back (past V (t * r.S + k)) t b j = r.back V t b j := by
    rw [back, back, e (u := t - b) (by omega) (by omega)]
  have f {n} (hn : n ≤ r.l) {a} (ha : a ≤ (t - 1) * r.S + n * 28) : past V (t * r.S + k) a = V a :=
    e (u := t - 1) (by omega) (by have : r.S = r.l * 28 + 1 := rfl; /-> n : ℕ;  hn : n ≤ r.l;  a : ℕ;  ha : a ≤ (t - 1) * r.S + n * 28  ⊢ a < (t - 1) * r.S + r.S -/ omega)
  have g {n} (hn : n ≤ r.l) (A size p) :
      ker A (past V (t * r.S + k)) size p ((t - 1) * r.S) n = ker A V size p ((t - 1) * r.S) n := by
    refine sum_congr rfl fun k hk => congrArg (· / 256) (sum_congr rfl fun _ _ => ?_)
    --> e : ∀ {u a : ℕ}, u < t → a < u * r.S + r.S → past V (t * r.S + k✝) a = V a
    --> b : ∀ (b : ℕ), 0 < b → r.back (past V (t * r.S + k✝)) t b j = r.back V t b j
    --> f : ∀ {n : ℕ}, n ≤ r.l → ∀ {a : ℕ}, a ≤ (t - 1) * r.S + n * 28 → past V (t * r.S + k✝) a = V a
    --> hk : k ∈ range n;  x✝ : x✝¹ ∈ range 7
    --> ⊢ (have f := fun u => term (A (clamp size (p + k * 28) x✝¹ + u) + past V (t * r.S + k✝) (clamp 1073741824 ((t - 1) * r.S + k * 28) x✝¹ + u)); f 3 + (f 2 + (f 1 + f 0))) = have f := fun u => term (A (clamp size (p + k * 28) x✝¹ + u) + V (clamp 1073741824 ((t - 1) * r.S + k * 28) x✝¹ + u)); f 3 + (f 2 + (f 1 + f 0))
    rw [mem_range] at hk
    --> hk : k < n
    dsimp only
    iterate 4 rw [f hn (by unfold clamp; omega)]
  rw [g hl, g le_rfl, f hl le_rfl, f le_rfl le_rfl, b 2 two_pos, b 4 four_pos]

theorem Ran.holds (H : r.Ran d c V N) (hl : r.h ≤ r.l) (ht : t < N) (k) (hk : k < r.width t) :
    Holds (V (t * r.S + k)) (r.val d c V t (2 * k + 1)) (r.val d c V t (2 * k)) := by
  have hS := hk.trans (width_le hl t)
  --> hS : k < r.S
  obtain ⟨e, p⟩ := H _ (at_lt ht hS)
  --> e : V (t * r.S + k) = r.entry d c (past V (t * r.S + k)) ((t * r.S + k) / r.S) ((t * r.S + k) % r.S)
  --> p : 0 < V (t * r.S + k)
  rw [(at_eq t hS).1, (at_eq t hS).2, entry, if_pos hk, val_past hl (by omega), val_past hl (by omega)] at e
  --> e : V (t * r.S + k) = pack (r.val d c V t (2 * k + 1)) (r.val d c V t (2 * k))
  exact e ▸ holds_pack (e ▸ p)

theorem Ran.lane (H : r.Ran d c V N) (hl : r.h ≤ r.l) (ht : t < N) (hj : j < 2 * r.width t) :
    lane (V (t * r.S + j / 2)) (j + 1) = r.val d c V t j ∧ 0 < r.val d c V t j :=
  (H.holds hl ht _ (by omega)).lane'

theorem Ran.corr (H : r.Ran d c V N) (hl : r.h ≤ r.l) (ht : t < N) (hk : r.width t = k) :
    V (t * r.S + k) = corr V (t * r.S) k ∧ 0 < corr V (t * r.S) k := by
  have hS := hk ▸ width_le hl t
  --> hS : k < r.S
  obtain ⟨e, p⟩ := H _ (at_lt ht hS)
  --> e : V (t * r.S + k) = r.entry d c (past V (t * r.S + k)) ((t * r.S + k) / r.S) ((t * r.S + k) % r.S)
  --> p : 0 < V (t * r.S + k)
  simp +contextual only [at_eq t hS, entry, hk, lt_irrefl, if_false, if_true, Cheb.corr, past, add_lt_add_iff_left,
    mem_range.1] at e
  --> e : V (t * r.S + k) = ∑ x ∈ range k, term (V (t * r.S + x) + 1152921504875282432) / 256 - 562949953421312 * k
  exact ⟨e, p.trans_eq e⟩

/-- `A` holds the rows of `T`, with their corrections in `C`. -/
def Rows (A C : ℕ → ℕ) (n W : ℕ) (T : ℕ → ℕ → ℕ) : Prop :=
  ∀ i < n, C i = corr A (i * W) W ∧ 0 < corr A (i * W) W ∧ ∀ k < W, Holds (A (i * W + k)) (T i (2 * k)) (T i (2 * k + 1))

theorem width_even (t : ℕ) : r.width (2 * t) = r.H := if_neg (by omega)

theorem width_odd (t : ℕ) : r.width (2 * t + 1) = r.L := if_pos (by omega)

theorem Ran.start (H : r.Ran d c V (N + 1)) (hl : r.h ≤ r.l) (j) (hj : j < 2 * r.H) :
    num (r.val d c V 0 j) = r.σ j * probe d r.w (c * (2 * r.H) + j) := by
  have := (H.lane hl N.succ_pos hj).2
  --> this : 0 < r.val d c V 0 j
  rw [val, if_pos rfl] at this ⊢
  --> this : 0 < 268435456 + r.σ j * coins d r.w (c * (2 * r.H) + j) - r.σ j * (30 * r.w)
  --> ⊢ num (268435456 + r.σ j * coins d r.w (c * (2 * r.H) + j) - r.σ j * (30 * r.w)) = …
  rw [num, probe, Nat.cast_sub (Nat.lt_of_sub_pos this).le]
  --> ⊢ ↑(268435456 + …) - ↑(r.σ j * (30 * r.w)) - 268435456 = ↑(r.σ j) * (↑(coins d r.w (c * (2 * r.H) + j)) - 30 * ↑r.w)
  push_cast; /-> ⊢ 268435456 + ↑(r.σ j) * ↑(coins d r.w (c * (2 * r.H) + j)) - ↑(r.σ j) * (30 * ↑r.w) - 268435456 = … -/ ring

theorem Ran.chain {T : ℕ → ℕ → ℕ} (H : r.Ran d c V (2 * N + 1)) (hl : r.h ≤ r.l) (hL : r.l ≤ 4000)
    (hN : (2 * N + 1) * r.S ≤ 1073741824) (hu : ∀ j < 2 * r.H, r.unit j ≤ 131072)
    (hP : Rows r.P r.corrP (2 * r.H) r.L fun j i => T i j) (hQ : Rows r.Q r.corrQ (2 * r.L) r.H T) :
    Chain (2 * r.L) (2 * r.H) N (fun i j => num (T i j)) (fun j => 1024 * r.unit j) 268435456 (r.κ / 1024)
      (fun t j => num (r.val d c V (2 * t) j)) fun t i => num (r.val d c V (2 * t + 1) i) where
  odd t ht i hi := by
    --> ⊢ |268435456 * num (r.val d c V (2 * t + 1) i) - ∑ j ∈ range (2 * r.H), num (T i j) * num (r.val d c V (2 * t) j)| ≤ 268435456
    have t0 : 2 * t < 2 * N + 1 := by omega
    obtain ⟨e, p⟩ := H.corr hl t0 (width_even t)
    --> e : V (2 * t * r.S + r.H) = Cheb.corr V (2 * t * r.S) r.H;  p : 0 < Cheb.corr V (2 * t * r.S) r.H
    obtain ⟨e', p', h⟩ := hQ i hi
    --> e' : r.corrQ i = Cheb.corr r.Q (i * r.H) r.H;  p' : 0 < Cheb.corr r.Q (i * r.H) r.H
    --> h : ∀ k < r.H, Holds (r.Q (i * r.H + k)) (T i (2 * k)) (T i (2 * k + 1))
    have a := ker_near (at_le hi le_rfl) ((at_le t0 (width_le hl 0).le).trans hN) (hl.trans hL) p' p h
      fun k hk => H.holds hl t0 k (by rwa [width_even])
    --> a : |256 * (↑(ker r.Q V (2 * r.L * (r.h * 28)) (i * (r.h * 28)) (2 * t * r.S) r.h) - ↑(Cheb.corr r.Q (i * (r.h * 28)) (r.h * 28) + Cheb.corr V (2 * t * r.S) (r.h * 28))) - ∑ j ∈ range (2 * (r.h * 28)), num (T i j) * num (r.val d c V (2 * t) j)| ≤ 134217728
    have b := (H.lane (t := 2 * t + 1) (j := i) hl (by omega) (by rwa [width_odd])).2
    --> b : 0 < r.val d c V (2 * t + 1) i
    rw [val, if_neg (by omega), if_pos (by omega), Nat.add_sub_cancel, e, e'] at b ⊢
    --> b : 0 < (ker r.Q V (2 * r.L * r.H) (i * r.H) (2 * t * r.S) r.h + 281474977234944 - (Cheb.corr r.Q (i * r.H) r.H + Cheb.corr V (2 * t * r.S) r.H)) / 1048576
    --> ⊢ |268435456 * num ((ker r.Q V (2 * r.L * r.H) (i * r.H) (2 * t * r.S) r.h + 281474977234944 - (Cheb.corr r.Q (i * r.H) r.H + Cheb.corr V (2 * t * r.S) r.H)) / 1048576) - …| ≤ 268435456
    replace b := div_bounds rfl b
    rw [num]
    --> ⊢ |268435456 * (↑… - 268435456) - …| ≤ 268435456
    push_cast [abs_le] at a b ⊢
    --> a : -134217728 ≤ 256 * (… - (↑(Cheb.corr r.Q (i * (r.h * 28)) (r.h * 28)) + ↑(Cheb.corr V (2 * t * r.S) (r.h * 28)))) - … ∧ 256 * (↑(ker r.Q V (2 * r.L * (r.h * 28)) (i * (r.h * 28)) (2 * t * r.S) r.h) - (↑(Cheb.corr r.Q (i * (r.h * 28)) (r.h * 28)) + ↑(Cheb.corr V (2 * t * r.S) (r.h * 28)))) - ∑ j ∈ range (2 * (r.h * 28)), num (T i j) * num (r.val d c V (2 * t) j) ≤ 134217728
    --> ⊢ -268435456 ≤ … ∧ 268435456 * (↑((ker r.Q V (2 * r.L * r.H) (i * r.H) (2 * t * r.S) r.h + 281474977234944 - (Cheb.corr r.Q (i * r.H) r.H + Cheb.corr V (2 * t * r.S) r.H)) / 1048576) - 268435456) - ∑ j ∈ range (2 * r.H), num (T i j) * num (r.val d c V (2 * t) j) ≤ 268435456
    constructor <;> linarith only [a, b]
  even t ht j hj := by
    --> ⊢ |1024 * ↑(r.unit j) * (num (r.val d c V (2 * (t + 1)) j) + num (r.val d c V (2 * if t = 0 then 1 else t - 1) j) - ↑r.κ / 1024 * num (r.val d c V (2 * t) j)) + 268435456 * num (r.val d c V (2 * t) j) - ∑ i ∈ range (2 * r.L), num (T i j) * num (r.val d c V (2 * t + 1) i)| ≤ 268435456
    have t0 : 2 * t + 1 < 2 * N + 1 := by omega
    obtain ⟨e, p⟩ := H.corr hl t0 (width_odd t)
    --> e : V ((2 * t + 1) * r.S + r.L) = Cheb.corr V ((2 * t + 1) * r.S) r.L
    --> p : 0 < Cheb.corr V ((2 * t + 1) * r.S) r.L
    obtain ⟨e', p', h⟩ := hP j hj
    --> e' : r.corrP j = Cheb.corr r.P (j * r.L) r.L;  p' : 0 < Cheb.corr r.P (j * r.L) r.L
    --> h : ∀ k < r.L, Holds (r.P (j * r.L + k)) ((fun j i => T i j) j (2 * k)) ((fun j i => T i j) j (2 * k + 1))
    have a := ker_near (a := (T · j)) ((at_le hj le_rfl).trans_eq (mul_right_comm ..)) ((at_le t0 r.L.le_succ).trans hN)
      hL p' p h fun k hk => H.holds hl t0 k (by rwa [width_odd])
    --> a : |256 * (↑(ker r.P V (2 * (r.l * 28) * r.H) (j * (r.l * 28)) ((2 * t + 1) * r.L.succ) r.l) - ↑(Cheb.corr r.P (j * (r.l * 28)) (r.l * 28) + Cheb.corr V ((2 * t + 1) * r.L.succ) (r.l * 28))) - ∑ j_1 ∈ range (2 * (r.l * 28)), num (T j_1 j) * num (r.val d c V (2 * t + 1) j_1)| ≤ 134217728
    have b (u) (hu : u ≤ N) := H.lane (t := 2 * u) (j := j) hl (by omega) (by rwa [width_even])
    --> b : ∀ u ≤ N, Ver.lane (V (2 * u * r.S + j / 2)) (j + 1) = r.val d c V (2 * u) j ∧ 0 < r.val d c V (2 * u) j
    refine le_of_eq_of_le (congrArg _ ?_) (next_near (y := r.val d c V (2 * (t + 1)) j) (κ := r.κ) (q := r.unit j)
      (hq := (if 2 * (t + 1) = 2 then 2 else 1) * r.unit j) (x := r.val d c V (2 * t) j) (old := r.back V (2 * (t + 1)) 4 j)
      ?_ (b _ ht).2 (by have := hu j hj; split_ifs <;> omega) a)
    --> ⊢ … = 1024 * ↑((if 2 * (t + 1) = 2 then 2 else 1) * r.unit j) * (num (r.val d c V (2 * (t + 1)) j) + num (r.back V (2 * (t + 1)) 4 j)) - ↑r.κ * ↑(r.unit j) * num (r.val d c V (2 * t) j) + 268435456 * num (r.val d c V (2 * t) j) - ∑ j_1 ∈ range (2 * (r.l * 28)), num (T j_1 j) * num (r.val d c V (2 * t + 1) j_1)
    · obtain rfl | t0 := eq_or_ne t 0
      --> ht : 0 < N;  t0 : 2 * 0 + 1 < 2 * N + 1
      --> e : V ((2 * 0 + 1) * r.S + r.L) = Cheb.corr V ((2 * 0 + 1) * r.S) r.L
      --> p : 0 < Cheb.corr V ((2 * 0 + 1) * r.S) r.L
      --> a : |256 * (↑(ker r.P V (2 * (r.l * 28) * r.H) (j * (r.l * 28)) ((2 * 0 + 1) * r.L.succ) r.l) - ↑(… + Cheb.corr V ((2 * 0 + 1) * r.L.succ) (r.l * 28))) - ∑ j_1 ∈ range (2 * (r.l * 28)), num (T j_1 j) * num (r.val d c V (2 * 0 + 1) j_1)| ≤ 134217728
      --> ⊢ (long)
      · simp [back, num]; /-> ⊢ 1024 * ↑(r.unit j) * (↑(r.val d c V 2 j) - 268435456 + (↑(r.val d c V 2 j) - 268435456) - ↑r.κ / 1024 * (↑(r.val d c V 0 j) - 268435456)) = 1024 * (2 * ↑(r.unit j)) * (↑(r.val d c V 2 j) - 268435456) - ↑r.κ * ↑(r.unit j) * (↑(r.val d c V 0 j) - 268435456) -/ ring
      --> t0 : t ≠ 0
      · rw [back, if_neg t0, if_neg (by omega), if_neg (by omega), show 2 * (t + 1) - 4 = 2 * (t - 1) by omega,
          (b _ (by omega)).1]
        --> ⊢ 1024 * ↑(r.unit j) * (num (r.val d c V (2 * (t + 1)) j) + num (r.val d c V (2 * (t - 1)) j) - …) + … - … = 1024 * ↑(1 * r.unit j) * (num (r.val d c V (2 * (t + 1)) j) + num (r.val d c V (2 * (t - 1)) j)) - … + … - …
        push_cast; /-> ⊢ … = 1024 * (1 * ↑(r.unit j)) * … - … + … - ∑ i ∈ range (2 * (r.l * 28)), num (T i j) * num (r.val d c V (2 * t + 1) i) -/ ring
    --> ⊢ r.val d c V (2 * (t + 1)) j = next (ker r.P V (2 * (r.l * 28) * r.H) (j * (r.l * 28)) ((2 * t + 1) * r.L.succ) r.l + 18014398509481984 - (Cheb.corr r.P (j * (r.l * 28)) (r.l * 28) + Cheb.corr V ((2 * t + 1) * r.L.succ) (r.l * 28))) r.κ (r.unit j) ((if 2 * (t + 1) = 2 then 2 else 1) * r.unit j) (r.val d c V (2 * t) j) (r.back V (2 * (t + 1)) 4 j)
    · rw [← e, ← e', ← (b t ht.le).1, val, if_neg (by omega), if_neg (by omega), back, if_neg (show ¬_ < 2 by omega)]
      rfl

end Run

end Probe.Cheb
end

section -- Rand.Coins
/-! `rndCoins` of `tools/gen/rand.py` is `coins`: `Probe.coins_eq d w j : Numerics.rndCoins d w j = coins d w j`. -/

namespace Probe

open Finset

def ones (x : ℕ) : ℕ := ∑ b ∈ range 15, x / 2 ^ b % 2

def count (x : ℕ) : ℕ :=
  ones (x % 32768) + ones (x / 32768 % 32768) + ones (x / 1073741824 % 32768) + ones (x / 35184372088832 % 32768)

theorem ones_mod (x : ℕ) : ones (x % 32768) = ones x := by
  refine sum_congr rfl fun b hb => ?_
  --> b : ℕ;  hb : b ∈ range 15  ⊢ x % 32768 / 2 ^ b % 2 = x / 2 ^ b % 2
  rw [mem_range] at hb
  --> hb : b < 15
  interval_cases b <;> omega

theorem coins_eq (d : Chance.Draw) (w j : ℕ) :
    ∑ i ∈ range w, count (Chance.randint d (j * w + i) 1152921504606846976) = coins d w j := by
  refine sum_congr rfl fun i _ => ?_
  --> i : ℕ;  x✝ : i ∈ range w  ⊢ … = ∑ b ∈ range 60, Chance.randint d (j * w + i) (2 ^ 60) / 2 ^ b % 2
  rw [sum_range_add _ 45 15, sum_range_add _ 30 15, sum_range_add _ 15 15]
  --> ⊢ … = ∑ x ∈ range 15, … / 2 ^ x % 2 + ∑ x ∈ range 15, Chance.randint d (j * w + i) (2 ^ 60) / 2 ^ (15 + x) % 2 + ∑ x ∈ range 15, Chance.randint d (j * w + i) (2 ^ 60) / 2 ^ (30 + x) % 2 + ∑ x ∈ range 15, Chance.randint d (j * w + i) (2 ^ 60) / 2 ^ (45 + x) % 2
  simp only [count, ones_mod]
  --> ⊢ ones … + ones (Chance.randint d (j * w + i) 1152921504606846976 / 32768) + ones (Chance.randint d (j * w + i) 1152921504606846976 / 1073741824) + ones (Chance.randint d (j * w + i) 1152921504606846976 / 35184372088832) = …
  simp only [ones, Nat.div_div_eq_div_mul, pow_add, Nat.reducePow]

end Probe
end

section -- Rand.Cheb
/-! The assertions of `tools/gen/cheb.py` imply `Mps.Contracts`. `Rand.ChebTest` shows the glue. -/

namespace Probe.Cheb

open Finset Run
open Ver (lane pow2)

noncomputable section

def part (g f : ℕ) : ℕ := if g = 33554432 then 288230376151711744
  else if g < 33554432 then
    if (33554432 - g) * f < 288230376151711744 then 288230376151711744 - (33554432 - g) * f else 9223372036854775808
  else if f < 288230376151711744 then 288230376151711744 + (g - 33554432) * f else 9223372036854775808

theorem part_near {g f : ℕ} {r : ℝ} (hg : g < 67108864) (h : part g f < 9223372036854775808)
    (h1 : f ≤ r) (h2 : 288230376151711744 ≤ f ∨ r ≤ f + 1) : |part g f - 288230376151711744 - (g - 33554432) * r| ≤ 33554432 := by
  obtain rfl | g0 := eq_or_ne g 33554432
  --> hg : 33554432 < 67108864;  h : part 33554432 f < 9223372036854775808
  --> ⊢ |↑(part 33554432 f) - 288230376151711744 - (↑33554432 - 33554432) * r| ≤ 33554432
  · simp [part]
  --> g0 : g ≠ 33554432
  obtain ⟨hf, e⟩ : f < 288230376151711744 ∧ (part g f - 288230376151711744 : ℝ) = (g - 33554432) * f := by
    rw [part, if_neg g0] at h ⊢
    --> h : (if g < 33554432 then if (33554432 - g) * f < 288230376151711744 then 288230376151711744 - (33554432 - g) * f else 9223372036854775808 else if f < 288230376151711744 then 288230376151711744 + (g - 33554432) * f else 9223372036854775808) < 9223372036854775808
    --> ⊢ f < 288230376151711744 ∧ ↑(if g < 33554432 then if (33554432 - g) * f < 288230376151711744 then 288230376151711744 - (33554432 - g) * f else 9223372036854775808 else if f < 288230376151711744 then 288230376151711744 + (g - 33554432) * f else 9223372036854775808) - 288230376151711744 = (↑g - 33554432) * ↑f
    split_ifs at h ⊢ with a b b
    --> a : g < 33554432;  b : (33554432 - g) * f < 288230376151711744
    --> h : 288230376151711744 - (33554432 - g) * f < 9223372036854775808
    --> ⊢ f < 288230376151711744 ∧ ↑(288230376151711744 - (33554432 - g) * f) - 288230376151711744 = (↑g - 33554432) * ↑f
    · exact ⟨(Nat.le_mul_of_pos_left f (by omega)).trans_lt b, by push_cast [Nat.cast_sub b.le, Nat.cast_sub a.le]; /-> ⊢ 288230376151711744 - (33554432 - ↑g) * ↑f - 288230376151711744 = (↑g - 33554432) * ↑f -/ ring⟩
    --> a : g < 33554432;  b : ¬(33554432 - g) * f < 288230376151711744
    --> h : 9223372036854775808 < 9223372036854775808
    --> ⊢ f < 288230376151711744 ∧ ↑9223372036854775808 - 288230376151711744 = (↑g - 33554432) * ↑f
    · omega
    --> a : ¬g < 33554432;  b : f < 288230376151711744
    --> h : 288230376151711744 + (g - 33554432) * f < 9223372036854775808
    --> ⊢ f < 288230376151711744 ∧ ↑(288230376151711744 + (g - 33554432) * f) - 288230376151711744 = (↑g - 33554432) * ↑f
    · exact ⟨b, by push_cast [Nat.cast_sub (not_lt.1 a)]; /-> ⊢ 288230376151711744 + (↑g - 33554432) * ↑f - 288230376151711744 = (↑g - 33554432) * ↑f -/ ring⟩
    --> a : ¬g < 33554432;  b : ¬f < 288230376151711744;  h : 9223372036854775808 < 9223372036854775808
    --> ⊢ f < 288230376151711744 ∧ ↑9223372036854775808 - 288230376151711744 = (↑g - 33554432) * ↑f
    · omega
  rw [e, ← mul_sub, abs_mul]
  --> ⊢ |↑g - 33554432| * |↑f - r| ≤ 33554432
  rify at hg
  --> hg : ↑g < 67108864
  exact (mul_le_of_le_one_right (abs_nonneg _) (abs_le.2 ⟨by linarith [h2.resolve_left hf.not_ge], by linarith⟩)).trans
    (abs_le.2 ⟨by linarith [g.cast_nonneg (α := ℝ)], by linarith⟩)

/-- The matrix to be tested is the transposes of `mat 0`, `mat 1` and the column `mat 2`, one above another, with
column `j` multiplied by `t j / √(den j)`. -/
structure Side where
  S : Ver.Store
  (n l h scale : ℕ)
  (mat param unit σ : ℕ → ℕ)
  (den t : ℕ → ℝ)
  mult : ℕ → ℕ → ℕ → ℕ

namespace Side

variable (s : Side)

def square (j x p : ℕ) : ℝ := (s.scale * 536870912 * s.t j * pow2 (s.S.expo (s.mat x) p)) ^ 2

def cell (i j : ℕ) : ℕ :=
  let planes := if i ≤ 2 * s.n ∧ j < s.n then s.S.planes (s.mat (i / s.n)) else 0
  (∑ p ∈ range planes, part (s.S.digit (s.mat (i / s.n)) p j (i % s.n)) (s.mult j (i / s.n) p) + 144115188344291328
    - 288230376151711744 * planes) / 536870912

abbrev L : ℕ := s.l * 28

abbrev H : ℕ := s.h * 28

def table (W : ℕ) (T : ℕ → ℕ → ℕ) (a : ℕ) : ℕ := pack (T (a / W) (2 * (a % W))) (T (a / W) (2 * (a % W) + 1))

def P : ℕ → ℕ := table s.L fun j i => s.cell i j

def Q : ℕ → ℕ := table s.H fun i j => lane (s.P (j * s.L + i / 2)) i

def corrP (j : ℕ) : ℕ := corr s.P (j * s.L) s.L

def corrQ (i : ℕ) : ℕ := corr s.Q (i * s.H) s.H

def run : Run := ⟨s.l, s.h, s.param 1, s.param 4, s.unit, s.σ, s.P, s.Q, s.corrP, s.corrQ⟩

def bound : ℝ := limit (s.param 0) (s.param 1) (s.param 3) (s.param 2) (2 * s.L : ℕ) (2 * s.H : ℕ) 268435456
  (s.param 4 / 1024) (1024 * s.param 5) (s.param 6)

def length : ℕ := (2 * s.param 3 + 1) * (s.L + 1)

def Checked : Prop := 0 < s.param 0 ∧ 0 < s.param 2 ∧ 2048 < s.param 4 ∧ 0 < s.param 5 ∧ 0 < s.param 6 ∧
  0 < gain (s.param 0) (s.param 1) (s.param 2) ∧ 0 < s.bound ∧ s.length ≤ 1073741824 ∧
  (∀ j < 2 * s.H, s.param 5 ≤ s.unit j ∧ s.unit j ≤ 131072 ∧ s.param 6 ≤ 1024 * s.unit j * s.σ j ^ 2) ∧
  (s.n < s.L ∧ s.n ≤ 2 * s.H ∧ s.h ≤ s.l ∧ s.l ≤ 4000 ∧ 268435456 ≤ s.scale ∧ 9 * s.L * s.H ≤ (s.scale - 268435456) ^ 2) ∧
  ∀ j < s.n, ∀ x < 3, 0 < s.den j ∧ 0 < s.t j ∧ s.S.planes (s.mat x) ≤ 16 ∧ ∀ p < s.S.planes (s.mat x),
    (s.mult j x p : ℝ) ^ 2 * s.den j ≤ s.square j x p ∧
      (288230376151711744 ≤ s.mult j x p ∨ s.square j x p ≤ (s.mult j x p + 1 : ℝ) ^ 2 * s.den j)

def chain (V : ℕ → ℕ) : ℕ := if (∀ i < s.length, 0 < V i) ∧ √(∑ j ∈ range (2 * s.H),
  1024 * s.unit j * num (lane (V (2 * s.param 3 * (s.L + 1) + j / 2)) (j + 1)) ^ 2) / s.bound ≤ 1 then 1 else 0

def test (V : ℕ → ℕ → ℕ) : ℕ := if (∀ j < 2 * s.H, 0 < corr s.P (j * s.L) s.L ∧ ∀ a < s.L, 0 < s.P (j * s.L + a)) ∧
  (∀ i < 2 * s.L, 0 < corr s.Q (i * s.H) s.H) ∧ ∀ c < s.param 0, s.chain (V c) = 1 then 1 else 0

def Passes (d : Chance.Draw) : Prop := ∃ V : ℕ → ℕ → ℕ, s.test V = 1 ∧
  ∀ c i, V c i = s.run.entry d c (past (V c) i) (i / (s.L + 1)) (i % (s.L + 1))

def K (i j : ℕ) : ℝ :=
  if i ≤ 2 * s.n ∧ j < s.n then s.S.entry (s.mat (i / s.n)) j (i % s.n) * s.t j / √(s.den j) else 0

variable {s} {d : Chance.Draw} {N i j : ℕ}

theorem cell_near (C : s.Checked) (F : ∀ x < 3, s.S.Fits N (s.mat x)) (h : 0 < s.cell i j ∧ s.cell i j < 1073741824) :
    |num (s.cell i j) - s.scale * s.K i j| ≤ 3 / 2 := by
  by_cases hij : i ≤ 2 * s.n ∧ j < s.n
  swap; /-> hij : ¬(i ≤ 2 * s.n ∧ j < s.n) -/ norm_num [cell, K, hij, num]
  --> hij : i ≤ 2 * s.n ∧ j < s.n
  have hx : i / s.n < 3 := Nat.div_lt_of_lt_mul (by omega)
  obtain ⟨d0, t0, hp, hm⟩ := C.2.2.2.2.2.2.2.2.2.2 j hij.2 _ hx
  --> d0 : 0 < s.den j;  t0 : 0 < s.t j;  hp : s.S.planes (s.mat (i / s.n)) ≤ 16
  --> hm : ∀ p < s.S.planes (s.mat (i / s.n)), ↑(s.mult j (i / s.n) p) ^ 2 * s.den j ≤ s.square j (i / s.n) p ∧ (288230376151711744 ≤ s.mult j (i / s.n) p ∨ s.square j (i / s.n) p ≤ (↑(s.mult j (i / s.n) p) + 1) ^ 2 * s.den j)
  simp only [cell, K, if_pos hij] at h ⊢
  --> ⊢ |num ((∑ x ∈ range (s.S.planes (s.mat (i / s.n))), part (s.S.digit (s.mat (i / s.n)) x j (i % s.n)) (s.mult j (i / s.n) x) + 144115188344291328 - 288230376151711744 * s.S.planes (s.mat (i / s.n))) / 536870912) - ↑s.scale * (s.S.entry (s.mat (i / s.n)) j (i % s.n) * s.t j / √(s.den j))| ≤ 3 / 2
  generalize i / s.n = x, i % s.n = r at *
  --> x r : ℕ;  hx : x < 3;  hp : s.S.planes (s.mat x) ≤ 16
  --> hm : ∀ p < s.S.planes (s.mat x), ↑(s.mult j x p) ^ 2 * s.den j ≤ s.square j x p ∧ (288230376151711744 ≤ s.mult j x p ∨ s.square j x p ≤ (↑(s.mult j x p) + 1) ^ 2 * s.den j)
  --> h : 0 < (∑ x_1 ∈ range (s.S.planes (s.mat x)), part (s.S.digit (s.mat x) x_1 j r) (s.mult j x x_1) + 144115188344291328 - 288230376151711744 * s.S.planes (s.mat x)) / 536870912 ∧ (∑ x_1 ∈ range (s.S.planes (s.mat x)), part (s.S.digit (s.mat x) x_1 j r) (s.mult j x x_1) + 144115188344291328 - 288230376151711744 * s.S.planes (s.mat x)) / 536870912 < 1073741824
  --> ⊢ |num ((∑ x_1 ∈ range (s.S.planes (s.mat x)), part (s.S.digit (s.mat x) x_1 j r) (s.mult j x x_1) + 144115188344291328 - 288230376151711744 * s.S.planes (s.mat x)) / 536870912) - ↑s.scale * (s.S.entry (s.mat x) j r * s.t j / √(s.den j))| ≤ 3 / 2
  have b := div_bounds rfl h.1
  have a := (abs_sum_le_sum_abs _ _).trans (sum_le_sum fun p hp' => part_near (f := s.mult j x p)
    (r := s.scale * 536870912 * s.t j * pow2 (s.S.expo (s.mat x) p) / √(s.den j)) ((F x hx).digit_lt (mem_range.1 hp') j r)
    ((single_le_sum (f := fun p => part (s.S.digit (s.mat x) p j r) (s.mult j x p)) (by simp) hp').trans_lt (by omega))
    (le_of_sq_le_sq (by rw [div_pow, Real.sq_sqrt d0.le, le_div_iff₀ d0]; /-> p : ℕ;  hp' : p ∈ range (s.S.planes (s.mat x))  ⊢ ↑(s.mult j x p) ^ 2 * s.den j ≤ (↑s.scale * 536870912 * s.t j * pow2 (s.S.expo (s.mat x) p)) ^ 2 -/ exact (hm p (mem_range.1 hp')).1)
      (by unfold pow2; /-> p : ℕ;  hp' : p ∈ range (s.S.planes (s.mat x))  ⊢ 0 ≤ ↑s.scale * 536870912 * s.t j * (2 ^ s.S.expo (s.mat x) p / 2 ^ 512) / √(s.den j) -/ positivity))
    ((hm p (mem_range.1 hp')).2.imp_right fun h =>
      le_of_sq_le_sq (by rwa [div_pow, Real.sq_sqrt d0.le, div_le_iff₀ d0]) (by positivity)))
  --> a : |∑ i ∈ range (s.S.planes (s.mat x)), (↑(part (s.S.digit (s.mat x) i j r) (s.mult j x i)) - 288230376151711744 - (↑(s.S.digit (s.mat x) i j r) - 33554432) * (↑s.scale * 536870912 * s.t j * pow2 (s.S.expo (s.mat x) i) / √(s.den j)))| ≤ ∑ i ∈ range (s.S.planes (s.mat x)), 33554432
  have e : ∑ p ∈ range (s.S.planes (s.mat x)), (s.S.digit (s.mat x) p j r - 33554432) *
      (s.scale * 536870912 * s.t j * pow2 (s.S.expo (s.mat x) p) / √(s.den j))
        = 536870912 * (s.scale * (s.S.entry (s.mat x) j r * s.t j / √(s.den j))) := by
    simp only [Ver.Store.entry, sum_mul, sum_div, mul_sum]
    --> ⊢ … = ∑ i ∈ range (s.S.planes (s.mat x)), 536870912 * (↑s.scale * (pow2 (s.S.expo (s.mat x) i) * (↑(s.S.digit (s.mat x) i j r) - 33554432) * s.t j / √(s.den j)))
    exact sum_congr rfl fun _ _ => by ring
  simp only [sum_sub_distrib, e, sum_const, card_range, nsmul_eq_mul] at a
  --> a : |∑ x_1 ∈ range (s.S.planes (s.mat x)), ↑(part (s.S.digit (s.mat x) x_1 j r) (s.mult j x x_1)) - ↑(s.S.planes (s.mat x)) * 288230376151711744 - 536870912 * (↑s.scale * (s.S.entry (s.mat x) j r * s.t j / √(s.den j)))| ≤ ↑(s.S.planes (s.mat x)) * 33554432
  rify at hp
  --> hp : ↑(s.S.planes (s.mat x)) ≤ 16
  push_cast [abs_le, num] at a b ⊢
  --> a : -(↑(s.S.planes (s.mat x)) * 33554432) ≤ … ∧ ∑ x_1 ∈ range (s.S.planes (s.mat x)), ↑(part (s.S.digit (s.mat x) x_1 j r) (s.mult j x x_1)) - ↑(s.S.planes (s.mat x)) * 288230376151711744 - 536870912 * (↑s.scale * (s.S.entry (s.mat x) j r * s.t j / √(s.den j))) ≤ ↑(s.S.planes (s.mat x)) * 33554432
  --> ⊢ -(3 / 2) ≤ ↑… - 268435456 - … ∧ ↑((∑ x_1 ∈ range (s.S.planes (s.mat x)), part (s.S.digit (s.mat x) x_1 j r) (s.mult j x x_1) + 144115188344291328 - 288230376151711744 * s.S.planes (s.mat x)) / 536870912) - 268435456 - ↑s.scale * (s.S.entry (s.mat x) j r * s.t j / √(s.den j)) ≤ 3 / 2
  constructor <;> linarith only [a, b, hp]

theorem table_at {W k : ℕ} (T : ℕ → ℕ → ℕ) (hk : k < W) : table W T (i * W + k) = pack (T i (2 * k)) (T i (2 * k + 1)) := by
  simp only [table, at_eq i hk]

theorem of_ite {p : Prop} {_ : Decidable p} (h : (if p then 1 else 0) = 1) : p := by simpa using h

theorem Passes.rowsP (h : s.Passes d) : Rows s.P s.run.corrP (2 * s.H) s.L fun j i => s.cell i j := fun j hj => by
  --> ⊢ s.run.corrP j = corr s.P (j * s.L) s.L ∧ 0 < corr s.P (j * s.L) s.L ∧ ∀ k < s.L, Holds (s.P (j * s.L + k)) ((fun j i => s.cell i j) j (2 * k)) ((fun j i => s.cell i j) j (2 * k + 1))
  obtain ⟨V, h, -⟩ := h
  --> V : ℕ → ℕ → ℕ;  h : s.test V = 1
  obtain ⟨a, b⟩ := (of_ite h).1 j hj
  --> a : 0 < corr s.P (j * s.L) s.L;  b : ∀ a < s.L, 0 < s.P (j * s.L + a)
  refine ⟨rfl, a, fun k hk => ?_⟩
  --> k : ℕ;  hk : k < s.L
  specialize b k hk
  --> b : 0 < s.P (j * s.L + k)
  rw [P, table_at _ hk] at b ⊢
  --> b : 0 < pack (s.cell (2 * k) j) (s.cell (2 * k + 1) j)
  --> ⊢ Holds (pack (s.cell (2 * k) j) (s.cell (2 * k + 1) j)) ((fun j i => s.cell i j) j (2 * k)) …
  exact holds_pack b

theorem Passes.lane (h : s.Passes d) (hi : i < 2 * s.L) (hj : j < 2 * s.H) :
    lane (s.P (j * s.L + i / 2)) i = s.cell i j ∧ 0 < s.cell i j ∧ s.cell i j < 1073741824 :=
  Holds.lane (a := (s.cell · j)) ((h.rowsP j hj).2.2 _ (by omega))

theorem Passes.rowsQ (h : s.Passes d) : Rows s.Q s.run.corrQ (2 * s.L) s.H s.cell := fun i hi => by
  --> ⊢ s.run.corrQ i = corr s.Q (i * s.H) s.H ∧ 0 < corr s.Q (i * s.H) s.H ∧ ∀ k < s.H, Holds (s.Q (i * s.H + k)) (s.cell i (2 * k)) (s.cell i (2 * k + 1))
  refine ⟨rfl, (of_ite h.choose_spec.1).2.1 i hi, fun k hk => ?_⟩
  --> k : ℕ;  hk : k < s.H
  obtain ⟨e, a⟩ := h.lane (j := 2 * k) hi (by omega)
  --> e : Ver.lane (s.P (2 * k * s.L + i / 2)) i = s.cell i (2 * k)
  --> a : 0 < s.cell i (2 * k) ∧ s.cell i (2 * k) < 1073741824
  obtain ⟨f, b⟩ := h.lane (j := 2 * k + 1) hi (by omega)
  --> f : Ver.lane (s.P ((2 * k + 1) * s.L + i / 2)) i = s.cell i (2 * k + 1)
  --> b : 0 < s.cell i (2 * k + 1) ∧ s.cell i (2 * k + 1) < 1073741824
  exact ⟨a, b, by rw [Q, table_at _ hk, e, f, pack, if_pos ⟨a.1, a.2, b⟩]⟩

theorem opLe_cell (C : s.Checked) (h : Likely s.Passes) :
    OpLe (2 * s.L) (2 * s.H) (fun i j => num (s.cell i j)) 268435456 := by
  obtain ⟨hk, hξ, hκ, hl, hA, hg, hb, hN, hu, ⟨-, -, hh, hL, -⟩, -⟩ := C
  --> hk : 0 < s.param 0;  hξ : 0 < s.param 2;  hκ : 2048 < s.param 4;  hl : 0 < s.param 5
  --> hA : 0 < s.param 6;  hg : 0 < gain (s.param 0) (s.param 1) ↑(s.param 2);  hb : 0 < s.bound
  --> hN : s.length ≤ 1073741824
  --> hu : ∀ j < 2 * s.H, s.param 5 ≤ s.unit j ∧ s.unit j ≤ 131072 ∧ s.param 6 ≤ 1024 * s.unit j * s.σ j ^ 2
  --> hh : s.h ≤ s.l;  hL : s.l ≤ 4000
  refine opLe_of_chains (N := s.param 3) (κ := s.param 4 / 1024) (least := 1024 * s.param 5) (A := s.param 6)
    (D := fun j => 1024 * s.unit j) (σ := fun j => s.σ j) (by norm_num) (by rify at hκ; linarith) (by positivity)
    (fun j hj => by grw [(hu j hj).1]) (fun j hj => mod_cast (hu j hj).2.2) hk (by positivity) (by positivity) hg
    (h.mono fun d hd c hc => ?_)
  --> d : Chance.Draw;  hd : s.Passes d;  c : ℕ;  hc : c < s.param 0  ⊢ (long)
  have ⟨V, h, e⟩ := hd
  --> V : ℕ → ℕ → ℕ;  h : s.test V = 1
  --> e : ∀ (c i : ℕ), V c i = s.run.entry d c (past (V c) i) (i / (s.L + 1)) (i % (s.L + 1))  ⊢ (long)
  obtain ⟨p, b⟩ := of_ite ((of_ite h).2.2 c hc)
  --> p : ∀ i < s.length, 0 < V c i
  --> b : √(∑ j ∈ range (2 * s.H), 1024 * ↑(s.unit j) * num (lane (V c (2 * s.param 3 * (s.L + 1) + j / 2)) (j + 1)) ^ 2) / s.bound ≤ 1
  --> ⊢ (long)
  have R : s.run.Ran d c (V c) (2 * s.param 3 + 1) := fun i hi => ⟨e c i, p i hi⟩
  refine ⟨_, _, R.chain hh hL hN (fun j hj => (hu j hj).2.1) hd.rowsP hd.rowsQ, R.start hh,
    le_of_eq_of_le (congrArg _ (sum_congr rfl fun j hj => ?_)) ((div_le_one hb).1 b)⟩
  --> j : ℕ;  hj : j ∈ range (2 * s.H)
  --> ⊢ 1024 * ↑(s.unit j) * num (s.run.val d c (V c) (2 * s.param 3) j) ^ 2 = 1024 * ↑(s.unit j) * num (lane (V c (2 * s.param 3 * (s.L + 1) + j / 2)) (j + 1)) ^ 2
  rw [← (R.lane hh (Nat.lt_succ_self _) (by rw [width_even]; exact mem_range.1 hj)).1]
  --> ⊢ 1024 * ↑(s.unit j) * num (lane (V c (2 * s.param 3 * s.run.S + j / 2)) (j + 1)) ^ 2 = …
  rfl

theorem opLe (C : s.Checked) (F : ∀ x < 3, s.S.Fits N (s.mat x)) (h : Likely s.Passes) :
    OpLe (2 * s.L) (2 * s.H) (fun i j => s.scale * s.K i j) s.scale := by
  obtain ⟨d, hd⟩ := h.exists
  --> d : Chance.Draw;  hd : s.Passes d
  obtain ⟨-, -, -, -, a, b⟩ := C.2.2.2.2.2.2.2.2.2.1
  --> a : 268435456 ≤ s.scale;  b : 9 * s.L * s.H ≤ (s.scale - 268435456) ^ 2
  rify [a] at b
  --> b : 9 * (↑s.l * 28) * (↑s.h * 28) ≤ (↑s.scale - 268435456) ^ 2
  rify at a
  --> a : 268435456 ≤ ↑s.scale
  refine ((opLe_cell C h).near (b := s.scale - 268435456) (by norm_num) ?_).mono (by linarith) (by linarith)
  --> ⊢ fro (2 * s.L) (2 * s.H) ((fun i j => ↑s.scale * s.K i j) - fun i j => num (s.cell i j)) ≤ ↑s.scale - 268435456
  refine Real.sqrt_le_iff.2 ⟨by linarith, (sum_le_sum fun i hi => sum_le_sum (g := fun _ => (3 / 2) ^ 2) fun j hj => ?_).trans ?_⟩
  --> i : ℕ;  hi : i ∈ range (2 * s.L);  j : ℕ;  hj : j ∈ range (2 * s.H)
  --> ⊢ ((fun i j => ↑s.scale * s.K i j) - fun i j => num (s.cell i j)) i j ^ 2 ≤ (3 / 2) ^ 2
  · grw [← cell_near C F (hd.lane (mem_range.1 hi) (mem_range.1 hj)).2, abs_sub_comm, sq_abs]; /-> ⊢ … ≤ (↑s.scale * s.K i j - num (s.cell i j)) ^ 2 -/ rfl
  --> ⊢ ∑ i ∈ range (2 * s.L), ∑ i ∈ range (2 * s.H), (3 / 2) ^ 2 ≤ (↑s.scale - 268435456) ^ 2
  · simp only [sum_const, card_range, nsmul_eq_mul, Nat.cast_mul, Nat.cast_ofNat]; /-> ⊢ 2 * (↑s.l * 28) * (2 * (↑s.h * 28) * (3 / 2) ^ 2) ≤ (↑s.scale - 268435456) ^ 2 -/ linarith

theorem contracts (C : s.Checked) (F : ∀ x < 3, s.S.Fits N (s.mat x)) (h : Likely s.Passes) (z : Fin s.n → ℝ) :
    (∑ j : Fin s.n, s.S.entry (s.mat 2) j 0 * s.t j * z j) ^ 2
      + ∑ x : Bool, ∑ i : Fin s.n, (∑ j : Fin s.n, s.S.entry (s.mat x.toNat) j i * s.t j * z j) ^ 2
        ≤ ∑ j : Fin s.n, s.den j * z j ^ 2 := by
  obtain _ | ⟨⟨o⟩⟩ := isEmpty_or_nonempty (Fin s.n)
  --> h✝ : IsEmpty (Fin s.n)
  · simp
  --> o : Fin s.n
  obtain ⟨⟨hL, hH, -, -, hs, -⟩, hd⟩ := C.2.2.2.2.2.2.2.2.2
  --> hd : ∀ j < s.n, ∀ x < 3, 0 < s.den j ∧ 0 < s.t j ∧ s.S.planes (s.mat x) ≤ 16 ∧ ∀ p < s.S.planes (s.mat x), ↑(s.mult j x p) ^ 2 * s.den j ≤ s.square j x p ∧ (288230376151711744 ≤ s.mult j x p ∨ s.square j x p ≤ (↑(s.mult j x p) + 1) ^ 2 * s.den j)
  --> hL : s.n < s.L;  hH : s.n ≤ 2 * s.H;  hs : 268435456 ≤ s.scale
  have a := opLe C F h fun j => if h : j < s.n then √(s.den j) * z ⟨j, h⟩ else 0
  --> a : ∑ i ∈ range (2 * s.L), (∑ j ∈ range (2 * s.H), (fun i j => ↑s.scale * s.K i j) i j * if h : j < s.n then √(s.den j) * z ⟨j, h⟩ else 0) ^ 2 ≤ ↑s.scale ^ 2 * ∑ j ∈ range (2 * s.H), (if h : j < s.n then √(s.den j) * z ⟨j, h⟩ else 0) ^ 2
  have e {f : ℕ → ℝ} (h : ∀ j, ¬j < s.n → f j = 0) : ∑ j ∈ range (2 * s.H), f j = ∑ j : Fin s.n, f j :=
    (sum_subset (range_mono hH) fun j _ hj => h j (mem_range.not.1 hj)).symm.trans (sum_range f)
  have d0 (j : Fin s.n) := (hd j j.2 0 three_pos).1
  --> d0 : ∀ (j : Fin s.n), 0 < s.den ↑j
  simp only [mul_assoc, ← mul_sum, mul_pow (s.scale : ℝ)] at a
  --> a : ↑s.scale ^ 2 * ∑ i ∈ range (2 * s.L), (∑ i_1 ∈ range (2 * s.H), s.K i i_1 * if h : i_1 < s.n then √(s.den i_1) * z ⟨i_1, h⟩ else 0) ^ 2 ≤ …
  rw [mul_le_mul_iff_right₀ (by positivity), e fun j hj => by simp [hj],
    sum_congr rfl fun i _ => congrArg (· ^ 2) (e fun j hj => by simp [hj])] at a
  --> a : ∑ i ∈ range (2 * s.L), (∑ j, s.K i ↑j * if h : ↑j < s.n then √(s.den ↑j) * z ⟨↑j, h⟩ else 0) ^ 2 ≤ ∑ j, (if h : ↑j < s.n then √(s.den ↑j) * z ⟨↑j, h⟩ else 0) ^ 2
  replace a := (sum_le_sum_of_subset_of_nonneg (range_mono (show 2 * s.n + 1 ≤ _ by omega)) fun _ _ _ => sq_nonneg _).trans a
  --> a : ∑ i ∈ range (2 * s.n + 1), … ≤ …
  rw [sum_range_succ, sum_blocks, add_comm] at a
  --> a : (∑ j, s.K (2 * s.n) ↑j * …) ^ 2 + ∑ k ∈ range 2, ∑ r ∈ range s.n, (∑ j, s.K (k * s.n + r) ↑j * if h : ↑j < s.n then √(s.den ↑j) * z ⟨↑j, h⟩ else 0) ^ 2 ≤ …
  simp only [sum_range, K, at_eq _ (Fin.is_lt _), at_le (Fin.is_lt _) (Fin.is_lt _).le] at a
  --> a : (∑ j, (if 2 * s.n ≤ 2 * s.n ∧ ↑j < s.n then s.S.entry (s.mat (2 * s.n / s.n)) (↑j) (2 * s.n % s.n) * s.t ↑j / √(s.den ↑j) else 0) * …) ^ 2 + ∑ x, ∑ x_1, (∑ x_2, (if True ∧ ↑x_2 < s.n then s.S.entry (s.mat ↑x) ↑x_2 ↑x_1 * s.t ↑x_2 / √(s.den ↑x_2) else 0) * if h : ↑x_2 < s.n then √(s.den ↑x_2) * z ⟨↑x_2, h⟩ else 0) ^ 2 ≤ …
  simpa [mul_pow, ← mul_assoc, fun j => (d0 j).le, fun j => (d0 j).ne', o.pos, add_comm] using a

end Side

structure Program where
  S : Ver.Store
  (n l h scale : ℕ)
  (param unit σ : ℕ → ℕ → ℕ)
  (η t : ℕ → ℝ)
  mult : ℕ → ℕ → ℕ → ℕ → ℕ

abbrev Program.side (p : Program) (k : ℕ) : Side := ⟨p.S, p.n, p.l, p.h, p.scale,
  fun x => if x < 2 then 2 * (1 - k) + x else 6 - k, p.param k, p.unit k, p.σ k,
  fun j => if k = 0 then 1 - p.η j else 1, p.t, p.mult k⟩

open Fock Matrix in
theorem Program.contracts (p : Program) {N : ℕ} {ψ : Mps (Fin p.n)}
    (C : ∀ k < 2, (p.side k).Checked) (P : Likely fun d => ∀ k < 2, (p.side k).Passes d) (F : ∀ μ < 7, p.S.Fits N μ)
    (hη : ∀ i < p.n, 0 < p.η i) (hs : ∀ i, ψ.s i = (p.t i)⁻¹)
    (ha : ∀ j, ψ.a j = p.S.entry 6 j 0) (hb : ∀ i, ψ.b i = p.S.entry 5 i 0)
    (hB : ∀ x i j, ψ.B x i j = p.S.entry x.toNat i j) (hT : ∀ x i j, ψ.B x i j = p.S.entry (2 + x.toNat) j i) :
    ψ.Contracts (p.η ·) := by
  have H (k hk) := Side.contracts (N := N) (C k hk) (fun x _ => F _ (by dsimp; /-> k : ℕ;  hk : k < 2;  x : ℕ;  x✝ : x < 3  ⊢ (if x < 2 then 2 * (1 - k) + x else 6 - k) < 7 -/ split_ifs <;> omega))
    (P.mono fun _ h => h k hk)
  --> H : ∀ k < 2, ∀ (z : Fin (p.side k).n → ℝ), (∑ j, (p.side k).S.entry ((p.side k).mat 2) (↑j) 0 * (p.side k).t ↑j * z j) ^ 2 + ∑ x, ∑ i, (∑ j, (p.side k).S.entry ((p.side k).mat x.toNat) ↑j ↑i * (p.side k).t ↑j * z j) ^ 2 ≤ ∑ j, (p.side k).den ↑j * z j ^ 2
  refine ⟨fun i => hs i ▸ inv_pos.2 ((C 0 two_pos).2.2.2.2.2.2.2.2.2.2 i i.2 0 three_pos).2.1, fun i => hη i i.2,
    fun z => ?_, fun z => ?_⟩
  --> z : Fin p.n → ℝ  ⊢ ∑ I, (ψ.tall *ᵥ z) I ^ 2 ≤ ∑ i, (1 - p.η ↑i) * z i ^ 2
  · simpa [Fintype.sum_prod_type, mulVec, dotProduct, Mps.tall, Mps.α, Mps.AL, hs, ha, hT] using H 0 two_pos z
  --> z : Fin p.n → ℝ  ⊢ ∑ J, (z ᵥ* ψ.wide) J ^ 2 ≤ ∑ i, z i ^ 2
  · simpa [Fintype.sum_prod_type, vecMul, dotProduct, Mps.wide, Mps.β, Mps.AR, hs, hb, hB, mul_comm] using H 1 one_lt_two z

end

end Probe.Cheb
end

section -- Rand.ChebTest
/-! The glue for `tools/gen/cheb.py`. It does not depend on the sizes.
nanoda hangs if it has to see `5404 = 193 * 28` inside a large term. So the twins are unfolded while their sizes are
variables, the sizes are rewritten to numerals, and everything that could be evaluated is generalised before comparing. -/

open Numerics

noncomputable def store : Ver.Store := ⟨28, verWord, verPlanes, fun μ p => verRowsOf (verPlane μ p),
  fun μ p => verChunksOf (verPlane μ p), fun μ p => verPlane μ p / 8589934592, verExpo⟩

namespace Probe.Cheb

noncomputable abbrev program : Program :=
  ⟨store, verN, rndLong, rndShort, rndScale, rndParam, rndUnit, rndSigma, verEta, rndT, rndMult⟩

theorem copies : rndCoins = coins ∧ rndPack = pack ∧ rndTerm = term ∧ rndNext = next ∧ verLane = Ver.lane :=
  ⟨funext₃ coins_eq, rfl, rfl, rfl, rfl⟩

theorem cell_eq (k i j) : rndCell k i j = (program.side k).cell i j := by
  delta rndCell rndPart rndMat Side.cell part
  dsimp +instances only [verN]
  rw [show store.digit = verDigit from rfl, show store.planes = verPlanes from rfl]

theorem bound_eq (k) : rndLimit k = (program.side k).bound := by
  simp only [rndLimit, rndKappa, rndGain, gain, Side.bound, limit, noise, Side.L, Side.H, rndLong, rndShort, Nat.reduceMul]

/-- Replaces a size by its numeral. -/
macro "fold " t:term : tactic => `(tactic| (
  have e := Eq.refl ($t : ℕ)
  conv at e => rhs; simp only [Side.L, Side.H, rndLong, rndShort, Nat.reduceMul, Nat.reduceAdd, Nat.reduceSub]
  rewrite [e]
  clear e))

macro "freeze" : tactic => `(tactic| generalize instAddNat = i1, instSubNat = i2, instMulNat = i3, Nat.instDiv = i4,
  Nat.instMod = i5, instMinNat = i6, Nat.decLt = i7)

theorem length_eq (k) : rndLength k = (program.side k).length := by
  rewrite [Side.length.eq_1, rndLength.eq_1, show (program.side k).param = rndParam k from rfl]
  --> ⊢ (2 * rndParam k 3 + 1) * 5405 = (2 * rndParam k 3 + 1) * ((program.side k).L + 1)
  fold (program.side k).L + 1
  --> ⊢ (2 * rndParam k 3 + 1) * 5405 = (2 * rndParam k 3 + 1) * 5405
  rfl

theorem V_eq (d k P Q cP cQ c i) : rndContracts.V d k P Q cP cQ c i =
    Run.entry ⟨rndLong, rndShort, rndParam k 1, rndParam k 4, rndUnit k, rndSigma k, P, Q, cP, cQ⟩ d c
      (Run.past (rndContracts.V d k P Q cP cQ c) i) (i / (rndLong * 28 + 1)) (i % (rndLong * 28 + 1)) := by
  rw [rndContracts.V]
  generalize rndContracts.V d k P Q cP cQ c = V
  --> V : ℕ → ℕ  ⊢ (long)
  have h (l h w κ u σ x) (e : x = Run.entry ⟨l, h, w, κ, u, σ, P, Q, cP, cQ⟩ d c (Run.past V i)
    (i / (l * 28 + 1)) (i % (l * 28 + 1))) := e
  --> h : ∀ (l h w κ : ℕ) (u σ : ℕ → ℕ) (x : ℕ), x = { l := l, h := h, w := w, κ := κ, unit := u, σ := σ, P := P, Q := Q, corrP := cP, corrQ := cQ }.entry d c (Run.past V i) (i / (l * 28 + 1)) (i % (l * 28 + 1)) → x = { l := l, h := h, w := w, κ := κ, unit := u, σ := σ, P := P, Q := Q, corrP := cP, corrQ := cQ }.entry d c (Run.past V i) (i / (l * 28 + 1)) (i % (l * 28 + 1))
  --> ⊢ (long)
  conv at h =>
    --> | ∀ (l h w κ : ℕ) (u σ : ℕ → ℕ) (x : ℕ), x = { l := l, h := h, w := w, κ := κ, unit := u, σ := σ, P := P, Q := Q, corrP := cP, corrQ := cQ }.entry d c (Run.past V i) (i / (l * 28 + 1)) (i % (l * 28 + 1)) → x = { l := l, h := h, w := w, κ := κ, unit := u, σ := σ, P := P, Q := Q, corrP := cP, corrQ := cQ }.entry d c (Run.past V i) (i / (l * 28 + 1)) (i % (l * 28 + 1))
    enter [l, h, w, κ, u, σ, x, 1, 2]
    --> l h w κ : ℕ;  u σ : ℕ → ℕ;  x : ℕ
    --> | { l := l, h := h, w := w, κ := κ, unit := u, σ := σ, P := P, Q := Q, corrP := cP, corrQ := cQ }.entry d c (Run.past V i) (i / (l * 28 + 1)) (i % (l * 28 + 1))
    delta Run.entry Run.val Run.back Run.width Run.past Run.S Run.L Run.H ker clamp corr term
    dsimp +instances only
  refine h _ _ _ _ _ _ _ ?_
  fold 2 * (rndLong * 28) * (rndShort * 28) - 28
  fold 2 * (rndLong * 28) * (rndShort * 28) - 4
  fold 1073741824 - 28
  fold 1073741824 - 4
  fold rndLong * 28 + 1
  fold rndLong * 28
  fold rndShort * 28
  fold rndLong
  fold rndShort
  rewrite [copies.1, copies.2.1, copies.2.2.2.1, copies.2.2.2.2]
  generalize Finset.range = rg, coins = co, pack = p, next = n, Ver.lane = l, rndSigma = σ, rndUnit = u
  --> rg : ℕ → Finset ℕ;  co : Chance.Draw → ℕ → ℕ → ℕ;  p : ℕ → ℕ → ℕ;  n : ℕ → ℕ → ℕ → ℕ → ℕ → ℕ → ℕ
  --> l σ u : ℕ → ℕ → ℕ  ⊢ (long)
  delta rndTerm
  freeze
  --> i1✝ : Add ℕ;  i2✝ : Sub ℕ;  i3✝ : Mul ℕ;  i4✝ : Div ℕ;  i5✝ : Mod ℕ;  i6✝ : Min ℕ
  --> i7✝ : (n m : ℕ) → Decidable (n < m)  ⊢ (long)
  simp only [zero_ne_one, false_and, if_false]

theorem test_eq (d k) : rndContracts d k = (program.side k).test
    (rndContracts.V d k (program.side k).P (program.side k).Q (program.side k).corrP (program.side k).corrQ) := by
  delta rndContracts
  generalize rndContracts.V d k = V
  --> V : (ℕ → ℕ) → (ℕ → ℕ) → (ℕ → ℕ) → (ℕ → ℕ) → ℕ → ℕ → ℕ  ⊢ (long)
  have h (s : Side) (x) (e : x = s.test (V s.P s.Q s.corrP s.corrQ)) := e
  --> h : ∀ (s : Side) (x : ℕ), x = s.test (V s.P s.Q s.corrP s.corrQ) → x = s.test (V s.P s.Q s.corrP s.corrQ)
  --> ⊢ (long)
  conv at h => enter [s, x, 1, 2]; delta Side.test Side.corrP Side.corrQ Side.Q Side.P Side.chain Side.table corr num
  refine h _ _ ?_
  fold (program.side k).L + 1
  fold (program.side k).L
  fold (program.side k).H
  rewrite [copies.2.1, copies.2.2.1, copies.2.2.2.2, funext₂ (cell_eq k), bound_eq, length_eq,
    show (program.side k).param = rndParam k from rfl, show (program.side k).unit = rndUnit k from rfl]
  generalize Finset.range = rg, (program.side k).cell = cell, (program.side k).bound = b, pack = p, term = t, Ver.lane = l,
    Nat.decidableBallLT = D
  --> rg : ℕ → Finset ℕ;  cell : ℕ → ℕ → ℕ;  b : ℝ;  p : ℕ → ℕ → ℕ;  t : ℕ → ℕ;  l : ℕ → ℕ → ℕ
  --> D : (n : ℕ) → (P : (k : ℕ) → k < n → Prop) → [(n_1 : ℕ) → (h : n_1 < n) → Decidable (P n_1 h)] → Decidable (∀ (n_1 : ℕ) (h : n_1 < n), P n_1 h)
  --> ⊢ (long)
  freeze
  --> i1✝ : Add ℕ;  i2✝ : Sub ℕ;  i3✝ : Mul ℕ;  i4✝ : Div ℕ;  i5✝ : Mod ℕ;  i6✝ : Min ℕ
  --> i7✝ : (n m : ℕ) → Decidable (n < m)  ⊢ (long)
  rfl

theorem passes {d k} (h : rndContracts d k = 1) : (program.side k).Passes d :=
  ⟨_, (test_eq d k).symm.trans h, V_eq d k _ _ _ _⟩

/-- These are the first two hypotheses of `program.contracts`. -/
theorem ready (h : Facts) : (∀ k < 2, (program.side k).Checked) ∧ Likely fun d => ∀ k < 2, (program.side k).Passes d := by
  obtain ⟨C, P, -⟩ := h
  --> P : 1 / 10 ^ 9 < Chance.law.real {d | Passes d}
  exact ⟨C, Likely.mono P fun d h k hk => passes (h.1 k hk)⟩

end Probe.Cheb
end

section -- Rand.Test
/-! An example of the glue. Give `Y` and `e` explicitly, as in `key`: unification does not find them. -/

open Numerics Probe

example (h : Facts) : fro 400 400 M ≤ 260 := by
  obtain ⟨hg, h, -⟩ := h
  have e (d w j) : coins d w j = rndCoins d w j := (coins_eq d w j).symm
  have key (d k w m n x y ρ) : test d k w m n x y ρ = stat k m (shot d w n M) 0 ρ / √(sharp k w x y ρ) := by
    unfold shot probe
    simp only [e]
    rfl
  exact fro_le_sharp (y := 0.25) (ρ := 5) (by norm_num) (by norm_num) (by norm_num) (show 0 < gain 64 4 3 from hg)
    (Likely.mono h fun d hd => ⟨shot d 4 400 M, 0, by simp [fro], (key ..).ge.trans hd.1⟩)
end

section -- Res.Metric
/-! Hidden Markov metrics: the sum, over the paths `q₀ … qₙ` of hidden states, of `w q₀ • G q₀ q₁ ⊗ ⋯ ⊗ G qₙ₋₁ qₙ`. -/

namespace Res

open Fock Finset Matrix Kronecker

noncomputable section

variable {I J H : Type} [Fintype I] [Fintype J] [Fintype H]

abbrev Mat (I : Type) := Matrix I I ℝ

def bf (A : Mat I) (x y : I → ℝ) : ℝ := x ⬝ᵥ A *ᵥ y

def osum {R : Type} [Zero R] (c : R) (A : Matrix I J R) : Matrix (Option I) (Option J) R :=
  .of fun i j => i.elim (j.elim c fun _ => 0) fun i => j.elim 0 (A i)

section bf

variable (A B : Mat I) (x y z : I → ℝ) (c : ℝ)

theorem bf_eq : bf A x y = ∑ i, ∑ j, A i j * (x i * y j) := by
  simp only [bf, dotProduct, mulVec, Finset.mul_sum, mul_left_comm]

@[simp] theorem bf_zero : bf 0 x y = 0 := by simp [bf]

@[simp] theorem bf_zero_left : bf A 0 y = 0 := by simp [bf]

@[simp] theorem bf_add : bf (A + B) x y = bf A x y + bf B x y := by simp [bf, add_mulVec]

@[simp] theorem bf_sub : bf (A - B) x y = bf A x y - bf B x y := by simp [bf, sub_mulVec]

@[simp] theorem bf_neg : bf (-A) x y = -bf A x y := by simp [bf, neg_mulVec]

@[simp] theorem bf_smul : bf (c • A) x y = c * bf A x y := by simp [bf, smul_mulVec]

@[simp] theorem bf_sum (A : J → Mat I) : bf (∑ j, A j) x y = ∑ j, bf (A j) x y := by
  simp [bf, sum_mulVec, dotProduct_sum]

@[simp] theorem bf_transpose : bf Aᵀ x y = bf A y x := by
  rw [bf, dotProduct_mulVec, vecMul_transpose, dotProduct_comm, bf]

theorem bf_add_right : bf A x (y + z) = bf A x y + bf A x z := by simp [bf, mulVec_add]

theorem bf_smul_right : bf A x (c • y) = c * bf A x y := by simp [bf, mulVec_smul]

theorem bf_mul : bf (A * B) x y = bf A x (B *ᵥ y) := by simp [bf]

theorem bf_gram (F F' : Matrix J I ℝ) : bf (Fᵀ * F') x y = F *ᵥ x ⬝ᵥ F' *ᵥ y := by
  rw [bf, ← mulVec_mulVec, dotProduct_mulVec, vecMul_transpose]

theorem bf_conj (F : Matrix J I ℝ) (A : Mat J) : bf (Fᵀ * A * F) x y = bf A (F *ᵥ x) (F *ᵥ y) := by
  rw [Matrix.mul_assoc, bf_gram, ← mulVec_mulVec, bf]

theorem bf_osum (x y : Option I → ℝ) :
    bf (osum c A) x y = c * (x none * y none) + bf A (fun i => x (some i)) fun i => y (some i) := by
  simp [bf_eq, osum]

theorem bf_kron (B : Mat J) (x y : I × J → ℝ) :
    bf (A ⊗ₖ B) x y = ∑ a, ∑ b, B a b * bf A (fun i => x (i, a)) fun i => y (i, b) := by
  simp only [bf_eq, Fintype.sum_prod_type_right, Finset.mul_sum, kronecker_apply, mul_assoc, mul_left_comm (B _ _)]
  --> ⊢ ∑ x_1, ∑ x_2, ∑ x_3, ∑ x_4, A x_2 x_4 * (x (x_2, x_1) * (B x_1 x_3 * y (x_4, x_3))) = ∑ x_1, ∑ x_2, ∑ x_3, ∑ x_4, A x_3 x_4 * (x (x_3, x_1) * (B x_1 x_2 * y (x_4, x_2)))
  exact sum_congr rfl fun _ _ => sum_comm

open MatrixOrder in
theorem exists_gram {A : Mat I} (h : A.PosSemidef) : ∃ B : Mat I, A = Bᵀ * B := Lite.psd_square h

theorem psd_of_bf {A : Mat I} (h : Aᵀ = A) (h' : ∀ x, 0 ≤ bf A x x) : A.PosSemidef :=
  .of_dotProduct_mulVec_nonneg h h'

end bf

/-! ### Kernels -/

abbrev Ker := Word → Word → ℝ

/-- Contracts the first letters with a matrix. -/
def con : Mat Bool →ₗ[ℝ] Ker →ₗ[ℝ] Ker := by
  refine .mk₂ ℝ (fun T k u v => ∑ a, ∑ b, T a b * k (a :: u) (b :: v)) ?_ ?_ ?_ ?_ <;> intros <;> ext <;> simp <;> ring

theorem con_apply (T : Mat Bool) (k : Ker) (u v : Word) : con T k u v = ∑ a, ∑ b, T a b * k (a :: u) (b :: v) := rfl

def Pos (k : Ker) : Prop := ∀ (I : Type) [Fintype I] (w : I → Word) (c : I → ℝ), 0 ≤ ∑ i, ∑ j, c i * c j * k (w i) (w j)

theorem Pos.diag {k : Ker} (h : Pos k) (u : Word) : 0 ≤ k u u := by simpa using h Unit (fun _ => u) 1

theorem Pos.sum {k : J → Ker} (h : ∀ j, Pos (k j)) : Pos (∑ j, k j) :=
  sum_induction _ Pos (fun a b ha hb I _ w c => by simpa [mul_add, sum_add_distrib] using add_nonneg (ha I w c) (hb I w c))
    (by simp [Pos]) fun j _ => h j

theorem Pos.con {k : Ker} (h : Pos k) {T : Mat Bool} (hT : T.PosSemidef) : Pos (con T k) := fun I _ w c => by
  --> ⊢ 0 ≤ ∑ i, ∑ j, c i * c j * (Res.con T) k (w i) (w j)
  obtain ⟨B, rfl⟩ := exists_gram hT
  --> B : Mat Bool;  hT : (Bᵀ * B).PosSemidef  ⊢ 0 ≤ ∑ i, ∑ j, c i * c j * (Res.con (Bᵀ * B)) k (w i) (w j)
  have this (s) := h (I × Bool) (fun i => i.2 :: w i.1) fun i => B s i.2 * c i.1
  --> this : ∀ (s : Bool), 0 ≤ ∑ i, ∑ j, B s i.2 * c i.1 * (B s j.2 * c j.1) * k (i.2 :: w i.1) (j.2 :: w j.1)
  refine (add_nonneg (this true) (this false)).trans_eq ?_
  --> ⊢ ∑ i, ∑ j, B true i.2 * c i.1 * (B true j.2 * c j.1) * k (i.2 :: w i.1) (j.2 :: w j.1) + ∑ i, ∑ j, B false i.2 * c i.1 * (B false j.2 * c j.1) * k (i.2 :: w i.1) (j.2 :: w j.1) = …
  simp only [Fintype.sum_prod_type, Fintype.sum_bool, ← sum_add_distrib, con_apply, Matrix.mul_apply, transpose_apply]
  congr! 2; /-> x✝¹ : I;  a✝¹ : x✝¹ ∈ univ;  x✝ : I;  a✝ : x✝ ∈ univ  ⊢ (long) -/ ring

theorem pos_bf {A : Mat I} (h : ∀ x, 0 ≤ bf A x x) (X : Word → I → ℝ) : Pos fun u v => bf A (X u) (X v) :=
  fun _ _ w c => (h (∑ i, c i • X (w i))).trans_eq <| by
    --> ⊢ bf A (∑ i, c i • X (w i)) (∑ i, c i • X (w i)) = ∑ i, ∑ j, c i * c j * (fun u v => bf A (X u) (X v)) (w i) (w j)
    rw [bf, sum_dotProduct]
    --> ⊢ ∑ i, c i • X (w i) ⬝ᵥ A *ᵥ ∑ i, c i • X (w i) = …
    simp [bf, mulVec_sum, dotProduct_sum, mulVec_smul, mul_assoc, mul_left_comm]

def outer (x y : Word → ℝ) : Ker := fun u v => x u * y v

theorem pos_outer (x : Word → ℝ) : Pos (outer x x) := fun _ _ w c =>
  (mul_self_nonneg (∑ i, c i * x (w i))).trans_eq <| by rw [sum_mul_sum]; congr! 2; unfold outer; /-> x✝² : Fintype x✝³;  w : x✝³ → Word;  c : x✝³ → ℝ;  x✝¹ : x✝³;  a✝¹ : x✝¹ ∈ univ;  x✝ : x✝³;  a✝ : x✝ ∈ univ  ⊢ c x✝¹ * x (w x✝¹) * (c x✝ * x (w x✝)) = c x✝¹ * c x✝ * (x (w x✝¹) * x (w x✝)) -/ ring

/-! ### Metrics -/

abbrev Edges (H : Type) := H → H → Mat Bool

def tr (G : Edges H) : (H → Ker) →ₗ[ℝ] H → Ker := .pi fun p => ∑ q, con (G q p) ∘ₗ .proj q

theorem tr_apply (G : Edges H) (f : H → Ker) (p : H) : tr G f p = ∑ q, con (G q p) (f q) := by simp [tr]

def atNil : (H → Ker) →ₗ[ℝ] ℝ where
  toFun f := ∑ q, f q [] []
  map_add' _ _ := sum_add_distrib
  map_smul' _ _ := (Finset.mul_sum ..).symm

theorem atNil_apply (f : H → Ker) : atNil f = ∑ q, f q [] [] := rfl

/-- Pairs each `f q` with the metric started at `q`, on the words shorter than `n`. -/
def tot (G : Edges H) : ℕ → (H → Ker) →ₗ[ℝ] ℝ
  | 0 => 0
  | n + 1 => atNil + tot G n ∘ₗ tr G

/-- The derivative of `tot` in the direction `dG`. -/
def dtot (G dG : Edges H) : ℕ → (H → Ker) →ₗ[ℝ] ℝ
  | 0 => 0
  | n + 1 => tot G n ∘ₗ tr dG + dtot G dG n ∘ₗ tr G

structure Metric (R H : Type) where
  w : H → R
  G : H → H → Matrix Bool Bool R

def Metric.val (P : Metric ℝ H) (n : ℕ) (x : Word → ℝ) : ℝ := tot P.G n fun q => P.w q • outer x x

def Psd (G : Edges H) : Prop := ∀ q p, (G q p).PosSemidef

variable {G dG : Edges H} {n : ℕ} {f : H → Ker}

theorem tot_succ : tot G (n + 1) f = atNil f + tot G n (tr G f) := rfl

theorem dtot_succ : dtot G dG (n + 1) f = tot G n (tr dG f) + dtot G dG n (tr G f) := rfl

/-- `x` lives on the words shorter than `n`. -/
def Supp {E : Type} [Zero E] (n : ℕ) (x : Word → E) : Prop := ∀ u, n ≤ u.length → x u = 0

theorem supp_tr (h : ∀ q, Supp (n + 1) (f q)) (p : H) : Supp n (tr G f p) := fun u hu => by
  --> ⊢ (tr G) f p u = 0
  ext; /-> ⊢ (tr G) f p u x✝ = 0 x✝ -/ simp [tr_apply, con_apply, fun q a => h q (a :: u) (by simpa)]

theorem tot_stable (h : ∀ q, Supp n (f q)) : tot G n f = tot G (n + 1) f := by
  induction n generalizing f with
  --> h : ∀ (q : H), Supp 0 (f q)  ⊢ (tot G 0) f = (tot G (0 + 1)) f
  | zero => simp [tot, atNil_apply, h _ [] le_rfl]
  --> ih : ∀ {f : H → Ker}, (∀ (q : H), Supp n (f q)) → (tot G n) f = (tot G (n + 1)) f
  --> h : ∀ (q : H), Supp (n + 1) (f q)  ⊢ (tot G (n + 1)) f = (tot G (n + 1 + 1)) f
  | succ n ih => rw [tot_succ, ih (supp_tr h)]; /-> ⊢ atNil f + (tot G (n + 1)) ((tr G) f) = (tot G (n + 1 + 1)) f -/ rfl

theorem dtot_stable (h : ∀ q, Supp n (f q)) : dtot G dG n f = dtot G dG (n + 1) f := by
  induction n generalizing f with
  --> h : ∀ (q : H), Supp 0 (f q)  ⊢ (dtot G dG 0) f = (dtot G dG (0 + 1)) f
  | zero => simp [tot, dtot]
  --> ih : ∀ {f : H → Ker}, (∀ (q : H), Supp n (f q)) → (dtot G dG n) f = (dtot G dG (n + 1)) f
  --> h : ∀ (q : H), Supp (n + 1) (f q)  ⊢ (dtot G dG (n + 1)) f = (dtot G dG (n + 1 + 1)) f
  | succ n ih => rw [dtot_succ, ih (supp_tr h), tot_stable (supp_tr h)]; /-> ⊢ (tot G (n + 1)) ((tr dG) f) + (dtot G dG (n + 1)) ((tr G) f) = (dtot G dG (n + 1 + 1)) f -/ rfl

theorem Psd.pos_tr (hG : Psd G) (h : ∀ q, Pos (f q)) (p : H) : Pos (tr G f p) :=
  tr_apply G f p ▸ .sum fun q => (h q).con (hG q p)

theorem atNil_nonneg (h : ∀ q, Pos (f q)) : 0 ≤ atNil f := sum_nonneg fun q _ => (h q).diag _

theorem Psd.tot_nonneg (hG : Psd G) (h : ∀ q, Pos (f q)) : 0 ≤ tot G n f := by
  induction n generalizing f with
  --> ⊢ 0 ≤ (tot G 0) f
  | zero => rfl
  --> ih : ∀ {f : H → Ker}, (∀ (q : H), Pos (f q)) → 0 ≤ (tot G n) f  ⊢ 0 ≤ (tot G (n + 1)) f
  | succ n ih => exact add_nonneg (atNil_nonneg h) (ih (hG.pos_tr h))

theorem Pos.smul {k : Ker} (h : Pos k) {a : ℝ} (ha : 0 ≤ a) : Pos (a • k) := fun I _ w c => by
  --> ⊢ 0 ≤ ∑ i, ∑ j, c i * c j * (a • k) (w i) (w j)
  simpa [Finset.mul_sum, mul_left_comm a] using mul_nonneg ha (h I w c)

theorem Psd.tot_swap (hG : Psd G) : tot G n (fun q u v => f q v u) = tot G n f := by
  induction n generalizing f with
  --> ⊢ ((tot G 0) fun q u v => f q v u) = (tot G 0) f
  | zero => rfl
  | succ n ih =>
    --> ih : ∀ {f : H → Ker}, ((tot G n) fun q u v => f q v u) = (tot G n) f
    --> ⊢ ((tot G (n + 1)) fun q u v => f q v u) = (tot G (n + 1)) f
    rw [tot_succ, tot_succ, ← ih (f := tr G f)]
    --> ⊢ (atNil fun q u v => f q v u) + (tot G n) ((tr G) fun q u v => f q v u) = atNil f + (tot G n) fun q u v => (tr G) f q v u
    refine congrArg (atNil f + tot G n ·) ?_
    --> ⊢ ((tr G) fun q u v => f q v u) = fun q u v => (tr G) f q v u
    ext p u v
    --> p : H;  u v : Word  ⊢ (tr G) (fun q u v => f q v u) p u v = (tr G) f p v u
    have this (q) : G q p true false = G q p false true := (hG q p).1.apply _ _
    simp only [tr_apply, Finset.sum_apply, con_apply, Fintype.sum_bool, this]
    --> ⊢ ∑ c, (G c p true true * f c (true :: v) (true :: u) + G c p false true * f c (false :: v) (true :: u) + (G c p false true * f c (true :: v) (false :: u) + G c p false false * f c (false :: v) (false :: u))) = ∑ c, (G c p true true * f c (true :: v) (true :: u) + G c p false true * f c (true :: v) (false :: u) + (G c p false true * f c (false :: v) (true :: u) + G c p false false * f c (false :: v) (false :: u)))
    congr! 1; ring

theorem dtot_smul (c : ℝ) : dtot G (c • dG) n f = c * dtot G dG n f := by
  induction n generalizing f with
  --> ⊢ (dtot G (c • dG) 0) f = c * (dtot G dG 0) f
  | zero => simp [dtot]
  | succ n ih =>
    --> ih : ∀ {f : H → Ker}, (dtot G (c • dG) n) f = c * (dtot G dG n) f
    --> ⊢ (dtot G (c • dG) (n + 1)) f = c * (dtot G dG (n + 1)) f
    have : tr (c • dG) f = c • tr dG f := by funext p; /-> p : H  ⊢ (tr (c • dG)) f p = (c • (tr dG) f) p -/ simp [tr_apply, smul_sum]
    simp [dtot_succ, ih, this, mul_add]

theorem Psd.dtot_le (hG : Psd G) (h : ∀ q, Pos (f q)) : dtot G G n f ≤ n * tot G n f := by
  induction n generalizing f with
  --> ⊢ (dtot G G 0) f ≤ ↑0 * (tot G 0) f
  | zero => simp [dtot]
  | succ n ih =>
    --> ih : ∀ {f : H → Ker}, (∀ (q : H), Pos (f q)) → (dtot G G n) f ≤ ↑n * (tot G n) f
    --> ⊢ (dtot G G (n + 1)) f ≤ ↑(n + 1) * (tot G (n + 1)) f
    grw [dtot_succ, tot_succ, ih (hG.pos_tr h), ← atNil_nonneg h]
    --> ⊢ (tot G n) ((tr G) f) + ↑n * (tot G n) ((tr G) f) ≤ ↑(n + 1) * (0 + (tot G n) ((tr G) f))
    push_cast; /-> ⊢ (tot G n) ((tr G) f) + ↑n * (tot G n) ((tr G) f) ≤ (↑n + 1) * (0 + (tot G n) ((tr G) f)) -/ linarith

/-- On nonempty words, the metric started at `q` is `∑ j, C q j • P j` for some positive forms `P j`. -/
def Cone (G : Edges H) (C : H → H → ℝ) : Prop :=
  ∀ n (f : H → Ker), (∀ j, Pos (∑ q, C q j • f q)) → 0 ≤ tot G n (tr G f)

theorem cone_of {C : H → H → ℝ} (T : H → Option H → Mat Bool) (hT : ∀ j k, (T j k).PosSemidef)
    (e : ∀ q (k : Option H), ∑ p, k.elim 1 (C p) • G q p = ∑ j, C q j • T j k) : Cone G C := by
  intro n
  --> n : ℕ  ⊢ ∀ (f : H → Ker), (∀ (j : H), Pos (∑ q, C q j • f q)) → 0 ≤ (tot G n) ((tr G) f)
  induction n with
  --> ⊢ ∀ (f : H → Ker), (∀ (j : H), Pos (∑ q, C q j • f q)) → 0 ≤ (tot G 0) ((tr G) f)
  | zero => intros; /-> f✝ : H → Ker;  a✝ : ∀ (j : H), Pos (∑ q, C q j • f✝ q)  ⊢ 0 ≤ (tot G 0) ((tr G) f✝) -/ rfl
  | succ n ih =>
    --> ih : ∀ (f : H → Ker), (∀ (j : H), Pos (∑ q, C q j • f q)) → 0 ≤ (tot G n) ((tr G) f)
    --> ⊢ ∀ (f : H → Ker), (∀ (j : H), Pos (∑ q, C q j • f q)) → 0 ≤ (tot G (n + 1)) ((tr G) f)
    intro f h
    --> f : H → Ker;  h : ∀ (j : H), Pos (∑ q, C q j • f q)
    have (k : Option H) : Pos (∑ p, k.elim 1 (C p) • tr G f p) := by
      convert Pos.sum fun j => (h j).con (hT j k) using 1
      --> ⊢ ∑ p, k.elim 1 (C p) • (tr G) f p = ∑ j, (con (T j k)) (∑ q, C q j • f q)
      have := sum_congr (s₁ := univ) rfl fun q _ => congrArg (con · (f q)) (e q k)
      --> this : ∑ q, (con (∑ p, k.elim 1 (C p) • G q p)) (f q) = ∑ q, (con (∑ j, C q j • T j k)) (f q)
      simp only [tr_apply, map_sum, map_smul, LinearMap.sum_apply, LinearMap.smul_apply, smul_sum] at this ⊢
      --> this : ∑ x, ∑ x_1, k.elim 1 (C x_1) • (con (G x x_1)) (f x) = ∑ x, ∑ x_1, C x x_1 • (con (T x_1 k)) (f x)
      --> ⊢ ∑ x, ∑ x_1, k.elim 1 (C x) • (con (G x_1 x)) (f x_1) = ∑ x, ∑ x_1, C x_1 x • (con (T x k)) (f x_1)
      rw [sum_comm, this, sum_comm]
    exact add_nonneg (by simpa [atNil_apply] using (this none).diag []) (ih _ fun j => this (some j))

/-- Compares the metric `T` started at `g` with the mixture `L g` of the starts of `P`. The sign `σ` says which is larger. -/
theorem val_le_val {P : Metric ℝ H} {T : Metric ℝ J} (hP : Psd P.G) (hT : Psd T.G) (σ : ℝ) (L : J → H → ℝ)
    (hG : ∀ g p, (σ • (∑ q, L g q • P.G q p - ∑ j, L j p • T.G g j)).PosSemidef) (h1 : ∀ g, 0 ≤ σ * (∑ q, L g q - 1))
    (h0 : ∀ g, 0 ≤ T.w g) (hw : ∀ q, 0 ≤ σ * (P.w q - ∑ g, L g q * T.w g)) (n : ℕ) (x : Word → ℝ) :
    σ * T.val n x ≤ σ * P.val n x := by
  have mono {n} {f f' : H → Ker} (h : ∀ q, Pos (σ • (f' q - f q))) : σ * tot P.G n f ≤ σ * tot P.G n f' := by
    simpa [mul_sub] using hP.tot_nonneg (f := σ • (f' - f)) (n := n) h
  have (f : J → Ker) (h : ∀ g, Pos (f g)) : σ * tot T.G n f ≤ σ * tot P.G n fun q => ∑ g, L g q • f g := by
    induction n generalizing f with
    --> ⊢ σ * (tot T.G 0) f ≤ σ * (tot P.G 0) fun q => ∑ g, L g q • f g
    | zero => rfl
    | succ n ih =>
      --> ih : ∀ (f : J → Ker), (∀ (g : J), Pos (f g)) → σ * (tot T.G n) f ≤ σ * (tot P.G n) fun q => ∑ g, L g q • f g
      --> ⊢ σ * (tot T.G (n + 1)) f ≤ σ * (tot P.G (n + 1)) fun q => ∑ g, L g q • f g
      rw [tot_succ, tot_succ, mul_add, mul_add]
      --> ⊢ σ * atNil f + σ * (tot T.G n) ((tr T.G) f) ≤ (σ * atNil fun q => ∑ g, L g q • f g) + σ * (tot P.G n) ((tr P.G) fun q => ∑ g, L g q • f g)
      refine add_le_add ?_ ((ih _ (hT.pos_tr h)).trans (mono fun p => ?_))
      --> ⊢ σ * atNil f ≤ σ * atNil fun q => ∑ g, L g q • f g
      · simp only [atNil_apply, Finset.sum_apply, Pi.smul_apply, smul_eq_mul]
        --> ⊢ σ * ∑ q, f q [] [] ≤ σ * ∑ x, ∑ x_1, L x_1 x * f x_1 [] []
        rw [sum_comm, Finset.mul_sum, Finset.mul_sum]
        --> ⊢ ∑ i, σ * f i [] [] ≤ ∑ i, σ * ∑ x, L i x * f i [] []
        exact sum_le_sum fun g _ => by rw [← Finset.sum_mul]; /-> g : J;  x✝ : g ∈ univ  ⊢ σ * f g [] [] ≤ σ * ((∑ i, L g i) * f g [] []) -/ linarith [mul_nonneg (h1 g) ((h g).diag [])]
      --> p : H  ⊢ Pos (σ • ((tr P.G) (fun q => ∑ g, L g q • f g) p - ∑ g, L g p • (tr T.G) f g))
      convert Pos.sum fun g => (h g).con (hG g p) using 1
      --> ⊢ σ • … = ∑ j, (con (σ • (∑ q, L j q • P.G q p - ∑ j_1, L j_1 p • T.G j j_1))) (f j)
      simp only [tr_apply, map_sum, map_smul, map_sub, LinearMap.sum_apply, LinearMap.smul_apply, LinearMap.sub_apply,
        smul_sum, smul_sub, sum_sub_distrib]
      --> ⊢ ∑ x, ∑ x_1, σ • L x_1 x • (con (P.G x p)) (f x_1) - ∑ x, ∑ x_1, σ • L x p • (con (T.G x_1 x)) (f x_1) = ∑ x, ∑ x_1, σ • L x x_1 • (con (P.G x_1 p)) (f x) - ∑ x, ∑ x_1, σ • L x_1 p • (con (T.G x x_1)) (f x)
      congr 1 <;> exact sum_comm
  refine (this _ fun g => (pos_outer x).smul (h0 g)).trans (mono fun q => ?_)
  --> q : H  ⊢ Pos (σ • (P.w q • outer x x - ∑ g, L g q • T.w g • outer x x))
  simpa only [mul_smul, sub_smul, sum_smul] using (pos_outer x).smul (hw q)

end

end Res
end

section -- Res.Tele
/-! Finitely many matrix inequalities make an operator dissipative for a hidden Markov metric.
The letters already read are compressed, by isometries `W`, into a register `Rg` and a discarded index `Kr`.
The energy still to come is bounded by a storage function `Q` of the register and the last letter. -/

namespace Res

open Fock Finset Matrix Kronecker

noncomputable section

variable {I H Rg Kr : Type} [Fintype I] [Fintype H] [DecidableEq H] [Fintype Rg] [DecidableEq Rg] [Fintype Kr]
  [DecidableEq Kr]

/-- Either nothing has been read, or an `I` and then a letter. -/
abbrev Ext (I : Type) := Option (I × Bool)

def split : Ext (Ext Rg) → Option Bool ⊕ Rg × Bool × Bool
  | none => .inl none
  | some (none, b) => .inl (some b)
  | some (some (i, a), b) => .inr (i, a, b)

def unext : Ext (Option I) → Option I × Option Bool
  | none => (none, none)
  | some (r, b) => (r, some b)

section

variable {R : Type} [Zero R] [One R] [Mul R]

def Lam (w : R) (G : Matrix Bool Bool R) : Matrix (Ext Rg) (Ext Rg) R := osum w (1 ⊗ₖ G)

def mix (A : Matrix (Option Bool) (Option Bool) R) (B : Matrix (Bool × Bool) (Bool × Bool) R) :
    Matrix (Ext (Ext Rg)) (Ext (Ext Rg)) R := (fromBlocks A 0 0 (1 ⊗ₖ B)).submatrix split split

structure Tele (R H Rg Kr : Type) where
  k : Kr
  w : H → H → R
  W : H → H → Kr → Matrix Rg (Ext Rg) R
  Q : H → Option H → Matrix (Ext Rg) (Ext Rg) R
  Y : H → Option H → Matrix (Option Bool) (Option Bool) R

def Tele.F (c : Tele R H Rg Kr) (q p : H) (k : Kr) : Matrix (Ext Rg) (Ext (Ext Rg)) R :=
  osum (if (p, k) = (q, c.k) then 1 else 0) (c.W q p k ⊗ₖ 1)

end

def hmat (M : Op) : Mat (Bool × Bool) := .of fun i j => M.h i.1 i.2 j.1 j.2

def endMat (e : Fock.End) : Mat (Option Bool) := .of fun i j => i.elim (j.elim 0 e.d) fun a => j.elim (e.c a) (e.m a)

variable (M : Op) (κ : ℝ) (P dP : Metric ℝ H) (c : Tele ℝ H Rg Kr) (n : ℕ)

/-- The derivative of `P.val n x`, when `P' = dP` and `x' = κ / 2 • M x`. -/
def energy (x : Word → ℝ) : ℝ :=
  (tot P.G n fun q => (κ * P.w q) • outer x (M.app x) + dP.w q • outer x x) + dtot P.G dP.G n fun q => P.w q • outer x x

def headMat : Option H → Mat (Option Bool)
  | none => osum (κ * M.m * ∑ p, P.w p) 0
  | some u => osum (dP.w u) 0 + κ • (osum (P.w u) (∑ p, P.w p • P.G p u) * endMat M.L)

def Tele.blk (q : H) (u : Option H) : Mat (Ext (Ext Rg)) :=
  mix (c.Y q u) (-κ • ∑ p, P.G q p ⊗ₖ u.elim 0 (P.G p) * hmat M) + ∑ p, (∑ k, (c.F q p k)ᵀ * c.Q p u * c.F q p k
    - osum 0 (Lam (c.w q p) (P.G q p) ⊗ₖ u.elim 0 (dP.G p) + c.Q q (some p) ⊗ₖ u.elim 0 (P.G p)))

def Tele.fin (q : H) : Mat (Ext Rg × Option Bool) :=
  (∑ u, c.Q q u) ⊗ₖ osum 1 0 + κ • ∑ p, Lam (c.w q p) (P.G q p) ⊗ₖ (osum 1 (∑ u, P.G p u) * endMat M.R)

structure Tele.Valid (C : H → H → ℝ) : Prop where
  w : ∀ p, P.w p = ∑ q, c.w q p
  Y : ∀ u, ∑ q, c.Y q u = -headMat M κ P dP u
  iso : ∀ q p, Lam (c.w q p) (P.G q p) = ∑ k, (c.W q p k)ᵀ * c.W q p k
  cone : Cone P.G C
  blk : ∀ q j z, 0 ≤ ∑ u, C u j * bf (c.blk M κ P dP q (some u)) z z
  fin : ∀ q z, bf (c.fin M κ P q) z z ≤ ∑ u, bf (c.blk M κ P dP q u) (z ∘ unext) (z ∘ unext)

theorem bf_one (x y : Rg → ℝ) : bf 1 x y = x ⬝ᵥ y := by simp [bf]

theorem bf_Lam (w : ℝ) (G : Mat Bool) (x y : Ext Rg → ℝ) : bf (Lam w G) x y =
    w * (x none * y none) + ∑ a, ∑ b, G a b * ((fun i => x (some (i, a))) ⬝ᵥ fun i => y (some (i, b))) := by
  simp only [Lam, bf_osum, bf_kron, bf_one]

theorem bf_mix (A B) (x y : Ext (Ext Rg) → ℝ) : bf (mix A B) x y =
    (bf A (fun o => x (o.map (none, ·))) fun o => y (o.map (none, ·))) +
      ∑ i, bf B (fun a => x (some (some (i, a.1), a.2))) fun a => y (some (some (i, a.1), a.2)) := by
  simp [bf_eq, mix, split, Fintype.sum_prod_type, one_apply, -Fintype.univ_bool, add_assoc]

def extend (X : Word → Option I → ℝ) (u : Word) (i : Ext (Option I)) : ℝ := i.elim (X u none) fun i => X (i.2 :: u) i.1

variable (X : Word → Ext Rg → ℝ)

def Tele.next (q p : H) (k : Kr) (u : Word) : Ext Rg → ℝ := c.F q p k *ᵥ extend X u

theorem Tele.next_none (q p k u) : c.next X q p k u none = if (p, k) = (q, c.k) then X u none else 0 := by
  simp [next, F, mulVec, dotProduct, osum, extend]

theorem Tele.next_some (q p k u i a) : c.next X q p k u (some (i, a)) = (c.W q p k *ᵥ X (a :: u)) i := by
  simp [next, F, mulVec, dotProduct, osum, extend, Fintype.sum_prod_type, one_apply]

/-- The terms between the last letter read and the next. -/
def pre : Word → Ext Rg → ℝ
  | b :: v, some (i, a) => ∑ c, ∑ d, M.h a b c d * X (d :: v) (some (i, c))
  | _, _ => 0

def act (v : Word) : Ext Rg → ℝ := pre M X v + fun r => M.inner (X · r) v

def lastBond (b : Bool) (r : Ext Rg) : ℝ := M.bond (X · r) b []

def later (b : Bool) (v : Word) : Ext Rg → ℝ :=
  (fun r => M.inner (X · r) (b :: v)) + (if v = [] then -1 else 0 : ℝ) • lastBond M X b

theorem act_next (q p k v i b) : act M (c.next X q p k) v (some (i, b)) = (c.W q p k *ᵥ later M X b v) i := by
  cases v <;> simp only [act, Pi.add_apply, pre, Tele.next_some, mulVec, dotProduct, Op.inner_sum, Op.inner_const_mul,
    Fintype.sum_bool, Finset.mul_sum, ← sum_add_distrib, zero_add] <;> congr! 1
  --> x✝ : Ext Rg;  a✝ : x✝ ∈ univ
  --> ⊢ c.W q p k i x✝ * M.inner (fun u => X (b :: u) x✝) [] = c.W q p k i x✝ * later M X b [] x✝
  · simp [later, lastBond, Op.inner]
  --> tail✝ : List Bool;  x✝ : Ext Rg;  a✝ : x✝ ∈ univ  ⊢ (long)
  · rw [later, Pi.add_apply, Op.inner.eq_2 _ _ b]; simp [Op.bond]; ring

def remA (q : H) (w : H → ℝ) (p : H) : Ker := fun u v =>
  κ * bf (Lam (w p) (P.G q p)) (X u) (act M X v) + bf (c.Q q (some p)) (X u) (X v)

def remB (q : H) (w : H → ℝ) (p : H) : Ker := fun u v => bf (Lam (w p) (P.G q p)) (X u) (X v)

/-- The energy still to come, plus the storage. -/
def rem (q : H) (w : H → ℝ) : ℝ :=
  tot P.G n (remA M κ P c X q w) + dtot P.G dP.G n (remB P X q w) + bf (c.Q q none) (X []) (X [])

def headKer (Y : Mat (Option Bool)) (x : Word → ℝ) : Ker := fun u v =>
  bf Y (fun o => x (o.toList ++ u)) fun o => x (o.toList ++ v)

def cost (Y : Option H → Mat (Option Bool)) (x : Word → ℝ) : ℝ :=
  (tot P.G n fun u => headKer (Y (some u)) x) + headKer (Y none) x [] []

theorem bf_blk (q t u v) : bf (c.blk M κ P dP q t) (extend X u) (extend X v) = headKer (c.Y q t) (X · none) u v +
    ∑ p, (∑ k, bf (c.Q p t) (c.next X q p k u) (c.next X q p k v) - con (t.elim 0 (dP.G p)) (remB P X q (c.w q) p) u v
      - ∑ a, ∑ b, t.elim 0 (P.G p) a b * (κ * bf (Lam (c.w q p) (P.G q p)) (X (a :: u)) (pre M X (b :: v))
        + bf (c.Q q (some p)) (X (a :: u)) (X (b :: v)))) := by
  have e (u) (o : Option Bool) : extend X u (o.map (none, ·)) = X (o.toList ++ u) none := by cases o <;> rfl
  have e' (p T) : ∑ i, (bf (P.G q p ⊗ₖ T * hmat M) (fun a => X (a.2 :: u) (some (i, a.1))) fun a => X (a.2 :: v) (some (i, a.1)))
      = ∑ a, ∑ b, T a b * bf (Lam (c.w q p) (P.G q p)) (X (a :: u)) (pre M X (b :: v)) := by
    simp only [bf_Lam, pre, mul_zero, zero_add, dotProduct, Fintype.sum_bool, Finset.mul_sum, ← sum_add_distrib]
    congr! 1
    --> x✝ : Rg;  a✝ : x✝ ∈ univ  ⊢ (long)
    simp only [bf_eq, Matrix.mul_apply, Fintype.sum_prod_type, Fintype.sum_bool, hmat, of_apply, kronecker_apply]; ring
  simp only [Tele.blk, bf_add, bf_mix, e, bf_smul, bf_sum, bf_sub, bf_conj, bf_osum, bf_kron, headKer, Tele.next]
  rw [add_assoc, add_right_inj, ← Finset.mul_sum, sum_comm, Finset.mul_sum, ← sum_add_distrib]
  congr! 1
  --> a✝ : x✝ ∈ univ  ⊢ (long)
  simp only [extend, Option.elim_some, e', Fintype.sum_bool, con_apply, remB]; ring

theorem bf_fin (q) : bf (c.fin M κ P q) (fun i => X i.2.toList i.1) (fun i => X i.2.toList i.1) =
    atNil (remA M κ P c X q (c.w q)) + bf (c.Q q none) (X []) (X []) +
      ∑ t, ∑ p, κ * ∑ a, ∑ b, P.G p t a b * bf (Lam (c.w q p) (P.G q p)) (X [a]) (lastBond M X b) := by
  have e : act M X [] = M.R.d true • X [true] + M.R.d false • X [false] := by ext; /-> x✝ : Ext Rg  ⊢ act M X [] x✝ = (M.R.d true • X [true] + M.R.d false • X [false]) x✝ -/ simp [act, pre, Op.inner]
  have e' (b) : lastBond M X b = M.R.c b • X [] + (M.R.m b true • X [true] + M.R.m b false • X [false]) := by
    ext; /-> x✝ : Ext Rg  ⊢ lastBond M X b x✝ = (M.R.c b • X [] + (M.R.m b true • X [true] + M.R.m b false • X [false])) x✝ -/ simp [lastBond, Op.bond]
  rw [sum_comm]
  --> ⊢ … = … + ∑ y, ∑ x, κ * ∑ a, ∑ b, P.G y x a b * bf (Lam (c.w q y) (P.G q y)) (X [a]) (lastBond M X b)
  simp [Tele.fin, bf_kron, atNil_apply, remA, e, e', bf_add_right, bf_smul_right, osum, Matrix.mul_apply, endMat,
    Matrix.sum_apply]
  simp only [Finset.mul_sum, Finset.sum_mul, mul_add, add_mul, sum_add_distrib, mul_assoc]; ring

theorem rem_eq (q w) : rem M κ P dP c n X q w = rem M κ P dP c n X q 0 +
    ((tot P.G n fun p => (κ * w p) • outer (X · none) (M.inner (X · none))) +
      dtot P.G dP.G n fun p => w p • outer (X · none) (X · none)) := by
  rw [rem, rem, add_right_comm _ (bf ..), add_add_add_comm, ← map_add, ← map_add]
  --> ⊢ (tot P.G n) (remA M κ P c X q w) + (dtot P.G dP.G n) (remB P X q w) + bf (c.Q q none) (X []) (X []) = (tot P.G n) (remA M κ P c X q 0 + …) + (dtot P.G dP.G n) (remB P X q 0 + …) + bf (c.Q q none) (X []) (X [])
  congr 3 <;> ext p u v <;> simp [remA, remB, bf_Lam, outer, act, pre] <;> ring

variable {M κ P dP c n X} {C : H → H → ℝ}

theorem supp_next (h : Supp (n + 1) X) (h' : Supp n (X · none)) (q p k) : Supp n (c.next X q p k) := fun u hu => by
  --> ⊢ c.next X q p k u = 0
  ext (_ | ⟨i, a⟩)
  --> ⊢ c.next X q p k u none = 0 none
  · simp [c.next_none, h' u hu]
  --> i : Rg;  a : Bool  ⊢ c.next X q p k u (some (i, a)) = 0 (some (i, a))
  · simp [c.next_some, h (a :: u) (by simpa)]

theorem Tele.exists_fixed {x : Word → ℝ} (h : Supp n x) (q) :
    ∃ X : Word → Ext Rg → ℝ, Supp n X ∧ (X · none) = x ∧ c.next X q q c.k = X := by
  suffices ∀ m, ∃ X : Word → Ext Rg → ℝ, Supp n X ∧ (X · none) = x ∧ ∀ u, n ≤ u.length + m → c.next X q q c.k u = X u by
    --> this : ∀ (m : ℕ), ∃ X, Supp n X ∧ (fun x => X x none) = x ∧ ∀ (u : Word), n ≤ List.length u + m → c.next X q q c.k u = X u
    simpa [funext_iff] using this n
  intro m
  --> m : ℕ
  induction m with
  | zero =>
    --> ⊢ ∃ X, Supp n X ∧ (fun x => X x none) = x ∧ ∀ (u : Word), n ≤ List.length u + 0 → c.next X q q c.k u = X u
    have s : Supp n fun u (r : Ext Rg) => x u := fun u hu => funext fun _ => h u hu
    exact ⟨_, s, rfl, fun u hu => (supp_next (fun u hu => s u (by omega)) h _ _ _ u hu).trans (s u hu).symm⟩
  | succ m ih =>
    --> ih : ∃ X, Supp n X ∧ (fun x => X x none) = x ∧ ∀ (u : Word), n ≤ List.length u + m → c.next X q q c.k u = X u
    --> ⊢ ∃ X, Supp n X ∧ (fun x => X x none) = x ∧ ∀ (u : Word), n ≤ List.length u + (m + 1) → c.next X q q c.k u = X u
    obtain ⟨X, s, rfl, e⟩ := ih
    --> X : Word → Ext Rg → ℝ;  s : Supp n X
    --> e : ∀ (u : Word), n ≤ List.length u + m → c.next X q q c.k u = X u;  h : Supp n fun x => X x none
    --> ⊢ ∃ X_1, Supp n X_1 ∧ ((fun x => X_1 x none) = fun x => X x none) ∧ ∀ (u : Word), n ≤ List.length u + (m + 1) → c.next X_1 q q c.k u = X_1 u
    refine ⟨c.next X q q c.k, supp_next (fun u hu => s u (by omega)) h _ _ _, by simp [next_none], fun u hu => ?_⟩
    --> u : Word;  hu : n ≤ List.length u + (m + 1)
    --> ⊢ c.next (c.next X q q c.k) q q c.k u = c.next X q q c.k u
    ext (_ | ⟨i, a⟩)
    --> ⊢ c.next (c.next X q q c.k) q q c.k u none = c.next X q q c.k u none
    · simp [next_none]
    --> i : Rg;  a : Bool
    --> ⊢ c.next (c.next X q q c.k) q q c.k u (some (i, a)) = c.next X q q c.k u (some (i, a))
    · rw [next_some, next_some, e _ (by simp; /-> ⊢ n ≤ List.length u + 1 + m -/ omega)]

theorem zero_fam : (fun _ _ _ => 0 : H → Ker) = 0 := rfl

namespace Tele.Valid

variable (V : c.Valid M κ P dP C)
include V

theorem sum_next {q p} (T : Mat Bool) (u) {Z : Kr → Ext Rg → ℝ} {η : Bool → Ext Rg → ℝ}
    (h : ∀ k i b, Z k (some (i, b)) = (c.W q p k *ᵥ η b) i) : ∑ k, bf (Lam 0 T) (c.next X q p k u) (Z k) =
      ∑ a, ∑ b, T a b * bf (Lam (c.w q p) (P.G q p)) (X (a :: u)) (η b) := by
  rw [V.iso]; /-> ⊢ … = ∑ a, ∑ b, T a b * bf (∑ k, (c.W q p k)ᵀ * c.W q p k) (X (a :: u)) (η b) -/ simp [bf_Lam, h, next_some, bf_gram, sum_add_distrib, Finset.mul_sum]

theorem step (h : Supp n X) (q) : rem M κ P dP c n X q (c.w q) ≤
    ∑ p, ∑ k, rem M κ P dP c n (c.next X q p k) p 0 + cost P n (c.Y q) (X · none) := by
  let f (t : H) : Ker := fun u v => bf (c.blk M κ P dP q (some t)) (extend X u) (extend X v)
  let g (t : H) : Ker := fun u v => (if v = [] then -1 else 0) *
    ∑ p, κ * ∑ a, ∑ b, P.G p t a b * bf (Lam (c.w q p) (P.G q p)) (X (a :: u)) (lastBond M X b)
  have h' (u) (hu : n ≤ u.length) (a) : X (a :: u) = 0 := h _ (hu.trans (by simp))
  have hf : atNil f ≤ tot P.G n f := by
    rw [tot_stable fun t u hu => by
      --> t : H;  u : Word;  hu : n ≤ List.length u  ⊢ f t u = 0
      ext; /-> ⊢ f t u x✝ = 0 x✝ -/ simp [f, show extend X u = 0 by ext (_ | r) <;> simp [extend, h u hu, h' u hu]]]
    --> ⊢ atNil f ≤ (tot P.G (n + 1)) f
    refine le_add_of_nonneg_right (V.cone n f fun j => ?_)
    --> j : H  ⊢ Pos (∑ q, C q j • f q)
    convert pos_bf (A := ∑ u, C u j • c.blk M κ P dP q (some u)) (by simpa using V.blk q j) (extend X) using 1
    --> ⊢ ∑ q, C q j • f q = fun u v => bf (∑ u, C u j • Tele.blk M κ P dP c q (some u)) (extend X u) (extend X v)
    ext; /-> x✝¹ x✝ : Word  ⊢ (∑ q, C q j • f q) x✝¹ x✝ = bf (∑ u, C u j • Tele.blk M κ P dP c q (some u)) (extend X x✝¹) (extend X x✝) -/ simp [f]
  have hg : tot P.G n g = atNil g := by
    rw [tot_stable fun t u hu => by ext; simp [g, h' u hu], tot_succ,
      show tr P.G g = 0 by ext; simp [tr_apply, con_apply, g], map_zero, add_zero]
  have hB : ∑ p, ∑ k, remB P (c.next X q p k) p 0 = tr P.G (remB P X q (c.w q)) := by
    ext t u v
    --> t : H;  u v : Word
    --> ⊢ (∑ p, ∑ k, remB P (c.next X q p k) p 0) t u v = (tr P.G) (remB P X q (c.w q)) t u v
    simp only [Finset.sum_apply, tr_apply]
    --> ⊢ ∑ x, ∑ c_1, remB P (c.next X q x c_1) x 0 t u v = ∑ c_1, (con (P.G c_1 t)) (remB P X q (c.w q) c_1) u v
    exact sum_congr rfl fun p _ => V.sum_next _ u fun k => c.next_some X q p k v
  have hA : ∑ p, ∑ k, remA M κ P c (c.next X q p k) p 0 + (fun t => headKer (c.Y q (some t)) (X · none)) =
      f + g + tr P.G (remA M κ P c X q (c.w q)) + tr dP.G (remB P X q (c.w q)) := by
    ext t u v
    --> t : H;  u v : Word  ⊢ … t u v = (… + (tr dP.G) (remB P X q (c.w q))) t u v
    rw [add_comm]
    --> ⊢ ((fun t => …) + ∑ p, ∑ k, remA M κ P c (c.next X q p k) p 0) t u v = …
    simp only [Pi.add_apply, Finset.sum_apply, tr_apply, f, g, bf_blk, add_assoc, add_right_inj]
    rw [Finset.mul_sum, ← sum_add_distrib, ← sum_add_distrib, ← sum_add_distrib]
    congr! 1 with p
    --> p : H;  a✝ : p ∈ univ  ⊢ (long)
    simp only [remA, sum_add_distrib, ← Finset.mul_sum, Pi.zero_apply, V.sum_next _ u fun k => act_next M c X q p k v]
    simp only [con_apply, remA, later, act, bf_add_right, bf_smul_right, Fintype.sum_bool, Option.elim_some]; ring
  have e := V.fin q fun i => X i.2.toList i.1
  --> e : (bf (Tele.fin M κ P c q) (fun i => X i.2.toList i.1) fun i => X i.2.toList i.1) ≤ ∑ u, bf (Tele.blk M κ P dP c q u) ((fun i => X i.2.toList i.1) ∘ unext) ((fun i => X i.2.toList i.1) ∘ unext)
  rw [bf_fin, show _ ∘ unext = extend X [] by ext (_ | r) <;> rfl, Fintype.sum_option, bf_blk] at e
  simp only [Option.elim_none, map_zero, LinearMap.zero_apply, Pi.zero_apply, Matrix.zero_apply, zero_mul,
    sum_const_zero, sub_zero] at e
  --> e : atNil (remA M κ P c X q (c.w q)) + bf (c.Q q none) (X []) (X []) + ∑ t, ∑ p, κ * ∑ a, ∑ b, P.G p t a b * bf (Lam (c.w q p) (P.G q p)) (X [a]) (lastBond M X b) ≤ headKer (c.Y q none) (fun x => X x none) [] [] + ∑ x, ∑ k, bf (c.Q x none) (c.next X q x k []) (c.next X q x k []) + ∑ i, bf (Tele.blk M κ P dP c q (some i)) (extend X []) (extend X [])
  replace hA := congrArg (tot P.G n) hA
  --> hA : (tot P.G n) … = (tot P.G n) (… + (tr dP.G) (remB P X q (c.w q)))
  rw [rem, tot_stable fun t u hu => by ext; simp [remA, h u hu], dtot_stable fun t u hu => by ext; /-> t : H;  u : Word;  hu : n ≤ List.length u;  x✝ : Word  ⊢ remB P X q (c.w q) t u x✝ = 0 x✝ -/ simp [remB, h u hu],
    tot_succ, dtot_succ, ← hB]
  --> ⊢ atNil (remA M κ P c X q (c.w q)) + (tot P.G n) ((tr P.G) (remA M κ P c X q (c.w q))) + ((tot P.G n) ((tr dP.G) (remB P X q (c.w q))) + (dtot P.G dP.G n) (∑ p, ∑ k, remB P (c.next X q p k) p 0)) + bf (c.Q q none) (X []) (X []) ≤ …
  simp only [map_add, map_sum, rem, sum_add_distrib, hg, cost] at hA ⊢
  --> hA : (∑ x, ∑ x_1, (tot P.G n) (remA M κ P c (c.next X q x x_1) x 0) + (tot P.G n) …) = (tot P.G n) f + atNil g + (tot P.G n) ((tr P.G) (remA M κ P c X q (c.w q))) + (tot P.G n) ((tr dP.G) (remB P X q (c.w q)))
  --> ⊢ (long)
  simp only [atNil_apply, g, if_true, neg_one_mul, sum_neg_distrib] at hA
  --> hA : … = (tot P.G n) f + -∑ x, ∑ p, κ * ∑ a, ∑ b, P.G p x a b * bf (Lam (c.w q p) (P.G q p)) (X [a]) (lastBond M X b) + … + …
  --> ⊢ (long)
  rw [atNil_apply] at hf
  --> hf : ∑ q, f q [] [] ≤ (tot P.G n) f  ⊢ (long)
  linarith

theorem rem_nonpos {m : ℕ} (hm : m ≤ n) (h : Supp m X) (h0 : ∀ u, X u none = 0) (q) : rem M κ P dP c n X q 0 ≤ 0 := by
  induction m generalizing X q with
  --> hm : 0 ≤ n;  h : Supp 0 X
  | zero => unfold rem remA remB; /-> ⊢ (((tot P.G n) fun p u v => κ * bf (Lam (0 p) (P.G q p)) (X u) (act M X v) + bf (c.Q q (some p)) (X u) (X v)) + (dtot P.G dP.G n) fun p u v => bf (Lam (0 p) (P.G q p)) (X u) (X v)) + bf (c.Q q none) (X []) (X []) ≤ 0 -/ simp [h _ (Nat.zero_le _), zero_fam]
  | succ m ih =>
    --> ih : ∀ {X : Word → Ext Rg → ℝ}, m ≤ n → Supp m X → (∀ (u : Word), X u none = 0) → ∀ (q : H), rem M κ P dP c n X q 0 ≤ 0
    --> hm : m + 1 ≤ n;  h : Supp (m + 1) X
    have := V.step (n := n) (fun u hu => h u (hm.trans hu)) q
    --> this : rem M κ P dP c n X q (c.w q) ≤ ∑ p, ∑ k, rem M κ P dP c n (c.next X q p k) p 0 + cost P n (c.Y q) fun x => X x none
    grw [sum_nonpos fun p _ => sum_nonpos fun k _ => ih (by omega) (supp_next h (fun u _ => h0 u) q p k)
      (by simp [next_none, h0]) p, rem_eq] at this
    --> this : rem M κ P dP c n X q 0 + (((tot P.G n) fun p => (κ * c.w q p) • outer (fun x => X x none) (M.inner fun x => X x none)) + (dtot P.G dP.G n) fun p => c.w q p • outer (fun x => X x none) fun x => X x none) ≤ 0 + cost P n (c.Y q) fun x => X x none
    unfold cost headKer outer at this
    simpa [h0, Pi.smul_def, zero_fam, bf] using this

theorem le_cost {x : Word → ℝ} (h : Supp n x) (q) : (tot P.G n fun p => (κ * c.w q p) • outer x (M.inner x)) +
    (dtot P.G dP.G n fun p => c.w q p • outer x x) ≤ cost P n (c.Y q) x := by
  obtain ⟨X, s, rfl, fix⟩ := c.exists_fixed h q
  --> X : Word → Ext Rg → ℝ;  s : Supp n X;  fix : c.next X q q c.k = X;  h : Supp n fun x => X x none
  --> ⊢ (((tot P.G n) fun p => (κ * c.w q p) • outer (fun x => X x none) (M.inner fun x => X x none)) + (dtot P.G dP.G n) fun p => c.w q p • outer (fun x => X x none) fun x => X x none) ≤ cost P n (c.Y q) fun x => X x none
  have := V.step s q
  --> this : rem M κ P dP c n X q (c.w q) ≤ ∑ p, ∑ k, rem M κ P dP c n (c.next X q p k) p 0 + cost P n (c.Y q) fun x => X x none
  grw [rem_eq, ← Fintype.sum_prod_type', ← add_sum_erase _ _ (mem_univ (q, c.k)), fix, sum_nonpos fun i hi =>
    V.rem_nonpos le_rfl (supp_next (fun u hu => s u (by omega)) h _ _ _)
      (fun u => by rw [next_none, if_neg (ne_of_mem_erase hi)]) _] at this
  --> this : rem M κ P dP c n X q 0 + (((tot P.G n) fun p => (κ * c.w q p) • outer (fun x => X x none) (M.inner fun x => X x none)) + (dtot P.G dP.G n) fun p => c.w q p • outer (fun x => X x none) fun x => X x none) ≤ rem M κ P dP c n X (q, c.k).1 0 + 0 + cost P n (c.Y q) fun x => X x none
  linarith

theorem energy_nonpos {x : Word → ℝ} (h : Supp n x) : energy M κ P dP n x ≤ 0 := by
  have h1 := sum_le_sum (s := univ) fun q _ => V.le_cost h q
  --> h1 : ∑ i, (((tot P.G n) fun p => (κ * c.w i p) • outer x (M.inner x)) + (dtot P.G dP.G n) fun p => c.w i p • outer x x) ≤ ∑ i, cost P n (c.Y i) x
  have hY (t) : ∑ q, headKer (c.Y q t) x = -headKer (headMat M κ P dP t) x := by
    ext; /-> x✝¹ x✝ : Word  ⊢ (∑ q, headKer (c.Y q t) x) x✝¹ x✝ = (-headKer (headMat M κ P dP t) x) x✝¹ x✝ -/ simp [headKer, ← bf_sum, V.Y]
  let f (q) := (κ * P.w q) • outer x (M.head x)
  have h2 : tot P.G n f = atNil f + tot P.G n (tr P.G f) := tot_stable fun q u hu => by ext; /-> q : H;  u : Word;  hu : n ≤ List.length u;  x✝ : Word  ⊢ f q u x✝ = 0 x✝ -/ simp [f, outer, h u hu]
  have h3 : atNil f = headKer (headMat M κ P dP none) x [] [] := by
    simp [atNil_apply, f, outer, Op.head, headKer, headMat, bf_osum, ← Finset.sum_mul, ← Finset.mul_sum]; /-> ⊢ (κ * ∑ i, P.w i) * (x [] * (M.m * x [])) = (κ * M.m * ∑ i, P.w i) * (x [] * x []) -/ ring
  have h4 : (fun q => (κ * P.w q) • outer x (M.app x) + dP.w q • outer x x) + tr P.G f =
      f + (fun q => (κ * P.w q) • outer x (M.inner x)) + fun q => headKer (headMat M κ P dP (some q)) x := by
    ext t u v
    --> t : H;  u v : Word  ⊢ (… + (tr P.G) f) t u v = (… + …) t u v
    have : tr P.G f t = κ • con (∑ p, P.w p • P.G p t) (outer x (M.head x)) := by simp [tr_apply, f, smul_sum, mul_smul]
    simp only [Pi.add_apply, this, headMat]
    --> ⊢ ((κ * P.w t) • outer x (M.app x)) u v + (dP.w t • outer x x) u v + (κ • (con (∑ p, P.w p • P.G p t)) (outer x (M.head x))) u v = f t u v + ((κ * P.w t) • outer x (M.inner x)) u v + headKer (osum (dP.w t) 0 + κ • (osum (P.w t) (∑ p, P.w p • P.G p t) * endMat M.L)) x u v
    generalize ∑ p, P.w p • P.G p t = T
    --> T : Matrix Bool Bool ℝ
    --> ⊢ … + (κ • (con T) (outer x (M.head x))) u v = … + headKer (osum (dP.w t) 0 + κ • (osum (P.w t) T * endMat M.L)) x u v
    simp [f, con_apply, outer, headKer, bf_eq, osum, Matrix.mul_apply, endMat, Op.app, Op.head.eq_2]; ring
  replace h4 := congrArg (tot P.G n) h4
  --> h4 : (tot P.G n) (… + (tr P.G) f) = (tot P.G n) (… + …)
  simp only [map_add] at h4
  --> h4 : ((tot P.G n) fun q => …) + (tot P.G n) ((tr P.G) f) = ((tot P.G n) f + (tot P.G n) …) + (tot P.G n) …
  simp only [cost, sum_add_distrib, ← map_sum, ← Finset.sum_apply [], hY, Pi.neg_apply] at h1
  --> h1 : (tot P.G n) (∑ x_1, fun p => (κ * c.w x_1 p) • outer x (M.inner x)) + (dtot P.G dP.G n) (∑ x_1, fun p => c.w x_1 p • outer x x) ≤ (tot P.G n) (∑ x_1, fun u => headKer (c.Y x_1 (some u)) x) + -headKer (headMat M κ P dP none) x [] []
  simp only [sum_fn (α := H), hY, ← sum_smul, ← Finset.mul_sum, ← V.w, ← Pi.neg_def, map_neg] at h1
  --> h1 : (((tot P.G n) fun a => (κ * P.w a) • outer x (M.inner x)) + (dtot P.G dP.G n) fun a => P.w a • outer x x) ≤ (-(tot P.G n) fun i => headKer (headMat M κ P dP (some i)) x) + …
  unfold energy; /-> ⊢ (((tot P.G n) fun q => (κ * P.w q) • outer x (M.app x) + dP.w q • outer x x) + (dtot P.G dP.G n) fun q => P.w q • outer x x) ≤ 0 -/ linarith

end Tele.Valid

end

end Res
end

section -- Res.Flow
/-! Solutions of `x' = M x` on the words of length at most `N`, read from the last hole. Bounds on them give `Stable`. -/

namespace Res

open Lite (Der)

open Fock Finset Matrix Real

noncomputable section

variable {H : Type} [Fintype H] (N : ℕ)

structure Sol (x : ℝ → Word → ℝ) : Prop where
  short : ∀ t, Short N (x t)
  deriv : ∀ t w, Der (x · w) (cut N (op.flip.app (x t)) w) t

theorem exists_sol {x : Word → ℝ} (h : Short N x) : ∃ X, Sol N X ∧ Sol N (fun t => cut N (op.flip.app (X t))) ∧ X 0 = x := by
  let E : (upTo N → ℝ) →ₗ[ℝ] Word → ℝ := .pi fun w => if h : w ∈ upTo N then .proj ⟨w, h⟩ else 0
  let M : (Word → ℝ) →ₗ[ℝ] upTo N → ℝ :=
    ⟨⟨fun x w => op.flip.app x w, fun _ _ => funext fun _ => Op.app_add ..⟩, fun _ _ => funext fun _ => Op.app_const_mul ..⟩
  have e (x : Word → ℝ) : cut N x = E (x ·) := by ext w; /-> w : Word  ⊢ cut N x w = E (fun x_1 => x ↑x_1) w -/ by_cases h : w.length ≤ N <;> simp [E, cut, h]
  have k {X : ℝ → _ → ℝ} (d : ∀ t i, Der (X · i) (M (E (X t)) i) t) : Sol N fun t => E (X t) :=
    ⟨fun t w hw => by simp [E, hw.not_ge], fun t w => .cast (.linear (d t) (.proj w ∘ₗ E)) (congrFun (e _).symm w)⟩
  obtain ⟨X, e0, d⟩ := Lite.Der.exists_flow (M ∘ₗ E) (x ·)
  --> X : ℝ → ↥(upTo N) → ℝ;  e0 : X 0 = fun x_1 => x ↑x_1
  --> d : ∀ (t : ℝ) (i : ↥(upTo N)), Der (fun x => X x i) ((M ∘ₗ E) (X t) i) t
  refine ⟨_, k d, ?_, ?_⟩
  --> ⊢ Sol N fun t => cut N (op.flip.app (E (X t)))
  · simp only [e]; /-> ⊢ Sol N fun t => E fun x => op.flip.app (E (X t)) ↑x -/ exact k fun t i => .cast (.linear (d t) (.proj i ∘ₗ M ∘ₗ E)) rfl
  --> ⊢ E (X 0) = x
  · ext w; /-> w : Word  ⊢ E (X 0) w = x w -/ simpa [e0, ← e, cut, eq_comm (b := x w)] using h w

/-- In time `t`, a solution of size 1 for `f` becomes one of size at most `exp (-Γ)` for `g`. -/
def Step (f g : (Word → ℝ) → ℝ) (t Γ : ℝ) : Prop := ∀ x, Sol N x → ∀ s, exp Γ * g (x (s + t)) ≤ f (x s)

variable {N} {f g k : (Word → ℝ) → ℝ} {n : ℕ}

theorem Step.trans {t t' Γ Γ'} (h : Step N f g t Γ) (h' : Step N g k t' Γ') : Step N f k (t + t') (Γ + Γ') :=
  fun x hx s => by grw [← h x hx, ← h' x hx, exp_add, mul_assoc, add_assoc]

theorem hasDerivAt_tot {G : ℝ → Edges H} {dG : Edges H} {f : ℝ → H → Ker} {df : H → Ker} {t : ℝ}
    (hG : ∀ q p a b, Der (G · q p a b) (dG q p a b) t) (hf : ∀ q u v, Der (f · q u v) (df q u v) t) :
    Der (fun t => tot (G t) n (f t)) (tot (G t) n df + dtot (G t) dG n (f t)) t := by
  induction n generalizing f df with
  --> ⊢ Der (fun t => (tot (G t) 0) (f t)) ((tot (G t) 0) df + (dtot (G t) dG 0) (f t)) t
  | zero => simpa [tot, dtot] using Lite.Der.const 0 t
  | succ n ih =>
    --> ih : ∀ {f : ℝ → H → Ker} {df : H → Ker}, (∀ (q : H) (u v : Word), Der (fun x => f x q u v) (df q u v) t) → Der (fun t => (tot (G t) n) (f t)) ((tot (G t) n) df + (dtot (G t) dG n) (f t)) t
    --> ⊢ Der (fun t => (tot (G t) (n + 1)) (f t)) ((tot (G t) (n + 1)) df + (dtot (G t) dG (n + 1)) (f t)) t
    refine ((Lite.Der.sum fun q => hf q [] []).add
      (ih (f := fun t => tr (G t) (f t)) (df := tr dG (f t) + tr (G t) df) fun p u v => ?_)).cast ?_
    --> p : H;  u v : Word  ⊢ Der (fun x => (tr (G x)) (f x) p u v) (((tr dG) (f t) + (tr (G t)) df) p u v) t
    · simp only [Pi.add_apply, tr_apply, Finset.sum_apply, con_apply, ← sum_add_distrib]
      --> ⊢ Der (fun x => ∑ c, ∑ a, ∑ b, G x c p a b * f x c (a :: u) (b :: v)) (∑ x, ∑ x_1, ∑ x_2, (dG x p x_1 x_2 * f t x (x_1 :: u) (x_2 :: v) + G t x p x_1 x_2 * df x (x_1 :: u) (x_2 :: v))) t
      exact .sum fun q => .sum fun a => .sum fun b => (hG ..).mul (hf ..)
    --> ⊢ ∑ i, df i [] [] + ((tot (G t) n) ((tr dG) (f t) + (tr (G t)) df) + (dtot (G t) dG n) ((tr (G t)) (f t))) = (tot (G t) (n + 1)) df + (dtot (G t) dG (n + 1)) (f t)
    · rw [tot_succ, dtot_succ, map_add, atNil_apply]; /-> ⊢ ∑ i, df i [] [] + ((tot (G t) n) ((tr dG) (f t)) + (tot (G t) n) ((tr (G t)) df) + …) = ∑ q, df q [] [] + (tot (G t) n) ((tr (G t)) df) + ((tot (G t) n) ((tr dG) (f t)) + (dtot (G t) dG n) ((tr (G t)) (f t))) -/ ring

theorem tot_congr {G : Edges H} {f g : H → Ker} (h : ∀ q u v, v.length < n → f q u v = g q u v) : tot G n f = tot G n g := by
  induction n generalizing f g with
  --> h : ∀ (q : H) (u v : Word), List.length v < 0 → f q u v = g q u v  ⊢ (tot G 0) f = (tot G 0) g
  | zero => rfl
  | succ n ih =>
    --> ih : ∀ {f g : H → Ker}, (∀ (q : H) (u v : Word), List.length v < n → f q u v = g q u v) → (tot G n) f = (tot G n) g
    --> h : ∀ (q : H) (u v : Word), List.length v < n + 1 → f q u v = g q u v
    --> ⊢ (tot G (n + 1)) f = (tot G (n + 1)) g
    rw [tot_succ, tot_succ, ih (g := tr G g) fun q u v hv => by simp [tr_apply, con_apply, h, hv]]
    --> ⊢ atNil f + (tot G n) ((tr G) g) = atNil g + (tot G n) ((tr G) g)
    simp [atNil_apply, h]

def Metric.pair (P : Metric ℝ H) (n : ℕ) (x y : Word → ℝ) : ℝ := tot P.G n fun q => P.w q • outer x y

theorem pair_symm {P : Metric ℝ H} (h : Psd P.G) (x y) : P.pair n x y = P.pair n y x :=
  h.tot_swap.symm.trans (congrArg _ (by ext; /-> x✝² : H;  x✝¹ x✝ : Word  ⊢ (P.w x✝² • outer x y) x✝ x✝¹ = (P.w x✝² • outer y x) x✝¹ x✝ -/ simp [outer, mul_comm]))

theorem energy_eq (M κ) (P dP : Metric ℝ H) (x) : energy M κ P dP n x =
    κ * P.pair n x (M.app x) + (tot P.G n fun q => dP.w q • outer x x) + dtot P.G dP.G n fun q => P.w q • outer x x := by
  rw [Metric.pair, ← smul_eq_mul, ← map_smul, ← map_add, energy]; simp only [mul_smul]; /-> ⊢ (((tot P.G n) fun q => κ • P.w q • outer x (M.app x) + dP.w q • outer x x) + …) = (tot P.G n) ((κ • fun q => P.w q • outer x (M.app x)) + fun q => dP.w q • outer x x) + (dtot P.G dP.G n) fun q => P.w q • outer x x -/ rfl

theorem step_of_energy {P dP : ℝ → Metric ℝ H} {κ γ a b : ℝ} (hab : a ≤ b)
    (hG : ∀ τ q p i j, Der (fun τ => (P τ).G q p i j) ((dP τ).G q p i j) τ)
    (hw : ∀ τ q, Der (fun τ => (P τ).w q) ((dP τ).w q - γ * (P τ).w q) τ)
    (h : ∀ τ ∈ Set.Icc a b, Psd (P τ).G ∧ ∀ x, Short N x → energy op.flip κ (P τ) (dP τ) (N + 1) x ≤ 0) :
    Step N ((P a).val (N + 1)) ((P b).val (N + 1)) ((b - a) * (κ / 2)) ((b - a) * γ) := fun x hx s => by
  --> ⊢ rexp ((b - a) * γ) * (P b).val (N + 1) (x (s + (b - a) * (κ / 2))) ≤ (P a).val (N + 1) (x s)
  let y (τ) := x (s + (τ - a) * (κ / 2))
  have lin (c τ : ℝ) := ((Lite.Der.id τ).sub (.const a τ)).scale c
  --> lin : ∀ (c τ : ℝ), Der (fun y => (y - a) * c) ((1 - 0) * c) τ
  have dy (τ w) : Der (y · w) (cut N (op.flip.app (y τ)) w * (κ / 2)) τ :=
    (hx.deriv _ w).comp (.cast (.add (.const s τ) (lin _ τ)) (by simp))
  have d (τ) : ∃ c, Der (fun τ => exp ((τ - a) * γ) * (P τ).val (N + 1) (y τ)) c τ ∧
      (τ ∈ Set.Icc a b → c = exp ((τ - a) * γ) * energy op.flip κ (P τ) (dP τ) (N + 1) (y τ)) := by
    let z := cut N (op.flip.app (y τ))
    let F (w : H → ℝ) (x y q) := w q • outer x y
    have e (hτ : τ ∈ Set.Icc a b) : (P τ).pair (N + 1) (y τ) (op.flip.app (y τ)) = ((P τ).pair (N + 1) z (y τ) + (P τ).pair (N + 1) (y τ) z) / 2 := by
      rw [pair_symm (h τ hτ).1 z, add_self_div_two]
      --> ⊢ (P τ).pair (N + 1) (y τ) (op.flip.app (y τ)) = (P τ).pair (N + 1) (y τ) z
      exact tot_congr fun q u v hv => by simp [outer, z, cut, Nat.le_of_lt_succ hv]
    refine ⟨_, (lin γ τ).exp.mul (hasDerivAt_tot (f := fun τ => F (P τ).w (y τ) (y τ)) (df := F (dP τ).w (y τ) (y τ) -
      γ • F (P τ).w (y τ) (y τ) + (κ / 2) • (F (P τ).w z (y τ) + F (P τ).w (y τ) z)) (hG τ)
      fun q u v => ((hw τ q).mul ((dy τ u).mul (dy τ v))).cast ?_), fun hτ => ?_⟩
    --> q : H;  u v : Word
    --> ⊢ ((dP τ).w q - γ * (P τ).w q) * (y τ u * y τ v) + (P τ).w q * (cut N (op.flip.app (y τ)) u * (κ / 2) * y τ v + y τ u * (cut N (op.flip.app (y τ)) v * (κ / 2))) = (F (dP τ).w (y τ) (y τ) - γ • F (P τ).w (y τ) (y τ) + (κ / 2) • (F (P τ).w z (y τ) + F (P τ).w (y τ) z)) q u v
    · simp [F, z, outer]; /-> ⊢ … = (dP τ).w q * (y τ u * y τ v) - γ * ((P τ).w q * (y τ u * y τ v)) + (κ / 2 * ((P τ).w q * (cut N (op.flip.app (y τ)) u * y τ v)) + κ / 2 * ((P τ).w q * (y τ u * cut N (op.flip.app (y τ)) v))) -/ ring
    --> hτ : τ ∈ Set.Icc a b
    --> ⊢ rexp ((τ - a) * γ) * ((1 - 0) * γ) * (P τ).val (N + 1) (y τ) + rexp ((τ - a) * γ) * ((tot (P τ).G (N + 1)) (F (dP τ).w (y τ) (y τ) - γ • F (P τ).w (y τ) (y τ) + (κ / 2) • (F (P τ).w z (y τ) + F (P τ).w (y τ) z)) + (dtot (P τ).G (dP τ).G (N + 1)) (F (P τ).w (y τ) (y τ))) = …
    · rw [energy_eq, e hτ]; simp [F, Metric.pair, Metric.val]; ring
  choose c d e using d
  --> c : ℝ → ℝ;  d : ∀ (τ : ℝ), Der (fun τ => rexp ((τ - a) * γ) * (P τ).val (N + 1) (y τ)) (c τ) τ
  --> e : ∀ τ ∈ Set.Icc a b, c τ = rexp ((τ - a) * γ) * energy op.flip κ (P τ) (dP τ) (N + 1) (y τ)
  simpa [y] using Lite.Der.anti d (fun τ hτ => (e τ hτ).trans_le (mul_nonpos_of_nonneg_of_nonpos (exp_nonneg _) ((h τ hτ).2 _ (hx.short _)))) b ⟨hab, le_rfl⟩

/-! ### Plateaus -/

structure Metric.Nonneg (P : Metric ℝ H) : Prop where
  G : Psd P.G
  w : ∀ q, 0 ≤ P.w q

variable {P : Metric ℝ H} {γ : ℝ}

omit [Fintype H] in
theorem Metric.Nonneg.pos (h : P.Nonneg) (x q) : Pos (P.w q • outer x x) := (pos_outer x).smul (h.w q)

theorem Metric.Nonneg.quad (h : P.Nonneg) (x y) (t : ℝ) : 0 ≤ P.val n x * (t * t) + 2 * P.pair n x y * t + P.val n y := by
  let F (x y q) := P.w q • outer x y
  have : 0 ≤ tot P.G n (F (t • x + y) (t • x + y)) := h.G.tot_nonneg (h.pos _)
  rw [show F _ _ = (t * t) • F x x + t • (F x y + F y x) + F y y by ext; simp [F, outer]; ring] at this
  --> this : 0 ≤ (tot P.G n) ((t * t) • F x x + t • (F x y + F y x) + F y y)
  have e := pair_symm (n := n) h.G x y
  --> e : P.pair n x y = P.pair n y x
  simp only [map_add, map_smul, smul_eq_mul, pair, val] at *
  --> e : ((tot P.G n) fun q => P.w q • outer x y) = (tot P.G n) fun q => P.w q • outer y x
  --> this : 0 ≤ t * t * (tot P.G n) (F x x) + t * ((tot P.G n) (F x y) + (tot P.G n) (F y x)) + (tot P.G n) (F y y)
  --> ⊢ 0 ≤ ((tot P.G n) fun q => P.w q • outer x x) * (t * t) + (2 * (tot P.G n) fun q => P.w q • outer x y) * t + (tot P.G n) fun q => P.w q • outer y y
  linear_combination this - t * e

variable (N P γ) in
def Plateau : Prop := P.Nonneg ∧ ∀ x, Short N x → 2 * P.pair (N + 1) x (op.flip.app x) + γ * P.val (N + 1) x ≤ 0

theorem energy_static (M κ dG x) : energy M κ P ⟨γ • P.w, dG⟩ n x =
    κ * P.pair n x (M.app x) + γ * P.val n x + dtot P.G dG n fun q => P.w q • outer x x := by
  rw [energy_eq, Metric.val, ← smul_eq_mul γ, ← map_smul]; /-> ⊢ ((κ * P.pair n x (M.app x) + (tot P.G n) fun q => { w := γ • P.w, G := dG }.w q • outer x x) + (dtot P.G { w := γ • P.w, G := dG }.G n) fun q => P.w q • outer x x) = κ * P.pair n x (M.app x) + (tot P.G n) (γ • fun q => P.w q • outer x x) + … -/ simp [mul_smul, Pi.smul_def]

theorem plateau_of_energy {ε γ' : ℝ} (hP : P.Nonneg) (hε : 0 ≤ ε) (hγ : γ' = γ + ε * (N + 1 : ℕ))
    (h : ∀ x, Short N x → energy op.flip 2 P ⟨γ' • P.w, -ε • P.G⟩ (N + 1) x ≤ 0) : Plateau N P γ := ⟨hP, fun x hx => by
  --> ⊢ 2 * P.pair (N + 1) x (op.flip.app x) + γ * P.val (N + 1) x ≤ 0
  have := h x hx
  --> this : energy op.flip 2 P { w := γ' • P.w, G := -ε • P.G } (N + 1) x ≤ 0
  rw [energy_static, dtot_smul, hγ] at this
  --> this : (2 * P.pair (N + 1) x (op.flip.app x) + (γ + ε * ↑(N + 1)) * P.val (N + 1) x + -ε * (dtot P.G P.G (N + 1)) fun q => P.w q • outer x x) ≤ 0
  unfold Metric.val at *
  --> this : ((… + (γ + ε * ↑(N + 1)) * (tot P.G (N + 1)) fun q => P.w q • outer x x) + …) ≤ 0
  --> ⊢ (2 * P.pair (N + 1) x (op.flip.app x) + γ * (tot P.G (N + 1)) fun q => P.w q • outer x x) ≤ 0
  linear_combination this + ε * hP.G.dtot_le (n := N + 1) (hP.pos x)⟩

theorem Plateau.step (h : Plateau N P γ) {t} (ht : 0 ≤ t) : Step N (P.val (N + 1)) (P.val (N + 1)) t (t * γ) := by
  simpa using step_of_energy (P := fun _ => P) (dP := fun _ => ⟨γ • P.w, (0 : ℝ) • P.G⟩) (κ := 2) (γ := γ) ht
    (by simp [Lite.Der.const]) (by simp [Lite.Der.const]) fun _ _ => ⟨h.1.G, fun x hx => by
      --> x✝ : x✝¹ ∈ Set.Icc 0 t;  x : Word → ℝ;  hx : Short N x
      --> ⊢ energy op.flip 2 P { w := γ • P.w, G := 0 • P.G } (N + 1) x ≤ 0
      rw [energy_static, dtot_smul]; /-> ⊢ (2 * P.pair (N + 1) x (op.flip.app x) + γ * P.val (N + 1) x + 0 * (dtot P.G P.G (N + 1)) fun q => P.w q • outer x x) ≤ 0 -/ linarith [h.2 x hx]⟩

theorem tr_outer (G : Edges H) (w : H → ℝ) (x y) : tr G (fun q => w q • outer x y) =
    ∑ a, ∑ b, fun p => (∑ q, w q * G q p a b) • outer (fun u => x (a :: u)) fun u => y (b :: u) := by
  ext; /-> x✝² : H;  x✝¹ x✝ : Word  ⊢ (tr G) (fun q => w q • outer x y) x✝² x✝¹ x✝ = (∑ a, …) x✝² x✝¹ x✝ -/ simp [tr_apply, con_apply, outer, Finset.sum_mul, mul_add, sum_add_distrib, mul_assoc]

theorem tot_far {G : Edges H} {v : H → ℝ} {r : ℝ} (hr : 0 ≤ r) (hv : ∀ q, 1 ≤ v q)
    (hG : ∀ q a b, ∑ p, |G q p a b| * v p ≤ r * v q) (w : H → ℝ) {x : Word → ℝ} (y) (hx : ∀ u, u.length < n → x u = 0) :
    tot G (n + 1) (fun q => w q • outer x y) ≤ r ^ n * (∑ q, |w q| * v q) * ((∑ u ∈ words n, |x u|) * ∑ u ∈ words n, |y u|) := by
  induction n generalizing w x y with
  | zero =>
    --> hx : ∀ (u : Word), List.length u < 0 → x u = 0
    --> ⊢ ((tot G (0 + 1)) fun q => w q • outer x y) ≤ (r ^ 0 * ∑ q, |w q| * v q) * ((∑ u ∈ words 0, |x u|) * ∑ u ∈ words 0, |y u|)
    simp [tot, atNil_apply, outer, Finset.sum_mul]
    --> ⊢ ∑ q, w q * (x [] * y []) ≤ ∑ i, |w i| * v i * (|x []| * |y []|)
    exact sum_le_sum fun q _ => by grw [← hv, mul_one, ← abs_mul, ← abs_mul, ← le_abs_self]
  | succ n ih =>
    --> ih : ∀ (w : H → ℝ) {x : Word → ℝ} (y : Word → ℝ), (∀ (u : Word), List.length u < n → x u = 0) → ((tot G (n + 1)) fun q => w q • outer x y) ≤ (r ^ n * ∑ q, |w q| * v q) * ((∑ u ∈ words n, |x u|) * ∑ u ∈ words n, |y u|)
    --> hx : ∀ (u : Word), List.length u < n + 1 → x u = 0
    --> ⊢ ((tot G (n + 1 + 1)) fun q => w q • outer x y) ≤ (r ^ (n + 1) * ∑ q, |w q| * v q) * ((∑ u ∈ words (n + 1), |x u|) * ∑ u ∈ words (n + 1), |y u|)
    rw [tot_succ, show atNil _ = 0 by simp [atNil_apply, outer, hx], zero_add, tr_outer, sum_words_succ, sum_words_succ,
      sum_mul_sum]
    --> ⊢ (tot G (n + 1)) (∑ a, ∑ b, fun p => (∑ q, w q * G q p a b) • outer (fun u => x (a :: u)) fun u => y (b :: u)) ≤ (r ^ (n + 1) * ∑ q, |w q| * v q) * ∑ i, ∑ j, (∑ w ∈ words n, |x (i :: w)|) * ∑ w ∈ words n, |y (j :: w)|
    simp only [map_sum, Finset.mul_sum (ι := Bool)]
    --> ⊢ (∑ x_1, ∑ x_2, (tot G (n + 1)) fun p => (∑ q, w q * G q p x_1 x_2) • outer (fun u => x (x_1 :: u)) fun u => y (x_2 :: u)) ≤ ∑ x_1, ∑ i, (r ^ (n + 1) * ∑ q, |w q| * v q) * ((∑ w ∈ words n, |x (x_1 :: w)|) * ∑ w ∈ words n, |y (i :: w)|)
    gcongr with a _ b
    --> a : Bool;  a✝¹ : a ∈ univ;  b : Bool;  a✝ : b ∈ univ
    --> ⊢ ((tot G (n + 1)) fun p => (∑ q, w q * G q p a b) • outer (fun u => x (a :: u)) fun u => y (b :: u)) ≤ (r ^ (n + 1) * ∑ q, |w q| * v q) * ((∑ w ∈ words n, |x (a :: w)|) * ∑ w ∈ words n, |y (b :: w)|)
    grw [ih _ _ fun u hu => hx _ (by simpa), pow_succ, mul_assoc _ r]
    --> ⊢ (r ^ n * ∑ q, |∑ q_1, w q_1 * G q_1 q a b| * v q) * ((∑ u ∈ words n, |x (a :: u)|) * ∑ u ∈ words n, |y (b :: u)|) ≤ r ^ n * (r * ∑ q, |w q| * v q) * …
    gcongr _ * ?_ * _
    --> ⊢ ∑ q, |∑ q_1, w q_1 * G q_1 q a b| * v q ≤ r * ∑ q, |w q| * v q
    trans ∑ q, |w q| * ∑ p, |G q p a b| * v p
    --> ⊢ ∑ q, |∑ q_1, w q_1 * G q_1 q a b| * v q ≤ ∑ q, |w q| * ∑ p, |G q p a b| * v p
    · simp only [Finset.mul_sum, ← mul_assoc, ← abs_mul]
      --> ⊢ ∑ q, |∑ q_1, w q_1 * G q_1 q a b| * v q ≤ ∑ x, ∑ x_1, |w x * G x x_1 a b| * v x_1
      rw [sum_comm]
      --> ⊢ ∑ q, |∑ q_1, w q_1 * G q_1 q a b| * v q ≤ ∑ y, ∑ x, |w x * G x y a b| * v y
      exact sum_le_sum fun p _ => by have := hv p; /-> p : H;  x✝ : p ∈ univ;  this : 1 ≤ v p  ⊢ |∑ q, w q * G q p a b| * v p ≤ ∑ x, |w x * G x p a b| * v p -/ grw [abs_sum_le_sum_abs, Finset.sum_mul]
    --> ⊢ ∑ q, |w q| * ∑ p, |G q p a b| * v p ≤ r * ∑ q, |w q| * v q
    · rw [Finset.mul_sum]
      --> ⊢ ∑ q, |w q| * ∑ p, |G q p a b| * v p ≤ ∑ i, r * (|w i| * v i)
      exact sum_le_sum fun q _ => by grw [hG, mul_left_comm]

theorem Plateau.far (h : Plateau N P γ) (hγ : 0 < γ) {v : H → ℝ} {r τ : ℝ} (hr : 0 ≤ r) (hτ : 0 ≤ τ) (hv : ∀ q, 1 ≤ v q)
    (hG : ∀ q a b, ∑ p, |P.G q p a b| * v p ≤ r * v q) (hw : 1 ≤ ∑ q, P.w q)
    (hN : r ^ N * ∑ q, |P.w q| * v q ≤ (γ / 2 * τ) ^ 2) : Far N τ := fun x hx e => by
  --> ⊢ |x []| ≤ τ * ∑ w ∈ words N, |op.app x w|
  have h1 := tot_far hr hv hG P.w (x := rev (op.app x)) (rev (op.app x)) fun u (hu : _ < N) => e _ (by simpa)
  --> h1 : ((tot P.G (N + 1)) fun q => P.w q • outer (rev (op.app x)) (rev (op.app x))) ≤ (r ^ N * ∑ q, |P.w q| * v q) * ((∑ u ∈ words N, |rev (op.app x) u|) * ∑ u ∈ words N, |rev (op.app x) u|)
  have h2 := h.2 _ hx.rev
  --> h2 : 2 * P.pair (N + 1) (rev x) (op.flip.app (rev x)) + γ * P.val (N + 1) (rev x) ≤ 0
  have h3 := h.1.quad (n := N + 1) (rev x) (rev (op.app x)) (γ / 2)
  --> h3 : 0 ≤ P.val (N + 1) (rev x) * (γ / 2 * (γ / 2)) + 2 * P.pair (N + 1) (rev x) (rev (op.app x)) * (γ / 2) + P.val (N + 1) (rev (op.app x))
  have h4 : 1 * x [] ^ 2 ≤ P.val (N + 1) (rev x) := by
    grw [Metric.val, tot_succ, ← h.1.G.tot_nonneg (h.1.G.pos_tr (h.1.pos _)), hw]
    --> ⊢ (∑ q, P.w q) * x [] ^ 2 ≤ (atNil fun q => P.w q • outer (rev x) (rev x)) + 0
    simp [atNil_apply, outer, rev, sq, Finset.sum_mul]
  grw [hN, show ∑ u ∈ words N, |rev (op.app x) u| = _ from sum_words_reverse N (|op.app x ·|)] at h1
  --> h1 : … ≤ (γ / 2 * τ) ^ 2 * ((∑ w ∈ words N, |op.app x w|) * ∑ w ∈ words N, |op.app x w|)
  rw [Op.flip_app] at h2
  --> h2 : 2 * P.pair (N + 1) (rev x) (rev (op.app x)) + γ * P.val (N + 1) (rev x) ≤ 0
  refine abs_le_of_sq_le_sq (le_of_mul_le_mul_left ?_ (sq_pos_of_pos (half_pos hγ))) (by positivity)
  --> ⊢ (γ / 2) ^ 2 * x [] ^ 2 ≤ (γ / 2) ^ 2 * (τ * ∑ w ∈ words N, |op.app x w|) ^ 2
  unfold Metric.val at *
  --> h2 : (… + γ * (tot P.G (N + 1)) fun q => P.w q • outer (rev x) (rev x)) ≤ 0
  --> h3 : 0 ≤ ((tot P.G (N + 1)) fun q => P.w q • outer (rev x) (rev x)) * (γ / 2 * (γ / 2)) + … + (tot P.G (N + 1)) fun q => P.w q • outer (rev (op.app x)) (rev (op.app x))
  --> h4 : 1 * x [] ^ 2 ≤ (tot P.G (N + 1)) fun q => P.w q • outer (rev x) (rev x)
  linear_combination h1 + γ / 2 * h2 + h3 + (γ / 2) ^ 2 * h4

/-! ### Product metrics -/

def product {R : Type} (w : R) (G : Matrix Bool Bool R) : Metric R (Fin 1) := ⟨fun _ => w, fun _ _ => G⟩

theorem pair_product (w : ℝ) (G x y) : (product w G).pair (N + 1) x y = w * form N G x y := by
  dsimp only [Metric.pair, product, form]
  --> ⊢ ((tot (fun x x_1 => G) (N + 1)) fun q => w • outer x y) = w * ∑ w ∈ upTo N, x w * each G y w
  induction N generalizing w x y with
  --> ⊢ ((tot (fun x x_1 => G) (0 + 1)) fun q => w • outer x y) = w * ∑ w ∈ upTo 0, x w * each G y w
  | zero => simp [tot, atNil_apply, outer, each]
  | succ n ih =>
    --> n : ℕ
    --> ih : ∀ (w : ℝ) (x y : Word → ℝ), ((tot (fun x x_1 => G) (n + 1)) fun q => w • outer x y) = w * ∑ w ∈ upTo n, x w * each G y w
    --> ⊢ ((tot (fun x x_1 => G) (n + 1 + 1)) fun q => w • outer x y) = w * ∑ w ∈ upTo (n + 1), x w * each G y w
    rw [tot_succ, tr_outer, sum_upTo_succ]
    --> ⊢ (atNil fun q => w • outer x y) + (tot (fun x x_1 => G) (n + 1)) (∑ a, ∑ b, fun p => (∑ q, w * G a b) • outer (fun u => x (a :: u)) fun u => y (b :: u)) = w * (x [] * each G y [] + ∑ a, ∑ w ∈ upTo n, x (a :: w) * each G y (a :: w))
    simp [ih, atNil_apply, each, mul_add, sum_add_distrib, mul_left_comm (x _), ← Finset.mul_sum, outer]; ring

theorem val_product (w : ℝ) (G x) : (product w G).val (N + 1) x = w * form N G x x := pair_product ..

theorem form_mono {G G' : Mat Bool} (h : G.PosSemidef) (h' : (G' - G).PosSemidef) (x) : form N G x x ≤ form N G' x x := by
  simpa [val_product] using val_le_val (P := product 1 G') (T := product 1 G) (fun _ _ => by simpa [product] using h.add h')
    (fun _ _ => h) 1 1 (by simpa [product]) (by simp) (by simp [product]) (by simp [product]) (N + 1) x

theorem form_nonneg {G : Mat Bool} (h : G.PosSemidef) (x) : 0 ≤ form N G x x := by
  simpa [val_product] using Metric.Nonneg.quad (n := N + 1) (P := product 1 G) ⟨fun _ _ => h, fun _ => zero_le_one⟩ x x 0

theorem form_sq_le {G : Mat Bool} (h : G.PosSemidef) (x y) : form N G x y ^ 2 ≤ form N G x x * form N G y y := by
  have := discrim_le_zero (Metric.Nonneg.quad (n := N + 1) (P := product 1 G) ⟨fun _ _ => h, fun _ => zero_le_one⟩ x y)
  --> this : discrim ((product 1 G).val (N + 1) x) (2 * (product 1 G).pair (N + 1) x y) ((product 1 G).val (N + 1) y) ≤ 0
  simp only [discrim, val_product, pair_product] at this
  --> this : (2 * (1 * form N G x y)) ^ 2 - 4 * (1 * form N G x x) * (1 * form N G y y) ≤ 0
  linarith

/-! ### Integrating over time -/

variable (N) (G G' : Mat Bool)

/-- `f` obeys every bound that the solutions obey. -/
def Obeys (f : ℝ → ℝ) (K : ℝ) : Prop := 0 ≤ K ∧ ∀ t ρ Γ, 0 < ρ →
  Step N ((product 1 G).val (N + 1)) ((product (ρ * ρ) G').val (N + 1)) t Γ → |f t| ≤ K / ρ * exp (-Γ / 2)

/-- The norm of the semigroup, from `G` to `G'`, has integral at most `C` over the times after `T`. -/
def Tail (T C : ℚ) : Prop := ∀ f f' K K', (∀ t, Der f (f' t) t) → Obeys N G G' f K → Obeys N G G' f' K' → |f T| ≤ C * K'

variable {N G G'}

theorem Obeys.integral {f f' : ℝ → ℝ} {K T d a γ ρ : ℝ} (o : Obeys N G G' f' K) (hf : ∀ t, Der f (f' t) t) (hρ : 0 < ρ)
    (hγ : 0 < γ) (hd : T ≤ d)
    (h : ∀ t ∈ Set.Icc 0 (d - T), Step N ((product 1 G).val (N + 1)) ((product (ρ * ρ) G').val (N + 1)) (T + t) (a + t * γ)) :
    |f T| ≤ |f d| + 2 / γ / ρ * (exp (-a / 2) - exp (-(a + (d - T) * γ) / 2)) * K := by
  have k (σ : ℝ) (hσ : |σ| = 1) := Lite.Der.anti (a := T) (fun t => (Lite.Der.const a t |>.add (.scale (.sub (.id t) (.const T t)) γ)
      |>.scale (-2⁻¹) |>.exp.scale (2 / γ / ρ * K)).add ((hf t).scale σ)) (fun t ht => by
    --> σ : ℝ;  hσ : |σ| = 1;  t : ℝ;  ht : t ∈ Set.Icc T d
    --> ⊢ rexp ((a + (t - T) * γ) * -2⁻¹) * ((0 + (1 - 0) * γ) * -2⁻¹) * (2 / γ / ρ * K) + f' t * σ ≤ 0
    grw [le_abs_self (f' t * σ), abs_mul, hσ, o.2 t _ _ hρ (add_sub_cancel T t ▸ h (t - T) (by simp [ht.1, ht.2]) :)]
    --> ⊢ … + K / ρ * rexp (-(a + (t - T) * γ) / 2) * 1 ≤ 0
    apply le_of_eq; field_simp; ring) d ⟨hd, le_rfl⟩
  --> k : ∀ (σ : ℝ), |σ| = 1 → rexp ((a + (d - T) * γ) * -2⁻¹) * (2 / γ / ρ * K) + f d * σ ≤ rexp ((a + (T - T) * γ) * -2⁻¹) * (2 / γ / ρ * K) + f T * σ
  obtain h | h := abs_choice (f T)
  --> h : |f T| = f T
  · linear_combination (norm := (ring_nf; rfl)) h + k (-1) (by simp) + le_abs_self (f d)
  --> h : |f T| = -f T
  · linear_combination (norm := (ring_nf; rfl)) h + k 1 (by simp) + neg_le_abs (f d)

def expLo (x : ℚ) : ℚ := max 0 (x / 1024 + 1) ^ 1024

theorem expLo_le (x : ℚ) : expLo x ≤ exp x := by
  rw [show exp x = exp (x / 1024) ^ 1024 by rw [← exp_nat_mul]; congr 1; ring, expLo]
  --> ⊢ ↑(max 0 (x / 1024 + 1) ^ 1024) ≤ rexp (↑x / 1024) ^ 1024
  push_cast; gcongr
  --> ⊢ max 0 (↑x / 1024 + 1) ≤ rexp (↑x / 1024)
  exact max_le (exp_nonneg _) (add_one_le_exp _)

theorem le_inv_expLo {a : ℚ} (h : 0 < expLo (a / 2)) : exp (-a / 2) ≤ (expLo (a / 2) : ℝ)⁻¹ := by
  grw [expLo_le, ← exp_neg]; /-> ⊢ rexp (-↑a / 2) ≤ rexp (-↑(a / 2)) -/ simp [neg_div]

theorem Tail.cons {T T' C d a γ ρ : ℚ} (k : Tail N G G' T' C)
    (h : ∀ t ∈ Set.Icc (0 : ℝ) d, Step N ((product 1 G).val (N + 1)) ((product (ρ * ρ : ℝ) G').val (N + 1)) (T + t) (a + t * γ))
    (c : 0 < ρ ∧ 0 < γ ∧ 0 < expLo (a / 2) ∧ T ≤ T' ∧ T' - T ≤ d) :
    Tail N G G' T (C + 2 / γ / ρ * ((expLo (a / 2))⁻¹ - expLo (-(a + (T' - T) * γ) / 2))) := fun f f' K K' hf o o' => by
  --> ⊢ |f ↑T| ≤ ↑(C + 2 / γ / ρ * ((expLo (a / 2))⁻¹ - expLo (-(a + (T' - T) * γ) / 2))) * K'
  obtain ⟨hρ, hγ, ha, h1, h2⟩ := c
  --> hρ : 0 < ρ;  hγ : 0 < γ;  ha : 0 < expLo (a / 2);  h1 : T ≤ T';  h2 : T' - T ≤ d
  have := o'.1
  --> this : 0 ≤ K'
  push_cast
  --> ⊢ |f ↑T| ≤ (↑C + 2 / ↑γ / ↑ρ * ((↑(expLo (a / 2)))⁻¹ - ↑(expLo (-(a + (T' - T) * γ) / 2)))) * K'
  grw [o'.integral (d := T') hf (by simpa) (by simpa) (by simpa) fun t ht => h t ⟨ht.1, ht.2.trans (mod_cast h2)⟩,
    k f f' K K' hf o o', le_inv_expLo ha, expLo_le (-_ / 2)]
  --> ⊢ ↑C * K' + 2 / ↑γ / ↑ρ * ((↑(expLo (a / 2)))⁻¹ - rexp (-(↑a + (↑T' - ↑T) * ↑γ) / 2)) * K' ≤ (↑C + 2 / ↑γ / ↑ρ * ((↑(expLo (a / 2)))⁻¹ - rexp ↑(-(a + (T' - T) * γ) / 2))) * K'
  push_cast; /-> ⊢ … ≤ (↑C + 2 / ↑γ / ↑ρ * ((↑(expLo (a / 2)))⁻¹ - rexp (-(↑a + (↑T' - ↑T) * ↑γ) / 2))) * K' -/ linarith

open Filter in
theorem Tail.last {T a γ ρ : ℚ}
    (h : ∀ t ≥ 0, Step N ((product 1 G).val (N + 1)) ((product (ρ * ρ : ℝ) G').val (N + 1)) (T + t) (a + t * γ))
    (c : 0 < ρ ∧ 0 < γ ∧ 0 < expLo (a / 2)) : Tail N G G' T (2 / γ / ρ * (expLo (a / 2))⁻¹) := fun f f' K K' hf o o' => by
  --> ⊢ |f ↑T| ≤ ↑(2 / γ / ρ * (expLo (a / 2))⁻¹) * K'
  obtain ⟨hρ, hγ, ha⟩ := c
  --> hρ : 0 < ρ;  hγ : 0 < γ;  ha : 0 < expLo (a / 2)
  have := o'.1
  --> this : 0 ≤ K'
  have lim := (tendsto_exp_neg_atTop_nhds_zero.comp ((tendsto_atTop_add_const_left _ (a : ℝ)
    (tendsto_id.atTop_mul_const (r := (γ : ℝ)) (by simpa))).atTop_div_const two_pos)).const_mul (K / ρ)
  --> lim : Tendsto (fun x => K / ↑ρ * ((fun x => rexp (-x)) ∘ fun x => (↑a + id x * ↑γ) / 2) x) atTop (nhds (K / ↑ρ * 0))
  rw [← sub_nonpos, ← mul_zero (K / ρ)]
  --> ⊢ |f ↑T| - ↑(2 / γ / ρ * (expLo (a / 2))⁻¹) * K' ≤ K / ↑ρ * 0
  refine ge_of_tendsto lim ((eventually_ge_atTop 0).mono fun d hd => ?_)
  --> d : ℝ;  hd : 0 ≤ d  ⊢ … ≤ K / ↑ρ * ((fun x => rexp (-x)) ∘ fun x => (↑a + id x * ↑γ) / 2) d
  grw [o'.integral (d := T + d) hf (by simpa) (by simpa) (by simpa) fun t ht => h t ht.1, le_inv_expLo ha,
    sub_le_self _ (exp_nonneg _), o.2 _ _ _ (by simpa) (h d hd)]
  --> ⊢ K / ↑ρ * rexp (-(↑a + d * ↑γ) / 2) + 2 / ↑γ / ↑ρ * (↑(expLo (a / 2)))⁻¹ * K' - … ≤ …
  simp [← neg_div]

theorem Tail.stable {C : ℚ} (h : Tail N G G' 0 C) {G₁ K : Mat Bool} (hG : G.PosSemidef) (h1 : (G₁ - G).PosSemidef)
    (hK : Kᵀ * G₁ = D) (h2 : (G' - D * K).PosSemidef) : Stable N G₁ C := fun x y hx => by
  --> ⊢ form N D (rev x) y ^ 2 ≤ ↑C ^ 2 * form N G₁ (op.app x) (op.app x) * form N G₁ y y
  obtain ⟨X, s, s', e⟩ := exists_sol N hx.rev
  --> X : ℝ → Word → ℝ;  s : Sol N X;  s' : Sol N fun t => cut N (op.flip.app (X t));  e : X 0 = rev x
  have p : G₁.PosSemidef := by simpa using hG.add h1
  have := form_nonneg (N := N) p y
  --> this : 0 ≤ form N G₁ y y
  have o {X} (s : Sol N X) : Obeys N G G' (fun t => form N D (X t) y) √(form N G₁ (X 0) (X 0) * form N G₁ y y) := by
    refine ⟨sqrt_nonneg _, fun t ρ Γ hρ h => abs_le_of_sq_le_sq ?_ (by positivity)⟩
    --> t ρ Γ : ℝ;  hρ : 0 < ρ;  h : Step N ((product 1 G).val (N + 1)) ((product (ρ * ρ) G').val (N + 1)) t Γ
    --> ⊢ (fun t => form N D (X t) y) t ^ 2 ≤ (√(form N G₁ (X 0) (X 0) * form N G₁ y y) / ρ * rexp (-Γ / 2)) ^ 2
    have k := form_sq_le (N := N) p (each K (X t)) y
    --> k : form N G₁ (each K (X t)) y ^ 2 ≤ form N G₁ (each K (X t)) (each K (X t)) * form N G₁ y y
    simp only [form_each_left, form_each_right, hK, ← Matrix.mul_assoc] at k
    --> k : form N D (X t) y ^ 2 ≤ form N (D * K) (X t) (X t) * form N G₁ y y
    replace h := h X s 0
    --> h : rexp Γ * (product (ρ * ρ) G').val (N + 1) (X (0 + t)) ≤ (product 1 G).val (N + 1) (X 0)
    simp only [val_product, zero_add, one_mul] at h
    --> h : rexp Γ * (ρ * ρ * form N G' (X t) (X t)) ≤ form N G (X 0) (X 0)
    grw [k, form_mono (hK ▸ p.conjTranspose_mul_mul_same K) h2, mul_pow, div_pow, sq_sqrt (mul_nonneg (form_nonneg p _) this),
      ← form_mono hG h1 (X 0), ← h, sq (exp _), ← exp_add, add_halves, exp_neg]
    --> ⊢ form N G' (X t) (X t) * form N G₁ y y ≤ rexp Γ * (ρ * ρ * form N G' (X t) (X t)) * form N G₁ y y / ρ ^ 2 * (rexp Γ)⁻¹
    apply le_of_eq; /-> ⊢ form N G' (X t) (X t) * form N G₁ y y = rexp Γ * (ρ * ρ * form N G' (X t) (X t)) * form N G₁ y y / ρ ^ 2 * (rexp Γ)⁻¹ -/ field_simp
  have k := h _ _ _ _ (fun t => .sum fun w => (s.deriv t w).scale _) (o s) (o s')
  --> k : |∑ i ∈ upTo N, X (↑0) i * each D y i| ≤ ↑C * √(form N G₁ (cut N (op.flip.app (X 0))) (cut N (op.flip.app (X 0))) * form N G₁ y y)
  rw [form_congr G₁ (x := cut _ _) (y := cut _ _) (fun _ h => if_pos h) fun _ h => if_pos h, Rat.cast_zero, e, Op.flip_app,
    form_rev G₁, rev_rev] at k
  --> k : |∑ i ∈ upTo N, rev x i * each D y i| ≤ ↑C * √(form N G₁ (op.app x) (op.app x) * form N G₁ y y)
  grw [← sq_abs, form, k, mul_pow, sq_sqrt (mul_nonneg (form_nonneg p _) this), mul_assoc]

end

end Res
end

section -- Res.Pack
/-! Matrices of dyadic polynomials in `τ ∈ [-1, 1]`, with arithmetic that is fast in the kernel.
A row is one number, modulo a power of 2: `τ` is `2 ^ digitBits`, and column `j` is at `2 ^ (slotBits * j)`.
The kernel's cache evaluates each row once. An operation takes about 4 µs, and 2.5 µs a kB, as its result is never freed. -/

namespace Res

open Lean Meta in
/-- Unfolds the projections, instances and inline functions that give natural numbers. -/
scoped elab "fast% " t:term : term <= type => do
  transform (← Elab.Term.elabTermAndSynthesize t type) fun e => do
    if ← isProof e then return .done e
    let .const f _ := e.getAppFn | return .continue
    unless (← inferType e).getForallBody.isConstOf ``Nat do return .continue
    if let some e ← unfoldProjInst? e then return .visit e.headBeta
    let env ← getEnv
    return (← delta? e fun _ => env.isProjectionFn f || f.getRoot == `Res && Compiler.hasInlineAttribute env f).elim .continue .visit

open Finset Matrix Kronecker

noncomputable section

@[irreducible] def digitBits : ℕ := 152

/-- The number of coefficients that a polynomial may have. -/
@[irreducible] def terms : ℕ := 11

@[irreducible] def slotBits : ℕ := digitBits * terms

/-- Evaluates `n` first, so that the cache recognises it. -/
@[simp↓] def forced {R : Type} (n : ℕ) (f : ℕ → R) : R := n.succ.rec (f n) fun i _ => f i

/-- Lets the cache hold a partly evaluated function. -/
structure Box (R : Type) where val : R

class Idx (I : Type) where
  size : ℕ
  idx : I → ℕ
  /-- Gives a normal form, for the cache. -/
  elemAt : ℕ → Option I
  elemAt_idx : ∀ i, elemAt (idx i) = some i
  ok : ∃ e : I ≃ Fin size, ∀ i, e i = idx i

export Idx (size idx elemAt)

attribute [simp] Idx.elemAt_idx

variable {I J K L : Type} [Idx I] [Idx J] [Idx K] [Idx L]

theorem idx_lt (i : I) : idx i < size I := Idx.ok.choose_spec i ▸ Fin.isLt _

def Idx.e : I ≃ Fin (size I) := .ofBijective (fun i => ⟨_, idx_lt i⟩) (by have ⟨e, h⟩ := ok (I := I); /-> e : I ≃ Fin (size I);  h : ∀ (i : I), ↑(e i) = idx i  ⊢ Function.Bijective fun i => ⟨idx i, ⋯⟩ -/ simpa [← h] using e.bijective)

instance : Idx Unit := fast% ⟨1, fun _ => 0, fun _ => some (), fun _ => rfl, finOneEquiv.symm, fun _ => rfl⟩
instance : Idx Bool := fast% ⟨2, Bool.rec 0 1, Nat.rec (some false) fun _ _ => some true, by decide, finTwoEquiv.symm, by decide⟩
instance (n) : Idx (Fin n) := fast% ⟨n, (·.1), fun k => if h : k < n then some ⟨k, h⟩ else none, (dif_pos ·.2), .refl _, fun _ => rfl⟩

instance : Idx (I × J) := fast% ⟨size I * size J, fun i => idx i.2 + size J * idx i.1,
  fun k => (forced (k / size J) (elemAt (I := I))).rec none fun i => (forced (k % size J) (elemAt (I := J))).rec none (some ⟨i, ·⟩),
  fun i => by have := idx_lt i.2; /-> this : idx i.2 < size J  ⊢ Option.rec none (fun i_1 => Option.rec none (fun x => some (i_1, x)) (forced ((idx i.2 + size J * idx i.1) % size J) elemAt)) (forced ((idx i.2 + size J * idx i.1) / size J) elemAt) = some i -/ simp [Nat.add_mul_div_left _ _ this.pos, Nat.div_eq_of_lt this, Nat.mod_eq_of_lt this],
  (Idx.e.prodCongr Idx.e).trans finProdFinEquiv, fun _ => rfl⟩

instance : Idx (Option I) := fast% ⟨size I + 1, Option.rec 0 (idx · + 1), Nat.rec (some none) fun k _ => (elemAt k : Option I).rec none (some <| some ·),
  by simp [Option.forall], Idx.e.optionCongr.trans (finSuccEquiv _).symm, Option.rec rfl fun _ => rfl⟩

@[simp] theorem idx_unit (i : Unit) : idx i = 0 := rfl
@[simp] theorem idx_none : idx (none : Option I) = 0 := rfl
@[simp] theorem idx_some (i : I) : idx (some i) = idx i + 1 := rfl
theorem idx_prod (i : I × J) : idx i = idx i.2 + size J * idx i.1 := rfl

def loop (n : ℕ) (f : ℕ → ℕ) : ℕ := n.rec 0 fun i s => s.add (f i)

theorem loop_eq (n f) : loop n f = ∑ i ∈ range n, f i := n.rec rfl fun n ih => by rw [sum_range_succ, ← ih]; /-> ⊢ loop n.succ f = loop n f + f n -/ rfl

theorem loop_size [Fintype I] (f) : loop (size I) f = ∑ i : I, f (idx i) := by
  rw [loop_eq, sum_range, ← Idx.e.sum_comp]; /-> ⊢ ∑ i, f ↑(Idx.e i) = ∑ i, f (idx i) -/ rfl

/-! ### One polynomial -/

/-- An integer polynomial of degree `d`, whose coefficients have total size `b`, is `v` at `2 ^ digitBits` and `r` at `τ`. -/
inductive Comb (τ : ℝ) (d : ℕ) : ℕ → ℤ → ℝ → Prop
  | mono (c : ℤ) (i) {b : ℕ} : i ≤ d → |c| ≤ b → Comb τ d b (c * (2 ^ digitBits) ^ i) (c * τ ^ i)
  | add {b b' v v' r r'} : Comb τ d b v r → Comb τ d b' v' r' → Comb τ d (b + b') (v + v') (r + r')

def off (d b : ℕ) : ℕ := b.shiftLeft (digitBits.mul d)

variable {τ : ℝ}

namespace Comb

variable {d d' b b' : ℕ} {v v' : ℤ} {r r' : ℝ}

theorem cast (h : Comb τ d b v r) (hd : d ≤ d') (hb : b = b') (hv : v = v') (hr : r = r') : Comb τ d' b' v' r' := by
  subst hb hv hr
  --> ⊢ Comb τ d' b v r
  induction h with
  --> c : ℤ;  i : ℕ;  hi : i ≤ d;  hc : |c| ≤ ↑b✝  ⊢ Comb τ d' b✝ (c * (2 ^ digitBits) ^ i) (↑c * τ ^ i)
  | mono c i hi hc => exact .mono c i (hi.trans hd) hc
  --> a✝¹ : Comb τ d b✝ v✝ r✝;  a✝ : Comb τ d b'✝ v'✝ r'✝;  h : Comb τ d' b✝ v✝ r✝
  --> h' : Comb τ d' b'✝ v'✝ r'✝  ⊢ Comb τ d' (b✝ + b'✝) (v✝ + v'✝) (r✝ + r'✝)
  | add _ _ h h' => exact h.add h'

theorem zero : Comb τ d b 0 0 := by simpa using mono (τ := τ) 0 d le_rfl (b := b) (by simp)

theorem mul (h : Comb τ d b v r) (h' : Comb τ d' b' v' r') : Comb τ (d + d') (b * b') (v * v') (r * r') := by
  induction h with
  --> a✝¹ : Comb τ d b✝ v✝ r✝;  a✝ : Comb τ d b'✝ v'✝ r'✝
  --> h : Comb τ (d + d') (b✝ * b') (v✝ * v') (r✝ * r')
  --> h' : Comb τ (d + d') (b'✝ * b') (v'✝ * v') (r'✝ * r')
  --> ⊢ Comb τ (d + d') ((b✝ + b'✝) * b') ((v✝ + v'✝) * v') ((r✝ + r'✝) * r')
  | add _ _ h h' => simpa only [add_mul] using h.add h'
  --> c : ℤ;  i : ℕ;  hi : i ≤ d;  hc : |c| ≤ ↑b✝
  --> ⊢ Comb τ (d + d') (b✝ * b') (c * (2 ^ digitBits) ^ i * v') (↑c * τ ^ i * r')
  | mono c i hi hc => induction h' with
    --> hc : |c| ≤ ↑b✝¹;  a✝¹ : Comb τ d' b✝ v✝ r✝;  a✝ : Comb τ d' b'✝ v'✝ r'✝
    --> h : Comb τ (d + d') (b✝¹ * b✝) (c * (2 ^ digitBits) ^ i * v✝) (↑c * τ ^ i * r✝)
    --> h' : Comb τ (d + d') (b✝¹ * b'✝) (c * (2 ^ digitBits) ^ i * v'✝) (↑c * τ ^ i * r'✝)
    --> ⊢ Comb τ (d + d') (b✝¹ * (b✝ + b'✝)) (c * (2 ^ digitBits) ^ i * (v✝ + v'✝)) (↑c * τ ^ i * (r✝ + r'✝))
    | add _ _ h h' => simpa only [mul_add] using h.add h'
    | mono c' i' hi' hc' =>
      --> hc : |c| ≤ ↑b✝¹;  c' : ℤ;  i' : ℕ;  hi' : i' ≤ d';  hc' : |c'| ≤ ↑b✝
      --> ⊢ Comb τ (d + d') (b✝¹ * b✝) (c * (2 ^ digitBits) ^ i * (c' * (2 ^ digitBits) ^ i')) (↑c * τ ^ i * (↑c' * τ ^ i'))
      exact (mono (c * c') (i + i') le_rfl (by grw [abs_mul, hc, hc', Nat.cast_mul])).cast (by omega) rfl (by ring) (by simp; /-> ⊢ ↑c * ↑c' * τ ^ (i + i') = ↑c * τ ^ i * (↑c' * τ ^ i') -/ ring)

theorem mul' {e e'} (h : Comb τ d b v (r * 2 ^ e)) (h' : Comb τ d' b' v' (r' * 2 ^ e')) :
    Comb τ (d + d') (b * b') (v * v') (r * r' * 2 ^ (e + e' : ℕ)) := (h.mul h').cast le_rfl rfl rfl (by ring)

theorem shift (h : Comb τ d b v r) (hd : d ≤ d') (k : ℕ) : Comb τ d' (b <<< k) (v * 2 ^ k) (r * 2 ^ k) :=
  (h.mul (mono (2 ^ k) 0 le_rfl (by simp))).cast hd (Nat.shiftLeft_eq ..).symm (by simp) (by simp)

theorem sum {ι} (s : Finset ι) {v : ι → ℤ} {r : ι → ℝ} (h : ∀ i ∈ s, Comb τ d b (v i) (r i)) :
    Comb τ d (#s * b) (∑ i ∈ s, v i) (∑ i ∈ s, r i) := by
  induction s using Finset.cons_induction with
  --> h : ∀ i ∈ ∅, Comb τ d b (v i) (r i)  ⊢ Comb τ d (#∅ * b) (∑ i ∈ ∅, v i) (∑ i ∈ ∅, r i)
  | empty => exact zero
  --> i : ι;  h✝ : i ∉ s
  --> ih : (∀ i ∈ s, Comb τ d b (v i) (r i)) → Comb τ d (#s * b) (∑ i ∈ s, v i) (∑ i ∈ s, r i)
  --> h : ∀ i_1 ∈ cons i s h✝, Comb τ d b (v i_1) (r i_1)
  --> ⊢ Comb τ d (#(cons i s h✝) * b) (∑ i ∈ cons i s h✝, v i) (∑ i ∈ cons i s h✝, r i)
  | cons i s _ ih => rw [forall_mem_cons] at h; /-> h : Comb τ d b (v i) (r i) ∧ ∀ x ∈ s, Comb τ d b (v x) (r x) -/ simpa [add_mul, add_comm b] using h.1.add (ih h.2)

theorem abs_le (h : Comb τ d b v r) : |v| ≤ off d b := by
  simp only [off, Nat.shiftLeft_eq', Nat.shiftLeft_eq, Nat.mul_eq, pow_mul]
  --> ⊢ |v| ≤ ↑(b * (2 ^ digitBits) ^ d)
  induction h with
  --> c : ℤ;  i : ℕ;  hi : i ≤ d;  hc : |c| ≤ ↑b✝
  --> ⊢ |c * (2 ^ digitBits) ^ i| ≤ ↑(b✝ * (2 ^ digitBits) ^ d)
  | mono c i hi hc => grw [abs_mul, hc]; simp; gcongr; /-> ⊢ 1 ≤ 2 ^ digitBits -/ exact one_le_pow₀ one_le_two
  --> a✝¹ : Comb τ d b✝ v✝ r✝;  a✝ : Comb τ d b'✝ v'✝ r'✝;  h : |v✝| ≤ ↑(b✝ * (2 ^ digitBits) ^ d)
  --> h' : |v'✝| ≤ ↑(b'✝ * (2 ^ digitBits) ^ d)  ⊢ |v✝ + v'✝| ≤ ↑((b✝ + b'✝) * (2 ^ digitBits) ^ d)
  | add _ _ h h' => grw [abs_add_le, h, h']; /-> ⊢ ↑(b✝ * (2 ^ digitBits) ^ d) + ↑(b'✝ * (2 ^ digitBits) ^ d) ≤ ↑((b✝ + b'✝) * (2 ^ digitBits) ^ d) -/ simp [add_mul]

theorem coeffs (h : Comb τ d b v r) : ∃ c : ℕ → ℤ, (∀ k, |c k| ≤ b) ∧
    v = ∑ k ∈ range (d + 1), c k * (2 ^ digitBits) ^ k ∧ r = ∑ k ∈ range (d + 1), c k * τ ^ k := by
  induction h with
  | add _ _ h h' =>
    --> a✝¹ : Comb τ d b✝ v✝ r✝;  a✝ : Comb τ d b'✝ v'✝ r'✝
    --> h : ∃ c, (∀ (k : ℕ), |c k| ≤ ↑b✝) ∧ v✝ = ∑ k ∈ range (d + 1), c k * (2 ^ digitBits) ^ k ∧ r✝ = ∑ k ∈ range (d + 1), ↑(c k) * τ ^ k
    --> h' : ∃ c, (∀ (k : ℕ), |c k| ≤ ↑b'✝) ∧ v'✝ = ∑ k ∈ range (d + 1), c k * (2 ^ digitBits) ^ k ∧ r'✝ = ∑ k ∈ range (d + 1), ↑(c k) * τ ^ k
    --> ⊢ ∃ c, (∀ (k : ℕ), |c k| ≤ ↑(b✝ + b'✝)) ∧ v✝ + v'✝ = … ∧ r✝ + r'✝ = ∑ k ∈ range (d + 1), ↑(c k) * τ ^ k
    obtain ⟨c, h, rfl, rfl⟩ := h
    --> c : ℕ → ℤ;  h : ∀ (k : ℕ), |c k| ≤ ↑b✝
    --> a✝ : Comb τ d b✝ (∑ k ∈ range (d + 1), c k * (2 ^ digitBits) ^ k) (∑ k ∈ range (d + 1), ↑(c k) * τ ^ k)
    --> ⊢ ∃ c_1, (∀ (k : ℕ), |c_1 k| ≤ ↑(b✝ + b'✝)) ∧ … + v'✝ = ∑ k ∈ range (d + 1), c_1 k * (2 ^ digitBits) ^ k ∧ ∑ k ∈ range (d + 1), ↑(c k) * τ ^ k + r'✝ = ∑ k ∈ range (d + 1), ↑(c_1 k) * τ ^ k
    obtain ⟨c', h', rfl, rfl⟩ := h'
    --> c' : ℕ → ℤ;  h' : ∀ (k : ℕ), |c' k| ≤ ↑b'✝
    --> a✝ : Comb τ d b'✝ (∑ k ∈ range (d + 1), c' k * (2 ^ digitBits) ^ k) (∑ k ∈ range (d + 1), ↑(c' k) * τ ^ k)
    --> ⊢ ∃ c_1, (∀ (k : ℕ), |c_1 k| ≤ ↑(b✝ + b'✝)) ∧ … + ∑ k ∈ range (d + 1), c' k * (2 ^ digitBits) ^ k = … ∧ ∑ k ∈ range (d + 1), ↑(c k) * τ ^ k + ∑ k ∈ range (d + 1), ↑(c' k) * τ ^ k = …
    exact ⟨c + c', fun k => (abs_add_le ..).trans (add_le_add (h k) (h' k)), by simp [add_mul, sum_add_distrib]⟩
  --> c : ℤ;  i : ℕ;  hi : i ≤ d;  hc : |c| ≤ ↑b✝
  --> ⊢ ∃ c_1, (∀ (k : ℕ), |c_1 k| ≤ ↑b✝) ∧ c * (2 ^ digitBits) ^ i = ∑ k ∈ range (d + 1), c_1 k * (2 ^ digitBits) ^ k ∧ ↑c * τ ^ i = ∑ k ∈ range (d + 1), ↑(c_1 k) * τ ^ k
  | mono c i hi hc => exact ⟨fun k => if k = i then c else 0, fun k => by dsimp; split_ifs <;> simp [hc], by simp [hi]⟩

end Comb

def repDigit (K a n : ℕ) : ℕ := n.rec 0 fun _ r => a.add (r.shiftLeft K)

theorem repDigit_succ (K a n) : repDigit K a (n + 1) = a + repDigit K a n * 2 ^ K := congrArg _ (Nat.shiftLeft_eq ..)

theorem abs_digit_le {K a o n w : ℕ} {c : ℕ → ℤ} (ha : a ≤ 2 * o) (hc : (∀ k, |c k| + 2 * o < 2 ^ K) ∨ n = 1)
    (h : w &&& repDigit K a n = w) (e : w = repDigit K o n + ∑ k ∈ range n, c k * (2 ^ K) ^ k) : ∀ k < n, |c k| ≤ o := by
  obtain rfl | h' := hc.symm
  --> hc : (∀ (k : ℕ), |c k| + 2 * ↑o < 2 ^ K) ∨ 1 = 1;  h : w &&& repDigit K a 1 = w
  --> e : ↑w = ↑(repDigit K o 1) + ∑ k ∈ range 1, c k * (2 ^ K) ^ k  ⊢ ∀ k < 1, |c k| ≤ ↑o
  · have : w ≤ a := h ▸ by simp [repDigit, Nat.and_le_right]
    simp [repDigit, abs_le] at e ⊢; /-> e : ↑w = ↑o + c 0  ⊢ -↑o ≤ c 0 ∧ c 0 ≤ ↑o -/ omega
  --> h' : ∀ (k : ℕ), |c k| + 2 * ↑o < 2 ^ K
  replace hc := h'
  --> hc : ∀ (k : ℕ), |c k| + 2 * ↑o < 2 ^ K
  clear h'
  induction n generalizing w c with
  --> h : w &&& repDigit K a 0 = w;  e : ↑w = ↑(repDigit K o 0) + ∑ k ∈ range 0, c k * (2 ^ K) ^ k
  --> ⊢ ∀ k < 0, |c k| ≤ ↑o
  | zero => simp
  | succ n ih =>
    --> ih : ∀ {w : ℕ} {c : ℕ → ℤ}, w &&& repDigit K a n = w → ↑w = ↑(repDigit K o n) + ∑ k ∈ range n, c k * (2 ^ K) ^ k → (∀ (k : ℕ), |c k| + 2 * ↑o < 2 ^ K) → ∀ k < n, |c k| ≤ ↑o
    --> h : w &&& repDigit K a (n + 1) = w
    --> e : ↑w = ↑(repDigit K o (n + 1)) + ∑ k ∈ range (n + 1), c k * (2 ^ K) ^ k  ⊢ ∀ k < n + 1, |c k| ≤ ↑o
    have h0 := hc 0
    --> h0 : |c 0| + 2 * ↑o < 2 ^ K
    have := abs_le.1 (le_refl |c 0|)
    --> this : -|c 0| ≤ c 0 ∧ c 0 ≤ |c 0|
    have lt : a < 2 ^ K := by zify; /-> ⊢ ↑a < 2 ^ K -/ omega
    have h1 := congrArg (· % 2 ^ K) h
    --> h1 : (w &&& repDigit K a (n + 1)) % 2 ^ K = w % 2 ^ K
    have h2 := congrArg (· / 2 ^ K) h
    --> h2 : (w &&& repDigit K a (n + 1)) / 2 ^ K = w / 2 ^ K
    simp only [Nat.and_mod_two_pow, Nat.and_div_two_pow, repDigit_succ, Nat.add_mul_mod_self_right, Nat.mod_eq_of_lt lt,
      Nat.add_mul_div_right _ _ K.two_pow_pos, Nat.div_eq_of_lt lt, zero_add] at h1 h2
    --> h1 : w % 2 ^ K &&& a = w % 2 ^ K;  h2 : w / 2 ^ K &&& repDigit K a n = w / 2 ^ K
    replace h1 := h1 ▸ Nat.and_le_right
    --> h1 : w % 2 ^ K ≤ a
    rw [← w.mod_add_div (2 ^ K), repDigit_succ, sum_range_succ'] at e
    --> e : ↑(w % 2 ^ K + 2 ^ K * (w / 2 ^ K)) = ↑(o + repDigit K o n * 2 ^ K) + (∑ k ∈ range n, c (k + 1) * (2 ^ K) ^ (k + 1) + c 0 * (2 ^ K) ^ 0)
    generalize w % 2 ^ K = w0, w / 2 ^ K = w1 at *
    --> w0 w1 : ℕ;  e : ↑(w0 + 2 ^ K * w1) = …;  h2 : w1 &&& repDigit K a n = w1;  h1 : w0 ≤ a
    push_cast [pow_succ, ← mul_assoc, ← Finset.sum_mul] at e
    --> e : ↑w0 + 2 ^ K * ↑w1 = ↑o + ↑(repDigit K o n) * 2 ^ K + ((∑ i ∈ range n, c (i + 1) * (2 ^ K) ^ i) * 2 ^ K + c 0 * (2 ^ K) ^ 0)
    have e0 : o + c 0 - w0 = 0 := Int.eq_zero_of_abs_lt_dvd (m := 2 ^ K)
      ⟨w1 - (repDigit K o n + ∑ k ∈ range n, c (k + 1) * (2 ^ K) ^ k), by linarith⟩ (abs_lt.2 (by omega))
    rintro (_ | k) hk
    --> hk : 0 < n + 1  ⊢ |c 0| ≤ ↑o
    · exact abs_le.2 (by omega)
    --> k : ℕ;  hk : k + 1 < n + 1  ⊢ |c (k + 1)| ≤ ↑o
    · exact ih (c := (c <| · + 1)) h2 (mul_left_cancel₀ (pow_ne_zero K two_ne_zero) (by linarith)) (fun k => hc _) k (by omega)

/-! ### Rows -/

def modulus (n : ℕ) : ℕ := forced n fun n => 2 ^ (slotBits * n)

def lowSlots (n : ℕ) : ℕ := forced n (modulus · - 1)

@[inline] def low (n r : ℕ) : ℕ := lowSlots n &&& r

@[simp] theorem low_eq (n r) : low n r = r % modulus n := (Nat.and_comm ..).trans (Nat.and_two_pow_sub_one_eq_mod ..)

/-- Masks first, since nanoda only has long division. -/
@[inline] def slot (r j : ℕ) : ℕ := low (j + 1) r / modulus j

theorem slot_eq (r j) : slot r j = r / (2 ^ slotBits) ^ j % 2 ^ slotBits := by
  simp [slot, modulus]; /-> ⊢ r % 2 ^ (slotBits * (j + 1)) / 2 ^ (slotBits * j) = r / (2 ^ slotBits) ^ j % 2 ^ slotBits -/ rw [pow_mul, pow_mul, pow_succ, Nat.mod_mul_right_div_self]

def ones (w n : ℕ) : ℕ := forced n fun n => loop n fun j => Nat.shiftLeft 1 (w.mul j)

theorem slot_zero (r) : slot r 0 = r % 2 ^ slotBits := by simp [slot_eq]

theorem slot_succ (r j) : slot r (j + 1) = slot (r / 2 ^ slotBits) j := by
  simp [slot_eq, Nat.div_div_eq_div_mul, pow_succ']

theorem sum_slots_succ (s : ℕ → ℕ) (n) : ∑ j ∈ range (n + 1), s j * (2 ^ slotBits) ^ j =
    s 0 + (∑ j ∈ range n, s (j + 1) * (2 ^ slotBits) ^ j) * 2 ^ slotBits := by
  simp [sum_range_succ', add_comm (s 0), Finset.sum_mul, pow_succ, mul_assoc]

theorem slot_sum {s : ℕ → ℕ} (h : ∀ j, s j < 2 ^ slotBits) {n k} (hk : k < n) (a) :
    slot (∑ j ∈ range n, s j * (2 ^ slotBits) ^ j + a * (2 ^ slotBits) ^ n) k = s k := by
  induction n generalizing s k with
  --> hk : k < 0  ⊢ slot (∑ j ∈ range 0, s j * (2 ^ slotBits) ^ j + a * (2 ^ slotBits) ^ 0) k = s k
  | zero => omega
  | succ n ih =>
    --> ih : ∀ {s : ℕ → ℕ}, (∀ (j : ℕ), s j < 2 ^ slotBits) → ∀ {k : ℕ}, k < n → slot (∑ j ∈ range n, s j * (2 ^ slotBits) ^ j + a * (2 ^ slotBits) ^ n) k = s k
    --> hk : k < n + 1
    --> ⊢ slot (∑ j ∈ range (n + 1), s j * (2 ^ slotBits) ^ j + a * (2 ^ slotBits) ^ (n + 1)) k = s k
    rw [sum_slots_succ, pow_succ, ← mul_assoc, add_assoc, ← add_mul]
    --> ⊢ slot (s 0 + (∑ j ∈ range n, s (j + 1) * (2 ^ slotBits) ^ j + a * (2 ^ slotBits) ^ n) * 2 ^ slotBits) k = s k
    cases k
    --> hk : 0 < n + 1
    --> ⊢ slot (s 0 + (∑ j ∈ range n, s (j + 1) * (2 ^ slotBits) ^ j + a * (2 ^ slotBits) ^ n) * 2 ^ slotBits) 0 = s 0
    · simp [slot_zero, Nat.mod_eq_of_lt, h]
    --> hk : n✝ + 1 < n + 1  ⊢ slot … (n✝ + 1) = s (n✝ + 1)
    · rw [slot_succ, Nat.add_mul_div_right _ _ (by simp), Nat.div_eq_of_lt (h 0), zero_add, ih (fun _ => h _) (by omega)]

theorem window_eq (r c n) : low (c + n) r / modulus c = loop n fun j => slot r (j + c) * (2 ^ slotBits) ^ j := by
  simp [modulus, slot_eq, loop_eq, pow_mul 2, pow_add, Nat.mod_mul_right_div_self]
  --> ⊢ r / (2 ^ slotBits) ^ c % (2 ^ slotBits) ^ n = ∑ j ∈ range n, r / ((2 ^ slotBits) ^ j * (2 ^ slotBits) ^ c) % 2 ^ slotBits * (2 ^ slotBits) ^ j
  induction n with
  --> ⊢ r / (2 ^ slotBits) ^ c % (2 ^ slotBits) ^ 0 = ∑ j ∈ range 0, …
  | zero => exact Nat.mod_one _
  --> ih : r / (2 ^ slotBits) ^ c % (2 ^ slotBits) ^ n = ∑ j ∈ range n, r / ((2 ^ slotBits) ^ j * (2 ^ slotBits) ^ c) % 2 ^ slotBits * (2 ^ slotBits) ^ j
  --> ⊢ r / (2 ^ slotBits) ^ c % (2 ^ slotBits) ^ (n + 1) = ∑ j ∈ range (n + 1), …
  | succ n ih => rw [Nat.mod_pow_succ, sum_range_succ, ih, Nat.div_div_eq_div_mul]; /-> ⊢ ∑ j ∈ range n, … + (2 ^ slotBits) ^ n * (r / ((2 ^ slotBits) ^ c * (2 ^ slotBits) ^ n) % 2 ^ slotBits) = ∑ x ∈ range n, r / ((2 ^ slotBits) ^ x * (2 ^ slotBits) ^ c) % 2 ^ slotBits * (2 ^ slotBits) ^ x + r / ((2 ^ slotBits) ^ n * (2 ^ slotBits) ^ c) % 2 ^ slotBits * (2 ^ slotBits) ^ n -/ ac_rfl

@[inline] def minus (n r : ℕ) : ℕ := (modulus n).sub (low n r)

@[simp] theorem cast_minus (n r) : (minus n r : ZMod (modulus n)) = -r :=
  (Nat.cast_sub ((low_eq n r).trans_lt (r.mod_lt (y := modulus n) (Nat.two_pow_pos _))).le).trans (by simp)

theorem ones_eq (w n) : ones w n = ∑ j ∈ range n, (2 ^ w) ^ j := by simp [ones, loop_eq, Nat.shiftLeft_eq, pow_mul]

theorem land_ones {a} (h : a < 2 ^ slotBits) (u n) :
    u &&& a * ones slotBits n = ∑ j ∈ range n, (slot u j &&& a) * (2 ^ slotBits) ^ j := by
  rw [ones_eq, Finset.mul_sum]
  --> ⊢ u &&& ∑ i ∈ range n, a * (2 ^ slotBits) ^ i = ∑ j ∈ range n, (slot u j &&& a) * (2 ^ slotBits) ^ j
  induction n generalizing u with
  --> ⊢ u &&& ∑ i ∈ range 0, a * (2 ^ slotBits) ^ i = ∑ j ∈ range 0, (slot u j &&& a) * (2 ^ slotBits) ^ j
  | zero => simp
  | succ n ih =>
    --> ih : ∀ (u : ℕ), u &&& ∑ i ∈ range n, a * (2 ^ slotBits) ^ i = ∑ j ∈ range n, (slot u j &&& a) * (2 ^ slotBits) ^ j
    --> ⊢ u &&& ∑ i ∈ range (n + 1), a * (2 ^ slotBits) ^ i = ∑ j ∈ range (n + 1), (slot u j &&& a) * (2 ^ slotBits) ^ j
    rw [← Nat.mod_add_div' (u &&& _) (2 ^ slotBits), sum_slots_succ fun _ => a, sum_slots_succ]
    --> ⊢ (u &&& a + (∑ j ∈ range n, a * (2 ^ slotBits) ^ j) * 2 ^ slotBits) % 2 ^ slotBits + (u &&& a + (∑ j ∈ range n, a * (2 ^ slotBits) ^ j) * 2 ^ slotBits) / 2 ^ slotBits * 2 ^ slotBits = (slot u 0 &&& a) + (∑ j ∈ range n, (slot u (j + 1) &&& a) * (2 ^ slotBits) ^ j) * 2 ^ slotBits
    simp [Nat.and_mod_two_pow, Nat.and_div_two_pow, slot_zero, slot_succ, Nat.mod_eq_of_lt h, Nat.div_eq_of_lt h,
      Nat.add_mul_div_right, ih]

variable [Fintype I] [Fintype J] [Fintype K] [Fintype L]

def pack (w : ℕ) : (J → ℤ) →ₗ[ℤ] ℤ := Fintype.linearCombination ℤ fun j => (2 ^ w) ^ idx j

theorem pack_eq (w) (v : J → ℤ) : pack w v = ∑ j, v j * (2 ^ w) ^ idx j := rfl

theorem pack_off (w) (v : J → ℤ) (o : ℤ) : pack w (v · + o) = pack w v + o * ones w (size J) := by
  simp [pack_eq, ones_eq, ← loop_eq, loop_size, add_mul, sum_add_distrib, Finset.mul_sum]

theorem slot_pack {r : ℕ} {v : J → ℤ} {o : ℕ} (e : (r : ZMod (modulus (size J))) = pack slotBits v) (h : ∀ j, |v j| ≤ o)
    (ho : 2 * o < 2 ^ slotBits) (j : J) : slot (r + o * ones slotBits (size J)) (idx j) = v j + o := by
  let s (k : ℕ) : ℕ := (elemAt k).elim 0 fun j => (v j + o).toNat
  simp only [abs_le] at h
  --> h : ∀ (j : J), -↑o ≤ v j ∧ v j ≤ ↑o
  have hs (j : J) : s (idx j) = v j + o := by have := h j; simp [s]; /-> this : -↑o ≤ v j ∧ v j ≤ ↑o  ⊢ 0 ≤ v j + ↑o -/ omega
  have lt (k) : s k < 2 ^ slotBits := by
    unfold s; obtain _ | j := elemAt (I := J) k
    --> ⊢ (none.elim 0 fun j => (v j + ↑o).toNat) < 2 ^ slotBits
    exacts [by simp, by have := h j; dsimp; /-> this : -↑o ≤ v j ∧ v j ≤ ↑o  ⊢ (v j + ↑o).toNat < 2 ^ slotBits -/ omega]
  have lt' (n) : ∑ j ∈ range n, s j * (2 ^ slotBits) ^ j < (2 ^ slotBits) ^ n := n.rec one_pos fun n ih => by
    --> n : ℕ;  ih : ∑ j ∈ range n, s j * (2 ^ slotBits) ^ j < (2 ^ slotBits) ^ n
    --> ⊢ ∑ j ∈ range n.succ, s j * (2 ^ slotBits) ^ j < (2 ^ slotBits) ^ n.succ
    rw [sum_range_succ, pow_succ']; /-> ⊢ ∑ x ∈ range n, s x * (2 ^ slotBits) ^ x + s n * (2 ^ slotBits) ^ n < 2 ^ slotBits * (2 ^ slotBits) ^ n -/ exact lt_of_lt_of_le (by rw [Nat.succ_mul]; omega) (Nat.mul_le_mul_right _ (lt n))
  have : (r + o * ones slotBits (size J)) % (2 ^ slotBits) ^ size J = _ := Nat.mod_eq_of_modEq (by
    --> ⊢ r + o * ones slotBits (size J) ≡ ∑ j ∈ range (size J), s j * (2 ^ slotBits) ^ j [MOD (2 ^ slotBits) ^ size J]
    rw [← pow_mul, ← show modulus _ = 2 ^ (slotBits * size J) from rfl, ← ZMod.natCast_eq_natCast_iff, ← loop_eq, loop_size, ← Int.cast_natCast (∑ _, _)]
    --> ⊢ ↑(r + o * ones slotBits (size J)) = ↑↑(∑ x, s (idx x) * (2 ^ slotBits) ^ idx x)
    trans ↑(pack slotBits (v · + o))
    --> ⊢ ↑(r + o * ones slotBits (size J)) = ↑((pack slotBits) fun x => v x + ↑o)
    · simp [pack_off, e]
    --> ⊢ ↑((pack slotBits) fun x => v x + ↑o) = ↑↑(∑ x, s (idx x) * (2 ^ slotBits) ^ idx x)
    · congr 1; push_cast [hs]; rfl) (lt' _)
  --> this : (r + o * ones slotBits (size J)) % (2 ^ slotBits) ^ size J = ∑ j ∈ range (size J), s j * (2 ^ slotBits) ^ j
  rw [← Nat.mod_add_div' (r + _) _, this, slot_sum lt (idx_lt j), hs]

variable (I J) in
/-- `ev` is the matrix, over the denominator `2 ^ e`. The rows represent it unless `big` is too large. -/
structure PM where
  ev : ℝ → Matrix I J ℝ
  (e d b big : ℕ)
  row : ℕ → ℕ
  ok : 2 * big < 2 ^ slotBits → ∀ τ i, ∃ v : J → ℤ, (∀ j, Comb τ d b (v j) (ev τ i j * 2 ^ e)) ∧
    (row (idx i) : ZMod (modulus (size J))) = pack slotBits v

abbrev Sc := PM Unit Unit

def PM.val (a : Sc) (τ : ℝ) : ℝ := a.ev τ () ()

namespace PM

@[inline] def o (A : PM I J) : ℕ := off A.d A.b

@[inline] def lifted (A : PM I J) (i : ℕ) : ℕ := (A.row i).add (A.o.mul (ones slotBits (size J)))

theorem slots (A : PM I J) (h : 2 * (A.big + A.o) < 2 ^ slotBits) (τ i j) :
    Comb τ A.d A.b (slot (A.lifted (idx i)) (idx j) - A.o) (A.ev τ i j * 2 ^ A.e) := by
  obtain ⟨v, hv, e⟩ := A.ok (by omega) τ i
  --> v : J → ℤ;  hv : ∀ (j : J), Comb τ A.d A.b (v j) (A.ev τ i j * 2 ^ A.e)
  --> e : ↑(A.row (idx i)) = ↑((pack slotBits) v)
  simpa [lifted, slot_pack (o := A.o) e (fun j => (hv j).abs_le) (by omega)] using hv j

instance : Zero (PM I J) := ⟨⟨0, 0, 0, 0, 0, fun _ => 0, fun _ _ _ => ⟨0, by simp [Comb.zero]⟩⟩⟩

def mono (c : ℤ) (e k : ℕ) : Sc :=
  mk (fun τ _ _ => c * τ ^ k / 2 ^ e) e k c.natAbs 0 (fun _ => off k c.toNat + minus (size Unit) (off k (-c).toNat)) fun _ τ _ =>
    ⟨fun _ => (c.toNat - (-c).toNat) * (2 ^ digitBits) ^ k, fun _ => (Comb.mono c k le_rfl (by simp)).cast le_rfl rfl (by simp) (by simp), by
      --> ⊢ ↑(off k c.toNat + minus (size Unit) (off k (-c).toNat)) = ↑((pack slotBits) fun x => (↑c.toNat - ↑(-c).toNat) * (2 ^ digitBits) ^ k)
      simp [pack_eq, off, Nat.shiftLeft_eq, pow_mul, sub_eq_add_neg, add_mul, -Int.ofNat_toNat]⟩

instance [DecidableEq I] : One (PM I I) := ⟨mk 1 0 0 1 0 (fun i => Nat.shiftLeft 1 (slotBits.mul i)) fun _ τ i =>
  ⟨(1 : Matrix I I ℤ) i, fun j => (Comb.mono ((1 : Matrix I I ℤ) i j) 0 le_rfl (by by_cases h : i = j <;> simp [h, one_apply])).cast le_rfl rfl
    (by simp) (by simp [one_apply]), by simp [pack_eq, one_apply, Nat.shiftLeft_eq, pow_mul]⟩⟩

/-- A constant matrix is written as a byte for the width of an entry, a byte for the exponent, and the entries. -/
@[inline] def widen (w m x : ℕ) : ℕ := (x &&& 2 ^ (m * w) - 1) * (2 ^ ((slotBits - w) * m) / (2 ^ (slotBits - w) - 1))

def wideRow (n m i : ℕ) : ℕ := fast% forced (n % 256) fun w => widen w m (n >>> (i * (m * w) + 16))

def ratOf (n : ℕ) (i : I) (j : J) : ℚ :=
  ((slot (wideRow n (size J) (idx i)) (idx j) &&& 2 ^ (n % 256) - 1 : ℕ) - (2 ^ (n % 256) / 2 : ℕ)) / 2 ^ (n / 256 % 256)

def realOf (n : ℕ) : Matrix I J ℝ := .of fun i j => ratOf n i j

def const (n : ℕ) : PM I J := fast% mk (fun _ => realOf n) (n / 256 % 256) 0 (2 ^ (n % 256) / 2) (2 ^ (n % 256))
  (fun i => ((wideRow n (size J) i).land ((2 ^ (n % 256) - 1) * ones slotBits (size J))).add
    (minus (size J) (2 ^ (n % 256) / 2 * ones slotBits (size J)))) fun h τ i => by
    --> ⊢ ∃ v, (∀ (j : J), Comb τ 0 (2 ^ (n % 256) / 2) (v j) (realOf n i j * 2 ^ (n / 256 % 256))) ∧ ↑(((wideRow n (size J) (idx i)).land ((2 ^ (n % 256) - 1) * ones slotBits (size J))).add (minus (size J) (2 ^ (n % 256) / 2 * ones slotBits (size J)))) = ↑((pack slotBits) v)
    simp only [realOf, ratOf, of_apply]
    --> ⊢ ∃ v, (∀ (j : J), Comb τ 0 (2 ^ (n % 256) / 2) (v j) (↑((↑(slot (wideRow n (size J) (idx i)) (idx j) &&& 2 ^ (n % 256) - 1) - ↑(2 ^ (n % 256) / 2)) / 2 ^ (n / 256 % 256)) * 2 ^ (n / 256 % 256))) ∧ …
    generalize 2 ^ (n % 256) = B, wideRow n (size J) (idx i) = u at *
    --> B u : ℕ;  h : 2 * B < 2 ^ slotBits
    --> ⊢ ∃ v, (∀ (j : J), Comb τ 0 (B / 2) (v j) (↑((↑(slot u (idx j) &&& B - 1) - ↑(B / 2)) / 2 ^ (n / 256 % 256)) * 2 ^ (n / 256 % 256))) ∧ ↑((u.land ((B - 1) * ones slotBits (size J))).add (minus (size J) (B / 2 * ones slotBits (size J)))) = ↑((pack slotBits) v)
    refine ⟨_, fun j => (Comb.mono ((slot u (idx j) &&& B - 1 : ℕ) - (B / 2 : ℕ)) 0 le_rfl
      (abs_le.2 (by have := @Nat.and_le_right (slot u (idx j)) (B - 1); omega))).cast le_rfl rfl rfl ?_, ?_⟩
    --> j : J
    --> ⊢ ↑… * τ ^ 0 = ↑((↑(slot u (idx j) &&& B - 1) - ↑(B / 2)) / 2 ^ (n / 256 % 256)) * 2 ^ (n / 256 % 256)
    · simp [-Int.natCast_ediv]
    --> ⊢ … = ↑((pack slotBits) fun j => (↑(slot u (idx j) &&& B - 1) - ↑(B / 2)) * (2 ^ digitBits) ^ 0)
    rw [Nat.land_eq, land_ones (by omega)]
    --> ⊢ ↑((∑ j ∈ range (size J), (slot u j &&& B - 1) * (2 ^ slotBits) ^ j).add …) = …
    simp [ones_eq, ← loop_eq (size J), loop_size, pack_eq, sub_mul, Finset.mul_sum, ← sub_eq_add_neg, -Int.natCast_ediv]

theorem exists_comb {o} (h : o + o < 2 ^ digitBits) (τ n u) :
    ∃ r, Comb τ n ((n + 1) * o) ((u &&& repDigit digitBits (o + o - 1) (n + 1) : ℕ) + -repDigit digitBits o (n + 1)) r := by
  have k (d u) := Comb.mono (τ := τ) ((u &&& o + o - 1 : ℕ) + -o) 0 (b := o) (Nat.zero_le d)
    (abs_le.2 (by have := @Nat.and_le_right u (o + o - 1); /-> d : ℕ;  this : u &&& o + o - 1 ≤ o + o - 1  ⊢ -↑o ≤ ↑(u &&& o + o - 1) + -↑o ∧ ↑(u &&& o + o - 1) + -↑o ≤ ↑o -/ omega))
  --> k : ∀ (d u : ℕ), Comb τ d o ((↑(u &&& o + o - 1) + -↑o) * (2 ^ digitBits) ^ 0) (↑(↑(u &&& o + o - 1) + -↑o) * τ ^ 0)
  induction n generalizing u with
  --> ⊢ ∃ r, Comb τ 0 ((0 + 1) * o) (↑(u &&& repDigit digitBits (o + o - 1) (0 + 1)) + -↑(repDigit digitBits o (0 + 1))) r
  | zero => exact ⟨_, by simpa [repDigit] using k 0 u⟩
  | succ n ih =>
    --> ih : ∀ (u : ℕ), ∃ r, Comb τ n ((n + 1) * o) (↑(u &&& repDigit digitBits (o + o - 1) (n + 1)) + -↑(repDigit digitBits o (n + 1))) r
    --> ⊢ ∃ r, Comb τ (n + 1) ((n + 1 + 1) * o) (↑(u &&& repDigit digitBits (o + o - 1) (n + 1 + 1)) + -↑(repDigit digitBits o (n + 1 + 1))) r
    refine ⟨_, ((k _ (u % 2 ^ digitBits)).add ((ih (u / 2 ^ digitBits)).choose_spec.mul (.mono 1 1 (b := 1) le_rfl le_rfl))).cast le_rfl (by ring) ?_ rfl⟩
    --> ⊢ (↑(u % 2 ^ digitBits &&& o + o - 1) + -↑o) * (2 ^ digitBits) ^ 0 + (↑(u / 2 ^ digitBits &&& repDigit digitBits (o + o - 1) (n + 1)) + -↑(repDigit digitBits o (n + 1))) * (1 * (2 ^ digitBits) ^ 1) = … + …
    replace h := (Nat.sub_le _ 1).trans_lt h
    --> h : o + o - 1 < 2 ^ digitBits
    rw [← Nat.mod_add_div' (u &&& _) (2 ^ digitBits)]
    --> ⊢ … = ↑(… % 2 ^ digitBits + (u &&& repDigit digitBits (o + o - 1) (n + 1 + 1)) / 2 ^ digitBits * 2 ^ digitBits) + …
    simp only [Nat.and_mod_two_pow, Nat.and_div_two_pow, repDigit_succ _ _ (n + 1)]
    --> ⊢ … = ↑((u % 2 ^ digitBits &&& (o + o - 1 + repDigit digitBits (o + o - 1) (n + 1) * 2 ^ digitBits) % 2 ^ digitBits) + (u / 2 ^ digitBits &&& (o + o - 1 + repDigit digitBits (o + o - 1) (n + 1) * 2 ^ digitBits) / 2 ^ digitBits) * 2 ^ digitBits) + -↑(o + repDigit digitBits o (n + 1) * 2 ^ digitBits)
    simp [Nat.mod_eq_of_lt h, Nat.div_eq_of_lt h, Nat.add_mul_div_right]; /-> ⊢ ↑(u % 2 ^ digitBits &&& o + o - 1) + -↑o + … * 2 ^ digitBits = ↑(u % 2 ^ digitBits &&& o + o - 1) + ↑(u / 2 ^ digitBits &&& …) * 2 ^ digitBits + (-(↑(repDigit digitBits o (n + 1)) * 2 ^ digitBits) + -↑o) -/ ring

/-- The entries have degree `d`. Their coefficients are the low bits of the digits of `f`, less `o`. -/
def masked (e o d : ℕ) (f : ℕ → ℕ) (ho : o + o < 2 ^ digitBits) (m) (hm : repDigit digitBits (o + o - 1) (d + 1) = m) : PM I J := fast%
  mk (fun τ i j => (exists_comb ho τ d (slot (f (idx i)) (idx j))).choose / 2 ^ e) e d ((d + 1) * o) m
    (fun i => (f i &&& m * ones slotBits (size J)) + minus (size J) (repDigit digitBits o (d + 1) * ones slotBits (size J))) fun h τ i =>
    ⟨_, fun j => (exists_comb ho τ d (slot (f (idx i)) (idx j))).choose_spec.cast le_rfl rfl rfl (div_mul_cancel₀ _ (by simp)).symm, by
      --> ⊢ ↑((f (idx i) &&& m * ones slotBits (size J)) + minus (size J) (repDigit digitBits o (d + 1) * ones slotBits (size J))) = ↑((pack slotBits) fun j => ↑(slot (f (idx i)) (idx j) &&& repDigit digitBits (o + o - 1) (d + 1)) + -↑(repDigit digitBits o (d + 1)))
      rw [pack_off, hm, land_ones (by omega)]; /-> ⊢ ↑(∑ j ∈ range (size J), (slot (f (idx i)) j &&& m) * (2 ^ slotBits) ^ j + …) = ↑(((pack slotBits) fun j => ↑(slot (f (idx i)) (idx j) &&& m)) + -↑(repDigit digitBits o (d + 1)) * ↑(ones slotBits (size J))) -/ simp [← loop_eq, loop_size, pack_eq]⟩

instance : Neg (PM I J) := fast% ⟨fun A => mk (-A.ev) A.e A.d A.b A.big (fun i => minus (size J) (A.row i)) fun h τ i => by
  --> ⊢ ∃ v, (∀ (j : J), Comb τ A.d A.b (v j) ((-A.ev) τ i j * 2 ^ A.e)) ∧ ↑(minus (size J) (A.row (idx i))) = ↑((pack slotBits) v)
  obtain ⟨v, hv, e⟩ := A.ok h τ i
  --> v : J → ℤ;  hv : ∀ (j : J), Comb τ A.d A.b (v j) (A.ev τ i j * 2 ^ A.e)
  --> e : ↑(A.row (idx i)) = ↑((pack slotBits) v)
  exact ⟨-v, fun j => by simpa using (hv j).mul (.mono (-1) 0 (b := 1) le_rfl le_rfl), by simp [e]⟩⟩

def add (A B : PM I J) (s t : ℕ) (he : A.e + s = B.e + t ∧ (s = 0 ∨ t = 0)) : PM I J := fast%
  mk (A.ev + B.ev) (A.e.add s) (A.d.add (B.d.sub A.d)) ((A.b.shiftLeft s).add (B.b.shiftLeft t)) (A.big.add B.big)
    (Box.val <| s.rec (t.rec ⟨fun i => A.row i + B.row i⟩ fun _ _ => ⟨fun i => A.row i + B.row i <<< t⟩)
      fun _ _ => ⟨fun i => A.row i <<< s + B.row i⟩) fun h τ i => by
    --> ⊢ ∃ v, (∀ (j : J), Comb τ (A.d.add (B.d.sub A.d)) ((A.b.shiftLeft s).add (B.b.shiftLeft t)) (v j) ((A.ev + B.ev) τ i j * 2 ^ A.e.add s)) ∧ ↑((Nat.rec (Nat.rec { val := fun i => A.row i + B.row i } (fun x x_1 => { val := fun i => A.row i + B.row i <<< t }) t) (fun x x_1 => { val := fun i => A.row i <<< s + B.row i }) s).val (idx i)) = ↑((pack slotBits) v)
    obtain ⟨v, hv, e⟩ := A.ok (by simp at h; omega) τ i
    --> v : J → ℤ;  hv : ∀ (j : J), Comb τ A.d A.b (v j) (A.ev τ i j * 2 ^ A.e)
    --> e : ↑(A.row (idx i)) = ↑((pack slotBits) v)
    obtain ⟨w, hw, e'⟩ := B.ok (by simp at h; omega) τ i
    --> w : J → ℤ;  hw : ∀ (j : J), Comb τ B.d B.b (w j) (B.ev τ i j * 2 ^ B.e)
    --> e' : ↑(B.row (idx i)) = ↑((pack slotBits) w)
    refine ⟨(2 ^ s : ℤ) • v + (2 ^ t : ℤ) • w, fun j => (((hv j).shift ?_ s).add ((hw j).shift ?_ t)).cast le_rfl rfl ?_ ?_,
      (congrArg Nat.cast (?_ : _ = A.row (idx i) <<< s + B.row (idx i) <<< t)).trans ?_⟩
    --> j : J  ⊢ A.d ≤ A.d.add (B.d.sub A.d)
    exacts [by simp, by simp; omega, by simp [mul_comm], by simp [mul_assoc, ← pow_add, he.1, add_mul],
      by rcases he.2 with rfl | rfl <;> [cases t; cases s] <;> rfl,
      by rw [map_add, map_smul, map_smul]; /-> ⊢ ↑(A.row (idx i) <<< s + B.row (idx i) <<< t) = ↑(2 ^ s • (pack slotBits) v + 2 ^ t • (pack slotBits) w) -/ simp [e, e', Nat.shiftLeft_eq, mul_comm]]

instance : Add (PM I J) := fast% ⟨fun A B => add A B (B.e.sub A.e) (A.e.sub B.e) (by simp; /-> ⊢ A.e + (B.e - A.e) = B.e + (A.e - B.e) ∧ (B.e - A.e = 0 ∨ A.e - B.e = 0) -/ omega)⟩

instance : Sub (PM I J) := ⟨fun A B => A + -B⟩

def smul (a : Sc) (A : PM I J) (x : ℕ) (hx : slot (a.lifted 0) 0 = x) : PM I J := fast%
  mk (fun τ => a.val τ • A.ev τ) (a.e.add A.e) (a.d.add A.d) (a.b.mul A.b) ((a.big.add a.o).add A.big)
    (Box.val <| (a.o.ble x).rec ⟨fun i => minus (size J) ((a.o - x) * A.row i)⟩ ⟨fun i => (x - a.o) * A.row i⟩) fun h τ i => by
    --> ⊢ ∃ v, (∀ (j : J), Comb τ (a.d.add A.d) (a.b.mul A.b) (v j) ((val a τ • A.ev τ) i j * 2 ^ a.e.add A.e)) ∧ ↑((Bool.rec { val := fun i => minus (size J) ((o a - x) * A.row i) } { val := fun i => (x - o a) * A.row i } ((o a).ble x)).val (idx i)) = ↑((pack slotBits) v)
    obtain ⟨w, hw, e⟩ := A.ok (by simp at h; omega) τ i
    --> w : J → ℤ;  hw : ∀ (j : J), Comb τ A.d A.b (w j) (A.ev τ i j * 2 ^ A.e)
    --> e : ↑(A.row (idx i)) = ↑((pack slotBits) w)
    refine ⟨(x - a.o : ℤ) • w, fun j => hx ▸ (a.slots (by simp at h; omega) τ () ()).mul' (hw j), ?_⟩
    --> ⊢ … = ↑((pack slotBits) ((↑x - ↑(o a)) • w))
    rw [map_smul]
    --> ⊢ … = ↑((↑x - ↑(o a)) • (pack slotBits) w)
    cases c : a.o.ble x
    --> c : (o a).ble x = false  ⊢ ↑((Bool.rec … … false).val (idx i)) = …
    · simp [e, le_of_not_ge (Nat.not_le_of_not_ble_eq_true (ne_true_of_eq_false c))]; /-> ⊢ -((↑(o a) - ↑x) * ↑((pack slotBits) w)) = (↑x - ↑(o a)) * ↑((pack slotBits) w) -/ ring
    --> c : (o a).ble x = true  ⊢ ↑((Bool.rec … … true).val (idx i)) = …
    · simp [e, Nat.le_of_ble_eq_true c]

instance (priority := high) : SMul Sc (PM I J) := ⟨fun a A => smul a A _ rfl⟩

instance : Mul Sc := ⟨(· • ·)⟩

def dots (a b : ℕ → ℕ) (c n : ℕ) : Box (ℕ → ℕ → ℕ) := fast% n.rec ⟨fun _ _ => c⟩ fun k s => ⟨fun m p => s.val m p + (m &&& a k) / p * b k⟩

theorem dots_eq (a b c n i) : (dots a b c n).val (lowSlots (i + 1)) (modulus i) = c + loop n fun k => slot (a k) i * b k :=
  n.rec rfl fun _ ih => (congrArg (· + _) ih).trans (add_assoc ..)

/-- `Aᵀ * B`. It is cheaper if `A` has been on the left before, or has low degree. -/
def tmul (A : PM K I) (B : PM K J) : PM I J := fast%
  mk (fun τ => (A.ev τ)ᵀ * B.ev τ) (A.e.add B.e) (A.d.add B.d) ((size K).mul (A.b.mul B.b)) ((A.big.add A.o).add B.big)
    (Box.val <| (A.b * B.b).rec ⟨fun _ => 0⟩ fun _ _ =>
      ⟨fun i => (dots A.lifted B.row (minus (size J) (A.o * loop (size K) B.row)) (size K)).val (lowSlots (i + 1)) (modulus i)⟩) fun h τ i => by
    --> ⊢ ∃ v, (∀ (j : J), Comb τ (A.d.add B.d) ((size K).mul (A.b.mul B.b)) (v j) (((A.ev τ)ᵀ * B.ev τ) i j * 2 ^ A.e.add B.e)) ∧ ↑((Nat.rec { val := fun x => 0 } (fun x x_1 => { val := fun i => (dots A.lifted B.row (minus (size J) (A.o * loop (size K) B.row)) (size K)).val (lowSlots (i + 1)) (modulus i) }) (A.b * B.b)).val (idx i)) = ↑((pack slotBits) v)
    simp only [Nat.add_eq] at h
    --> h : 2 * (A.big + A.o + B.big) < 2 ^ slotBits
    have hv (k) := A.slots (by omega) τ k i
    --> hv : ∀ (k : K), Comb τ A.d A.b (↑(slot (A.lifted (idx k)) (idx i)) - ↑A.o) (A.ev τ k i * 2 ^ A.e)
    choose w hw e using B.ok (by omega) τ
    --> w : K → J → ℤ;  hw : ∀ (i : K) (j : J), Comb τ B.d B.b (w i j) (B.ev τ i j * 2 ^ B.e)
    --> e : ∀ (i : K), ↑(B.row (idx i)) = ↑((pack slotBits) (w i))
    refine ⟨∑ k, (slot (A.lifted (idx k)) (idx i) - A.o : ℤ) • w k, fun j => (Comb.sum univ fun k _ => (hv k).mul' (hw k j)).cast le_rfl
      (by simp [Fintype.card_congr (Idx.e (I := K))]) (by simp) (Finset.sum_mul ..).symm, ?_⟩
    --> ⊢ … = ↑((pack slotBits) (∑ k, (↑(slot (A.lifted (idx k)) (idx i)) - ↑A.o) • w k))
    replace hv (k j) := ((hv k).mul (hw k j)).abs_le
    --> hv : ∀ (k : K) (j : J), |(↑(slot (A.lifted (idx k)) (idx i)) - ↑A.o) * w k j| ≤ ↑(off (A.d + B.d) (A.b * B.b))
    revert hv
    --> ⊢ (∀ (k : K) (j : J), |… * w k j| ≤ ↑(off (A.d + B.d) (A.b * B.b))) → ↑((Nat.rec { val := fun x => 0 } (fun x x_1 => { val := fun i => (dots A.lifted B.row (minus (size J) (A.o * loop (size K) B.row)) (size K)).val (lowSlots (i + 1)) (modulus i) }) (A.b * B.b)).val (idx i)) = ↑((pack slotBits) (∑ k, (↑(slot (A.lifted (idx k)) (idx i)) - ↑A.o) • w k))
    cases A.b * B.b <;> intro hv
    --> hv : ∀ (k : K) (j : J), |(↑(slot (A.lifted (idx k)) (idx i)) - ↑A.o) * w k j| ≤ ↑(off (A.d + B.d) 0)
    --> ⊢ ↑((Nat.rec { val := fun x => 0 } … 0).val (idx i)) = …
    · rw [sum_eq_zero fun k _ => funext fun j => by simpa [off, -abs_mul] using hv k j]; /-> ⊢ … = ↑((pack slotBits) 0) -/ simp
    --> n✝ : ℕ
    --> hv : ∀ (k : K) (j : J), |(↑(slot (A.lifted (idx k)) (idx i)) - ↑A.o) * w k j| ≤ ↑(off (A.d + B.d) (n✝ + 1))
    --> ⊢ ↑((Nat.rec { val := fun x => 0 } … (n✝ + 1)).val (idx i)) = …
    · simp only [map_sum, map_smul]; /-> ⊢ ↑(… (lowSlots (idx i + 1)) (modulus (idx i))) = ↑(∑ x, (↑(slot (A.lifted (idx x)) (idx i)) - ↑A.o) • (pack slotBits) (w x)) -/ simp [dots_eq, loop_size, e, sub_mul, Finset.mul_sum, neg_add_eq_sub]

/-! ### Moving entries -/

abbrev Reader := Box ((ℕ → ℕ) → ℕ → ℕ)

variable (I J K) in
/-- A row made of entries of a matrix, and zeros. It is computed from the lifted rows, and the lifted zero. -/
structure Row where
  src : K → Option (I × J)
  run : Reader
  ok : ∀ s o, run.val s o = ∑ k, (src k).elim o (fun p => slot (s (idx p.1)) (idx p.2)) * (2 ^ slotBits) ^ idx k

namespace Row

@[simps src] def zero : Row I J K := ⟨fun _ => none, ⟨fun _ o => o.mul (ones slotBits (size K))⟩, by
  --> ⊢ ∀ (s : ℕ → ℕ) (o : ℕ), { val := fun x o => o.mul (ones slotBits (size K)) }.val s o = ∑ k, (none.elim o fun p => slot (s (idx p.1)) (idx p.2)) * (2 ^ slotBits) ^ idx k
  simp [ones_eq, ← loop_eq, loop_size, Finset.mul_sum]⟩

@[simps src] def win (i : I) (g : K → J) (c : ℕ) (h : ∀ k, idx (g k) = idx k + c := by simp [idx_prod, add_assoc]) : Row I J K :=
  ⟨fun k => some (i, g k), fast% forced (idx i) fun i => ⟨fun s _ => low (c + size K) (s i) / modulus c⟩,
    fun s _ => (window_eq (s (idx i)) c (size K)).trans (by simp [loop_size, h])⟩

def join (a b : Reader) (n : ℕ) : Reader := fast% ⟨fun s o => a.val s o + b.val s o <<< (slotBits * n)⟩

theorem join_eq (a b n s o) : (join a b n).val s o = a.val s o + b.val s o * (2 ^ slotBits) ^ n := by
  simp [join, Nat.shiftLeft_eq, pow_mul]

@[simps src] def cons (a : Row I J Unit) (b : Row I J K) : Row I J (Option K) :=
  ⟨(·.elim (a.src ()) b.src), join a.run b.run 1, by simp [join_eq, Row.ok, Finset.sum_mul, pow_succ, mul_assoc]⟩

def read (f : L → Row I J K) (l : ℕ) : Reader := (elemAt l : Option L).rec ⟨fun _ _ => 0⟩ fun l => (f l).run

@[simps src] def cat (f : L → Row I J K) : Row I J (L × K) := ⟨fun k => (f k.1).src k.2,
  (size L).rec ⟨fun _ _ => 0⟩ fun l r => l.rec (read f l) fun _ _ => join r (read f l) ((size K).mul l), fun s o => by
    --> ⊢ (Nat.rec { val := fun x x_1 => 0 } (fun l r => Nat.rec (read f l) (fun x x_1 => join r (read f l) ((size K).mul l)) l) (size L)).val s o = ∑ k, (((f k.1).src k.2).elim o fun p => slot (s (idx p.1)) (idx p.2)) * (2 ^ slotBits) ^ idx k
    trans loop (size L) fun l => (read f l).val s o * (2 ^ slotBits) ^ (size K * l)
    --> ⊢ … = loop (size L) fun l => (read f l).val s o * (2 ^ slotBits) ^ (size K * l)
    · exact (size L).rec rfl fun l => l.casesOn (by simp [loop_eq]) fun _ ih => (join_eq ..).trans (congrArg (· + _) ih)
    --> ⊢ (loop (size L) fun l => (read f l).val s o * (2 ^ slotBits) ^ (size K * l)) = …
    · simp [loop_size, read, Row.ok, Fintype.sum_prod_type, idx_prod, Finset.sum_mul, pow_add, mul_assoc]⟩

def tile (a c m n : ℕ) : Reader := fast% forced c fun c => n.rec ⟨fun _ _ => 0⟩ fun l r =>
  forced (l + a) fun i => ⟨fun s o => r.val s o + (low (c + m) (s i) / modulus c) <<< (slotBits * (m * l))⟩

@[simps src] def rect (f : L → I) (g : K → J) (a c : ℕ)
    (h : (∀ l, idx (f l) = idx l + a) ∧ ∀ k, idx (g k) = idx k + c := by simp [idx_prod, add_assoc]) : Row I J (L × K) :=
  ⟨fun k => some (f k.1, g k.2), tile a c (size K) (size L), fun s o => by
    --> ⊢ (tile a c (size K) (size L)).val s o = ∑ k, ((some (f k.1, g k.2)).elim o fun p => slot (s (idx p.1)) (idx p.2)) * (2 ^ slotBits) ^ idx k
    trans loop (size L) fun l => (low (c + size K) (s (l + a)) / modulus c) <<< (slotBits * (size K * l))
    --> ⊢ … = loop (size L) fun l => (low (c + size K) (s (l + a)) / modulus c) <<< (slotBits * (size K * l))
    · exact (size L).rec rfl fun _ ih => congrArg₂ Nat.add ih rfl
    --> ⊢ (loop (size L) fun l => (low (c + size K) (s (l + a)) / modulus c) <<< (slotBits * (size K * l))) = …
    · simp [↓window_eq, loop_size, h, Nat.shiftLeft_eq, pow_mul 2, Fintype.sum_prod_type, idx_prod, Finset.sum_mul, pow_add, mul_assoc]⟩

abbrev whole : Row I J (I × J) := rect id id 0 0

abbrev cell (i : I × J) : Row (I × K) (J × L) (K × L) := rect (i.1, ·) (i.2, ·) (size K * idx i.1) (size L * idx i.2)

abbrev one (i : I) (j : J) : Row I J Unit := win i (fun _ => j) (idx j)

abbrev all (i : I) : Row I J J := win i id 0

abbrev part (i : I) (j : J) : Row I (J × K) K := win i (j, ·) (size K * idx j)

abbrev top : Option I → Row Unit Unit (Option J) := Option.rec (cons (all ()) zero) fun _ => zero

abbrev below : Option I → Row I J (Option J) := Option.rec zero (cons zero <| all ·)

end Row

def gather (A : PM I J) (f : K → Row I J L) : PM K L := fast%
  mk (fun τ => .of fun k l => ((f k).src l).elim 0 fun p => A.ev τ p.1 p.2) A.e A.d A.b (A.big + A.o)
    (fun k => (Row.read f k).val A.lifted A.o + minus (size L) (A.o * ones slotBits (size L))) fun h τ k => by
    --> ⊢ ∃ v, (∀ (j : L), Comb τ A.d A.b (v j) (of (fun k l => ((f k).src l).elim 0 fun p => A.ev τ p.1 p.2) k j * 2 ^ A.e)) ∧ ↑((Row.read f (idx k)).val A.lifted A.o + minus (size L) (A.o * ones slotBits (size L))) = ↑((pack slotBits) v)
    refine ⟨fun l => (((f k).src l).elim A.o fun p => slot (A.lifted (idx p.1)) (idx p.2) : ℕ) + -A.o, fun l => ?_, ?_⟩
    --> l : L
    --> ⊢ Comb τ A.d A.b ((fun l => ↑(((f k).src l).elim A.o fun p => slot (A.lifted (idx p.1)) (idx p.2)) + -↑A.o) l) (of … k l * 2 ^ A.e)
    · dsimp only [of_apply]
      --> ⊢ Comb τ A.d A.b (… + -↑A.o) ((((f k).src l).elim 0 fun p => A.ev τ p.1 p.2) * 2 ^ A.e)
      cases (f k).src l
      --> ⊢ Comb τ A.d A.b (↑(none.elim A.o …) + -↑A.o) ((none.elim 0 fun p => A.ev τ p.1 p.2) * 2 ^ A.e)
      exacts [by simp [Comb.zero], A.slots h ..]
    --> ⊢ … = ↑((pack slotBits) fun l => ↑(((f k).src l).elim A.o fun p => slot (A.lifted (idx p.1)) (idx p.2)) + -↑A.o)
    · rw [pack_off]; /-> ⊢ … = ↑(((pack slotBits) fun l => …) + -↑A.o * ↑(ones slotBits (size L))) -/ simp [Row.read, Row.ok, pack_eq]

def osum (a : Sc) (A : PM I J) : PM (Option I) (Option J) := a.gather Row.top + A.gather Row.below

def vec (A : PM I J) : PM Unit (I × J) := A.gather fun _ => .whole

def shuffle (A : PM (I × K) (J × L)) : PM (I × J) (K × L) := A.gather .cell

def outer (A : PM I J) (B : PM K L) : PM (I × J) (K × L) := A.vec.tmul B.vec

abbrev kron (A : PM I J) (B : PM K L) : PM (I × K) (J × L) := (A.outer B).shuffle

def sh : Matrix (I × K) (J × L) ℝ →+ Matrix (I × J) (K × L) ℝ := ⟨⟨fun A => .of fun i j => A (i.1, j.1) (i.2, j.2), rfl⟩, fun _ _ => rfl⟩

theorem sh_apply (A : Matrix (I × K) (J × L) ℝ) (i j) : sh A i j = A (i.1, j.1) (i.2, j.2) := rfl

/-! ### Reading off the entries -/

def stray (n mask w : ℕ) : ℕ := fast% (w &&& mask * ones slotBits n) ^^^ low n w

theorem stray_eq (n mask w) : stray n mask w = (w &&& mask * ones slotBits n) ^^^ low n w := rfl

/-- Every coefficient is at most `o / 2 ^ A.e` in size. -/
def small (A : PM I J) (o : ℕ) : Bool := forced o fun o =>
  let r := forced A.d.succ (repDigit digitBits o)
  let m := forced A.d.succ (repDigit digitBits (o + o - 1))
  Nat.beq 0 <| ((((A.big.add A.o).add (r.add m)).mul 2).shiftRight slotBits).add <| (((A.b.add (o.add o)).shiftRight digitBits).mul A.d).add <|
    loop (size I) fun i => stray (size J) m ((A.row i).add (r.mul (ones slotBits (size J))))

abbrev Small (A : PM I J) (o : ℕ) : Prop := A.small o

theorem Small.abs_le {A : PM I J} {o} (h : A.Small o) (hτ : |τ| ≤ 1) (i j) : |A.ev τ i j| ≤ (A.d + 1) * o / 2 ^ A.e := by
  simp [Small, small, loop_size, eq_comm (a := 0), stray_eq, Nat.shiftRight_eq_div_pow] at h
  --> h : (A.big + A.o + (repDigit digitBits o (A.d + 1) + repDigit digitBits (o + o - 1) (A.d + 1))) * 2 < 2 ^ slotBits ∧ (A.b + (o + o) < 2 ^ digitBits ∨ A.d = 0) ∧ ∀ (i : I), A.row (idx i) + repDigit digitBits o (A.d + 1) * ones slotBits (size J) &&& repDigit digitBits (o + o - 1) (A.d + 1) * ones slotBits (size J) = (A.row (idx i) + repDigit digitBits o (A.d + 1) * ones slotBits (size J)) % modulus (size J)
  obtain ⟨h, hb, k⟩ := h
  --> h : (A.big + A.o + (repDigit digitBits o (A.d + 1) + repDigit digitBits (o + o - 1) (A.d + 1))) * 2 < 2 ^ slotBits
  --> hb : A.b + (o + o) < 2 ^ digitBits ∨ A.d = 0
  --> k : ∀ (i : I), A.row (idx i) + repDigit digitBits o (A.d + 1) * ones slotBits (size J) &&& repDigit digitBits (o + o - 1) (A.d + 1) * ones slotBits (size J) = (A.row (idx i) + repDigit digitBits o (A.d + 1) * ones slotBits (size J)) % modulus (size J)
  obtain ⟨v, hv, e⟩ := A.ok (by omega) τ i
  --> v : J → ℤ;  hv : ∀ (j : J), Comb τ A.d A.b (v j) (A.ev τ i j * 2 ^ A.e)
  --> e : ↑(A.row (idx i)) = ↑((pack slotBits) v)
  obtain ⟨c, hc, hj, hr⟩ := (hv j).coeffs
  --> c : ℕ → ℤ;  hc : ∀ (k : ℕ), |c k| ≤ ↑A.b;  hj : v j = ∑ k ∈ range (A.d + 1), c k * (2 ^ digitBits) ^ k
  --> hr : A.ev τ i j * 2 ^ A.e = ∑ k ∈ range (A.d + 1), ↑(c k) * τ ^ k
  have digit := @abs_digit_le digitBits (o + o - 1) o (A.d + 1)
  --> digit : ∀ {w : ℕ} {c : ℕ → ℤ}, o + o - 1 ≤ 2 * o → (∀ (k : ℕ), |c k| + 2 * ↑o < 2 ^ digitBits) ∨ A.d + 1 = 1 → w &&& repDigit digitBits (o + o - 1) (A.d + 1) = w → ↑w = ↑(repDigit digitBits o (A.d + 1)) + ∑ k ∈ range (A.d + 1), c k * (2 ^ digitBits) ^ k → ∀ k < A.d + 1, |c k| ≤ ↑o
  generalize repDigit digitBits o (A.d + 1) = r, repDigit digitBits (o + o - 1) (A.d + 1) = m at *
  --> r m : ℕ;  h : (A.big + A.o + (r + m)) * 2 < 2 ^ slotBits
  --> k : ∀ (i : I), A.row (idx i) + r * ones slotBits (size J) &&& m * ones slotBits (size J) = (A.row (idx i) + r * ones slotBits (size J)) % modulus (size J)
  --> digit : ∀ {w : ℕ} {c : ℕ → ℤ}, o + o - 1 ≤ 2 * o → … → w &&& m = w → ↑w = ↑r + … → ∀ k < A.d + 1, |c k| ≤ ↑o
  let s (j : J) := slot (A.row (idx i) + r * ones slotBits (size J)) (idx j) &&& m
  replace k := congrArg (Nat.cast (R := ZMod (modulus (size J)))) (show _ = _ % _ from k i)
  --> k : ↑(… &&& m * ones slotBits (size J)) = ↑(… % modulus (size J))
  rw [land_ones (by omega), ZMod.natCast_mod, ← loop_eq, loop_size] at k
  --> k : ↑(∑ i_1, (slot … (idx i_1) &&& m) * (2 ^ slotBits) ^ idx i_1) = ↑(A.row (idx i) + r * ones slotBits (size J))
  have e' := slot_pack (r := A.row (idx i)) (v := (s · + -r)) (o := A.o + (r + m))
    (by rw [pack_off, pack_eq]; push_cast at k ⊢; /-> k : ∑ x, ↑(slot … (idx x) &&& m) * (2 ^ slotBits) ^ idx x = ↑(A.row (idx i)) + ↑r * ↑(ones slotBits (size J))  ⊢ ↑(A.row (idx i)) = ∑ x, ↑(s x) * (2 ^ slotBits) ^ idx x + -↑r * ↑(ones slotBits (size J)) -/ linear_combination -k)
    (fun j => _root_.abs_le.2 (by have : s j ≤ m := Nat.and_le_right; omega)) (by omega) j
  --> e' : ↑(slot (A.row (idx i) + (A.o + (r + m)) * ones slotBits (size J)) (idx j)) = ↑(s j) + -↑r + ↑(A.o + (r + m))
  rw [slot_pack e (fun j => (hv j).abs_le.trans (Nat.cast_le.2 (Nat.le_add_right A.o _))) (by omega)] at e'
  --> e' : v j + ↑(A.o + (r + m)) = ↑(s j) + -↑r + ↑(A.o + (r + m))
  have := @digit (s j) c (by omega) (hb.imp (fun hb k => by grw [hc, two_mul]; exact_mod_cast hb) (by omega)) (by simp [s]) (by omega)
  --> this : ∀ k < A.d + 1, |c k| ≤ ↑o
  have : |A.ev τ i j * 2 ^ A.e| ≤ ∑ i ∈ range (A.d + 1), (o : ℝ) * 1 ^ i := by
    grw [hr, abs_sum_le_sum_abs]; simp only [abs_mul, abs_pow]; gcongr with i hi
    --> hv : ∀ (j : J), Comb τ A.d A.b (v j) (A.ev τ i✝ j * 2 ^ A.e)
    --> e : ↑(A.row (idx i✝)) = ↑((pack slotBits) v)
    --> hr : A.ev τ i✝ j * 2 ^ A.e = ∑ k ∈ range (A.d + 1), ↑(c k) * τ ^ k
    --> k : ↑(∑ i, (slot (A.row (idx i✝) + r * ones slotBits (size J)) (idx i) &&& m) * (2 ^ slotBits) ^ idx i) = ↑(A.row (idx i✝) + r * ones slotBits (size J))
    --> i : ℕ;  hi : i ∈ range (A.d + 1)  ⊢ |↑(c i)| ≤ ↑o
    exact_mod_cast this _ (mem_range.1 hi)
  simpa [le_div_iff₀] using this

section

variable (A B : PM I J) (a b : Sc)

@[simp] theorem ev_zero : (0 : PM I J).ev τ = 0 := rfl
@[simp] theorem ev_one [DecidableEq I] : (1 : PM I I).ev τ = 1 := rfl
@[simp] theorem ev_add : (A + B).ev τ = A.ev τ + B.ev τ := rfl
@[simp] theorem ev_neg : (-A).ev τ = -A.ev τ := rfl
@[simp] theorem ev_sub : (A - B).ev τ = A.ev τ - B.ev τ := rfl
@[simp] theorem ev_smul : (a • A).ev τ = a.val τ • A.ev τ := rfl
@[simp] theorem ev_gather (f : K → Row I J L) : (A.gather f).ev τ = .of fun k l => ((f k).src l).elim 0 fun p => A.ev τ p.1 p.2 := rfl
@[simp] theorem ev_shuffle (A : PM (I × K) (J × L)) : A.shuffle.ev τ = sh (A.ev τ) := rfl
@[simp] theorem ev_tmul (B : PM I K) : (A.tmul B).ev τ = (A.ev τ)ᵀ * B.ev τ := rfl
@[simp] theorem ev_osum : (osum a A).ev τ = Res.osum (a.val τ) (A.ev τ) := by
  rw [osum, ev_add]; /-> ⊢ (gather a Row.top).ev τ + (A.gather Row.below).ev τ = Res.osum (val a τ) (A.ev τ) -/ ext (_ | i) (_ | j) <;> simp [Res.osum, val]
@[simp] theorem ev_outer (B : PM K L) : sh ((A.outer B).ev τ) = A.ev τ ⊗ₖ B.ev τ := by ext; /-> i✝ : I × K;  j✝ : J × L  ⊢ sh ((A.outer B).ev τ) i✝ j✝ = kroneckerMap (fun x1 x2 => x1 * x2) (A.ev τ) (B.ev τ) i✝ j✝ -/ simp [sh_apply, outer, vec, Matrix.mul_apply]
@[simp] theorem val_zero : val 0 τ = 0 := rfl
@[simp] theorem val_one : val 1 τ = 1 := rfl
@[simp] theorem val_add : val (a + b) τ = a.val τ + b.val τ := rfl
@[simp] theorem val_neg : val (-a) τ = -a.val τ := rfl
@[simp] theorem val_sub : val (a - b) τ = a.val τ - b.val τ := rfl
@[simp] theorem val_mul : val (a * b) τ = a.val τ * b.val τ := rfl
@[simp] theorem val_mono (c e k) : val (mono c e k) τ = c * τ ^ k / 2 ^ e := rfl

end

end PM

export PM (ratOf realOf)

def isum {R : Type} [Zero R] [Add R] (f : I → R) : R :=
  (size I).rec 0 fun k s => (elemAt k : Option I).rec s fun i => k.rec (f i) fun _ _ => s + f i

theorem map_isum {R E : Type} [Zero R] [Add R] [AddCommMonoid E] (g : R → E) (h0 : g 0 = 0) (h : ∀ a b, g (a + b) = g a + g b)
    (f : I → R) : g (isum f) = ∑ i, g (f i) := by
  trans ∑ k ∈ range (size I), (elemAt k).elim 0 fun i => g (f i)
  --> ⊢ g (isum f) = ∑ k ∈ range (size I), (elemAt k).elim 0 fun i => g (f i)
  · unfold isum
    --> ⊢ g (Nat.rec 0 (fun k s => Option.rec s (fun i => Nat.rec (f i) (fun x x_1 => s + f i) k) (elemAt k)) (size I)) = …
    refine (size I).rec h0 fun k ih => ?_
    --> k : ℕ
    --> ih : g (Nat.rec 0 (fun k s => Option.rec s (fun i => Nat.rec (f i) (fun x x_1 => s + f i) k) (elemAt k)) k) = ∑ k ∈ range k, (elemAt k).elim 0 fun i => g (f i)
    --> ⊢ g (Nat.rec 0 … k.succ) = ∑ k ∈ range k.succ, (elemAt k).elim 0 fun i => g (f i)
    rw [sum_range_succ, ← ih]
    --> ⊢ … = g (Nat.rec 0 (fun k s => Option.rec s (fun i => Nat.rec (f i) (fun x x_1 => s + f i) k) (elemAt k)) k) + (elemAt k).elim 0 fun i => g (f i)
    dsimp only
    --> ⊢ g (Option.rec … (fun i => Nat.rec (f i) (fun x x_1 => Nat.rec 0 (fun k s => Option.rec s (fun i => Nat.rec (f i) (fun x x_2 => s + f i) k) (elemAt k)) k + f i) k) (elemAt k)) = g (Nat.rec 0 (fun k s => Option.rec s (fun i => Nat.rec (f i) (fun x x_1 => s + f i) k) (elemAt k)) k) + (elemAt k).elim 0 fun i => g (f i)
    cases elemAt (I := I) k <;> cases k <;> simp [h, h0]
  --> ⊢ (∑ k ∈ range (size I), (elemAt k).elim 0 fun i => g (f i)) = ∑ i, g (f i)
  · rw [sum_range, ← Idx.e.sum_comp]; /-> ⊢ (∑ i, (elemAt ↑(Idx.e i)).elim 0 fun i => g (f i)) = ∑ i, g (f i) -/ simp [Idx.e]

scoped instance (priority := high) (p : I → Prop) [DecidablePred p] : Decidable (∀ i, p i) :=
  decidable_of_iff (loop (size I) (fun k => (elemAt k : Option I).rec 0 fun i => if p i then 0 else 1) = 0) (by simp [loop_size])

@[simp] theorem ev_isum (A : K → PM I J) : (isum A).ev τ = ∑ k, (A k).ev τ := map_isum (PM.ev · τ) rfl PM.ev_add _

@[simp] theorem val_isum (a : K → Sc) : (isum a).val τ = ∑ k, (a k).val τ := map_isum (PM.val · τ) rfl PM.val_add _

/-! ### Data -/

abbrev Poly := List ℕ

def tau : Sc := .mono 1 0 1

@[simp] theorem val_tau : tau.val τ = τ := by simp [tau]

def Poly.ev (l : Poly) (τ : ℝ) : Matrix I J ℝ := l.foldr (realOf · + τ • ·) 0

def Poly.at (l : Poly) (s := tau) : PM I J := l.rec 0 fun a l h => l.rec (.const a) fun _ _ _ => .const a + s • h

def Poly.der (l : Poly) : PM I J := l.rec 0 fun _ l h => Poly.at l + tau • h

@[simp] theorem ev_at (l : Poly) (s) : (l.at s : PM I J).ev τ = l.ev (s.val τ) :=
  l.rec rfl fun a l => l.casesOn (fun _ => show realOf a = _ by simp [Poly.ev]) fun _ _ => congrArg (realOf a + s.val τ • ·)

theorem Poly.hasDerivAt (l : Poly) (i : I) (j : J) : Lite.Der (l.ev · i j) (l.der.ev τ i j) τ := by
  induction l with
  --> ⊢ Lite.Der (fun x => ev [] x i j) ((der []).ev τ i j) τ
  | nil => exact Lite.Der.const 0 τ
  --> a : ℕ;  l : List ℕ;  ih : Lite.Der (fun x => ev l x i j) ((der l).ev τ i j) τ
  --> ⊢ Lite.Der (fun x => ev (a :: l) x i j) ((der (a :: l)).ev τ i j) τ
  | cons a l ih => exact .cast (.add (.const (realOf a i j) τ) (.mul (.id τ) ih)) (by simp [der, ev])

def tailAt {R : Type} (l : List R) (i : ℕ) : List R := i.rec l fun _ t => t.rec [] fun _ t _ => t

def entryAt {R : Type} (l : List R) (i : ℕ) (a : R) : R := (forced i (tailAt l)).rec a fun a _ _ => a

/-- A sum of matrices with entries of `w` bits, each times a polynomial `c`, less a constant. -/
inductive Fields
  | nil (c : ℕ)
  | cons (w c : ℕ) (rest : Fields)

/-- Nothing is proved about how this is read. -/
structure Data where
  (e o n : ℕ)
  fields : Fields
  rows : List ℕ

def Data.empty : Data := ⟨0, 0, 0, .nil 0, []⟩

def Fields.read (f : Fields) (o m : ℕ) : Box (ℕ → ℕ) := fast%
  f.rec (fun c => ⟨fun _ => o * ones digitBits terms * ones slotBits m + minus m (c * ones slotBits m)⟩)
    fun w c _ s => ⟨fun x => s.val (x / 2 ^ (m * w)) + c * (PM.widen w m x &&& (2 ^ w - 1) * ones slotBits m)⟩

def Data.row (a : Data) (m : ℕ) : Box (ℕ → ℕ) := fast%
  a.rec fun _ o _ f l => forced o fun o => forced m fun m => ⟨fun i => (tailAt l i).rec 0 fun x _ _ => (f.read o m).val x⟩

def readRows (e o n : ℕ) (f : ℕ → ℕ) : PM I J := n.rec 0 fun d _ => if h : _ then .masked e o d f h _ rfl else 0

def Data.low (a : Data) : PM I J := fast% a.rec fun e o n _ _ => readRows e o n (a.row (size J)).val

def Data.high (a : Data) : PM I J := fast% a.rec fun e o n _ _ => readRows e o (n - 1) ((a.row (size J)).val · >>> (digitBits * n))

/-! ### Sums of squares -/

abbrev Same (A B : PM I J) : Prop := (A - B).Small 0

theorem Same.eq {A B : PM I J} (h : Same A B) (hτ : |τ| ≤ 1) : A.ev τ = B.ev τ :=
  ext fun i j => by simpa [sub_eq_zero] using h.abs_le hτ i j

variable [DecidableEq I]

/-- The matrix is within `2 ^ (-s)` of `ε + Lᵀ L + (1 - τ²) L'ᵀ L'`, for the low and high parts of `L`. -/
structure Hint where
  s : ℕ
  L : Data

def gram (L : PM I I) : PM I I := L.tmul L

def Data.squares (L : Data) : PM I I := if L.n ≤ 1 then gram L.low else gram L.low + (1 - .mono 1 0 2 : Sc) • gram L.high

def Hint.rest (h : Hint) (A : PM I I) : PM I I := A - (h.L.squares + forced h.s fun s => PM.mono (terms * size I : ℕ) s 0 • 1)

abbrev Hint.OK (h : Hint) (A : PM I I) : Prop := (h.rest A).d < terms ∧ (h.rest A).Small (fast% 2 ^ (h.rest A).e / 2 ^ h.s) ∨ Same A 0

theorem Hint.OK.nonneg {h : Hint} {A : PM I I} (H : h.OK A) (hτ : |τ| ≤ 1) (z : I → ℝ) : 0 ≤ bf (A.ev τ) z z := by
  obtain H | ⟨hd, H⟩ := H.symm
  --> H : Same A 0
  · simp [H.eq hτ]
  --> hd : (h.rest A).d < terms;  H : (h.rest A).Small ((Nat.pow 2 (h.rest A).2).div (Nat.pow 2 h.1))
  have k (i j) : |(h.rest A).ev τ i j| ≤ terms / 2 ^ h.s := by
    grw [PM.Small.abs_le (o := 2 ^ (h.rest A).e / 2 ^ h.s) H hτ, Nat.cast_div_le, ← Nat.succ_le_of_lt hd]
    --> ⊢ (↑(h.rest A).d + 1) * (↑(2 ^ (h.rest A).e) / ↑(2 ^ h.s)) / 2 ^ (h.rest A).e ≤ ↑(h.rest A).d.succ / 2 ^ h.s
    apply le_of_eq; push_cast; /-> ⊢ (↑(h.rest A).d + 1) * (2 ^ (h.rest A).e / 2 ^ h.s) / 2 ^ (h.rest A).e = (↑(h.rest A).d + 1) / 2 ^ h.s -/ field_simp
  have h1 : |bf ((h.rest A).ev τ) z z| ≤ terms / 2 ^ h.s * ∑ i, ∑ j, 2⁻¹ * (z i ^ 2 + z j ^ 2) := by
    grw [bf_eq, Finset.mul_sum, abs_sum_le_sum_abs]; gcongr with i
    --> i : I;  a✝ : i ∈ univ
    --> ⊢ |∑ j, (h.rest A).ev τ i j * (z i * z j)| ≤ ↑terms / 2 ^ h.s * ∑ j, 2⁻¹ * (z i ^ 2 + z j ^ 2)
    grw [Finset.mul_sum, abs_sum_le_sum_abs]; gcongr 1 with j
    --> j : I;  a✝ : j ∈ univ
    --> ⊢ |(h.rest A).ev τ i j * (z i * z j)| ≤ ↑terms / 2 ^ h.s * (2⁻¹ * (z i ^ 2 + z j ^ 2))
    grw [abs_mul, k, abs_mul]; gcongr _ * ?_
    --> ⊢ |z i| * |z j| ≤ 2⁻¹ * (z i ^ 2 + z j ^ 2)
    linear_combination (sq_nonneg (|z i| - |z j|) + sq_abs (z i) + sq_abs (z j)) / 2
  grw [← neg_le_abs] at h1
  --> h1 : -bf ((h.rest A).ev τ) z z ≤ ↑terms / 2 ^ h.s * ∑ i, ∑ j, 2⁻¹ * (z i ^ 2 + z j ^ 2)
  have h2 (L : PM I I) : 0 ≤ bf ((gram L).ev τ) z z := (sum_nonneg fun _ _ => mul_self_nonneg _).trans (bf_gram ..).ge
  simp [rest, ← Finset.mul_sum, sum_add_distrib, Fintype.card_congr (Idx.e (I := I)), show bf 1 z z = ∑ i, z i ^ 2 by rw [bf, one_mulVec]; simp [dotProduct, sq]] at h1
  --> h1 : bf (h.L.squares.ev τ) z z + ↑terms * ↑(size I) / 2 ^ h.s * ∑ i, z i ^ 2 ≤ ↑terms / 2 ^ h.s * (2⁻¹ * (↑(size I) * ∑ i, z i ^ 2 + ↑(size I) * ∑ i, z i ^ 2)) + bf (A.ev τ) z z
  suffices 0 ≤ bf (h.L.squares.ev τ) z z by linear_combination h1 + this
  rw [Data.squares]; split_ifs
  --> h✝ : h.L.n ≤ 1  ⊢ 0 ≤ bf ((gram h.L.low).ev τ) z z
  exacts [h2 _, by simpa using add_nonneg (h2 _) (mul_nonneg (show 0 ≤ 1 - τ ^ 2 by simpa) (h2 _))]

theorem Hint.OK.val {h : Hint} {a : Sc} (k : h.OK a) (hτ : |τ| ≤ 1) : 0 ≤ a.val τ := by
  simpa [bf_eq, PM.val] using k.nonneg hτ 1

abbrev Hint.Psd (h : Hint) (A : PM I I) : Prop := Same (A.tmul 1) A ∧ h.OK A

theorem Hint.Psd.ev {h : Hint} {A : PM I I} (k : h.Psd A) (hτ : |τ| ≤ 1) : (A.ev τ).PosSemidef :=
  psd_of_bf (by simpa using k.1.eq hτ) (k.2.nonneg hτ)

end

end Res
end

section -- Res.Check
/-! The inequalities of `Res.Tele`, for polynomial data, as tests for the kernel.
The matrices `W` need only be contractions: what they lose goes to the state 0 of the register. -/

namespace Res

open Fock Finset Matrix Kronecker

noncomputable section

variable {I J K H Rg Kr : Type} [Fintype I] [Fintype J] [Fintype K] [Fintype H] [DecidableEq H] [Fintype Rg] [DecidableEq Rg]
  [Zero Rg] [Fintype Kr] [DecidableEq Kr]

/-- What a block depends on linearly: `Y`, `G`, `dG` and `Q`. -/
abbrev View (H Rg : Type) := Mat (Option Bool) × (H → Mat Bool) × (H → Mat Bool) × (H → Mat (Ext Rg))

def Tele.view (P dP : Metric ℝ H) (c : Tele ℝ H Rg Kr) (q : H) (u : Option H) : View H Rg :=
  (c.Y q u, fun p => u.elim 0 (P.G p), fun p => u.elim 0 (dP.G p), fun p => c.Q p u)

def corner (Q : Mat (Ext Rg)) : Mat Bool := .of fun a b => Q (some (0, a)) (some (0, b))

section real

variable (M : Op) (κ : ℝ) (P dP : Metric ℝ H) (c : Tele ℝ H Rg Kr)

def Tele.qf (q : H) (z : Ext (Ext Rg) → ℝ) : View H Rg →ₗ[ℝ] ℝ where
  toFun v := (bf v.1 (fun o => z (o.map (none, ·))) fun o => z (o.map (none, ·))) + ∑ p,
    (∑ k, bf (v.2.2.2 p) (c.F q p k *ᵥ z) (c.F q p k *ᵥ z)
      - κ * ∑ i, (bf (P.G q p ⊗ₖ v.2.1 p * hmat M) (fun a => z (some (some (i, a.1), a.2))) fun a => z (some (some (i, a.1), a.2)))
      + bf ((Lam (c.w q p) (P.G q p) - ∑ k, (c.W q p k)ᵀ * c.W q p k) ⊗ₖ corner (v.2.2.2 p)
        - Lam (c.w q p) (P.G q p) ⊗ₖ v.2.2.1 p - c.Q q (some p) ⊗ₖ v.2.1 p) (fun i => z (some i)) fun i => z (some i))
  map_add' v w := by
    simp [kronecker_add, add_mul, sum_add_distrib, mul_add,
      show ∀ A B : Mat (Ext Rg), corner (A + B) = corner A + corner B from fun _ _ => rfl]; ring
  map_smul' a v := by
    simp [kronecker_smul, sum_add_distrib, ← Finset.mul_sum,
      show ∀ A : Mat (Ext Rg), corner (a • A) = a • corner A from fun _ => rfl]; ring

theorem kraus_mulVec (δ : ℝ) (W : Matrix I J ℝ) (z : Ext J → ℝ) : osum δ (W ⊗ₖ 1) *ᵥ z =
    fun r => r.elim (δ * z none) fun i => (W *ᵥ fun r => z (some (r, i.2))) i.1 := by
  ext (_ | i) <;> simp [mulVec, dotProduct, osum, Fintype.sum_prod_type, one_apply]

theorem Tele.complete (h : ∀ q p, (Lam (c.w q p) (P.G q p) - ∑ k, (c.W q p k)ᵀ * c.W q p k).PosSemidef) :
    ∃ W : H → H → Kr ⊕ Ext Rg → _, (∀ q p, Lam (c.w q p) (P.G q p) = ∑ k, (W q p k)ᵀ * W q p k) ∧
      ∀ q u z, bf (blk M κ P dP ⟨.inl c.k, c.w, W, c.Q, c.Y⟩ q u) z z = c.qf M κ P q z (c.view P dP q u) := by
  choose B hB using fun q p => exists_gram (h q p)
  --> B : H → H → Mat (Ext Rg)
  --> hB : ∀ (q p : H), Lam (c.w q p) (P.G q p) - ∑ k, (c.W q p k)ᵀ * c.W q p k = (B q p)ᵀ * B q p
  let R (q p s) : Matrix Rg (Ext Rg) ℝ := vecMulVec (Pi.single 0 1) (B q p s)
  have e (q p s x i) : (R q p s *ᵥ x) i = if i = 0 then (B q p *ᵥ x) s else 0 := by
    by_cases h : i = 0 <;> simp [R, mulVec, vecMulVec, h]
  refine ⟨fun q p => Sum.elim (c.W q p) (R q p), fun q p => ?_, fun q u z => ?_⟩
  --> q p : H
  --> ⊢ Lam (c.w q p) (P.G q p) = ∑ k, ((fun q p => c.W q p ⊕ᵥ R q p) q p k)ᵀ * (fun q p => c.W q p ⊕ᵥ R q p) q p k
  · rw [eq_add_of_sub_eq' (hB q p), Fintype.sum_sum_type]
    --> ⊢ ∑ k, (c.W q p k)ᵀ * c.W q p k + (B q p)ᵀ * B q p = ∑ a₁, ((fun q p => c.W q p ⊕ᵥ R q p) q p (Sum.inl a₁))ᵀ * (fun q p => c.W q p ⊕ᵥ R q p) q p (Sum.inl a₁) + ∑ a₂, ((fun q p => c.W q p ⊕ᵥ R q p) q p (Sum.inr a₂))ᵀ * (fun q p => c.W q p ⊕ᵥ R q p) q p (Sum.inr a₂)
    congr 1; ext; /-> i✝ j✝ : Ext Rg  ⊢ ((B q p)ᵀ * B q p) i✝ j✝ = (∑ a₂, …) i✝ j✝ -/ simp [R, Matrix.sum_apply, Matrix.mul_apply, vecMulVec, Pi.single_apply]
  --> q : H;  u : Option H;  z : Ext (Ext Rg) → ℝ
  --> ⊢ bf (blk M κ P dP { k := Sum.inl c.k, w := c.w, W := fun q p => c.W q p ⊕ᵥ R q p, Q := c.Q, Y := c.Y } q u) z z = (qf M κ P c q z) (view P dP c q u)
  simp only [blk, qf, view, LinearMap.coe_mk, AddHom.coe_mk, hB, bf_add, bf_mix, bf_smul, bf_sum, bf_sub, bf_conj, bf_osum]
  rw [add_assoc, add_right_inj, ← Finset.mul_sum, sum_comm, Finset.mul_sum, ← sum_add_distrib]
  congr! 1 with p
  --> p : H;  a✝ : p ∈ univ  ⊢ (long)
  have : bf (((B q p)ᵀ * B q p) ⊗ₖ corner (c.Q p u)) (fun i => z (some i)) (fun i => z (some i)) =
      ∑ s, bf (c.Q p u) (osum 0 (R q p s ⊗ₖ 1) *ᵥ z) (osum 0 (R q p s ⊗ₖ 1) *ᵥ z) := by
    simp only [bf_kron, bf_gram, dotProduct, Finset.mul_sum, Fintype.sum_bool, ← sum_add_distrib, kraus_mulVec, e]
    congr! 1; simp [bf_eq, Fintype.sum_prod_type_right, corner, sum_add_distrib]; /-> x✝ : Ext Rg;  a✝ : x✝ ∈ univ  ⊢ (long) -/ ring
  simp [this, F]; ring

end real

/-! ### Polynomial matrices -/

variable [Idx I] [Idx J] [Idx K] [Idx H] [Idx Rg] [Idx Kr] [DecidableEq I] [DecidableEq J] {τ : ℝ}

def mm (A B : PM I I) : PM I I := (A.tmul 1).tmul B

def sy (A : PM I I) : PM I I := PM.mono 1 1 0 • (A + A.tmul 1)

def lam (w : Sc) (G : PM Bool Bool) : PM (Ext Rg) (Ext Rg) := .osum w (.kron 1 G)

abbrev PM.Row.part' (i : I) (j : J) : Row I (Option (J × K)) K := win i (fun k => some (j, k)) (size K * idx j + 1)

def cornerS (Q : PM (Ext Rg) (Ext Rg)) : PM Bool Bool := Q.gather fun a => .part' (some (0, a)) 0

def int (n : ℤ) (e := 0) : Sc := .mono n e 0

@[simp] theorem ev_mm (A B : PM I I) : (mm A B).ev τ = A.ev τ * B.ev τ := by simp [mm]
@[simp] theorem ev_lam (w G) : (lam (Rg := Rg) w G).ev τ = Lam (w.val τ) (G.ev τ) := by simp [lam, Lam]
@[simp] theorem bf_sy (A : PM I I) (z) : bf ((sy A).ev τ) z z = bf (A.ev τ) z z := by simp [sy]; /-> ⊢ 2⁻¹ * bf (A.ev τ) z z + 2⁻¹ * bf (A.ev τ) z z = bf (A.ev τ) z z -/ ring
@[simp] theorem val_int (n e) : (int n e).val τ = n / 2 ^ e := by simp [int]
@[simp] theorem ev_corner (Q : PM (Ext Rg) (Ext Rg)) : (cornerS Q).ev τ = corner (Q.ev τ) := rfl

variable (J) in
/-- A form on `Ext J`: its corner, its edge, and the rest. The rest has only four rows, so it takes few operations. -/
abbrev Parts := Sc × PM Bool J × PM (Bool × Bool) (J × J)

def Parts.mat (A : Parts J) : PM (Option (Bool × J)) (Option (Bool × J)) :=
  .osum A.1 A.2.2.shuffle + A.2.1.gather (·.elim (.cons .zero .whole) fun i => .cons (.one i.1 i.2) .zero)

def Parts.form (τ : ℝ) (z : Ext J → ℝ) (A : Parts J) : ℝ := bf (A.mat.ev τ) (z <| ·.map .swap) (z <| ·.map .swap)

theorem Parts.form_eq (z) (A : Parts J) : A.form τ z = A.1.val τ * (z none * z none) + ∑ a, (2 * z none * (A.2.1.ev τ *ᵥ fun r => z (some (r, a))) a +
    ∑ b, (A.2.2.ev τ *ᵥ fun r => z (some (r.1, a)) * z (some (r.2, b))) (a, b)) := by
  simp [form, mat, bf_eq, osum, PM.sh_apply, mulVec, dotProduct, Fintype.sum_prod_type, sum_add_distrib, mul_comm _ (z none),
    mul_left_comm _ (z none), ← Finset.mul_sum]; ring

@[simp] theorem Parts.form_add (z) (A B : Parts J) : (A + B).form τ z = A.form τ z + B.form τ z := by simp [form_eq, add_mulVec]; ring

@[simp] theorem Parts.form_isum (z) (A : K → Parts J) : (isum A).form τ z = ∑ k, (A k).form τ z := map_isum _ (by simp [form_eq]) (form_add z) _

@[simp] theorem Parts.form_rest (z : Ext J → ℝ) (A) : form τ z (0, 0, A) = bf (PM.sh (A.ev τ)) (z <| some ·.swap) (z <| some ·.swap) := by
  simp [form, mat, bf_eq, osum]

theorem bf_swap (A : Mat I) (B : Mat J) (z : J × I → ℝ) : bf (A ⊗ₖ B) (z ·.swap) (z ·.swap) = bf (B ⊗ₖ A) z z := by
  simp [bf_eq, ← (Equiv.prodComm I J).sum_comp, mul_comm (A _ _)]

def unvec (W : I × J → ℝ) : Matrix I J ℝ := .of fun i j => W (i, j)

/-- `∑ l, Fᵀ Q F`, where `F` is `W l ⊗ 1`, with a 1 in the corner if `b` and `l = k`. -/
def pull (b : Bool) (k : K) (W : PM K (I × J)) (Q : PM (Ext I) (Ext I)) : Parts J :=
  let Z := (Q.gather fun i : I × I => .rect (some ⟨i.1, ·⟩) (some ⟨i.2, ·⟩) (size Bool * idx i.1 + 1) (size Bool * idx i.2 + 1)).tmul
    (W.tmul W).shuffle
  bif b then (Q.gather fun _ => .one none none, ((sy Q).gather (.part' none)).tmul (W.gather (.part k)), Z) else (0, 0, Z)

theorem form_pull [DecidableEq K] (b k) (W : PM K (I × J)) (Q z) : (pull b k W Q).form τ z =
    ∑ l, (fun x => bf (Q.ev τ) x x) (osum (if b ∧ l = k then 1 else 0) (unvec (W.ev τ l) ⊗ₖ 1) *ᵥ z) := by
  have e (a b) : PM.sh ((W.ev τ)ᵀ * W.ev τ) *ᵥ (fun r => z (some (r.1, a)) * z (some (r.2, b))) =
      ∑ l, fun i => (unvec (W.ev τ l) *ᵥ fun r => z (some (r, a))) i.1 * (unvec (W.ev τ l) *ᵥ fun r => z (some (r, b))) i.2 := by
    ext; simp only [Finset.sum_apply, mulVec, dotProduct, sum_mul_sum, ← Fintype.sum_prod_type' (α₁ := J)]
    --> x✝ : I × I
    --> ⊢ ∑ x, PM.sh ((W.ev τ)ᵀ * W.ev τ) x✝ x * (z (some (x.1, a)) * z (some (x.2, b))) = ∑ c, ∑ x, unvec (W.ev τ c) x✝.1 x.1 * z (some (x.1, a)) * (unvec (W.ev τ c) x✝.2 x.2 * z (some (x.2, b)))
    rw [sum_comm]; /-> ⊢ … = ∑ y, ∑ x, unvec (W.ev τ x) x✝.1 y.1 * z (some (y.1, a)) * (unvec (W.ev τ x) x✝.2 y.2 * z (some (y.2, b))) -/ simp [PM.sh_apply, Matrix.mul_apply, Finset.sum_mul, unvec, mul_mul_mul_comm _ (z _) (W.ev ..)]
  have e' : (W.gather (.part k)).ev τ = unvec (W.ev τ k) := rfl
  cases b <;> simp only [pull, cond, Parts.form_eq, PM.ev_tmul, PM.ev_shuffle, ← mulVec_mulVec, e, e', kraus_mulVec, mulVec_sum] <;>
    simp [bf_eq, mulVec.eq_1 (n := I × I), mulVec.eq_1 (n := I), dotProduct, Fintype.sum_prod_type, sum_add_distrib, sy, PM.val, add_mul, mul_assoc,
      mul_comm _ (z none), mul_left_comm _ (z none), ← Finset.mul_sum, PM.mono]
  ring

def picks (f : K → I → J) : PM K (I × J) := (1 : PM J J).gather fun k => .cat fun i => .all (f k i)

theorem picks_mulVec (f : K → I → J) (k z) : unvec ((picks f).ev τ k) *ᵥ z = fun i => z (f k i) := by
  ext; /-> x✝ : I  ⊢ (unvec ((picks f).ev τ k) *ᵥ z) x✝ = z (f k x✝) -/ simp [picks, unvec, mulVec, dotProduct, one_apply]

def padded (A : PM (Option (Bool × Option K)) (Option (Bool × Option K))) : PM (Option Bool × Option K) (Option Bool × Option K) :=
  let row (i) := PM.Row.cat fun b : Option Bool => b.elim (.cons (.one i none) .zero) (.part' i)
  A.gather fun i => i.1.elim (i.2.elim (row none) fun _ => .zero) fun a => row (some (a, i.2))

theorem bf_padded (A : Parts (Option K)) (z : _ → ℝ) : bf ((padded A.mat).ev τ) (z ·.swap) (z ·.swap) = A.form τ (z ∘ unext) := by
  simp [Parts.form, bf_eq, padded, unext, Fintype.sum_prod_type]

def hS : PM (Bool × Bool) (Bool × Bool) := .const 0x821860807e208381e08208200006
def lS : PM (Option Bool) (Option Bool) := .const 0xe51620278162cc00007
def rS : PM (Option Bool) (Option Bool) := .const 0x27830600eb102c400007

theorem ev_const {n} (l : List (List ℤ)) (h : ∀ (i : I) (j : I), ratOf n i j = (l.getD (idx i) []).getD (idx j) 0) :
    (PM.const n).ev τ = .of fun i j : I => ((l.getD (idx i) []).getD (idx j) 0 : ℝ) :=
  ext fun i j => (congrArg Rat.cast (h i j)).trans (Rat.cast_intCast _)

theorem ev_op : hS.ev τ = hmat op.flip ∧ lS.ev τ = endMat op.flip.L ∧ rS.ev τ = endMat op.flip.R := by
  rw [hS, ev_const [[], [0, -25, 24], [0, 24, -25], [0, 1, 1]] (by decide +kernel),
    lS, ev_const [[0, 25, 24], [0, -25], [24, -24, -50]] (by decide +kernel),
    rS, ev_const [[0, 24], [24, -50], [1, 1, -25]] (by decide +kernel)]
  --> ⊢ (of fun i j => ↑(([[], [0, -25, 24], [0, 24, -25], [0, 1, 1]].getD (idx i) []).getD (idx j) 0)) = hmat op.flip ∧ (of fun i j => ↑(([[0, 25, 24], [0, -25], [24, -24, -50]].getD (idx i) []).getD (idx j) 0)) = endMat op.flip.L ∧ (of fun i j => ↑(([[0, 24], [24, -50], [1, 1, -25]].getD (idx i) []).getD (idx j) 0)) = endMat op.flip.R
  simp [funext_iff, Option.forall, idx_prod, show idx false = 0 ∧ idx true = 1 ∧ size Bool = 2 by decide, hmat, endMat, Op.flip, op]

abbrev Hints := List (List Hint)

def Hints.at (h : Hints) (n : ℕ) (i : I) : Hint := entryAt (entryAt h n []) (idx i) ⟨0, .empty⟩

abbrev Table := List Poly

def Table.at (t : Table) (i : I) : Poly := entryAt t (idx i) []

structure PMetric (H : Type) where
  w : H → Sc
  G : H → H → PM Bool Bool

@[simps] def PMetric.ev (P : PMetric H) (τ : ℝ) : Metric ℝ H := ⟨fun q => (P.w q).val τ, fun q p => (P.G q p).ev τ⟩

abbrev PMetric.OK (P : PMetric H) (h : Hints) (n : ℕ) : Prop := ∀ q, (h.at n q).OK (P.w q) ∧ ∀ p, (h.at (n + 1) (q, p)).Psd (P.G q p)

theorem PMetric.nonneg {P : PMetric H} {h n} (k : P.OK h n) (hτ : |τ| ≤ 1) : (P.ev τ).Nonneg :=
  ⟨fun q p => Hint.Psd.ev ((k q).2 p) hτ, fun q => Hint.OK.val (k q).1 hτ⟩

/-! ### The blocks -/

def headS (κ : Sc) (P dP : PMetric H) : Option H → PM (Option Bool) (Option Bool)
  | none => .osum (κ * int (-75) * isum P.w) 0
  | some u => .osum (dP.w u) 0 + κ • mm (.osum (P.w u) (isum fun p => P.w p • P.G p u)) lS

variable (H Rg Kr) in
/-- `A` is `δ` times the inverse of `C`. -/
structure Proof where
  k : Kr
  (w C A : H → H → Sc)
  W : H → H → PM Kr (Rg × Ext Rg)
  Q : H → Option H → PM (Ext Rg) (Ext Rg)
  Y : H → Option H → PM (Option Bool) (Option Bool)
  δ : Sc
  h : Hints

namespace Proof

variable (c : Proof H Rg Kr) (κ : Sc) (P dP : PMetric H)

@[simps] def ev (τ : ℝ) : Tele ℝ H Rg Kr :=
  ⟨c.k, fun q p => (c.w q p).val τ, fun q p k => unvec ((c.W q p).ev τ k), fun q u => (c.Q q u).ev τ, fun q u => (c.Y q u).ev τ⟩

def col (j : Option H) (f : H → PM I I) : PM I I := j.elim (isum f) fun j => isum fun u => c.C u j • f u

def col' (j : Option H) (f : Option H → PM I I) : PM I I := j.elim (isum f) fun j => c.col (some j) fun u => f (some u)

def lost (q p : H) : PM (Ext Rg) (Ext Rg) :=
  let W := (c.W q p).gather fun k : Kr × Rg => .part k.1 k.2
  lam (c.w q p) (P.G q p) - W.tmul W

theorem ev_lost (q p) : (c.lost P q p).ev τ = Lam ((c.ev τ).w q p) ((P.ev τ).G q p) - ∑ k, ((c.ev τ).W q p k)ᵀ * (c.ev τ).W q p k := by
  ext; simp [lost, Matrix.sum_apply, Matrix.mul_apply, Fintype.sum_prod_type]; /-> i✝ j✝ : Ext Rg  ⊢ (∑ x, ∑ x_1, (((PM.Row.part x x_1).src i✝).elim 0 fun p_1 => (c.W q p).ev τ p_1.1 p_1.2) * ((PM.Row.part x x_1).src j✝).elim 0 fun p_1 => (c.W q p).ev τ p_1.1 p_1.2) = ∑ c_1, ∑ j, unvec ((c.W q p).ev τ c_1) j i✝ * unvec ((c.W q p).ev τ c_1) j j✝ -/ rfl

def block (q : H) (j : Option H) : Parts (Ext Rg) :=
  pull true () (picks fun _ _ => none) ((sy (c.col' j (c.Y q))).gather fun i : Ext Unit => .win (i.map (·.2)) (Option.map (·.2)) 0 (by decide)) +
  (pull false 0 (picks fun i a => some (i, a)) (.osum 0 <| sy (-κ • mm (isum fun p => (P.G q p).outer (c.col j (P.G p))).shuffle hS)) +
  ((0, 0, isum fun p => (cornerS (c.col' j (c.Q p))).outer (c.lost P q p) +
    ((-c.col j (dP.G p)).outer (lam (c.w q p) (P.G q p)) + (-c.col j (P.G p)).outer (c.Q q (some p)))) +
  isum fun p => pull (p = q) c.k (c.W q p) (c.col' j (c.Q p))))

theorem block_eq (q j z) : (c.block κ P dP q j).form τ z = (c.ev τ).qf op.flip (κ.val τ) (P.ev τ) q z
    (∑ u, (j.elim 1 fun j => u.elim 0 fun u => (c.C u j).val τ) • (c.ev τ).view (P.ev τ) (dP.ev τ) q u) := by
  trans (c.ev τ).qf op.flip (κ.val τ) (P.ev τ) q z
    ((c.col' j (c.Y q)).ev τ, fun p => (c.col j (P.G p)).ev τ, fun p => (c.col j (dP.G p)).ev τ, fun p => (c.col' j (c.Q p)).ev τ)
  --> ⊢ Parts.form τ z (c.block κ P dP q j) = … ((c.col' j (c.Y q)).ev τ, fun p => (c.col j (P.G p)).ev τ, fun p => (c.col j (dP.G p)).ev τ, fun p => (c.col' j (c.Q p)).ev τ)
  · have e (A B) := bf_swap A B (z <| some ·)
    --> e : ∀ (A : Mat Bool) (B : Mat (Ext Rg)), (bf (kroneckerMap (fun x1 x2 => x1 * x2) A B) (fun x => z (some x.swap)) fun x => z (some x.swap)) = bf (kroneckerMap (fun x1 x2 => x1 * x2) B A) (fun x => z (some x)) fun x => z (some x)
    simp only [block, Parts.form_add, Parts.form_isum, Parts.form_rest, form_pull, PM.ev_osum, bf_osum, bf_sy, PM.ev_smul, bf_smul, ev_mm, PM.ev_shuffle,
      ev_isum, map_sum PM.sh, PM.ev_add, PM.sh.map_add, PM.ev_outer, Finset.sum_mul, bf_sum, bf_add, e, ev_op, kraus_mulVec, picks_mulVec,
      Option.elim_none, Bool.false_eq_true, false_and, if_false, zero_mul, mul_zero, zero_add]
    rw [← Finset.mul_sum, sum_comm, Finset.mul_sum, ← sum_add_distrib, ← sum_add_distrib]
    refine congrArg₂ _ (.trans (by simp [bf_eq, Fintype.sum_prod_type, -bf_sy]) (bf_sy ..)) (sum_congr rfl fun p _ => ?_)
    --> p : H;  x✝ : p ∈ univ  ⊢ (long)
    simp [ev_lost, Tele.F, kraus_mulVec, bf_kron]; ring
  --> ⊢ … ((c.col' j (c.Y q)).ev τ, fun p => (c.col j (P.G p)).ev τ, fun p => (c.col j (dP.G p)).ev τ, fun p => (c.col' j (c.Q p)).ev τ) = (Tele.qf op.flip (PM.val κ τ) (P.ev τ) (c.ev τ) q z) …
  · congr 1
    --> ⊢ ((c.col' j (c.Y q)).ev τ, fun p => (c.col j (P.G p)).ev τ, fun p => (c.col j (dP.G p)).ev τ, fun p => (c.col' j (c.Q p)).ev τ) = ∑ u, (j.elim 1 fun j => u.elim 0 fun u => PM.val (c.C u j) τ) • Tele.view (P.ev τ) (dP.ev τ) (c.ev τ) q u
    cases j <;> simp [col, col', Tele.view, ← prod_mk_sum, sum_fn]

def last (q : H) : PM (Option Bool × Ext Rg) (Option Bool × Ext Rg) :=
  padded (c.block κ P dP q none).mat + (PM.outer (.osum (-1) 0) (isum (c.Q q)) +
    isum fun p => (sy (-κ • mm (.osum 1 (isum (P.G p))) rS)).outer (lam (c.w q p) (P.G q p))).shuffle

def big (q : H) : Option H → Bool
  | none => (c.h.at 2 q).OK (c.last κ P dP q)
  | some j => (c.h.at 3 (q, j)).OK (c.block κ P dP q (some j)).mat ∧ (c.h.at 4 (q, j)).Psd (c.lost P q j)

def T (j : H) (k : Option H) : PM Bool Bool := isum fun q => c.A j q • c.col k (P.G q)

def cone (q : H) (k : Option H) : Bool :=
  (c.h.at 6 (q, k)).Psd (c.T P q k) ∧ Same (isum fun j => c.C q j • c.T P j k) (c.δ • c.col k (P.G q))

def small : Bool := P.OK c.h 0 && (c.h.at 5 ()).OK (c.δ - int 1 30) && (∀ p, Same (P.w p) (isum (c.w · p))) &&
  ∀ k, Same (isum (c.Y · k)) (-headS κ P dP k) ∧ ∀ q, c.cone P q k

abbrev OK : Prop := c.small κ P dP ∧ ∀ q u, c.big κ P dP q u

variable {c κ P dP}

theorem OK.energy_nonpos (ok : c.OK κ P dP) (hτ : |τ| ≤ 1) (N) :
    (P.ev τ).Nonneg ∧ ∀ x, Short N x → energy op.flip (κ.val τ) (P.ev τ) (dP.ev τ) (N + 1) x ≤ 0 := by
  simp only [OK, small, cone, Bool.and_eq_true, decide_eq_true_eq] at ok
  --> ok : (((P.OK c.h 0 ∧ (c.h.at 5 ()).OK (c.δ - int 1 30)) ∧ ∀ (p : H), Same (P.w p) (isum fun x => c.w x p)) ∧ ∀ (k : Option H), Same (isum fun x => c.Y x k) (-headS κ P dP k) ∧ ∀ (q : H), (c.h.at 6 (q, k)).Psd (c.T P q k) ∧ Same (isum fun j => c.C q j • c.T P j k) (c.δ • c.col k (P.G q))) ∧ ∀ (q : H) (u : Option H), c.big κ P dP q u = true
  obtain ⟨⟨⟨⟨hP, hδ⟩, hw⟩, hY⟩, hb⟩ := ok
  --> hb : ∀ (q : H) (u : Option H), c.big κ P dP q u = true
  --> hY : ∀ (k : Option H), Same (isum fun x => c.Y x k) (-headS κ P dP k) ∧ ∀ (q : H), (c.h.at 6 (q, k)).Psd (c.T P q k) ∧ Same (isum fun j => c.C q j • c.T P j k) (c.δ • c.col k (P.G q))
  --> hw : ∀ (p : H), Same (P.w p) (isum fun x => c.w x p);  hP : P.OK c.h 0
  --> hδ : (c.h.at 5 ()).OK (c.δ - int 1 30)
  replace hP := P.nonneg hP hτ
  --> hP : (P.ev τ).Nonneg
  have hb' (q p) := of_decide_eq_true (hb q (some p))
  --> hb' : ∀ (q p : H), (c.h.at 3 (q, p)).OK (c.block κ P dP q (some p)).mat ∧ (c.h.at 4 (q, p)).Psd (c.lost P q p)
  obtain ⟨W, iso, e⟩ := (c.ev τ).complete op.flip (κ.val τ) (P.ev τ) (dP.ev τ) fun q p => c.ev_lost P q p ▸ Hint.Psd.ev (hb' q p).2 hτ
  --> W : H → H → Kr ⊕ Ext Rg → Matrix Rg (Ext Rg) ℝ
  --> iso : ∀ (q p : H), Lam ((c.ev τ).w q p) ((P.ev τ).G q p) = ∑ k, (W q p k)ᵀ * W q p k
  --> e : ∀ (q : H) (u : Option H) (z : Ext (Ext Rg) → ℝ), bf (Tele.blk op.flip (PM.val κ τ) (P.ev τ) (dP.ev τ) { k := Sum.inl (c.ev τ).k, w := (c.ev τ).w, W := W, Q := (c.ev τ).Q, Y := (c.ev τ).Y } q u) z z = (Tele.qf op.flip (PM.val κ τ) (P.ev τ) (c.ev τ) q z) (Tele.view (P.ev τ) (dP.ev τ) (c.ev τ) q u)
  have δ : 0 < c.δ.val τ := by have := Hint.OK.val hδ hτ; norm_num at this; /-> this : 1 / 1073741824 ≤ PM.val c.δ τ -/ linarith
  refine ⟨hP, fun x => Tele.Valid.energy_nonpos (c := ⟨.inl (c.ev τ).k, (c.ev τ).w, W, (c.ev τ).Q, (c.ev τ).Y⟩)
    (C := fun q j => (c.C q j).val τ) ⟨fun p => ?_, fun u => ?_, iso, ?_, fun q j z => ?_, fun q z => ?_⟩⟩
  --> x : Word → ℝ;  p : H
  --> ⊢ (P.ev τ).w p = ∑ q, { k := Sum.inl (c.ev τ).k, w := (c.ev τ).w, W := W, Q := (c.ev τ).Q, Y := (c.ev τ).Y }.w q p
  · exact (congrFun₂ (Same.eq (hw p) hτ) () ()).trans (val_isum _)
  --> x : Word → ℝ;  u : Option H
  --> ⊢ ∑ q, { k := Sum.inl (c.ev τ).k, w := (c.ev τ).w, W := W, Q := (c.ev τ).Q, Y := (c.ev τ).Y }.Y q u = -headMat op.flip (PM.val κ τ) (P.ev τ) (dP.ev τ) u
  · have := Same.eq (hY u).1 hτ
    --> this : (isum fun x => c.Y x u).ev τ = (-headS κ P dP u).ev τ
    cases u <;> simpa [headS, headMat, ev_op, show op.flip.m = -75 from rfl] using this
  --> x : Word → ℝ  ⊢ Cone (P.ev τ).G fun q j => PM.val (c.C q j) τ
  · refine cone_of _ (fun j k => (Hint.Psd.ev ((hY k).2 j).1 hτ).smul (inv_pos.2 δ).le) fun q k => ?_
    --> q : H;  k : Option H
    --> ⊢ ∑ p, (k.elim 1 fun j => PM.val (c.C p j) τ) • (P.ev τ).G q p = ∑ j, PM.val (c.C q j) τ • (PM.val c.δ τ)⁻¹ • (c.T P j k).ev τ
    have := Same.eq ((hY k).2 q).2 hτ
    --> this : (isum fun j => c.C q j • c.T P j k).ev τ = (c.δ • c.col k (P.G q)).ev τ
    simp only [ev_isum, PM.ev_smul] at this
    --> this : ∑ k_1, PM.val (c.C q k_1) τ • (c.T P k_1 k).ev τ = PM.val c.δ τ • (c.col k (P.G q)).ev τ
    simp only [smul_comm _ _⁻¹, ← smul_sum, this, inv_smul_smul₀ δ.ne']
    --> ⊢ ∑ p, (k.elim 1 fun j => PM.val (c.C p j) τ) • (P.ev τ).G q p = (c.col k (P.G q)).ev τ
    cases k <;> simp [col]
  --> x : Word → ℝ;  q j : H;  z : Ext (Ext Rg) → ℝ
  --> ⊢ 0 ≤ ∑ u, PM.val (c.C u j) τ * bf (Tele.blk op.flip (PM.val κ τ) (P.ev τ) (dP.ev τ) { k := Sum.inl (c.ev τ).k, w := (c.ev τ).w, W := W, Q := (c.ev τ).Q, Y := (c.ev τ).Y } q (some u)) z z
  · have : 0 ≤ Parts.form τ z _ := Hint.OK.nonneg (hb' q j).1 hτ _
    --> this : 0 ≤ Parts.form τ z (c.block κ P dP q (some j))
    simp only [e]; /-> ⊢ 0 ≤ ∑ x, PM.val (c.C x j) τ * (Tele.qf op.flip (PM.val κ τ) (P.ev τ) (c.ev τ) q z) (Tele.view (P.ev τ) (dP.ev τ) (c.ev τ) q (some x)) -/ simpa [block_eq] using this
  --> x : Word → ℝ;  q : H;  z : Ext Rg × Option Bool → ℝ
  --> ⊢ bf (Tele.fin op.flip (PM.val κ τ) (P.ev τ) { k := Sum.inl (c.ev τ).k, w := (c.ev τ).w, W := W, Q := (c.ev τ).Q, Y := (c.ev τ).Y } q) z z ≤ ∑ u, bf (Tele.blk op.flip (PM.val κ τ) (P.ev τ) (dP.ev τ) { k := Sum.inl (c.ev τ).k, w := (c.ev τ).w, W := W, Q := (c.ev τ).Q, Y := (c.ev τ).Y } q u) (z ∘ unext) (z ∘ unext)
  · have := Hint.OK.nonneg (of_decide_eq_true (hb q none)) hτ (z ·.swap)
    --> this : 0 ≤ bf ((c.last κ P dP q).ev τ) (fun x => z x.swap) fun x => z x.swap
    rw [last, PM.ev_add, bf_add, bf_padded, block_eq, ← neg_le_iff_add_nonneg] at this
    --> this : (-bf (((PM.osum (-1) 0).outer (isum (c.Q q)) + isum fun p => (sy (-κ • mm (PM.osum 1 (isum (P.G p))) rS)).outer (lam (c.w q p) (P.G q p))).shuffle.ev τ) (fun x => z x.swap) fun x => z x.swap) ≤ (Tele.qf op.flip (PM.val κ τ) (P.ev τ) (c.ev τ) q (z ∘ unext)) (∑ u, (none.elim 1 fun j => u.elim 0 fun u => PM.val (c.C u j) τ) • Tele.view (P.ev τ) (dP.ev τ) (c.ev τ) q u)
    simp only [e]
    --> ⊢ … ≤ ∑ x, (Tele.qf op.flip (PM.val κ τ) (P.ev τ) (c.ev τ) q (z ∘ unext)) (Tele.view (P.ev τ) (dP.ev τ) (c.ev τ) q x)
    convert this using 1
    --> ⊢ … = -bf (((PM.osum (-1) 0).outer (isum (c.Q q)) + isum fun p => (sy (-κ • mm (PM.osum 1 (isum (P.G p))) rS)).outer (lam (c.w q p) (P.G q p))).shuffle.ev τ) (fun x => z x.swap) fun x => z x.swap
    · simp only [Tele.fin, PM.ev_shuffle, PM.ev_add, PM.sh.map_add, ev_isum, map_sum PM.sh, PM.ev_outer, bf_swap, bf_add, neg_add,
        bf_sum, bf_smul, Finset.mul_sum, ← sum_neg_distrib]
      congr! 2 with p
      --> ⊢ bf (kroneckerMap (fun x1 x2 => x1 * x2) (∑ x, (c.ev τ).Q q x) (osum 1 0)) z z = -bf (kroneckerMap (fun x1 x2 => x1 * x2) (∑ k, (c.Q q k).ev τ) ((PM.osum (-1) 0).ev τ)) z z
      · simp [bf_kron, osum]
      --> p : H;  a✝ : p ∈ univ
      --> ⊢ PM.val κ τ * bf (kroneckerMap (fun x1 x2 => x1 * x2) (Lam ((c.ev τ).w q p) ((P.ev τ).G q p)) (osum 1 (∑ u, (P.ev τ).G p u) * endMat op.flip.R)) z z = -bf (kroneckerMap (fun x1 x2 => x1 * x2) ((lam (c.w q p) (P.G q p)).ev τ) (….ev τ)) z z
      have sym (w) : Lam w ((P.G q p).ev τ) = (Lam (Rg := Rg) w ((P.G q p).ev τ))ᵀ := by
        ext (_ | i) (_ | j)
        --> ⊢ Lam w ((P.G q p).ev τ) none none = (Lam w ((P.G q p).ev τ))ᵀ none none
        exacts [rfl, rfl, rfl, congrFun₂ ((conjTranspose_kronecker ..).trans (congrArg₂ _ conjTranspose_one (hP.G q p).1)) j i]
      have s (B : Mat (Option Bool)) w := congrArg (fun A => bf (A ⊗ₖ Bᵀ) z z) (sym w)
      --> s : ∀ (B : Mat (Option Bool)) (w : ℝ), bf (kroneckerMap (fun x1 x2 => x1 * x2) (Lam w ((P.G q p).ev τ)) Bᵀ) z z = bf (kroneckerMap (fun x1 x2 => x1 * x2) (Lam w ((P.G q p).ev τ))ᵀ Bᵀ) z z
      simp only [kroneckerMap_transpose, bf_transpose] at s
      --> s : ∀ (B : Mat (Option Bool)) (w : ℝ), … = bf (kroneckerMap (fun x1 x2 => x1 * x2) (Lam w ((P.G q p).ev τ)) B) z z
      simp [sy, kronecker_smul, kronecker_add, s, ev_op, -transpose_mul, -neg_smul]; ring
    --> ⊢ … = (Tele.qf op.flip (PM.val κ τ) (P.ev τ) (c.ev τ) q (z ∘ unext)) (∑ u, (none.elim 1 fun j => u.elim 0 fun u => PM.val (c.C u j) τ) • Tele.view (P.ev τ) (dP.ev τ) (c.ev τ) q u)
    · simp

end Proof

/-! ### Segments, plateaus and comparisons -/

structure Curve (H : Type) where (w G : Table)

def dy (n : ℤ) : ℚ := n / 2 ^ 40

namespace Curve

variable (N : ℕ) (P : Curve H)

def sub (s := tau) : PMetric H := ⟨fun q => (P.w.at q).at s, fun q p => (P.G.at (q, p)).at s⟩

def ev (τ : ℝ) : Metric ℝ H := ⟨fun q => (P.w.at q).ev τ () (), fun q p => (P.G.at (q, p)).ev τ⟩

@[simp] theorem ev_sub (s) : (P.sub s).ev τ = P.ev (s.val τ) := by simp [sub, PMetric.ev, ev, PM.val]

def der (γ : Sc) : PMetric H := ⟨fun q => (P.w.at q).der + γ * P.sub.w q, fun q p => (P.G.at (q, p)).der⟩

def static (γ ε : ℤ) : PMetric H := ⟨(int γ 40 * P.sub.w ·), (-int ε 40 • P.sub.G · ·)⟩

def norm (τ : ℝ) : (Word → ℝ) → ℝ := (P.ev τ).val (N + 1)

end Curve

variable (N : ℕ) {c : Proof H Rg Kr} {P : Curve H} {κ γ ε : ℤ}

def Jump (f g : (Word → ℝ) → ℝ) (t Γ : ℚ) : Prop := Step N f g t Γ

variable (P) in
/-- The curve can be followed in time `d`, with decay `Γ`. -/
def Run (d Γ : ℝ) : Prop := ∀ τ, |τ| ≤ 1 → Psd (P.ev τ).G ∧ ∀ x, Short N x →
  energy op.flip d (P.ev τ) ⟨fun q => ((P.der 0).ev τ).w q + Γ / 2 * (P.ev τ).w q, ((P.der 0).ev τ).G⟩ (N + 1) x ≤ 0

variable {N}

theorem Proof.OK.run (ok : c.OK (int κ 12) P.sub (P.der (int γ 41))) : Run N P (κ / 2 ^ 12 : ℚ) (dy γ) := fun τ hτ => by
  --> ⊢ Psd (P.ev τ).G ∧ ∀ (x : Word → ℝ), Short N x → energy op.flip (↑(↑κ / 2 ^ 12)) (P.ev τ) { w := fun q => ((P.der 0).ev τ).w q + ↑(dy γ) / 2 * (P.ev τ).w q, G := ((P.der 0).ev τ).G } (N + 1) x ≤ 0
  simpa [Curve.der, dy, div_div, ← pow_succ, PMetric.ev, Curve.sub, Curve.ev, show ∀ l : Poly, PM.val l.at τ = l.ev τ () () by
    intro; rw [PM.val, ev_at, val_tau]] using (ok.energy_nonpos hτ N).imp_left (·.G)

theorem Run.step {d Γ} (r : Run N P d Γ) {s} (hs : s ∈ Set.Icc 0 1) :
    Step N (P.norm N (-1)) (P.norm N (2 * s - 1)) (s * d) (s * Γ) := by
  have ⟨_, _⟩ := hs
  --> left✝ : 0 ≤ s;  right✝ : s ≤ 1
  convert step_of_energy (P := P.ev) (a := -1) (b := 2 * s - 1) (γ := Γ / 2) (by linarith) ?_ (fun _ _ => ?_)
    fun τ ⟨h, _⟩ => r τ (abs_le.2 ⟨h, by linarith⟩) using 1
  --> ⊢ Curve.norm N P (-1) = (P.ev (-1)).val (N + 1)
  exacts [rfl, rfl, by ring, by ring, fun _ _ _ => Poly.hasDerivAt _, (Poly.hasDerivAt ..).cast (by simp [Curve.der]; /-> x✝ : H  ⊢ (P.w.at x✝).der.ev x✝¹ () () = (P.w.at x✝).der.val x✝¹ -/ rfl)]

theorem Run.mix {d Γ d' Γ'} (r : Run N P d Γ) (r' : Run N P d' Γ') {s} (hs : s ∈ Set.Icc 0 1) :
    Run N P (d + s * (d' - d)) (Γ + s * (Γ' - Γ)) := fun τ hτ => ⟨(r τ hτ).1, fun x hx => by
  --> ⊢ energy op.flip (d + s * (d' - d)) (P.ev τ) { w := fun q => ((P.der 0).ev τ).w q + (Γ + s * (Γ' - Γ)) / 2 * (P.ev τ).w q, G := ((P.der 0).ev τ).G } (N + 1) x ≤ 0
  have h := mul_nonpos_of_nonneg_of_nonpos (sub_nonneg.2 hs.2) ((r τ hτ).2 x hx)
  --> h : (1 - s) * energy op.flip d (P.ev τ) { w := fun q => ((P.der 0).ev τ).w q + Γ / 2 * (P.ev τ).w q, G := ((P.der 0).ev τ).G } (N + 1) x ≤ 0
  have h' := mul_nonpos_of_nonneg_of_nonpos hs.1 ((r' τ hτ).2 x hx)
  --> h' : s * energy op.flip d' (P.ev τ) { w := fun q => ((P.der 0).ev τ).w q + Γ' / 2 * (P.ev τ).w q, G := ((P.der 0).ev τ).G } (N + 1) x ≤ 0
  have e (a b : H → ℝ) (c : ℝ) : (fun q => (a q + c * b q) • outer x x) = (a · • outer x x) + c • (b · • outer x x) := by
    simp only [add_smul, mul_smul]; /-> ⊢ (fun q => a q • outer x x + c • b q • outer x x) = … -/ rfl
  simp only [energy_eq, e, map_add, map_smul, smul_eq_mul] at h h' ⊢
  --> h : (1 - s) * (d * (P.ev τ).pair (N + 1) x (op.flip.app x) + (((tot (P.ev τ).G (N + 1)) fun x_1 => ((P.der 0).ev τ).w x_1 • outer x x) + Γ / 2 * (tot (P.ev τ).G (N + 1)) fun x_1 => (P.ev τ).w x_1 • outer x x) + (dtot (P.ev τ).G ((P.der 0).ev τ).G (N + 1)) fun x_1 => (P.ev τ).w x_1 • outer x x) ≤ 0
  --> h' : s * (d' * (P.ev τ).pair (N + 1) x (op.flip.app x) + (((tot (P.ev τ).G (N + 1)) fun x_1 => ((P.der 0).ev τ).w x_1 • outer x x) + Γ' / 2 * (tot (P.ev τ).G (N + 1)) fun x_1 => (P.ev τ).w x_1 • outer x x) + (dtot (P.ev τ).G ((P.der 0).ev τ).G (N + 1)) fun x_1 => (P.ev τ).w x_1 • outer x x) ≤ 0
  --> ⊢ ((d + s * (d' - d)) * (P.ev τ).pair (N + 1) x (op.flip.app x) + (((tot (P.ev τ).G (N + 1)) fun x_1 => ((P.der 0).ev τ).w x_1 • outer x x) + (Γ + s * (Γ' - Γ)) / 2 * (tot (P.ev τ).G (N + 1)) fun x_1 => (P.ev τ).w x_1 • outer x x) + (dtot (P.ev τ).G ((P.der 0).ev τ).G (N + 1)) fun x_1 => (P.ev τ).w x_1 • outer x x) ≤ 0
  linarith⟩

theorem Proof.OK.plateau (ok : c.OK (int 2) P.sub (P.static γ ε)) (hε : 0 ≤ dy ε) :
    Plateau N (P.ev 0) (dy γ - dy ε * (N + 1) : ℚ) := by
  have h := ok.energy_nonpos (τ := 0) (by simp) N
  --> h : (P.sub.ev 0).Nonneg ∧ ∀ (x : Word → ℝ), Short N x → energy op.flip (PM.val (int 2) 0) (P.sub.ev 0) ((P.static γ ε).ev 0) (N + 1) x ≤ 0
  rw [show (P.static γ ε).ev 0 = ⟨(int γ 40).val 0 • (P.sub.ev 0).w, -(int ε 40).val 0 • (P.sub.ev 0).G⟩ from rfl] at h
  --> h : (P.sub.ev 0).Nonneg ∧ ∀ (x : Word → ℝ), Short N x → energy op.flip (PM.val (int 2) 0) (P.sub.ev 0) { w := PM.val (int γ 40) 0 • (P.sub.ev 0).w, G := -PM.val (int ε 40) 0 • (P.sub.ev 0).G } (N + 1) x ≤ 0
  exact plateau_of_energy (ε := dy ε) (γ' := dy γ) (by simpa using h.1) (by simpa) (by simp) (by simpa [dy] using h.2)

def PMetric.cmp (P : PMetric H) (T : PMetric J) (σ : Sc) (L : J → H → Sc) (h : Hints) : Bool := P.OK h 0 && T.OK h 2 &&
  (∀ g p, (h.at 4 (g, p)).Psd (σ • ((isum fun q => L g q • P.G q p) - isum fun j => L j p • T.G g j))) &&
  (∀ g, (h.at 5 g).OK (σ * (isum (L g) - 1))) && ∀ q, (h.at 6 q).OK (σ * (P.w q - isum fun g => L g q * T.w g))

theorem le_of_cmp {T : Curve J} {a b σ L h} (k : (P.sub a).cmp (T.sub b) σ L h) (hτ : |τ| ≤ 1) (x) :
    σ.val τ * T.norm N (b.val τ) x ≤ σ.val τ * P.norm N (a.val τ) x := by
  simp only [PMetric.cmp, Bool.and_eq_true, decide_eq_true_eq] at k
  --> k : ((((P.sub a).OK h 0 ∧ (T.sub b).OK h 2) ∧ ∀ (g : J) (p : H), (h.at 4 (g, p)).Psd (σ • ((isum fun q => L g q • (P.sub a).G q p) - isum fun j => L j p • (T.sub b).G g j))) ∧ ∀ (g : J), (h.at 5 g).OK (σ * (isum (L g) - 1))) ∧ ∀ (q : H), (h.at 6 q).OK (σ * ((P.sub a).w q - isum fun g => L g q * (T.sub b).w g))
  obtain ⟨⟨⟨⟨hP, hT⟩, h1⟩, h2⟩, h3⟩ := k
  --> h3 : ∀ (q : H), (h.at 6 q).OK (σ * ((P.sub a).w q - isum fun g => L g q * (T.sub b).w g))
  --> h2 : ∀ (g : J), (h.at 5 g).OK (σ * (isum (L g) - 1))
  --> h1 : ∀ (g : J) (p : H), (h.at 4 (g, p)).Psd (σ • ((isum fun q => L g q • (P.sub a).G q p) - isum fun j => L j p • (T.sub b).G g j))
  --> hP : (P.sub a).OK h 0;  hT : (T.sub b).OK h 2
  replace hT := PMetric.nonneg hT hτ
  --> hT : ((T.sub b).ev τ).Nonneg
  simpa [Curve.norm] using val_le_val (PMetric.nonneg hP hτ).G hT.G (σ.val τ) (fun g q => (L g q).val τ)
    (fun g p => by simpa [-Curve.ev_sub] using Hint.Psd.ev (h1 g p) hτ) (fun g => by simpa using Hint.OK.val (h2 g) hτ) hT.w
    (fun q => by simpa [-Curve.ev_sub] using Hint.OK.val (h3 q) hτ) (N + 1) x

end

end Res
end

section -- Res.Chain
/-! Reading the data, and joining segments into paths. -/

namespace Res

open Fock Finset Matrix

noncomputable section

variable {I J H : Type} [Idx I] [DecidableEq I] [Fintype J] [Idx J] [DecidableEq J] [Fintype H] [Idx H] [DecidableEq H]

def readAt (l : List Data) (i : I) : PM J H := (entryAt l (idx i) .empty).low

def readProof {n : ℕ} [NeZero n] (m K : ℕ) [NeZero K] (κ : Sc) (P dP : PMetric (Fin n)) (W Q Y : List Data) (C A : Table) (h : Hints) :
    Proof (Fin n) (Fin m) (Fin K) :=
  let f (C : Table) (i j : Fin n) : Sc := (C.at (i, j)).at
  { k := 0, C := f C, A := f A, h, δ := isum fun j => f C 0 j * f A j 0
    w q p := if q = p then P.w p - int (n - 1) 46 else int 1 46
    W q p := readAt W (q, p)
    Q q u := readAt Q (q, u)
    Y q u := if q = 0 then -headS κ P dP u - isum fun q : Fin n => readAt Y (q, u) else readAt Y (q, u) }

def flat (w G : ℕ) : Curve (Fin 1) := ⟨[[w]], [[G]]⟩

theorem ev_flat (w G τ) : (flat w G).ev τ = product (ratOf w () () : ℝ) (realOf G) := by
  simp [flat, Curve.ev, product, Table.at, entryAt, tailAt, idx_prod, show ∀ i : Fin 1, idx i = 0 by decide, Poly.ev, realOf]

variable {N w w' G G' : ℕ} {f g k : (Word → ℝ) → ℝ} {F F' : ℝ → (Word → ℝ) → ℝ} {P : Curve H} {T : Curve J} {a b : Sc}
  {a' b' : ℝ → ℝ} {t t' Γ Γ' d γ C : ℚ}

theorem PM.val_neg_one {τ} : val (-1) τ = -1 := rfl

variable (N F F') in
def Above : Prop := ∀ τ, |τ| ≤ 1 → Step N (F τ) (F' τ) 0 0

theorem above (ha : ∀ {τ}, a.val τ = a' τ) (hb : ∀ {τ}, b.val τ = b' τ) (L : Table) (h)
    (k : (P.sub a).cmp (T.sub b) 1 (fun g q => (L.at (g, q)).at) h) : Above N (fun τ => P.norm N (a' τ)) fun τ => T.norm N (b' τ) :=
  fun τ hτ x _ s => by simpa [ha, hb] using le_of_cmp (N := N) k hτ (x s)

theorem above' (hb : ∀ {τ}, b.val τ = b' τ) (ha : ∀ {τ}, a.val τ = a' τ) (L : Table) (h)
    (k : (P.sub a).cmp (T.sub b) (-1) (fun g q => (L.at (g, q)).at) h) : Above N (fun τ => T.norm N (b' τ)) fun τ => P.norm N (a' τ) :=
  fun τ hτ x _ s => by simpa [ha, hb] using le_of_cmp (N := N) k hτ (x s)

theorem Above.jump (h : Above N (fun _ => f) fun _ => g) : Jump N f g 0 0 := by simpa [Jump] using h 0 (by simp)

theorem Jump.refl : Jump N f f 0 0 := by simp [Jump, Step]

theorem Jump.trans (h : Jump N f g t Γ) (h' : Jump N g k t' Γ') : Jump N f k (t + t') (Γ + Γ') := by
  simpa [Jump] using Step.trans h h'

theorem Jump.around {g' s c} (h : Jump N f g t Γ) (m : Step N g g' s c) (h' : Jump N g' k t' Γ') :
    Step N f k (↑(t + t') + s) (↑(Γ + Γ') + c) := by
  simpa [add_right_comm] using (Step.trans h m).trans h'

theorem Run.jump (r : Run N P t Γ) : Jump N (P.norm N (-1)) (P.norm N 1) t Γ := by
  simpa [Jump, two_mul, -mul_one] using r.step (Set.right_mem_Icc.2 zero_le_one)

variable (N f g t Γ t' Γ') in
def Jumps : Prop := ∀ s ∈ Set.Icc (0 : ℝ) 1, Step N f g (t + s * t') (Γ + s * Γ')

theorem Run.stretch (r : Run N P t Γ) (r' : Run N P t' Γ') : Jumps N (P.norm N (-1)) (P.norm N 1) t (t' - t) Γ (Γ' - Γ) :=
  fun s hs => by simpa [two_mul, -mul_one] using (r.mix r' hs).step (Set.right_mem_Icc.2 zero_le_one)

theorem Run.leave (r : Run N P t Γ) (m : Above N (P.norm N) fun _ => g) : Jumps N (P.norm N (-1)) g 0 t 0 Γ :=
  fun s hs => by simpa using (r.step hs).trans (m _ (by grind))

theorem Jumps.tail {T t₀ Γ₀} (r : Jumps N f g t₀ d Γ₀ γ) (ρ : ℚ) (h : Jump N ((flat w G).norm N 0) f t Γ)
    (h' : Jump N g ((flat w' G').norm N 0) t' Γ') (k : Tail N (realOf G) (realOf G') T C) {C' T'}
    (c : let a := Γ + Γ' + Γ₀; (0 < ρ ∧ 0 < γ / d ∧ 0 < expLo (a / 2) ∧ T' ≤ T ∧ T - T' ≤ d) ∧
      C + 2 / (γ / d) / ρ * ((expLo (a / 2))⁻¹ - expLo (-(a + (T - T') * (γ / d)) / 2)) ≤ C')
    (e : 0 < d ∧ T' = t + t' + t₀ ∧ ratOf w () () = 1 ∧ ratOf w' () () = ρ * ρ) :
    Tail N (realOf G) (realOf G') T' C' := fun f f' K K' hf o o' => by
  --> ⊢ |f ↑T'| ≤ ↑C' * K'
  refine (k.cons (fun s hs => ?_) c.1 f f' K K' hf o o').trans (mul_le_mul_of_nonneg_right (Rat.cast_le.2 c.2) o'.1)
  --> s : ℝ;  hs : s ∈ Set.Icc 0 ↑d
  --> ⊢ Step N ((product 1 (realOf G)).val (N + 1)) ((product (↑ρ * ↑ρ) (realOf G')).val (N + 1)) (↑T' + s) (↑(Γ + Γ' + Γ₀) + s * ↑(γ / d))
  have hd : (0 : ℝ) < d := mod_cast e.1
  simpa [Curve.norm, ev_flat, e.2, e.1.ne', add_assoc, div_mul_eq_mul_div, mul_div] using
    h.around (r (s / d) ⟨div_nonneg hs.1 hd.le, (div_le_one hd).2 hs.2⟩) h'

theorem Plateau.tail (r : Plateau N (P.ev 0) γ) (ρ : ℚ) (h : Jump N ((flat w G).norm N 0) (P.norm N 0) t Γ)
    (h' : Jump N (P.norm N 0) ((flat w' G').norm N 0) t' Γ') {T}
    (c : (0 < ρ ∧ 0 < γ ∧ 0 < expLo ((Γ + Γ') / 2)) ∧ 2 / γ / ρ * (expLo ((Γ + Γ') / 2))⁻¹ ≤ C)
    (e : t + t' = T ∧ ratOf w () () = 1 ∧ ratOf w' () () = ρ * ρ) : Tail N (realOf G) (realOf G') T C := fun f f' K K' hf o o' => by
  --> ⊢ |f ↑T| ≤ ↑C * K'
  refine e.1 ▸ (Tail.last (fun s hs => ?_) c.1 f f' K K' hf o o').trans (mul_le_mul_of_nonneg_right (Rat.cast_le.2 c.2) o'.1)
  --> s : ℝ;  hs : s ≥ 0
  --> ⊢ Step N ((product 1 (realOf G)).val (N + 1)) ((product (↑ρ * ↑ρ) (realOf G')).val (N + 1)) (↑(t + t') + s) (↑(Γ + Γ') + s * ↑γ)
  simpa [Curve.norm, ev_flat, e.2] using h.around (r.step hs) h'

theorem pow_le_tiny {r : ℝ} (hr : 0 ≤ r) (h : 150 ≤ N * (1 - r)) : r ^ N ≤ 1e-65 := by
  grw [show r ≤ Real.exp (r - 1) by linarith [Real.add_one_le_exp (r - 1)], ← Real.exp_nat_mul,
    show N * (r - 1) ≤ (150 : ℕ) * -1 by push_cast; linarith, Real.exp_nat_mul, Real.exp_neg_one_lt_d9]
  --> ⊢ 0.3678794412 ^ 150 ≤ 1e-65
  norm_num

def Poly.first (l : Poly) (i j : I) : ℚ := l.rec 0 fun a _ _ => ratOf a i j

theorem Poly.first_eq (l : Poly) (i j : I) : l.first i j = l.ev 0 i j := by cases l <;> simp [first, ev, realOf]

theorem Plateau.far' (p : Plateau N (P.ev 0) γ) (v : H → ℚ) (r : ℚ) (h : 0.01 ≤ γ ∧ 0 ≤ r ∧ 150 ≤ N * (1 - r) ∧ (∀ q, 1 ≤ v q) ∧
    (∀ q (a b : Bool), ∑ p, |(P.G.at (q, p)).first a b| * v p ≤ r ^ 2 * v q) ∧ 1 ≤ ∑ q : H, (P.w.at q).first () () ∧
    ∑ q, |(P.w.at q).first () ()| * v q ≤ 10000) : Far N 1e-60 := by
  obtain ⟨hγ, hr, hN, hv, hG, h1, h2⟩ := h
  --> hγ : 1e-2 ≤ γ;  hr : 0 ≤ r;  hN : 150 ≤ ↑N * (1 - r);  hv : ∀ (q : H), 1 ≤ v q
  --> hG : ∀ (q : H) (a b : Bool), ∑ p, |(P.G.at (q, p)).first a b| * v p ≤ r ^ 2 * v q
  --> h1 : 1 ≤ ∑ q, (P.w.at q).first () ();  h2 : ∑ q, |(P.w.at q).first () ()| * v q ≤ 10000
  rify [Poly.first_eq] at hγ hr hN hv hG h1 h2
  --> hγ : 1e-2 ≤ ↑γ;  hr : 0 ≤ ↑r;  hN : 150 ≤ ↑N * (1 - ↑r);  hv : ∀ (q : H), 1 ≤ ↑(v q)
  --> hG : ∀ (q : H) (a b : Bool), ∑ x, |(P.G.at (q, x)).ev 0 a b| * ↑(v x) ≤ ↑r ^ 2 * ↑(v q)
  --> h1 : 1 ≤ ∑ x, (P.w.at x).ev 0 () ();  h2 : ∑ x, |(P.w.at x).ev 0 () ()| * ↑(v x) ≤ 10000
  refine p.far (by linarith) (sq_nonneg _) (by norm_num) hv hG h1 ?_
  --> ⊢ (↑r ^ 2) ^ N * ∑ q, |(P.ev 0).w q| * ↑(v q) ≤ (↑γ / 2 * 1e-60) ^ 2
  dsimp only [Curve.ev]
  --> ⊢ (↑r ^ 2) ^ N * ∑ q, |(P.w.at q).ev 0 () ()| * ↑(v q) ≤ (↑γ / 2 * 1e-60) ^ 2
  grw [h2, pow_right_comm, pow_le_tiny hr hN, ← hγ]
  --> ⊢ 1e-65 ^ 2 * 10000 ≤ (1e-2 / 2 * 1e-60) ^ 2
  norm_num


end

end Res
end

section -- Res.Frame
/-! The letter basis of py/frame.py. -/

namespace Res

open Fock Matrix

variable (G G' : ℕ) (x y k : ℚ)

def basis : Matrix Bool Bool ℚ := .of fun a b => two (two (k + 1 / 2) 1 b / x) (two (k - 1 / 2) (-1) b / y) a / (2 * k)

def pairing : Bool → ℚ := two (2 * k * x ^ 2) (-2 * k * y ^ 2)

def psd2 (A : Matrix Bool Bool ℚ) : Bool :=
  A true false = A false true ∧ 0 < A true true ∧ A false true ^ 2 ≤ A true true * A false false

theorem of_psd2 {A : Matrix Bool Bool ℚ} (h : psd2 A) : (A.map (Rat.castHom ℝ)).PosSemidef := by
  obtain ⟨e, h0, h⟩ := of_decide_eq_true h
  --> e : A true false = A false true;  h0 : 0 < A true true
  --> h : A false true ^ 2 ≤ A true true * A false false
  rify at h0 h
  --> h0 : 0 < ↑(A true true);  h : ↑(A false true) ^ 2 ≤ ↑(A true true) * ↑(A false false)
  refine psd_of_bf (by simp [← Matrix.ext_iff, e]) fun z => nonneg_of_mul_nonneg_right ?_ h0
  --> z : Bool → ℝ  ⊢ 0 ≤ ↑(A true true) * bf (A.map ⇑(Rat.castHom ℝ)) z z
  simp [bf_eq, e]
  --> ⊢ 0 ≤ ↑(A true true) * (↑(A true true) * (z true * z true) + ↑(A false true) * (z true * z false) + (↑(A false true) * (z false * z true) + ↑(A false false) * (z false * z false)))
  linear_combination z false ^ 2 * h + sq_nonneg (A true true * z true + A false true * z false)

/-- The norm of the basis, less a little, is above `G`, and its dual is below `G'`. -/
def fits : Bool :=
  let T := basis x y k
  let K := .of (two (two x y) (two ((k - 1 / 2) * x) (-(k + 1 / 2) * y))) * diagonal (pairing x y k · / 0.99985) * T
  let G₁ := Tᵀ * diagonal (fun _ : Bool => (0.99985 : ℚ)) * T
  let D := Tᵀ * diagonal (pairing x y k) * T
  D = .of (two (two 1 1) (two 1 0)) ∧ Kᵀ * G₁ = D ∧ psd2 (G₁ - of (ratOf G)) ∧ psd2 (of (ratOf G') - D * K) ∧
    psd2 (ratOf G) ∧ ∀ a, |pairing x y k a| ≤ 0.99985

def Frames (C : ℚ) : Prop := ∀ {M} {d : Bool → ℝ} {C' τ : ℝ}, op.Conj ((basis x y k).map (↑)) M →
  (C' = C ∧ τ = 1e-60 ∧ ∀ a, d a = pairing x y k a ∧ M.L.d a ^ 2 ≤ 10000 ∧ M.R.d a ^ 2 ≤ 10000) → Frame M d (fun _ => 1) C' τ

variable {G G' x y k}

theorem Tail.frame {C} (h : Tail 1000000 (realOf G) (realOf G') 0 C) (far : Far 1000000 1e-60) (f : fits G G' x y k) :
    Frames x y k C := by
  rintro M d _ _ hM ⟨rfl, rfl, e⟩
  --> M : Op;  d : Bool → ℝ;  hM : Op.Conj ((basis x y k).map Rat.cast) op M
  --> e : ∀ (a : Bool), d a = ↑(pairing x y k a) ∧ M.L.d a ^ 2 ≤ 10000 ∧ M.R.d a ^ 2 ≤ 10000
  --> ⊢ Frame M d (fun x => 1) (↑C) 1e-60
  obtain rfl := funext fun a => (e a).1
  --> e : ∀ (a : Bool), (fun a => ↑(pairing x y k a)) a = ↑(pairing x y k a) ∧ M.L.d a ^ 2 ≤ 10000 ∧ M.R.d a ^ 2 ≤ 10000
  --> ⊢ Frame M (fun a => ↑(pairing x y k a)) (fun x => 1) (↑C) 1e-60
  obtain ⟨hD, hK, h1, h2, h0, hd⟩ := of_decide_eq_true f
  --> hD : (basis x y k)ᵀ * diagonal (pairing x y k) * basis x y k = of (two (two 1 1) (two 1 0))
  --> hK : ((of (two (two x y) (two ((k - 1 / 2) * x) (-(k + 1 / 2) * y))) * diagonal fun x_1 => pairing x y k x_1 / 0.99985) * basis x y k)ᵀ * (((basis x y k)ᵀ * diagonal fun x => 0.99985) * basis x y k) = (basis x y k)ᵀ * diagonal (pairing x y k) * basis x y k
  --> h1 : psd2 (((basis x y k)ᵀ * diagonal fun x => 0.99985) * basis x y k - of (ratOf G)) = true
  --> h2 : psd2 (of (ratOf G') - (basis x y k)ᵀ * diagonal (pairing x y k) * basis x y k * ((of (two (two x y) (two ((k - 1 / 2) * x) (-(k + 1 / 2) * y))) * diagonal fun x_1 => pairing x y k x_1 / 0.99985) * basis x y k)) = true
  --> h0 : psd2 (ratOf G) = true;  hd : ∀ (a : Bool), |pairing x y k a| ≤ 0.99985
  rw [hD] at hK h2
  --> hK : … = of (two (two 1 1) (two 1 0))
  --> h2 : psd2 (of (ratOf G') - of (two (two 1 1) (two 1 0)) * …) = true
  apply of_psd2 at h1
  --> h1 : ((((basis x y k)ᵀ * diagonal fun x => 0.99985) * basis x y k - of (ratOf G)).map ⇑(Rat.castHom ℝ)).PosSemidef
  apply of_psd2 at h2
  --> h2 : (….map ⇑(Rat.castHom ℝ)).PosSemidef
  apply_fun (map · (Rat.castHom ℝ)) at hD hK
  --> hD : (… * basis x y k).map ⇑(Rat.castHom ℝ) = (of (two (two 1 1) (two 1 0))).map ⇑(Rat.castHom ℝ)
  --> hK : (… * …).map ⇑(Rat.castHom ℝ) = (of (two (two 1 1) (two 1 0))).map ⇑(Rat.castHom ℝ)
  simp only [Matrix.map_mul, Matrix.map_sub _ (map_sub (Rat.castHom ℝ)), transpose_map,
    show (of (two (two 1 1) (two 1 0))).map (Rat.castHom ℝ) = D by simp [← Matrix.ext_iff, D]] at hD hK h1 h2
  --> hD : ((basis x y k).map ⇑(Rat.castHom ℝ))ᵀ * (diagonal (pairing x y k)).map ⇑(Rat.castHom ℝ) * (basis x y k).map ⇑(Rat.castHom ℝ) = D
  --> hK : ((of …).map ⇑(Rat.castHom ℝ) * (diagonal …).map ⇑(Rat.castHom ℝ) * (basis x y k).map ⇑(Rat.castHom ℝ))ᵀ * (((basis x y k).map ⇑(Rat.castHom ℝ))ᵀ * (diagonal fun x => 0.99985).map ⇑(Rat.castHom ℝ) * (basis x y k).map ⇑(Rat.castHom ℝ)) = D
  --> h1 : (((basis x y k).map ⇑(Rat.castHom ℝ))ᵀ * (diagonal fun x => 0.99985).map ⇑(Rat.castHom ℝ) * (basis x y k).map ⇑(Rat.castHom ℝ) - (of (ratOf G)).map ⇑(Rat.castHom ℝ)).PosSemidef
  --> h2 : ((of (ratOf G')).map ⇑(Rat.castHom ℝ) - D * ((of …).map ⇑(Rat.castHom ℝ) * (diagonal …).map ⇑(Rat.castHom ℝ) * (basis x y k).map ⇑(Rat.castHom ℝ))).PosSemidef
  rify at hd
  --> hd : ∀ (a : Bool), |↑(pairing x y k a)| ≤ 0.99985
  refine ⟨_, _, 0.99985, hM, by simpa using hD, by simpa using h.stable (of_psd2 h0) h1 hK h2, far, ?_, by norm_num, by norm_num,
    (pow_le_tiny (by norm_num) (by norm_num)).trans (by norm_num), by simpa using hd, by simpa using e⟩
  --> ⊢ 0 ≤ ↑C
  have o : Obeys 1000000 (realOf G) (realOf G') 0 1 := ⟨zero_le_one, fun _ _ _ _ _ => abs_zero.trans_le (by positivity)⟩
  simpa using h 0 0 1 1 (Lite.Der.const 0 ·) o o

end Res
end

section -- Ver.Norm
/-! The Euclidean norm of a plain function. -/

namespace Ver

open Finset Matrix

variable {ι κ : Type} [Fintype ι] [Fintype κ] {x y : ι → ℝ} {c : ℝ}

noncomputable def nrm (x : ι → ℝ) : ℝ := √(∑ i, x i ^ 2)

theorem nrm_eq (x : ι → ℝ) : nrm x = ‖WithLp.toLp 2 x‖ := by simp [nrm, EuclideanSpace.norm_eq]

theorem nrm_nonneg (x : ι → ℝ) : 0 ≤ nrm x := Real.sqrt_nonneg _

theorem nrm_sq (x : ι → ℝ) : nrm x ^ 2 = ∑ i, x i ^ 2 := Real.sq_sqrt (by positivity)

@[simp] theorem nrm_zero : nrm (0 : ι → ℝ) = 0 := by simp [nrm]

theorem nrm_add (x y : ι → ℝ) : nrm (x + y) ≤ nrm x + nrm y := by
  simpa only [nrm_eq, WithLp.toLp_add] using norm_add_le _ _

theorem nrm_smul (c : ℝ) (x : ι → ℝ) : nrm (c • x) = |c| * nrm x := by simp [nrm_eq, norm_smul]

theorem nrm_sum (s : Finset ℕ) (x : ℕ → ι → ℝ) : nrm (∑ p ∈ s, x p) ≤ ∑ p ∈ s, nrm (x p) :=
  le_sum_of_subadditive _ nrm_zero.le nrm_add s x

theorem nrm_mono (h : ∀ i, |x i| ≤ |y i|) : nrm x ≤ nrm y :=
  Real.sqrt_le_sqrt (sum_le_sum fun i _ => sq_le_sq.2 (h i))

theorem nrm_mul (hc : 0 ≤ c) (h : ∀ i, |x i| ≤ c) (y : ι → ℝ) : nrm (x * y) ≤ c * nrm y := by
  rw [← abs_of_nonneg hc, ← nrm_smul]
  --> ⊢ nrm (x * y) ≤ nrm (c • y)
  refine nrm_mono fun i => ?_
  --> i : ι  ⊢ |(x * y) i| ≤ |(c • y) i|
  simpa [abs_of_nonneg hc] using mul_le_mul_of_nonneg_right (h i) (abs_nonneg (y i))

theorem nrm_le_root {r : ℕ} (hr : Fintype.card ι ≤ r * r) (hc : 0 ≤ c) (h : ∀ i, |x i| ≤ c) : nrm x ≤ c * r := by
  refine (nrm_mono (y := fun _ => c) fun i => (h i).trans (le_abs_self c)).trans (Real.sqrt_le_iff.2 ⟨by positivity, ?_⟩)
  --> ⊢ ∑ i, (fun x => c) i ^ 2 ≤ (c * ↑r) ^ 2
  have : (Fintype.card ι : ℝ) ≤ r * r := mod_cast hr
  simp only [sum_const, card_univ, nsmul_eq_mul]
  --> ⊢ ↑(Fintype.card ι) * c ^ 2 ≤ (c * ↑r) ^ 2
  nlinarith [sq_nonneg c]

/-- The entries of a matrix. -/
def flat (A : Matrix ι κ ℝ) (p : ι × κ) : ℝ := A p.1 p.2

theorem nrm_flat (A : Matrix ι κ ℝ) : nrm (flat A) = √(∑ i, ∑ j, A i j ^ 2) := by
  simp only [nrm, flat, Fintype.sum_prod_type]

theorem nrm_mulVec (A : Matrix κ ι ℝ) (x : ι → ℝ) : nrm (A *ᵥ x) ≤ nrm (flat A) * nrm x := by
  rw [nrm_flat, nrm, nrm, ← Real.sqrt_mul (by positivity), sum_mul]
  --> ⊢ √(∑ i, (A *ᵥ x) i ^ 2) ≤ √(∑ i, (∑ j, A i j ^ 2) * ∑ i, x i ^ 2)
  exact Real.sqrt_le_sqrt (sum_le_sum fun i _ => sum_mul_sq_le_sq_mul_sq ..)

theorem sum_range_mul {M : Type} [AddCommMonoid M] (f : ℕ → M) (c n : ℕ) :
    ∑ j ∈ range (c * n), f j = ∑ k ∈ range n, ∑ j ∈ range c, f (c * k + j) := by
  induction n with
  | zero => simp
  | succ n ih => rw [Nat.mul_succ, sum_range_add, ih, sum_range_succ]

theorem sum_range_of_le {f : ℕ → ℝ} {m n : ℕ} (h : m ≤ n) (H : ∀ j, m ≤ j → j < n → f j = 0) :
    ∑ j ∈ range n, f j = ∑ j ∈ range m, f j :=
  (sum_subset (range_mono h) fun j a b => H j (by simpa using b) (by simpa using a)).symm

theorem sum_range_le {f : ℕ → ℝ} (m : ℕ) {n : ℕ} (h : ∀ j, 0 ≤ f j) (H : ∀ j, n ≤ j → f j = 0) :
    ∑ j ∈ range m, f j ≤ ∑ j ∈ range n, f j := by
  rw [← sum_range_of_le (le_max_right m n) fun j a _ => H j a]
  --> ⊢ ∑ j ∈ range m, f j ≤ ∑ j ∈ range (max m n), f j
  exact sum_le_sum_of_subset_of_nonneg (range_mono (le_max_left ..)) fun j _ _ => h j

end Ver
end

section -- Ver.Circuit
/-! Linear circuits (`tools/gen/circuits.py`), their exact values, and how errors pass through them. -/

namespace Ver

open Finset Matrix

inductive Expr
  | bad
  | zero
  | input (u : ℕ)
  | add (rest : Expr) (k₀ k₁ k₂ k₃ d : ℕ) (x : Expr)
  | mul (μ : ℕ) (x : Expr)
  deriving DecidableEq

def Expr.valid : Expr → Bool
  | bad => false
  | zero | input _ => true
  | add r _ _ _ _ _ x => r.valid && x.valid
  | mul _ x => x.valid

def divOf (μ : ℕ) : ℕ := if μ = 0 ∨ μ = 1 ∨ μ = 4 ∨ μ = 7 ∨ μ = 8 then 1 else 0

def liftOf (μ : ℕ) : ℕ := if μ = 2 ∨ μ = 3 ∨ μ = 6 then 5 else 0

def node (c l v : ℕ) : ℕ := (c * 8 + l) * 16 + v % 16

structure Code where
  code : ℕ → ℕ

namespace Code

variable (C : Code)

def sums (c l : ℕ) : ℕ := C.code (c * 8 + l) % 32

def divisor (ν : ℕ) : ℕ := C.code (1024 + ν) % 2

def terms (ν : ℕ) : ℕ := C.code (1024 + ν) / 2 % 32

def term (ν e : ℕ) : ℕ := (C.code (1024 + ν) / 64 + e) % 512

def matrix (ν : ℕ) : ℕ := C.code (2048 + ν) / 16

def argument (ν : ℕ) : ℕ := C.code (2048 + ν) % 16

def source (x : ℕ) : ℕ := C.code (3072 + x) % 128

def diagOf (x : ℕ) : ℕ := C.code (3072 + x) / 128 % 8

def factor (x k : ℕ) : ℕ := C.code (3072 + x) / 1024 / 64 ^ k % 64

def partialSum (ν : ℕ) (Y : ℕ → Expr) : ℕ → Expr
  | 0 => .zero
  | e + 1 => let x := C.term ν e
    .add (partialSum ν Y e) (C.factor x 0) (C.factor x 1) (C.factor x 2) (C.factor x 3) (C.diagOf x) (Y (C.source x))

def sumExpr (ν : ℕ) (Y : ℕ → Expr) : Expr := C.partialSum ν Y (C.terms ν)

def expr (c : ℕ) : ℕ → ℕ → Expr
  | 0, u => .input u
  | l + 1, u => if u < 16 * (l + 1) then expr c l u else
    let μ := C.matrix (node c l u)
    let v := C.argument (node c l u)
    if μ < 16 ∧ v < C.sums c l ∧ C.divisor (node c l v) = divOf μ then .mul μ (C.sumExpr (node c l v) (expr c l)) else .bad

def output (c v : ℕ) : Expr := C.sumExpr (node c 5 v) (C.expr c 5)

end Code

structure Env (ι : Type) where
  base : ℕ → ℝ
  diag : ℕ → ι → ℝ
  view : ℕ → Matrix ι ι ℝ

variable {ι : Type} [Fintype ι]

noncomputable def Env.eval (E : Env ι) (g : ℕ → ι → ℝ) : Expr → ι → ℝ
  | .bad | .zero => 0
  | .input u => g u
  | .add r k₀ k₁ k₂ k₃ d x => E.eval g r + (E.base k₀ * E.base k₁ * E.base k₂ * E.base k₃) • (E.diag d * E.eval g x)
  | .mul μ x => E.view μ *ᵥ E.eval g x

theorem Env.eval_sum (E : Env ι) (s : Finset ℕ) (r : ℕ → ℝ) (g : ℕ → ℕ → ι → ℝ) (e : Expr) :
    E.eval (∑ a ∈ s, r a • g a) e = ∑ a ∈ s, r a • E.eval (g a) e := by
  induction e <;> simp [eval, *, mulVec_sum, mulVec_smul, sum_add_distrib, mul_sum, smul_sum, smul_comm (r _)]

/-- `x` is close to `X`, and `X` is not too large. -/
def Near (κ e : ℝ) (x X : ι → ℝ) : Prop := nrm (X - x) + κ * nrm X ≤ e

variable {κ e e' : ℝ} {x X y Y : ι → ℝ}

theorem Near.dist (h : Near κ e x X) (hκ : 0 ≤ κ) : nrm (X - x) ≤ e :=
  (le_add_of_nonneg_right (mul_nonneg hκ (nrm_nonneg X))).trans h

theorem Near.add (h : Near κ e x X) (h' : Near κ e' y Y) (hκ : 0 ≤ κ) : Near κ (e + e') (x + y) (X + Y) := by
  unfold Near at *
  --> h : nrm (X - x) + κ * nrm X ≤ e;  h' : nrm (Y - y) + κ * nrm Y ≤ e'
  --> ⊢ nrm (X + Y - (x + y)) + κ * nrm (X + Y) ≤ e + e'
  grw [add_sub_add_comm, nrm_add, nrm_add]
  --> ⊢ nrm (X - x) + nrm (Y - y) + κ * (nrm X + nrm Y) ≤ e + e'
  linarith

theorem Near.round (h : Near κ e x X) (h' : nrm (x - y) ≤ e') : Near κ (e' + e) y X := by
  unfold Near at *
  --> h : nrm (X - x) + κ * nrm X ≤ e  ⊢ nrm (X - y) + κ * nrm X ≤ e' + e
  grw [← sub_add_sub_cancel X x y, nrm_add]
  --> ⊢ nrm (X - x) + nrm (x - y) + κ * nrm X ≤ e' + e
  linarith

theorem Near.mul (h : Near κ e x X) (hκ : 0 ≤ κ) {c : ℝ} (hc : 0 ≤ c) (hy : ∀ i, |y i| ≤ c) :
    Near κ (c * e) (y * x) (y * X) := by
  unfold Near at *
  --> h : nrm (X - x) + κ * nrm X ≤ e  ⊢ nrm (y * X - y * x) + κ * nrm (y * X) ≤ c * e
  grw [← mul_sub, nrm_mul hc hy, nrm_mul hc hy, ← h]
  --> ⊢ c * nrm (X - x) + κ * (c * nrm X) ≤ c * (nrm (X - x) + κ * nrm X)
  linarith

theorem Near.mulVec (h : Near κ e x X) (hκ : 0 ≤ κ) {c : ℝ} {A : Matrix ι ι ℝ} (hA : nrm (flat A) ≤ c) :
    Near κ (c * e) (A *ᵥ x) (A *ᵥ X) := by
  have hc := (nrm_nonneg _).trans hA
  --> hc : 0 ≤ c
  have key (z) := (nrm_mulVec A z).trans (mul_le_mul_of_nonneg_right hA (nrm_nonneg z))
  --> key : ∀ (z : ι → ℝ), nrm (A *ᵥ z) ≤ c * nrm z
  unfold Near at *
  --> h : nrm (X - x) + κ * nrm X ≤ e  ⊢ nrm (A *ᵥ X - A *ᵥ x) + κ * nrm (A *ᵥ X) ≤ c * e
  grw [← mulVec_sub, key, key, ← h]
  --> ⊢ c * nrm (X - x) + κ * (c * nrm X) ≤ c * (nrm (X - x) + κ * nrm X)
  linarith

theorem Near.smul (h : Near κ e x X) (hκ : 0 ≤ κ) (hκ1 : κ ≤ 1) {a A : ℝ} (ha : |A - a| ≤ κ / 1024) :
    Near κ ((|a| + 1 / 512) * e) (a • x) (A • X) := by
  have hA : |A| ≤ |a| + 1 / 1024 := by linarith [abs_sub_abs_le_abs_sub A a]
  have := nrm_nonneg X
  --> this : 0 ≤ nrm X
  unfold Near at *
  --> h : nrm (X - x) + κ * nrm X ≤ e  ⊢ nrm (A • X - a • x) + κ * nrm (A • X) ≤ (|a| + 1 / 512) * e
  grw [show A • X - a • x = (A - a) • X + a • (X - x) by module, nrm_add, nrm_smul, nrm_smul, nrm_smul, ha, hA, ← h]
  --> ⊢ κ / 1024 * nrm X + |a| * nrm (X - x) + κ * ((|a| + 1 / 1024) * nrm X) ≤ (|a| + 1 / 512) * (nrm (X - x) + κ * nrm X)
  linarith [nrm_nonneg (X - x)]

end Ver
end

section -- Ver.Algebra
/-! The circuits of `Ver.Code` apply the matrices of `Mps.Defs`. -/

namespace Ver

open Matrix Fock

noncomputable section

/-- The layout of `verFrame`. -/
def at2 (F : ℕ → ℝ) (k : ℕ) : Bool → ℝ := two (F k) (F (k + 1))

def at4 (F : ℕ → ℝ) (k : ℕ) : Bool → Bool → ℝ := two (at2 F k) (at2 F (k + 2))

def opOf (F : ℕ → ℝ) : Op := ⟨two (two (at4 F 24) (at4 F 28)) (two (at4 F 32) (at4 F 36)),
  ⟨at2 F 8, at4 F 12, at2 F 10⟩, ⟨at2 F 16, at4 F 20, at2 F 18⟩, F 5⟩

def dOf (F : ℕ → ℝ) : Bool → ℝ := at2 F 6

variable {ι : Type} [Fintype ι] [DecidableEq ι]

/-- A scalar is kept at the index `o` of a vector. -/
structure Env.Is (E : Env ι) (o : ι) (ψ : Mps ι) (X : Bool → Matrix ι ι ℝ) (T : Mps.Tables ι) (F : ℕ → ℝ) (rest : ℝ) : Prop where
  s : ∀ i, ψ.s i ≠ 0
  base : (∀ i, E.base i = if i = 4 then rest else F i) ∧ F 0 = 1 ∧ F 1 = -1 ∧ F 2 = 2 ∧ F 3 = 24
  diag : E.diag 0 = 1 ∧ E.diag 1 = ψ.s ∧ E.diag 3 = Pi.single o 1
  B : E.view 0 = ψ.AL false ∧ E.view 1 = ψ.AL true
  BT : E.view 2 = diagonal (E.diag 5 * ψ.s) * (ψ.AL false)ᵀ ∧ E.view 3 = diagonal (E.diag 5 * ψ.s) * (ψ.AL true)ᵀ
  a : E.view 4 o = ψ.α
  b : (E.view 5).col o = ψ.b
  aT : (E.view 6).col o = E.diag 5 * ψ.s * ψ.α
  X : E.view 7 = X false * diagonal ψ.s⁻¹ ∧ E.view 8 = X true * diagonal ψ.s⁻¹
  T : E.view 9 = T.W ∧ E.view 10 = T.Γ ∧ E.view 11 = T.P false false ∧ E.view 12 = T.P false true ∧
    E.view 13 = T.P true false ∧ E.view 14 = T.P true true

def out (c v : ℕ) : Expr := (outputs c).getD v .zero

theorem output_eq : ∀ c < 6, ∀ v < 4, Code.output ⟨theCode⟩ c v = out c v ∧ (out c v).valid := by decide +kernel

namespace Env.Is

variable {E : Env ι} {o : ι} {ψ : Mps ι} {X : Bool → Matrix ι ι ℝ} {T : Mps.Tables ι} {F : ℕ → ℝ} {rest : ℝ}
  {g : ℕ → ι → ℝ}

theorem diagonal_mulVec (w z : ι → ℝ) : diagonal w *ᵥ z = w * z := funext (mulVec_diagonal w z)

theorem rules (h : E.Is o ψ X T F rest) : (∀ z, ψ.s⁻¹ * (ψ.s * z) = z) ∧ (∀ z, ψ.α ⬝ᵥ (ψ.s * z) = ψ.a ⬝ᵥ z) ∧
    (∀ z, (E.view 4 *ᵥ z) o = ψ.α ⬝ᵥ z) ∧ E.view 5 *ᵥ Pi.single o 1 = ψ.b ∧
    ∀ z : ι → ℝ, Pi.single o 1 * z = z o • Pi.single o 1 := by
  refine ⟨fun z => funext fun i => inv_mul_cancel_left₀ (h.s i) _, fun z => Finset.sum_congr rfl fun i _ => ?_,
    fun z => by rw [← h.a]; rfl, by rw [mulVec_single_one, h.b], fun z => funext fun i => ?_⟩
  --> z : ι → ℝ;  i : ι;  x✝ : i ∈ Finset.univ  ⊢ ψ.α i * (ψ.s * z) i = ψ.a i * z i
  · simp [Mps.α, ← mul_assoc, h.s i]
  --> z : ι → ℝ;  i : ι  ⊢ (Pi.single o 1 * z) i = (z o • Pi.single o 1) i
  · by_cases hi : i = o <;> simp [hi]

macro "expand_circuit " h:ident : tactic => `(tactic| (
  unfold out
  unfold_outputs
  simp only [Env.eval, Env.Is.base $h, Env.Is.diag $h, Env.Is.B $h, Env.Is.X $h, Env.Is.T $h, rules $h, Nat.reduceEqDiff,
    if_true, if_false, mul_one, one_mul, one_smul, zero_add, Fintype.sum_bool, opOf, dOf, at4, at2, two_false, two_true,
    Nat.reduceAdd, Mps.AL, Mps.AR, Mps.resP, Mps.resW, Mps.resΓ, Mps.lin, Mps.Tables.Λ, reduceCtorEq, ← mulVec_mulVec,
    diagonal_mulVec, add_mulVec, sub_mulVec, smul_mulVec, mulVec_add, mulVec_smul, mul_add, mul_sub, mul_smul_comm,
    vecMulVec_mulVec, op_smul_eq_smul, add_dotProduct, smul_dotProduct, dotProduct_add, dotProduct_smul,
    ← dotProduct_mulVec, smul_eq_mul, Pi.single_eq_same, Pi.add_apply, Pi.smul_apply, *]))

section

variable (h : E.Is o ψ X T F rest) {G : Mps.Ext ι → ℝ} (h0 : g 0 = fun j => G (some (false, j)))
  (h1 : g 1 = fun j => G (some (true, j))) (h2 : g 2 = G none • Pi.single o 1)

omit [DecidableEq ι] in
theorem ext_dotProduct (H G : Mps.Ext ι → ℝ) :
    H ⬝ᵥ G = G none * H none + ∑ y, (fun j => H (some (y, j))) ⬝ᵥ fun j => G (some (y, j)) := by
  simp only [dotProduct, Fintype.sum_option, Fintype.sum_prod_type, mul_comm]

include h h0 h1 h2

theorem residual_some (x : Bool) : E.eval g (out 0 x.toNat) = fun i => (ψ.residual (opOf F) X *ᵥ G) (some (x, i)) := by
  have key (M : Op) : (fun i => (ψ.residual M X *ᵥ G) (some (x, i))) =
      G none • (M.R.c x • ψ.b + (∑ u, (M.R.d u • (ψ.AL x * ψ.B u) + M.R.m x u • ψ.B u) - X x) *ᵥ ψ.β) +
      ∑ y, (∑ u, ∑ v, M.h x y u v • (ψ.AL u * ψ.B v) - X x * ψ.AR y + ψ.AL x * X y) *ᵥ fun j => G (some (y, j)) :=
    funext fun i => ext_dotProduct ..
  rw [key, show ψ.β = ψ.s⁻¹ * ψ.b from funext fun i => div_eq_inv_mul ..]
  --> ⊢ E.eval g (out 0 x.toNat) = G none • ((opOf F).R.c x • ψ.b + (∑ u, ((opOf F).R.d u • (ψ.AL x * ψ.B u) + (opOf F).R.m x u • ψ.B u) - X x) *ᵥ (ψ.s⁻¹ * ψ.b)) + ∑ y, (∑ u, ∑ v, (opOf F).h x y u v • (ψ.AL u * ψ.B v) - X x * ψ.AR y + ψ.AL x * X y) *ᵥ fun j => G (some (y, j))
  clear key
  cases x <;> simp only [Bool.toNat_false, Bool.toNat_true] <;> expand_circuit h <;> module

theorem residual_none : E.eval g (out 0 3) = (ψ.residual (opOf F) X *ᵥ G) none • Pi.single o 1 := by
  have key (M : Op) : (ψ.residual M X *ᵥ G) none =
      G none * (24 + ψ.α ⬝ᵥ (M.m • ψ.b + ∑ u, (M.L.d u + M.R.d u) • ψ.B u *ᵥ ψ.β)) + ∑ y, (M.L.c y • ψ.a +
      ψ.α ᵥ* (∑ u, (M.L.d u • (ψ.AL u * ψ.B y) + M.L.m y u • ψ.B u) + X y)) ⬝ᵥ fun j => G (some (y, j)) :=
    ext_dotProduct ..
  rw [key, show ψ.β = ψ.s⁻¹ * ψ.b from funext fun i => div_eq_inv_mul ..]
  --> ⊢ E.eval g (out 0 3) = (G none * (24 + ψ.α ⬝ᵥ ((opOf F).m • ψ.b + ∑ u, ((opOf F).L.d u + (opOf F).R.d u) • ψ.B u *ᵥ (ψ.s⁻¹ * ψ.b))) + ∑ y, ((opOf F).L.c y • ψ.a + ψ.α ᵥ* (∑ u, ((opOf F).L.d u • (ψ.AL u * ψ.B y) + (opOf F).L.m y u • ψ.B u) + X y)) ⬝ᵥ fun j => G (some (y, j))) • Pi.single o 1
  clear key
  expand_circuit h
  module

theorem residual_tall : E.eval g (out 0 2) = E.diag 5 * ψ.s * (ψ.tallᵀ * ψ.residual (opOf F) X) *ᵥ G := by
  rw [show out 0 2 = .add (.add (.add .zero 0 0 0 0 0 (.mul 2 (out 0 false.toNat))) 0 0 0 0 0 (.mul 3 (out 0 true.toNat)))
    0 0 0 0 0 (.mul 6 (out 0 3)) by decide +kernel]
  --> ⊢ E.eval g (((Expr.zero.add 0 0 0 0 0 (Expr.mul 2 (out 0 false.toNat))).add 0 0 0 0 0 (Expr.mul 3 (out 0 true.toNat))).add 0 0 0 0 0 (Expr.mul 6 (out 0 3))) = …
  simp only [Env.eval, h.residual_some h0 h1 h2, h.residual_none h0 h1 h2, h.base, h.diag, h.BT, mulVec_smul,
    mulVec_single_one, h.aT, ← mulVec_mulVec, diagonal_mulVec, Nat.reduceEqDiff, if_false]
  --> ⊢ 0 + (1 * 1 * 1 * 1) • (1 * (E.diag 5 * ψ.s * (ψ.AL false)ᵀ *ᵥ fun i => (ψ.residual (opOf F) X *ᵥ G) (some (false, i)))) + (1 * 1 * 1 * 1) • (1 * (E.diag 5 * ψ.s * (ψ.AL true)ᵀ *ᵥ fun i => (ψ.residual (opOf F) X *ᵥ G) (some (true, i)))) + (1 * 1 * 1 * 1) • (1 * (ψ.residual (opOf F) X *ᵥ G) none • (E.diag 5 * ψ.s * ψ.α)) = E.diag 5 * ψ.s * ψ.tallᵀ *ᵥ ψ.residual (opOf F) X *ᵥ G
  generalize ψ.residual (opOf F) X *ᵥ G = H
  --> H : Mps.Ext ι → ℝ
  --> ⊢ 0 + (1 * 1 * 1 * 1) • (1 * (E.diag 5 * ψ.s * (ψ.AL false)ᵀ *ᵥ fun i => H (some (false, i)))) + (1 * 1 * 1 * 1) • (1 * (E.diag 5 * ψ.s * (ψ.AL true)ᵀ *ᵥ fun i => H (some (true, i)))) + (1 * 1 * 1 * 1) • (1 * H none • (E.diag 5 * ψ.s * ψ.α)) = E.diag 5 * ψ.s * ψ.tallᵀ *ᵥ H
  rw [show ψ.tallᵀ *ᵥ H = H none • ψ.α + ∑ y, (ψ.AL y)ᵀ *ᵥ fun j => H (some (y, j)) from funext fun i => ext_dotProduct ..]
  --> ⊢ … = E.diag 5 * ψ.s * (H none • ψ.α + ∑ y, (ψ.AL y)ᵀ *ᵥ fun j => H (some (y, j)))
  simp only [Fintype.sum_bool, mul_add, mul_smul_comm, one_mul]
  --> ⊢ 0 + 1 • … + 1 • … + 1 • H none • (E.diag 5 * ψ.s * ψ.α) = H none • (E.diag 5 * ψ.s * ψ.α) + ((E.diag 5 * ψ.s * (ψ.AL true)ᵀ *ᵥ fun i => H (some (true, i))) + E.diag 5 * ψ.s * (ψ.AL false)ᵀ *ᵥ fun i => H (some (false, i)))
  module

end

theorem resP (h : E.Is o ψ X T F rest) (x : Bool) : E.eval g (out 2 x.toNat) = ∑ u, ψ.resP T x u *ᵥ g u.toNat := by
  cases x <;> simp only [Fintype.sum_bool, Bool.toNat_false, Bool.toNat_true] <;> expand_circuit h <;> module

theorem resW (h : E.Is o ψ X T F rest) :
    E.eval g (out 3 0) = (diagonal (E.diag 2) * ψ.resW (dOf F) T * diagonal (E.diag 2)) *ᵥ g 0 := by
  expand_circuit h
  module

theorem resΓ (h : E.Is o ψ X T F rest) :
    E.eval g (out 4 0) = (diagonal (E.diag 2) * ψ.resΓ (opOf F) (dOf F) T * diagonal (E.diag 2)) *ᵥ g 0 := by
  expand_circuit h
  module

/-- The part of `Mps.speed` that no circuit computes. -/
def _root_.Ver.traceSum (M : Op) (d : Bool → ℝ) (T : Mps.Tables ι) : ℝ :=
  ∑ x, ∑ y, ∑ u, ∑ v, d x * d y * M.h x y u v * trace (T.P x u * T.P v y)
    + d false * trace (T.Γ * T.P false false) + d true * trace (T.Γ * T.P true true) - trace (T.Γ * T.W)

theorem speed (h : E.Is o ψ X T F rest) (h0 : g 0 = Pi.single o 1) :
    E.eval g (out 5 0) o = rest + 25 - traceSum (opOf F) (dOf F) T - ψ.speed (opOf F) (dOf F) T := by
  have key (u v : ι → ℝ) (A) : trace (vecMulVec u v * A) = v ⬝ᵥ A *ᵥ u := by
    rw [vecMulVec_mul, trace_vecMulVec, dotProduct_comm, dotProduct_mulVec]
  simp only [Mps.speed, traceSum, Mps.lin, Fintype.sum_bool, Matrix.add_mul, Matrix.mul_add, Matrix.mul_sub, Matrix.smul_mul,
    Matrix.mul_smul, trace_add, trace_sub, trace_smul, trace_mul_comm T.Γ (vecMulVec _ _), key]
  clear key
  expand_circuit h
  ring

end Env.Is

end

end Ver
end

section -- Ver.Heap
/-! The stored matrices: their transposes, traces and norms. A plane is described by one number `x`. -/

namespace Ver

open Finset Matrix

noncomputable section

/-- `fast.CHUNK`. Nothing but the kernels depends on its value. -/
def chunk : ℕ := 28

def rowsOf (x : ℕ) : ℕ := x % 16384

def chunksOf (x : ℕ) : ℕ := x / 16384 % 512

def colsOf (x : ℕ) : ℕ := chunksOf x * chunk * 2

def expoOf (x : ℕ) : ℕ := x / 8388608 % 1024

def rowAt (x i : ℕ) : ℕ := x / 8589934592 + i * (chunksOf x * chunk)

theorem pow2_pos (e : ℕ) : 0 < pow2 e := div_pos (pow_pos two_pos _) (pow_pos two_pos _)

theorem rowAt_lt {x i k : ℕ} (hi : i < rowsOf x) (hk : k < chunksOf x * chunk) : rowAt x i + k < rowAt x (rowsOf x) := by
  unfold rowAt
  --> ⊢ x / 8589934592 + i * (chunksOf x * chunk) + k < x / 8589934592 + rowsOf x * (chunksOf x * chunk)
  linarith [Nat.mul_le_mul_right (chunksOf x * chunk) (show i + 1 ≤ _ from hi)]

structure Heap where
  word : ℕ → ℕ
  plane : ℕ → ℕ → ℕ
  (pad words : ℕ)

namespace Heap

variable (H : Heap)

def planes (μ : ℕ) : ℕ := H.plane μ 15

def store : Store := ⟨chunk, H.word, H.planes, fun μ p => rowsOf (H.plane μ p), fun μ p => chunksOf (H.plane μ p),
  fun μ p => H.plane μ p / 8589934592, fun μ p => expoOf (H.plane μ p)⟩

def digit (x i j : ℕ) : ℕ :=
  if i < rowsOf x ∧ j / 2 < chunksOf x * chunk then lane (H.word (rowAt x i + j / 2)) j else 33554432

def signed (x i j : ℕ) : ℝ := H.digit x i j - 33554432

def entry (μ i j : ℕ) : ℝ := ∑ p ∈ range (H.planes μ), pow2 (expoOf (H.plane μ p)) * H.signed (H.plane μ p) i j

theorem store_entry : H.store.entry = H.entry := rfl

def mat (N μ : ℕ) : Matrix (Fin N) (Fin N) ℝ := .of fun i j => H.entry μ i j

structure Fits (x : ℕ) : Prop where
  rows : rowsOf x ≤ H.pad
  cols : colsOf x ≤ H.pad
  last : rowAt x (rowsOf x) ≤ H.words

structure Ok : Prop where
  small : ∀ k < H.words, Store.Small (H.word k)
  zero : ∀ k < H.pad, H.word k = 144115188109410304
  fits : ∀ μ < 16, ∀ p < H.planes μ, H.Fits (H.plane μ p)

def unequal (x y : ℕ) : ℕ := ∑ i ∈ range (max (rowsOf x) (colsOf y)), ∑ j ∈ range (max (colsOf x) (rowsOf y)),
  if H.digit x i j = H.digit y j i then 0 else 1

def times (x y : ℕ) : ℕ := x * y + 2251799813685248 - 33554432 * (x + y)

def square (x : ℕ) : ℕ := x * x + 1125899906842624 - 67108864 * x

def overlap (x y : ℕ) : ℝ := ∑ k ∈ range ((min (colsOf x) (rowsOf y) + 127) / 128), ∑ i ∈ range (min (rowsOf x) (colsOf y)),
  (((∑ j ∈ range 128, times (H.digit x i (128 * k + j)) (H.digit y (128 * k + j) i) : ℕ) : ℝ) - 144115188075855872)

def trace (μ ν : ℕ) : ℝ := ∑ p ∈ range (H.planes μ), ∑ q ∈ range (H.planes ν),
  pow2 (expoOf (H.plane μ p)) * pow2 (expoOf (H.plane ν q)) * H.overlap (H.plane μ p) (H.plane ν q)

/-- The weight `w` goes with the rows if `k = 0`, and otherwise with the columns. -/
def planeNorm (n k : ℕ) (w : ℕ → ℝ) (x : ℕ) : ℝ := √(∑ i ∈ range n, w i ^ 2 *
  (∑ j ∈ range (if k = 0 then colsOf x else rowsOf x), square (if k = 0 then H.digit x i j else H.digit x j i) : ℕ))

def norm (n k : ℕ) (w : ℕ → ℝ) (μ : ℕ) : ℝ :=
  ∑ p ∈ range (H.planes μ), pow2 (expoOf (H.plane μ p)) * H.planeNorm n k w (H.plane μ p)

variable {H} {x y i j μ ν N : ℕ}

theorem Ok.store_fits (h : H.Ok) (hμ : μ < 16) : H.store.Fits H.pad μ :=
  ⟨fun p hp => (h.fits μ hμ p hp).rows, fun p hp => (h.fits μ hμ p hp).cols,
    fun p hp k hk => h.small k (lt_of_lt_of_le hk (h.fits μ hμ p hp).last)⟩

theorem signed_eq_zero (h : rowsOf x ≤ i ∨ colsOf x ≤ j) : H.signed x i j = 0 := by
  rw [signed, digit, if_neg (by unfold colsOf at h; /-> h : rowsOf x ≤ i ∨ chunksOf x * chunk * 2 ≤ j  ⊢ ¬(i < rowsOf x ∧ j / 2 < chunksOf x * chunk) -/ omega)]
  --> ⊢ ↑33554432 - 33554432 = 0
  norm_num

theorem Ok.digit_lt (h : H.Ok) (hx : H.Fits x) (i j : ℕ) : H.digit x i j < 67108864 := by
  unfold digit lane
  --> ⊢ (if i < rowsOf x ∧ j / 2 < chunksOf x * chunk then if j % 2 = 0 then H.word (rowAt x i + j / 2) % 4294967296 else H.word (rowAt x i + j / 2) / 4294967296 else 33554432) < 67108864
  split_ifs with hij
  --> hij : i < rowsOf x ∧ j / 2 < chunksOf x * chunk;  h✝ : j % 2 = 0
  --> ⊢ H.word (rowAt x i + j / 2) % 4294967296 < 67108864
  · exact (h.small _ ((rowAt_lt hij.1 hij.2).trans_le hx.last)).1
  --> hij : i < rowsOf x ∧ j / 2 < chunksOf x * chunk;  h✝ : ¬j % 2 = 0
  --> ⊢ H.word (rowAt x i + j / 2) / 4294967296 < 67108864
  · exact (h.small _ ((rowAt_lt hij.1 hij.2).trans_le hx.last)).2
  --> hij : ¬(i < rowsOf x ∧ j / 2 < chunksOf x * chunk)  ⊢ 33554432 < 67108864
  · norm_num

theorem entry_transpose (hp : H.planes μ = H.planes ν)
    (h : ∀ p < H.planes μ, expoOf (H.plane μ p) = expoOf (H.plane ν p) ∧ H.unequal (H.plane μ p) (H.plane ν p) = 0)
    (i j : ℕ) : H.entry ν j i = H.entry μ i j := by
  rw [entry, ← hp]
  --> ⊢ ∑ p ∈ range (H.planes μ), pow2 (expoOf (H.plane ν p)) * H.signed (H.plane ν p) j i = H.entry μ i j
  refine sum_congr rfl fun p hp => ?_
  --> p : ℕ;  hp : p ∈ range (H.planes μ)  ⊢ … = pow2 (expoOf (H.plane μ p)) * H.signed (H.plane μ p) i j
  obtain ⟨e, h⟩ := h p (mem_range.1 hp)
  --> e : expoOf (H.plane μ p) = expoOf (H.plane ν p);  h : H.unequal (H.plane μ p) (H.plane ν p) = 0
  rw [e]
  --> ⊢ … = pow2 (expoOf (H.plane ν p)) * H.signed (H.plane μ p) i j
  generalize H.plane μ p = x, H.plane ν p = y at h ⊢
  --> x y : ℕ;  h : H.unequal x y = 0
  --> ⊢ pow2 (expoOf y) * H.signed y j i = pow2 (expoOf y) * H.signed x i j
  by_cases hij : i < max (rowsOf x) (colsOf y) ∧ j < max (colsOf x) (rowsOf y)
  --> hij : i < max (rowsOf x) (colsOf y) ∧ j < max (colsOf x) (rowsOf y)
  · have := sum_eq_zero_iff.1 (sum_eq_zero_iff.1 h i (mem_range.2 hij.1)) j (mem_range.2 hij.2)
    --> this : (if H.digit x i j = H.digit y j i then 0 else 1) = 0
    rw [signed, signed, show H.digit x i j = H.digit y j i by simpa using this]
  --> hij : ¬(i < max (rowsOf x) (colsOf y) ∧ j < max (colsOf x) (rowsOf y))
  · rw [signed_eq_zero (by omega), signed_eq_zero (by omega)]

theorem cast_times (hx : x < 67108864) (hy : y < 67108864) :
    (times x y : ℝ) = (x - 33554432) * (y - 33554432) + 1125899906842624 := by
  rw [times, Nat.cast_sub (by nlinarith)]
  --> ⊢ ↑(x * y + 2251799813685248) - ↑(33554432 * (x + y)) = (↑x - 33554432) * (↑y - 33554432) + 1125899906842624
  push_cast
  --> ⊢ ↑x * ↑y + 2251799813685248 - 33554432 * (↑x + ↑y) = (↑x - 33554432) * (↑y - 33554432) + 1125899906842624
  ring

theorem cast_square (x : ℕ) : (square x : ℝ) = (x - 33554432) ^ 2 := by
  rw [square, Nat.cast_sub (by zify; /-> ⊢ 67108864 * ↑x ≤ ↑x * ↑x + 1125899906842624 -/ nlinarith [sq_nonneg ((x : ℤ) - 33554432)])]
  --> ⊢ ↑(x * x + 1125899906842624) - ↑(67108864 * x) = (↑x - 33554432) ^ 2
  push_cast
  --> ⊢ ↑x * ↑x + 1125899906842624 - 67108864 * ↑x = (↑x - 33554432) ^ 2
  ring

theorem Ok.overlap_eq (h : H.Ok) (hx : H.Fits x) (hy : H.Fits y) (hxN : rowsOf x ≤ N) (hyN : rowsOf y ≤ N) :
    H.overlap x y = ∑ i ∈ range N, ∑ j ∈ range N, H.signed x i j * H.signed y j i := by
  have zero {i j : ℕ} (h : min (rowsOf x) (colsOf y) ≤ i ∨ min (colsOf x) (rowsOf y) ≤ j) :
      H.signed x i j * H.signed y j i = 0 := mul_eq_zero.2 (.imp signed_eq_zero signed_eq_zero (by omega))
  rw [overlap, sum_comm, sum_range_of_le (min_le_of_left_le hxN) fun i hi _ => sum_eq_zero fun j _ => zero (.inl hi)]
  --> ⊢ ∑ y_1 ∈ range (min (rowsOf x) (colsOf y)), ∑ x_1 ∈ range ((min (colsOf x) (rowsOf y) + 127) / 128), (↑(∑ j ∈ range 128, times (H.digit x y_1 (128 * x_1 + j)) (H.digit y (128 * x_1 + j) y_1)) - 144115188075855872) = ∑ j ∈ range (min (rowsOf x) (colsOf y)), ∑ x_1 ∈ range N, H.signed x j x_1 * H.signed y x_1 j
  refine sum_congr rfl fun i _ => ?_
  --> i : ℕ;  x✝ : i ∈ range (min (rowsOf x) (colsOf y))
  --> ⊢ ∑ x_1 ∈ …, (↑(∑ j ∈ range 128, times (H.digit x i (128 * x_1 + j)) (H.digit y (128 * x_1 + j) i)) - 144115188075855872) = ∑ x_1 ∈ range N, H.signed x i x_1 * H.signed y x_1 i
  rw [sum_range_of_le (min_le_of_right_le hyN) fun j hj _ => zero (.inr hj),
    ← sum_range_of_le (m := min (colsOf x) (rowsOf y)) (n := 128 * ((min (colsOf x) (rowsOf y) + 127) / 128)) (by omega)
      fun j hj _ => zero (.inr hj), sum_range_mul]
  --> ⊢ … = ∑ k ∈ range ((min (colsOf x) (rowsOf y) + 127) / 128), ∑ j ∈ range 128, H.signed x i (128 * k + j) * H.signed y (128 * k + j) i
  refine sum_congr rfl fun k _ => ?_
  --> k : ℕ;  x✝ : k ∈ range ((min (colsOf x) (rowsOf y) + 127) / 128)
  --> ⊢ ↑(∑ j ∈ range 128, times (H.digit x i (128 * k + j)) (H.digit y (128 * k + j) i)) - 144115188075855872 = …
  simp only [Nat.cast_sum, cast_times (h.digit_lt hx ..) (h.digit_lt hy ..), sum_add_distrib, signed]
  --> ⊢ ∑ x_1 ∈ range 128, (↑(H.digit x i (128 * k + x_1)) - 33554432) * (↑(H.digit y (128 * k + x_1) i) - 33554432) + ∑ x ∈ range 128, 1125899906842624 - 144115188075855872 = ∑ j ∈ range 128, (↑(H.digit x i (128 * k + j)) - 33554432) * (↑(H.digit y (128 * k + j) i) - 33554432)
  norm_num

theorem Ok.trace_eq (h : H.Ok) (hμ : μ < 16) (hν : ν < 16) (hμN : ∀ p < H.planes μ, rowsOf (H.plane μ p) ≤ N)
    (hνN : ∀ p < H.planes ν, rowsOf (H.plane ν p) ≤ N) : H.trace μ ν = (H.mat N μ * H.mat N ν).trace := by
  simp only [Matrix.trace, diag_apply, mul_apply, mat, of_apply, entry, sum_mul_sum, trace, sum_comm (s := univ) (t := range _)]
  --> ⊢ ∑ p ∈ range (H.planes μ), ∑ q ∈ range (H.planes ν), pow2 (expoOf (H.plane μ p)) * pow2 (expoOf (H.plane ν q)) * H.overlap (H.plane μ p) (H.plane ν q) = ∑ x ∈ range (H.planes μ), ∑ y ∈ range (H.planes ν), ∑ x_1, ∑ x_2, pow2 (expoOf (H.plane μ x)) * H.signed (H.plane μ x) ↑x_1 ↑x_2 * (pow2 (expoOf (H.plane ν y)) * H.signed (H.plane ν y) ↑x_2 ↑x_1)
  refine sum_congr rfl fun p hp => sum_congr rfl fun q hq => ?_
  --> p : ℕ;  hp : p ∈ range (H.planes μ);  q : ℕ;  hq : q ∈ range (H.planes ν)
  --> ⊢ … = ∑ x, ∑ x_1, pow2 (expoOf (H.plane μ p)) * H.signed (H.plane μ p) ↑x ↑x_1 * (pow2 (expoOf (H.plane ν q)) * H.signed (H.plane ν q) ↑x_1 ↑x)
  rw [mem_range] at hp hq
  --> hp : p < H.planes μ;  hq : q < H.planes ν
  simp only [h.overlap_eq (h.fits μ hμ p hp) (h.fits ν hν q hq) (hμN p hp) (hνN q hq), sum_range, mul_sum]
  --> ⊢ ∑ x, ∑ i, … * (H.signed (H.plane μ p) ↑x ↑i * H.signed (H.plane ν q) ↑i ↑x) = …
  exact sum_congr rfl fun _ _ => sum_congr rfl fun _ _ => by ring

theorem le_planeNorm {n : ℕ} (hN : N ≤ n) (k : ℕ) (w : ℕ → ℝ) (x : ℕ) :
    nrm (fun e : Fin N × Fin N => w (if k = 0 then e.1 else e.2) * H.signed x e.1 e.2) ≤ H.planeNorm n k w x := by
  refine Real.sqrt_le_sqrt (le_trans ?_ (sum_le_sum_of_subset_of_nonneg (range_mono hN) fun _ _ _ => by positivity))
  --> ⊢ ∑ i, (fun e => …) i ^ 2 ≤ ∑ i ∈ range N, w i ^ 2 * ↑(∑ j ∈ range (if k = 0 then colsOf x else rowsOf x), square (if k = 0 then H.digit x i j else H.digit x j i))
  rw [sum_range]
  --> ⊢ … ≤ ∑ i, w ↑i ^ 2 * ↑(∑ j ∈ …, square (if k = 0 then H.digit x (↑i) j else H.digit x j ↑i))
  split_ifs
  --> h✝ : k = 0
  --> ⊢ ∑ x_1, (fun e => w ↑e.1 * H.signed x ↑e.1 ↑e.2) x_1 ^ 2 ≤ ∑ x_1, w ↑x_1 ^ 2 * ↑(∑ x_2 ∈ range (colsOf x), square (H.digit x (↑x_1) x_2))
  on_goal 1 => rw [Fintype.sum_prod_type]
  on_goal 2 => rw [Fintype.sum_prod_type_right]
  --> ⊢ ∑ x_1, ∑ y, … (x_1, y) ^ 2 ≤ …
  all_goals
    simp only [mul_pow, ← mul_sum, Nat.cast_sum, cast_square]
    refine sum_le_sum fun i _ => mul_le_mul_of_nonneg_left (le_trans ?_ (sum_range_le N (fun _ => sq_nonneg _)
      fun j hj => sq_eq_zero_iff.2 (signed_eq_zero (by omega)))) (sq_nonneg _)
    rw [sum_range]
    rfl

theorem le_norm {n : ℕ} (hN : N ≤ n) (k : ℕ) (w : ℕ → ℝ) (μ : ℕ) :
    nrm (fun e : Fin N × Fin N => w (if k = 0 then e.1 else e.2) * H.entry μ e.1 e.2) ≤ H.norm n k w μ := by
  refine le_trans (le_of_eq ?_) ((nrm_sum _ fun p => pow2 (expoOf (H.plane μ p)) •
    fun e : Fin N × Fin N => w (if k = 0 then e.1 else e.2) * H.signed (H.plane μ p) e.1 e.2).trans (sum_le_sum fun p _ => ?_))
  --> ⊢ … = nrm (∑ p ∈ range (H.planes μ), pow2 (expoOf (H.plane μ p)) • fun e => w (if k = 0 then ↑e.1 else ↑e.2) * H.signed (H.plane μ p) ↑e.1 ↑e.2)
  · congr 1
    --> ⊢ (fun e => …) = ∑ p ∈ range (H.planes μ), …
    ext e
    --> e : Fin N × Fin N  ⊢ … = (∑ p ∈ range (H.planes μ), …) e
    simp only [entry, mul_sum, Finset.sum_apply, Pi.smul_apply, smul_eq_mul, mul_left_comm]
  --> p : ℕ;  x✝ : p ∈ range (H.planes μ)
  --> ⊢ nrm (pow2 (expoOf (H.plane μ p)) • fun e => w (if k = 0 then ↑e.1 else ↑e.2) * H.signed (H.plane μ p) ↑e.1 ↑e.2) ≤ pow2 (expoOf (H.plane μ p)) * H.planeNorm n k w (H.plane μ p)
  · rw [nrm_smul, abs_of_pos (pow2_pos _)]
    --> ⊢ (pow2 (expoOf (H.plane μ p)) * nrm …) ≤ …
    exact mul_le_mul_of_nonneg_left (le_planeNorm hN ..) (pow2_pos _).le

end Heap

end

end Ver
end

section -- Ver.Product
/-! The exact product of a stored matrix and a block of vectors, by Winograd's trick. The vectors' words `vec` have their
halves exchanged. The unwanted terms are removed by also multiplying by a zero row and a zero vector. -/

namespace Ver

open Finset

noncomputable section

def wino (a b : ℕ) : ℕ := (a + b) % 4294967296 * ((a + b) / 4294967296)

theorem wino_eq {a b : ℕ} (ha : a % 4294967296 < 67108864) (hb : b % 4294967296 < 67108864) :
    wino a b = (a % 4294967296 + b % 4294967296) * (a / 4294967296 + b / 4294967296) :=
  congrArg₂ (· * ·) (by omega) (by omega)

theorem wino_sub {a b z : ℕ} (hz : z = 144115188109410304) (ha : a % 4294967296 < 67108864)
    (hb : b % 4294967296 < 67108864) (k : ℕ) : (wino a b - wino z b - (wino a z - wino z z) : ℝ) =
      ∑ j ∈ range 2, (lane a (2 * k + j) - 33554432 : ℝ) * (lane b (2 * k + j + 1) - 33554432) := by
  have h0 : z % 4294967296 = 33554432 := by omega
  have h1 : z / 4294967296 = 33554432 := by omega
  have h2 : z % 4294967296 < 67108864 := by omega
  rw [wino_eq ha hb, wino_eq h2 hb, wino_eq ha h2, wino_eq h2 h2, h0, h1, sum_range_succ, sum_range_one]
  --> ⊢ ↑((a % 4294967296 + b % 4294967296) * (a / 4294967296 + b / 4294967296)) - ↑((33554432 + b % 4294967296) * (33554432 + b / 4294967296)) - (↑((a % 4294967296 + 33554432) * (a / 4294967296 + 33554432)) - ↑((33554432 + 33554432) * (33554432 + 33554432))) = (↑(lane a (2 * k + 0)) - 33554432) * (↑(lane b (2 * k + 0 + 1)) - 33554432) + (↑(lane a (2 * k + 1)) - 33554432) * (↑(lane b (2 * k + 1 + 1)) - 33554432)
  unfold lane
  --> ⊢ … = (↑(if (2 * k + 0) % 2 = 0 then a % 4294967296 else a / 4294967296) - 33554432) * (↑(if (2 * k + 0 + 1) % 2 = 0 then b % 4294967296 else b / 4294967296) - 33554432) + (↑(if (2 * k + 1) % 2 = 0 then a % 4294967296 else a / 4294967296) - 33554432) * (↑(if (2 * k + 1 + 1) % 2 = 0 then b % 4294967296 else b / 4294967296) - 33554432)
  rw [if_pos (by omega), if_neg (by omega), if_neg (by omega), if_pos (by omega)]
  --> ⊢ … = (↑(a % 4294967296) - 33554432) * (↑(b / 4294967296) - 33554432) + (↑(a / 4294967296) - 33554432) * (↑(b % 4294967296) - 33554432)
  push_cast
  --> ⊢ (↑(a % 4294967296) + ↑(b % 4294967296)) * (↑(a / 4294967296) + ↑(b / 4294967296)) - (33554432 + ↑(b % 4294967296)) * (33554432 + ↑(b / 4294967296)) - ((↑(a % 4294967296) + 33554432) * (↑(a / 4294967296) + 33554432) - 4503599627370496) = …
  ring

def address (y t : ℕ) : ℕ := if t < rowsOf y then rowAt y t else 0

def vecPlane (vec : ℕ → ℕ) (y t j : ℕ) : ℝ := if t < rowsOf y ∧ j / 2 < chunksOf y * chunk then
  pow2 (expoOf y) * ((lane (vec (rowAt y t + j / 2)) (j + 1) : ℝ) - 33554432) else 0

def planeDot (dot : ℕ → ℕ → ℕ → ℕ) (x a t y : ℕ) : ℝ := pow2 (expoOf y) * dot a (address y t) (min (chunksOf x) (chunksOf y))

namespace Heap

variable (H : Heap) (vec : ℕ → ℕ) (dot : ℕ → ℕ → ℕ → ℕ)

structure Kernel : Prop where
  small : ∀ a, vec a % 4294967296 < 67108864
  zero : ∀ a < H.pad, vec a = 144115188109410304
  dot : ∀ p q n, dot p q n = ∑ k ∈ range (n * chunk), wino (H.word (p + k)) (vec (q + k))

def vector (ν t j : ℕ) : ℝ := ∑ q ∈ range (H.planes ν), vecPlane vec (H.plane ν q) t j

def inner (ν x a t : ℕ) : ℝ := ∑ q ∈ range (H.planes ν), planeDot dot x a t (H.plane ν q)

def raw (μ ν i t : ℕ) : ℝ := ∑ p ∈ range (H.planes μ), if i < rowsOf (H.plane μ p) then
  pow2 (expoOf (H.plane μ p)) * (H.inner dot ν (H.plane μ p) (rowAt (H.plane μ p) i) t - H.inner dot ν (H.plane μ p) 0 t) else 0

variable {H vec dot} {x y i k μ ν : ℕ}

theorem Kernel.planeDot_sub (K : H.Kernel vec dot) (h : H.Ok) (hx : H.Fits x) (hi : i < rowsOf x) (hk : rowsOf y ≤ k) (t : ℕ) :
    planeDot dot x (rowAt x i) t y - planeDot dot x 0 t y - (planeDot dot x (rowAt x i) k y - planeDot dot x 0 k y) =
      ∑ j ∈ range H.pad, H.signed x i j * vecPlane vec y t j := by
  simp only [planeDot, address, if_neg hk.not_gt]
  --> ⊢ pow2 (expoOf y) * ↑(dot (rowAt x i) (if t < rowsOf y then rowAt y t else 0) (min (chunksOf x) (chunksOf y))) - pow2 (expoOf y) * ↑(dot 0 (if t < rowsOf y then rowAt y t else 0) (min (chunksOf x) (chunksOf y))) - (pow2 (expoOf y) * ↑(dot (rowAt x i) 0 (min (chunksOf x) (chunksOf y))) - pow2 (expoOf y) * ↑(dot 0 0 (min (chunksOf x) (chunksOf y)))) = …
  by_cases ht : t < rowsOf y
  swap
  --> ht : ¬t < rowsOf y
  · simp [vecPlane, ht]
  --> ht : t < rowsOf y
  have hc := hx.cols
  --> hc : colsOf x ≤ H.pad
  simp only [if_pos ht, ← mul_sub, K.dot, Nat.cast_sum, ← sum_sub_distrib, zero_add, min_mul]
  --> ⊢ pow2 (expoOf y) * ∑ x_1 ∈ range (min (chunksOf x * chunk) (chunksOf y * chunk)), (↑(wino (H.word (rowAt x i + x_1)) (vec (rowAt y t + x_1))) - ↑(wino (H.word x_1) (vec (rowAt y t + x_1))) - (↑(wino (H.word (rowAt x i + x_1)) (vec x_1)) - ↑(wino (H.word x_1) (vec x_1)))) = …
  unfold colsOf at hc
  --> hc : chunksOf x * chunk * 2 ≤ H.pad
  rw [sum_range_of_le (f := fun j => H.signed x i j * vecPlane vec y t j) (n := H.pad)
    (m := 2 * min (chunksOf x * chunk) (chunksOf y * chunk)) (by omega)
    fun j hj _ => mul_eq_zero.2 (.imp signed_eq_zero (if_neg ·) (by unfold colsOf; omega)), sum_range_mul, mul_sum]
  --> ⊢ ∑ i_1 ∈ …, pow2 (expoOf y) * (↑(wino (H.word (rowAt x i + i_1)) (vec (rowAt y t + i_1))) - ↑(wino (H.word i_1) (vec (rowAt y t + i_1))) - (↑(wino (H.word (rowAt x i + i_1)) (vec i_1)) - ↑(wino (H.word i_1) (vec i_1)))) = ∑ k ∈ range (min (chunksOf x * chunk) (chunksOf y * chunk)), ∑ j ∈ range 2, H.signed x i (2 * k + j) * vecPlane vec y t (2 * k + j)
  refine sum_congr rfl fun a ha => ?_
  --> a : ℕ;  ha : a ∈ range (min (chunksOf x * chunk) (chunksOf y * chunk))
  --> ⊢ pow2 (expoOf y) * (↑(wino (H.word (rowAt x i + a)) (vec (rowAt y t + a))) - ↑(wino (H.word a) (vec (rowAt y t + a))) - (↑(wino (H.word (rowAt x i + a)) (vec a)) - ↑(wino (H.word a) (vec a)))) = ∑ j ∈ range 2, H.signed x i (2 * a + j) * vecPlane vec y t (2 * a + j)
  rw [mem_range] at ha
  --> ha : a < min (chunksOf x * chunk) (chunksOf y * chunk)
  rw [K.zero a (by omega), h.zero a (by omega),
    wino_sub rfl (h.small _ ((rowAt_lt hi (by omega)).trans_le hx.last)).1 (K.small _) a, mul_sum]
  --> ⊢ ∑ i_1 ∈ range 2, pow2 (expoOf y) * ((↑(lane (H.word (rowAt x i + a)) (2 * a + i_1)) - 33554432) * (↑(lane (vec (rowAt y t + a)) (2 * a + i_1 + 1)) - 33554432)) = …
  refine sum_congr rfl fun j hj => ?_
  --> j : ℕ;  hj : j ∈ range 2
  --> ⊢ pow2 (expoOf y) * ((↑(lane (H.word (rowAt x i + a)) (2 * a + j)) - 33554432) * (↑(lane (vec (rowAt y t + a)) (2 * a + j + 1)) - 33554432)) = …
  rw [mem_range] at hj
  --> hj : j < 2
  rw [signed, digit, vecPlane, if_pos (by omega), if_pos (by omega), show (2 * a + j) / 2 = a by omega, mul_left_comm]

theorem Kernel.raw_sub (K : H.Kernel vec dot) (h : H.Ok) (hμ : μ < 16) (hν : ∀ q < H.planes ν, rowsOf (H.plane ν q) ≤ k)
    (i t : ℕ) : H.raw dot μ ν i t - H.raw dot μ ν i k = ∑ j ∈ range H.pad, H.entry μ i j * H.vector vec ν t j := by
  simp only [raw, ← sum_sub_distrib, entry, sum_mul]
  rw [sum_comm]
  refine sum_congr rfl fun p hp => ?_
  --> p : ℕ;  hp : p ∈ range (H.planes μ)  ⊢ (long)
  split_ifs with hi
  --> hi : i < rowsOf (H.plane μ p)
  --> ⊢ pow2 (expoOf (H.plane μ p)) * (H.inner dot ν (H.plane μ p) (rowAt (H.plane μ p) i) t - H.inner dot ν (H.plane μ p) 0 t) - pow2 (expoOf (H.plane μ p)) * (H.inner dot ν (H.plane μ p) (rowAt (H.plane μ p) i) k - H.inner dot ν (H.plane μ p) 0 k) = ∑ x ∈ range H.pad, pow2 (expoOf (H.plane μ p)) * H.signed (H.plane μ p) i x * H.vector vec ν t x
  · simp only [mul_assoc, ← mul_sum, ← mul_sub]
    --> ⊢ pow2 (expoOf (H.plane μ p)) * (… - H.inner dot ν (H.plane μ p) 0 t - …) = pow2 (expoOf (H.plane μ p)) * ∑ i_1 ∈ range H.pad, H.signed (H.plane μ p) i i_1 * H.vector vec ν t i_1
    congr 1
    --> ⊢ H.inner dot ν (H.plane μ p) (rowAt (H.plane μ p) i) t - H.inner dot ν (H.plane μ p) 0 t - (H.inner dot ν (H.plane μ p) (rowAt (H.plane μ p) i) k - H.inner dot ν (H.plane μ p) 0 k) = ∑ i_1 ∈ range H.pad, H.signed (H.plane μ p) i i_1 * H.vector vec ν t i_1
    simp only [inner, ← sum_sub_distrib, vector, mul_sum]
    --> ⊢ ∑ x ∈ range (H.planes ν), (planeDot dot (H.plane μ p) (rowAt (H.plane μ p) i) t (H.plane ν x) - planeDot dot (H.plane μ p) 0 t (H.plane ν x) - (planeDot dot (H.plane μ p) (rowAt (H.plane μ p) i) k (H.plane ν x) - planeDot dot (H.plane μ p) 0 k (H.plane ν x))) = ∑ i_1 ∈ range H.pad, ∑ i_2 ∈ range (H.planes ν), H.signed (H.plane μ p) i i_1 * vecPlane vec (H.plane ν i_2) t i_1
    rw [sum_comm]
    --> ⊢ … = ∑ y ∈ range (H.planes ν), ∑ x ∈ range H.pad, H.signed (H.plane μ p) i x * vecPlane vec (H.plane ν y) t x
    exact sum_congr rfl fun q hq => K.planeDot_sub h (h.fits μ hμ p (mem_range.1 hp)) hi (hν q (mem_range.1 hq)) t
  --> hi : ¬i < rowsOf (H.plane μ p)
  --> ⊢ 0 - 0 = ∑ x ∈ range H.pad, pow2 (expoOf (H.plane μ p)) * H.signed (H.plane μ p) i x * H.vector vec ν t x
  · simp [signed_eq_zero (.inl (not_lt.1 hi))]

end Heap

end

end Ver
end

section -- Ver.Test
/-! One run of `verTest` bounds the Frobenius norm of a circuit. -/

namespace Ver

open Finset Matrix Probe

noncomputable section

def kappa : ℝ := pow2 292

theorem kappa_nonneg : 0 ≤ kappa := (pow2_pos _).le

theorem kappa_le : kappa ≤ 1 := (div_le_one (pow_pos two_pos _)).2 (pow_le_pow_right₀ one_le_two (by norm_num))

def ins (c N : ℕ) : ℕ := if c < 2 then 2 * N + 1 else if c < 3 then 2 * N else if c < 5 then N else 1

def outs (c N : ℕ) : ℕ := if c < 2 then 3 * N + 1 else ins c N

structure Setup extends Heap, Code where
  (n m root : ℕ)
  (base near step diagMax norms : ℕ → ℝ)
  diag : ℕ → ℕ → ℝ
  (probes coins : ℕ → ℕ)
  (x y ρ bound : ℕ → ℝ)
  err : ℕ → ℕ → ℕ → ℝ

/-- Indexed by node, probe and position. -/
abbrev Values := ℕ → ℕ → ℕ → ℝ

namespace Setup

variable (S : Setup) (d : Chance.Draw) (c N : ℕ)

def env : Env (Fin N) := ⟨S.base, fun d j => S.diag d j,
  fun μ => .of fun i j => S.diag (liftOf μ) i * S.entry μ i j / S.diag (divOf μ) j⟩

def const (x : ℕ) : ℝ := S.base (S.factor x 0) * S.base (S.factor x 1) * S.base (S.factor x 2) * S.base (S.factor x 3)

def errStep (k u : ℕ) : ℝ := if k = 0 then kappa * ((30 * S.coins c + 1) * S.root)
  else if k % 2 = 1 then ∑ e ∈ range (S.terms (node c (k / 2) u)), S.diagMax (S.diagOf (S.term (node c (k / 2) u) e)) *
    (|S.near (S.term (node c (k / 2) u) e)| + 1 / 512) * S.err c (k - 1) (S.source (S.term (node c (k / 2) u) e))
  else if u < 8 * k then S.err c (k - 2) u
  else S.norms (S.matrix (node c (k / 2 - 1) u)) * (S.step (node c (k / 2 - 1) (S.argument (node c (k / 2 - 1) u))) * S.root
    + S.err c (k - 1) (S.argument (node c (k / 2 - 1) u)))

/-- What a run of circuit `c` at size `N` relies on. -/
structure Ready : Prop where
  heap : S.Ok
  pad : N ≤ S.pad
  root : N ≤ S.root * S.root
  diag : ∀ d < 8, ∀ j < N, |S.diag d j| ≤ S.diagMax d
  diag_ne : ∀ μ, ∀ j < N, S.diag (divOf μ) j ≠ 0
  near : ∀ x < 512, |S.const x - S.near x| ≤ kappa / 1024
  norms : ∀ μ, nrm (flat ((S.env N).view μ)) ≤ S.norms μ
  rows : ∀ l < 5, ∀ v, ∀ q < S.planes (16 + node c l v), rowsOf (S.plane (16 + node c l v) q) ≤ S.probes c
  err : ∀ k u, S.err c k u = S.errStep c k u
  valid : ∀ v < 4, (S.output c v).valid

def coin (x : ℕ) : ℝ := if S.coins c = 0 then 1 else probe d (S.coins c) x

def input : Values := fun u t j => if u * N + j < ins c N then S.coin d c (t * ins c N + (u * N + j)) else 0

def total (l : ℕ) (y : Values) : Values := fun v t j => ∑ e ∈ range (S.terms (node c l v)),
  S.near (S.term (node c l v) e) * (S.diag (S.diagOf (S.term (node c l v) e)) j * y (S.source (S.term (node c l v) e)) t j)

def product (l : ℕ) (dot : ℕ → ℕ → ℕ → ℕ) (u i t j : ℕ) : ℝ :=
  S.raw dot (S.matrix (node c l u)) (16 + node c l (S.argument (node c l u))) (8 * i + j) t

def next (l : ℕ) (raw : ℕ → ℕ → ℕ → ℕ → ℝ) (y : Values) : Values := fun u t j => if u < 16 * (l + 1) then y u t j else
  S.diag (liftOf (S.matrix (node c l u))) j * (raw (u % 16) (j / 8) t (j % 8) - raw (u % 16) (j / 8) (S.probes c) (j % 8))

def far (ν j : ℕ) (z x : ℝ) : ℕ := if j < N ∧ |z - S.diag (S.divisor ν) j * x| ≤ S.step ν ∨ N ≤ j ∧ x = 0 then 0 else 1

variable (z : ℕ → Values) (vec : ℕ → ℕ → ℕ)

def farSum (l v t : ℕ) : ℕ :=
  ∑ j ∈ range S.pad, S.far N (node c l v) j (z l v t (min j (N - 1))) (S.vector (vec l) (16 + node c l v) t j)

def bad : ℕ := ∑ x ∈ range (80 * S.probes c),
  if x % 16 < S.sums c (x / 16 % 5) then S.farSum c N z vec (x / 16 % 5) (x % 16) (x / 80) else 0

inductive Layers : ℕ → Values → Prop
  | zero {y} : y = S.input d c N → Layers 0 y
  | succ {l y} (y' dot) : Layers l y → z l = S.total c l y → y' = S.next c l (S.product c l dot) y →
    S.Kernel (vec l) dot → Layers (l + 1) y'

def error : ℝ := √(S.probes c) * (S.err c 11 0 + S.err c 11 1 + S.err c 11 2 + S.err c 11 3)

def statOf (z : Values) : ℝ := stat (S.probes c) (outs c N) (fun t i => z (i / N) t (i % N)) (S.error c) (S.ρ c)

def result (bad : ℕ) (r : ℝ) : ℝ := if bad ≠ 0 then S.bound c + 1 else if S.coins c = 0 then r else
  r / √(sharp (S.probes c) (S.coins c) (S.x c) (S.y c) (S.ρ c))

def Run (r : ℝ) : Prop :=
  ∃ z vec y, S.Layers d c N z vec 5 y ∧ r = S.result c (S.bad c N z vec) (S.statOf c N (S.total c 5 y))

def exact (t : ℕ) : Expr → Fin N → ℝ := (S.env N).eval fun u j => S.input d c N u t j

def Good (t : ℕ) (e : ℝ) (x : ℕ → ℝ) (X : Expr) : Prop := X.valid → Near kappa e (fun j : Fin N => x j) (S.exact d c N t X)

/-- The circuit as a linear map. -/
def apply [NeZero N] (g : ℕ → ℝ) (i : ℕ) : ℝ := (S.env N).eval (fun u j => g (u * N + j)) (S.output c (i / N)) (Fin.ofNat N i)

def matrixOf [NeZero N] (i j : ℕ) : ℝ := S.apply c N (Pi.single j 1) i

variable {S d c N z vec} [NeZero N] {l v t : ℕ} {y : Values}

omit [NeZero N] in
theorem abs_input_le (u t j : ℕ) : |S.input d c N u t j| ≤ 30 * S.coins c + 1 := by
  have h (x) : (Probe.coins d (S.coins c) x : ℝ) ≤ 60 * S.coins c := mod_cast coins_le ..
  have := (S.coins c).cast_nonneg (α := ℝ)
  --> this : 0 ≤ ↑(S.coins c)
  unfold input coin probe
  --> ⊢ |if u * N + j < ins c N then if S.coins c = 0 then 1 else ↑(Probe.coins d (S.coins c) (t * ins c N + (u * N + j))) - 30 * ↑(S.coins c) else 0| ≤ 30 * ↑(S.coins c) + 1
  generalize t * _ + _ = x
  --> x : ℕ
  --> ⊢ |if u * N + j < ins c N then if S.coins c = 0 then 1 else ↑(Probe.coins d (S.coins c) x) - 30 * ↑(S.coins c) else 0| ≤ 30 * ↑(S.coins c) + 1
  split_ifs <;> refine abs_le.2 ⟨?_, ?_⟩ <;> linarith [h x, (Probe.coins d (S.coins c) x).cast_nonneg (α := ℝ)]

theorem Ready.total (R : S.Ready c N) (h : ∀ u, S.Good d c N t (S.err c (2 * l) u) (y u t) (S.expr c l u)) (v : ℕ) :
    S.Good d c N t (S.err c (2 * l + 1) v) (S.total c l y v t) (S.sumExpr (node c l v) (S.expr c l)) := by
  rw [R.err, errStep, if_neg (by omega), if_pos (by omega), show (2 * l + 1) / 2 = l by omega, Nat.add_sub_cancel]
  --> ⊢ S.Good d c N t (∑ e ∈ range (S.terms (node c l v)), S.diagMax (S.diagOf (S.term (node c l v) e)) * (|S.near (S.term (node c l v) e)| + 1 / 512) * S.err c (2 * l) (S.source (S.term (node c l v) e))) (S.total c l y v t) …
  unfold Setup.total Code.sumExpr
  --> ⊢ S.Good d c N t … (fun j => ∑ e ∈ range (S.terms (node c l v)), S.near (S.term (node c l v) e) * (S.diag (S.diagOf (S.term (node c l v) e)) j * y (S.source (S.term (node c l v) e)) t j)) (S.partialSum (node c l v) (S.expr c l) (S.terms (node c l v)))
  generalize node c l v = ν
  --> ν : ℕ
  --> ⊢ S.Good d c N t (∑ e ∈ range (S.terms ν), S.diagMax (S.diagOf (S.term ν e)) * (|S.near (S.term ν e)| + 1 / 512) * S.err c (2 * l) (S.source (S.term ν e))) (fun j => ∑ e ∈ range (S.terms ν), S.near (S.term ν e) * (S.diag (S.diagOf (S.term ν e)) j * y (S.source (S.term ν e)) t j)) (S.partialSum ν (S.expr c l) (S.terms ν))
  induction S.terms ν with
  --> ⊢ S.Good d c N t (∑ e ∈ range 0, …) (fun j => ∑ e ∈ range 0, …) (S.partialSum ν (S.expr c l) 0)
  | zero => exact fun _ => by simp [Near, exact, Code.partialSum, Env.eval, ← Pi.zero_def]
  | succ e ih =>
    --> e : ℕ
    --> ih : S.Good d c N t (∑ e ∈ range e, S.diagMax (S.diagOf (S.term ν e)) * (|S.near (S.term ν e)| + 1 / 512) * S.err c (2 * l) (S.source (S.term ν e))) (fun j => ∑ e ∈ range e, S.near (S.term ν e) * (S.diag (S.diagOf (S.term ν e)) j * y (S.source (S.term ν e)) t j)) (S.partialSum ν (S.expr c l) e)
    --> ⊢ S.Good d c N t (∑ e ∈ range (e + 1), …) (fun j => ∑ e ∈ range (e + 1), …) (S.partialSum ν (S.expr c l) (e + 1))
    intro hv
    --> hv : (S.partialSum ν (S.expr c l) (e + 1)).valid = true
    --> ⊢ Near kappa … (fun j => … ↑j) (S.exact d c N t …)
    obtain ⟨h1, h2⟩ := Bool.and_eq_true_iff.1 hv
    --> h1 : (S.partialSum ν (S.expr c l) e).valid = true
    --> h2 : (S.expr c l (S.source (S.term ν e))).valid = true
    have hd (j : Fin N) := R.diag (S.diagOf (S.term ν e)) (Nat.mod_lt _ (by norm_num)) j j.2
    --> hd : ∀ (j : Fin N), |S.diag (S.diagOf (S.term ν e)) ↑j| ≤ S.diagMax (S.diagOf (S.term ν e))
    have := (ih h1).add (((h _ h2).mul kappa_nonneg ((abs_nonneg _).trans (hd 0)) hd).smul kappa_nonneg kappa_le
      (R.near (S.term ν e) (Nat.mod_lt _ (by norm_num)))) kappa_nonneg
    rw [mul_left_comm, ← mul_assoc] at this
    simp only [sum_range_succ]
    --> ⊢ Near kappa (∑ e ∈ range e, … + S.diagMax (S.diagOf (S.term ν e)) * (|S.near (S.term ν e)| + 1 / 512) * S.err c (2 * l) (S.source (S.term ν e))) (fun j => ∑ e ∈ range e, S.near (S.term ν e) * (S.diag (S.diagOf (S.term ν e)) ↑j * y (S.source (S.term ν e)) t ↑j) + S.near (S.term ν e) * (S.diag (S.diagOf (S.term ν e)) ↑j * y (S.source (S.term ν e)) t ↑j)) …
    exact this

omit [NeZero N] in
theorem close (hb : S.bad c N z vec = 0) (hl : l < 5) (hv : v < 16) (hs : v < S.sums c l) (ht : t < S.probes c) {j : ℕ}
    (hj : j < S.pad) : if j < N then
      |z l v t j - S.diag (S.divisor (node c l v)) j * S.vector (vec l) (16 + node c l v) t j| ≤ S.step (node c l v)
    else S.vector (vec l) (16 + node c l v) t j = 0 := by
  obtain ⟨x, hx, rfl, rfl, rfl⟩ : ∃ x < 80 * S.probes c, x / 16 % 5 = l ∧ x % 16 = v ∧ x / 80 = t :=
    ⟨80 * t + 16 * l + v, by omega⟩
  --> ⊢ if j < N then |z (x / 16 % 5) (x % 16) (x / 80) j - S.diag (S.divisor (node c (x / 16 % 5) (x % 16))) j * S.vector (vec (x / 16 % 5)) (16 + node c (x / 16 % 5) (x % 16)) (x / 80) j| ≤ S.step (node c (x / 16 % 5) (x % 16)) else S.vector (vec (x / 16 % 5)) (16 + node c (x / 16 % 5) (x % 16)) (x / 80) j = 0
  have h := sum_eq_zero_iff.1 ((if_pos hs).symm.trans (sum_eq_zero_iff.1 hb x (mem_range.2 hx))) j (mem_range.2 hj)
  --> h : S.far N (node c (x / 16 % 5) (x % 16)) j (z (x / 16 % 5) (x % 16) (x / 80) (min j (N - 1))) (S.vector (vec (x / 16 % 5)) (16 + node c (x / 16 % 5) (x % 16)) (x / 80) j) = 0
  rcases (Ne.ite_eq_left_iff zero_ne_one).1 h with ⟨a, b⟩ | ⟨a, b⟩
  --> a : j < N
  --> b : |z (x / 16 % 5) (x % 16) (x / 80) (min j (N - 1)) - S.diag (S.divisor (node c (x / 16 % 5) (x % 16))) j * S.vector (vec (x / 16 % 5)) (16 + node c (x / 16 % 5) (x % 16)) (x / 80) j| ≤ S.step (node c (x / 16 % 5) (x % 16))
  · rw [min_eq_left (by omega)] at b
    --> b : |z (x / 16 % 5) (x % 16) (x / 80) j - …| ≤ …
    rwa [if_pos a]
  --> a : N ≤ j;  b : S.vector (vec (x / 16 % 5)) (16 + node c (x / 16 % 5) (x % 16)) (x / 80) j = 0
  · rwa [if_neg a.not_gt]

theorem Ready.layers (R : S.Ready c N) (hb : S.bad c N z vec = 0) (ht : t < S.probes c) (L : S.Layers d c N z vec l y)
    (hl : l ≤ 5) (u : ℕ) : S.Good d c N t (S.err c (2 * l) u) (y u t) (S.expr c l u) := by
  have hr := (Fintype.card_fin N).trans_le R.root
  --> hr : Fintype.card (Fin N) ≤ S.root * S.root
  induction L generalizing u with
  | zero h =>
    --> h : y✝ = S.input d c N;  hl : 0 ≤ 5  ⊢ S.Good d c N t (S.err c (2 * 0) u) (y✝ u t) (S.expr c 0 u)
    intro _
    --> a✝ : (S.expr c 0 u).valid = true
    --> ⊢ Near kappa (S.err c (2 * 0) u) (fun j => y✝ u t ↑j) (S.exact d c N t (S.expr c 0 u))
    rw [R.err]
    --> ⊢ Near kappa (S.errStep c (2 * 0) u) (fun j => y✝ u t ↑j) (S.exact d c N t (S.expr c 0 u))
    simp only [h, Near, exact, Code.expr, Env.eval, sub_self, nrm_zero, zero_add, errStep, mul_zero, if_true]
    --> ⊢ (kappa * nrm fun j => S.input d c N u t ↑j) ≤ kappa * ((30 * ↑(S.coins c) + 1) * ↑S.root)
    exact mul_le_mul_of_nonneg_left (nrm_le_root hr (by positivity) fun _ => abs_input_le ..) kappa_nonneg
  | @succ l y _ dot _ hz h K ih =>
    --> dot : ℕ → ℕ → ℕ → ℕ;  hz : z l = S.total c l y;  h : y'✝ = S.next c l (S.product c l dot) y
    --> K : S.Kernel (vec l) dot
    --> ih : l ≤ 5 → ∀ (u : ℕ), S.Good d c N t (S.err c (2 * l) u) (y u t) (S.expr c l u);  hl : l + 1 ≤ 5
    --> ⊢ S.Good d c N t (S.err c (2 * (l + 1)) u) (y'✝ u t) (S.expr c (l + 1) u)
    rw [R.err, errStep, if_neg (by omega), if_neg (by omega), show 2 * (l + 1) / 2 - 1 = l by omega,
      show 8 * (2 * (l + 1)) = 16 * (l + 1) by ring, h, Code.expr]
    unfold next product
    simp only [show node c l (u % 16) = node c l u by simp [node], Nat.div_add_mod]
    have hv : S.argument (node c l u) < 16 := Nat.mod_lt _ (by norm_num)
    generalize S.matrix _ = μ, S.argument _ = v at hv ⊢
    --> μ v : ℕ;  hv : v < 16  ⊢ (long)
    split_ifs with hu ok
    --> hu : u < 16 * (l + 1)
    --> ⊢ S.Good d c N t (S.err c (2 * (l + 1) - 2) u) (fun j => y u t j) (S.expr c l u)
    · exact ih (by omega) u
    swap
    --> hu : ¬u < 16 * (l + 1);  ok : ¬(μ < 16 ∧ v < S.sums c l ∧ S.divisor (node c l v) = divOf μ)
    --> ⊢ S.Good d c N t (S.norms μ * (S.step (node c l v) * ↑S.root + S.err c (2 * (l + 1) - 1) v)) (fun j => S.diag (liftOf μ) j * (S.raw dot μ (16 + node c l v) j t - S.raw dot μ (16 + node c l v) j (S.probes c))) Expr.bad
    · nofun
    --> hu : ¬u < 16 * (l + 1);  ok : μ < 16 ∧ v < S.sums c l ∧ S.divisor (node c l v) = divOf μ
    --> ⊢ S.Good d c N t (S.norms μ * (S.step (node c l v) * ↑S.root + S.err c (2 * (l + 1) - 1) v)) (fun j => S.diag (liftOf μ) j * (S.raw dot μ (16 + node c l v) j t - S.raw dot μ (16 + node c l v) j (S.probes c))) (Expr.mul μ (S.sumExpr (node c l v) (S.expr c l)))
    intro valid
    --> valid : (Expr.mul μ (S.sumExpr (node c l v) (S.expr c l))).valid = true
    --> ⊢ Near kappa … (fun j => … ↑j) (S.exact d c N t …)
    have hc := @close _ _ _ _ _ _ _ _ hb hl hv ok.2.1 ht
    --> hc : ∀ {j : ℕ}, j < S.pad → if j < N then |z l v t j - S.diag (S.divisor (node c l v)) j * S.vector (vec l) (16 + node c l v) t j| ≤ S.step (node c l v) else S.vector (vec l) (16 + node c l v) t j = 0
    have near (j : Fin N) := (if_pos j.2).mp (hc (j.2.trans_le R.pad))
    --> near : ∀ (j : Fin N), |z l v t ↑j - S.diag (S.divisor (node c l v)) ↑j * S.vector (vec l) (16 + node c l v) t ↑j| ≤ S.step (node c l v)
    rw [ok.2.2, hz] at near
    --> near : ∀ (j : Fin N), |S.total c l y v t ↑j - S.diag (divOf μ) ↑j * …| ≤ S.step (node c l v)
    have := ((R.total (ih (by omega)) v valid).round
      (y := fun j : Fin N => S.diag (divOf μ) j * S.vector (vec l) (16 + node c l v) t j)
      (nrm_le_root hr ((abs_nonneg _).trans (near 0)) near)).mulVec kappa_nonneg (R.norms μ)
    --> this : Near kappa (S.norms μ * (S.step (node c l v) * ↑S.root + S.err c (2 * l + 1) v)) ((S.env N).view μ *ᵥ fun j => S.diag (divOf μ) ↑j * S.vector (vec l) (16 + node c l v) t ↑j) ((S.env N).view μ *ᵥ S.exact d c N t (S.sumExpr (node c l v) (S.expr c l)))
    refine Eq.subst (motive := (Near _ _ · _)) (funext fun i => .symm ?_) this
    --> i : Fin N
    --> ⊢ … ↑i = ((S.env N).view μ *ᵥ fun j => S.diag (divOf μ) ↑j * S.vector (vec l) (16 + node c l v) t ↑j) i
    beta_reduce
    --> ⊢ S.diag (liftOf μ) ↑i * (S.raw dot μ (16 + node c l v) (↑i) t - S.raw dot μ (16 + node c l v) (↑i) (S.probes c)) = …
    rw [K.raw_sub R.heap ok.1 (R.rows l hl v), sum_range_of_le R.pad fun j a b => by rw [(if_neg a.not_gt).mp (hc b), mul_zero],
      sum_range, mul_sum]
    --> ⊢ ∑ i_1, S.diag (liftOf μ) ↑i * (S.entry μ ↑i ↑i_1 * S.vector (vec l) (16 + node c l v) t ↑i_1) = …
    refine sum_congr rfl fun j _ => ?_
    --> j : Fin N;  x✝ : j ∈ univ
    --> ⊢ S.diag (liftOf μ) ↑i * (S.entry μ ↑i ↑j * …) = (fun j => (S.env N).view μ i j) j * (fun j => S.diag (divOf μ) ↑j * S.vector (vec l) (16 + node c l v) t ↑j) j
    have := R.diag_ne μ j j.2
    --> this : S.diag (divOf μ) ↑j ≠ 0
    simp only [env, of_apply]
    --> ⊢ … = S.diag (liftOf μ) ↑i * S.entry μ ↑i ↑j / S.diag (divOf μ) ↑j * (S.diag (divOf μ) ↑j * …)
    field_simp

theorem exact_eq (t i : ℕ) : S.exact d c N t (S.output c (i / N)) (Fin.ofNat N i) =
    ∑ j ∈ range (ins c N), S.matrixOf c N i j * S.coin d c (t * ins c N + j) := by
  have := (S.env N).eval_sum (range (ins c N)) (fun a => S.coin d c (t * ins c N + a))
    (fun a u j => (Pi.single a 1 : ℕ → ℝ) (u * N + j)) (S.output c (i / N))
  --> this : (S.env N).eval (∑ a ∈ range (ins c N), S.coin d c (t * ins c N + a) • fun u j => Pi.single a 1 (u * N + ↑j)) (S.output c (i / N)) = ∑ a ∈ range (ins c N), S.coin d c (t * ins c N + a) • (S.env N).eval (fun u j => Pi.single a 1 (u * N + ↑j)) (S.output c (i / N))
  convert congrFun this (Fin.ofNat N i) using 1
  --> ⊢ … = (S.env N).eval (∑ a ∈ range (ins c N), S.coin d c (t * ins c N + a) • fun u j => Pi.single a 1 (u * N + ↑j)) (S.output c (i / N)) (Fin.ofNat N i)
  · unfold exact
    --> ⊢ (S.env N).eval (fun u j => S.input d c N u t ↑j) (S.output c (i / N)) (Fin.ofNat N i) = …
    congr 1
    --> ⊢ (fun u j => S.input d c N u t ↑j) = ∑ a ∈ range (ins c N), …
    ext u j
    --> u : ℕ;  j : Fin N  ⊢ S.input d c N u t ↑j = (∑ a ∈ range (ins c N), …) u j
    simp [input, Pi.single_apply]
  --> ⊢ … = (∑ a ∈ range (ins c N), S.coin d c (t * ins c N + a) • (S.env N).eval (fun u j => Pi.single a 1 (u * N + ↑j)) (S.output c (i / N))) (Fin.ofNat N i)
  · simp [matrixOf, apply, mul_comm]

theorem Ready.fro_le_error (R : S.Ready c N) (hb : S.bad c N z vec = 0) (L : S.Layers d c N z vec 5 y) :
    fro (S.probes c) (outs c N) ((fun t i => ∑ j ∈ range (ins c N), S.matrixOf c N i j * S.coin d c (t * ins c N + j))
      - fun t i => S.total c 5 y (i / N) t (i % N)) ≤ S.error c := by
  have h {t} (ht : t < S.probes c) (v) (hv : v < 4) :=
    (R.total (R.layers hb ht L le_rfl) v (R.valid v hv)).dist kappa_nonneg
  --> h : ∀ {t : ℕ}, t < S.probes c → ∀ v < 4, nrm (S.exact d c N t (S.sumExpr (node c 5 v) (S.expr c 5)) - fun j => S.total c 5 y v t ↑j) ≤ S.err c (2 * 5 + 1) v
  rcases (S.probes c).eq_zero_or_pos with hk | hk
  --> hk : S.probes c = 0
  · simp [fro, error, hk]
  --> hk : S.probes c > 0
  have pos (v) (hv : v ∈ range 4) : 0 ≤ S.err c 11 v := (nrm_nonneg _).trans (h hk v (mem_range.1 hv))
  have : S.error c = √(∑ _ ∈ range (S.probes c), (∑ v ∈ range 4, S.err c 11 v) ^ 2) := by
    rw [sum_const, card_range, nsmul_eq_mul, Real.sqrt_mul (by positivity), Real.sqrt_sq (sum_nonneg pos)]
    --> ⊢ S.error c = √↑(S.probes c) * ∑ i ∈ range 4, S.err c 11 i
    simp only [error, sum_range_succ, sum_range_zero, zero_add]
  --> this : S.error c = √(∑ x ∈ range (S.probes c), (∑ v ∈ range 4, S.err c 11 v) ^ 2)
  rw [this]
  --> ⊢ … ≤ √(∑ x ∈ range (S.probes c), (∑ v ∈ range 4, S.err c 11 v) ^ 2)
  refine Real.sqrt_le_sqrt (sum_le_sum fun t ht => le_trans ?_ (sum_sq_le_sq_sum_of_nonneg pos))
  --> t : ℕ;  ht : t ∈ range (S.probes c)
  --> ⊢ ∑ j ∈ range (outs c N), … t j ^ 2 ≤ ∑ i ∈ range 4, S.err c 11 i ^ 2
  refine (sum_le_sum_of_subset_of_nonneg (range_mono (show outs c N ≤ N * 4 by
    have := NeZero.pos N; unfold outs ins; split_ifs <;> omega)) fun _ _ _ => sq_nonneg _).trans ?_
  --> ⊢ ∑ i ∈ range (N * 4), … t i ^ 2 ≤ ∑ i ∈ range 4, S.err c 11 i ^ 2
  rw [sum_range_mul]
  --> ⊢ ∑ k ∈ range 4, ∑ j ∈ range N, … t (N * k + j) ^ 2 ≤ ∑ i ∈ range 4, S.err c 11 i ^ 2
  refine sum_le_sum fun v hv => le_trans (le_of_eq ?_) (pow_le_pow_left₀ (nrm_nonneg _) (h (mem_range.1 ht) v (mem_range.1 hv)) 2)
  --> v : ℕ;  hv : v ∈ range 4
  --> ⊢ ∑ j ∈ range N, … t (N * v + j) ^ 2 = nrm (S.exact d c N t (S.sumExpr (node c 5 v) (S.expr c 5)) - fun j => S.total c 5 y v t ↑j) ^ 2
  rw [nrm_sq, sum_range]
  --> ⊢ ∑ i, … t (N * v + ↑i) ^ 2 = ∑ i, … i ^ 2
  refine sum_congr rfl fun j _ => ?_
  --> j : Fin N;  x✝ : j ∈ univ  ⊢ … t (N * v + ↑j) ^ 2 = … j ^ 2
  simp only [Pi.sub_apply, ← exact_eq, Fin.ofNat, Nat.mul_add_div j.pos, Nat.mul_add_mod, Nat.mod_eq_of_lt j.2,
    Nat.div_eq_of_lt j.2]
  --> ⊢ (S.exact d c N t (S.output c (v + 0)) ⟨↑j, ⋯⟩ - S.total c 5 y (v + 0) t ↑j) ^ 2 = (S.exact d c N t … j - S.total c 5 y v t ↑j) ^ 2
  rfl

theorem Ready.run (R : S.Ready c N) {r : ℝ} (h : S.Run d c N r) (hr : r ≤ S.bound c) : ∃ Y,
    fro (S.probes c) (outs c N) ((fun t i => ∑ j ∈ range (ins c N), S.matrixOf c N i j * S.coin d c (t * ins c N + j)) - Y)
      ≤ S.error c ∧ S.result c 0 (stat (S.probes c) (outs c N) Y (S.error c) (S.ρ c)) ≤ S.bound c := by
  obtain ⟨z, vec, y, L, rfl⟩ := h
  --> z : ℕ → Values;  vec : ℕ → ℕ → ℕ;  y : Values;  L : S.Layers d c N z vec 5 y
  --> hr : S.result c (S.bad c N z vec) (S.statOf c N (S.total c 5 y)) ≤ S.bound c
  have hb : S.bad c N z vec = 0 := by
    by_contra hb
    --> hb : ¬S.bad c N z vec = 0  ⊢ False
    rw [result, if_pos hb] at hr
    --> hr : S.bound c + 1 ≤ S.bound c
    linarith
  exact ⟨_, R.fro_le_error hb L, hb ▸ hr⟩

theorem Ready.fro_le (R : S.Ready c N) (hp : S.coins c ≠ 0 ∧ 0 < S.x c ∧ 0 < S.y c ∧ 0 < S.ρ c ∧
    0 < gain (S.probes c) (S.coins c) (S.x c)) (h : Likely fun d => ∃ r ≤ S.bound c, S.Run d c N r) :
    fro (outs c N) (ins c N) (S.matrixOf c N) ≤ S.bound c := by
  obtain ⟨hw, hx, hy, hρ, hg⟩ := hp
  --> hw : S.coins c ≠ 0;  hx : 0 < S.x c;  hy : 0 < S.y c;  hρ : 0 < S.ρ c
  --> hg : 0 < gain (S.probes c) (S.coins c) (S.x c)
  refine fro_le_sharp hx hy hρ hg (h.mono fun d ⟨r, hr, h⟩ => ?_)
  --> d : Chance.Draw;  x✝ : ∃ r ≤ S.bound c, S.Run d c N r;  r : ℝ;  hr : r ≤ S.bound c;  h : S.Run d c N r
  --> ⊢ ∃ Y e, fro (S.probes c) (outs c N) (shot d (S.coins c) (ins c N) (S.matrixOf c N) - Y) ≤ e ∧ stat (S.probes c) (outs c N) Y e (S.ρ c) / √(sharp (S.probes c) (S.coins c) (S.x c) (S.y c) (S.ρ c)) ≤ S.bound c
  obtain ⟨Y, h⟩ := R.run h hr
  --> Y : ℕ → ℕ → ℝ
  --> h : fro (S.probes c) (outs c N) ((fun t i => ∑ j ∈ range (ins c N), S.matrixOf c N i j * S.coin d c (t * ins c N + j)) - Y) ≤ S.error c ∧ S.result c 0 (stat (S.probes c) (outs c N) Y (S.error c) (S.ρ c)) ≤ S.bound c
  simp only [result, coin, hw, if_false, ne_eq, not_true] at h
  --> h : fro (S.probes c) (outs c N) ((fun t i => ∑ x ∈ range (ins c N), S.matrixOf c N i x * probe d (S.coins c) (t * ins c N + x)) - Y) ≤ S.error c ∧ stat (S.probes c) (outs c N) Y (S.error c) (S.ρ c) / √(sharp (S.probes c) (S.coins c) (S.x c) (S.y c) (S.ρ c)) ≤ S.bound c
  exact ⟨Y, _, h⟩

theorem Ready.abs_le (R : S.Ready 5 N) (hw : S.coins 5 = 0) (hk : S.probes 5 = 1)
    (h : Likely fun d => ∃ r ≤ S.bound 5, S.Run d 5 N r) : |S.matrixOf 5 N 0 0| ≤ S.bound 5 := by
  obtain ⟨d, r, hr, h⟩ := h.exists
  --> d : Chance.Draw;  r : ℝ;  hr : r ≤ S.bound 5;  h : S.Run d 5 N r
  obtain ⟨Y, h1, h2⟩ := R.run h hr
  --> Y : ℕ → ℕ → ℝ
  --> h1 : fro (S.probes 5) (outs 5 N) ((fun t i => ∑ j ∈ range (ins 5 N), S.matrixOf 5 N i j * S.coin d 5 (t * ins 5 N + j)) - Y) ≤ S.error 5
  --> h2 : S.result 5 0 (stat (S.probes 5) (outs 5 N) Y (S.error 5) (S.ρ 5)) ≤ S.bound 5
  simp [result, coin, hw, hk, stat, fro, outs, ins, Real.sqrt_sq_eq_abs] at h1 h2
  --> h1 : |S.matrixOf 5 N 0 0 - Y 0 0| ≤ S.error 5
  --> h2 : |Y 0 0| + S.error 5 ≤ S.bound 5 ∧ S.ρ 5 * (top 1 1 Y + S.error 5) ≤ S.bound 5
  linarith [h2.1, abs_sub_abs_le_abs_sub (S.matrixOf 5 N 0 0) (Y 0 0)]

end Setup

end

end Ver
end

section -- Ver.Cert
/-! The assertions of the verifier give a certificate. `Ver.Glue` shows that `numerics.py` is such a `Program`. -/

namespace Ver

open Finset Matrix Fock Probe

noncomputable section

structure Program extends Setup where
  (s η frame : ℕ → ℝ)
  (dMax speed C τ : ℝ)

def leftOf (x : ℕ) : ℕ := 11 + x / 8 * 2 + x / 2 % 2

def rightOf (x : ℕ) : ℕ := 11 + x % 2 * 2 + x / 4 % 2

theorem sum_sixteen (f : ℕ → ℝ) : ∑ x ∈ range 16, f x =
    ∑ x : Bool, ∑ y : Bool, ∑ u : Bool, ∑ v : Bool, f (8 * x.toNat + 4 * y.toNat + 2 * u.toNat + v.toNat) := by
  simp [sum_range_succ]
  --> ⊢ f 0 + f 1 + f 2 + f 3 + f 4 + f 5 + f 6 + f 7 + f 8 + f 9 + f 10 + f 11 + f 12 + f 13 + f 14 + f 15 = f 15 + f 14 + (f 13 + f 12) + (f 11 + f 10 + (f 9 + f 8)) + (f 7 + f 6 + (f 5 + f 4) + (f 3 + f 2 + (f 1 + f 0)))
  ring

namespace Program

variable (S : Program) (N : ℕ)

def traces (μ ν : ℕ) : ℝ := if 11 ≤ μ ∧ μ ≤ ν ∨ μ = 10 ∧ (ν = 9 ∨ ν = 11 ∨ ν = 14) then S.trace μ ν else 0

def g (x : ℕ) : ℝ := S.frame (6 + x / 8) * S.frame (6 + x / 4 % 2) * S.frame (24 + x)

def traceTotal : ℝ := ∑ x ∈ range 16, S.g x * S.traces (min (leftOf x) (rightOf x)) (max (leftOf x) (rightOf x))
  + S.frame 6 * S.traces 10 11 + S.frame 7 * S.traces 10 14 - S.traces 10 9

def bounds : Mps.Bounds where
  R := S.bound 0
  R0 := S.bound 1
  P := S.bound 2
  W := S.bound 3
  Γ := S.bound 4
  dropped := √(∑ i ∈ range S.n, if S.m ≤ i then S.s i ^ 2 else 0)
  Λ := ∑ x ∈ range 16, 2 * |S.g x| * S.norms (rightOf x) + 2 * S.dMax * S.norms 10
  g := √(∑ x ∈ range 16, S.g x ^ 2)
  dMax := S.dMax
  wMax := S.diagMax 2
  sMin := (S.diagMax 4)⁻¹

def radius : ℝ := 1.001 * S.C * S.bounds.R ^ 2 + S.bounds.dropped * (S.bounds.R + S.bounds.R0)
  + (S.bounds.Γ * S.bounds.W + S.bounds.Λ * S.bounds.P
    + S.bounds.g * (1.5 * S.bounds.wMax ^ 2 * S.bounds.W + S.bounds.P * S.diagMax 4) ^ 2)
  + 100000000 * S.τ * (1 + S.bounds.R ^ 2 + (1 + S.C) * S.norms 5 ^ 2) + S.bound 5

def mps : Mps (Fin N) := ⟨fun j => S.entry 4 0 j, fun x => S.mat N x.toNat, fun i => S.entry 5 i 0, fun i => S.s i⟩

def X (x : Bool) : Matrix (Fin N) (Fin N) ℝ := S.mat N (7 + x.toNat)

def tables : Mps.Tables (Fin N) := ⟨S.mat N 9, S.mat N 10, fun x u => S.mat N (11 + 2 * x.toNat + u.toNat)⟩

/-- What holds by definition. -/
structure Defined : Prop where
  code : S.toCode = ⟨theCode⟩
  base : ∀ i, S.base i = if i = 4 then S.speed - 25 + S.traceTotal else S.frame i
  frame : S.frame 0 = 1 ∧ S.frame 1 = -1 ∧ S.frame 2 = 2 ∧ S.frame 3 = 24
  diag : ∀ i, S.diag 0 i = 1 ∧ S.diag 1 i = S.s i ∧ S.diag 3 i = (if i = 0 then 1 else 0 : ℕ)
  norms : ∀ μ, S.norm S.n (divOf μ) (S.diag (max 4 (liftOf μ))) μ ≤ S.norms μ
  err : ∀ c k u, S.err c k u = S.errStep c k u

/-- The assertions that don't name the draw, in order. -/
structure Checked : Prop extends S.Defined where
  sizes : 0 < S.m ∧ S.m ≤ S.n ∧ S.n ≤ S.pad ∧ S.pad ≤ S.words ∧ S.n ≤ S.root * S.root
  words : ∀ k < S.words, (if S.word k % 4294967296 < 67108864 ∧ S.word k / 4294967296 < 67108864 ∧
    (S.pad ≤ k ∨ S.word k = 144115188109410304) then 0 else 1) = 0
  planes : ∀ μ < 784, ∀ p < S.planes μ, colsOf (S.plane μ p) ≤ S.pad ∧
    rowsOf (S.plane μ p) ≤ (if μ < 9 then S.pad else if μ < 16 then S.m else S.probes ((μ - 16) / 128)) ∧
    (16 ≤ μ ∨ rowAt (S.plane μ p) (rowsOf (S.plane μ p)) ≤ S.words) ∧ (¬(μ < 2 ∨ μ = 4) ∨
      expoOf (S.plane μ p) = expoOf (S.plane (μ + 2) p) ∧ S.unequal (S.plane μ p) (S.plane (μ + 2) p) = 0)
  pairs : S.planes 0 = S.planes 2 ∧ S.planes 1 = S.planes 3 ∧ S.planes 4 = S.planes 6
  diags : ∀ i < S.n, 0 < S.s i ∧ 0 < S.η i ∧ 0 < S.diag 2 i ∧ 1 ≤ S.diag 2 i ^ 4 * (1 - S.dMax * (1 - S.η i)) ∧
    1 ≤ S.diag 4 i ∧ 1 ≤ S.diag 4 i * S.s i ∧ 1 ≤ (S.diag 5 i * S.s i) ^ 2 * S.η i ∧ ∀ k < 8, |S.diag k i| ≤ S.diagMax k
  near : ∀ x < 512, |S.const x - S.near x| ≤ kappa / 1024
  tests : S.coins 5 = 0 ∧ S.probes 5 = 1 ∧
    ∀ c < 5, S.coins c ≠ 0 ∧ 0 < S.x c ∧ 0 < S.y c ∧ 0 < S.ρ c ∧ 0 < gain (S.probes c) (S.coins c) (S.x c)
  dMax : |S.frame 6| ≤ S.dMax ∧ |S.frame 7| ≤ S.dMax ∧ 0 ≤ S.C ∧ 0 ≤ S.τ

def Tested : Prop := Likely fun d => ∀ c < 6, ∃ r ≤ S.bound c, S.Run d c (if c = 0 then S.n else S.m) r

namespace Checked

variable {S N} (H : S.Checked) {c : ℕ}
include H

theorem ok : S.Ok := by
  have h (k) (hk) := (Ne.ite_eq_left_iff zero_ne_one).1 (H.words k hk)
  --> h : ∀ k < S.words, S.word k % 4294967296 < 67108864 ∧ S.word k / 4294967296 < 67108864 ∧ (S.pad ≤ k ∨ S.word k = 144115188109410304)
  have := H.sizes
  --> this : 0 < S.m ∧ S.m ≤ S.n ∧ S.n ≤ S.pad ∧ S.pad ≤ S.words ∧ S.n ≤ S.root * S.root
  refine ⟨fun k hk => ⟨(h k hk).1, (h k hk).2.1⟩, fun k hk => (h k (by omega)).2.2.resolve_left hk.not_ge, fun μ hμ p hp => ?_⟩
  --> μ : ℕ;  hμ : μ < 16;  p : ℕ;  hp : p < S.planes μ  ⊢ S.Fits (S.plane μ p)
  obtain ⟨a, b, c, -⟩ := H.planes μ (by omega) p hp
  --> a : colsOf (S.plane μ p) ≤ S.pad
  --> b : rowsOf (S.plane μ p) ≤ if μ < 9 then S.pad else if μ < 16 then S.m else S.probes ((μ - 16) / 128)
  --> c : 16 ≤ μ ∨ rowAt (S.plane μ p) (rowsOf (S.plane μ p)) ≤ S.words
  exact ⟨by split_ifs at b <;> omega, a, c.resolve_left hμ.not_ge⟩

theorem transpose {μ : ℕ} (h : μ < 2 ∨ μ = 4) (i j : ℕ) : S.entry (μ + 2) i j = S.entry μ j i := by
  refine Heap.entry_transpose ?_ (fun p hp => (H.planes μ (by omega) p hp).2.2.2.neg_resolve_left h) j i
  --> ⊢ S.planes μ = S.planes (μ + 2)
  obtain rfl | rfl | rfl : μ = 0 ∨ μ = 1 ∨ μ = 4 := by omega
  --> ⊢ S.planes 0 = S.planes (0 + 2)
  exacts [H.pairs.1, H.pairs.2.1, H.pairs.2.2]

theorem inv_le {i : ℕ} (hi : i < S.n) : |(S.s i)⁻¹| ≤ |S.diag 4 i| := by
  obtain ⟨hs, -, -, -, -, h, -⟩ := H.diags i hi
  --> hs : 0 < S.s i;  h : 1 ≤ S.diag 4 i * S.s i
  exact abs_le_abs_of_nonneg (by positivity) ((inv_le_iff_one_le_mul₀ hs).2 h)

theorem le_norms (hN : N ≤ S.n) {μ : ℕ} {A : Matrix (Fin N) (Fin N) ℝ} (w : ℕ → ℝ)
    (hw : ∀ i < S.n, |w i| ≤ |S.diag (max 4 (liftOf μ)) i|)
    (h : ∀ i j, A i j = w (if divOf μ = 0 then i else j) * S.entry μ i j) : nrm (flat A) ≤ S.norms μ := by
  refine le_trans (nrm_mono fun e => ?_) ((Heap.le_norm hN ..).trans (H.norms μ))
  --> e : Fin N × Fin N
  --> ⊢ |flat A e| ≤ |S.diag (max 4 (liftOf μ)) (if divOf μ = 0 then ↑e.1 else ↑e.2) * S.entry μ ↑e.1 ↑e.2|
  grw [flat, h, abs_mul, abs_mul, hw _ (by split_ifs <;> omega)]

theorem view_le (hN : N ≤ S.n) (μ : ℕ) : nrm (flat ((S.env N).view μ)) ≤ S.norms μ := by
  obtain h | h | h : liftOf μ = 0 ∧ divOf μ = 0 ∨ liftOf μ = 0 ∧ divOf μ = 1 ∨ liftOf μ = 5 ∧ divOf μ = 0 := by
    unfold liftOf divOf; /-> ⊢ (if μ = 2 ∨ μ = 3 ∨ μ = 6 then 5 else 0) = 0 ∧ (if μ = 0 ∨ μ = 1 ∨ μ = 4 ∨ μ = 7 ∨ μ = 8 then 1 else 0) = 0 ∨ (if μ = 2 ∨ μ = 3 ∨ μ = 6 then 5 else 0) = 0 ∧ (if μ = 0 ∨ μ = 1 ∨ μ = 4 ∨ μ = 7 ∨ μ = 8 then 1 else 0) = 1 ∨ (if μ = 2 ∨ μ = 3 ∨ μ = 6 then 5 else 0) = 5 ∧ (if μ = 0 ∨ μ = 1 ∨ μ = 4 ∨ μ = 7 ∨ μ = 8 then 1 else 0) = 0 -/ split_ifs <;> omega
  · refine H.le_norms hN 1 (fun i hi => ?_) (by simp [Setup.env, h, H.diag])
    --> i : ℕ;  hi : i < S.n  ⊢ |1 i| ≤ |S.diag (max 4 (liftOf μ)) i|
    exact h.1 ▸ abs_le_abs_of_nonneg zero_le_one (H.diags i hi).2.2.2.2.1
  · exact H.le_norms hN S.s⁻¹ (fun i hi => h.1 ▸ H.inv_le hi) (by simp [Setup.env, h, H.diag, div_eq_inv_mul])
  · exact H.le_norms hN (S.diag 5) (by simp [h]) (by simp [Setup.env, h, H.diag])

theorem ready (hN : N ≤ S.n) (hc : c < 6) : S.Ready c N where
  heap := H.ok
  pad := hN.trans H.sizes.2.2.1
  root := hN.trans H.sizes.2.2.2.2
  diag d hd j hj := (H.diags j (by omega)).2.2.2.2.2.2.2 d hd
  diag_ne μ j hj := by unfold divOf; /-> ⊢ S.diag (if μ = 0 ∨ μ = 1 ∨ μ = 4 ∨ μ = 7 ∨ μ = 8 then 1 else 0) j ≠ 0 -/ split_ifs <;> simp [H.diag, (H.diags j (by omega)).1.ne']
  near := H.near
  norms := H.view_le hN
  rows l hl v q hq := by
    --> ⊢ rowsOf (S.plane (16 + node c l v) q) ≤ S.probes c
    have e : node c l v = (c * 8 + l) * 16 + v % 16 := rfl
    have := (H.planes _ (by omega) q hq).2.1
    --> this : rowsOf (S.plane (16 + node c l v) q) ≤ if 16 + node c l v < 9 then S.pad else if 16 + node c l v < 16 then S.m else S.probes ((16 + node c l v - 16) / 128)
    rwa [if_neg (by omega), if_neg (by omega), show (16 + node c l v - 16) / 128 = c by omega] at this
  err := H.err c
  valid v hv := by rw [H.code, (output_eq c hc v hv).1]; /-> ⊢ (out c v).valid = true -/ exact (output_eq c hc v hv).2

variable [NeZero N]

theorem is (hN : N ≤ S.n) : (S.env N).Is 0 (S.mps N) (S.X N) (S.tables N) S.frame (S.speed - 25 + S.traceTotal) := by
  have hs (i : Fin N) : S.s i ≠ 0 := (H.diags i (by omega)).1.ne'
  have t0 := H.transpose (μ := 0) (by omega)
  --> t0 : ∀ (i j : ℕ), S.entry (0 + 2) i j = S.entry 0 j i
  have t1 := H.transpose (μ := 1) (by omega)
  --> t1 : ∀ (i j : ℕ), S.entry (1 + 2) i j = S.entry 1 j i
  have t4 := H.transpose (μ := 4) (by omega)
  --> t4 : ∀ (i j : ℕ), S.entry (4 + 2) i j = S.entry 4 j i
  refine ⟨hs, ⟨H.base, H.frame⟩, ?_, ?_, ?_, ?_, ?_, ?_, ?_, ?_⟩ <;> (try and_intros) <;> ext <;>
    simp [Setup.env, mps, X, tables, Heap.mat, Mps.AL, Mps.α, liftOf, divOf, H.diag, Pi.single_apply, t0, t1, t4] <;>
    field_simp [hs]

/-- `f` and `h` give the block and the position of each row and column. -/
theorem nrm_le {α β : Type} [Fintype α] [Fintype β] (hc : c < 6) (Y : Matrix α β ℝ) (f : α → ℕ × Fin N) (h : β → ℕ × Fin N)
    (hf : f.Injective) (hh : h.Injective) (fl : ∀ a, (f a).1 < 4 ∧ (f a).1 * N + (f a).2 < outs c N)
    (hl : ∀ b, (h b).1 * N + (h b).2 < ins c N)
    (hY : ∀ a b, |Y a b| ≤ |(S.env N).eval (fun u j => if (u, j) = h b then 1 else 0) (out c (f a).1) (f a).2|) :
    nrm (flat Y) ≤ fro (outs c N) (ins c N) (S.matrixOf c N) := by
  have inj := (Nat.divModEquiv N).symm.injective
  --> inj : Function.Injective ⇑N.divModEquiv.symm
  have key {α : Type} [Fintype α] {f : α → ℕ} {n} (hf : f.Injective) (hn : ∀ a, f a < n) {x : α → ℝ} {y : ℕ → ℝ}
      (hy : ∀ i, 0 ≤ y i) (hx : ∀ a, x a ≤ y (f a)) : ∑ a, x a ≤ ∑ i ∈ range n, y i :=
    (sum_le_sum fun a _ => hx a).trans ((sum_image hf.injOn).ge.trans
      (sum_le_sum_of_subset_of_nonneg (by simpa [image_subset_iff]) fun i _ _ => hy i))
  rw [nrm_flat]
  --> ⊢ √(∑ i, ∑ j, Y i j ^ 2) ≤ fro (outs c N) (ins c N) (S.matrixOf c N)
  refine Real.sqrt_le_sqrt (key (inj.comp hf) (fun a => (fl a).2) (fun _ => by positivity) fun a =>
    key (inj.comp hh) hl (fun _ => sq_nonneg _) fun b => sq_le_sq.2 ((hY a b).trans_eq ?_))
  --> a : α;  b : β
  --> ⊢ |(S.env N).eval (fun u j => if (u, j) = h b then 1 else 0) (out c (f a).1) (f a).2| = |S.matrixOf c N ((⇑N.divModEquiv.symm ∘ f) a) ((⇑N.divModEquiv.symm ∘ h) b)|
  obtain ⟨e1, e2⟩ := Prod.mk.inj ((Nat.divModEquiv N).apply_symm_apply (f a))
  --> e1 : N.divModEquiv.symm (f a) / N = (f a).1;  e2 : Fin.ofNat N (N.divModEquiv.symm (f a)) = (f a).2
  rw [Setup.matrixOf, Setup.apply, Function.comp_apply, Function.comp_apply, e1, e2, H.code, (output_eq c hc _ (fl a).1).1]
  --> ⊢ … = |(S.env N).eval (fun u j => Pi.single (N.divModEquiv.symm (h b)) 1 (u * N + ↑j)) (out c (f a).1) (f a).2|
  simp only [Pi.single_apply, ← inj.eq_iff]
  --> ⊢ |(S.env N).eval (fun u j => if N.divModEquiv.symm (u, j) = N.divModEquiv.symm (h b) then 1 else 0) (out c (f a).1) (f a).2| = |(S.env N).eval (fun u j => if u * N + ↑j = N.divModEquiv.symm (h b) then 1 else 0) (out c (f a).1) (f a).2|
  rfl

theorem normBound_le (hN : N ≤ S.n) (hc : c < 2) :
    √((S.mps N).normBound (opOf S.frame) (S.X N) (S.η ·)) ≤ fro (outs c N) (ins c N) (S.matrixOf c N) := by
  let R := (S.mps N).residual (opOf S.frame) (S.X N)
  let pos (k : ℕ) (I : Mps.Ext (Fin N)) : ℕ × Fin N := I.elim (k, 0) fun p => (p.1.toNat, p.2)
  refine le_trans (le_of_eq ?_) (H.nrm_le (by omega) (fromRows R (.of fun i J => (√(S.η i.val))⁻¹ * ((S.mps N).tallᵀ * R) i J))
    (Sum.elim (pos 3) (2, ·)) (pos 2) ?_ ?_ ?_ ?_ fun a J => ?_)
  --> ⊢ … = nrm (flat (R.fromRows (of fun i J => (√(S.η ↑i))⁻¹ * ((S.mps N).tallᵀ * R) i J)))
  · have (i : Fin N) := (H.diags i (by omega)).2.1.le
    --> this : ∀ (i : Fin N), 0 ≤ S.η ↑i
    simp only [nrm_flat, Fintype.sum_sum_type, fromRows_apply_inl, fromRows_apply_inr, of_apply, inv_mul_eq_div, div_pow,
      Real.sq_sqrt (this _)]
    --> ⊢ … = √(∑ a₁, ∑ j, R a₁ j ^ 2 + ∑ x, ∑ j, ((S.mps N).tallᵀ * R) x j ^ 2 / S.η ↑x)
    rfl
  --> ⊢ Function.Injective (pos 3 ⊕ᵥ fun x => (2, x))
  · rintro ((_ | ⟨_ | _, i⟩) | i) ((_ | ⟨_ | _, j⟩) | j) <;> simp [pos]
  --> ⊢ Function.Injective (pos 2)
  · rintro (_ | ⟨_ | _, i⟩) (_ | ⟨_ | _, j⟩) <;> simp [pos]
  --> ⊢ ∀ (a : Mps.Ext (Fin N) ⊕ Fin N), ((pos 3 ⊕ᵥ fun x => (2, x)) a).1 < 4 ∧ ((pos 3 ⊕ᵥ fun x => (2, x)) a).1 * N + ↑((pos 3 ⊕ᵥ fun x => (2, x)) a).2 < outs c N
  · rintro ((_ | ⟨_ | _, i⟩) | i) <;> simp [pos, outs, hc] <;> omega
  --> ⊢ ∀ (b : Mps.Ext (Fin N)), (pos 2 b).1 * N + ↑(pos 2 b).2 < ins c N
  · rintro (_ | ⟨_ | _, i⟩) <;> simp [pos, ins, hc] <;> omega
  --> a : Mps.Ext (Fin N) ⊕ Fin N;  J : Mps.Ext (Fin N)
  --> ⊢ |R.fromRows (of fun i J => (√(S.η ↑i))⁻¹ * ((S.mps N).tallᵀ * R) i J) a J| ≤ |(S.env N).eval (fun u j => if (u, j) = pos 2 J then 1 else 0) (out c ((pos 3 ⊕ᵥ fun x => (2, x)) a).1) ((pos 3 ⊕ᵥ fun x => (2, x)) a).2|
  rw [show out c = out 0 by interval_cases c <;> rfl]
  --> ⊢ … ≤ |(S.env N).eval … (out 0 ((pos 3 ⊕ᵥ fun x => (2, x)) a).1) ((pos 3 ⊕ᵥ fun x => (2, x)) a).2|
  set g : ℕ → Fin N → ℝ := fun u j => if (u, j) = pos 2 J then 1 else 0
  --> ⊢ … ≤ |(S.env N).eval g … ((pos 3 ⊕ᵥ fun x => (2, x)) a).2|
  have h (y : Bool) : g y.toNat = fun j => (Pi.single J 1 : _ → ℝ) (some (y, j)) := by
    ext; /-> x✝ : Fin N  ⊢ g y.toNat x✝ = Pi.single J 1 (some (y, x✝)) -/ cases y <;> rcases J with _ | ⟨_ | _, i⟩ <;> simp [g, pos, Pi.single_apply]
  --> h : ∀ (y : Bool), g y.toNat = fun j => Pi.single J 1 (some (y, j))
  have h2 : g 2 = (Pi.single J 1 : _ → ℝ) none • Pi.single 0 1 := by
    ext; /-> x✝ : Fin N  ⊢ g 2 x✝ = (Pi.single J 1 none • Pi.single 0 1) x✝ -/ rcases J with _ | ⟨_ | _, i⟩ <;> simp [g, pos, Pi.single_apply]
  --> h2 : g 2 = Pi.single J 1 none • Pi.single 0 1
  rcases a with (_ | ⟨x, i⟩) | i
  --> ⊢ |R.fromRows … (Sum.inl none) J| ≤ |(S.env N).eval g (out 0 ((pos 3 ⊕ᵥ fun x => (2, x)) (Sum.inl none)).1) ((pos 3 ⊕ᵥ fun x => (2, x)) (Sum.inl none)).2|
  · simp [pos, (H.is hN).residual_none (h false) (h true) h2, R]
  --> x : Bool;  i : Fin N
  --> ⊢ |R.fromRows … (Sum.inl (some (x, i))) J| ≤ |(S.env N).eval g (out 0 ((pos 3 ⊕ᵥ fun x => (2, x)) (Sum.inl (some (x, i)))).1) ((pos 3 ⊕ᵥ fun x => (2, x)) (Sum.inl (some (x, i)))).2|
  · simp [pos, (H.is hN).residual_some (h false) (h true) h2, R]
  --> i : Fin N
  --> ⊢ |R.fromRows … (Sum.inr i) J| ≤ |(S.env N).eval g (out 0 ((pos 3 ⊕ᵥ fun x => (2, x)) (Sum.inr i)).1) ((pos 3 ⊕ᵥ fun x => (2, x)) (Sum.inr i)).2|
  · obtain ⟨-, hη, -, -, -, -, h5, -⟩ := H.diags i (by omega)
    --> hη : 0 < S.η ↑i;  h5 : 1 ≤ (S.diag 5 ↑i * S.s ↑i) ^ 2 * S.η ↑i
    rw [Sum.elim_inr, (H.is hN).residual_tall (h false) (h true) h2, mulVec_single_one, Pi.mul_apply, fromRows_apply_inr,
      of_apply, abs_mul, abs_mul]
    --> ⊢ |(√(S.η ↑i))⁻¹| * |((S.mps N).tallᵀ * R) i J| ≤ |((S.env N).diag 5 * (S.mps N).s) (2, i).2| * |((S.mps N).tallᵀ * (S.mps N).residual (opOf S.frame) (S.X N)).col J (2, i).2|
    refine mul_le_mul_of_nonneg_right (sq_le_sq.1 ?_) (abs_nonneg _)
    --> ⊢ (√(S.η ↑i))⁻¹ ^ 2 ≤ ((S.env N).diag 5 * (S.mps N).s) (2, i).2 ^ 2
    rwa [inv_pow, Real.sq_sqrt hη.le, inv_le_iff_one_le_mul₀ hη]

theorem resP_le (hN : N ≤ S.n) :
    √(∑ x, ∑ u, Mps.frob ((S.mps N).resP (S.tables N) x u)) ≤ fro (outs 2 N) (ins 2 N) (S.matrixOf 2 N) := by
  let pos (p : Bool × Fin N) : ℕ × Fin N := (p.1.toNat, p.2)
  have inj : pos.Injective := by rintro ⟨_ | _, i⟩ ⟨_ | _, j⟩ <;> simp [pos]
  have lt : ∀ p, (pos p).1 < 4 ∧ (pos p).1 * N + (pos p).2 < 2 * N := by rintro ⟨_ | _, i⟩ <;> simp [pos] <;> omega
  refine le_trans (le_of_eq ?_) (H.nrm_le (by omega) (.of fun p q => (S.mps N).resP (S.tables N) p.1 q.1 p.2 q.2)
    pos pos inj inj lt (fun p => (lt p).2) fun p q => ?_)
  --> ⊢ … = nrm (flat (of fun p q => (S.mps N).resP (S.tables N) p.1 q.1 p.2 q.2))
  · simp only [nrm_flat, Fintype.sum_prod_type, of_apply]
    --> ⊢ … = √(∑ x, ∑ x_1, ∑ x_2, ∑ x_3, (S.mps N).resP (S.tables N) x x_2 x_1 x_3 ^ 2)
    exact congrArg _ (sum_congr rfl fun _ _ => sum_comm)
  --> p q : Bool × Fin N
  --> ⊢ |of (fun p q => (S.mps N).resP (S.tables N) p.1 q.1 p.2 q.2) p q| ≤ |(S.env N).eval (fun u j => if (u, j) = pos q then 1 else 0) (out 2 (pos p).1) (pos p).2|
  · rw [(H.is hN).resP]
    --> ⊢ … ≤ |(∑ u, (S.mps N).resP (S.tables N) p.1 u *ᵥ fun j => if (u.toNat, j) = pos q then 1 else 0) (pos p).2|
    rcases q with ⟨_ | _, j⟩ <;> simp [pos, mulVec, dotProduct]

theorem frob_le (hc : c = 3 ∨ c = 4) {Y : Matrix (Fin N) (Fin N) ℝ} (h : ∀ {g}, (S.env N).eval g (out c 0) = Y *ᵥ g 0) :
    √(Mps.frob Y) ≤ fro (outs c N) (ins c N) (S.matrixOf c N) := by
  have : outs c N = N ∧ ins c N = N := by rcases hc with rfl | rfl <;> exact ⟨rfl, rfl⟩
  exact (nrm_flat Y).ge.trans (H.nrm_le (by omega) Y (0, ·) (0, ·) (Prod.mk_right_injective 0) (Prod.mk_right_injective 0)
    (by simp [this]) (by simp [this]) (by simp [h, mulVec, dotProduct]))

omit [NeZero N]

theorem traceTotal_eq : S.traceTotal = traceSum (opOf S.frame) (dOf S.frame) (S.tables S.m) := by
  have rows (μ) (a : 9 ≤ μ) (b : μ < 16) (p) (hp : p < S.planes μ) : rowsOf (S.plane μ p) ≤ S.m := by
    simpa [a.not_gt, b] using (H.planes μ (by omega) p hp).2.1
  have key {μ ν} (hν : ν < 16) (h) : S.traces μ ν = (S.mat S.m μ * S.mat S.m ν).trace :=
    (if_pos h).trans (H.ok.trace_eq (by omega) hν (rows μ (by omega) (by omega)) (rows ν (by omega) hν))
  rw [traceTotal, sum_sixteen, @key 10 11 (by omega) (by omega), @key 10 14 (by omega) (by omega), @key 10 9 (by omega) (by omega)]
  refine congrArg (· + _ + _ - _) (sum_congr rfl fun x _ => sum_congr rfl fun y _ => sum_congr rfl fun u _ =>
    sum_congr rfl fun v _ => ?_)
  --> x : Bool;  x✝³ : x ∈ univ;  y : Bool;  x✝² : y ∈ univ;  u : Bool;  x✝¹ : u ∈ univ;  v : Bool
  --> x✝ : v ∈ univ  ⊢ (long)
  cases x <;> cases y <;> cases u <;> cases v <;> rw [key (by decide) (by decide)] <;>
    refine congrArg₂ (· * ·) rfl ?_ <;> simp [leftOf, rightOf, tables] <;> exact trace_mul_comm ..

omit H in
theorem g_eq (x y u v : Bool) : S.g (8 * x.toNat + 4 * y.toNat + 2 * u.toNat + v.toNat) =
    dOf S.frame x * dOf S.frame y * (opOf S.frame).h x y u v ∧
    rightOf (8 * x.toNat + 4 * y.toNat + 2 * u.toNat + v.toNat) = 11 + 2 * v.toNat + y.toNat := by
  cases x <;> cases y <;> cases u <;> cases v <;> exact ⟨rfl, rfl⟩

theorem d_le : ∀ x, |dOf S.frame x| ≤ S.dMax
  | false => H.dMax.1
  | true => H.dMax.2.1

theorem Λ_le (hN : N ≤ S.n) :
    √(∑ x, ∑ u, Mps.frob (diagonal (S.mps N).s⁻¹ * (S.tables N).Λ (opOf S.frame) (dOf S.frame) x u)) ≤ S.bounds.Λ := by
  let p : Seminorm ℝ (Matrix (Fin N) (Fin N) ℝ) := .of (fun A => nrm (flat (diagonal (S.mps N).s⁻¹ * A)))
    (fun _ _ => by rw [mul_add]; exact nrm_add ..) fun _ _ => by rw [mul_smul_comm]; /-> x✝¹ : ℝ;  x✝ : Matrix (Fin N) (Fin N) ℝ  ⊢ nrm (flat (x✝¹ • (diagonal (S.mps N).s⁻¹ * x✝))) = ‖x✝¹‖ * nrm (flat (diagonal (S.mps N).s⁻¹ * x✝)) -/ exact nrm_smul ..
  have sq (A) : Mps.frob (diagonal (S.mps N).s⁻¹ * A) = p A ^ 2 :=
    ((nrm_sq (flat (diagonal (S.mps N).s⁻¹ * A))).trans (Fintype.sum_prod_type _)).symm
  have le {μ} (h : 9 ≤ μ) : p (S.mat N μ) ≤ S.norms μ := by
    have h : liftOf μ = 0 ∧ divOf μ = 0 := ⟨if_neg (by omega), if_neg (by omega)⟩
    exact H.le_norms hN S.s⁻¹ (fun i hi => h.1 ▸ H.inv_le hi) (by simp [h, mps, Heap.mat])
  have sum := le_sum_of_subadditive p (map_zero p).le (map_add_le_add p) (univ : Finset Bool)
  --> sum : ∀ (g : Bool → Matrix (Fin N) (Fin N) ℝ), p (∑ i, g i) ≤ ∑ i, p (g i)
  have each (x u) : p ((S.tables N).Λ (opOf S.frame) (dOf S.frame) x u) ≤ ∑ y, ∑ v,
      2 * |dOf S.frame x * dOf S.frame y * (opOf S.frame).h x y u v| * S.norms (11 + 2 * v.toNat + y.toNat)
      + if x = u then S.dMax * S.norms 10 else 0 := by
    refine (map_add_le_add ..).trans (add_le_add ((sum _).trans (sum_le_sum fun y _ => (sum _).trans (sum_le_sum fun v _ => ?_))) ?_)
    --> y : Bool;  x✝¹ : y ∈ univ;  v : Bool;  x✝ : v ∈ univ
    --> ⊢ p ((2 * dOf S.frame x * dOf S.frame y * (opOf S.frame).h x y u v) • (S.tables N).P v y) ≤ …
    · rw [map_smul_eq_mul]
      --> ⊢ ‖2 * dOf S.frame x * dOf S.frame y * (opOf S.frame).h x y u v‖ * p ((S.tables N).P v y) ≤ …
      exact mul_le_mul (by simp [mul_assoc]) (le (by omega)) (apply_nonneg ..) (by positivity)
    --> ⊢ p ((if x = u then dOf S.frame x else 0) • (S.tables N).Γ) ≤ if x = u then S.dMax * S.norms 10 else 0
    · rw [map_smul_eq_mul]
      --> ⊢ ‖if x = u then dOf S.frame x else 0‖ * p (S.tables N).Γ ≤ if x = u then S.dMax * S.norms 10 else 0
      split_ifs
      --> h✝ : x = u  ⊢ ‖dOf S.frame x‖ * p (S.tables N).Γ ≤ S.dMax * S.norms 10
      · exact mul_le_mul (H.d_le x) (le (by omega)) (apply_nonneg ..) ((abs_nonneg _).trans (H.d_le x))
      --> h✝ : ¬x = u  ⊢ ‖0‖ * p (S.tables N).Γ ≤ 0
      · simp
  simp only [sq, ← Fintype.sum_prod_type']
  --> ⊢ √(∑ x, p (Mps.Tables.Λ (opOf S.frame) (dOf S.frame) (S.tables N) x.1 x.2) ^ 2) ≤ S.bounds.Λ
  refine (Real.sqrt_le_iff.2 ⟨by positivity, sum_sq_le_sq_sum_of_nonneg fun _ _ => apply_nonneg ..⟩).trans
    ((sum_le_sum fun x _ => each ..).trans_eq ?_)
  --> ⊢ ∑ i, (∑ y, ∑ v, 2 * |dOf S.frame i.1 * dOf S.frame y * (opOf S.frame).h i.1 y i.2 v| * S.norms (11 + 2 * v.toNat + y.toNat) + if i.1 = i.2 then S.dMax * S.norms 10 else 0) = S.bounds.Λ
  simp only [bounds, sum_sixteen, @g_eq S, Fintype.sum_prod_type, sum_add_distrib, sum_ite_eq, mem_univ, if_true]
  --> ⊢ ∑ x, ∑ x_1, ∑ x_2, ∑ x_3, 2 * |dOf S.frame x * dOf S.frame x_2 * (opOf S.frame).h x x_2 x_1 x_3| * S.norms (11 + 2 * x_3.toNat + x_2.toNat) + ∑ x, S.dMax * S.norms 10 = ∑ x, ∑ x_1, ∑ x_2, ∑ x_3, 2 * |dOf S.frame x * dOf S.frame x_1 * (opOf S.frame).h x x_1 x_2 x_3| * S.norms (11 + 2 * x_3.toNat + x_1.toNat) + 2 * S.dMax * S.norms 10
  exact congrArg₂ (· + ·) (sum_congr rfl fun _ _ => sum_comm) (by simp [mul_assoc])

theorem abs_value_sub_le (hT : S.Tested) (hC : (S.mps S.n).Contracts (S.η ·))
    (hF : Frame (opOf S.frame) (dOf S.frame) (fun _ => 1) S.C S.τ) : |value - S.speed| ≤ S.radius := by
  obtain ⟨hm, hmn, -⟩ := H.sizes
  --> hm : 0 < S.m;  hmn : S.m ≤ S.n
  have : NeZero S.m := ⟨by omega⟩
  have : NeZero S.n := ⟨by omega⟩
  have small (c) (h : 0 < c ∧ c < 5) := (H.ready hmn (by omega)).fro_le (H.tests.2.2 c h.2)
    (hT.mono fun d hd => by simpa only [if_neg h.1.ne'] using hd c (by omega))
  --> small : ∀ (c : ℕ), 0 < c ∧ c < 5 → fro (outs c S.m) (ins c S.m) (S.matrixOf c S.m) ≤ S.bound c
  have diags (i : Fin S.m) := H.diags i (by omega)
  --> diags : ∀ (i : Fin S.m), 0 < S.s ↑i ∧ 0 < S.η ↑i ∧ 0 < S.diag 2 ↑i ∧ 1 ≤ S.diag 2 ↑i ^ 4 * (1 - S.dMax * (1 - S.η ↑i)) ∧ 1 ≤ S.diag 4 ↑i ∧ 1 ≤ S.diag 4 ↑i * S.s ↑i ∧ 1 ≤ (S.diag 5 ↑i * S.s ↑i) ^ 2 * S.η ↑i ∧ ∀ k < 8, |S.diag k ↑i| ≤ S.diagMax k
  have max (k) (hk) (i : Fin S.m) := (diags i).2.2.2.2.2.2.2 k hk
  --> max : ∀ k < 8, ∀ (i : Fin S.m), |S.diag k ↑i| ≤ S.diagMax k
  have pos : 0 < S.diagMax 4 := by linarith [(abs_le.1 (max 4 (by omega) 0)).2, (diags 0).2.2.2.2.1]
  have cert : (S.mps S.n).Cert (opOf S.frame) (dOf S.frame) (S.X S.n) (S.η ·) (Fin.castLEEmb hmn) (S.X S.m) (S.tables S.m)
      (S.diag 2 ·) S.bounds := by
    refine ⟨hC, (H.normBound_le le_rfl two_pos).trans ((H.ready le_rfl (by omega)).fro_le (H.tests.2.2 0 (by omega))
      (hT.mono fun d hd => hd 0 (by omega))), (H.normBound_le hmn one_lt_two).trans (small 1 (by omega)), ?_,
      (H.resP_le hmn).trans (small 2 (by omega)), H.Λ_le hmn,
      (H.frob_le (.inl rfl) (H.is hmn).resW).trans (small 3 (by omega)),
      (H.frob_le (.inr rfl) (H.is hmn).resΓ).trans (small 4 (by omega)), by simp only [bounds, sum_sixteen, g_eq, le_rfl], H.d_le,
      fun i => ⟨(diags i).2.2.1, (abs_le.1 (max 2 (by omega) i)).2, (diags i).2.2.2.1⟩, inv_pos.2 pos,
      fun i => inv_le_of_inv_le₀ (diags i).1 (abs_le.1 ((H.inv_le (i.2.trans_le hmn)).trans (max 4 (by omega) i))).2⟩
    --> ⊢ √(∑ i ∈ (Finset.map (Fin.castLEEmb hmn) univ)ᶜ, (S.mps S.n).s i ^ 2) ≤ S.bounds.dropped
    refine Real.sqrt_le_sqrt ?_
    --> ⊢ ∑ i ∈ …, (S.mps S.n).s i ^ 2 ≤ ∑ i ∈ range S.n, if S.m ≤ i then S.s i ^ 2 else 0
    rw [sum_range, ← sum_filter]
    --> ⊢ ∑ i ∈ (Finset.map (Fin.castLEEmb hmn) univ)ᶜ, (S.mps S.n).s i ^ 2 ≤ ∑ a with S.m ≤ ↑a, S.s ↑a ^ 2
    refine sum_le_sum_of_subset_of_nonneg (fun i hi => mem_filter.2 ⟨mem_univ i, not_lt.1 fun h => ?_⟩) fun _ _ _ => sq_nonneg _
    --> i : Fin S.n;  hi : i ∈ (Finset.map (Fin.castLEEmb hmn) univ)ᶜ;  h : ↑i < S.m  ⊢ False
    exact mem_compl.1 hi (mem_map.2 ⟨⟨i, h⟩, mem_univ _, rfl⟩)
  have h1 : |value - (S.mps S.m).speed _ _ _| ≤ _ := cert.abs_value_sub_le hF
  --> h1 : |value - (S.mps S.m).speed (opOf S.frame) (dOf S.frame) (S.tables S.m)| ≤ (S.mps S.n).error S.C S.τ S.bounds
  have h2 := (H.ready hmn (by omega)).abs_le H.tests.1 H.tests.2.1 (hT.mono fun d hd => hd 5 (by omega))
  --> h2 : |S.matrixOf 5 S.m 0 0| ≤ S.bound 5
  rw [Setup.matrixOf, Setup.apply, Nat.zero_div, H.code, (output_eq 5 (by omega) 0 (by omega)).1, Fin.ofNat_zero,
    (H.is hmn).speed (by ext; simp [Pi.single_apply]), H.traceTotal_eq] at h2
  --> h2 : |S.speed - 25 + traceSum (opOf S.frame) (dOf S.frame) (S.tables S.m) + 25 - traceSum (opOf S.frame) (dOf S.frame) (S.tables S.m) - (S.mps S.m).speed (opOf S.frame) (dOf S.frame) (S.tables S.m)| ≤ S.bound 5
  have h3 : ∑ i, (S.mps S.n).b i ^ 2 ≤ S.norms 5 ^ 2 := by
    refine le_trans ?_ (pow_le_pow_left₀ (nrm_nonneg _) (H.view_le le_rfl 5) 2)
    --> ⊢ ∑ i, (S.mps S.n).b i ^ 2 ≤ nrm (flat ((S.env S.n).view 5)) ^ 2
    rw [← (H.is le_rfl).b, nrm_sq, Fintype.sum_prod_type]
    --> ⊢ ∑ i, ((S.env S.n).view 5).col 0 i ^ 2 ≤ ∑ x, ∑ y, flat ((S.env S.n).view 5) (x, y) ^ 2
    exact sum_le_sum fun i _ => single_le_sum (f := fun j => (S.env S.n).view 5 i j ^ 2) (fun _ _ => sq_nonneg _) (mem_univ 0)
  obtain ⟨-, -, hC, hτ⟩ := H.dMax
  --> hC : 0 ≤ S.C;  hτ : 0 ≤ S.τ
  grw [Mps.error, h3, Mps.Bounds.valueError, show S.bounds.sMin = (S.diagMax 4)⁻¹ from rfl, div_inv_eq_mul] at h1
  --> h1 : … ≤ 1.001 * S.C * S.bounds.R ^ 2 + S.bounds.dropped * (S.bounds.R + S.bounds.R0) + (S.bounds.Γ * S.bounds.W + S.bounds.Λ * S.bounds.P + S.bounds.g * (1.5 * S.bounds.wMax ^ 2 * S.bounds.W + S.bounds.P * S.diagMax 4) ^ 2) + 1e8 * S.τ * (1 + S.bounds.R ^ 2 + (1 + S.C) * S.norms 5 ^ 2)
  refine le_trans (le_of_eq ?_) ((abs_sub _ _).trans ((add_le_add h1 h2).trans_eq ?_))
  --> ⊢ |value - S.speed| = |value - (S.mps S.m).speed (opOf S.frame) (dOf S.frame) (S.tables S.m) - (S.speed - 25 + traceSum (opOf S.frame) (dOf S.frame) (S.tables S.m) + 25 - traceSum (opOf S.frame) (dOf S.frame) (S.tables S.m) - (S.mps S.m).speed (opOf S.frame) (dOf S.frame) (S.tables S.m))|
  · ring_nf
  --> ⊢ 1.001 * S.C * S.bounds.R ^ 2 + S.bounds.dropped * (S.bounds.R + S.bounds.R0) + (S.bounds.Γ * S.bounds.W + S.bounds.Λ * S.bounds.P + S.bounds.g * (1.5 * S.bounds.wMax ^ 2 * S.bounds.W + S.bounds.P * S.diagMax 4) ^ 2) + 1e8 * S.τ * (1 + S.bounds.R ^ 2 + (1 + S.C) * S.norms 5 ^ 2) + S.bound 5 = S.radius
  · norm_num [radius]

-- Left out here: 11 repetitive declarations (store, program, copies, …, passes).
end Checked
end Program
end
end Ver
open Numerics
namespace Probe.Cheb

/-- These are the first two hypotheses of `program.contracts`. -/
theorem ready (h : Facts) : (∀ k < 2, (program.side k).Checked) ∧ Likely fun d => ∀ k < 2, (program.side k).Passes d := by
  obtain ⟨-, -, -, -, -, -, -, -, C, -, P, -⟩ := h
  exact ⟨C, Likely.mono P fun d h k hk => passes (h.2.1 k hk)⟩

end Probe.Cheb
end

section -- Ver.Twins
/-! `numerics.py` is a `Program`. Nothing here looks inside the decoder, the sizes or the plan. -/

open Ver Numerics Finset

noncomputable def program : Program where
  word := verWord
  plane := verPlane
  pad := verPad
  words := verWords
  code := verCode
  n := verN
  m := verM
  root := verRoot
  base := verBase
  near := verNear
  step := verStep
  diagMax := verDiagMax
  norms := verNorm
  diag := verDiag
  probes := verProbes
  coins := verCoins
  x := verX
  y := verY
  ρ := verRho
  bound := verBound
  err := verErr
  s := verS
  η := verEta
  frame := verFrame
  dMax := verDMax
  speed := verSpeed
  C := verC
  τ := verTau

macro "twin_field " f:ident " := " e:term : command =>
  `(theorem $(Lean.mkIdent (`Numerics ++ f.getId ++ `twin)) : $f = $e := by rfl)

macro "twin " f:ident " := " e:term : command => `(theorem $(Lean.mkIdent (`Numerics ++ f.getId ++ `twin)) : $f = $e := by
  rewrite [$(Lean.mkIdent (`Numerics ++ f.getId ++ `eq_unfold)):ident]; twins; generalize program = S; rfl)

twin_field verWord := program.word
twin_field verPlane := program.plane
twin_field verPad := program.pad
twin_field verWords := program.words
twin_field verCode := program.code
twin_field verN := program.n
twin_field verM := program.m
twin_field verRoot := program.root
twin_field verBase := program.base
twin_field verNear := program.near
twin_field verStep := program.step
twin_field verDiagMax := program.diagMax
twin_field verNorm := program.norms
twin_field verDiag := program.diag
twin_field verProbes := program.probes
twin_field verCoins := program.coins
twin_field verX := program.x
twin_field verY := program.y
twin_field verRho := program.ρ
twin_field verBound := program.bound
twin_field verErr := program.err
twin_field verS := program.s
twin_field verEta := program.η
twin_field verFrame := program.frame
twin_field verDMax := program.dMax
twin_field verSpeed := program.speed
twin_field verC := program.C
twin_field verTau := program.τ
twin verPow := pow2
twin verPlanes := program.planes
twin verRowsOf := rowsOf
twin verChunksOf := chunksOf
twin verColsOf := colsOf
twin verExpoOf := expoOf
twin verExpo := fun μ p => expoOf (program.plane μ p)
twin verRow := rowAt
twin verLane := lane
twin verAt := program.digit
twin verDigit := program.store.digit
twin verUnequal := program.unequal
twin verTimes := Heap.times
twin verSquare := Heap.square
twin verOverlap := program.overlap
twin verTrace := program.trace
twin verDiv := divOf
twin verLift := liftOf
twin verPlaneNorm := fun μ => program.planeNorm program.n (divOf μ) (program.diag (max 4 (liftOf μ)))
twin verTraces := program.traces
twin verG := program.g
twin verLeft := leftOf
twin verRight := rightOf
twin verTraceSum := program.traceTotal
twin verNode := node
twin verSums := program.sums
twin verDivisor := program.divisor
twin verTerms := program.terms
twin verTerm := program.term
twin verMatrix := program.matrix
twin verArgument := program.argument
twin verSource := program.source
twin verDiagOf := program.diagOf
twin verFactor := program.factor
twin verConst := program.const
twin verScale := fun x j y => program.near x * (program.diag (program.diagOf x) j * y)
twin verSize := fun c => if c = 0 then program.n else program.m
twin verIns := ins
twin verOuts := outs
twin verAddress := address
twin verFar := fun ν N => program.far N ν
twin rndGain := Probe.gain
twin rndSharp := Probe.sharp
twin verDropped := program.bounds.dropped
twin verLambda := program.bounds.Λ
twin verGNorm := program.bounds.g
twin verError := program.radius

theorem Numerics.rndCoins.twin : rndCoins = Probe.coins := by ext; /-> x✝² : Chance.Draw;  x✝¹ x✝ : ℕ  ⊢ rndCoins x✝² x✝¹ x✝ = Probe.coins x✝² x✝¹ x✝ -/ exact Probe.coins_eq ..

namespace Ver

theorem le_ite_le (x y : ℝ) : x ≤ if x ≤ y then y else x := by split_ifs <;> simp [*]

macro "transfer " h:term : tactic => `(tactic| (have h := $h; revert h; twins; generalize program = S; exact id))

theorem program_defined : program.Defined where
  code := congrArg Code.mk (verCode.twin.symm.trans (verCode.eq_unfold.trans theCode.eq_unfold.symm))
  base i := by transfer verBase.eq_def i
  frame := ⟨rfl, rfl, rfl, rfl⟩
  diag _ := ⟨rfl, rfl, rfl⟩
  norms μ := by transfer (le_ite_le _ _).trans (verNorm.eq_def μ).ge
  err c k u := by transfer verErr.eq_def c k u

end Ver
end

section -- Ver.Glue
open Numerics Finset

namespace Ver

theorem program_checked (h : Facts) : program.Checked := by
  obtain ⟨h1, h2, h3, h4, h5, h6, h7, h8, -⟩ := h
  --> h1 : 0 < verM ∧ verM ≤ verN ∧ verN ≤ verPad ∧ verPad ≤ verWords ∧ verN ≤ verRoot * verRoot
  --> h2 : ∀ k < verWords, verLarge (verWord k) k = 0
  --> h3 : ∀ mu < 784, ∀ p < verPlanes mu, verColsOf (verPlane mu p) ≤ verPad ∧ (verRowsOf (verPlane mu p) ≤ if mu < 9 then verPad else if mu < 16 then verM else verProbes ((mu - 16) / 128)) ∧ (16 ≤ mu ∨ verRow (verPlane mu p) (verRowsOf (verPlane mu p)) ≤ verWords) ∧ (¬(mu < 2 ∨ mu = 4) ∨ verExpo mu p = verExpo (mu + 2) p ∧ verUnequal (verPlane mu p) (verPlane (mu + 2) p) = 0)
  --> h4 : verPlanes 0 = verPlanes 2 ∧ verPlanes 1 = verPlanes 3 ∧ verPlanes 4 = verPlanes 6
  --> h5 : ∀ i < verN, 0 < verS i ∧ 0 < verEta i ∧ 0 < verDiag 2 i ∧ 1 ≤ verDiag 2 i ^ 4 * (1 - verDMax * (1 - verEta i)) ∧ 1 ≤ verDiag 4 i ∧ 1 ≤ verDiag 4 i * verS i ∧ 1 ≤ (verDiag 5 i * verS i) ^ 2 * verEta i ∧ ∀ k < 8, |verDiag k i| ≤ verDiagMax k
  --> h6 : ∀ x < 512, |verConst x - verNear x| ≤ verPow 292 / 1024
  --> h7 : verCoins 5 = 0 ∧ verProbes 5 = 1 ∧ ∀ c < 5, verCoins c ≠ 0 ∧ 0 < verX c ∧ 0 < verY c ∧ 0 < verRho c ∧ 0 < rndGain (verProbes c) (verCoins c) (verX c)
  --> h8 : |verFrame 6| ≤ verDMax ∧ |verFrame 7| ≤ verDMax ∧ 0 ≤ verC ∧ 0 ≤ verTau
  rewrite [verLarge.eq_unfold] at h2
  --> h2 : ∀ k < verWords, (fun x k => if x % 4294967296 < 67108864 ∧ x / 4294967296 < 67108864 ∧ (verPad ≤ k ∨ x = 144115188109410304) then 0 else 1) (verWord k) k = 0
  exact ⟨program_defined, by transfer h1, by transfer h2, by transfer h3, by transfer h4, by transfer h5,
    by transfer h6, by transfer h7, by transfer h8⟩

theorem kernel_of (H : Heap) (vec : ℕ → ℕ) (dot) {f x y : ℕ → ℕ}
    (h : vec = fun a => if a < H.pad ∨ f a = 0 then 144115188109410304 else verPair (x a) (y a))
    (hd : ∀ p q n, dot p q n = ∑ k ∈ range (n * 28),
      (H.word (p + k) + vec (q + k)) % 4294967296 * ((H.word (p + k) + vec (q + k)) / 4294967296)) : H.Kernel vec dot := by
  refine ⟨fun a => ?_, fun a ha => h ▸ if_pos (.inl ha), by rewrite [wino.eq_unfold]; /-> ⊢ ∀ (p q n : ℕ), dot p q n = ∑ k ∈ range (n * chunk), (fun a b => (a + b) % 4294967296 * ((a + b) / 4294967296)) (H.word (p + k)) (vec (q + k)) -/ exact hd⟩
  --> a : ℕ  ⊢ vec a % 4294967296 < 67108864
  simp only [h, verPair]
  --> ⊢ (if a < H.pad ∨ f a = 0 then 144115188109410304 else x a % 67108864 + 4294967296 * (y a % 67108864)) % 4294967296 < 67108864
  split_ifs <;> omega

set_option hygiene false in
macro "ver_layer " l:num : tactic =>
  let n (x : String) (suffix := "_def") (k := 0) := Lean.mkIdent (.mkSimple s!"{x}{l.getNat + k}{suffix}")
  `(tactic| (
    have K := kernel_of S.toHeap _ $(n "dot" "") $(n "word") fun p q n => by fast_dot $(n "dot") $(n "dot" "__def")
    rewrite [← show words $l = $(n "word" "") by rewrite [words_def]; rfl] at K
    have e : S.product c $l $(n "dot" "") = $(n "raw" "") := by rewrite [$(n "raw"):ident, $(n "base"):ident, $(n "inner"):ident]; rfl
    replace L := L.succ $(n "y" "" 1) $(n "dot" "") (by rewrite [show zs $l = $(n "z" "") by rewrite [zs_def]; rfl, $(n "z"):ident]; rfl)
      (by rewrite [e, $(n "y" "_def" 1):ident]; rfl) K))

theorem program_run (d : Chance.Draw) (c : ℕ) : program.Run d c (if c = 0 then program.n else program.m) (verTest d c) := by
  rewrite [verTest.eq_def]
  twins
  generalize program = S
  --> S : Program  ⊢ (long)
  open_lets
  --> N : ℕ;  N_def : N = (fun c => if c = 0 then S.n else S.m) c;  k : ℕ;  k_def : k = S.probes c
  --> probe : ℕ → ℝ
  --> probe_def : probe = fun x => if S.coins c = 0 then 1 else ↑(Probe.coins d (S.coins c) x) - 30 * ↑(S.coins c)
  --> y0 : ℕ → ℕ → ℕ → ℝ
  --> y0_def : y0 = fun u t j => if u * N + j < ins c N then probe (t * ins c N + (u * N + j)) else 0
  --> z0 : ℕ → ℕ → ℕ → ℝ
  --> z0_def : z0 = fun v t j => have nu := node c 0 v; ∑ e ∈ range (S.terms nu), (fun x j y => S.near x * (S.diag (S.diagOf x) j * y)) (S.term nu e) j (y0 (S.source (S.term nu e)) t j)
  --> digit0 : ℕ → ℕ → ℕ → ℕ
  --> digit0_def : digit0 = fun x a j => have y := verPlaneTable (x - 1); have t := 2 * (a - rowAt y 0) / colsOf y; have i := 2 * (a - rowAt y t) + j; if x = 0 then 33554432 else verRound (x - 1) N i (z0 (x / 16 % 16) t (min i (N - 1)))
  --> word0 : ℕ → ℕ
  --> word0_def : word0 = fun a => if a < S.pad ∨ verFind c 0 a = 0 then 144115188109410304 else verPair (digit0 (verFind c 0 a) a 1) (digit0 (verFind c 0 a) a 0)
  --> dot0_ dot0 : ℕ → ℕ → ℕ → ℕ
  --> dot0_def : dot0 = fun p_ q_ n_ => have term_ := fun a_ b_ => (a_ + b_) % 4294967296 * ((a_ + b_) / 4294967296); if p_ + n_ * 28 ≤ 5169136 ∧ q_ + n_ * 28 ≤ 128072 then dot0_ p_ q_ n_ else ∑ k_ ∈ range (n_ * 28), term_ (S.word (p_ + k_)) (word0 (q_ + k_))
  --> inner0 : ℕ → ℕ → ℕ → ℕ → ℝ
  --> inner0_def : inner0 = fun nu x a t => have term := fun y => pow2 (expoOf y) * ↑(dot0 a (address y t) (min (chunksOf x) (chunksOf y))); have mu := 16 + node c 0 (S.argument nu); ∑ q ∈ range (S.planes mu), term (S.plane mu q)
  --> base0 : ℕ → ℕ → ℕ → ℝ
  --> base0_def : base0 = fun u p t => inner0 (node c 0 u) (S.plane (S.matrix (node c 0 u)) p) 0 t
  --> raw0 : ℕ → ℕ → ℕ → ℕ → ℝ
  --> raw0_def : raw0 = fun u i t j => have nu := node c 0 u; have term := fun p x => if 8 * i + j < rowsOf x then pow2 (expoOf x) * (inner0 nu x (rowAt x (8 * i + j)) t - base0 u p t) else 0; ∑ p ∈ range (S.planes (S.matrix nu)), term p (S.plane (S.matrix nu) p)
  --> y1 : ℕ → ℕ → ℕ → ℝ
  --> y1_def : y1 = fun u t j => if u < 16 * (0 + 1) then y0 u t j else S.diag (liftOf (S.matrix (node c 0 u))) j * (raw0 (u % 16) (j / 8) t (j % 8) - raw0 (u % 16) (j / 8) k (j % 8))
  --> z1 : ℕ → ℕ → ℕ → ℝ
  --> z1_def : z1 = fun v t j => have nu := node c 1 v; ∑ e ∈ range (S.terms nu), (fun x j y => S.near x * (S.diag (S.diagOf x) j * y)) (S.term nu e) j (y1 (S.source (S.term nu e)) t j)
  --> digit1 : ℕ → ℕ → ℕ → ℕ
  --> digit1_def : digit1 = fun x a j => have y := verPlaneTable (x - 1); have t := 2 * (a - rowAt y 0) / colsOf y; have i := 2 * (a - rowAt y t) + j; if x = 0 then 33554432 else verRound (x - 1) N i (z1 (x / 16 % 16) t (min i (N - 1)))
  --> word1 : ℕ → ℕ
  --> word1_def : word1 = fun a => if a < S.pad ∨ verFind c 1 a = 0 then 144115188109410304 else verPair (digit1 (verFind c 1 a) a 1) (digit1 (verFind c 1 a) a 0)
  --> dot1_ dot1 : ℕ → ℕ → ℕ → ℕ
  --> dot1_def : dot1 = fun p_ q_ n_ => have term_ := fun a_ b_ => (a_ + b_) % 4294967296 * ((a_ + b_) / 4294967296); if p_ + n_ * 28 ≤ 5169136 ∧ q_ + n_ * 28 ≤ 624456 then dot1_ p_ q_ n_ else ∑ k_ ∈ range (n_ * 28), term_ (S.word (p_ + k_)) (word1 (q_ + k_))
  --> inner1 : ℕ → ℕ → ℕ → ℕ → ℝ
  --> inner1_def : inner1 = fun nu x a t => have term := fun y => pow2 (expoOf y) * ↑(dot1 a (address y t) (min (chunksOf x) (chunksOf y))); have mu := 16 + node c 1 (S.argument nu); ∑ q ∈ range (S.planes mu), term (S.plane mu q)
  --> base1 : ℕ → ℕ → ℕ → ℝ
  --> base1_def : base1 = fun u p t => inner1 (node c 1 u) (S.plane (S.matrix (node c 1 u)) p) 0 t
  --> raw1 : ℕ → ℕ → ℕ → ℕ → ℝ
  --> raw1_def : raw1 = fun u i t j => have nu := node c 1 u; have term := fun p x => if 8 * i + j < rowsOf x then pow2 (expoOf x) * (inner1 nu x (rowAt x (8 * i + j)) t - base1 u p t) else 0; ∑ p ∈ range (S.planes (S.matrix nu)), term p (S.plane (S.matrix nu) p)
  --> y2 : ℕ → ℕ → ℕ → ℝ
  --> y2_def : y2 = fun u t j => if u < 16 * (1 + 1) then y1 u t j else S.diag (liftOf (S.matrix (node c 1 u))) j * (raw1 (u % 16) (j / 8) t (j % 8) - raw1 (u % 16) (j / 8) k (j % 8))
  --> z2 : ℕ → ℕ → ℕ → ℝ
  --> z2_def : z2 = fun v t j => have nu := node c 2 v; ∑ e ∈ range (S.terms nu), (fun x j y => S.near x * (S.diag (S.diagOf x) j * y)) (S.term nu e) j (y2 (S.source (S.term nu e)) t j)
  --> digit2 : ℕ → ℕ → ℕ → ℕ
  --> digit2_def : digit2 = fun x a j => have y := verPlaneTable (x - 1); have t := 2 * (a - rowAt y 0) / colsOf y; have i := 2 * (a - rowAt y t) + j; if x = 0 then 33554432 else verRound (x - 1) N i (z2 (x / 16 % 16) t (min i (N - 1)))
  --> word2 : ℕ → ℕ
  --> word2_def : word2 = fun a => if a < S.pad ∨ verFind c 2 a = 0 then 144115188109410304 else verPair (digit2 (verFind c 2 a) a 1) (digit2 (verFind c 2 a) a 0)
  --> dot2_ dot2 : ℕ → ℕ → ℕ → ℕ
  --> dot2_def : dot2 = fun p_ q_ n_ => have term_ := fun a_ b_ => (a_ + b_) % 4294967296 * ((a_ + b_) / 4294967296); if p_ + n_ * 28 ≤ 5169136 ∧ q_ + n_ * 28 ≤ 456008 then dot2_ p_ q_ n_ else ∑ k_ ∈ range (n_ * 28), term_ (S.word (p_ + k_)) (word2 (q_ + k_))
  --> inner2 : ℕ → ℕ → ℕ → ℕ → ℝ
  --> inner2_def : inner2 = fun nu x a t => have term := fun y => pow2 (expoOf y) * ↑(dot2 a (address y t) (min (chunksOf x) (chunksOf y))); have mu := 16 + node c 2 (S.argument nu); ∑ q ∈ range (S.planes mu), term (S.plane mu q)
  --> base2 : ℕ → ℕ → ℕ → ℝ
  --> base2_def : base2 = fun u p t => inner2 (node c 2 u) (S.plane (S.matrix (node c 2 u)) p) 0 t
  --> raw2 : ℕ → ℕ → ℕ → ℕ → ℝ
  --> raw2_def : raw2 = fun u i t j => have nu := node c 2 u; have term := fun p x => if 8 * i + j < rowsOf x then pow2 (expoOf x) * (inner2 nu x (rowAt x (8 * i + j)) t - base2 u p t) else 0; ∑ p ∈ range (S.planes (S.matrix nu)), term p (S.plane (S.matrix nu) p)
  --> y3 : ℕ → ℕ → ℕ → ℝ
  --> y3_def : y3 = fun u t j => if u < 16 * (2 + 1) then y2 u t j else S.diag (liftOf (S.matrix (node c 2 u))) j * (raw2 (u % 16) (j / 8) t (j % 8) - raw2 (u % 16) (j / 8) k (j % 8))
  --> z3 : ℕ → ℕ → ℕ → ℝ
  --> z3_def : z3 = fun v t j => have nu := node c 3 v; ∑ e ∈ range (S.terms nu), (fun x j y => S.near x * (S.diag (S.diagOf x) j * y)) (S.term nu e) j (y3 (S.source (S.term nu e)) t j)
  --> digit3 : ℕ → ℕ → ℕ → ℕ
  --> digit3_def : digit3 = fun x a j => have y := verPlaneTable (x - 1); have t := 2 * (a - rowAt y 0) / colsOf y; have i := 2 * (a - rowAt y t) + j; if x = 0 then 33554432 else verRound (x - 1) N i (z3 (x / 16 % 16) t (min i (N - 1)))
  --> word3 : ℕ → ℕ
  --> word3_def : word3 = fun a => if a < S.pad ∨ verFind c 3 a = 0 then 144115188109410304 else verPair (digit3 (verFind c 3 a) a 1) (digit3 (verFind c 3 a) a 0)
  --> dot3_ dot3 : ℕ → ℕ → ℕ → ℕ
  --> dot3_def : dot3 = fun p_ q_ n_ => have term_ := fun a_ b_ => (a_ + b_) % 4294967296 * ((a_ + b_) / 4294967296); if p_ + n_ * 28 ≤ 5169136 ∧ q_ + n_ * 28 ≤ 223048 then dot3_ p_ q_ n_ else ∑ k_ ∈ range (n_ * 28), term_ (S.word (p_ + k_)) (word3 (q_ + k_))
  --> inner3 : ℕ → ℕ → ℕ → ℕ → ℝ
  --> inner3_def : inner3 = fun nu x a t => have term := fun y => pow2 (expoOf y) * ↑(dot3 a (address y t) (min (chunksOf x) (chunksOf y))); have mu := 16 + node c 3 (S.argument nu); ∑ q ∈ range (S.planes mu), term (S.plane mu q)
  --> base3 : ℕ → ℕ → ℕ → ℝ
  --> base3_def : base3 = fun u p t => inner3 (node c 3 u) (S.plane (S.matrix (node c 3 u)) p) 0 t
  --> raw3 : ℕ → ℕ → ℕ → ℕ → ℝ
  --> raw3_def : raw3 = fun u i t j => have nu := node c 3 u; have term := fun p x => if 8 * i + j < rowsOf x then pow2 (expoOf x) * (inner3 nu x (rowAt x (8 * i + j)) t - base3 u p t) else 0; ∑ p ∈ range (S.planes (S.matrix nu)), term p (S.plane (S.matrix nu) p)
  --> y4 : ℕ → ℕ → ℕ → ℝ
  --> y4_def : y4 = fun u t j => if u < 16 * (3 + 1) then y3 u t j else S.diag (liftOf (S.matrix (node c 3 u))) j * (raw3 (u % 16) (j / 8) t (j % 8) - raw3 (u % 16) (j / 8) k (j % 8))
  --> z4 : ℕ → ℕ → ℕ → ℝ
  --> z4_def : z4 = fun v t j => have nu := node c 4 v; ∑ e ∈ range (S.terms nu), (fun x j y => S.near x * (S.diag (S.diagOf x) j * y)) (S.term nu e) j (y4 (S.source (S.term nu e)) t j)
  --> digit4 : ℕ → ℕ → ℕ → ℕ
  --> digit4_def : digit4 = fun x a j => have y := verPlaneTable (x - 1); have t := 2 * (a - rowAt y 0) / colsOf y; have i := 2 * (a - rowAt y t) + j; if x = 0 then 33554432 else verRound (x - 1) N i (z4 (x / 16 % 16) t (min i (N - 1)))
  --> word4 : ℕ → ℕ
  --> word4_def : word4 = fun a => if a < S.pad ∨ verFind c 4 a = 0 then 144115188109410304 else verPair (digit4 (verFind c 4 a) a 1) (digit4 (verFind c 4 a) a 0)
  --> dot4_ dot4 : ℕ → ℕ → ℕ → ℕ
  --> dot4_def : dot4 = fun p_ q_ n_ => have term_ := fun a_ b_ => (a_ + b_) % 4294967296 * ((a_ + b_) / 4294967296); if p_ + n_ * 28 ≤ 5169136 ∧ q_ + n_ * 28 ≤ 2492 then dot4_ p_ q_ n_ else ∑ k_ ∈ range (n_ * 28), term_ (S.word (p_ + k_)) (word4 (q_ + k_))
  --> inner4 : ℕ → ℕ → ℕ → ℕ → ℝ
  --> inner4_def : inner4 = fun nu x a t => have term := fun y => pow2 (expoOf y) * ↑(dot4 a (address y t) (min (chunksOf x) (chunksOf y))); have mu := 16 + node c 4 (S.argument nu); ∑ q ∈ range (S.planes mu), term (S.plane mu q)
  --> base4 : ℕ → ℕ → ℕ → ℝ
  --> base4_def : base4 = fun u p t => inner4 (node c 4 u) (S.plane (S.matrix (node c 4 u)) p) 0 t
  --> raw4 : ℕ → ℕ → ℕ → ℕ → ℝ
  --> raw4_def : raw4 = fun u i t j => have nu := node c 4 u; have term := fun p x => if 8 * i + j < rowsOf x then pow2 (expoOf x) * (inner4 nu x (rowAt x (8 * i + j)) t - base4 u p t) else 0; ∑ p ∈ range (S.planes (S.matrix nu)), term p (S.plane (S.matrix nu) p)
  --> y5 : ℕ → ℕ → ℕ → ℝ
  --> y5_def : y5 = fun u t j => if u < 16 * (4 + 1) then y4 u t j else S.diag (liftOf (S.matrix (node c 4 u))) j * (raw4 (u % 16) (j / 8) t (j % 8) - raw4 (u % 16) (j / 8) k (j % 8))
  --> z5 : ℕ → ℕ → ℕ → ℝ
  --> z5_def : z5 = fun v t j => have nu := node c 5 v; ∑ e ∈ range (S.terms nu), (fun x j y => S.near x * (S.diag (S.diagOf x) j * y)) (S.term nu e) j (y5 (S.source (S.term nu e)) t j)
  --> zs : ℕ → ℕ → ℕ → ℕ → ℝ
  --> zs_def : zs = fun l v t j => if l = 0 then z0 v t j else if l = 1 then z1 v t j else if l = 2 then z2 v t j else if l = 3 then z3 v t j else z4 v t j
  --> words : ℕ → ℕ → ℕ
  --> words_def : words = fun l a => if l = 0 then word0 a else if l = 1 then word1 a else if l = 2 then word2 a else if l = 3 then word3 a else word4 a
  --> entry : ℕ → ℕ → ℕ → ℕ → ℝ
  --> entry_def : entry = fun l y t j => if t < rowsOf y ∧ j / 2 < chunksOf y * 28 then pow2 (expoOf y) * (↑(lane (words l (rowAt y t + j / 2)) (j + 1)) - 33554432) else 0
  --> far : ℕ → ℕ → ℕ → ℕ
  --> far_def : far = fun l v t => have nu := node c l v; ∑ j ∈ range S.pad, (fun ν N => S.far N ν) nu N j (zs l v t (min j (N - 1))) (∑ q ∈ range (S.planes (16 + nu)), entry l (S.plane (16 + nu) q) t j)
  --> bad : ℕ
  --> bad_def : bad = ∑ x ∈ range (80 * k), if x % 16 < S.sums c (x / 16 % 5) then far (x / 16 % 5) (x % 16) (x / 80) else 0
  --> image : ℕ → ℕ → ℝ;  image_def : image = fun t i => z5 (i / N) t (i % N);  error : ℝ
  --> error_def : error = √↑k * (S.err c 11 0 + S.err c 11 1 + S.err c 11 2 + S.err c 11 3)
  --> rndHalf0 : ℕ → ℕ → ℝ
  --> rndHalf0_def : rndHalf0 = fun s_ t_ => if t_ ≤ s_ then ∑ i_ ∈ range (outs c N), image s_ i_ * image t_ i_ else 0
  --> rndGram0 : ℕ → ℕ → ℝ;  rndGram0_def : rndGram0 = fun s_ t_ => rndHalf0 (max s_ t_) (min s_ t_)
  --> rndFro : ℝ;  rndFro_def : rndFro = √(∑ t_ ∈ range k, ∑ i_ ∈ range (outs c N), image t_ i_ ^ 2)
  --> rndHalf1 : ℕ → ℕ → ℝ
  --> rndHalf1_def : rndHalf1 = fun s_ t_ => if t_ ≤ s_ then ∑ i_ ∈ range k, rndGram0 s_ i_ * rndGram0 t_ i_ else 0
  --> rndGram1 : ℕ → ℕ → ℝ;  rndGram1_def : rndGram1 = fun s_ t_ => rndHalf1 (max s_ t_) (min s_ t_)
  --> rndHalf2 : ℕ → ℕ → ℝ
  --> rndHalf2_def : rndHalf2 = fun s_ t_ => if t_ ≤ s_ then ∑ i_ ∈ range k, rndGram1 s_ i_ * rndGram1 t_ i_ else 0
  --> rndGram2 : ℕ → ℕ → ℝ;  rndGram2_def : rndGram2 = fun s_ t_ => rndHalf2 (max s_ t_) (min s_ t_)
  --> rndHalf3 : ℕ → ℕ → ℝ
  --> rndHalf3_def : rndHalf3 = fun s_ t_ => if t_ ≤ s_ then ∑ i_ ∈ range k, rndGram2 s_ i_ * rndGram2 t_ i_ else 0
  --> rndGram3 : ℕ → ℕ → ℝ;  rndGram3_def : rndGram3 = fun s_ t_ => rndHalf3 (max s_ t_) (min s_ t_)
  --> rndTop : ℝ;  rndTop_def : rndTop = √√√√√(∑ t_ ∈ range k, ∑ i_ ∈ range k, rndGram3 t_ i_ ^ 2)
  --> result : ℝ;  result_def : result = max (rndFro + error) (S.ρ c * (rndTop + error))
  --> ⊢ S.Run d c (if c = 0 then S.n else S.m) (if bad ≠ 0 then S.bound c + 1 else if S.coins c = 0 then result else result / √(Probe.sharp k (S.coins c) (S.x c) (S.y c) (S.ρ c)))
  subst k_def
  --> y1_def : y1 = fun u t j => if u < 16 * (0 + 1) then y0 u t j else … * (raw0 (u % 16) (j / 8) t (j % 8) - raw0 (u % 16) (j / 8) (S.probes c) (j % 8))
  --> y2_def : y2 = fun u t j => if u < 16 * (1 + 1) then y1 u t j else … * (raw1 (u % 16) (j / 8) t (j % 8) - raw1 (u % 16) (j / 8) (S.probes c) (j % 8))
  --> y3_def : y3 = fun u t j => if u < 16 * (2 + 1) then y2 u t j else … * (raw2 (u % 16) (j / 8) t (j % 8) - raw2 (u % 16) (j / 8) (S.probes c) (j % 8))
  --> y4_def : y4 = fun u t j => if u < 16 * (3 + 1) then y3 u t j else … * (raw3 (u % 16) (j / 8) t (j % 8) - raw3 (u % 16) (j / 8) (S.probes c) (j % 8))
  --> y5_def : y5 = fun u t j => if u < 16 * (4 + 1) then y4 u t j else … * (raw4 (u % 16) (j / 8) t (j % 8) - raw4 (u % 16) (j / 8) (S.probes c) (j % 8))
  --> bad_def : bad = ∑ x ∈ range (80 * S.probes c), …
  --> error_def : error = √↑(S.probes c) * (S.err c 11 0 + S.err c 11 1 + S.err c 11 2 + S.err c 11 3)
  --> rndFro_def : rndFro = √(∑ t_ ∈ range (S.probes c), ∑ i_ ∈ range (outs c N), image t_ i_ ^ 2)
  --> rndHalf1_def : rndHalf1 = fun s_ t_ => if t_ ≤ s_ then ∑ i_ ∈ range (S.probes c), rndGram0 s_ i_ * rndGram0 t_ i_ else 0
  --> rndHalf2_def : rndHalf2 = fun s_ t_ => if t_ ≤ s_ then ∑ i_ ∈ range (S.probes c), rndGram1 s_ i_ * rndGram1 t_ i_ else 0
  --> rndHalf3_def : rndHalf3 = fun s_ t_ => if t_ ≤ s_ then ∑ i_ ∈ range (S.probes c), rndGram2 s_ i_ * rndGram2 t_ i_ else 0
  --> rndTop_def : rndTop = √√√√√(∑ t_ ∈ range (S.probes c), ∑ i_ ∈ range (S.probes c), rndGram3 t_ i_ ^ 2)
  --> ⊢ S.Run d c (if c = 0 then S.n else S.m) (if bad ≠ 0 then S.bound c + 1 else if S.coins c = 0 then result else result / √(Probe.sharp (S.probes c) (S.coins c) (S.x c) (S.y c) (S.ρ c)))
  rw [← show N = if c = 0 then S.n else S.m from N_def]
  --> ⊢ S.Run d c N …
  have L : S.Layers d c N zs words 0 y0 := .zero (by rewrite [y0_def, probe_def]; /-> ⊢ (fun u t j => if u * N + j < ins c N then (fun x => if S.coins c = 0 then 1 else ↑(Probe.coins d (S.coins c) x) - 30 * ↑(S.coins c)) (t * ins c N + (u * N + j)) else 0) = S.input d c N -/ rfl)
  ver_layer 0
  --> K : S.Kernel (words 0) dot0;  e : S.product c 0 dot0 = raw0;  L : S.Layers d c N zs words (0 + 1) y1
  ver_layer 1
  --> K : S.Kernel (words 1) dot1;  e : S.product c 1 dot1 = raw1
  --> L : S.Layers d c N zs words (0 + 1 + 1) y2
  ver_layer 2
  --> K : S.Kernel (words 2) dot2;  e : S.product c 2 dot2 = raw2
  --> L : S.Layers d c N zs words (0 + 1 + 1 + 1) y3
  ver_layer 3
  --> K : S.Kernel (words 3) dot3;  e : S.product c 3 dot3 = raw3
  --> L : S.Layers d c N zs words (0 + 1 + 1 + 1 + 1) y4
  ver_layer 4
  --> K : S.Kernel (words 4) dot4;  e : S.product c 4 dot4 = raw4
  --> L : S.Layers d c N zs words (0 + 1 + 1 + 1 + 1 + 1) y5
  have hz : S.total c 5 y5 = z5 := by rewrite [z5_def]; /-> ⊢ S.total c 5 y5 = fun v t j => have nu := node c 5 v; ∑ e ∈ range (S.terms nu), (fun x j y => S.near x * (S.diag (S.diagOf x) j * y)) (S.term nu e) j (y5 (S.source (S.term nu e)) t j) -/ rfl
  have hb : S.bad c N zs words = bad := by rewrite [bad_def, far_def, entry_def]; rfl
  have hr : S.statOf c N z5 = result := by
    rewrite [result_def, rndTop_def, rndGram3_def, rndHalf3_def, rndGram2_def, rndHalf2_def, rndGram1_def, rndHalf1_def,
      rndGram0_def, rndHalf0_def, rndFro_def, error_def, image_def]
    rfl
  refine ⟨zs, words, y5, L, ?_⟩
  --> ⊢ … = S.result c (S.bad c N zs words) (S.statOf c N (S.total c 5 y5))
  rewrite [hz, hb, hr]
  --> ⊢ … = S.result c bad result
  rfl

theorem program_tested (h : Probe.Likely Passes) : program.Tested :=
  h.mono fun d hd c hc => ⟨_, verBound.twin ▸ hd.1 c hc, program_run d c⟩

end Ver
end

section -- Ver.Main
/-! The facts bound the speed, given the frame. -/

namespace Ver

open Numerics Fock

theorem Program.Checked.contracts {S : Program} (H : S.Checked) (p : Probe.Cheb.Program) (hS : p.S = S.store) (hn : p.n = S.n)
    (hη : p.η = S.η) (hs : ∀ i, S.s i = (p.t i)⁻¹)
    (h : (∀ k < 2, (p.side k).Checked) ∧ Probe.Likely fun d => ∀ k < 2, (p.side k).Passes d) : (S.mps S.n).Contracts (S.η ·) := by
  have e : S.entry = p.S.entry := by rw [hS, Heap.store_entry]
  rw [← hn, ← hη]
  --> ⊢ (S.mps p.n).Contracts fun x => p.η ↑x
  refine p.contracts h.1 h.2 (fun μ hμ => hS ▸ H.ok.store_fits (by omega)) (fun i hi => hη ▸ (H.diags i (hn ▸ hi)).2.1) (hs ·)
    (fun _ => ?_) (fun _ => ?_) (fun _ _ _ => ?_) fun x _ _ => ?_ <;> rewrite [← e]
  --> x✝ : Fin p.n  ⊢ (S.mps p.n).a x✝ = S.entry 6 (↑x✝) 0
  exacts [(H.transpose (.inr rfl) ..).symm, rfl, rfl, add_comm x.toNat 2 ▸ (H.transpose (.inl x.toNat_lt) ..).symm]

theorem store_eq : store = program.store := by
  rewrite [store.eq_unfold]
  --> ⊢ { chunk := 28, word := verWord, planes := verPlanes, rows := fun μ p => verRowsOf (verPlane μ p), chunks := fun μ p => verChunksOf (verPlane μ p), start := fun μ p => verPlane μ p / 8589934592, expo := verExpo } = program.store
  twins
  --> ⊢ { chunk := 28, word := program.word, planes := program.planes, rows := fun μ p => rowsOf (program.plane μ p), chunks := fun μ p => chunksOf (program.plane μ p), start := fun μ p => program.plane μ p / 8589934592, expo := fun μ p => expoOf (program.plane μ p) } = program.store
  generalize program = S
  --> S : Program
  --> ⊢ { chunk := 28, word := S.word, planes := S.planes, rows := fun μ p => rowsOf (S.plane μ p), chunks := fun μ p => chunksOf (S.plane μ p), start := fun μ p => S.plane μ p / 8589934592, expo := fun μ p => expoOf (S.plane μ p) } = S.store
  rfl

theorem bounds (hF : Frame (opOf verFrame) (dOf verFrame) (fun _ => 1) verC verTau) (h : Facts) :
    Lower verLower ∧ Upper verUpper := by
  have H := program_checked h
  --> H : program.Checked
  have hC := H.contracts Probe.Cheb.program store_eq verN.twin verEta.twin
    (fun i => by rw [← verS.twin]; exact one_div (verT i)) (Probe.Cheb.ready h)
  --> hC : (program.mps program.n).Contracts fun x => program.η ↑x
  obtain ⟨-, -, -, -, -, -, -, -, -, ⟨h1, h2⟩, P, -⟩ := h
  --> h1 : verLower ≤ verSpeed - verError;  h2 : verSpeed + verError ≤ verUpper
  --> P : 1 / 10 ^ 9 < Chance.law.real {d | Passes d}
  have : |value - verSpeed| ≤ verError := by
    revert hF
    --> ⊢ Frame (opOf verFrame) (dOf verFrame) (fun x => 1) verC verTau → |value - verSpeed| ≤ verError
    twins
    --> ⊢ Frame (opOf program.frame) (dOf program.frame) (fun x => 1) program.C program.τ → |value - program.speed| ≤ program.radius
    exact H.abs_value_sub_le (program_tested P) hC
  obtain ⟨a, b⟩ := abs_le.1 this
  --> a : -verError ≤ value - verSpeed;  b : value - verSpeed ≤ verError
  exact ⟨h1.trans (by linarith only [a]), le_trans (by linarith only [b]) h2⟩

end Ver
end
```
